# Growth of the best score among six steered random walks: bounds proved in Lean

## Problem

Six scores start at 0. In each round a controller, who sees the scores, splits them into two groups, of which one may be empty. A fair coin then picks a group: its scores go up by 1, and the others go down by 1. Let V(T) be the greatest expected value of the highest score after T rounds. The number is the limit of V(T)/√T. This is the adversary's control problem in prediction with the advice of six experts.

## Result

The exact value is between 1.48684706 and 1.486847665979521338. The gap is 4.1e-7 of its size. The lower bound is probabilistic: some of the numerical facts use random numbers, and the proof shows that the chance of a false bound passing is at most 10⁻⁹.

## The claim in Lean 4

```lean
import Mathlib

namespace Problem

noncomputable section

def sign (b : Bool) : ℝ := if b then 1 else -1

/-- The greatest expected highest score, with `T` rounds left and scores `x`. -/
def best : (T : ℕ) → (x : Fin 6 → ℝ) → ℝ
  | 0, x => ⨆ i, x i
  | T + 1, x =>
    ⨆ s : Fin 6 → Bool, (best T (fun i => x i + sign (s i)) + best T (fun i => x i - sign (s i))) / 2

end

end Problem

noncomputable def value : ℝ :=
  Filter.limsup (fun T : ℕ => Problem.best T 0 / Real.sqrt T) Filter.atTop

def Lower (b : ℝ) : Prop := b ≤ value

def Upper (b : ℝ) : Prop := value ≤ b
```

## Numerical facts for the lower bound

The proof assumes some finite numerical facts, as the proposition `Facts`, with their definitions in the namespace `Numerics`. They were checked in ball arithmetic by a generated program, which isn't shown.

Some assertions are random. `Passes d` says that those hold for a draw `d` of independent uniform numbers, whose law is `Chance.law`. Of them, `Facts` says only that they hold with probability above 10⁻⁹.

## Proof for the lower bound

Comments that start with `-->` or `/->` are Lean's own output: what is new in the first goal and its hypotheses before the next tactic, apart from very long entries. In them, … is a subterm that hasn't changed since that goal or hypothesis was last shown.

```lean
section -- Mc.Game


/-! `val x s` is a lower bound for the game in continuous time, with `s²` left, in which the scores move by `± v` with `v ∈ {0, 1}⁶`. -/

namespace Mc
open Filter Topology Problem Finset
noncomputable section

abbrev X := Fin 6 → ℝ

def Bits (v : X) : Prop := ∀ i, v i = 0 ∨ v i = 1

theorem best_add (T : ℕ) (x : X) (c : ℝ) : best T (fun i => x i + c) = best T x + c := by
  induction T generalizing x with
  --> ⊢ (best 0 fun i => x i + c) = best 0 x + c
  | zero => exact (ciSup_add (Finite.bddAbove_range _) c).symm
  | succ T ih =>
    --> ih : ∀ (x : X), (best T fun i => x i + c) = best T x + c
    --> ⊢ (best (T + 1) fun i => x i + c) = best (T + 1) x + c
    rw [best, best, ciSup_add (Finite.bddAbove_range _)]
    --> ⊢ ⨆ s, ((best T fun i => x i + c + sign (s i)) + best T fun i => x i + c - sign (s i)) / 2 = ⨆ i, ((best T fun i_1 => x i_1 + sign (i i_1)) + best T fun i_1 => x i_1 - sign (i i_1)) / 2 + c
    refine iSup_congr fun s => ?_
    --> s : Fin 6 → Bool
    --> ⊢ … = ((best T fun i => x i + sign (s i)) + best T fun i => x i - sign (s i)) / 2 + c
    simp only [add_right_comm _ c, add_sub_right_comm, ih]
    --> ⊢ ((best T fun i => x i + sign (s i)) + ((best T fun i => x i - sign (s i)) + c) + c) / 2 = …
    ring

theorem best_perm (T : ℕ) (x : X) (π : Equiv.Perm (Fin 6)) : best T (x ∘ π) = best T x := by
  induction T generalizing x with
  --> ⊢ best 0 (x ∘ ⇑π) = best 0 x
  | zero => exact π.surjective.iSup_comp x
  | succ T ih =>
    --> ih : ∀ (x : X), best T (x ∘ ⇑π) = best T x  ⊢ best (T + 1) (x ∘ ⇑π) = best (T + 1) x
    rw [best, best, ← π.injective.surjective_comp_right.iSup_comp]
    --> ⊢ ⨆ x_1, ((best T fun i => (x ∘ ⇑π) i + sign ((x_1 ∘ ⇑π) i)) + best T fun i => (x ∘ ⇑π) i - sign ((x_1 ∘ ⇑π) i)) / 2 = ⨆ s, ((best T fun i => x i + sign (s i)) + best T fun i => x i - sign (s i)) / 2
    exact iSup_congr fun s => by rw [← ih fun i => x i + _, ← ih fun i => x i - _]; /-> s : Fin 6 → Bool  ⊢ ((best T fun i => (x ∘ ⇑π) i + sign ((s ∘ ⇑π) i)) + best T fun i => (x ∘ ⇑π) i - sign ((s ∘ ⇑π) i)) / 2 = (best T ((fun i => x i + sign (s i)) ∘ ⇑π) + best T ((fun i => x i - sign (s i)) ∘ ⇑π)) / 2 -/ rfl

theorem best_le {r : ℝ} (hr : 0 < r) (T : ℕ) (x : X) : best T x ≤ ∑ j, (x j ^ 2 + r ^ 2 + T) / (2 * r) := by
  induction T generalizing x with
  | zero =>
    --> ⊢ best 0 x ≤ ∑ j, (x j ^ 2 + r ^ 2 + ↑0) / (2 * r)
    refine ciSup_le fun j => le_trans ?_ (single_le_sum (fun _ _ => by positivity) (mem_univ j))
    --> j : Fin 6  ⊢ x j ≤ (x j ^ 2 + r ^ 2 + ↑0) / (2 * r)
    rw [le_div_iff₀ (by positivity), Nat.cast_zero]
    --> ⊢ x j * (2 * r) ≤ x j ^ 2 + r ^ 2 + 0
    linarith [sq_nonneg (x j - r)]
  | succ T ih =>
    --> ih : ∀ (x : X), best T x ≤ ∑ j, (x j ^ 2 + r ^ 2 + ↑T) / (2 * r)
    --> ⊢ best (T + 1) x ≤ ∑ j, (x j ^ 2 + r ^ 2 + ↑(T + 1)) / (2 * r)
    refine ciSup_le fun s => ?_
    --> s : Fin 6 → Bool  ⊢ ((best T fun i => x i + sign (s i)) + best T fun i => x i - sign (s i)) / 2 ≤ …
    grw [ih, ih, ← sum_add_distrib, sum_div]
    --> ⊢ ∑ i, (((x i + sign (s i)) ^ 2 + r ^ 2 + ↑T) / (2 * r) + ((x i - sign (s i)) ^ 2 + r ^ 2 + ↑T) / (2 * r)) / 2 ≤ …
    exact sum_le_sum fun j _ => le_of_eq (by cases s j <;> simp [sign] <;> ring)

def game (T : ℕ) (x : X) : ℝ := best T (fun i => 2 * x i) / 2

variable {v p p' x : X} {q q' s t c : ℝ}

theorem game_step (hv : Bits v) (T : ℕ) (x : X) : game T (x + v) + game T (x - v) ≤ 2 * game (T + 1) x := by
  rw [game.eq_1 (T + 1), mul_div_cancel₀ _ two_ne_zero]
  --> ⊢ game T (x + v) + game T (x - v) ≤ best (T + 1) fun i => 2 * x i
  refine le_ciSup_of_le (Finite.bddAbove_range _) (fun i => v i = 1) ?_
  --> ⊢ game T (x + v) + game T (x - v) ≤ ((best T fun i => (fun i => 2 * x i) i + sign ((fun i => decide (v i = 1)) i)) + best T fun i => (fun i => 2 * x i) i - sign ((fun i => decide (v i = 1)) i)) / 2
  have (i : Fin 6) : 2 * x i + sign (v i = 1) = 2 * (x + v) i + -1 ∧ 2 * x i - sign (v i = 1) = 2 * (x - v) i + 1 := by
    obtain h | h := hv i <;> constructor <;> simp [sign, h] <;> ring
  simp only [this, best_add, game]
  --> ⊢ (best T fun i => 2 * (x + v) i) / 2 + (best T fun i => 2 * (x - v) i) / 2 ≤ ((best T fun i => 2 * (x + v) i) + -1 + ((best T fun i => 2 * (x - v) i) + 1)) / 2
  linarith

theorem le_game (T : ℕ) (x : X) (i : Fin 6) : x i ≤ game T x := by
  induction T with
  --> ⊢ x i ≤ game 0 x
  | zero => exact (le_div_iff₀' two_pos).2 (le_ciSup (f := fun i => 2 * x i) (Finite.bddAbove_range _) i)
  --> ih : x i ≤ game T x  ⊢ x i ≤ game (T + 1) x
  | succ T ih => exact ih.trans (by simpa [← two_mul] using game_step (v := 0) (by simp [Bits]) T x)

abbrev Prob (p : X) : Prop := p ∈ stdSimplex ℝ (Fin 6)

theorem Prob.le (hp : Prob p) (h : ∀ i, x i ≤ c) : p ⬝ᵥ x ≤ c :=
  (sum_le_sum fun i _ => mul_le_mul_of_nonneg_left (h i) (hp.1 i)).trans (by rw [← sum_mul, hp.2, one_mul])

def Under (p : X) (q C : ℝ) : Prop := ∀ (T : ℕ) x, p ⬝ᵥ x + q * √T ≤ game T x + C

structure Minor where
  p : X
  q : ℝ
  prob : Prob p
  nonneg : 0 ≤ q
  under : ∃ C, Under p q C

def Prob.minor (hp : Prob p) : Minor := ⟨p, 0, hp, le_rfl, 0, fun T x => by simpa using hp.le (le_game T x)⟩

instance nonempty_minor : Nonempty Minor := ⟨Prob.minor (single_mem_stdSimplex ℝ 0)⟩

theorem tendsto_root : Tendsto (fun T : ℕ => √T) atTop atTop := Real.tendsto_sqrt_atTop.comp tendsto_natCast_atTop_atTop

theorem Minor.le_value (m : Minor) : m.q ≤ value / 2 := by
  obtain ⟨C, h⟩ := m.under
  --> C : ℝ;  h : Under m.p m.q C
  have lim := ((tendsto_root.const_div_atTop C).const_sub m.q).mul_const 2
  --> lim : Tendsto (fun x => (m.q - C / √↑x) * 2) atTop (𝓝 ((m.q - 0) * 2))
  have pos := tendsto_root.eventually_gt_atTop 0
  --> pos : ∀ᶠ (x : ℕ) in atTop, 0 < √↑x
  rw [sub_zero] at lim
  --> lim : Tendsto (fun x => (m.q - C / √↑x) * 2) atTop (𝓝 (m.q * 2))
  rw [le_div_iff₀ two_pos, ← lim.limsup_eq]
  --> ⊢ limsup (fun x => (m.q - C / √↑x) * 2) atTop ≤ value
  refine limsup_le_limsup (pos.mono fun T hT => (le_div_iff₀ hT).2 ?_) lim.isCoboundedUnder_le
    (isBoundedUnder_of_eventually_le (a := 6) (pos.mono fun T hT => ?_))
  --> T : ℕ;  hT : 0 < √↑T  ⊢ (fun x => (m.q - C / √↑x) * 2) T * √↑T ≤ best T 0
  · have : m.q * √T ≤ best T 0 / 2 + C := by simpa [game, ← Pi.zero_def] using h T 0
    field_simp
    --> ⊢ (m.q * √↑T - C) * 2 ≤ best T 0
    linarith
  --> T : ℕ;  hT : 0 < √↑T  ⊢ best T 0 / √↑T ≤ 6
  · grw [best_le hT]
    --> ⊢ (∑ j, (0 j ^ 2 + √↑T ^ 2 + ↑T) / (2 * √↑T)) / √↑T ≤ 6
    simp
    --> ⊢ 6 * ((↑T + ↑T) / (2 * √↑T)) / √↑T ≤ 6
    field_simp
    --> ⊢ ↑T * (1 + 1) ≤ 2 * √↑T ^ 2
    simp [mul_add, two_mul]

def val (x : X) (s : ℝ) : ℝ := ⨆ m : Minor, m.p ⬝ᵥ x + m.q * s

theorem Minor.le (m : Minor) (x : X) (s : ℝ) : m.p ⬝ᵥ x + m.q * s ≤ val x s :=
  le_ciSup (f := fun m : Minor => m.p ⬝ᵥ x + m.q * s) ⟨game 0 x + value / 2 * |s|, Set.forall_mem_range.2 fun m =>
    add_le_add (m.prob.le (le_game 0 x)) (by have := m.nonneg; grw [← m.le_value, ← le_abs_self])⟩ m

theorem le_val (x : X) (s : ℝ) (i : Fin 6) : x i ≤ val x s := by simpa [Prob.minor] using (Prob.minor (single_mem_stdSimplex ℝ i)).le x s

@[gcongr] theorem val_mono (h : s ≤ t) : val x s ≤ val x t := ciSup_le fun m => by linarith [m.le x t, mul_le_mul_of_nonneg_left h m.nonneg]

theorem val_shift {y : X} (c : ℝ) (h : ∀ i, x i ≤ y i + c) (s : ℝ) : val x s ≤ val y s + c := ciSup_le fun m => by
  --> ⊢ m.p ⬝ᵥ x + m.q * s ≤ val y s + c
  linarith [m.le y s, m.prob.le (x := x - y) fun i => sub_left_le_of_le_add (h i), dotProduct_sub m.p x y]

theorem val_perm (x : X) (s : ℝ) (π : Equiv.Perm (Fin 6)) : val (x ∘ π) s ≤ val x s := ciSup_le fun m => by
  --> ⊢ m.p ⬝ᵥ x ∘ ⇑π + m.q * s ≤ val x s
  have e (x : X) := comp_equiv_symm_dotProduct m.p x π
  --> e : ∀ (x : X), m.p ∘ ⇑(Equiv.symm π) ⬝ᵥ x = m.p ⬝ᵥ x ∘ ⇑π
  rw [← e]
  --> ⊢ m.p ∘ ⇑(Equiv.symm π) ⬝ᵥ x + m.q * s ≤ val x s
  refine Minor.le ⟨m.p ∘ π.symm, m.q, ⟨fun _ => m.prob.1 _, (π.symm.sum_comp _).trans m.prob.2⟩, m.nonneg, m.under.imp fun C h T x => ?_⟩ x s
  --> C : ℝ;  h : Under m.p m.q C;  T : ℕ;  x : Fin 6 → ℝ
  --> ⊢ m.p ∘ ⇑(Equiv.symm π) ⬝ᵥ x + m.q * √↑T ≤ game T x + C
  rw [e, game, ← best_perm _ _ π]
  --> ⊢ m.p ⬝ᵥ x ∘ ⇑π + m.q * √↑T ≤ best T ((fun i => 2 * x i) ∘ ⇑π) / 2 + C
  exact h T _

theorem val_zero (hs : 0 ≤ s) : val 0 s ≤ value / 2 * s := ciSup_le fun m => by simpa using mul_le_mul_of_nonneg_right m.le_value hs

theorem le_val_of_tendsto {Q : ℕ → ℝ} (hp : Prob p) (lim : Tendsto Q atTop (𝓝 q)) (h : ∀ T > 0, ∀ x, p ⬝ᵥ x + Q T * √T ≤ game T x) (x : X) (hs : 0 ≤ s) :
    p ⬝ᵥ x + q * s ≤ val x s := by
  refine le_of_tendsto (x := 𝓝[<] q) (((tendsto_id'.2 nhdsWithin_le_nhds).mul_const s).const_add _) (eventually_nhdsWithin_of_forall fun r hr => ?_)
  --> r : ℝ;  hr : r ∈ Set.Iio q  ⊢ p ⬝ᵥ x + id r * s ≤ val x s
  obtain neg | pos := le_total r 0
  --> neg : r ≤ 0
  · exact le_trans (by simpa [Prob.minor] using mul_nonpos_of_nonpos_of_nonneg neg hs) (hp.minor.le x s)
  --> pos : 0 ≤ r
  obtain ⟨N, hN⟩ := (lim.eventually_const_le hr).exists_forall_of_atTop
  --> N : ℕ;  hN : ∀ (b : ℕ), N ≤ b → r ≤ Q b
  refine Minor.le ⟨p, r, hp, pos, r * √N, fun T x => ?_⟩ x s
  --> T : ℕ;  x : Fin 6 → ℝ  ⊢ p ⬝ᵥ x + r * √↑T ≤ game T x + r * √↑N
  obtain c | c := le_or_gt T N
  --> c : T ≤ N
  · grw [hp.le (le_game T x)]; /-> ⊢ game T x + r * √↑T ≤ game T x + r * √↑N -/ gcongr
  --> c : N < T
  · exact le_add_of_le_of_nonneg (by grw [hN T c.le, h T c.pos]) (by positivity)

/-! A walk in `[0, √l]` with steps `± √e` is at `√m` at time `t`. Given that it leaves at the top, these are the moments of the time when it does. -/

def mom1 (l m t : ℝ) : ℝ := t + (l - m) / 3

def cum2 (e l m : ℝ) : ℝ := (l - m) * (l + m - 5 * e) * 2 / 45

def mom3 (e l m t : ℝ) : ℝ := mom1 l m t ^ 3 + 3 * mom1 l m t * cum2 e l m + (l - m) * (16 * (l ^ 2 + l * m + m ^ 2) - 84 * e * (l + m - e)) / 945

/-- At most the mean of `√(1 - time)`. -/
def root (e l m t : ℝ) : ℝ := 1 - mom1 l m t / 2 - (mom1 l m t ^ 2 + cum2 e l m) / 8 - 3 / 8 * mom3 e l m t

def worth (q e L y t : ℝ) : ℝ := q * root e (L ^ 2) (y ^ 2) t - L / 4 * mom3 e (L ^ 2) (y ^ 2) t

theorem worth_end {e L y : ℝ} (hq : 0 ≤ q) (h0 : 0 ≤ e) (h1 : e ≤ 1) (hy : 0 ≤ y) (hL : y ≤ L) : worth q e L y 1 ≤ -(L / 4) := by
  obtain ⟨k, hk, eq⟩ := exists_nonneg_add_of_le (pow_le_pow_left₀ hy hL 2)
  --> k : ℝ;  hk : 0 ≤ k;  eq : y ^ 2 + k = L ^ 2
  have hm := sq_nonneg y
  --> hm : 0 ≤ y ^ 2
  rw [worth, ← eq]
  --> ⊢ q * root e (y ^ 2 + k) (y ^ 2) 1 - L / 4 * mom3 e (y ^ 2 + k) (y ^ 2) 1 ≤ -(L / 4)
  generalize y ^ 2 = m at hm ⊢
  --> m : ℝ;  hm : 0 ≤ m  ⊢ q * root e (m + k) m 1 - L / 4 * mom3 e (m + k) m 1 ≤ -(L / 4)
  have a : 0 ≤ k * (2 * m + k + 5 * (1 - e)) := mul_nonneg hk (by linarith)
  have b : 0 ≤ k * (3 * (4 * m + 2 * k - 7 * e) ^ 2 + 63 * (1 - e ^ 2)) := by have := sub_nonneg.2 (pow_le_one₀ (n := 2) h0 h1); /-> this : 0 ≤ 1 - e ^ 2 -/ positivity
  have m3 : 1 ≤ mom3 e (m + k) m 1 := by unfold mom3 cum2 mom1; /-> ⊢ 1 ≤ (1 + (m + k - m) / 3) ^ 3 + 3 * (1 + (m + k - m) / 3) * ((m + k - m) * (m + k + m - 5 * e) * 2 / 45) + (m + k - m) * (16 * ((m + k) ^ 2 + (m + k) * m + m ^ 2) - 84 * e * (m + k + m - e)) / 945 -/ linarith [mul_nonneg hk a, sq_nonneg k, pow_nonneg hk 3]
  have r : root e (m + k) m 1 ≤ 0 := by unfold root cum2 mom1; /-> ⊢ 1 - (1 + (m + k - m) / 3) / 2 - ((1 + (m + k - m) / 3) ^ 2 + (m + k - m) * (m + k + m - 5 * e) * 2 / 45) / 8 - 3 / 8 * mom3 e (m + k) m 1 ≤ 0 -/ linarith [sq_nonneg k]
  linarith [mul_le_mul_of_nonneg_left r hq, mul_le_mul_of_nonneg_left m3 (hy.trans hL)]

theorem worth_top {e L : ℝ} (hq : 0 ≤ q) (hL : 0 ≤ L) (h0 : 0 ≤ s) (h1 : s ^ 2 ≤ 1) : worth q e L L (1 - s ^ 2) ≤ q * s := by
  have a := sub_nonneg.2 h1
  --> a : 0 ≤ 1 - s ^ 2
  have b : 0 ≤ 1 - s := by nlinarith
  have : 0 ≤ q * (s * (1 - s) ^ 3 * (3 * s ^ 2 + 9 * s + 8)) / 8 + L / 4 * (1 - s ^ 2) ^ 3 := by positivity
  unfold worth root mom3 cum2 mom1
  linarith

/-- Play `v` until the walk leaves `[0, N]`. -/
theorem corridor {C d : ℝ} (m m' : Minor) (h : Under m.p m.q C) (h' : Under m'.p m'.q C) (hv : Bits v) (d0 : 0 ≤ d) (d1 : d ^ 2 ≤ 1) (x : X) (N n k : ℕ) (hk : k ≤ N)
    (hn : n * d ^ 2 ≤ 1) : k * (d * (m.p ⬝ᵥ x + N * m.p ⬝ᵥ v) + worth m.q (d ^ 2) (N * d) (k * d) (1 - n * d ^ 2)) +
      (N - k) * (d * m'.p ⬝ᵥ x + worth m'.q (d ^ 2) (N * d) ((N - k) * d) (1 - n * d ^ 2)) ≤ N * (d * (game n (x + (k : ℝ) • v) + C)) := by
  have exit {m : Minor} (h : Under m.p m.q C) {n : ℕ} (hn : n * d ^ 2 ≤ 1) (x : X) :
      N * (d * m.p ⬝ᵥ x + worth m.q (d ^ 2) (N * d) (N * d) (1 - n * d ^ 2)) ≤ N * (d * (game n x + C)) := by
    rw [show n * d ^ 2 = (√n * d) ^ 2 by simp [mul_pow]] at hn ⊢
    --> hn : (√↑n * d) ^ 2 ≤ 1
    --> ⊢ ↑N * (d * m.p ⬝ᵥ x + worth m.q (d ^ 2) (↑N * d) (↑N * d) (1 - (√↑n * d) ^ 2)) ≤ ↑N * (d * (game n x + C))
    grw [worth_top m.nonneg (by positivity) (by positivity) hn, ← h n x]
    --> ⊢ ↑N * (d * m.p ⬝ᵥ x + m.q * (√↑n * d)) ≤ ↑N * (d * (m.p ⬝ᵥ x + m.q * √↑n))
    exact le_of_eq (by ring)
  induction n generalizing k with
  | zero =>
    --> hn : ↑0 * d ^ 2 ≤ 1
    --> ⊢ ↑k * (d * (m.p ⬝ᵥ x + ↑N * m.p ⬝ᵥ v) + worth m.q (d ^ 2) (↑N * d) (↑k * d) (1 - ↑0 * d ^ 2)) + (↑N - ↑k) * (d * m'.p ⬝ᵥ x + worth m'.q (d ^ 2) (↑N * d) ((↑N - ↑k) * d) (1 - ↑0 * d ^ 2)) ≤ ↑N * (d * (game 0 (x + ↑k • v) + C))
    have pos : 0 ≤ (N - k : ℝ) := by simpa
    have (m : Minor) (y : ℝ) (h0 : 0 ≤ y) (h1 : y ≤ N) (h : Under m.p m.q C) := mul_le_mul_of_nonneg_left (add_le_add
      (worth_end m.nonneg (sq_nonneg d) d1 (mul_nonneg h0 d0) (mul_le_mul_of_nonneg_right h1 d0)) (mul_le_mul_of_nonneg_left (h 0 (x + (k : ℝ) • v)) d0)) h0
    --> this : ∀ (m : Minor) (y : ℝ), 0 ≤ y → y ≤ ↑N → Under m.p m.q C → y * (worth m.q (d ^ 2) (↑N * d) (y * d) 1 + d * (m.p ⬝ᵥ (x + ↑k • v) + m.q * √↑0)) ≤ y * (-(↑N * d / 4) + d * (game 0 (x + ↑k • v) + C))
    have a := add_le_add (this m k (by simp) (by simpa) h) (this m' _ pos (by simp) h')
    --> a : ↑k * (worth m.q (d ^ 2) (↑N * d) (↑k * d) 1 + d * (m.p ⬝ᵥ (x + ↑k • v) + m.q * √↑0)) + (↑N - ↑k) * (worth m'.q (d ^ 2) (↑N * d) ((↑N - ↑k) * d) 1 + d * (m'.p ⬝ᵥ (x + ↑k • v) + m'.q * √↑0)) ≤ ↑k * (-(↑N * d / 4) + d * (game 0 (x + ↑k • v) + C)) + (↑N - ↑k) * (-(↑N * d / 4) + d * (game 0 (x + ↑k • v) + C))
    have b := mul_le_mul_of_nonneg_left (add_le_add (m.prob.le (x := v) (c := 1) fun i => by obtain h | h := hv i <;> simp [h])
      (m'.prob.le (x := -v) (c := 0) fun i => by obtain h | h := hv i <;> simp [h])) (by positivity : 0 ≤ d * k * (N - k))
    --> b : d * ↑k * (↑N - ↑k) * (m.p ⬝ᵥ v + m'.p ⬝ᵥ -v) ≤ d * ↑k * (↑N - ↑k) * (1 + 0)
    simp only [Nat.cast_zero, zero_mul, sub_zero, Real.sqrt_zero, dotProduct_add, dotProduct_smul, dotProduct_neg, smul_eq_mul] at a b ⊢
    --> a : ↑k * (… + d * (m.p ⬝ᵥ x + ↑k * m.p ⬝ᵥ v + m.q * 0)) + (↑N - ↑k) * (… + d * (m'.p ⬝ᵥ x + ↑k * m'.p ⬝ᵥ v + m'.q * 0)) ≤ …
    --> b : d * ↑k * (↑N - ↑k) * (m.p ⬝ᵥ v + -(m'.p ⬝ᵥ v)) ≤ d * ↑k * (↑N - ↑k) * (1 + 0)
    --> ⊢ ↑k * (d * (m.p ⬝ᵥ x + ↑N * m.p ⬝ᵥ v) + worth m.q (d ^ 2) (↑N * d) (↑k * d) 1) + (↑N - ↑k) * (d * m'.p ⬝ᵥ x + worth m'.q (d ^ 2) (↑N * d) ((↑N - ↑k) * d) 1) ≤ …
    linarith [mul_nonneg d0 (sq_nonneg (N - 2 * k : ℝ))]
  | succ n ih =>
    --> ih : ∀ k ≤ N, ↑n * d ^ 2 ≤ 1 → ↑k * (d * (m.p ⬝ᵥ x + ↑N * m.p ⬝ᵥ v) + worth m.q (d ^ 2) (↑N * d) (↑k * d) (1 - ↑n * d ^ 2)) + (↑N - ↑k) * (d * m'.p ⬝ᵥ x + worth m'.q (d ^ 2) (↑N * d) ((↑N - ↑k) * d) (1 - ↑n * d ^ 2)) ≤ ↑N * (d * (game n (x + ↑k • v) + C))
    --> hn : ↑(n + 1) * d ^ 2 ≤ 1
    --> ⊢ ↑k * (d * (m.p ⬝ᵥ x + ↑N * m.p ⬝ᵥ v) + worth m.q (d ^ 2) (↑N * d) (↑k * d) (1 - ↑(n + 1) * d ^ 2)) + (↑N - ↑k) * (d * m'.p ⬝ᵥ x + worth m'.q (d ^ 2) (↑N * d) ((↑N - ↑k) * d) (1 - ↑(n + 1) * d ^ 2)) ≤ ↑N * (d * (game (n + 1) (x + ↑k • v) + C))
    obtain rfl | hk := hk.eq_or_lt
    --> exit : ∀ {m : Minor}, Under m.p m.q C → ∀ {n : ℕ}, ↑n * d ^ 2 ≤ 1 → ∀ (x : X), ↑k * (d * m.p ⬝ᵥ x + worth m.q (d ^ 2) (↑k * d) (↑k * d) (1 - ↑n * d ^ 2)) ≤ ↑k * (d * (game n x + C))
    --> ih : ∀ k_1 ≤ k, ↑n * d ^ 2 ≤ 1 → ↑k_1 * (d * (m.p ⬝ᵥ x + ↑k * m.p ⬝ᵥ v) + worth m.q (d ^ 2) (↑k * d) (↑k_1 * d) (1 - ↑n * d ^ 2)) + (↑k - ↑k_1) * (d * m'.p ⬝ᵥ x + worth m'.q (d ^ 2) (↑k * d) ((↑k - ↑k_1) * d) (1 - ↑n * d ^ 2)) ≤ ↑k * (d * (game n (x + ↑k_1 • v) + C))
    --> hk : k ≤ k
    --> ⊢ ↑k * (d * (m.p ⬝ᵥ x + ↑k * m.p ⬝ᵥ v) + worth m.q (d ^ 2) (↑k * d) (↑k * d) (1 - ↑(n + 1) * d ^ 2)) + (↑k - ↑k) * (d * m'.p ⬝ᵥ x + worth m'.q (d ^ 2) (↑k * d) ((↑k - ↑k) * d) (1 - ↑(n + 1) * d ^ 2)) ≤ ↑k * …
    · simpa using exit h hn (x + (k : ℝ) • v)
    --> hk : k < N
    obtain _ | k := k
    --> hk✝ : 0 ≤ N;  hk : 0 < N
    --> ⊢ ↑0 * (d * (m.p ⬝ᵥ x + ↑N * m.p ⬝ᵥ v) + worth m.q (d ^ 2) (↑N * d) (↑0 * d) (1 - ↑(n + 1) * d ^ 2)) + (↑N - ↑0) * (d * m'.p ⬝ᵥ x + worth m'.q (d ^ 2) (↑N * d) ((↑N - ↑0) * d) (1 - ↑(n + 1) * d ^ 2)) ≤ ↑N * (d * (game (n + 1) (x + ↑0 • v) + C))
    · simpa using exit h' hn x
    --> hk✝ : k + 1 ≤ N;  hk : k + 1 < N
    --> ⊢ ↑(k + 1) * (d * (m.p ⬝ᵥ x + ↑N * m.p ⬝ᵥ v) + worth m.q (d ^ 2) (↑N * d) (↑(k + 1) * d) (1 - ↑(n + 1) * d ^ 2)) + (↑N - ↑(k + 1)) * (d * m'.p ⬝ᵥ x + worth m'.q (d ^ 2) (↑N * d) ((↑N - ↑(k + 1)) * d) (1 - ↑(n + 1) * d ^ 2)) ≤ ↑N * (d * (game (n + 1) (x + ↑(k + 1) • v) + C))
    replace hn : n * d ^ 2 ≤ 1 := by grw [← hn, ← n.le_add_right]
    have a := add_le_add (ih k (by omega) hn) (ih (k + 2) hk hn)
    have b := mul_le_mul_of_nonneg_left (game_step hv n (x + ((k + 1 : ℕ) : ℝ) • v)) (by positivity : 0 ≤ N * d)
    --> b : ↑N * d * (game n (x + ↑(k + 1) • v + v) + game n (x + ↑(k + 1) • v - v)) ≤ ↑N * d * (2 * game (n + 1) (x + ↑(k + 1) • v))
    push_cast at a b ⊢
    --> b : ↑N * d * (game n (x + (↑k + 1) • v + v) + game n (x + (↑k + 1) • v - v)) ≤ ↑N * d * (2 * game (n + 1) (x + (↑k + 1) • v))
    --> ⊢ (↑k + 1) * (d * (m.p ⬝ᵥ x + ↑N * m.p ⬝ᵥ v) + worth m.q (d ^ 2) (↑N * d) ((↑k + 1) * d) (1 - (↑n + 1) * d ^ 2)) + (↑N - (↑k + 1)) * (d * m'.p ⬝ᵥ x + worth m'.q (d ^ 2) (↑N * d) ((↑N - (↑k + 1)) * d) (1 - (↑n + 1) * d ^ 2)) ≤ ↑N * (d * (game (n + 1) (x + (↑k + 1) • v) + C))
    rw [show x + (k + 1 : ℝ) • v + v = x + (k + 2 : ℝ) • v by module, show x + (k + 1 : ℝ) • v - v = x + (k : ℝ) • v by module] at b
    --> b : ↑N * d * (game n (x + (↑k + 2) • v) + game n (x + ↑k • v)) ≤ ↑N * d * (2 * game (n + 1) (x + (↑k + 1) • v))
    have heat (q L y t : ℝ) : 2 * y * worth q (d ^ 2) L (y * d) (1 - (t + 1) * d ^ 2) =
        (y + 1) * worth q (d ^ 2) L ((y + 1) * d) (1 - t * d ^ 2) + (y - 1) * worth q (d ^ 2) L ((y - 1) * d) (1 - t * d ^ 2) := by
      rw [add_one_mul, ← sub_sub]
      --> ⊢ 2 * y * worth q (d ^ 2) L (y * d) (1 - t * d ^ 2 - d ^ 2) = …
      generalize 1 - t * d ^ 2 = t
      --> ⊢ 2 * y * worth q (d ^ 2) L (y * d) (t - d ^ 2) = (y + 1) * worth q (d ^ 2) L ((y + 1) * d) t + (y - 1) * worth q (d ^ 2) L ((y - 1) * d) t
      unfold worth root mom3 cum2 mom1
      ring
    linear_combination (norm := (ring_nf; rfl)) (a + b + heat m.q (N * d) (k + 1) n + heat m'.q (N * d) (N - (k + 1)) n) / 2

theorem mom3_le {i j h : ℝ} (hi : 0 ≤ i) (hj : 0 ≤ j) :
    j * mom3 0 (((i + j) * h) ^ 2) ((j * h) ^ 2) 0 + i * mom3 0 (((i + j) * h) ^ 2) ((i * h) ^ 2) 0 ≤ (i + j) ^ 7 * h ^ 6 / 15 := by
  have : 0 ≤ (i + j) * h ^ 6 * (3 * (i * j) ^ 3 + 21 * (i * j) ^ 2 * (i - j) ^ 2 + 9 * (i * j) * (i - j) ^ 4 + (i - j) ^ 6) := by positivity
  unfold mom3 cum2 mom1
  linear_combination this / 15

theorem val_step (hv : Bits v) (i j : ℕ) (pos : 0 < (i + j : ℝ)) {h : ℝ} (h0 : 0 ≤ h) (x : X) (hs : 0 ≤ s) :
    j * val (x + (i * (h * s)) • v) (root 0 (((i + j) * h) ^ 2) ((j * h) ^ 2) 0 * s) + i * val (x + (-(j * (h * s))) • v) (root 0 (((i + j) * h) ^ 2) ((i * h) ^ 2) 0 * s) ≤
      (i + j) * (val x s + ((i + j) * h) ^ 7 * s / 60) := by
  rw [val, val, Real.mul_iSup_of_nonneg (by simp), Real.mul_iSup_of_nonneg (by simp)]
  --> ⊢ (⨆ i_1, ↑j * (i_1.p ⬝ᵥ (x + (↑i * (h * s)) • v) + i_1.q * …)) + ⨆ i_1, ↑i * (i_1.p ⬝ᵥ (x + -(↑j * (h * s)) • v) + i_1.q * …) ≤ …
  refine ciSup_add_ciSup_le fun m m' => ?_
  --> m m' : Minor
  --> ⊢ ↑j * (m.p ⬝ᵥ (x + (↑i * (h * s)) • v) + m.q * …) + ↑i * (m'.p ⬝ᵥ (x + -(↑j * (h * s)) • v) + m'.q * …) ≤ …
  obtain ⟨C, u, u'⟩ : ∃ C, Under m.p m.q C ∧ Under m'.p m'.q C :=
    let ⟨C, u⟩ := m.under; let ⟨C', u'⟩ := m'.under
    ⟨max C C', fun T x => (u T x).trans (by simp), fun T x => (u' T x).trans (by simp)⟩
  let Q (d h : ℝ) := (j * (i * h * m.p ⬝ᵥ v + worth m.q (d ^ 2) ((i + j) * h) (j * h) 0) +
    i * (worth m'.q (d ^ 2) ((i + j) * h) (i * h) 0 - j * h * m'.p ⬝ᵥ v)) / (i + j) - d * C
  have cont : Continuous Q.uncurry := by unfold Q worth root mom3 cum2 mom1; fun_prop
  have d0 := tendsto_root.inv_tendsto_atTop
  --> d0 : Tendsto (fun T => √↑T)⁻¹ atTop (𝓝 0)
  have lim := (cont.tendsto _).comp (d0.prodMk_nhds (((tendsto_nat_floor_mul_div_atTop h0).comp tendsto_root).add d0))
  --> lim : Tendsto (Function.uncurry Q ∘ fun c => ((fun T => √↑T)⁻¹ c, ((fun x => ↑⌊h * x⌋₊ / x) ∘ fun T => √↑T) c + (fun T => √↑T)⁻¹ c)) atTop (𝓝 (Function.uncurry Q (0, h + 0)))
  grw [← le_val_of_tendsto (convex_iff_div.1 (convex_stdSimplex ..) m'.prob m.prob i.cast_nonneg j.cast_nonneg pos) lim (fun T hT x => ?_) x hs]
  --> ⊢ … ≤ (↑i + ↑j) * (((↑i / (↑i + ↑j)) • m'.p + (↑j / (↑i + ↑j)) • m.p) ⬝ᵥ x + Function.uncurry Q (0, h + 0) * s + ((↑i + ↑j) * h) ^ 7 * s / 60)
  · have := mul_le_mul_of_nonneg_left (mom3_le (h := h) i.cast_nonneg j.cast_nonneg) (by positivity : 0 ≤ (i + j) * h * s / 4)
    --> this : (↑i + ↑j) * h * s / 4 * (↑j * mom3 0 (((↑i + ↑j) * h) ^ 2) ((↑j * h) ^ 2) 0 + ↑i * mom3 0 (((↑i + ↑j) * h) ^ 2) ((↑i * h) ^ 2) 0) ≤ (↑i + ↑j) * h * s / 4 * ((↑i + ↑j) ^ 7 * h ^ 6 / 15)
    simp [Q, worth]
    linear_combination (norm := (apply le_of_eq; field_simp; ring)) this
  --> T : ℕ;  hT : T > 0;  x : Fin 6 → ℝ
  --> ⊢ ((↑i / (↑i + ↑j)) • m'.p + (↑j / (↑i + ↑j)) • m.p) ⬝ᵥ x + (Function.uncurry Q ∘ fun c => ((fun T => √↑T)⁻¹ c, ((fun x => ↑⌊h * x⌋₊ / x) ∘ fun T => √↑T) c + (fun T => √↑T)⁻¹ c)) T * √↑T ≤ game T x
  have r : 0 < √T := by positivity
  have e : T * (√T)⁻¹ ^ 2 = 1 := by simp [hT.ne']
  simp only [Function.comp_apply, Function.uncurry, Pi.inv_apply, div_eq_mul_inv _ √T, ← add_one_mul]
  --> ⊢ … + Q (√↑T)⁻¹ ((↑⌊h * √↑T⌋₊ + 1) * (√↑T)⁻¹) * √↑T ≤ game T x
  generalize ⌊h * √T⌋₊ = n
  --> n : ℕ
  --> ⊢ ((↑i / (↑i + ↑j)) • m'.p + (↑j / (↑i + ↑j)) • m.p) ⬝ᵥ x + Q (√↑T)⁻¹ ((↑n + 1) * (√↑T)⁻¹) * √↑T ≤ game T x
  have := corridor m m' u u' hv (inv_pos.2 r).le (by simp [Nat.cast_inv_le_one]) (x - ((j * (n + 1) : ℕ) : ℝ) • v) ((i + j) * (n + 1)) T (j * (n + 1)) (by simp) e.le
  push_cast [sub_add_cancel, e, sub_self, ← sub_mul, add_sub_cancel_right, mul_assoc] at this
  --> this : ↑j * ((↑n + 1) * ((√↑T)⁻¹ * (m.p ⬝ᵥ (x - (↑j * (↑n + 1)) • v) + (↑i + ↑j) * ((↑n + 1) * m.p ⬝ᵥ v)) + worth m.q ((√↑T)⁻¹ ^ 2) ((↑i + ↑j) * ((↑n + 1) * (√↑T)⁻¹)) (↑j * ((↑n + 1) * (√↑T)⁻¹)) 0)) + ↑i * ((↑n + 1) * ((√↑T)⁻¹ * m'.p ⬝ᵥ (x - (↑j * (↑n + 1)) • v) + worth m'.q ((√↑T)⁻¹ ^ 2) ((↑i + ↑j) * ((↑n + 1) * (√↑T)⁻¹)) (↑i * ((↑n + 1) * (√↑T)⁻¹)) 0)) ≤ (↑i + ↑j) * ((↑n + 1) * ((√↑T)⁻¹ * (game T x + C)))
  simp only [Q, dotProduct_sub, dotProduct_smul, add_dotProduct, smul_dotProduct, smul_eq_mul] at this ⊢
  --> this : ↑j * ((↑n + 1) * ((√↑T)⁻¹ * (m.p ⬝ᵥ x - ↑j * (↑n + 1) * m.p ⬝ᵥ v + (↑i + ↑j) * ((↑n + 1) * m.p ⬝ᵥ v)) + …)) + ↑i * ((↑n + 1) * ((√↑T)⁻¹ * (m'.p ⬝ᵥ x - ↑j * (↑n + 1) * m'.p ⬝ᵥ v) + …)) ≤ …
  --> ⊢ ↑i / (↑i + ↑j) * m'.p ⬝ᵥ x + ↑j / (↑i + ↑j) * m.p ⬝ᵥ x + ((↑j * (↑i * ((↑n + 1) * (√↑T)⁻¹) * m.p ⬝ᵥ v + worth m.q ((√↑T)⁻¹ ^ 2) ((↑i + ↑j) * ((↑n + 1) * (√↑T)⁻¹)) (↑j * ((↑n + 1) * (√↑T)⁻¹)) 0) + ↑i * (worth m'.q ((√↑T)⁻¹ ^ 2) ((↑i + ↑j) * ((↑n + 1) * (√↑T)⁻¹)) (↑i * ((↑n + 1) * (√↑T)⁻¹)) 0 - ↑j * ((↑n + 1) * (√↑T)⁻¹) * m'.p ⬝ᵥ v)) / (↑i + ↑j) - (√↑T)⁻¹ * C) * √↑T ≤ game T x
  generalize worth m.q _ _ _ _ = w, worth m'.q _ _ _ _ = w' at this ⊢
  --> w w' : ℝ;  this : ↑j * ((↑n + 1) * (… + w)) + ↑i * ((↑n + 1) * (… + w')) ≤ …
  --> ⊢ … + ((↑j * (… + w) + ↑i * (w' - …)) / (↑i + ↑j) - (√↑T)⁻¹ * C) * √↑T ≤ game T x
  linear_combination (norm := (apply le_of_eq; field_simp; ring)) √T / (i + j) / (n + 1) * this

theorem sqrt_le_root {l m : ℝ} (h0 : 0 ≤ m) (h : m ≤ l) (h1 : l ≤ 1 / 4096) : √(1 - (l - m) / 3 * (1 + (l + m) / 29.9)) ≤ root 0 l m 0 := by
  have hl := h0.trans h
  --> hl : 0 ≤ l
  have a : 0 ≤ 31 * l ^ 2 - 18 * l * m + 3 * m ^ 2 := by nlinarith
  have b : 31 * l ^ 2 - 18 * l * m + 3 * m ^ 2 ≤ l / 100 := by nlinarith
  obtain ⟨r, e, r0, r1⟩ : ∃ r, root 0 l m 0 = 1 - (l - m) / 6 * (1 + r) ∧ 0 ≤ r ∧ r ≤ (l - m) / 12 + (l + m) / 29.9 :=
    ⟨(7 * l - 3 * m) / 60 + (31 * l ^ 2 - 18 * l * m + 3 * m ^ 2) / 140, by unfold root mom3 cum2 mom1; ring, by linarith, by norm_num; /-> ⊢ (7 * l - 3 * m) / 60 + (31 * l ^ 2 - 18 * l * m + 3 * m ^ 2) / 140 ≤ (l - m) / 12 + (l + m) / (299 / 10) -/ linarith⟩
  have k := sub_nonneg.2 h
  --> k : 0 ≤ l - m
  norm_num at r1
  --> r1 : r ≤ (l - m) / 12 + (l + m) / (299 / 10)
  rw [e, Real.sqrt_le_iff]
  --> ⊢ 0 ≤ 1 - (l - m) / 6 * (1 + r) ∧ 1 - (l - m) / 3 * (1 + (l + m) / 29.9) ≤ (1 - (l - m) / 6 * (1 + r)) ^ 2
  constructor
  --> ⊢ 0 ≤ 1 - (l - m) / 6 * (1 + r)
  · linarith [mul_le_mul_of_nonneg_left (by linarith : r ≤ 1) k]
  --> ⊢ 1 - (l - m) / 3 * (1 + (l + m) / 29.9) ≤ (1 - (l - m) / 6 * (1 + r)) ^ 2
  · linear_combination (mul_le_mul_of_nonneg_left r1 k) / 3 + (by positivity : 0 ≤ ((l - m) / 6) ^ 2 * (r * (2 + r)))

/-- The time charged for leaving an interval of length `N η` at the end that is not `m η` away, if `η⁴ ≤ w t`. -/
def charge (N m η w : ℝ) : ℝ := (N ^ 2 - m ^ 2) / 3 * (η ^ 2 + (N ^ 2 + m ^ 2) * w / 29.9)

theorem time_step (hv : Bits v) (i j : ℕ) {N η w ρ : ℝ} (hN : i + j = N) (pos : 0 < N) (hη : 0 ≤ η) (ht : 0 < t) (hw : η ^ 4 ≤ w * t)
    (hρ : (N * η) ^ 2 ≤ ρ * t) (h1 : ρ ≤ 1 / 4096) (x : X) :
    j * val (x + (i * η) • v) √(t - charge N j η w) + i * val (x + (-(j * η)) • v) √(t - charge N i η w) ≤ N * (val x √t + N * η * ρ ^ 3 / 60) := by
  obtain ⟨s, hs, rfl⟩ : ∃ s > 0, s ^ 2 = t := ⟨√t, by positivity, Real.sq_sqrt ht.le⟩
  --> ⊢ ↑j * val (x + (↑i * η) • v) √(s ^ 2 - charge N (↑j) η w) + ↑i * val (x + -(↑j * η) • v) √(s ^ 2 - charge N (↑i) η w) ≤ N * (val x √(s ^ 2) + N * η * ρ ^ 3 / 60)
  obtain ⟨h, h0, rfl⟩ : ∃ h ≥ 0, h * s = η := ⟨η / s, by positivity, by field_simp⟩
  --> ⊢ ↑j * val (x + (↑i * (h * s)) • v) √(s ^ 2 - charge N (↑j) (h * s) w) + ↑i * val (x + -(↑j * (h * s)) • v) √(s ^ 2 - charge N (↑i) (h * s) w) ≤ N * (val x √(s ^ 2) + N * (h * s) * ρ ^ 3 / 60)
  replace hρ : (N * h) ^ 2 ≤ ρ := le_of_mul_le_mul_right (by linarith) ht
  replace hw : h ^ 4 * s ^ 2 ≤ w := le_of_mul_le_mul_right (by linarith) ht
  have time (m : ℕ) (hm : m ≤ N) : √(s ^ 2 - charge N m (h * s) w) ≤ root 0 ((N * h) ^ 2) ((m * h) ^ 2) 0 * s := by
    have : 0 ≤ N ^ 2 - m ^ 2 := sub_nonneg.2 (by gcongr)
    grw [← sqrt_le_root (sq_nonneg _) (by gcongr) (hρ.trans h1), charge, ← hw]
    --> ⊢ √(s ^ 2 - (N ^ 2 - ↑m ^ 2) / 3 * ((h * s) ^ 2 + (N ^ 2 + ↑m ^ 2) * (h ^ 4 * s ^ 2) / 29.9)) ≤ √(1 - ((N * h) ^ 2 - (↑m * h) ^ 2) / 3 * (1 + ((N * h) ^ 2 + (↑m * h) ^ 2) / 29.9)) * s
    conv_rhs => rw [← Real.sqrt_sq hs.le, ← Real.sqrt_mul' _ ht.le]
    --> ⊢ … ≤ √(… * s ^ 2)
    exact Real.sqrt_le_sqrt (le_of_eq (by ring))
  subst hN
  --> pos : 0 < ↑i + ↑j;  hρ : ((↑i + ↑j) * h) ^ 2 ≤ ρ
  --> time : ∀ (m : ℕ), ↑m ≤ ↑i + ↑j → √(s ^ 2 - charge (↑i + ↑j) (↑m) (h * s) w) ≤ root 0 (((↑i + ↑j) * h) ^ 2) ((↑m * h) ^ 2) 0 * s
  --> ⊢ ↑j * val (x + (↑i * (h * s)) • v) √(s ^ 2 - charge (↑i + ↑j) (↑j) (h * s) w) + ↑i * val (x + -(↑j * (h * s)) • v) √(s ^ 2 - charge (↑i + ↑j) (↑i) (h * s) w) ≤ (↑i + ↑j) * (val x √(s ^ 2) + (↑i + ↑j) * (h * s) * ρ ^ 3 / 60)
  grw [time j (by simp), time i (by simp), val_step hv i j pos h0 x hs.le, Real.sqrt_sq hs.le, ← hρ]
  --> ⊢ (↑i + ↑j) * (val x s + ((↑i + ↑j) * h) ^ 7 * s / 60) ≤ (↑i + ↑j) * (val x s + (↑i + ↑j) * (h * s) * (((↑i + ↑j) * h) ^ 2) ^ 3 / 60)
  exact le_of_eq (by ring)

end
end Mc
end

section -- Mc.Table



/-! The tables of core.src. -/

namespace Mc
open Numerics Finset

set_option allowUnsafeReducibility true in
attribute [irreducible] mc_nA mc_nTop mc_link mc_nDP mc_top mc_site mc_bin

theorem le_div_succ (a b : ℕ) : (a / b : ℝ) ≤ (a / b + 1 : ℕ) := by
  rw [← Nat.floor_div_eq_div (K := ℝ)]
  exact (Nat.lt_succ_floor _).le

theorem cast_monus (a b : ℕ) : (a - b : ℕ) = max (a - b : ℝ) 0 := by
  obtain h | h := le_total a b <;> simp [h]

def Aff (p : X) (q : ℝ) : Prop := ∀ x ≥ 0, ∀ s ≥ 0, p ⬝ᵥ x + q * s ≤ 2 ^ 30 * val x s

variable {p p' v : X} {q q' : ℝ}

theorem Bits.mem (hv : Bits v) (i : Fin 6) : 0 ≤ v i ∧ 0 ≤ 1 - v i := by obtain h | h := hv i <;> simp [h]

theorem Aff.mono (h : Aff p q) (hp : p' ≤ p) (hq : q' ≤ max q 0) : Aff p' q' := fun x hx s hs => by
  --> ⊢ p' ⬝ᵥ x + q' * s ≤ 2 ^ 30 * val x s
  grw [dotProduct_le_dotProduct_of_nonneg_right hp hx]
  --> ⊢ p ⬝ᵥ x + q' * s ≤ 2 ^ 30 * val x s
  obtain hq | hq := le_max_iff.1 hq
  --> hq : q' ≤ q
  · grw [hq, h x hx s hs]
  --> hq : q' ≤ 0
  · grw [hq, ← val_mono hs, ← h x hx 0 le_rfl]; /-> ⊢ p ⬝ᵥ x + 0 * s ≤ p ⬝ᵥ x + q * 0 -/ simp

theorem Aff.perm {A π : ℕ → ℕ} (h : Aff (fun k => A k) q) (hπ : ∀ k < 6, π k < 6 ∧ ∀ l < k, π l ≠ π k) : Aff (fun k => A (π k)) q := fun x hx s hs => by
  --> ⊢ (fun k => ↑(A (π ↑k))) ⬝ᵥ x + q * s ≤ 2 ^ 30 * val x s
  let e : Equiv.Perm (Fin 6) := .ofBijective (fun k => ⟨π k, (hπ k k.2).1⟩)
    (Function.Injective.bijective_of_finite (.of_lt_imp_ne fun l k h => Fin.ne_of_val_ne ((hπ k k.2).2 l h)))
  grw [← val_perm x s e.symm, ← h (x ∘ e.symm) (fun k => hx (e.symm k)) s hs, dotProduct_comp_equiv_symm]
  --> ⊢ (fun k => ↑(A (π ↑k))) ⬝ᵥ x + q * s ≤ (fun k => ↑(A ↑k)) ∘ ⇑e ⬝ᵥ x + q * s
  rfl

theorem Aff.down (A : Aff p q) (hv : Bits v) {x : X} {b s : ℝ} (hx : 0 ≤ x) (hb : 0 ≤ b) (hs : 0 ≤ s) :
    p ⬝ᵥ x + b * p ⬝ᵥ (1 - v) + q * s ≤ 2 ^ 30 * (val (x + (-b) • v) s + b) := by
  grw [← val_shift (x := x + b • (1 - v)) b (fun i => by simp; linarith), ← A (x + b • (1 - v)) (fun i => add_nonneg (hx i) (mul_nonneg hb (hv.mem i).2)) s hs]
  --> ⊢ p ⬝ᵥ x + b * p ⬝ᵥ (1 - v) + q * s ≤ p ⬝ᵥ (x + b • (1 - v)) + q * s
  simp

theorem Aff.up (A : Aff p q) (hv : Bits v) {x : X} {a s : ℝ} (hx : 0 ≤ x) (ha : 0 ≤ a) (hs : 0 ≤ s) : p ⬝ᵥ x + a * p ⬝ᵥ v + q * s ≤ 2 ^ 30 * val (x + a • v) s := by
  simpa using A (x + a • v) (fun i => add_nonneg (hx i) (mul_nonneg ha (hv.mem i).1)) s hs

theorem Aff.step {h κ : ℝ} (A : Aff p q) (A' : Aff p' q') (hv : Bits v) (h0 : 0 ≤ h) (k0 : 0 ≤ κ) (hk : κ ≤ 1 - h ^ 2 / 2 - 5 / 24 * h ^ 4 - 3 * h ^ 6) :
    Aff ((1 / 2 : ℝ) • (p + p')) ((κ * (q + q') + h * (p ⬝ᵥ (1 - v) + p' ⬝ᵥ v) - 2 ^ 30 * (h + 5 * h ^ 7)) / 2) := fun x hx s hs => by
  --> ⊢ (1 / 2) • (p + p') ⬝ᵥ x + (κ * (q + q') + h * (p ⬝ᵥ (1 - v) + p' ⬝ᵥ v) - 2 ^ 30 * (h + 5 * h ^ 7)) / 2 * s ≤ 2 ^ 30 * val x s
  have a := val_step hv 1 1 (by simp) h0 x hs
  --> a : ↑1 * val (x + (↑1 * (h * s)) • v) (root 0 (((↑1 + ↑1) * h) ^ 2) ((↑1 * h) ^ 2) 0 * s) + ↑1 * val (x + -(↑1 * (h * s)) • v) (root 0 (((↑1 + ↑1) * h) ^ 2) ((↑1 * h) ^ 2) 0 * s) ≤ (↑1 + ↑1) * (val x s + ((↑1 + ↑1) * h) ^ 7 * s / 60)
  have : κ ≤ root 0 (((1 + 1) * h) ^ 2) (h ^ 2) 0 := by unfold root mom3 cum2 mom1; linarith [pow_nonneg h0 6]
  simp only [Nat.cast_one, one_mul] at a
  --> a : val (x + (h * s) • v) (root 0 (((1 + 1) * h) ^ 2) (h ^ 2) 0 * s) + val (x + -(h * s) • v) (root 0 (((1 + 1) * h) ^ 2) (h ^ 2) 0 * s) ≤ (1 + 1) * (val x s + ((1 + 1) * h) ^ 7 * s / 60)
  grw [← this] at a
  --> a : val (x + (h * s) • v) (κ * s) + val (x + -(h * s) • v) (κ * s) ≤ …
  rw [smul_dotProduct, add_dotProduct, smul_eq_mul]
  --> ⊢ 1 / 2 * (p ⬝ᵥ x + p' ⬝ᵥ x) + … ≤ 2 ^ 30 * val x s
  linarith [A.down hv hx (mul_nonneg h0 hs) (mul_nonneg k0 hs), A'.up hv hx (mul_nonneg h0 hs) (mul_nonneg k0 hs), (by positivity : 0 ≤ h ^ 7 * s)]

theorem kappa_le {n : ℕ} {h : ℝ} (e : n = 2 ^ 30 * h) (hn : n ≤ 536870912) : mc_kappa n / 2 ^ 30 ≤ 1 - h ^ 2 / 2 - 5 / 24 * h ^ 4 - 3 * h ^ 6 := by
  rw [div_le_iff₀ (by simp), mc_kappa, cast_monus]
  --> ⊢ max (↑1073741824 - ↑((n * n / 1073741824 + 1) * (536870912 + 1 + (n * n / 1073741824 + 1) * (223696214 + 3 * (n * n / 1073741824 + 1)) / 1073741824) / 1073741824 + 1)) 0 ≤ (1 - h ^ 2 / 2 - 5 / 24 * h ^ 4 - 3 * h ^ 6) * 2 ^ 30
  refine max_le ?_ ?_
  --> ⊢ ↑1073741824 - … ≤ …
  · have : 2 ^ 30 * h ^ 2 ≤ (n * n / 1073741824 + 1 : ℕ) := le_trans (by push_cast [e]; linarith) (le_div_succ ..)
    generalize n * n / 1073741824 + 1 = g at this ⊢
    --> g : ℕ;  this : 2 ^ 30 * h ^ 2 ≤ ↑g
    --> ⊢ ↑1073741824 - ↑(g * (536870912 + 1 + g * (223696214 + 3 * g) / 1073741824) / 1073741824 + 1) ≤ …
    grw [← le_div_succ, add_right_comm, add_assoc, Nat.cast_mul, Nat.cast_add, ← le_div_succ]
    --> ⊢ ↑1073741824 - ↑g * (↑536870912 + ↑(g * (223696214 + 3 * g)) / ↑1073741824) / ↑1073741824 ≤ …
    push_cast
    --> ⊢ 1073741824 - ↑g * (536870912 + ↑g * (223696214 + 3 * ↑g) / 1073741824) / 1073741824 ≤ …
    repeat grw [← this]
    --> ⊢ 1073741824 - 2 ^ 30 * h ^ 2 * (536870912 + 2 ^ 30 * h ^ 2 * (223696214 + 3 * (2 ^ 30 * h ^ 2)) / 1073741824) / 1073741824 ≤ …
    linarith [sq_nonneg (h ^ 2)]
  --> ⊢ 0 ≤ (1 - h ^ 2 / 2 - 5 / 24 * h ^ 4 - 3 * h ^ 6) * 2 ^ 30
  · rify at hn
    --> hn : ↑n ≤ 536870912
    have (k : ℕ) := pow_le_pow_left₀ (a := h) (b := 1 / 2) (by linarith [n.cast_nonneg (α := ℝ)]) (by linarith) k
    --> this : ∀ (k : ℕ), h ^ k ≤ (1 / 2) ^ k
    linarith [this 2, this 4, this 6]

theorem le_toll {n : ℕ} {h : ℝ} (e : n = 2 ^ 30 * h) : 2 ^ 60 * (h + 5 * h ^ 7) ≤ mc_toll n := by
  grw [mc_toll, add_right_comm, add_assoc, Nat.cast_mul, Nat.cast_add, ← le_div_succ, Nat.cast_mul, Nat.cast_pow, ← le_div_succ]
  --> ⊢ 2 ^ 60 * (h + 5 * h ^ 7) ≤ ↑n * (↑1073741824 + ↑5 * (↑n / ↑1048576) ^ 6 / ↑1073741824)
  push_cast [e]
  --> ⊢ 2 ^ 60 * (h + 5 * h ^ 7) ≤ 2 ^ 30 * h * (1073741824 + 5 * (2 ^ 30 * h / 1048576) ^ 6 / 1073741824)
  linarith

abbrev Perms : Prop := ∀ c < 1024, ∀ e < 2, ∀ k < 6, mc_perm c e k < 6 ∧ ∀ l < k, mc_perm c e l ≠ mc_perm c e k

theorem Perms.aff (H : Perms) (i : ℕ) (hi : i < mc_nA) : Aff (fun k => mc_A (7 * i + k)) (mc_A (7 * i + 6)) := by
  induction i using Nat.strong_induction_on with | _ i ih
  --> ih : ∀ m < i, m < mc_nA → Aff (fun k => ↑(mc_A (7 * m + ↑k))) ↑(mc_A (7 * m + 6))
  have eq (k : ℕ) (_ : k < 7) := mc_A.eq_def (7 * i + k)
  have digits (k : ℕ) (_ : k < 7) : (7 * i + k) / 7 = i ∧ (7 * i + k) % 7 = k := by omega
  simp +contextual only [digits] at eq
  generalize ha : min _ (i - 1) = a, hc : _ % 1024 = c, 525312 * _ = n at eq
  --> a c n : ℕ;  ha : min (min i mc_nDP - mc_link i / 1024 % 4194304) (i - 1) = a
  --> hc : mc_link i % 1024 = c
  generalize hb : min _ (i - 1) = b at eq
  --> b : ℕ;  hb : min (min i mc_nDP - mc_link i / 4294967296 % 4194304) (i - 1) = b
  by_cases base : i = 0 ∨ 536870912 < n
  --> base : i = 0 ∨ 536870912 < n
  · intro x _ s _
    --> x : Fin 6 → ℝ;  a✝¹ : x ≥ 0;  s : ℝ;  a✝ : s ≥ 0
    --> ⊢ (fun k => ↑(mc_A (7 * i + ↑k))) ⬝ᵥ x + ↑(mc_A (7 * i + 6)) * s ≤ 2 ^ 30 * val x s
    simp (disch := omega) only [eq, if_pos base]
    --> ⊢ (fun k => ↑(1073741824 * if ↑k = 0 then 1 else 0)) ⬝ᵥ x + ↑(1073741824 * if 6 = 0 then 1 else 0) * s ≤ 2 ^ 30 * val x s
    norm_num [le_val, dotProduct]
  --> base : ¬(i = 0 ∨ 536870912 < n)
  replace H := H c (by omega)
  --> H : ∀ e < 2, ∀ k < 6, mc_perm c e k < 6 ∧ ∀ l < k, mc_perm c e l ≠ mc_perm c e k
  obtain ⟨h, h0, e⟩ : ∃ h ≥ (0 : ℝ), n = 2 ^ 30 * h := ⟨n / 2 ^ 30, by positivity, by ring⟩
  have bit (l : ℕ) := (mc_moves (20 * c + 12 + l)).mod_two_eq_zero_or_one
  --> bit : ∀ (l : ℕ), mc_moves (20 * c + 12 + l) % 2 = 0 ∨ mc_moves (20 * c + 12 + l) % 2 = 1
  have early (x k : ℕ) (_ : x < 7) : 7 * a + x < 7 * i + k ∧ 7 * b + x < 7 * i + k := by omega
  have known (e l k : ℕ) (he : e < 2) (hl : l < 6) := early (mc_moves (20 * c + 6 * e + l)) k (Nat.lt_succ_of_lt (H e he l hl).1)
  --> known : ∀ (e l k : ℕ), e < 2 → l < 6 → 7 * a + mc_moves (20 * c + 6 * e + l) < 7 * i + k ∧ 7 * b + mc_moves (20 * c + 6 * e + l) < 7 * i + k
  refine (((ih a (by omega) (by omega)).perm (A := fun k => mc_A (7 * a + k)) (H 0 two_pos)).step ((ih b (by omega) (by omega)).perm (A := fun k => mc_A (7 * b + k)) (H 1 one_lt_two))
    (v := fun l => (mc_moves (20 * c + 12 + l) % 2 : ℕ)) (fun l => by simpa only [Nat.cast_eq_zero, Nat.cast_eq_one] using bit l) h0 (by positivity)
    (kappa_le e (by omega))).mono (fun k => ?_) ?_
  --> k : Fin 6
  --> ⊢ ↑(mc_A (7 * i + ↑k)) ≤ ((1 / 2) • ((fun k => ↑(mc_A (7 * a + mc_perm c 0 ↑k))) + fun k => ↑(mc_A (7 * b + mc_perm c 1 ↑k)))) k
  · dsimp only
    grw [eq k (by omega), if_neg base, if_pos k.2, Nat.cast_div_le, if_pos (known 0 k k two_pos k.2).1, if_pos (known 1 k k one_lt_two k.2).2]
    --> ⊢ ↑(mc_A (7 * a + mc_moves (20 * c + 0 * 6 + ↑k)) + mc_A (7 * b + mc_moves (20 * c + 1 * 6 + ↑k))) / ↑2 ≤ …
    simp [div_eq_inv_mul, mc_perm]
  --> ⊢ ↑(mc_A (7 * i + 6)) ≤ max ((↑(mc_kappa n) / 2 ^ 30 * (↑(mc_A (7 * a + 6)) + ↑(mc_A (7 * b + 6))) + h * ((fun k => ↑(mc_A (7 * a + mc_perm c 0 ↑k))) ⬝ᵥ (1 - fun l => ↑(mc_moves (20 * c + 12 + ↑l) % 2)) + (fun k => ↑(mc_A (7 * b + mc_perm c 1 ↑k))) ⬝ᵥ fun l => ↑(mc_moves (20 * c + 12 + ↑l) % 2)) - 2 ^ 30 * (h + 5 * h ^ 7)) / 2) 0
  · grw [eq 6 (by simp), if_neg base, if_neg (lt_irrefl 6), Nat.cast_div_le, cast_monus, ← le_toll e, ← max_div_div_right (by simp), zero_div]
    refine max_le_max_right 0 ?_
    have term (l : ℕ) (hl : l < 6) : let v := mc_moves (20 * c + 12 + l) % 2; let m := (if v = 0 then 7 * a else 7 * b) + mc_moves (20 * c + 6 * v + l)
        (if m < 7 * i + 6 then mc_A m else 0 : ℕ) = (mc_A (7 * a + mc_perm c 0 l) * (1 - v) + mc_A (7 * b + mc_perm c 1 l) * v : ℝ) := by
      obtain h | h := bit l <;> simp only [h, one_ne_zero, known 0 l 6 two_pos hl, known 1 l 6 one_lt_two hl, ↓reduceIte] <;> simp [mc_perm]
    simp only at term
    simp (disch := decide) only [Nat.cast_add, Nat.cast_mul, term, early 6 6, ↓reduceIte, dotProduct, Fin.sum_univ_six, Fin.coe_ofNat_eq_mod, Nat.reduceMod, e, Nat.cast_ofNat,
      Pi.sub_apply, Pi.one_apply]
    linarith

theorem Perms.short (H : Perms) {j : ℕ} (h : mc_top j < mc_nA) : Aff (fun k => mc_short j k * 1024) (mc_short j 6 * 1024) :=
  have (k : ℕ) : (mc_short j k * 1024 : ℝ) ≤ mc_A (7 * mc_top j + k) := by norm_cast; rw [mc_short]; /-> ⊢ mc_A (7 * mc_top j + k) / 1024 % 2097152 * 1024 ≤ mc_A (7 * mc_top j + k) -/ omega
  (H.aff _ h).mono (fun k => this k) (le_max_of_le_left (this 6))

theorem unpack {j a b c w : ℕ} (h : w = mc_short j a + 2097152 * mc_short j b + 4398046511104 * mc_short j c) :
    w % 2097152 = mc_short j a ∧ w / 2097152 % 2097152 = mc_short j b ∧ w / 4398046511104 = mc_short j c := by
  have (k : ℕ) : mc_short j k < 2097152 := by rw [mc_short]; /-> ⊢ mc_A (7 * mc_top j + k) / 1024 % 2097152 < 2097152 -/ omega
  have := And.intro (this a) (this b)
  --> this : mc_short j a < 2097152 ∧ mc_short j b < 2097152
  omega


end Mc
end

section -- Mc.Exit


/-! Playing a control until it has moved by `i η` or `-m η`, with the tabulated times, is fair. -/

namespace Mc
open Numerics Finset
noncomputable section

theorem cdf_mono (k j : ℕ) : mc_cdf k j ≤ mc_cdf (k + 1) j := by
  induction k generalizing j with
  --> ⊢ mc_cdf 0 j ≤ mc_cdf (0 + 1) j
  | zero => rw [mc_cdf, mc_cdf.eq_def 1]; /-> ⊢ (if 128 ≤ j then 2305843009213693952 + 32768 else if 0 = 0 ∨ j = 0 then 0 else (mc_cdf (0 - 1) (j - 1) + 2 * mc_cdf (0 - 1) j + mc_cdf (0 - 1) (j + 1)) / 4) ≤ if 128 ≤ j then 2305843009213693952 + 32768 else if 1 = 0 ∨ j = 0 then 0 else (mc_cdf (1 - 1) (j - 1) + 2 * mc_cdf (1 - 1) j + mc_cdf (1 - 1) (j + 1)) / 4 -/ split <;> simp
  | succ k ih =>
    --> ih : ∀ (j : ℕ), mc_cdf k j ≤ mc_cdf (k + 1) j  ⊢ mc_cdf (k + 1) j ≤ mc_cdf (k + 1 + 1) j
    rw [mc_cdf, mc_cdf.eq_def (k + 2)]
    --> ⊢ (if 128 ≤ j then 2305843009213693952 + 32768 else if k + 1 = 0 ∨ j = 0 then 0 else (mc_cdf (k + 1 - 1) (j - 1) + 2 * mc_cdf (k + 1 - 1) j + mc_cdf (k + 1 - 1) (j + 1)) / 4) ≤ if 128 ≤ j then 2305843009213693952 + 32768 else if k + 2 = 0 ∨ j = 0 then 0 else (mc_cdf (k + 2 - 1) (j - 1) + 2 * mc_cdf (k + 2 - 1) j + mc_cdf (k + 2 - 1) (j + 1)) / 4
    simp only [Nat.add_one_ne_zero, false_or]
    --> ⊢ (if 128 ≤ j then 2305843009213693952 + 32768 else if j = 0 then 0 else …) ≤ if 128 ≤ j then 2305843009213693952 + 32768 else if j = 0 then 0 else …
    split_ifs
    --> h✝ : 128 ≤ j  ⊢ 2305843009213693952 + 32768 ≤ 2305843009213693952 + 32768
    · rfl
    --> h✝¹ : ¬128 ≤ j;  h✝ : j = 0  ⊢ 0 ≤ 0
    · rfl
    --> h✝¹ : ¬128 ≤ j;  h✝ : ¬j = 0
    --> ⊢ (mc_cdf (k + 1 - 1) (j - 1) + 2 * mc_cdf (k + 1 - 1) j + mc_cdf (k + 1 - 1) (j + 1)) / 4 ≤ (mc_cdf (k + 2 - 1) (j - 1) + 2 * mc_cdf (k + 2 - 1) j + mc_cdf (k + 2 - 1) (j + 1)) / 4
    · gcongr <;> apply ih

/-- The mean of `f (time)` over the walks from `j` that reach 128 within `n` steps. -/
def abel (f : ℕ → ℝ) (n j : ℕ) : ℝ := ∑ k ∈ range n, mc_cdf k j * (f k - f (k + 1)) + mc_cdf n j * f n

theorem abel_zero (f : ℕ → ℝ) (n : ℕ) : abel f n 0 = 0 := by simp [abel, mc_cdf.eq_def _ 0]

theorem abel_top (f : ℕ → ℝ) (n : ℕ) : abel f n 128 = (2 ^ 61 + 2 ^ 15) * f 0 := by
  simp only [abel, (mc_cdf.eq_def _ 128).trans (if_pos le_rfl), ← mul_sum, sum_range_sub']
  --> ⊢ ↑(2305843009213693952 + 32768) * (f 0 - f n) + ↑(2305843009213693952 + 32768) * f n = (2 ^ 61 + 2 ^ 15) * f 0
  push_cast
  --> ⊢ 2305843009213726720 * (f 0 - f n) + 2305843009213726720 * f n = (2 ^ 61 + 2 ^ 15) * f 0
  ring

theorem abel_succ {f : ℕ → ℝ} (h0 : ∀ k, 0 ≤ f k) (anti : ∀ k, f (k + 1) ≤ f k) (n j : ℕ) (hj : j + 1 < 128) :
    abel f (n + 1) (j + 1) ≤ 1 / 4 * (abel (f <| · + 1) n j + 2 * abel (f <| · + 1) n (j + 1) + abel (f <| · + 1) n (j + 2)) := by
  have le (k : ℕ) : (mc_cdf (k + 1) (j + 1) : ℝ) ≤ 1 / 4 * (mc_cdf k j + 2 * mc_cdf k (j + 1) + mc_cdf k (j + 2)) := by
    grw [mc_cdf, if_neg hj.not_ge, if_neg (by simp), Nat.cast_div_le]
    --> ⊢ ↑(mc_cdf (k + 1 - 1) (j + 1 - 1) + 2 * mc_cdf (k + 1 - 1) (j + 1) + mc_cdf (k + 1 - 1) (j + 1 + 1)) / ↑4 ≤ …
    simp [div_eq_inv_mul]
  have zero : mc_cdf 0 (j + 1) = 0 := by rw [mc_cdf, if_neg hj.not_ge, if_pos (.inl rfl)]
  simp only [abel, sum_range_succ', zero]
  grw [sum_le_sum fun k _ => mul_le_mul_of_nonneg_right (le k) (sub_nonneg.2 (anti (k + 1))), mul_le_mul_of_nonneg_right (le n) (h0 _)]
  simp only [mul_assoc, add_mul, ← mul_sum, sum_add_distrib, Nat.cast_zero]
  linarith

theorem stop_le {ε : ℝ} (hε : 0 ≤ ε) (n : ℕ) (h : ℕ → ℕ → ℝ) (h0 : ∀ j k, 0 ≤ h j k) (anti : ∀ j k, h j (k + 1) ≤ h j k)
    (step : ∀ j, ∀ k < n, h j (k + 1) + 2 * h (j + 1) (k + 1) + h (j + 2) (k + 1) ≤ 4 * (h (j + 1) k + ε)) (j i : ℕ) (e : j + i = 128) :
    abel (h 128) n j + abel (h 0) n i ≤ (2 ^ 61 + 2 ^ 15) * (h j 0 + n * ε) := by
  induction n using Nat.strong_induction_on generalizing h j i with | _ n ih
  --> ih : ∀ m < n, ∀ (h : ℕ → ℕ → ℝ), (∀ (j k : ℕ), 0 ≤ h j k) → (∀ (j k : ℕ), h j (k + 1) ≤ h j k) → (∀ (j k : ℕ), k < m → h j (k + 1) + 2 * h (j + 1) (k + 1) + h (j + 2) (k + 1) ≤ 4 * (h (j + 1) k + ε)) → ∀ (j i : ℕ), j + i = 128 → abel (h 128) m j + abel (h 0) m i ≤ (2 ^ 61 + 2 ^ 15) * (h j 0 + ↑m * ε)
  have : 0 ≤ n * ε := by positivity
  obtain _ | j := j
  --> e : 0 + i = 128  ⊢ abel (h 128) n 0 + abel (h 0) n i ≤ (2 ^ 61 + 2 ^ 15) * (h 0 0 + ↑n * ε)
  · rw [show i = 128 by omega, abel_zero, abel_top]; /-> ⊢ 0 + (2 ^ 61 + 2 ^ 15) * h 0 0 ≤ (2 ^ 61 + 2 ^ 15) * (h 0 0 + ↑n * ε) -/ linarith
  --> e : j + 1 + i = 128
  --> ⊢ abel (h 128) n (j + 1) + abel (h 0) n i ≤ (2 ^ 61 + 2 ^ 15) * (h (j + 1) 0 + ↑n * ε)
  obtain _ | i := i
  --> e : j + 1 + 0 = 128
  --> ⊢ abel (h 128) n (j + 1) + abel (h 0) n 0 ≤ (2 ^ 61 + 2 ^ 15) * (h (j + 1) 0 + ↑n * ε)
  · rw [show j + 1 = 128 by omega, abel_zero, abel_top]; /-> ⊢ (2 ^ 61 + 2 ^ 15) * h 128 0 + 0 ≤ (2 ^ 61 + 2 ^ 15) * (h 128 0 + ↑n * ε) -/ linarith
  --> e : j + 1 + (i + 1) = 128
  --> ⊢ abel (h 128) n (j + 1) + abel (h 0) n (i + 1) ≤ (2 ^ 61 + 2 ^ 15) * (h (j + 1) 0 + ↑n * ε)
  obtain _ | n := n
  --> ih : ∀ m < 0, ∀ (h : ℕ → ℕ → ℝ), (∀ (j k : ℕ), 0 ≤ h j k) → (∀ (j k : ℕ), h j (k + 1) ≤ h j k) → (∀ (j k : ℕ), k < m → h j (k + 1) + 2 * h (j + 1) (k + 1) + h (j + 2) (k + 1) ≤ 4 * (h (j + 1) k + ε)) → ∀ (j i : ℕ), j + i = 128 → abel (h 128) m j + abel (h 0) m i ≤ (2 ^ 61 + 2 ^ 15) * (h j 0 + ↑m * ε)
  --> step : ∀ (j k : ℕ), k < 0 → h j (k + 1) + 2 * h (j + 1) (k + 1) + h (j + 2) (k + 1) ≤ 4 * (h (j + 1) k + ε)
  --> this : 0 ≤ ↑0 * ε
  --> ⊢ abel (h 128) 0 (j + 1) + abel (h 0) 0 (i + 1) ≤ (2 ^ 61 + 2 ^ 15) * (h (j + 1) 0 + ↑0 * ε)
  · rw [abel, abel, mc_cdf.eq_def 0, mc_cdf.eq_def 0 (i + 1), if_neg (by omega : ¬128 ≤ j + 1), if_neg (by omega : ¬128 ≤ i + 1)]
    --> ⊢ ∑ k ∈ range 0, ↑(mc_cdf k (j + 1)) * (h 128 k - h 128 (k + 1)) + ↑(if 0 = 0 ∨ j + 1 = 0 then 0 else (mc_cdf (0 - 1) (j + 1 - 1) + 2 * mc_cdf (0 - 1) (j + 1) + mc_cdf (0 - 1) (j + 1 + 1)) / 4) * h 128 0 + (∑ k ∈ range 0, ↑(mc_cdf k (i + 1)) * (h 0 k - h 0 (k + 1)) + ↑(if 0 = 0 ∨ i + 1 = 0 then 0 else (mc_cdf (0 - 1) (i + 1 - 1) + 2 * mc_cdf (0 - 1) (i + 1) + mc_cdf (0 - 1) (i + 1 + 1)) / 4) * h 0 0) ≤ …
    norm_num [h0]
  --> ih : ∀ m < n + 1, …
  --> step : ∀ (j k : ℕ), k < n + 1 → h j (k + 1) + 2 * h (j + 1) (k + 1) + h (j + 2) (k + 1) ≤ 4 * (h (j + 1) k + ε)
  --> this : 0 ≤ ↑(n + 1) * ε
  --> ⊢ abel (h 128) (n + 1) (j + 1) + abel (h 0) (n + 1) (i + 1) ≤ (2 ^ 61 + 2 ^ 15) * (h (j + 1) 0 + ↑(n + 1) * ε)
  have ih := ih n (by simp) (fun j k => h j (k + 1)) (fun _ _ => h0 ..) (fun _ _ => anti ..) fun j k hk => step j _ (by omega)
  --> ih : ∀ (j i : ℕ), j + i = 128 → abel (fun k => h 128 (k + 1)) n j + abel (fun k => h 0 (k + 1)) n i ≤ (2 ^ 61 + 2 ^ 15) * (h j (0 + 1) + ↑n * ε)
  push_cast
  --> ⊢ abel (h 128) (n + 1) (j + 1) + abel (h 0) (n + 1) (i + 1) ≤ (2 ^ 61 + 2 ^ 15) * (h (j + 1) 0 + (↑n + 1) * ε)
  linarith [abel_succ (h0 128) (anti _) n j (by omega), abel_succ (h0 0) (anti _) n i (by omega), ih j (i + 2) (by omega), ih _ _ e, ih (j + 2) i (by omega), step j 0 (by simp)]

theorem cut_succ (b : ℕ) : mc_cut (b + 1) = mc_cut b + mc_width b := sum_range_succ ..

theorem mass_le (m N k : ℕ) : ∑ b ∈ range N, mc_mass m b k + mc_cdf k m ≤ mc_cdf (k + 1) m := by
  have : ∑ b ∈ range N, mc_mass m b k ≤ min (18014398509481984 * m - mc_cdf k m) (1099511627776 * mc_cut N) - (18014398509481984 * m - mc_cdf (k + 1) m) := by
    induction N with
    --> ⊢ ∑ b ∈ range 0, mc_mass m b k ≤ min … (1099511627776 * mc_cut 0) - …
    | zero => simp
    --> ih : ∑ b ∈ range N, mc_mass m b k ≤ min (18014398509481984 * m - mc_cdf k m) (1099511627776 * mc_cut N) - (18014398509481984 * m - mc_cdf (k + 1) m)
    --> ⊢ ∑ b ∈ range (N + 1), mc_mass m b k ≤ min … (1099511627776 * mc_cut (N + 1)) - …
    | succ N ih => rw [sum_range_succ, mc_mass, cut_succ]; /-> ⊢ ∑ x ∈ range N, mc_mass m x k + (min … (1099511627776 * (mc_cut N + mc_width N)) - max … (1099511627776 * mc_cut N)) ≤ min (18014398509481984 * m - mc_cdf k m) (1099511627776 * (mc_cut N + mc_width N)) - (18014398509481984 * m - mc_cdf (k + 1) m) -/ omega
  have := cdf_mono k m
  --> this : mc_cdf k m ≤ mc_cdf (k + 1) m
  omega

theorem le_abel {f : ℕ → ℝ} (h0 : ∀ k, 0 ≤ f k) (m N n : ℕ) : ∑ b ∈ range N, ∑ k ∈ range n, mc_mass m b k * f (k + 1) ≤ abel f n m := by
  induction n with
  --> ⊢ ∑ b ∈ range N, ∑ k ∈ range 0, ↑(mc_mass m b k) * f (k + 1) ≤ abel f 0 m
  | zero => simp [abel, mul_nonneg, h0]
  | succ n ih =>
    --> ih : ∑ b ∈ range N, ∑ k ∈ range n, ↑(mc_mass m b k) * f (k + 1) ≤ abel f n m
    --> ⊢ ∑ b ∈ range N, ∑ k ∈ range (n + 1), ↑(mc_mass m b k) * f (k + 1) ≤ abel f (n + 1) m
    have := mass_le m N n
    --> this : ∑ b ∈ range N, mc_mass m b n + mc_cdf n m ≤ mc_cdf (n + 1) m
    rify at this
    --> this : ∑ x ∈ range N, ↑(mc_mass m x n) + ↑(mc_cdf n m) ≤ ↑(mc_cdf (n + 1) m)
    simp only [abel, sum_range_succ, sum_add_distrib, ← sum_mul] at ih ⊢
    --> ih : … ≤ ∑ k ∈ range n, ↑(mc_cdf k m) * (f k - f (k + 1)) + ↑(mc_cdf n m) * f n
    --> ⊢ ∑ x ∈ range N, ∑ k ∈ range n, ↑(mc_mass m x k) * f (k + 1) + (∑ i ∈ range N, ↑(mc_mass m i n)) * f (n + 1) ≤ ∑ k ∈ range n, ↑(mc_cdf k m) * (f k - f (k + 1)) + ↑(mc_cdf n m) * (f n - f (n + 1)) + ↑(mc_cdf (n + 1) m) * f (n + 1)
    linarith [mul_le_mul_of_nonneg_right this (h0 (n + 1))]

theorem val_jensen {S : Finset ℕ} {W : ℕ → ℕ} {t : ℕ → ℝ} {a b : ℝ} (pos : 0 < a) (hb : a ≤ b) (ht : ∀ l ∈ S, a ≤ t l)
    (h : 0 ≤ ∑ l ∈ S, W l * (4 * a * (t l - b) - (t l - b) ^ 2)) (x : X) : (∑ l ∈ S, W l : ℝ) * val x √b ≤ ∑ l ∈ S, W l * val x √(t l) := by
  have b0 := pos.trans_le hb
  --> b0 : 0 < b
  have : 0 ≤ 8 * a * √b * ∑ l ∈ S, W l * (√(t l) - √b) := by
    rw [mul_sum]
    --> ⊢ 0 ≤ ∑ i ∈ S, 8 * a * √b * (↑(W i) * (√(t i) - √b))
    refine h.trans (sum_le_sum fun l hl => ?_)
    --> l : ℕ;  hl : l ∈ S
    --> ⊢ ↑(W l) * (4 * a * (t l - b) - (t l - b) ^ 2) ≤ 8 * a * √b * (↑(W l) * (√(t l) - √b))
    have h := ht l hl
    --> h : a ≤ t l
    have : √a * √a ≤ √(t l) * √b := by gcongr
    rw [Real.mul_self_sqrt pos.le] at this
    --> this : a ≤ √(t l) * √b
    conv_lhs => rw [← Real.sq_sqrt b0.le, ← Real.sq_sqrt (pos.le.trans h)]
    --> ⊢ ↑(W l) * (4 * a * (√(t l) ^ 2 - √b ^ 2) - (√(t l) ^ 2 - √b ^ 2) ^ 2) ≤ 8 * a * √b * (↑(W l) * (√(t l) - √b))
    linear_combination 4 * W l * (√(t l) - √b) ^ 2 * this + (W l : ℝ) * sq_nonneg ((√(t l) - √b) ^ 2)
  rw [mul_nonneg_iff_of_pos_left (by positivity)] at this
  --> this : 0 ≤ ∑ l ∈ S, ↑(W l) * (√(t l) - √b)
  rw [val, Real.mul_iSup_of_nonneg (by positivity)]
  --> ⊢ ⨆ i, (∑ l ∈ S, ↑(W l)) * (i.p ⬝ᵥ x + i.q * √b) ≤ ∑ l ∈ S, ↑(W l) * val x √(t l)
  refine ciSup_le fun m => (le_add_of_nonneg_right (mul_nonneg m.nonneg this)).trans ?_
  --> m : Minor
  --> ⊢ (∑ l ∈ S, ↑(W l)) * (m.p ⬝ᵥ x + m.q * √b) + m.q * ∑ l ∈ S, ↑(W l) * (√(t l) - √b) ≤ ∑ l ∈ S, ↑(W l) * val x √(t l)
  rw [sum_mul, mul_sum, ← sum_add_distrib]
  --> ⊢ ∑ x_1 ∈ S, (↑(W x_1) * (m.p ⬝ᵥ x + m.q * √b) + m.q * (↑(W x_1) * (√(t x_1) - √b))) ≤ ∑ l ∈ S, ↑(W l) * val x √(t l)
  exact sum_le_sum fun l _ => by linear_combination (W l : ℝ) * m.le x √(t l)

structure Scale (η g T : ℕ) : Prop where
  pos : 0 < η
  most : (g : ℝ) ≤ 257
  least : (2 ^ 26 * η ^ 2 : ℝ) ≤ g * (T - 114700 * η ^ 2)
  short : (376844 * η ^ 2 : ℝ) ≤ T
  word : (T : ℝ) ≤ 2 ^ 60

variable {x v : X} {η g T i m : ℕ} {c : ℝ}

theorem Scale.of (pos : 0 < η) (h : η * η ≤ (T - 114700 * (η * η)) / 262144) (hT : T ≤ 2 ^ 60) : Scale η (256 * (η * η) / ((T - 114700 * (η * η)) / 262144) + 1) T := by
  have p := Nat.mul_pos pos pos
  --> p : 0 < η * η
  obtain ⟨t, e, ht⟩ : ∃ t, (T - 114700 * (η * η)) / 262144 = t ∧ 262144 * t + 114700 * (η * η) ≤ T := ⟨_, rfl, by omega⟩
  rw [e] at h ⊢
  --> h : η * η ≤ t  ⊢ Scale η (256 * (η * η) / t + 1) T
  have a := Nat.lt_mul_div_succ (256 * (η * η)) (p.trans_le h)
  --> a : 256 * (η * η) < t * (256 * (η * η) / t + 1)
  have b : 256 * (η * η) / t + 1 ≤ 257 := Nat.succ_le_succ (Nat.div_le_of_le_mul (by omega))
  generalize 256 * (η * η) / t + 1 = g at *
  --> g : ℕ;  a : 256 * (η * η) < t * g;  b : g ≤ 257  ⊢ Scale η g T
  rify at a ht h
  --> a : 256 * (↑η * ↑η) < ↑t * ↑g;  ht : 262144 * ↑t + 114700 * (↑η * ↑η) ≤ ↑T;  h : ↑η * ↑η ≤ ↑t
  exact ⟨pos, mod_cast b, by linear_combination 2 ^ 18 * a.le + (g : ℝ) * ht, by linarith, mod_cast hT⟩

theorem Scale.le (h : Scale η g T) : (η : ℝ) ≤ 2 ^ 21 := le_of_sq_le_sq (by linarith [h.short, h.word]) (by simp)

def tick (η g : ℕ) : ℝ := η ^ 2 / 2 * (1 + g / 2 ^ 26 * 10 / 239)

theorem Scale.time (h : Scale η g T) {k : ℝ} (hk : k ≤ 229376) : T - 114700 * η ^ 2 ≤ T - k * tick η g := by
  grw [tick, hk, h.most]
  --> ⊢ ↑T - 114700 * ↑η ^ 2 ≤ ↑T - 229376 * (↑η ^ 2 / 2 * (1 + 257 / 2 ^ 26 * 10 / 239))
  linarith [sq_nonneg (η : ℝ)]

theorem Scale.left (h : Scale η g T) : (0 : ℝ) < T - 114700 * η ^ 2 := by linarith [h.short, pow_pos (Nat.cast_pos (α := ℝ).2 h.pos) 2]

theorem Scale.step (h : Scale η g T) (hv : Bits v) (x : X) (y k : ℝ) (hk : k ≤ 229376) :
    val (x + ((y + 1 / 2) * η) • v) √(T - (k + 1 / 2) * tick η g) + val (x + ((y - 1 / 2) * η) • v) √(T - (k + 1 / 2) * tick η g) ≤
      2 * val (x + (y * η) • v) √(T - k * tick η g) + 1 / 2 ^ 37 := by
  have t := h.time hk
  --> t : ↑T - 114700 * ↑η ^ 2 ≤ ↑T - k * tick η g
  have a := time_step hv 1 1 (N := 2) (η := η / 2) (w := η ^ 2 * g / 2 ^ 30) (ρ := 1 / 2 ^ 18) (by norm_num) two_pos (by positivity) (h.left.trans_le t)
    (by grw [← t]; linear_combination η ^ 2 / 2 ^ 30 * h.least) (by linarith [h.short]) (by norm_num) (x + (y * η) • v)
  --> a : ↑1 * val (x + (y * ↑η) • v + (↑1 * (↑η / 2)) • v) √(↑T - k * tick η g - charge 2 (↑1) (↑η / 2) (↑η ^ 2 * ↑g / 2 ^ 30)) + ↑1 * val (x + (y * ↑η) • v + -(↑1 * (↑η / 2)) • v) √(↑T - k * tick η g - charge 2 (↑1) (↑η / 2) (↑η ^ 2 * ↑g / 2 ^ 30)) ≤ 2 * (val (x + (y * ↑η) • v) √(↑T - k * tick η g) + 2 * (↑η / 2) * (1 / 2 ^ 18) ^ 3 / 60)
  have b : charge 2 (1 : ℕ) (η / 2) (η ^ 2 * g / 2 ^ 30) ≤ tick η g / 2 := by
    norm_num [charge, tick]
    --> ⊢ (↑η / 2) ^ 2 + 5 * (↑η ^ 2 * ↑g / 1073741824) / (299 / 10) ≤ ↑η ^ 2 / 2 * (1 + ↑g / 67108864 * 10 / 239) / 2
    linarith [(by positivity : (0 : ℝ) ≤ η ^ 2 * g)]
  grw [b] at a
  --> a : ↑1 * val … √(↑T - k * tick η g - tick η g / 2) + ↑1 * val … √(↑T - k * tick η g - tick η g / 2) ≤ …
  refine le_of_eq_of_le ?_ (a.trans (by linarith [h.le]))
  --> ⊢ … = ↑1 * val (x + (y * ↑η) • v + (↑1 * (↑η / 2)) • v) √(↑T - k * tick η g - tick η g / 2) + ↑1 * val (x + (y * ↑η) • v + -(↑1 * (↑η / 2)) • v) √(↑T - k * tick η g - tick η g / 2)
  simp only [Nat.cast_one, one_mul]
  --> ⊢ … = val (x + (y * ↑η) • v + (↑η / 2) • v) √(↑T - k * tick η g - tick η g / 2) + val (x + (y * ↑η) • v + -(↑η / 2) • v) √(↑T - k * tick η g - tick η g / 2)
  congr 1 <;> exact congrArg₂ val (by module) (congrArg _ (by ring))

theorem charge_ok {c γ a E M0 M1 M2 : ℝ} (hE : 0 ≤ E) (h0 : 0 ≤ γ) (h1 : γ ≤ 257 / 2 ^ 26) (ha : E ≤ γ * a) (ha' : 2 ^ 18 * E ≤ a) (hc : c ≤ 2 ^ 22)
    (m1 : 0 ≤ M1) (m2 : 0 ≤ M2) (h : M2 ≤ 39 / 10 * (c * M0)) :
    E * (E * ((1 + γ * 10 / 239) ^ 2 * M2 + (1 + γ * 10 / 239) * γ * c * M1 + γ ^ 2 * c * (c * M0))) ≤ E * (2 * a * (1 + γ * 10 / 239) * M1 + 4 * (γ * a) * (c * M0)) := by
  generalize c * M0 = N at *
  --> N : ℝ;  h : M2 ≤ 39 / 10 * N
  --> ⊢ E * (E * (… + γ ^ 2 * c * N)) ≤ E * (2 * a * (1 + γ * 10 / 239) * M1 + 4 * (γ * a) * N)
  have : 0 ≤ N := by linarith
  gcongr E * ?_
  --> ⊢ E * … ≤ 2 * a * (1 + γ * 10 / 239) * M1 + 4 * (γ * a) * N
  grw [← ha, ← ha', hc, h]
  --> ⊢ E * ((1 + γ * 10 / 239) ^ 2 * (39 / 10 * N) + (1 + γ * 10 / 239) * γ * 2 ^ 22 * M1 + γ ^ 2 * 2 ^ 22 * N) ≤ 2 * (2 ^ 18 * E) * (1 + γ * 10 / 239) * M1 + 4 * E * N
  calc _ ≤ E * (4 * N + 17 * M1) := by grw [h1, h1]; gcongr E * ?_; /-> ⊢ (1 + 257 / 2 ^ 26 * 10 / 239) ^ 2 * (39 / 10 * N) + (1 + 257 / 2 ^ 26 * 10 / 239) * (257 / 2 ^ 26) * 2 ^ 22 * M1 + (257 / 2 ^ 26) ^ 2 * 2 ^ 22 * N ≤ 4 * N + 17 * M1 -/ linarith
    _ ≤ _ := by grw [← h0]; /-> ⊢ E * (4 * N + 17 * M1) ≤ 2 * (2 ^ 18 * E) * (1 + 0 * 10 / 239) * M1 + 4 * E * N -/ linarith [mul_nonneg hE m1]

def spent (η g e : ℕ) : ℕ := η * (η * (e / 4194304 + e % 4194304 * g) / 67108864 + 1)

theorem Scale.bin (h : Scale η g T) {b e k n K : ℕ} (ok : mc_valid m b e k n = 1) (hc : c ≤ val x 0) (hK : K = 229376) :
    2 ^ 40 * (mc_width b * (val x √(T - spent η g e) - c)) ≤ ∑ k ∈ range K, mc_mass m b k * (val x √(T - (k + 1 : ℕ) * tick η g) - c) := by
  simp only [mc_valid, ite_eq_left_iff, zero_ne_one, imp_false, not_not] at ok
  obtain ⟨top, high, hk, M0, M1, M2⟩ := ok
  --> top : e / 70368744177664 ≤ 163840
  --> high : e / 4194304 + 257 * (e % 4194304) ≤ (16777216 + 8192) * (e / 70368744177664) + 134217728
  --> hk : k + n ≤ 229376;  M0 : 1099511627776 * mc_width b ≤ ∑ l_ ∈ range n, mc_mass m b (k + l_)
  --> M1 : ∑ l_ ∈ range n, ↑(mc_mass m b (k + l_)) * ↑(k + l_ + 1) ≤ 2 * (↑(e / 4194304) / 67108864) * ↑(∑ l_ ∈ range n, mc_mass m b (k + l_))
  --> M2 : (∑ l_ ∈ range n, ↑(mc_mass m b (k + l_)) * ↑((k + l_ + 1) ^ 2)) / 4 - ↑(e / 4194304) / 67108864 * ∑ l_ ∈ range n, ↑(mc_mass m b (k + l_)) * ↑(k + l_ + 1) + ↑(e / 4194304) / 67108864 * (↑(e / 4194304) / 67108864) * ↑(∑ l_ ∈ range n, mc_mass m b (k + l_)) ≤ 3.9 * (↑(e % 4194304) - ↑(e / 4194304) / 67108864 / 23.9) * ↑(∑ l_ ∈ range n, mc_mass m b (k + l_))
  have pos (t : ℝ) : 0 ≤ val x √t - c := sub_nonneg.2 (hc.trans (val_mono t.sqrt_nonneg))
  obtain ⟨r, rfl⟩ := Nat.exists_eq_add_of_le (hk.trans hK.ge)
  --> r : ℕ;  hK : k + n + r = 229376  ⊢ … ≤ ∑ k ∈ range (k + n + r), …
  rw [sum_range_add, sum_range_add]
  --> ⊢ … ≤ ∑ x_1 ∈ range k, ↑(mc_mass m b x_1) * (val x √(↑T - ↑(x_1 + 1) * tick η g) - c) + ∑ x_1 ∈ range n, ↑(mc_mass m b (k + x_1)) * (val x √(↑T - ↑(k + x_1 + 1) * tick η g) - c) + ∑ x_1 ∈ range r, ↑(mc_mass m b (k + n + x_1)) * (val x √(↑T - ↑(k + n + x_1 + 1) * tick η g) - c)
  refine le_add_of_le_of_nonneg (le_add_of_nonneg_of_le (sum_nonneg fun _ _ => mul_nonneg (by simp) (pos _)) ?_) (sum_nonneg fun _ _ => mul_nonneg (by simp) (pos _))
  --> ⊢ 2 ^ 40 * (↑(mc_width b) * (val x √(↑T - ↑(spent η g e)) - c)) ≤ ∑ x_1 ∈ range n, ↑(mc_mass m b (k + x_1)) * (val x √(↑T - ↑(k + x_1 + 1) * tick η g) - c)
  grw [spent, Nat.cast_mul, ← le_div_succ]
  --> ⊢ 2 ^ 40 * (↑(mc_width b) * (val x √(↑T - ↑η * (↑(η * (e / 4194304 + e % 4194304 * g)) / ↑67108864)) - c)) ≤ …
  grw [top] at high
  --> high : e / 4194304 + 257 * (e % 4194304) ≤ (16777216 + 8192) * 163840 + 134217728
  have hC : e % 4194304 ≤ 4194304 := by omega
  generalize e / 4194304 = w, e % 4194304 = C at *
  --> w C : ℕ;  high : w + 257 * C ≤ (16777216 + 8192) * 163840 + 134217728
  --> M1 : … ≤ 2 * (↑w / 67108864) * …
  --> M2 : … - ↑w / 67108864 * … + ↑w / 67108864 * (↑w / 67108864) * … ≤ 3.9 * (↑C - ↑w / 67108864 / 23.9) * …
  --> hC : C ≤ 4194304
  --> ⊢ 2 ^ 40 * (↑(mc_width b) * (val x √(↑T - ↑η * (↑(η * (w + C * g)) / ↑67108864)) - c)) ≤ …
  rify at M0 high hC
  --> M0 : 1099511627776 * ↑(mc_width b) ≤ ∑ x ∈ range n, ↑(mc_mass m b (k + x))
  --> high : ↑w + 257 * ↑C ≤ (16777216 + 8192) * 163840 + 134217728;  hC : ↑C ≤ 4194304
  grw [← mul_assoc, mul_le_mul_of_nonneg_right (le_of_eq_of_le (by norm_num) M0 : (2 ^ 40 * mc_width b : ℝ) ≤ _) (pos _)]
  --> ⊢ (∑ x ∈ range n, ↑(mc_mass m b (k + x))) * … ≤ …
  simp only [mul_sub, sum_sub_distrib, ← sum_mul]
  --> ⊢ … * … - (∑ x ∈ range n, ↑(mc_mass m b (k + x))) * c ≤ ∑ x_1 ∈ range n, ↑(mc_mass m b (k + x_1)) * … - (∑ i ∈ range n, ↑(mc_mass m b (k + i))) * c
  refine sub_le_sub_right (val_jensen h.left ?_ (fun l hl => h.time (by rw [mem_range] at hl; norm_cast; omega)) ?_ x) _ <;> push_cast at M1 M2 ⊢
  --> M1 : ∑ x ∈ range n, ↑(mc_mass m b (k + x)) * (↑k + ↑x + 1) ≤ 2 * (↑w / 67108864) * ∑ x ∈ range n, ↑(mc_mass m b (k + x))
  --> M2 : (∑ x ∈ range n, ↑(mc_mass m b (k + x)) * (↑k + ↑x + 1) ^ 2) / 4 - ↑w / 67108864 * ∑ x ∈ range n, ↑(mc_mass m b (k + x)) * (↑k + ↑x + 1) + ↑w / 67108864 * (↑w / 67108864) * ∑ x ∈ range n, ↑(mc_mass m b (k + x)) ≤ 3.9 * (↑C - ↑w / 67108864 / 23.9) * ∑ x ∈ range n, ↑(mc_mass m b (k + x))
  --> ⊢ ↑T - 114700 * ↑η ^ 2 ≤ ↑T - ↑η * (↑η * (↑w + ↑C * ↑g) / 67108864)
  · grw [h.most]
    --> ⊢ ↑T - 114700 * ↑η ^ 2 ≤ ↑T - ↑η * (↑η * (↑w + ↑C * 257) / 67108864)
    linear_combination η ^ 2 / 2 ^ 26 * high + 73718 * sq_nonneg (η : ℝ)
  --> M1 : ∑ x ∈ range n, ↑(mc_mass m b (k + x)) * (↑k + ↑x + 1) ≤ 2 * (↑w / 67108864) * ∑ x ∈ range n, ↑(mc_mass m b (k + x))
  --> M2 : (∑ x ∈ range n, ↑(mc_mass m b (k + x)) * (↑k + ↑x + 1) ^ 2) / 4 - ↑w / 67108864 * ∑ x ∈ range n, ↑(mc_mass m b (k + x)) * (↑k + ↑x + 1) + ↑w / 67108864 * (↑w / 67108864) * ∑ x ∈ range n, ↑(mc_mass m b (k + x)) ≤ 3.9 * (↑C - ↑w / 67108864 / 23.9) * ∑ x ∈ range n, ↑(mc_mass m b (k + x))
  --> ⊢ 0 ≤ ∑ x ∈ range n, ↑(mc_mass m b (k + x)) * (4 * (↑T - 114700 * ↑η ^ 2) * (↑T - (↑k + ↑x + 1) * tick η g - (↑T - ↑η * (↑η * (↑w + ↑C * ↑g) / 67108864))) - (↑T - (↑k + ↑x + 1) * tick η g - (↑T - ↑η * (↑η * (↑w + ↑C * ↑g) / 67108864))) ^ 2)
  have sum (a0 a1 a2 : ℝ) (W K : ℕ → ℝ) : ∑ l ∈ range n, W l * (a0 * (T - K l * a1 - (T - a2)) - (T - K l * a1 - (T - a2)) ^ 2) =
      (a0 - a2) * a2 * ∑ l ∈ range n, W l + (2 * a2 - a0) * a1 * ∑ l ∈ range n, W l * K l - a1 ^ 2 * ∑ l ∈ range n, W l * K l ^ 2 := by
    simp only [mul_sum, ← sum_add_distrib, ← sum_sub_distrib]
    --> ⊢ … = ∑ x ∈ range n, ((a0 - a2) * a2 * W x + (2 * a2 - a0) * a1 * (W x * K x) - a1 ^ 2 * (W x * K x ^ 2))
    exact sum_congr rfl fun _ _ => by ring
  have var := (sum 0 (1 / 2) (w / 67108864) (fun l => mc_mass m b (k + l)) fun l => k + l + 1).ge.trans (sum_nonpos fun _ _ => by simp; /-> x✝ : x✝¹ ∈ range n  ⊢ 0 ≤ ↑(mc_mass m b (k + x✝¹)) * (↑w / 67108864 - (↑k + ↑x✝¹ + 1) * 2⁻¹) ^ 2 -/ positivity)
  --> var : (0 - ↑w / 67108864) * (↑w / 67108864) * ∑ l ∈ range n, ↑(mc_mass m b (k + l)) + (2 * (↑w / 67108864) - 0) * (1 / 2) * ∑ l ∈ range n, ↑(mc_mass m b (k + l)) * (↑k + ↑l + 1) - (1 / 2) ^ 2 * ∑ l ∈ range n, ↑(mc_mass m b (k + l)) * (↑k + ↑l + 1) ^ 2 ≤ 0
  rw [sum, tick]
  --> ⊢ 0 ≤ (4 * (↑T - 114700 * ↑η ^ 2) - …) * (↑η * (↑η * (↑w + ↑C * ↑g) / 67108864)) * ∑ l ∈ range n, ↑(mc_mass m b (k + l)) + (2 * (↑η * (↑η * (↑w + ↑C * ↑g) / 67108864)) - 4 * (↑T - 114700 * ↑η ^ 2)) * (↑η ^ 2 / 2 * (1 + ↑g / 2 ^ 26 * 10 / 239)) * ∑ l ∈ range n, ↑(mc_mass m b (k + l)) * (↑k + ↑l + 1) - (↑η ^ 2 / 2 * (1 + ↑g / 2 ^ 26 * 10 / 239)) ^ 2 * ∑ l ∈ range n, ↑(mc_mass m b (k + l)) * (↑k + ↑l + 1) ^ 2
  have a := charge_ok (c := C - w / 2 ^ 26 * 10 / 239) (γ := g / 2 ^ 26) (a := T - 114700 * η ^ 2) (M0 := ∑ l ∈ range n, mc_mass m b (k + l))
    (sq_nonneg (η : ℝ)) (by positivity) (by linarith [h.most]) (by linarith [h.least])
    (by linarith [h.short]) (by linarith [w.cast_nonneg (α := ℝ)]) (sub_nonneg.2 M1) (neg_nonneg.2 var) (by norm_num at M2; /-> M2 : … ≤ 39 / 10 * (↑C - ↑w / 67108864 / (239 / 10)) * …  ⊢ -((0 - ↑w / 67108864) * (↑w / 67108864) * … + (2 * (↑w / 67108864) - 0) * (1 / 2) * … - (1 / 2) ^ 2 * …) ≤ 39 / 10 * ((↑C - ↑w / 2 ^ 26 * 10 / 239) * ∑ l ∈ range n, ↑(mc_mass m b (k + l))) -/ linarith)
  linear_combination a

structure Bins : Prop where
  bin : ∀ b < mc_bin 2097152, ∀ r < mc_width b, mc_bin (mc_cut b + r) = b
  row : ∀ m < 128, mc_bin (16384 * m) ≤ mc_bin 2097152 ∧ mc_cut (mc_bin (16384 * m)) = 16384 * m ∧
    (∀ b < mc_bin (16384 * m), mc_valid m b (mc_entry (872 * m + b)) (mc_first (872 * m + b)) (mc_count (872 * m + b)) = 1) ∧
    32 * mc_total m 1 ≤ m * (mc_mean m / 1073741824) ∧ 16384 * m * (mc_mean m % 1073741824) ≤ mc_total m 2 ∧ mc_total m 2 ≤ 16384 * m * (mc_mean m % 1073741824 + 1)

def pick (m r : ℕ) : ℕ := mc_entry (872 * m + mc_bin r)

theorem Bins.sum (B : Bins) (hm : m < 128) {R : Type} [Semiring R] (F : ℕ → R) :
    ∑ r ∈ range (16384 * m), F (pick m r) = ∑ b ∈ range (mc_bin (16384 * m)), mc_width b * F (mc_entry (872 * m + b)) := by
  obtain ⟨h, e, -⟩ := B.row m hm
  --> h : mc_bin (16384 * m) ≤ mc_bin 2097152;  e : mc_cut (mc_bin (16384 * m)) = 16384 * m
  generalize mc_bin (16384 * m) = N at *
  --> N : ℕ;  h : N ≤ mc_bin 2097152;  e : mc_cut N = 16384 * m
  --> ⊢ ∑ r ∈ range (16384 * m), F (pick m r) = ∑ b ∈ range N, ↑(mc_width b) * F (mc_entry (872 * m + b))
  rw [← e]
  --> ⊢ ∑ r ∈ range (mc_cut N), F (pick m r) = ∑ b ∈ range N, ↑(mc_width b) * F (mc_entry (872 * m + b))
  clear e
  induction N with
  --> h : 0 ≤ mc_bin 2097152
  --> ⊢ ∑ r ∈ range (mc_cut 0), F (pick m r) = ∑ b ∈ range 0, ↑(mc_width b) * F (mc_entry (872 * m + b))
  | zero => simp [mc_cut]
  | succ N ih =>
    --> ih : N ≤ mc_bin 2097152 → ∑ r ∈ range (mc_cut N), F (pick m r) = ∑ b ∈ range N, ↑(mc_width b) * F (mc_entry (872 * m + b))
    --> h : N + 1 ≤ mc_bin 2097152
    --> ⊢ ∑ r ∈ range (mc_cut (N + 1)), F (pick m r) = ∑ b ∈ range (N + 1), ↑(mc_width b) * F (mc_entry (872 * m + b))
    rw [cut_succ, sum_range_add, ih (by omega), sum_range_succ, sum_congr (s₁ := range (mc_width N)) rfl fun r hr => by rw [pick, B.bin N h r (mem_range.1 hr)]]
    --> ⊢ ∑ b ∈ range N, … + ∑ r ∈ range (mc_width N), F (mc_entry (872 * m + N)) = ∑ x ∈ range N, ↑(mc_width x) * F (mc_entry (872 * m + x)) + ↑(mc_width N) * F (mc_entry (872 * m + N))
    simp

theorem Bins.side (B : Bins) (h : Scale η g T) (hm : m < 128) (hc : c ≤ val x 0) {K : ℕ} (hK : K = 229376) :
    2 ^ 40 * ∑ r ∈ range (16384 * m), (val x √(T - spent η g (pick m r)) - c) ≤ abel (fun k => val x √(T - k * tick η g) - c) K m := by
  grw [B.sum hm fun e => val x √(T - spent η g e) - c, mul_sum, ← le_abel (fun _ => sub_nonneg.2 (hc.trans (val_mono (by simp)))) m (mc_bin (16384 * m))]
  --> ⊢ ∑ i ∈ range (mc_bin (16384 * m)), 2 ^ 40 * (↑(mc_width i) * (val x √(↑T - ↑(spent η g (mc_entry (872 * m + i)))) - c)) ≤ ∑ b ∈ range (mc_bin (16384 * m)), ∑ k ∈ range K, ↑(mc_mass m b k) * (val x √(↑T - ↑(k + 1) * tick η g) - c)
  exact sum_le_sum fun b hb => h.bin ((B.row m hm).2.2.1 b (mem_range.1 hb)) hc hK

theorem Bins.fair (B : Bins) (h : Scale η g T) (V : value ≤ 2) (hv : Bits v) (hm : m < 128) (hi : i < 128) (e : m + i = 128) (x : X) :
    ∑ r ∈ range (16384 * m), val (x + (i * η : ℝ) • v) √(T - spent η g (pick m r)) + ∑ r ∈ range (16384 * i), val (x + (-m * η : ℝ) • v) √(T - spent η g (pick i r)) ≤
      2 ^ 21 * val x √T + 44 := by
  obtain ⟨K, hK⟩ : ∃ K, K = 229376 := ⟨_, rfl⟩
  have low (j : ℕ) : val x 0 - 2 ^ 28 ≤ val (x + ((j - m) * η : ℝ) • v) 0 := by
    have : (m * η : ℝ) ≤ 2 ^ 28 := by grw [h.le, hm.le]; /-> ⊢ ↑128 * 2 ^ 21 ≤ 2 ^ 28 -/ norm_num
    exact sub_le_iff_le_add.2 (val_shift _ (fun l => by obtain h | h := hv l <;> simp [h]; linarith [(by positivity : (0 : ℝ) ≤ j * η)]) 0)
  have high : val x √T ≤ val x 0 + 2 ^ 30 := ciSup_le fun m => by
    --> hm : m✝ < 128;  e : m✝ + i = 128
    --> low : ∀ (j : ℕ), val x 0 - 2 ^ 28 ≤ val (x + ((↑j - ↑m✝) * ↑η) • v) 0;  m : Minor
    --> ⊢ m.p ⬝ᵥ x + m.q * √↑T ≤ val x 0 + 2 ^ 30
    grw [m.le_value, V, ← m.le, (Real.sqrt_le_left (y := 2 ^ 30) (by simp)).2 (h.word.trans (by norm_num))]
    --> ⊢ m.p ⬝ᵥ x + 2 / 2 * 2 ^ 30 ≤ m.p ⬝ᵥ x + m.q * 0 + 2 ^ 30
    simp
  have pos : 0 ≤ tick η g := by unfold tick; /-> ⊢ 0 ≤ ↑η ^ 2 / 2 * (1 + ↑g / 2 ^ 26 * 10 / 239) -/ positivity
  have a := stop_le (ε := 1 / 2 ^ 37) (by simp) K (fun j k => val (x + ((j - m) * η : ℝ) • v) √(T - k * tick η g) - (val x 0 - 2 ^ 28))
    (fun j _ => sub_nonneg.2 ((low j).trans (val_mono (by simp)))) (fun _ _ => by gcongr; simp) (fun j k hk => by
      --> j k : ℕ;  hk : k < K
      --> ⊢ val (x + ((↑j - ↑m) * ↑η) • v) √(↑T - ↑(k + 1) * tick η g) - (val x 0 - 2 ^ 28) + 2 * (val (x + ((↑(j + 1) - ↑m) * ↑η) • v) √(↑T - ↑(k + 1) * tick η g) - (val x 0 - 2 ^ 28)) + (val (x + ((↑(j + 2) - ↑m) * ↑η) • v) √(↑T - ↑(k + 1) * tick η g) - (val x 0 - 2 ^ 28)) ≤ 4 * (val (x + ((↑(j + 1) - ↑m) * ↑η) • v) √(↑T - ↑k * tick η g) - (val x 0 - 2 ^ 28) + 1 / 2 ^ 37)
      have hk : (k + 1 : ℝ) ≤ 229376 := mod_cast hK ▸ hk
      have a := add_le_add (h.step hv x (j - m + 1 / 2) (k + 1 / 2) (by linarith)) (h.step hv x (j - m + 3 / 2) (k + 1 / 2) (by linarith))
      push_cast
      --> ⊢ val (x + ((↑j - ↑m) * ↑η) • v) √(↑T - (↑k + 1) * tick η g) - (val x 0 - 2 ^ 28) + 2 * (val (x + ((↑j + 1 - ↑m) * ↑η) • v) √(↑T - (↑k + 1) * tick η g) - (val x 0 - 2 ^ 28)) + (val (x + ((↑j + 2 - ↑m) * ↑η) • v) √(↑T - (↑k + 1) * tick η g) - (val x 0 - 2 ^ 28)) ≤ 4 * (val (x + ((↑j + 1 - ↑m) * ↑η) • v) √(↑T - ↑k * tick η g) - (val x 0 - 2 ^ 28) + 1 / 2 ^ 37)
      linear_combination (norm := (ring_nf; rfl)) a + 2 * h.step hv x (j - m + 1) k (by linarith)) m i e
  --> a : abel (fun k => val (x + ((↑128 - ↑m) * ↑η) • v) √(↑T - ↑k * tick η g) - (val x 0 - 2 ^ 28)) K m + abel (fun k => val (x + ((↑0 - ↑m) * ↑η) • v) √(↑T - ↑k * tick η g) - (val x 0 - 2 ^ 28)) K i ≤ (2 ^ 61 + 2 ^ 15) * (val (x + ((↑m - ↑m) * ↑η) • v) √(↑T - ↑0 * tick η g) - (val x 0 - 2 ^ 28) + ↑K * (1 / 2 ^ 37))
  grw [← B.side h hm (low _) hK, ← B.side h hi (low _) hK] at a
  --> a : 2 ^ 40 * ∑ r ∈ range (16384 * m), (val (x + ((↑128 - ↑m) * ↑η) • v) √(↑T - ↑(spent η g (pick m r))) - (val x 0 - 2 ^ 28)) + 2 ^ 40 * ∑ r ∈ range (16384 * i), (val (x + ((↑0 - ↑m) * ↑η) • v) √(↑T - ↑(spent η g (pick i r))) - (val x 0 - 2 ^ 28)) ≤ …
  rify at e hK
  --> e : ↑m + ↑i = 128;  hK : ↑K = 229376
  simp only [sum_sub_distrib, sum_const, card_range, nsmul_eq_mul] at a
  --> a : 2 ^ 40 * (∑ x_1 ∈ range (16384 * m), val (x + ((↑128 - ↑m) * ↑η) • v) √(↑T - ↑(spent η g (pick m x_1))) - (↑(16384 * m) * val x 0 - ↑(16384 * m) * 2 ^ 28)) + 2 ^ 40 * (∑ x_1 ∈ range (16384 * i), val (x + ((↑0 - ↑m) * ↑η) • v) √(↑T - ↑(spent η g (pick i x_1))) - (↑(16384 * i) * val x 0 - ↑(16384 * i) * 2 ^ 28)) ≤ …
  push_cast [zero_sub, sub_self, zero_mul, zero_smul, add_zero, sub_zero, show (128 - m : ℝ) = i by linarith] at a
  --> a : 2 ^ 40 * (∑ x_1 ∈ range (16384 * m), val (x + (↑i * ↑η) • v) √(↑T - ↑(spent η g (pick m x_1))) - (16384 * ↑m * val x 0 - 16384 * ↑m * 2 ^ 28)) + 2 ^ 40 * (∑ x_1 ∈ range (16384 * i), val (x + (-↑m * ↑η) • v) √(↑T - ↑(spent η g (pick i x_1))) - (16384 * ↑i * val x 0 - 16384 * ↑i * 2 ^ 28)) ≤ (2 ^ 61 + 2 ^ 15) * (val x √↑T - (val x 0 - 2 ^ 28) + ↑K * (1 / 2 ^ 37))
  linarith [congr($e * val x 0)]

end
end Mc
end

section -- Mc.Step


/-! The hedge is fair, and leaves no debt uncovered. -/

namespace Mc
open Numerics Finset
noncomputable section

def paid (m B C0 C1 k : ℕ) : ℕ := B * k + (C0 * (34359738368 + mc_mean m % 1073741824 - k * k) + C1 * (k * k + 1073741823 - mc_mean m % 1073741824)) / 524288

def due (D m B C0 C1 : ℕ) : ℕ := D + 32 + 65536 * C0 + 2048 * C1 + B * (mc_mean m / 1073741824) / 524288

def gain (x : X) (η g T D m B C0 C1 r : ℕ) : ℝ := 2 ^ 20 * val x √(T - spent η g (pick m r)) - D + paid m B C0 C1 (pick m r / 70368744177664)

def Covers (x : X) (s0 s1 D B : ℕ) : Prop := ∃ q : ℕ, ∀ s ≥ 0, D + q * s ≤ 2 ^ 20 * val x s + min (q * s0 : ℝ) (q * s1 + 163840 * B)

variable {x y z v : X} {η g T D i m r s0 s1 B Bu Bd C0 C1 slope : ℕ}

theorem Bins.top (H : Bins) (hm : m < 128) : ∀ r < 16384 * m, let e := pick m r
    e / 70368744177664 ≤ 163840 ∧ e / 4194304 + 257 * (e % 4194304) ≤ (16777216 + 8192) * (e / 70368744177664) + 134217728 := by
  have (p : ℕ → Prop) (h : ∀ b e k n, mc_valid m b e k n = 1 → p e) : ∀ r < 16384 * m, p (pick m r) := by
    classical simpa [-sum_boole] using (H.sum hm (R := ℕ) fun e => if p e then 0 else 1).trans (sum_eq_zero fun b hb => by simp [h _ _ _ _ ((H.row m hm).2.2.1 b (mem_range.1 hb))])
  intro r hr
  --> r : ℕ;  hr : r < 16384 * m
  obtain ⟨b, k, n, h⟩ := this (fun e => ∃ b k n, mc_valid m b e k n = 1) (fun b _ k n h => ⟨b, k, n, h⟩) r hr
  --> b k n : ℕ;  h : mc_valid m b (pick m r) k n = 1
  simp only [mc_valid, ite_eq_left_iff, zero_ne_one, imp_false, not_not] at h
  exact ⟨h.1, h.2.1⟩

theorem Bins.paid (H : Bins) (hm : m < 128) (D B C0 C1 : ℕ) :
    ∑ r ∈ range (16384 * m), (paid m B C0 C1 (pick m r / 70368744177664) : ℝ) ≤ 16384 * m * (due D m B C0 C1 - D - 31) := by
  obtain ⟨-, -, -, a, b, c⟩ := H.row m hm
  --> a : 32 * mc_total m 1 ≤ m * (mc_mean m / 1073741824)
  --> b : 16384 * m * (mc_mean m % 1073741824) ≤ mc_total m 2
  --> c : mc_total m 2 ≤ 16384 * m * (mc_mean m % 1073741824 + 1)
  have e (p : ℕ) := H.sum hm fun e => (e / 70368744177664) ^ p
  --> e : ∀ (p : ℕ), ∑ r ∈ range (16384 * m), (pick m r / 70368744177664) ^ p = ∑ b ∈ range (mc_bin (16384 * m)), ↑(mc_width b) * (mc_entry (872 * m + b) / 70368744177664) ^ p
  simp only [Nat.cast_id] at e
  --> e : ∀ (p : ℕ), … = ∑ x ∈ range (mc_bin (16384 * m)), mc_width x * (mc_entry (872 * m + x) / 70368744177664) ^ p
  rw [mc_total, ← e] at a b c
  --> a : 32 * ∑ r ∈ range (16384 * m), (pick m r / 70368744177664) ^ 1 ≤ m * (mc_mean m / 1073741824)
  --> b : 16384 * m * (mc_mean m % 1073741824) ≤ ∑ r ∈ range (16384 * m), (pick m r / 70368744177664) ^ 2
  --> c : ∑ r ∈ range (16384 * m), (pick m r / 70368744177664) ^ 2 ≤ 16384 * m * (mc_mean m % 1073741824 + 1)
  simp only [Mc.paid, due]
  --> ⊢ ∑ r ∈ range (16384 * m), ↑(B * (pick m r / 70368744177664) + (C0 * (34359738368 + mc_mean m % 1073741824 - pick m r / 70368744177664 * (pick m r / 70368744177664)) + C1 * (pick m r / 70368744177664 * (pick m r / 70368744177664) + 1073741823 - mc_mean m % 1073741824)) / 524288) ≤ 16384 * ↑m * (↑(D + 32 + 65536 * C0 + 2048 * C1 + B * (mc_mean m / 1073741824) / 524288) - ↑D - 31)
  have hν : mc_mean m % 1073741824 ≤ 1073741823 := by omega
  generalize mc_mean m % 1073741824 = ν, mc_mean m / 1073741824 = μ at *
  --> ν μ : ℕ;  a : 32 * ∑ r ∈ range (16384 * m), (pick m r / 70368744177664) ^ 1 ≤ m * μ
  --> b : 16384 * m * ν ≤ ∑ r ∈ range (16384 * m), (pick m r / 70368744177664) ^ 2
  --> c : ∑ r ∈ range (16384 * m), (pick m r / 70368744177664) ^ 2 ≤ 16384 * m * (ν + 1)
  --> hν : ν ≤ 1073741823
  --> ⊢ ∑ r ∈ range (16384 * m), ↑(B * (pick m r / 70368744177664) + (C0 * (34359738368 + ν - …) + C1 * (… - ν)) / 524288) ≤ 16384 * ↑m * (↑(D + 32 + 65536 * C0 + 2048 * C1 + B * μ / 524288) - ↑D - 31)
  have (k : ℕ) (hk : k ≤ 163840) : (B * k + (C0 * (34359738368 + ν - k * k) + C1 * (k * k + 1073741823 - ν)) / 524288 : ℕ) ≤
      ((C0 * (2 ^ 35 + ν) + C1 * (1073741823 - ν)) / 524288 + B * k ^ 1 + (C1 - C0) / 524288 * k ^ 2 : ℝ) := by
    have := Nat.mul_le_mul hk hk
    --> this : k * k ≤ 163840 * 163840
    grw [Nat.cast_add, Nat.cast_div_le]
    --> ⊢ ↑(B * k) + ↑… / ↑524288 ≤ …
    push_cast [show k * k ≤ 34359738368 + ν by omega, le_add_left hν]
    --> ⊢ ↑B * ↑k + (↑C0 * (34359738368 + ↑ν - ↑k * ↑k) + ↑C1 * (↑k * ↑k + 1073741823 - ↑ν)) / 524288 ≤ …
    linarith
  grw [sum_le_sum fun r hr => this _ (H.top hm r (mem_range.1 hr)).1]
  --> ⊢ ∑ i ∈ range (16384 * m), ((↑C0 * (2 ^ 35 + ↑ν) + ↑C1 * (1073741823 - ↑ν)) / 524288 + ↑B * ↑(pick m i / 70368744177664) ^ 1 + (↑C1 - ↑C0) / 524288 * ↑(pick m i / 70368744177664) ^ 2) ≤ …
  have d := le_div_succ (B * μ) 524288
  --> d : ↑(B * μ) / ↑524288 ≤ ↑(B * μ / 524288 + 1)
  simp only [← Nat.cast_le (α := ℝ)] at a b c
  --> a : ↑(32 * ∑ r ∈ range (16384 * m), (pick m r / 70368744177664) ^ 1) ≤ ↑(m * μ)
  --> b : ↑(16384 * m * ν) ≤ ↑(∑ r ∈ range (16384 * m), (pick m r / 70368744177664) ^ 2)
  --> c : ↑(∑ r ∈ range (16384 * m), (pick m r / 70368744177664) ^ 2) ≤ ↑(16384 * m * (ν + 1))
  simp only [sum_add_distrib, ← mul_sum, sum_const, card_range, nsmul_eq_mul]
  --> ⊢ ↑(16384 * m) * (… / 524288) + ↑B * ∑ i ∈ range (16384 * m), ↑(pick m i / 70368744177664) ^ 1 + (↑C1 - ↑C0) / 524288 * ∑ i ∈ range (16384 * m), ↑(pick m i / 70368744177664) ^ 2 ≤ …
  push_cast at a b c d ⊢
  --> a : 32 * ∑ x ∈ range (16384 * m), ↑(pick m x / 70368744177664) ^ 1 ≤ ↑m * ↑μ
  --> b : 16384 * ↑m * ↑ν ≤ ∑ x ∈ range (16384 * m), ↑(pick m x / 70368744177664) ^ 2
  --> c : ∑ x ∈ range (16384 * m), ↑(pick m x / 70368744177664) ^ 2 ≤ 16384 * ↑m * (↑ν + 1)
  --> d : ↑B * ↑μ / 524288 ≤ ↑(B * μ / 524288) + 1
  --> ⊢ 16384 * ↑m * … + … + … ≤ 16384 * ↑m * (↑D + 32 + 65536 * ↑C0 + 2048 * ↑C1 + ↑(B * μ / 524288) - ↑D - 31)
  linear_combination (B / 32 : ℝ) * a + (C0 / 524288 : ℝ) * b + (C1 / 524288 : ℝ) * c + (16384 * m : ℝ) * d

theorem Bins.gain_le (H : Bins) (h : Scale η g T) (V : value ≤ 2) (hv : Bits v) (hm : m < 128) (hi : i < 128) (e : m + i = 128) (hs : slope ≤ 1048576)
    (hy : ∀ l, y l = x l + ((i * η : ℕ) - (0 : ℕ)) * v l + (0 : ℕ)) (hz : ∀ l, z l = x l + ((0 : ℕ) - (m * η : ℕ)) * v l + (m * η : ℕ)) :
    ∑ r ∈ range (16384 * m), gain y η g T (due D m Bu C0 C1 + i * η * slope) m Bu C0 C1 r +
      ∑ r ∈ range (16384 * i), gain z η g T (due D i Bd C0 C1 + m * η * (1048576 - slope)) i Bd C0 C1 r ≤ 2 ^ 21 * (2 ^ 20 * val x √T - D) := by
  unfold gain
  --> ⊢ ∑ r ∈ range (16384 * m), (2 ^ 20 * val y √(↑T - ↑(spent η g (pick m r))) - ↑(due D m Bu C0 C1 + i * η * slope) + ↑(Mc.paid m Bu C0 C1 (pick m r / 70368744177664))) + ∑ r ∈ range (16384 * i), (2 ^ 20 * val z √(↑T - ↑(spent η g (pick i r))) - ↑… + ↑(Mc.paid i Bd C0 C1 (pick i r / 70368744177664))) ≤ 2 ^ 21 * (2 ^ 20 * val x √↑T - ↑D)
  grw [val_shift (x := y) (y := x + (i * η : ℝ) • v) 0 (by simp [hy]), val_shift (x := z) (y := x + (-m * η : ℝ) • v) (m * η) (by simp [hz])]
  --> ⊢ ∑ r ∈ range (16384 * m), (2 ^ 20 * (val (x + (↑i * ↑η) • v) √(↑T - ↑(spent η g (pick m r))) + 0) - ↑(due D m Bu C0 C1 + i * η * slope) + …) + ∑ r ∈ range (16384 * i), (2 ^ 20 * (val (x + (-↑m * ↑η) • v) √(↑T - ↑(spent η g (pick i r))) + ↑m * ↑η) - … + …) ≤ 2 ^ 21 * (2 ^ 20 * val x √↑T - ↑D)
  simp only [sum_add_distrib, sum_sub_distrib, ← mul_sum, sum_const, card_range, nsmul_eq_mul]
  push_cast [hs]
  have a := H.fair h V hv hm hi e x
  --> a : ∑ r ∈ range (16384 * m), val (x + (↑i * ↑η) • v) √(↑T - ↑(spent η g (pick m r))) + ∑ r ∈ range (16384 * i), val (x + (-↑m * ↑η) • v) √(↑T - ↑(spent η g (pick i r))) ≤ 2 ^ 21 * val x √↑T + 44
  --> ⊢ (long)
  rify at e
  --> e : ↑m + ↑i = 128  ⊢ (long)
  linarith [H.paid hm D Bu C0 C1, H.paid hi D Bd C0 C1, congr($e * D)]

theorem Bins.gain_nonneg (H : Bins) (h : Scale η g T) (hm : m < 128) (hr : r < 16384 * m) (h0 : s0 * s0 + 3 * (η * η) ≤ T) (h1 : s1 * s1 + 40983 * (η * η) ≤ T)
    (hc : Covers x s0 s1 D B) : 0 ≤ gain x η g T D m B C0 C1 r := by
  obtain ⟨q, hq⟩ := hc
  --> q : ℕ;  hq : ∀ s ≥ 0, ↑D + ↑q * s ≤ 2 ^ 20 * val x s + min (↑q * ↑s0) (↑q * ↑s1 + 163840 * ↑B)
  obtain ⟨hk, ht⟩ := H.top hm r hr
  --> hk : pick m r / 70368744177664 ≤ 163840
  --> ht : pick m r / 4194304 + 257 * (pick m r % 4194304) ≤ (16777216 + 8192) * (pick m r / 70368744177664) + 134217728
  grw [gain, Mc.paid, ← Nat.le_add_right]
  --> ⊢ 0 ≤ 2 ^ 20 * val x √(↑T - ↑(spent η g (pick m r))) - ↑D + ↑(B * (pick m r / 70368744177664))
  generalize pick m r = e at *
  --> e : ℕ;  hk : e / 70368744177664 ≤ 163840
  --> ht : e / 4194304 + 257 * (e % 4194304) ≤ (16777216 + 8192) * (e / 70368744177664) + 134217728
  --> ⊢ 0 ≤ 2 ^ 20 * val x √(↑T - ↑(spent η g e)) - ↑D + ↑(B * (e / 70368744177664))
  obtain ⟨θ, p, eq⟩ : ∃ θ ≥ (0 : ℝ), (e / 70368744177664 : ℕ) = 163840 * θ := ⟨(e / 70368744177664 : ℕ) / 163840, by positivity, by ring⟩
  have one := η.le_mul_self
  --> one : η ≤ η * η
  simp only [← Nat.cast_le (α := ℝ)] at h0 h1 hk ht one
  --> h0 : ↑(s0 * s0 + 3 * (η * η)) ≤ ↑T;  h1 : ↑(s1 * s1 + 40983 * (η * η)) ≤ ↑T
  --> hk : ↑(e / 70368744177664) ≤ ↑163840
  --> ht : ↑(e / 4194304 + 257 * (e % 4194304)) ≤ ↑((16777216 + 8192) * (e / 70368744177664) + 134217728)
  --> one : ↑η ≤ ↑(η * η)
  push_cast [eq] at h0 h1 hk ht one ⊢
  --> h0 : ↑s0 * ↑s0 + 3 * (↑η * ↑η) ≤ ↑T;  h1 : ↑s1 * ↑s1 + 40983 * (↑η * ↑η) ≤ ↑T
  --> hk : 163840 * θ ≤ 163840
  --> ht : ↑(e / 4194304) + 257 * ↑(e % 4194304) ≤ 16785408 * (163840 * θ) + 134217728;  one : ↑η ≤ ↑η * ↑η
  --> ⊢ 0 ≤ 2 ^ 20 * val x √(↑T - ↑(spent η g e)) - ↑D + ↑B * (163840 * θ)
  have p' : 0 ≤ 1 - θ := by linarith
  have : ((1 - θ) * s0 + θ * s1) ^ 2 ≤ T - spent η g e := by
    grw [spent, Nat.cast_mul, Nat.cast_add, Nat.cast_div_le]
    --> ⊢ ((1 - θ) * ↑s0 + θ * ↑s1) ^ 2 ≤ ↑T - ↑η * (↑(η * (e / 4194304 + e % 4194304 * g)) / ↑67108864 + ↑1)
    push_cast
    --> ⊢ ((1 - θ) * ↑s0 + θ * ↑s1) ^ 2 ≤ ↑T - ↑η * (↑η * (↑(e / 4194304) + ↑(e % 4194304) * ↑g) / 67108864 + 1)
    grw [h.most]
    --> ⊢ ((1 - θ) * ↑s0 + θ * ↑s1) ^ 2 ≤ ↑T - ↑η * (↑η * (↑(e / 4194304) + ↑(e % 4194304) * 257) / 67108864 + 1)
    linear_combination (1 - θ) * h0 + θ * h1 + (η ^ 2 / 2 ^ 26 : ℝ) * ht + one + θ * (1 - θ) * sq_nonneg (s0 - s1 : ℝ)
  grw [← Real.le_sqrt_of_sq_le this]
  --> ⊢ 0 ≤ 2 ^ 20 * val x ((1 - θ) * ↑s0 + θ * ↑s1) - ↑D + ↑B * (163840 * θ)
  have m := le_min_iff.1 (le_refl (min (q * s0 : ℝ) (q * s1 + 163840 * B)))
  --> hm : m✝ < 128;  hr : r < 16384 * m✝
  --> m : min (↑q * ↑s0) (↑q * ↑s1 + 163840 * ↑B) ≤ ↑q * ↑s0 ∧ min (↑q * ↑s0) (↑q * ↑s1 + 163840 * ↑B) ≤ ↑q * ↑s1 + 163840 * ↑B
  linear_combination hq ((1 - θ) * s0 + θ * s1) (by positivity) + (1 - θ) * m.1 + θ * m.2

end
end Mc
end

section -- Mc.Safe


/-! Sorting, and the search for a minorant. -/

namespace Mc
open Numerics Finset Chance
noncomputable section

def vec (a b c d e f : ℕ) : X := fun i => (![a, b, c, d, e, f] i : ℕ)

def wealth (a b c d e T D : ℕ) : ℝ := 2 ^ 20 * val (vec a b c d e 0) √T - D

variable {a b c d e f T t due paid : ℕ}

theorem wealth_le (z : Fin 6 → ℕ) (h : ∀ φ : ℕ → ℤ, ∑ i, φ (![a, b, c, d, e, f] i) = ∑ i, φ (z i)) (low : ∀ i, f ≤ z i) :
    wealth (a - f) (b - f) (c - f) (d - f) (e - f) (T - t) (due - (paid + 1048576 * f)) ≤ 2 ^ 20 * val (fun i => z i) √(T - t) - due + paid := by
  obtain ⟨π, hπ⟩ : ∃ π : Equiv.Perm (Fin 6), ∀ i, z (π i) = ![a, b, c, d, e, f] i :=
    ⟨_, Equiv.ofFiberEquiv_map fun k => Fintype.equivOfCardEq (by simpa [Fintype.card_subtype] using h fun j => if j = k then 1 else 0)⟩
  grw [wealth, ← val_perm (fun i => z i) _ π, val_shift (y := (fun i => (z i : ℝ)) ∘ π) (-f), cast_monus due, ← le_max_left, cast_monus, Real.sqrt_monotone.map_max]
  --> ⊢ 2 ^ 20 * (val ((fun i => ↑(z i)) ∘ ⇑π) (max √(↑T - ↑t) √0) + -↑f) - (↑due - ↑(paid + 1048576 * f)) ≤ 2 ^ 20 * val ((fun i => ↑(z i)) ∘ ⇑π) √(↑T - ↑t) - ↑due + ↑paid
  · norm_num; /-> ⊢ 1048576 * (… + -↑f) ≤ 1048576 * val ((fun i => ↑(z i)) ∘ ⇑π) √(↑T - ↑t) - ↑due + ↑paid + (↑due - (↑paid + 1048576 * ↑f)) -/ linarith
  --> ⊢ ∀ (i : Fin 6), vec (a - f) (b - f) (c - f) (d - f) (e - f) 0 i ≤ ((fun i => ↑(z i)) ∘ ⇑π) i + -↑f
  · intro i
    --> i : Fin 6
    have := hπ i ▸ low (π i)
    --> this : f ≤ ![a, b, c, d, e, f] i
    fin_cases i <;> simp at this <;> simp [vec, hπ, this, ← sub_eq_add_neg]

def order (a b : ℕ) (K : ℕ → ℕ → Prop) : Prop := K (max b a) (min a b)

theorem sorted {w : ℝ} (h : 2 ^ 20 * val (vec a b c d e f) √(T - t) - due + paid ≤ w) :
    order a f fun a f => order b d fun b d => order c e fun c e => order b c fun b c => order d e fun d e => order a d fun a d =>
    order c f fun c f => order a b fun a b => order c d fun c d => order e f fun e f => order b c fun b c => order d e fun d e =>
    wealth (a - f) (b - f) (c - f) (d - f) (e - f) (T - t) (due - (paid + 1048576 * f)) ≤ w := by
  refine (wealth_le ![a, b, c, d, e, f] (fun φ => ?_) (by simp only [min_le_iff, max_le_iff]; simp [Fin.forall_fin_succ])).trans h
  --> φ : ℕ → ℤ  ⊢ (long)
  have (a b : ℕ) : φ (max b a) = φ a + φ b - φ (min a b) := eq_sub_of_add_eq (max_comm a b ▸ fn_max_add_fn_min ..)
  simp only [Fin.sum_univ_six, Matrix.cons_val, this]
  ring

abbrev Tops : Prop := ∀ j < mc_nTop, mc_top j < mc_nA ∧ 1048576 ≤ ∑ k ∈ range 6, mc_short j k + 8

structure Tables : Prop where
  perms : Perms
  tops : Tops
  bins : Bins

variable {n x1 x2 x3 x4 x5 v s0 s1 r D B j j' : ℕ}

def dir (v : ℕ) : X := vec (v % 2) (v / 2 % 2) (v / 4 % 2) (v / 8 % 2) (v / 16 % 2) 0

theorem dir_bits (v : ℕ) : Bits (dir v) := by simp [Bits, dir, vec, Fin.forall_fin_succ, Nat.mod_two_eq_zero_or_one]

theorem ite_bit (v a b : ℕ) : (if v % 2 = 1 then a else b : ℕ) = b + (a - b : ℝ) * (v % 2 : ℕ) := by
  obtain h | h := v.mod_two_eq_zero_or_one <;> simp [h]

def moved (x1 x2 x3 x4 x5 v a b : ℕ) : X := vec (x1 + if v % 2 = 1 then a else b) (x2 + if v / 2 % 2 = 1 then a else b) (x3 + if v / 4 % 2 = 1 then a else b)
  (x4 + if v / 8 % 2 = 1 then a else b) (x5 + if v / 16 % 2 = 1 then a else b) b

theorem moved_eq (l : Fin 6) : moved x1 x2 x3 x4 x5 v a b l = vec x1 x2 x3 x4 x5 0 l + (a - b) * dir v l + b := by
  fin_cases l <;> simp [moved, vec, dir, ↓ite_bit] <;> ring

theorem Tables.check (tab : Tables) (ih : j' < mc_nTop → Covers (moved x1 x2 x3 x4 x5 v a b) s0 s1 D B) :
    let w0 := mc_pack (2 * j); let w1 := mc_pack (2 * j + 1); let q := w1 / 4398046511104
    let p1 := w0 % 2097152; let p2 := w0 / 2097152 % 2097152; let p3 := w0 / 4398046511104; let p4 := w1 % 2097152; let p5 := w1 / 2097152 % 2097152
    let px := p1 * x1 + p2 * x2 + p3 * x3 + p4 * x4 + p5 * x5
    let pv := p1 * (v % 2) + p2 * (v / 2 % 2) + p3 * (v / 4 % 2) + p4 * (v / 8 % 2) + p5 * (v / 16 % 2)
    (if D ≤ px + a * pv + b * (1048568 - pv) + min (q * s0) (q * s1 + 163840 * B) then j else j') < mc_nTop → Covers (moved x1 x2 x3 x4 x5 v a b) s0 s1 D B := by
  simp only [@unpack j 0 1 2 (mc_pack (2 * j)) (by simp [mc_pack]), @unpack j 3 4 6 (mc_pack (2 * j + 1)) (by simp [mc_pack, Nat.mul_add_div])]
  split_ifs with h
  swap
  --> ⊢ j' < mc_nTop → Covers (moved x1 x2 x3 x4 x5 v a b) s0 s1 D B
  · exact ih
  --> ⊢ j < mc_nTop → Covers (moved x1 x2 x3 x4 x5 v a b) s0 s1 D B
  refine fun hj => ⟨mc_short j 6, fun s hs => ?_⟩
  --> hj : j < mc_nTop;  s : ℝ;  hs : s ≥ 0
  --> ⊢ ↑D + ↑(mc_short j 6) * s ≤ 2 ^ 20 * val (moved x1 x2 x3 x4 x5 v a b) s + min (↑(mc_short j 6) * ↑s0) (↑(mc_short j 6) * ↑s1 + 163840 * ↑B)
  obtain ⟨top, sum⟩ := tab.tops j hj
  --> top : mc_top j < mc_nA;  sum : 1048576 ≤ ∑ k ∈ range 6, mc_short j k + 8
  have := tab.perms.short top (moved x1 x2 x3 x4 x5 v a b) (fun _ => Nat.cast_nonneg _) s hs
  --> this : (fun k => ↑(mc_short j ↑k) * 1024) ⬝ᵥ moved x1 x2 x3 x4 x5 v a b + ↑(mc_short j 6) * 1024 * s ≤ 2 ^ 30 * val (moved x1 x2 x3 x4 x5 v a b) s
  have pos : 0 ≤ ∑ l : Fin 6, mc_short j l * (1 - dir v l) := sum_nonneg fun l _ => mul_nonneg (by simp) ((dir_bits v).mem l).2
  conv_lhs at this => simp only [dotProduct, moved_eq, Fin.sum_univ_six, vec, dir, Matrix.cons_val, Fin.coe_ofNat_eq_mod, Nat.reduceMod, Nat.cast_zero]
  --> this : ↑(mc_short j 0) * 1024 * (↑x1 + (↑a - ↑b) * ↑(v % 2) + ↑b) + ↑(mc_short j 1) * 1024 * (↑x2 + (↑a - ↑b) * ↑(v / 2 % 2) + ↑b) + ↑(mc_short j 2) * 1024 * (↑x3 + (↑a - ↑b) * ↑(v / 4 % 2) + ↑b) + ↑(mc_short j 3) * 1024 * (↑x4 + (↑a - ↑b) * ↑(v / 8 % 2) + ↑b) + ↑(mc_short j 4) * 1024 * (↑x5 + (↑a - ↑b) * ↑(v / 16 % 2) + ↑b) + ↑(mc_short j 5) * 1024 * (0 + (↑a - ↑b) * 0 + ↑b) + ↑(mc_short j 6) * 1024 * s ≤ …
  simp only [Fin.sum_univ_six, vec, dir, Matrix.cons_val, Fin.coe_ofNat_eq_mod, Nat.reduceMod, Nat.cast_zero] at pos
  --> pos : 0 ≤ ↑(mc_short j 0) * (1 - ↑(v % 2)) + ↑(mc_short j 1) * (1 - ↑(v / 2 % 2)) + ↑(mc_short j 2) * (1 - ↑(v / 4 % 2)) + ↑(mc_short j 3) * (1 - ↑(v / 8 % 2)) + ↑(mc_short j 4) * (1 - ↑(v / 16 % 2)) + ↑(mc_short j 5) * (1 - 0)
  rw [← Nat.cast_le (α := ℝ)] at h sum
  --> sum : ↑1048576 ≤ ↑(∑ k ∈ range 6, mc_short j k + 8)
  push_cast [sum_range_succ, sum_range_zero, cast_monus] at h sum
  --> sum : 1048576 ≤ 0 + ↑(mc_short j 0) + ↑(mc_short j 1) + ↑(mc_short j 2) + ↑(mc_short j 3) + ↑(mc_short j 4) + ↑(mc_short j 5) + 8
  rw [max_def] at h
  split_ifs at h
  --> h✝ : 1048568 - (↑(mc_short j 0) * ↑(v % 2) + ↑(mc_short j 1) * ↑(v / 2 % 2) + ↑(mc_short j 2) * ↑(v / 4 % 2) + ↑(mc_short j 3) * ↑(v / 8 % 2) + ↑(mc_short j 4) * ↑(v / 16 % 2)) ≤ 0
  --> h : ↑D ≤ ↑(mc_short j 0) * ↑x1 + ↑(mc_short j 1) * ↑x2 + ↑(mc_short j 2) * ↑x3 + ↑(mc_short j 3) * ↑x4 + ↑(mc_short j 4) * ↑x5 + ↑a * (↑(mc_short j 0) * ↑(v % 2) + ↑(mc_short j 1) * ↑(v / 2 % 2) + ↑(mc_short j 2) * ↑(v / 4 % 2) + ↑(mc_short j 3) * ↑(v / 8 % 2) + ↑(mc_short j 4) * ↑(v / 16 % 2)) + ↑b * 0 + min (↑(mc_short j 6) * ↑s0) (↑(mc_short j 6) * ↑s1 + 163840 * ↑B)
  · linear_combination this / 1024 + h + (b : ℝ) * pos
  --> h✝ : ¬1048568 - (↑(mc_short j 0) * ↑(v % 2) + ↑(mc_short j 1) * ↑(v / 2 % 2) + ↑(mc_short j 2) * ↑(v / 4 % 2) + ↑(mc_short j 3) * ↑(v / 8 % 2) + ↑(mc_short j 4) * ↑(v / 16 % 2)) ≤ 0
  · linear_combination this / 1024 + h + (b : ℝ) * sum

theorem Tables.search (tab : Tables) : mc_search n x1 x2 x3 x4 x5 v s0 s1 r a b D B < mc_nTop → Covers (moved x1 x2 x3 x4 x5 v a b) s0 s1 D B := by
  induction n using Nat.strong_induction_on with | _ n ih
  --> ih : ∀ m < n, mc_search m x1 x2 x3 x4 x5 v s0 s1 r a b D B < mc_nTop → Covers (moved x1 x2 x3 x4 x5 v a b) s0 s1 D B
  rw [mc_search]
  simp only [true_and]
  refine tab.check ?_
  --> ⊢ (if 0 < n then mc_search (n - 1) x1 x2 x3 x4 x5 v s0 s1 r a b D B else mc_nTop) < mc_nTop → …
  split
  --> h✝ : 0 < n
  --> ⊢ mc_search (n - 1) x1 x2 x3 x4 x5 v s0 s1 r a b D B < mc_nTop → Covers (moved x1 x2 x3 x4 x5 v a b) s0 s1 D B
  exacts [ih _ (by omega), by simp]

end
end Mc
end

section -- Mc.Mean


namespace Mc
open MeasureTheory ProbabilityTheory Chance Finset

abbrev seen {α} [MeasurableSpace α] (X : Draw → ℕ → α) (s : Set ℕ) : MeasurableSpace Draw := ⨆ j ∈ s, .comap (X · j) inferInstance

abbrev known := seen uniform

theorem known_le (s : Set ℕ) : known s ≤ .pi := iSup₂_le fun j _ => (measurable_uniform j).comap_le

/-- `f` depends on the first `n` numbers of the draw, and its mean is at most `max c 0`. -/
structure Mean (n : ℕ) (f : Draw → ℕ) (c : ℝ) : Prop where
  meas : Measurable[known (.Iio n)] f
  le : ∫⁻ d, f d ∂law ≤ .ofReal c

structure Avg (N : ℕ) (g : ℕ → ℝ) (c : ℝ) : Prop where
  pos : 0 < N
  nonneg : ∀ u, 0 ≤ g u
  le : ∑ u ∈ range N, g u ≤ N * c

variable {n m N M : ℕ} {f : Draw → ℕ} {c c' : ℝ}

theorem Mean.const (h : m ≤ max c 0) : Mean n (fun _ => m) c := ⟨measurable_const, by simpa using ENNReal.ofReal_le_ofReal h⟩

theorem Mean.mono (h : Mean n f c) (hc : c ≤ c') : Mean n f c' := ⟨h.meas, by grw [h.le, hc]⟩

theorem Mean.succ (h : Mean n f c) : Mean (n + 1) f c := ⟨h.meas.le (biSup_mono fun _ => Nat.lt_succ_of_lt), h.le⟩

theorem Mean.step (f : ℕ → Draw → ℕ) (g : ℕ → ℝ) (h : ∀ u, Mean n (f u) (g u)) (avg : Avg N g c) : Mean (n + 1) (fun d => f (randint d n N) d) c := by
  have now {s : Set ℕ} (h : n ∈ s) : Measurable[known s] (randint · n N) :=
    ((Measurable.of_discrete (f := … (left out)
  constructor
  --> ⊢ Measurable fun d => f (randint d n N) d
  · let _ := known (.Iio (n + 1))
    exact (measurable_from_prod_countable_right (f := f.uncurry) fun u => (h u).succ.meas).comp ((now (by simp)).prodMk measurable_id)
  --> ⊢ ∫⁻ (d : Draw), ↑(f (randint d n N) d) ∂law ≤ ENNReal.ofReal c
  have past (u) := (Measurable.of_discrete (f := (Nat.cast : ℕ → ENNReal))).comp (h u).meas
  --> past : ∀ (u : ℕ), Measurable (Nat.cast ∘ f u)
  have set (u) : MeasurableSet[known {n}] {d | randint d n N = u} := now (s := {n}) rfl (measurableSet_singleton u)
  have ind (u) := (measurable_const (a := 1)).indicator (mβ := ENNReal.measurableSpace) (set u)
  --> ind : ∀ (u : ℕ), Measurable ({d | randint d n N = u}.indicator fun x => 1)
  have indep := indep_iSup_of_disjoint (fun j => (measurable_uniform j).comap_le) indep_uniform.iIndep (S := .Iio n) (T := {n}) (by simp)
  --> indep : Indep (⨆ i ∈ Set.Iio n, MeasurableSpace.comap (fun x => uniform x i) Real.measurableSpace) (⨆ i ∈ {n}, MeasurableSpace.comap (fun x => uniform x i) Real.measurableSpace) law
  have pos := avg.pos
  --> pos : 0 < N
  grw [← (div_le_iff₀' (by positivity)).2 avg.le, sum_div, ENNReal.ofReal_sum_of_nonneg fun u _ => div_nonneg (avg.nonneg u) (by simp)]
  --> ⊢ ∫⁻ (d : Draw), ↑(f (randint d n N) d) ∂law ≤ ∑ i ∈ range N, ENNReal.ofReal (g i / ↑N)
  refine (Eq.trans (lintegral_congr fun d => ?_) (lintegral_finsetSum (range N) fun u _ => ((past u).le (known_le _)).mul ((ind u).le (known_le _)))).trans_le
    (sum_le_sum fun u hu => (lintegral_mul_eq_lintegral_mul_lintegral_of_independent_measurableSpace (known_le _) (known_le _) indep (past u) (ind u)).trans_le ?_)
  --> d : Draw
  --> ⊢ ↑(f (randint d n N) d) = ∑ b ∈ range N, (Nat.cast ∘ f b * {d | randint d n N = b}.indicator fun x => 1) d
  · simp [Set.indicator, randint_lt d n pos]
  --> u : ℕ;  hu : u ∈ range N
  --> ⊢ (∫⁻ (ω : Draw), (Nat.cast ∘ f u) ω ∂law) * ∫⁻ (ω : Draw), {d | randint d n N = u}.indicator (fun x => 1) ω ∂law ≤ ENNReal.ofReal (g u / ↑N)
  · rw [lintegral_indicator_const (known_le _ _ (set u)), ← ofReal_measureReal, law_randint n (mem_range.1 hu), ← mul_one_div (g u), ENNReal.ofReal_mul (avg.nonneg u), one_mul]
    --> ⊢ … * ENNReal.ofReal (1 / ↑N) ≤ ENNReal.ofReal (g u) * ENNReal.ofReal (1 / ↑N)
    exact mul_le_mul' (h u).le le_rfl

section
variable {F : Draw → ℝ} {G : ℕ → Draw → ℝ} {R : ℝ}

theorem stopped (meas : Measurable F) (pos : ∀ d, 0 ≤ F d) (one : ∫⁻ d, .ofReal (F d) ∂law ≤ 1) (G0 : ∀ d, G 0 d = 1)
    (G1 : ∀ k d, G (k + 1) d = if R ≤ G k d then G k d else G k d * F (part d (k + 1))) (k : ℕ) : Measurable[seen part (.Iic k)] (G k) ∧ ∫⁻ d, .ofReal (G k d) ∂law ≤ 1 := by
  induction k with
  --> ⊢ Measurable (G 0) ∧ ∫⁻ (d : Draw), ENNReal.ofReal (G 0 d) ∂law ≤ 1
  | zero => simp [funext G0]
  | succ k ih =>
  --> ih : Measurable (G k) ∧ ∫⁻ (d : Draw), ENNReal.ofReal (G k d) ∂law ≤ 1
  --> ⊢ Measurable (G (k + 1)) ∧ ∫⁻ (d : Draw), ENNReal.ofReal (G (k + 1) d) ∂law ≤ 1
  have le (s) : seen part s ≤ .pi := iSup₂_le fun j _ => (measurable_part j).comap_le
  have now {s : Set ℕ} (h : k + 1 ∈ s) : Measurable[seen part s] fun d => F (part d (k + 1)) := meas.comp (.of_comap_le (le_iSup₂_of_le _ h le_rfl))
  have set := ih.1 (measurableSet_Ici (a := R))
  --> set : MeasurableSet (G k ⁻¹' Set.Ici R)
  constructor
  --> ⊢ Measurable (G (k + 1))
  · have old : Measurable[seen part (.Iic (k + 1))] (G k) := ih.1.le (biSup_mono fun _ => Nat.le_succ_of_le)
    rw [funext (G1 k)]
    --> ⊢ Measurable fun x => if R ≤ G k x then G k x else G k x * F (part x (k + 1))
    exact .ite (old measurableSet_Ici) old (old.mul (now (by simp)))
  --> ⊢ ∫⁻ (d : Draw), ENNReal.ofReal (G (k + 1) d) ∂law ≤ 1
  have stake : Measurable[seen part (.Iic k)] fun d => if R ≤ G k d then 0 else ENNReal.ofReal (G k d) := .ite set measurable_const ih.1.ennreal_ofReal
  have odds := (now (s := {k + 1}) rfl).ennreal_ofReal
  --> odds : Measurable fun x => ENNReal.ofReal (F (part x (k + 1)))
  have kept : Measurable fun d => if R ≤ G k d then ENNReal.ofReal (G k d) else 0 := .le (le _) (.ite set ih.1.ennreal_ofReal measurable_const)
  have := (lintegral_mul_eq_lintegral_mul_lintegral_of_independent_measurableSpace (le _) (le _)
    (indep_iSup_of_disjoint (fun j => (measurable_part j).comap_le) indep_part.iIndep (by simp)) stake odds).trans_le
    (mul_le_of_le_one_right' (((law_part _).lintegral_comp meas.ennreal_ofReal).trans_le one))
  --> this : ∫⁻ (ω : Draw), (if R ≤ G k ω then 0 else ENNReal.ofReal (G k ω)) * ENNReal.ofReal (F (part ω (k + 1))) ∂law ≤ ∫⁻ (ω : Draw), if R ≤ G k ω then 0 else ENNReal.ofReal (G k ω) ∂law
  refine ((lintegral_congr fun d => ?_).trans (lintegral_add_left kept _)).trans_le ((add_le_add le_rfl this).trans
    (((lintegral_congr fun d => ?_).trans (lintegral_add_left kept _)).ge.trans ih.2)) <;> by_cases h : R ≤ G k d <;> simp [G1, h, ENNReal.ofReal_mul' (pos _)]

theorem Mean.test (h : Mean n f m) (c K k : ℕ) (pos : 0 < R) (G0 : ∀ d, G 0 d = 1)
    (G1 : ∀ k d, G (k + 1) d = if R ≤ G k d then G k d else G k d * F (part d (k + 1)))
    (hF : F = fun d => ∏ i ∈ range K, ((f (part d i) + c : ℕ) / (m + c : ℕ) : ℝ)) : law.real {d | R ≤ G k d} ≤ 1 / R := by
  let g (k : ℕ) : ENNReal := .ofReal ((k + c : ℕ) / (m + c : ℕ))
  have meas := (Measurable.of_discrete (f := g)).comp (h.meas.le (known_le _))
  --> meas : Measurable (g ∘ f)
  have one : ∫⁻ d, g (f d) ∂law ≤ 1 := by
    simp only [g, div_eq_mul_inv, ENNReal.ofReal_mul (Nat.cast_nonneg _), lintegral_mul_const' _ _ ENNReal.ofReal_ne_top]
    --> ⊢ (∫⁻ (a : Draw), ENNReal.ofReal ↑(f a + c) ∂law) * ENNReal.ofReal (↑(m + c))⁻¹ ≤ 1
    grw [← ENNReal.ofReal_le_one.2 (mul_inv_le_one (a := ((m + c : ℕ) : ℝ))), ENNReal.ofReal_mul (Nat.cast_nonneg _)]
    --> ⊢ … ≤ ENNReal.ofReal ↑(m + c) * ENNReal.ofReal (↑(m + c))⁻¹
    simp only [ENNReal.ofReal_natCast]
    --> ⊢ (∫⁻ (a : Draw), ↑(f a + c) ∂law) * ENNReal.ofReal (↑(m + c))⁻¹ ≤ ↑(m + c) * ENNReal.ofReal (↑(m + c))⁻¹
    exact mul_le_mul' (by simpa [lintegral_add_right] using h.le) le_rfl
  refine (stopped ?_ (fun _ => by rw [hF]; positivity) ?_ G0 G1 k).elim fun a b => ENNReal.toReal_le_of_le_ofReal (by positivity) ?_ <;> subst hF
  --> G1 : ∀ (k : ℕ) (d : Draw), G (k + 1) d = if R ≤ G k d then G k d else G k d * (fun d => ∏ i ∈ range K, ↑(f (part d i) + c) / ↑(m + c)) (part d (k + 1))
  --> ⊢ Measurable fun d => ∏ i ∈ range K, ↑(f (part d i) + c) / ↑(m + c)
  · exact (range K).measurable_prod fun i _ => (Measurable.of_discrete (f := fun k => ((k + c : ℕ) / (m + c : ℕ) : ℝ))).comp ((h.meas.le (known_le _)).comp (measurable_part i))
  --> G1 : ∀ (k : ℕ) (d : Draw), G (k + 1) d = if R ≤ G k d then G k d else G k d * (fun d => ∏ i ∈ range K, ↑(f (part d i) + c) / ↑(m + c)) (part d (k + 1))
  --> ⊢ ∫⁻ (d : Draw), ENNReal.ofReal ((fun d => ∏ i ∈ range K, ↑(f (part d i) + c) / ↑(m + c)) d) ∂law ≤ 1
  · exact (lintegral_congr fun d => ENNReal.ofReal_prod_of_nonneg fun _ _ => by positivity).trans_le
      ((lintegral_prod_eq_prod_lintegral_of_indepFun _ _ (indep_part.comp _ fun _ => meas) fun i => meas.comp (measurable_part i)).trans_le
        (prod_le_one' fun i _ => ((law_part i).lintegral_comp meas).trans_le one))
  --> a : Measurable (G k);  b : ∫⁻ (d : Draw), ENNReal.ofReal (G k d) ∂law ≤ 1
  --> G1 : ∀ (k : ℕ) (d : Draw), G (k + 1) d = if R ≤ G k d then G k d else G k d * (fun d => ∏ i ∈ range K, ↑(f (part d i) + c) / ↑(m + c)) (part d (k + 1))
  --> ⊢ law {d | R ≤ G k d} ≤ ENNReal.ofReal (1 / R)
  · refine (measure_mono fun d => ENNReal.ofReal_le_ofReal).trans ((meas_ge_le_lintegral_div (ε := .ofReal R)
      (a.le (iSup₂_le fun j _ => (measurable_part j).comap_le)).ennreal_ofReal.aemeasurable (by simpa) (by simp)).trans ?_)
    --> ⊢ (∫⁻ (a : Draw), ENNReal.ofReal (G k a) ∂law) / ENNReal.ofReal R ≤ ENNReal.ofReal (1 / R)
    grw [b]
    --> ⊢ 1 / ENNReal.ofReal R ≤ ENNReal.ofReal (1 / R)
    simp [ENNReal.ofReal_inv_of_pos pos]
end

end Mc
end

section -- Mc.Pool


/-! One `randint` supplies the digits for three steps. -/

namespace Mc
open MeasureTheory Chance Finset

variable {n m M N : ℕ} {f f' : ℕ → Draw → ℕ} {c c' : ℝ}

/-- The mean of `f u`, where `u` has `n % 3` random digits, is at most `max c 0`. -/
def Pool (M n : ℕ) (f : ℕ → Draw → ℕ) (c : ℝ) : Prop := ∃ g, (∀ u, Mean (n + 1) (f u) (g u)) ∧ Avg (M ^ (n % 3)) g (max c 0)

theorem Pool.const (hM : 0 < M) (h : m ≤ max c 0) : Pool M n (fun _ _ => m) c :=
  ⟨fun _ => max c 0, fun _ => .const (le_max_of_le_left h), by positivity, by simp, by simp⟩

theorem Pool.mono (h : Pool M n f c) (hc : c ≤ c') : Pool M n f c' := h.imp fun _ ⟨a, b⟩ => ⟨a, b.pos, b.nonneg, by grw [b.le, hc]⟩

theorem Mean.scale {f : Draw → ℕ} (h : Mean n f c) : Mean n (fun d => 8 * f d / 7) (8 / 7 * c) := by
  refine ⟨(Measurable.of_discrete (f := (8 * · / 7))).comp h.meas, ?_⟩
  --> ⊢ ∫⁻ (d : Draw), ↑(8 * f d / 7) ∂law ≤ ENNReal.ofReal (8 / 7 * c)
  grw [ENNReal.ofReal_mul (by norm_num), ← h.le, ← lintegral_const_mul' _ _ ENNReal.ofReal_ne_top]
  --> ⊢ ∫⁻ (d : Draw), ↑(8 * f d / 7) ∂law ≤ ∫⁻ (a : Draw), ENNReal.ofReal (8 / 7) * ↑(f a) ∂law
  refine lintegral_mono fun d => ?_
  --> d : Draw  ⊢ ↑(8 * f d / 7) ≤ ENNReal.ofReal (8 / 7) * ↑(f d)
  grw [← ENNReal.ofReal_natCast, ← ENNReal.ofReal_natCast, ← ENNReal.ofReal_mul (by norm_num), Nat.cast_div_le]
  --> ⊢ ENNReal.ofReal (↑(8 * f d) / ↑7) ≤ ENNReal.ofReal (8 / 7 * ↑(f d))
  exact ENNReal.ofReal_le_ofReal (by push_cast; /-> ⊢ 8 * ↑(f d) / 7 ≤ 8 / 7 * ↑(f d) -/ linarith)

theorem Pool.scale (h : Pool M n f c) : Pool M n (fun u d => 8 * f u d / 7) (8 / 7 * max c 0) := by
  obtain ⟨g, a, b⟩ := h
  --> g : ℕ → ℝ;  a : ∀ (u : ℕ), Mean (n + 1) (f u) (g u);  b : Avg (M ^ (n % 3)) g (max c 0)
  refine ⟨_, fun u => (a u).scale, b.pos, fun u => by linarith [b.nonneg u], ?_⟩
  --> ⊢ ∑ u ∈ range (M ^ (n % 3)), 8 / 7 * g u ≤ ↑(M ^ (n % 3)) * max (8 / 7 * max c 0) 0
  grw [← mul_sum, b.le, ← le_max_left (_ * _)]
  --> ⊢ 8 / 7 * (↑(M ^ (n % 3)) * max c 0) ≤ ↑(M ^ (n % 3)) * (8 / 7 * max c 0)
  linarith

/-- The same, with one more digit. -/
def Digit (M n : ℕ) (f : ℕ → Draw → ℕ) (c : ℝ) : Prop := ∃ g, (∀ u, Mean (n + 1) (f u) (g u)) ∧ Avg (M ^ (n % 3 + 1)) g (max c 0)

theorem Digit.pool (h : Digit M n f c) (hN : M ^ 3 = N) : Pool M (n + 1) (fun u d => f (if (n + 1) % 3 = 0 then randint d (n + 1) N else u) d) c := by
  obtain ⟨g, a, b⟩ := h
  --> g : ℕ → ℝ;  a : ∀ (u : ℕ), Mean (n + 1) (f u) (g u);  b : Avg (M ^ (n % 3 + 1)) g (max c 0)
  by_cases e : (n + 1) % 3 = 0 <;> simp only [Pool, e, ↓reduceIte]
  --> e : (n + 1) % 3 = 0
  --> ⊢ ∃ g, (∀ (u : ℕ), Mean (n + 1 + 1) (fun d => f (randint d (n + 1) N) d) (g u)) ∧ Avg (M ^ 0) g (max c 0)
  · rw [show n % 3 + 1 = 3 by omega, hN] at b
    --> b : Avg N g (max c 0)
    exact ⟨_, fun _ => .step f g a b, by simp, by simp, by simp⟩
  --> e : ¬(n + 1) % 3 = 0
  --> ⊢ ∃ g, (∀ (u : ℕ), Mean (n + 1 + 1) (fun d => f u d) (g u)) ∧ Avg (M ^ ((n + 1) % 3)) g (max c 0)
  · exact ⟨g, fun u => (a u).succ, by rwa [show (n + 1) % 3 = n % 3 + 1 by omega]⟩

theorem Digit.ite {p : Prop} [Decidable p] (a : p → Digit M n f c) (b : ¬p → Digit M n f' c) : Digit M n (fun u d => if p then f u d else f' u d) c := by
  by_cases h : p <;> simp only [h, ↓reduceIte]
  --> h : p  ⊢ Digit M n (fun u d => f u d) c
  exacts [a h, b h]

theorem Digit.of (hM : 0 < M) (g : ℕ → ℝ) (h0 : ∀ r < M, 0 ≤ g r) (le : ∑ r ∈ range M, g r ≤ M * max c 0)
    (h : ∀ r, ∀ U : ℕ → ℕ, (∀ q, U q % M = r ∧ U q / M = q) → Pool M n (fun q => f (U q)) (g r)) : Digit M n f c := by
  choose! G a b using fun r (hr : r < M) => h r (r + M * ·) (by simp [Nat.add_mul_div_left, Nat.mod_eq_of_lt, hM, hr])
  --> G : ℕ → ℕ → ℝ;  a : ∀ r < M, ∀ (u : ℕ), Mean (n + 1) ((fun q => f (r + M * q)) u) (G r u)
  --> b : ∀ r < M, Avg (M ^ (n % 3)) (G r) (max (g r) 0)
  refine ⟨fun u => G (u % M) (u / M), fun u => by simpa only [Nat.mod_add_div] using a _ (u.mod_lt hM) (u / M), by positivity, fun u => (b _ (u.mod_lt hM)).nonneg _, ?_⟩
  --> ⊢ ∑ u ∈ range (M ^ (n % 3 + 1)), G (u % M) (u / M) ≤ ↑(M ^ (n % 3 + 1)) * max c 0
  have (P : ℕ) : ∑ u ∈ range (M * P), G (u % M) (u / M) = ∑ q ∈ range P, ∑ r ∈ range M, G r q := by
    induction P with
    --> ⊢ ∑ u ∈ range (M * 0), G (u % M) (u / M) = ∑ q ∈ range 0, ∑ r ∈ range M, G r q
    | zero => simp
    | succ P ih =>
      --> ih : ∑ u ∈ range (M * P), G (u % M) (u / M) = ∑ q ∈ range P, ∑ r ∈ range M, G r q
      --> ⊢ ∑ u ∈ range (M * (P + 1)), G (u % M) (u / M) = ∑ q ∈ range (P + 1), ∑ r ∈ range M, G r q
      rw [mul_add_one, sum_range_add, ih, sum_range_succ]
      --> ⊢ ∑ q ∈ range P, ∑ r ∈ range M, G r q + ∑ x ∈ range M, G ((M * P + x) % M) ((M * P + x) / M) = ∑ x ∈ range P, ∑ r ∈ range M, G r x + ∑ r ∈ range M, G r P
      exact congrArg _ (sum_congr rfl fun r hr => by simp [Nat.mul_add_div, Nat.mod_eq_of_lt, Nat.div_eq_of_lt, hM, mem_range.1 hr])
  grw [pow_succ', this, sum_comm, mul_comm M, Nat.cast_mul, mul_assoc, ← le, mul_sum]
  --> ⊢ ∑ y ∈ range M, ∑ x ∈ range (M ^ (n % 3)), G y x ≤ ∑ i ∈ range M, ↑(M ^ (n % 3)) * g i
  exact sum_le_sum fun r hr => max_eq_left (h0 r (mem_range.1 hr)) ▸ (b r (mem_range.1 hr)).le

end Mc
end

section -- Mc.Plan


/-! `mc_walk` is cut into `plan`, about which we know nothing, and `next`. -/

namespace Mc
open Numerics Lean Meta

structure Plan where
  (r s0 s1 R v i η slope Bu Bd C0 C1 retry memo : ℕ)

-- `plan` keeps all the binders, so that nanoda sees the very same subterms.
run_meta
  let some eqn ← getUnfoldEqnFor? ``mc_walk | failure
  let zeta (e : Expr) := (e.letBody!.instantiate1 e.letValue!).headBeta
  forallTelescope (← getConstInfo eqn).type fun xs eq => letTelescope (zeta^[12] eq.appArg!) (preserveNondepLet := false) fun ys e => do
    let var (name : Name) : MetaM Expr := return (← getLocalDeclFromUserName name).toExpr
    let plan ← #[`r_, `s0_, `s1_, `R_, `v_, `i_, `eta_, `slope_, `Bu_, `Bd_, `C0_, `C1_, `retry_, `memo_3].mapM var
    let cut := ys.idxOf (← var `slope_1)
    let core := (← #[`i_1, `up_, `rank_, `e_].mapM var) ++ ys.drop cut
    let define (name : Name) (value : Expr) : MetaM Unit := do
      addDecl (.defnDecl {name, value, levelParams := [], type := ← inferType value, hints := .abbrev, safety := .safe})
      enableRealizationsForConst name
    define `Mc.plan (← mkLambdaFVars (xs ++ ys.take cut) (mkAppN (mkConst ``Plan.mk) plan) (usedLetOnly := false))
    define `Mc.next (← ((xs.set! 2 ys[0]!).pop ++ plan).foldrM (fun x b => return .lam `x (← inferType x) (b.abstract #[x]) .default) (← mkLetFVars core e))

theorem walk_eq : ∀ n d u x1 x2 x3 x4 x5 T D j memo, mc_walk n d u x1 x2 x3 x4 x5 T D j memo =
    Plan.rec (next n d (if n % 3 = 0 then Chance.randint d n 9223372036854775808 else u) x1 x2 x3 x4 x5 T D j) (plan n 0 0 x1 x2 x3 x4 x5 T D j memo) := by
  run_tac (← Elab.Tactic.getMainGoal).assign (mkConst ``mc_walk.eq_def)

end Mc
end

section -- Mc.Main




namespace Mc
open Numerics Finset Chance

variable {n x1 x2 x3 x4 x5 T D j r s0 s1 R v i η slope Bu Bd C0 C1 retry memo : ℕ}

theorem sum_split {N M m i : ℕ} (e : N = M * m + M * i) (pos : 0 < M) (a b : ℕ → ℝ) :
    ∑ u ∈ range N, (if u / M < m then a u else b (u - M * m)) = ∑ u ∈ range (M * m), a u + ∑ u ∈ range (M * i), b u := by
  simp [e, sum_range_add, Nat.div_lt_iff_lt_mul pos, mul_comm, sum_ite_of_true]

theorem Pool.roulette {N M : ℕ} {f : ℕ → Draw → ℕ} {c : ℝ} (h : Pool N n f c) (e : N = M * 7 + M * 1) (pos : 0 < M) (hc : 0 ≤ c) :
    Digit N n (fun u d => if u % N / M = 7 then 8 * R else 8 * f (u / N) d / 7) (c + R) := by
  refine .of (by omega) (fun u => if u / M < 7 then 8 / 7 * max c 0 else 8 * R) (fun _ _ => by positivity) ?_ fun u U hU => ?_
  --> ⊢ (∑ r ∈ range N, if r / M < 7 then 8 / 7 * max c 0 else 8 * ↑R) ≤ ↑N * max (c + ↑R) 0
  · grw [sum_split e pos (fun _ => _) fun _ => _, max_eq_left hc, ← le_max_left]
    --> ⊢ ∑ u ∈ range (M * 7), 8 / 7 * c + ∑ u ∈ range (M * 1), 8 * ↑R ≤ ↑N * (c + ↑R)
    simp [e]
    --> ⊢ ↑M * 7 * (8 / 7 * c) + ↑M * (8 * ↑R) ≤ (↑M * 7 + ↑M) * (c + ↑R)
    linarith
  --> u : ℕ;  U : ℕ → ℕ;  hU : ∀ (q : ℕ), U q % N = u ∧ U q / N = q
  --> ⊢ Pool N n (fun q d => if U q % N / M = 7 then 8 * R else 8 * f (U q / N) d / 7) (if u / M < 7 then 8 / 7 * max c 0 else 8 * ↑R)
  have : u / M < 8 := Nat.div_lt_of_lt_mul (by linarith [(hU 0).1, (U 0).mod_lt (by omega : 0 < N)])
  by_cases h7 : u / M = 7 <;> simp only [hU, h7, ↓reduceIte]
  --> h7 : u / M = 7  ⊢ Pool N n (fun q d => 8 * R) (if 7 < 7 then 8 / 7 * max c 0 else 8 * ↑R)
  · exact .const (by omega) (by simp)
  --> h7 : ¬u / M = 7
  --> ⊢ Pool N n (fun q d => 8 * f q d / 7) (if u / M < 7 then 8 / 7 * max c 0 else 8 * ↑R)
  · rw [if_pos (by omega)]; /-> ⊢ Pool N n (fun q d => 8 * f q d / 7) (8 / 7 * max c 0) -/ exact h.scale

theorem Tables.next (tab : Tables) (V : value ≤ 2) (hT : T ≤ 2 ^ 60)
    (ih : ∀ {a b c d e T' D j memo}, T' ≤ T → Pool 2097152 n (fun u w => mc_walk n w u a b c d e T' D j memo) (wealth a b c d e T' D)) :
    Digit 2097152 n (fun u d => next (n + 1) d u x1 x2 x3 x4 x5 T D j r s0 s1 R v i η slope Bu Bd C0 C1 retry memo) (wealth x1 x2 x3 x4 x5 T D) := by
  have hi : i % 128 < 128 := by omega
  have hs : slope % 1048576 ≤ 1048576 := by omega
  simp only [Mc.next, mc_pred, Nat.add_sub_cancel, lt_add_one, ↓reduceIte, Nat.div_one, true_and]
  generalize i % 128 = i, slope % 1048576 = slope at *
  --> hi : i < 128;  hs : slope ≤ 1048576  ⊢ (long)
  refine .ite (fun _ => .of (by simp) (fun _ => max (wealth x1 x2 x3 x4 x5 T D) 0) (by simp) (by simp) fun _ _ _ => .const (by simp) ?_) fun pos =>
    .ite (fun _ => .of (by simp) (fun _ => max (wealth x1 x2 x3 x4 x5 T D) 0) (by simp) (by simp) fun _ _ h => ?_) fun ok => ?_
  --> x✝³ : i * η = 0;  x✝¹ : ℕ → ℕ;  x✝ : ∀ (q : ℕ), x✝¹ q % 2097152 = x✝² ∧ x✝¹ q / 2097152 = q
  --> ⊢ ↑(1048576 * x1 - D) ≤ max (max (wealth x1 x2 x3 x4 x5 T D) 0) 0
  · grw [cast_monus, wealth, ← le_val _ _ 0]
    --> ⊢ max (↑(1048576 * x1) - ↑D) 0 ≤ max (max (2 ^ 20 * vec x1 x2 x3 x4 x5 0 0 - ↑D) 0) 0
    norm_num [vec]
  --> pos : ¬i * η = 0;  x✝ : ℕ → ℕ;  h : ∀ (q : ℕ), x✝ q % 2097152 = x✝¹ ∧ x✝ q / 2097152 = q
  --> ⊢ Pool 2097152 n (fun q d => mc_walk n d (x✝ q / 2097152) x1 x2 x3 x4 x5 T D j retry) (max (wealth x1 x2 x3 x4 x5 T D) 0)
  · simpa only [h] using (ih le_rfl).mono (le_max_left ..)
  --> pos : ¬i * η = 0  ⊢ (long)
  rw [ite_eq_right_iff, Classical.not_imp] at ok
  obtain ⟨⟨hE, h0, h1, up, down⟩, -⟩ := ok
  --> hE : η * η ≤ (T - 114700 * (η * η)) / 262144;  h0 : s0 * s0 + 3 * (η * η) ≤ T
  --> h1 : s1 * s1 + 40983 * (η * η) ≤ T  ⊢ (long)
  replace up := tab.check tab.search up
  --> up : Covers (moved x1 x2 x3 x4 x5 v (i * η) 0) s0 s1 (D + R + 32 + 65536 * C0 + 2048 * C1 + Bu * (mc_mean (128 - i) / 1073741824) / 524288 + i * η * slope) Bu
  --> ⊢ (long)
  replace down := tab.check tab.search down
  --> down : Covers (moved x1 x2 x3 x4 x5 v 0 ((128 - i) * η)) s0 s1 (D + R + 32 + 65536 * C0 + 2048 * C1 + Bd * (mc_mean i / 1073741824) / 524288 + (128 - i) * η * (1048576 - slope)) Bd
  --> ⊢ (long)
  rw [Nat.mul_eq_zero] at pos
  --> pos : ¬(i = 0 ∨ η = 0)  ⊢ (long)
  have sc := Scale.of (by omega) hE hT
  --> sc : Scale η (256 * (η * η) / ((T - 114700 * (η * η)) / 262144) + 1) T  ⊢ (long)
  obtain ⟨hm, e⟩ : 128 - i < 128 ∧ 128 - i + i = 128 := by omega
  generalize 256 * (η * η) / ((T - 114700 * (η * η)) / 262144) + 1 = g, 128 - i = m at *
  --> g m : ℕ
  --> up : Covers (moved x1 x2 x3 x4 x5 v (i * η) 0) s0 s1 (D + R + 32 + 65536 * C0 + 2048 * C1 + Bu * (mc_mean m / 1073741824) / 524288 + i * η * slope) Bu
  --> down : Covers (moved x1 x2 x3 x4 x5 v 0 (m * η)) s0 s1 (… + m * η * (1048576 - slope)) Bd
  --> sc : Scale η g T;  hm : m < 128;  e : m + i = 128  ⊢ (long)
  have fair := (sum_split (N := 2097152) (by omega) (by simp) _ _).trans_le
    (tab.bins.gain_le (x := vec x1 x2 x3 x4 x5 0) (D := D + R) (Bu := Bu) (Bd := Bd) (C0 := C0) (C1 := C1) sc V (dir_bits v) hm hi e hs moved_eq moved_eq)
  --> fair : (∑ u ∈ range 2097152, if u / 16384 < m then gain (moved x1 x2 x3 x4 x5 v (i * η) 0) η g T (due (D + R) m Bu C0 C1 + i * η * slope) m Bu C0 C1 u else gain (moved x1 x2 x3 x4 x5 v 0 (m * η)) η g T (due (D + R) i Bd C0 C1 + m * η * (1048576 - slope)) i Bd C0 C1 (u - 16384 * m)) ≤ 2 ^ 21 * (2 ^ 20 * val (vec x1 x2 x3 x4 x5 0) √↑T - ↑(D + R))
  --> ⊢ (long)
  have main {N : ℕ} {g : ℕ → ℝ} {c : ℝ} {p : Prop} (fair : ∑ u ∈ range N, g u ≤ 2 ^ 21 * c) (floor : ∀ u < N, 0 ≤ g u) (h : (∀ u < N, 0 ≤ g u) → 0 ≤ c → p) : p :=
    h floor (by linarith [sum_nonneg fun u hu => floor u (mem_range.1 hu)])
  refine main fair (fun u hu => ?_) fun floor rich => .ite (fun zero => .of (by simp) _ floor (fair.trans (by norm_num [zero, wealth])) fun u U hU => ?_) fun _ => ?_
  --> u : ℕ;  hu : u < 2097152
  --> ⊢ 0 ≤ if u / 16384 < m then gain (moved x1 x2 x3 x4 x5 v (i * η) 0) η g T (due (D + R) m Bu C0 C1 + i * η * slope) m Bu C0 C1 u else gain (moved x1 x2 x3 x4 x5 v 0 (m * η)) η g T (due (D + R) i Bd C0 C1 + m * η * (1048576 - slope)) i Bd C0 C1 (u - 16384 * m)
  · split
    --> h✝ : u / 16384 < m
    --> ⊢ 0 ≤ gain (moved x1 x2 x3 x4 x5 v (i * η) 0) η g T (due (D + R) m Bu C0 C1 + i * η * slope) m Bu C0 C1 u
    exacts [tab.bins.gain_nonneg sc hm (by omega) h0 h1 up, tab.bins.gain_nonneg sc hi (by omega) h0 h1 down]
  --> floor : ∀ u < 2097152, 0 ≤ if u / 16384 < m then gain (moved x1 x2 x3 x4 x5 v (i * η) 0) η g T (due (D + R) m Bu C0 C1 + i * η * slope) m Bu C0 C1 u else gain (moved x1 x2 x3 x4 x5 v 0 (m * η)) η g T (due (D + R) i Bd C0 C1 + m * η * (1048576 - slope)) i Bd C0 C1 (u - 16384 * m)
  --> rich : 0 ≤ 2 ^ 20 * val (vec x1 x2 x3 x4 x5 0) √↑T - ↑(D + R);  zero : R = 0;  u : ℕ;  U : ℕ → ℕ
  --> hU : ∀ (q : ℕ), U q % 2097152 = u ∧ U q / 2097152 = q  ⊢ (long)
  · by_cases h : u / 16384 < m <;> simp only [hU, h, zero_ne_one, ↓reduceIte] <;> refine (ih (Nat.sub_le ..)).mono (sorted ?_) <;>
      simp only [gain, moved, spent, pick, paid, due, le_refl]
  --> floor : ∀ u < 2097152, 0 ≤ if u / 16384 < m then gain (moved x1 x2 x3 x4 x5 v (i * η) 0) η g T (due (D + R) m Bu C0 C1 + i * η * slope) m Bu C0 C1 u else gain (moved x1 x2 x3 x4 x5 v 0 (m * η)) η g T (due (D + R) i Bd C0 C1 + m * η * (1048576 - slope)) i Bd C0 C1 (u - 16384 * m)
  --> rich : 0 ≤ 2 ^ 20 * val (vec x1 x2 x3 x4 x5 0) √↑T - ↑(D + R);  x✝ : ¬R = 0
  --> ⊢ Digit 2097152 n (fun u d => if u % 2097152 / 262144 = 7 then 8 * R else 8 * mc_walk n d (u / 2097152) x1 x2 x3 x4 x5 T (D + R) j memo / 7) (wealth x1 x2 x3 x4 x5 T D)
  · rw [show wealth x1 x2 x3 x4 x5 T D = wealth x1 x2 x3 x4 x5 T (D + R) + R by push_cast [wealth]; /-> ⊢ 2 ^ 20 * val (vec x1 x2 x3 x4 x5 0) √↑T - ↑D = 2 ^ 20 * val (vec x1 x2 x3 x4 x5 0) √↑T - (↑D + ↑R) + ↑R -/ ring]
    --> ⊢ Digit 2097152 n … (wealth x1 x2 x3 x4 x5 T (D + R) + ↑R)
    exact (ih le_rfl).roulette (by simp) (by simp) rich

theorem Tables.walk (tab : Tables) (V : value ≤ 2) (hT : T ≤ 2 ^ 60) : Pool 2097152 n (fun u d => mc_walk n d u x1 x2 x3 x4 x5 T D j memo) (wealth x1 x2 x3 x4 x5 T D) := by
  induction n generalizing x1 x2 x3 x4 x5 T D j memo with (simp only [↓walk_eq]; generalize plan _ 0 0 x1 x2 x3 x4 x5 T D j memo = p; cases p)
  | zero => simpa only [Mc.next, Nat.not_lt_zero, ↓reduceIte] using Pool.const (m := 0) (by simp) (by simp)
  --> ih : ∀ {x1 x2 x3 x4 x5 T D j memo : ℕ}, T ≤ 2 ^ 60 → Pool 2097152 n (fun u d => mc_walk n d u x1 x2 x3 x4 x5 T D j memo) (wealth x1 x2 x3 x4 x5 T D)
  --> ⊢ (long)
  | succ n ih => exact (tab.next V hT fun h => ih (h.trans hT)).pool (by simp)

theorem Tables.lower (tab : Tables) {K k D m c : ℕ} {b : ℝ} (h : 1 / 10 ^ 9 < law.real {d | 1000000000 ≤ mc_gains k d ∧ True})
    (e : mc_batch = fun d => ∏ i ∈ range K, ((mc_walk n (part d i) 0 0 0 0 0 0 1152921504606846976 D j memo + c : ℕ) / (m + c : ℕ) : ℝ)) (hb : 2 ^ 49 * b ≤ D + m ∧ b ≤ 2 ∧ n % 3 = 0) : Lower b := by
  simp only [and_true] at h
  --> h : 1 / 10 ^ 9 < law.real {d | 1000000000 ≤ mc_gains k d}
  refine le_of_not_gt fun lt => h.not_ge ?_
  --> lt : value < b  ⊢ law.real {d | 1000000000 ≤ mc_gains k d} ≤ 1 / 10 ^ 9
  obtain ⟨g, mean, -, -, le⟩ := @Tables.walk n 0 0 0 0 0 1152921504606846976 D j memo tab (by linarith) (by simp)
  --> g : ℕ → ℝ
  --> mean : ∀ (u : ℕ), Mean (n + 1) ((fun u d => mc_walk n d u 0 0 0 0 0 1152921504606846976 D j memo) u) (g u)
  --> le : ∑ u ∈ range (2097152 ^ (n % 3)), g u ≤ ↑(2097152 ^ (n % 3)) * max (wealth 0 0 0 0 0 1152921504606846976 D) 0
  refine (((mean 0).mono ?_).test c K k (by simp) (fun d => by rw [mc_gains]; simp) (fun k d => by rw [mc_gains]; simp) e).trans (by norm_num)
  --> ⊢ g 0 ≤ ↑m
  simp only [hb.2.2, pow_zero, sum_range_one, Nat.cast_one, one_mul] at le
  --> le : g 0 ≤ max (wealth 0 0 0 0 0 1152921504606846976 D) 0
  refine le.trans (max_le ?_ (by simp))
  --> ⊢ wealth 0 0 0 0 0 1152921504606846976 D ≤ ↑m
  grw [wealth, val_shift (y := 0) 0 (by simp [vec, Fin.forall_fin_succ]), val_zero (by simp), lt]
  --> ⊢ 2 ^ 20 * (b / 2 * √↑1152921504606846976 + 0) - ↑D ≤ ↑m
  norm_num
  --> ⊢ 1048576 * (b / 2 * 1073741824) ≤ ↑m + ↑D
  linarith

macro "mc_lower" : term => `(fun F => by
  unfold Facts Passes at F
  with_reducible casesm* _ ∧ _
  refine Tables.lower ⟨?_, ?_, ?_, ?_⟩ (by with_reducible assumption) (by delta mc_batch; with_reducible rfl) (by norm_num) <;> with_reducible assumption)

end Mc
end

theorem main : Facts → Lower (1.48684706) := mc_lower
```

## Numerical facts for the upper bound

The proof assumes some finite numerical facts, as the proposition `Facts`, with their definitions in the namespace `Numerics`. They were checked in ball arithmetic by a generated program, which isn't shown.

## Proof for the upper bound

What is the same as in the lower bound's proof, or nearly so, is left out.

```lean
open Lean in
/-- Waits until at most two of these proofs are being elaborated, so that the kernel, which checks them in order, keeps a thread. -/
elab "#pace" recent:str : command => do
  let env ← getEnv
  let mut busy := (recent.getString.splitOn " ").filterMap fun s => (env.findAsync? s.toName).map (·.constInfo)
  repeat
    busy ← busy.filterM fun t => return !(← IO.hasFinished t)
    let a :: b :: c :: rest := busy | break
    discard <| IO.wait (← BaseIO.asTask (IO.waitAny (a :: b :: c :: rest)) .dedicated)

/-! Only for speed: the tactics below forget the simp lemmas and the algebraic instances that they don't need. -/
open Lean Meta DiscrTree in

/-- The entries of `old` at these paths that have one of these names, in their old order. -/
def slim {α} [BEq α] (old : DiscrTree α) (paths : List (Array Key)) (names : NameSet) (name : α → Name) : DiscrTree α := Id.run do
  let mut new := {}
  for keys in paths do
    if let some (.node vs _) := keys.foldl (fun t k => t.bind fun (.node _ cs) => (cs.binSearch (k, .node #[] #[]) (·.1.lt ·.1)).map (·.2)) (old.root.find? keys[0]!) 1 then
      for v in vs do
        if names.contains (name v) then new := new.insertKeyValue keys v
  new

open Lean Meta in
def slimAll : MetaM Unit := do
  let [instances, lemmas, _] := ("… (63070 characters of data)".splitOn "\n").map fun s => (s.splitOn " ").map String.toName | failure
  let env ← getEnv
  let old := instanceExtension.getState env
  let new := slim old.discrTree (instances.filterMap (old.instanceNames.find? · |>.map (·.keys))) (.ofList instances) (·.val.constName)
  let mut root := old.discrTree.root
  for (k, _) in root do
    if let .const c _ := k then
      if (env.getModuleIdxFor? c).any (env.header.modules[·]!.module.getRoot == `Mathlib) || [``Subsingleton, ``Nonempty, ``NeZero, ``Zero, ``One, ``Add, ``Sub, ``Neg, ``Mul, ``Div, ``Inv, ``Pow, ``SMul,
          ``LE, ``LT, ``Max, ``Min, ``NatCast, ``IntCast, ``OfNat, ``HAdd, ``HSub, ``HMul, ``HDiv, ``HMod, ``HPow, ``Mod, ``NatPow, ``HomogeneousPow, ``SizeOf].contains c then
        root := root.insert k (new.root.findD k (.node #[] #[]))
  let paths := (← (lemmas.filter env.contains).toArray.flatMapM (mkSimpTheoremFromConst ·)).toList.map (·.keys)
  let cut (t : SimpTheoremTree) := slim t paths (.ofList lemmas) (·.proof.constName)
  setEnv (simpExtension.modifyState (instanceExtension.modifyState env fun s => { s with discrTree.root := root }) fun s => { s with pre := cut s.pre, post := cut s.post })

run_meta slimAll

section -- Pos3.Word


/-! Words and approximations. -/

namespace Po
open Finset Numerics
noncomputable section

section
open Lean

def addAliases : Elab.Command.CommandElabM Unit := do
  let env ← getEnv
  for c in ([`Pos3.Top, `Pos3.Num].filterMap env.getModuleIdx?).flatMap (env.header.moduleData[·]!.constNames.toList) ++ env.constants.map₂.toList.map (·.1) do
    if let .str (.str .anonymous "Numerics") s := c then
      if let ["po", s] := s.splitOn "_" then modifyEnv (addAlias · (.str `Po s) c)

/-- The lines `bits` of the program. -/
def fields : List String := ["size 63 sign 1", "mag 51 tag 13", "tail 6 head 6 op 5 begin 7 stop 7 prev 7 last 7 lw 13", "modes 40 up 24", "excess 5 node 24 key 0",
  "entry 23 nth 8 mates 9 fiber 24", "height 17 row 13 edge 7 item 0", "width 9 lead 24", "len 7 high 5 share 25 start 0", "slot 25 k 7 low 5", "input 37", "first 32 count 12",
  "code 35 parent 29", "pos 17", "j 11", "chunks 5 wide 1 chunk 20 offset 0"]

scoped macro:max x:term:max noWs "¦" f:ident : term => do
  for line in fields do
    let mut unit := 1
    for w in (line.splitOn " ").toChunks 2 do
      let size := 2 ^ w[1]!.toNat!
      if w[0]! == f.getId.toString then
        let x ← if unit = 1 then pure x else `($x / $(quote unit))
        return ← if size = 1 then `(($x : ℕ)) else `(($x % $(quote size) : ℕ))
      unit := unit * size
  Macro.throwUnsupported

end

run_cmd addAliases

scoped notation "Z" => 288230378299195392
scoped notation "UNIT" => 4611686018427387904
scoped notation "B" => 9223372036854775808

def Near (a b e : ℝ) : Prop := |a - b| ≤ e

def ub (b : ℕ) : ℝ := b - B

def HI (x w : ℕ) : ℕ := x / 2147483648 * (w / 2147483648) + (x / 2147483648 * (w % 2147483648) + x % 2147483648 * (w / 2147483648)) / 2147483648


def ex (t : ℝ) : ℝ := (Real.log 2 * (t / 64)).exp

variable {a i x k n : ℕ} {S R : ℕ → ℕ}

def lift (w y : ℝ) : ℝ := w * y + |y|

def val (x : ℕ) : ℝ := x - Z

end
end Po
end

section -- Pos3.Cheb


/-! Chebyshev series, and the macro `cut`. -/

namespace Po
open Finset Numerics
noncomputable section

def Tch (u : ℝ) (i : ℕ) : ℝ := Real.cos (i * Real.arccos u)

/-- The series `c` has `n` terms, and the value `y` at `u`. -/
def Cheb (u : ℝ) (n : ℕ) (c : ℕ → ℝ) (y : ℝ) : Prop := (∀ i, n ≤ i → c i = 0) ∧ ∑ i ∈ range n, c i * Tch u i = y

variable {u y z : ℝ} {n m k i : ℕ} {c d : ℕ → ℝ}

end
end Po
end

section -- Pos3.Tree


/-! A sorted point is in some leaf. -/

namespace Po
open Finset Numerics
noncomputable section

class Base : Prop where
  halves : halves = 1
  forms : forms = 1
  biases : biases = 1
  schemes : schemes = 1
  intervals : intervals = 1
  trees : trees = 1
  automata : automata = 1

/-- Which of `2 m` equal parts of `[-1, 1]` contains `y`. -/
def spot (m : ℕ) (y : ℝ) : ℕ := ⌈m * (y + 1)⌉₊ - 1

structure In (x : ℕ → ℝ) (n : ℕ) : Prop extends Base where
  lt : n < nNode
  abs : ∀ i < 5, |x i| ≤ 1
  box : ∀ i < 5, lo n i ≤ spot 562949953421312 (x i) ∧ spot 562949953421312 (x i) < hi n i
  tie : ∀ i < 4, sp_tie (patchOf n) (goalOf n) i = 1 → x (i + 1) ≤ x i

structure Ctx (x : ℕ → ℝ) (n : ℕ) : Prop extends In x n where
  work : worker n < nWork

def coord (x : ℕ → ℝ) (n i : ℕ) : ℝ := (1125899906842624 * (x i + 1) - lo n i - hi n i) / (hi n i - lo n i)

/-- The coordinate at level `l`. -/
def U (x : ℕ → ℝ) (n l : ℕ) : ℝ := coord x n (axis n 1 l)

def basis (x : ℕ → ℝ) (n key : ℕ) : ℝ := ∏ a ∈ range 5, Tch (coord x n a) (key / 128 ^ a % 128)

variable {x : ℕ → ℝ} {y : ℝ} {n m i a : ℕ}

structure Kid (x : ℕ → ℝ) (n c : ℕ) : Prop extends In x c where
  later : n < c
  same : patchOf c = patchOf n ∧ goalOf c = goalOf n
  work : worker n ≠ nWork ∨ worker c ≤ nWork
  iv : interval c < nInterval
  cut : U x n 0 = (IV (interval c) 0 + IV (interval c) 1 : ℕ) / 1024 - 1 + (IV (interval c) 1 - IV (interval c) 0) / 1024 * coord x c (axis n 1 0)
  rest : ∀ b < 5, b ≠ axis n 1 0 → coord x c b = coord x n b

end
end Po
end

section -- Pos3.Rows


/-! The macro `forms`. -/

namespace Po
open Finset Numerics
noncomputable section

def opOf (f o j : ℕ) (y : ℝ) : ℝ := ∑ k ∈ range (sp_nPow f 0), sp_g f 0 o j k * y ^ k

def opIn (v o j : ℕ) (y : ℝ) : ℝ := ∑ c ∈ range (sp_nOp (famOf v)), (if mixed v o c = 0 then 0 else mix v o c) * opOf (famOf v) c j y

def ψ (v : ℕ) (y : ℝ) (t : ℕ) : ℝ := (-1) ^ t * (opIn v (t / 2 % sp_nOp (famOf v)) (t / 2 / sp_nOp (famOf v)) y / R64 (sc (rowAt v + t / 2)))

scoped notation "WORDS" => 201326592

def cell (r k t : ℕ) : ℕ := 16 * (r + (k / 8 * 2 + t) * nRow) + k % 8

variable {v t M o j : ℕ} {u y : ℝ}

structure Row (v : ℕ) (y u : ℝ) (t : ℕ) : Prop where
  lt : t < 8192
  top : sc (rowAt v + t / 2) ≤ top v
  all : FW (cell (rowAt v) 0 1 + 8 * t) ≤ B
  le : ∀ k < NP, FW (cell (rowAt v) k 0 + 8 * t) ≤ 2 * B
  near : ∀ M ≤ NP, Near (B * ψ v y t) (∑ k ∈ range M, Tch u k * ub (FW (cell (rowAt v) k 0 + 8 * t))) (FW (cell (rowAt v) M 1 + 8 * t))

variable [C : Base] (hw : v < nView)
include hw

end
end Po
end

section -- Pos3.Peel



/-! Reads the `let`s of `patch` as opaque variables `x` with equations `x_`, so that proofs needn't restate the program.
`ret_` says that `ret` is the rest of the block. A shadowed name gets a prime. -/

namespace Po
open Lean Meta Elab Term Tactic

run_cmd addAliases

def bare (s : String) : String := (s.splitOn "_")[0]!

def defines (e : Expr) (s : String) : Bool := (e.find? fun e => e.isLet && bare e.letName!.getString! == s).isSome

def isBlock (s : String) (e : Expr) : Bool := ["bundle", "job", "child", "test", "sweep", "attempt", "vertex"].contains s && defines e "o"

/-- For each bound variable, an opaque variable twice, or else a wrapper of speed.py and its meaning. -/
abbrev Env := Array (Expr × Expr)

/-- Substitutes `env`, but leaves `e` intact. The export renames the binders of a copy with other indices, and nanoda would then unfold every call to compare them.
Dead variables are 0, because each live one makes the kernels copy the chain. -/
def wrap (env : Env) (e : Expr) : MetaM Expr := do
  let vars := env.mapIdx fun i _ => mkFVar ⟨.num `env i⟩
  let mut (live, e) := (collectFVars {} (e.instantiateRev vars), e)
  for ((x, v), i) in env.zipIdx.reverse do
    if live.fvarSet.contains ⟨.num `env i⟩ then
      live := collectFVars live (x.instantiateRevRange 0 i vars)
      e := .letE `env (← inferType v) x e false
    else e := .letE `env Nat.mkType (mkRawNatLit 0) e false
  pure e

def tidy (env : Env) (e : Expr) : CoreM Expr := Core.transform (e.instantiateRev env.unzip.2) fun
  | .letE _ _ v b _ => pure (.visit (b.instantiate1 v))
  | .mdata _ b => pure (.visit b)
  | e => do
    if let .const c@(.str ``patch s) _ := e.getAppFn then
      if bare s == s then return .visit ((← getConstInfo c).value!.beta e.getAppArgs)
    pure (if e.isHeadBetaTarget then .visit e.headBeta else .continue)

def unwrap (env : Env) : Expr → CoreM (Env × Expr)
  | .letE `env _ x b _ => do unwrap (env.push (x, ← if x.isLambda then tidy env x else pure x)) b
  | e => do
    let .const c _ := e.getAppFn | pure (env, e)
    if c == ``patch || c == ``cellOk || c == ``intervalOk then pure (e.getAppArgs.zip e.getAppArgs, (← getConstInfo c).value!.getLambdaBody) else pure (env, e)

def arity (s : String) : ℕ := if s == "spline" then 3 else if s == "CT" then 2 else 1

def declare (s : String) (t : Expr) (k : Expr → TermElabM Expr) : TermElabM Expr := do
  withLCtx' ((← getLCtx).renameUserName (.mkSimple s) (.mkSimple (s ++ "'"))) <|
    withLocalDecl (.mkSimple s) (if bare s == s then .implicit else .default) t k

/-- Goes on until it has met the names `ws`. `xs` has the new variables and equations, with their values. -/
partial def enter (deep : Bool) (k : Env → Expr → TermElabM Expr) (env xs : Env) (ws : List String) (e : Expr) : TermElabM Expr := do
  match ws, e.consumeMData with
  | w :: rest, .letE n t raw b _ =>
    let s := bare n.getString!
    if s == n.getString! then
      if let (.lam n t b _, .app (.bvar 0) zero) := (raw, b.consumeMData) then return ← enter deep k env xs ws (.letE n t zero b false)
      let r ← enter deep k (env.push (raw, ← tidy env raw)) xs ws b
      return if deep then r else .letE n t raw r false
    let want := (if deep then [w] else ws).contains (s ++ "_")
    let block := isBlock s raw
    if deep && w != s && block && defines raw (bare w) then
      return ← enter deep k env xs ws raw
    let hide (xs : Env) (v : Expr) := let recs := xs.filter (!·.2.isFVar); v.replace fun f => (recs.find? (·.2 == f)).map (·.1)
    let v ← if want && !block then hide xs <$> tidy env raw else pure t
    let constants ← getEnv
    -- A `let rec` has become a constant, applied to its closure.
    if let some f := v.find? fun f => f.getAppFn.constName?.any fun c =>
        (if deep then ``patch else ``cellOk).isPrefixOf c && (constants.find? c).any (·.type.getForallArity == f.getAppNumArgs + arity (bare c.getString!)) then
      let s := bare f.getAppFn.constName!.getString!
      return ← declare s (← inferType f) fun x => do
        let xs := xs.push (x, f)
        if s != "spline" then return ← enter deep k env xs ws e
        let pf := mkAppN (mkConst (← getUnfoldEqnFor? f.getAppFn.constName!).get!) f.getAppArgs
        declare "spline_" (hide xs (← tidy #[] (← inferType pf))) fun h => enter deep k env (xs.push (h, pf)) (ws.erase "spline_") e
    declare s t fun x => do
      let bind (r : Expr) (pf : Array Expr) := if deep then r else mkAppN (.app (.lam n t (r.abstract #[x]) .default) raw) pf
      if !want then return bind (← enter deep k (env.push (x, x)) (xs.push (x, x)) (if w == s then rest else ws) b) #[]
      let (eq, pf) ← forallTelescope t fun as _ => do
        let v ← if block then wrap (env ++ as.zip as) raw.getLambdaBody else pure (v.beta as)
        pure (← mkForallFVars as (← mkEq (mkAppN x as) v), ← mkLambdaFVars (#[x] ++ as) (← mkEqRefl (mkAppN x as)))
      declare (s ++ "_") eq fun h => do pure (bind (← enter deep k (env.push (x, x)) (xs ++ #[(x, x), (h, h)]) (ws.erase (s ++ "_")) b) #[pf.app raw])
  | _ :: _, .lam n t b _ => declare (bare n.getString!) t fun x => enter deep k (env.push (x, x)) (xs.push (x, x)) ws b
  | [], _ | ["ret_"], _ => k xs (← if e.isLet then wrap env e else tidy env e)
  | _, _ => throwError "not in the program: {ws}"

/-- `given% x y_ z_, Q`: find the first `x`, the next `y` and the next `z`; the equations of `y` and `z` imply `Q`. -/
scoped elab "given%" ws:ident* "," goal:term : term => do
  let ws := ws.toList.map (·.getId.toString)
  let close (xs : Array Expr) : TermElabM Expr := do
    xs.foldrM (fun x e => do if (← isProof x) || e.containsFVar x.fvarId! then mkForallFVars #[x] e else pure e)
      (← instantiateMVars (← withSynthesize (elabType goal)))
  enter true (env := #[]) (xs := #[]) (ws := ws) (e := (← getConstInfo ``patch).value!) fun xs e =>
    if ws.contains "ret_" then declare "ret" Nat.mkType fun r => declare "ret_" (mkNatEq r e) (close ∘ (xs.unzip.1.push r).push) else close xs.unzip.1

/-- Opens `ret_` far enough to have all the equations that the tactic names, and runs it. -/
scoped elab "reading " tac:tactic : tactic => do
  withMainContext do
    let mut ws := []
    for s in tac.raw.topDown do
      if s.isIdent && s.getId.toString.endsWith "_" then ws := ws.insert s.getId.toString
    let (g, ret) := (← getMainGoal, ← getLocalDeclFromUserName `ret_)
    let new ← IO.mkRef (g, 0)
    let .app lhs e := (← instantiateMVars ret.type).consumeMData | failure
    let (env, e) ← unwrap #[] e
    let pf ← enter false (env := env) (xs := #[]) (ws := ws) (e := e) fun xs e => do
      let (xs, values) := xs.unzip
      let t ← mkForallFVars xs (.forallE `ret_ (lhs.app e) (← g.getType) .default)
      let m ← g.withContext (mkFreshExprSyntheticOpaqueMVar t)
      new.set (m.mvarId!, xs.size + 1)
      let eqs ← (values.filter (·.isFVar)).filterM (isProof ·)
      pure ((← mkLambdaFVars eqs.reverse (.lam `h t (mkAppN (.bvar 0) xs) .default)).replace fun x => if x.isFVar then (xs.idxOf? x).map (values[·]!) else none)
    let (m, n) ← new.get
    g.assign (mkApp2 (← wrap env (pf.abstract env.unzip.1)) (.mvar m) ret.toExpr)
    replaceMainGoal [(← m.introNP n).2]
  evalTactic tac

scoped macro "just" (colGt ident)* : tactic => `(tactic| have := trivial)

theorem all_iff {n : ℕ} {p : ℕ → Prop} {_ : DecidablePred p} : ∑ i ∈ Finset.range n, (if p i then 0 else 1) = 0 ↔ ∀ i < n, p i := by simp

scoped macro "names" : tactic => `(tactic| ((unhygienic intros); try simp only [all_iff] at *))

end Po
end

section -- Pos3.Paths



/-! The macros `automata` and `shares`. -/

namespace Po
open Finset Numerics
noncomputable section

section
variable (x : ℕ → ℝ) (node : ℕ) (layer suffix : ℕ → ℕ) (a : ℕ) (L : ℕ → ℕ → ℕ) (T : ℕ → ℕ → ℝ)

set_option hygiene false
set_option quotPrecheck false

scoped notation:max "job% " f:max => f x node layer suffix
scoped notation "Ψ" => Psi x node layer suffix
scoped notation:max "arc% " a:max i:max => edgeAt (6 * node + a) + i
scoped notation:max "view% " a:max => po_view node (po_axis node 0 a)
scoped notation:max "fam% " a:max => sp_famOf (po_patchOf node) (po_axis node 0 a)
scoped notation:max "ψ% " a:max => ψ (view% a) (x (po_axis node 0 a))

def outOf (s : ℕ) (w : ℕ → ℝ) : ℝ := ∑ i ∈ range (nEdge (6 * node + a)), if (edge (arc% a i))¦tail = s then w i else 0

def Λ (w : ℕ → ℕ → ℕ → ℝ) : (m a s J : ℕ) → ℝ
  | 0, _, _, _ => 1
  | m + 1, a, s, J => outOf node a s fun i => w a (arc% a i) (J % 256) * Λ w m (a + 1) (edge (arc% a i))¦head (J / 256)

def wgt (e : ℕ) : ℝ := sv (wman e) * R64 (edge e)¦lw / UNIT

def Γ (g : ℝ → ℝ) : ℕ → ℕ → ℝ := Λ node (fun a e j => g (wgt e * opIn (view% a) (edge e)¦op j (x (axis node 0 a)))) (5 - a) a

def Φ (J : ℕ) : ℝ := ∑ t ∈ range (sp_nT (patchOf node)), factor node t * ∏ a ∈ range 5, opOf (sp_famOf (patchOf node) a) (sp_op (patchOf node) t a) (digit J a) (x a)

def opAt (K a o : ℕ) : ℝ := if o < sp_nOp (fam% a) then opOf (fam% a) o (digit K (axis node 0 a)) (x (axis node 0 a)) else 0

def termAt (K m a z : ℕ) : ℝ := ∏ b ∈ range m, opAt x node K (a + b) (z / 32 ^ b % 32)

def Psi (g : ℝ → ℝ) (y s : ℕ) : ℝ := Γ x node a g s (suffix (layer a + y))¦modes * ex (8192 * (5 - a) - L y s)

def rowIn (j i : ℕ) : ℕ := j * sp_nOp (fam% a) + (edge (arc% a i))¦op

def tagOf (j i : ℕ) : ℕ := 2 * rowIn node a j i + wman (arc% a i) % 2

def logOf (y j i : ℕ) : ℕ := (edge (arc% a i))¦lw + sc (rowAt (view% a) + rowIn node a j i) + L y (edge (arc% a i))¦head

def shareOf (l : ℝ) (y j i : ℕ) : ℝ := wman (arc% a i) / 2 ^ 62 * ex (logOf node a L y j i - l)

def Bounded (tot : ℕ → ℕ) : Prop := ∀ y < layer (a + 1) - layer a, ∀ s < nState (6 * node + a), Ψ a L abs y s ≤ 1 ∧ 2 ^ 62 * T y s ≤ tot (y * nState (6 * node + a) + s)

def Shared (L' : ℕ → ℕ → ℕ) (σ : ℕ → ℕ → ℝ) (share tags : ℕ → ℕ) : Prop := ∀ y < layer (a + 1) - layer a, (suffix (layer a + y))¦up < layer (a + 1 + 1) - layer (a + 1) ∧
  (∀ i < nEdge (6 * node + a), let q := y * nEdge (6 * node + a) + i; q < 33554432 ∧ share q ≤ 2 ^ 62 * σ y i ∧ tags q / 2 < rows (fam% a)) ∧ ∀ s,
    Ψ a L id y s = outOf node a s fun i => σ y i * ((ψ% a) (tags (y * nEdge (6 * node + a) + i)) * Ψ (a + 1) L' id (suffix (layer a + y))¦up (edge (arc% a i))¦head)

def Clear (key : ℕ) : Prop := ∀ b < 5, a ≤ b → key / 128 ^ axis node 0 b % 128 = 0

def Run (big X : ℕ → ℕ) (s m : ℕ) : Prop := m = ∑ j ∈ range s¦count, big (s¦first + j) ∧ (∀ q, (X q)¦mag = min 2251799813685247 (big q)) ∧ ∀ j < s¦count, (X (s¦first + j))¦tag / 2 < rows (fam% a)

def Runs (E : ℝ) (P D : ℕ) (R S X big Mass owed fiberOk : ℕ → ℕ) : Prop := (∀ f < P, fiberOk f = 1) → (∀ f < P, ∀ t < D, Mass (f * D + t) < UNIT ∧ owed (f * D + t) < B) →
  (∀ f < P, (R f)¦node < layer (a + 1 + 1) - layer (a + 1) ∧ Clear node a (R f)¦key ∧ ∀ t < D, Run node a big X (S (f * D + t)) (Mass (f * D + t))) ∧
  ∑ f ∈ range P, ∑ t ∈ range D, 2 ^ (R f)¦excess * (basis x node (R f)¦key * Ψ (a + 1) L id (R f)¦node t *
    ∑ j ∈ range (S (f * D + t))¦count, big ((S (f * D + t))¦first + j) * (ψ% a) (X ((S (f * D + t))¦first + j))¦tag - (owed (f * D + t) - UNIT)) ≤ E

def Formed (E : ℝ) (P D place : ℕ) (R O Y : ℕ → ℕ) : Prop :=
  (∀ f < P, (R f)¦node < layer (a + 1) - layer a ∧ (∀ k < 128, Clear node a ((R f)¦key + k * place)) ∧ ∀ t < D, O (f * D + t + 1) - O (f * D + t) < 128) ∧
  ∑ f ∈ range P, ∑ t ∈ range D, 2 ^ (R f)¦excess * ∑ k ∈ range (O (f * D + t + 1) - O (f * D + t)),
    (Y (O (f * D + t) + k))¦size * ((-1) ^ (Y (O (f * D + t) + k))¦sign * basis x node ((R f)¦key + k * place) * Ψ a L id (R f)¦node t + T (R f)¦node t) ≤ E

structure Layer : Prop where
  lt : view% a < nView
  fam : famOf (view% a) = fam% a
  nOp : sp_nOp (fam% a) ≤ 32 ∧ ∀ t < sp_nT (patchOf node), sp_op (patchOf node) t (axis node 0 a) < sp_nOp (fam% a)
  kind : fam% a < sp_nFam ∧ sp_nSeg (fam% a) = 1
  row : ∀ {t}, t / 2 < rows (fam% a) → Row (view% a) (x (axis node 0 a)) (coord x node (axis node 0 a)) t
  arc : ∀ i < nEdge (6 * node + a), wman (arc% a i) ≤ UNIT ∧ (edge (arc% a i))¦tail < nState (6 * node + a) ∧ (edge (arc% a i))¦head < nState (6 * node + a + 1) ∧ (edge (arc% a i))¦op < sp_nOp (fam% a)
  close : ∀ i < nEdge (6 * node + a), Near (po_exact (arc% a i)) (wgt (arc% a i)) (|wgt (arc% a i)| / 1152921504606846976)
  into : ∀ t < nState (6 * node + a + 1), (edge (arc% a t))¦begin ≤ (edge (arc% a t))¦stop ∧ (edge (arc% a t))¦stop ≤ nEdge (6 * node + a) ∧
    ∀ i < (edge (arc% a t))¦stop, i < (edge (arc% a t))¦begin ∨ (edge (arc% a i))¦head = t

end

end
end Po
end

section -- Geo.Checks


/-! Generated from num/cert/prefix.src. -/

class An.Joined : Prop where
  «push» : ∀ {p : ℕ}, p < Numerics.«sp_nPatch» → (Numerics.«ge_nBlock» ≤ p) → ∀ (h : Bool), ∀ {e : ℕ}, e < (Numerics.«ge_count» (Numerics.«ge_block» p h.toNat)) → ∀ (i : Fin 5), (((Numerics.«ge_digit» (Numerics.«ge_key» (Numerics.«ge_block» p h.toNat) e) i.val) / (256 : … (the rest restates the numerics in Lean)

structure An.Checks : Prop where
  «flip» : ∀ {j : ℕ}, j < (256 : ℕ) → (((Numerics.«ge_flip» j) < (256 : ℕ)) ∧ ((Numerics.«ge_flip» (Numerics.«ge_flip» j)) = j))
  «kind» : ∀ {a : ℕ}, a < Numerics.«sp_nFam» → (((0 : ℝ) ≤ (Numerics.«ge_bend» a)) ∧ (((0 : ℝ) < (Numerics.«ge_gain» a)) ∧ … (the rest restates the numerics in Lean)

end

section -- An.Basic


/-! The game in gap coordinates `y i = x i - x (i+1)`, with steps `± dir s` (half the problem's units). -/

namespace An
open Filter Topology Problem
noncomputable section

/-- Gap coordinates, and also the parameters of an element. -/
abbrev V := Fin 5 → ℝ
abbrev Ctl := Fin 6 → Bool
abbrev Sym6 := Equiv.Perm (Fin 6)

def gaps : (Fin 6 → ℝ) →L[ℝ] V := .pi fun i => .proj i.castSucc - .proj i.succ

def toxCoef (i : Fin 6) (j : Fin 5) : ℝ := (if i.1 ≤ j.1 then 1 else 0) - (j.1 + 1) / 6

/-- The scores with the given gaps and mean zero. -/
def tox : V →L[ℝ] Fin 6 → ℝ := .pi fun i => ∑ j, toxCoef i j • .proj j

/-- Relabelling the experts: `act g (gaps x) = gaps (x ∘ g)`. -/
def act (g : Sym6) : V →L[ℝ] V := gaps ∘L .pi fun i => .proj (g i) ∘L tox

/-- The direction of a control. -/
def dir (s : Ctl) : V := gaps fun i => if s i then 1 else 0

/-- The highest score minus the mean score. -/
def top (y : V) : ℝ := ⨆ i, tox y i

/-- The maximum over controls for the upper bound (`σ = true`), the minimum for the lower. -/
def opt (σ : Bool) (f : Ctl → ℝ) : ℝ := sign σ * ⨆ s, sign σ * f s

def game : ℕ → V → ℝ
  | 0, y => top y
  | T + 1, y => ⨆ s, (game T (y + dir s) + game T (y - dir s)) / 2

/-- The rescaled game. -/
def scaled (T : ℕ) (y : V) : ℝ := game T (√T • y) / √T

def dot : V →L[ℝ] V →L[ℝ] ℝ := ∑ i, (ContinuousLinearMap.proj i : V →L[ℝ] ℝ).smulRight (.proj i)

end
end An

end

section -- An.Visc


/-! `limit σ = limsup (± scaled T)` is a Lipschitz viscosity subsolution of `u - x·∇u = opt σ D_v² u`. -/

namespace An
open Filter Topology Problem
noncomputable section

abbrev Form := V →L[ℝ] ℝ
abbrev Bilin := V →L[ℝ] V →L[ℝ] ℝ

def ham (σ : Bool) (A : Bilin) : ℝ := opt σ fun s => A (dir s) (dir s)

def Visc (σ : Bool) (u : V → ℝ) : Prop :=
  ∀ (x : V) (p : Form) (A : Bilin), (∀ᶠ z in 𝓝 0, u (x + z) ≤ u x + p z + A z z / 2) → u x - p x ≤ ham σ A

def limit (σ : Bool) (y : V) : ℝ := limsup (fun T => sign σ * scaled T y) atTop

variable {σ : Bool}

/-- Lipschitz classical supersolutions, for every control. -/
def Barrier (R : V → ℝ) : Prop :=
  (∃ L, LipschitzWith L R) ∧ ∀ x, ∃ (p : Form) (A : Bilin),
    (∀ z, R (x + z) ≤ R x + p z + A z z / 2) ∧ ∀ s, A (dir s) (dir s) ≤ R x - p x

end
end An

end

section -- An.Compare


/-! Comparison of `limit σ` with the lower envelope of a set `Γ ⊆ V × ℝ` that is semiconcave along almost every
control line and a classical supersolution almost everywhere. -/

namespace An
open Filter Topology Problem MeasureTheory Metric
noncomputable section

abbrev Graph := Set (V × ℝ)

def Proper (Γ : Graph) : Prop := ∀ R, IsCompact (Γ ∩ {q | ‖q.1‖ ≤ R})

def Minor (Γ : Graph) (b : V → ℝ) : Prop := Continuous b ∧ ∀ q ∈ Γ, b q.1 ≤ q.2

/-- `Γ` continues from `q` in direction `z` with slope at most `m`. -/
def Ray (Γ : Graph) (q : V × ℝ) (z : V) (m K : ℝ) : Prop :=
  ∀ᶠ t : ℝ in 𝓝[>] 0, ∃ a < q.2 + m * t + K * t ^ 2, (q.1 + t • z, a) ∈ Γ

/-- `Γ` continues both ways, and the slope jumps up by at most `δ`. -/
def Cap (Γ : Graph) (q : V × ℝ) (z : V) (δ K : ℝ) : Prop :=
  ∃ m m', m + m' ≤ δ ∧ Ray Γ q z m K ∧ Ray Γ q (-z) m' K

def Jet (σ : Bool) (Γ : Graph) (q : V × ℝ) (ε : ℝ) : Prop :=
  ∃ (p : Form) (A : Bilin), (∀ᶠ z in 𝓝 0, ∃ a ≤ q.2 + p z + A z z / 2, (q.1 + z, a) ∈ Γ) ∧
    ham σ A ≤ q.2 - p q.1 + ε

/-- `Γ` is a supersolution at the points of `S`. -/
structure Super (σ : Bool) (S Γ : Graph) (ε : ℝ) (tol : V → V → ℝ) : Prop where
  proper : Proper S
  dense : ∀ P : V → Prop, (∀ᵐ y, P y) → ∀ q ∈ S, ∃ᶠ r in 𝓝 q, r ∈ Γ ∧ P r.1
  cap : ∀ s R, ∀ᶠ K in atTop, ∀ᵐ y, ∀ q ∈ S, ‖q.1‖ ≤ R → ∀ t : ℝ, q.1 = y + t • dir s →
    Cap Γ q (dir s) (tol q.1 (dir s)) K
  jet : ∀ᵐ y, ∀ a, (y, a) ∈ S → Jet σ Γ (y, a) ε

variable {σ : Bool} {S Γ : Graph} {ε : ℝ}

end
end An

end

section -- An.Orbit


/-! Unions, symmetries and kink tolerances. The result is `Super.value_le`. -/

namespace An
open Filter Topology Problem MeasureTheory Metric
noncomputable section

variable {σ : Bool} {S Γ : Graph} {ε : ℝ} {tol tol' : V → V → ℝ}

def orbit (S : Graph) : Graph := ⋃ g, {q | (act g q.1, q.2) ∈ S}

/-- The wrong-signed jump of the derivative in direction `z` that is tolerated at `y`. -/
def tolOf {J : Type} [Fintype J] (l : J → Form) (c : J → ℝ) (y z : V) : ℝ :=
  ∑ j, if l j y = c j then |l j z| else 0

end
end An

end

section -- An.Chart


/-! Calculus in a chart `Φ : parameters → gaps`. If `F = f ∘ Φ` then `pd Φ z F = (D_z f) ∘ Φ`. -/

namespace An
open Filter Topology Problem MeasureTheory Metric Function
noncomputable section

def Reg (Φ : V → V) (ξ : V) : Prop := (fderiv ℝ Φ ξ).IsInvertible

/-- `vel Φ ξ z` is the velocity of the parameters when `Φ ξ` moves with velocity `z`. -/
def vel (Φ : V → V) (ξ : V) : V →L[ℝ] V := (fderiv ℝ Φ ξ).inverse

/-- The derivative in the physical direction `z`. -/
def pd (Φ : V → V) (z : V) (F : V → ℝ) (ξ : V) : ℝ := fderiv ℝ F ξ (vel Φ ξ z)

variable {Φ : V → V} {F f : V → ℝ} {ξ : V}

end
end An

end

section -- An.Elt



/-! One element: a box of parameters, its map `Φ` to gap coordinates, and the values `F = (f - mean) ∘ Φ`. -/

namespace An
open Filter Topology Problem MeasureTheory Metric Function
noncomputable section

structure Elt where
  /-- Whether axis `i` has a lower (`false`) or an upper (`true`) end. -/
  has : Fin 5 → Bool → Prop
  edge : Fin 5 → Bool → ℝ
  Φ : V → V
  F : V → ℝ

namespace Elt

def room (e : Elt) (i : Fin 5) (b : Bool) (ξ : V) : ℝ := sign b * (e.edge i b - ξ i)

def box (e : Elt) : Set V := {ξ | ∀ i b, e.has i b → 0 ≤ e.room i b ξ}

def Inside (e : Elt) (ξ : V) : Prop := ∀ i b, e.has i b → 0 < e.room i b ξ

/-- `ξ` is in the relative interior of the face `(i, b)`. -/
def OnFace (e : Elt) (i : Fin 5) (b : Bool) (ξ : V) : Prop :=
  ξ i = e.edge i b ∧ ∀ j ≠ i, ∀ c, e.has j c → 0 < e.room j c ξ

/-- Moving from `Φ ξ` in the physical direction `z` leads into the element. -/
def Enters (e : Elt) (ξ z : V) : Prop :=
  ξ ∈ e.box ∧ Reg e.Φ ξ ∧ ∀ i b, e.has i b → 0 < e.room i b ξ ∨ sign b * vel e.Φ ξ z i < 0

def D1 (e : Elt) (z : V) : V → ℝ := pd e.Φ z e.F

def D2 (e : Elt) (z : V) : V → ℝ := pd e.Φ z (e.D1 z)

/-- `S_v = f - y·∇f - D_v² f`. -/
def slack (e : Elt) (s : Ctl) (ξ : V) : ℝ := e.F ξ - e.D1 (e.Φ ξ) ξ - e.D2 (dir s) ξ

/-- Everything that is asked of one element by itself. `σ = true` is for the upper bound. -/
structure Ok (σ : Bool) (ε : ℝ) (e : Elt) : Prop where
  edge_lt : ∀ i, e.edge i false < e.edge i true
  smoothΦ : ∀ ξ ∈ e.box, ContDiffAt ℝ 2 e.Φ ξ
  smoothF : ∀ ξ ∈ e.box, ContDiffAt ℝ 2 e.F ξ
  reg : ∀ ξ, e.Inside ξ → Reg e.Φ ξ
  proper : ∀ i b, ¬e.has i b → ∃ f : V → ℝ, Continuous f ∧ ∀ ξ ∈ e.box, sign b * ξ i ≤ f (e.Φ ξ)
  growth : ∃ C, ∀ ξ ∈ e.box, sign σ * top (e.Φ ξ) ≤ sign σ * e.F ξ + C
  second : ∀ s, ∃ Q, ContinuousOn Q e.box ∧ ∀ ξ ∈ e.box, Reg e.Φ ξ → sign σ * e.D2 (dir s) ξ ≤ Q ξ
  pde : ∀ ξ, e.Inside ξ → if σ then ∀ s, -ε ≤ e.slack s ξ else ∃ s, e.slack s ξ ≤ ε

def point (σ : Bool) (e : Elt) (ξ : V) : V × ℝ := (e.Φ ξ, sign σ * e.F ξ)

def graph (σ : Bool) (e : Elt) : Graph := e.point σ '' e.box

variable {σ b : Bool} {ε : ℝ} {e : Elt} {ξ z : V} {i : Fin 5}

end Elt
end
end An

end

section -- An.Main


/-! The main theorem, `An.value_bound`: elements that are each `Ok`, and glued along their faces, bound `value`. -/

namespace An
open Filter Topology Problem MeasureTheory Metric Function
noncomputable section

/-- The face normal to axis `i` is degenerate at `ξ`, as at a pyramid's apex. -/
def Elt.Collapsed (e : Elt) (i : Fin 5) (ξ : V) : Prop := ∃ a : V, a ≠ 0 ∧ a i = 0 ∧ fderiv ℝ e.Φ ξ a = 0

/-- Each direction that leaves `e` at the point `ξ` of its face `(i, b)` enters some relabelled element,
with a strictly better value, or with the same value and a kink of the right sign. -/
def Elt.Exit {ι : Type} (σ : Bool) (E : ι → Elt) (tol : V → V → ℝ) (e : Elt) (i : Fin 5) (b : Bool) (ξ : V) : Prop :=
  Reg e.Φ ξ ∧ ∀ z, 0 < sign b * vel e.Φ ξ z i → ∃ k g ξ', (E k).Enters ξ' (act g z) ∧ (E k).Φ ξ' = act g (e.Φ ξ) ∧
    (sign σ * (E k).F ξ' < sign σ * e.F ξ ∨
      (E k).F ξ' = e.F ξ ∧ sign σ * ((E k).D1 (act g z) ξ' - e.D1 z ξ) ≤ tol (e.Φ ξ) z)

variable {ι J : Type} [Fintype J] {σ : Bool} {ε : ℝ} {E : ι → Elt} {l : J → Form} {c m : J → ℝ}

end
end An

end

section -- Geo.Frame


/-! A chart `X` whose coordinates are ratios of affine forms of the gaps, and `f (X ξ + c) = T ξ + c`. -/

namespace An
open Filter Topology Problem Function
noncomputable section

abbrev X6 := Fin 6 → ℝ

def mean : X6 →L[ℝ] ℝ := (6⁻¹ : ℝ) • ∑ j, .proj j

def dpart (i : Fin 5) (T : V → ℝ) (ξ : V) : ℝ := fderiv ℝ T ξ (Pi.single i 1)

structure Frame where
  X : V → X6
  den : Fin 5 → V → ℝ
  N : ℕ → ℕ → Form
  c : ℕ → ℕ → ℝ

namespace Frame
variable (G : Frame)

def Φ (ξ : V) : V := gaps (G.X ξ)

def F (T : V → ℝ) (ξ : V) : ℝ := T ξ - mean (G.X ξ)

def aff (k n : ℕ) (ξ : V) : ℝ := G.N k n (G.Φ ξ) - G.c k n

structure Ok : Prop where
  smooth : ContDiff ℝ 2 G.X
  den : ∀ (k : Fin 5) ξ, G.aff k 1 ξ = -G.den k ξ
  num : ∀ (k : Fin 5) ξ, G.aff k 0 ξ = G.den k ξ * ξ k
  lin : ∀ ξ, G.aff 5 0 ξ = -mean (G.X ξ)

/-- The velocity of `ξ` when the forms have velocities `U`. -/
def fld (U : ℕ → ℕ → ℝ) (ξ : V) : V := fun k => (U k 0 + U k 1 * ξ k) * (G.den k ξ)⁻¹

def Good (ξ : V) : Prop := ∀ k, 0 < G.den k ξ

end Frame
end
end An

end

section -- Geo.Tensor


/-! General lemmas: tensors, polynomials given by coefficients, sorting within groups, multi-affine maps. -/

namespace An
open Finset Function
noncomputable section

/-- Hidden behind a choice, or nanoda tries to list it. -/
def cube (n : ℕ) : Finset (Fin n → ℕ) := (exists_eq (a' := Fintype.piFinset fun _ => range 256)).choose

theorem cube_eq (n : ℕ) : cube n = Fintype.piFinset fun _ => range 256 := exists_eq.choose_spec

theorem mem_cube {n : ℕ} {J : Fin n → ℕ} : J ∈ cube n ↔ ∀ i, J i < 256 := by simp [cube_eq]

def ten {n : ℕ} (c : (Fin n → ℕ) → ℝ) (v : Fin n → ℕ → ℝ) : ℝ := ∑ J ∈ cube n, c J * ∏ i, v i (J i)

def pev (n : ℕ) (c : ℕ → ℝ) (u : ℝ) : ℝ := ∑ k ∈ range n, c k * u ^ k

/-- The polynomial with coefficients `c` has at most `n` terms, and the value `y` at `u`. -/
def Rep (n : ℕ) (c : ℕ → ℝ) (u y : ℝ) : Prop := (∀ k ≥ n, c k = 0) ∧ pev n c u = y

abbrev adj (i : Fin 4) : Equiv.Perm (Fin 5) := Equiv.swap i.castSucc i.succ

def MultiAffine (f : V → ℝ) : Prop := ∀ η k t, f (update η k t) = (1 - t) * f (update η k 0) + t * f (update η k 1)

end
end An

end

section -- Geo.Glue


/-! Blocks cut into a grid of cells, C¹ across the knots and glued face to face. Nothing here depends on the shape of `Φ`. -/

namespace An
open Filter Topology Problem Function
noncomputable section

/-- The pieces `lo ≤ q ≤ hi`, with ends `edge q false < edge q true`. If `inf`, the last one is a half line. -/
structure Axis where
  lo : ℕ
  hi : ℕ
  edge : ℕ → Bool → ℝ
  inf : Prop

namespace Axis
variable (A : Axis)

def Has (q : ℕ) : Prop := A.lo ≤ q ∧ q ≤ A.hi
def last (b : Bool) : ℕ := if b then A.hi else A.lo
def tip (b : Bool) : ℝ := A.edge (A.last b) b
def bdd (q : ℕ) (b : Bool) : Prop := ¬(A.inf ∧ b = true ∧ q = A.hi)
def In (q : ℕ) (x : ℝ) : Prop := ∀ b, A.bdd q b → 0 < sign b * (A.edge q b - x)

structure Ok : Prop where
  le : A.lo ≤ A.hi
  lt : ∀ q, A.Has q → A.edge q false < A.edge q true
  next : ∀ q, A.Has q → A.Has (q + 1) → A.edge (q + 1) false = A.edge q true

def Symm : Prop := ¬A.inf ∧ ∀ q, A.Has q → ∀ b, A.edge (A.lo + A.hi - q) b = 1 - A.edge q (!b)

def flipQ (f : Bool) (q : ℕ) : ℕ := if f then A.lo + A.hi - q else q

variable {A} {q : ℕ} {x : ℝ} {f : Bool}

end Axis

def flipX (f : Bool) (x : ℝ) : ℝ := if f then 1 - x else x

structure Block where
  ax : Fin 5 → Axis
  Φ : (Fin 5 → ℕ) → V → V
  F : (Fin 5 → ℕ) → V → ℝ
  /-- The lower face of this axis is collapsed. -/
  apex : Fin 5 → Prop

namespace Block
variable (B : Block)

def Has (q : Fin 5 → ℕ) : Prop := ∀ i, (B.ax i).Has (q i)

def cell (q : Fin 5 → ℕ) : Elt := ⟨fun i => (B.ax i).bdd (q i), fun i => (B.ax i).edge (q i), B.Φ q, B.F q⟩

def Same (q q' : Fin 5 → ℕ) (ξ : V) : Prop :=
  B.Φ q' ξ = B.Φ q ξ ∧ B.F q' ξ = B.F q ξ ∧ fderiv ℝ (B.Φ q') ξ = fderiv ℝ (B.Φ q) ξ ∧
    fderiv ℝ (B.F q') ξ = fderiv ℝ (B.F q) ξ

structure Ok (σ : Bool) (ε : ℝ) : Prop where
  ax : ∀ i, (B.ax i).Ok
  elt : ∀ q, B.Has q → (B.cell q).Ok σ ε
  reg : ∀ q, B.Has q → ∀ ξ ∈ (B.cell q).box, (∀ i, B.apex i → ξ i ≠ (B.ax i).tip false) → Reg (B.Φ q) ξ
  apex : ∀ q, B.Has q → ∀ i, B.apex i → ∀ ξ, ξ i = (B.ax i).tip false → (B.cell q).Collapsed i ξ
  knot : ∀ q, B.Has q → ∀ i, (B.ax i).Has (q i + 1) → ∀ ξ, ξ i = (B.ax i).edge (q i) true →
    B.Same q (update q i (q i + 1)) ξ

variable {B} {σ b : Bool} {ε : ℝ} {q : Fin 5 → ℕ} {i : Fin 5} {ξ : V}

end Block

/-- The face `(i, b)` of a block. Its axis `j` is the axis `π j` of a reference face, reversed if `fl j`. -/
structure Side where
  B : Block
  i : Fin 5
  b : Bool
  π : Equiv.Perm (Fin 5)
  fl : Fin 5 → Bool
  /-- An outward direction. -/
  z : V

namespace Side
variable (s : Side)

def pt (η : V) : V := update (fun j => flipX (s.fl j) (η (s.π j))) s.i ((s.B.ax s.i).tip s.b)

def piece (p : Fin 5 → ℕ) : Fin 5 → ℕ := update (fun j => (s.B.ax j).flipQ (s.fl j) (p (s.π j))) s.i ((s.B.ax s.i).last s.b)

def slope (p : Fin 5 → ℕ) (η : V) : ℝ := (s.B.cell (s.piece p)).D1 s.z (s.pt η)

/-- The reference face has axes `ax`, of which `ν` is a dummy. -/
structure Ok (ax : Fin 5 → Axis) (ν : Fin 5) : Prop where
  normal : s.π s.i = ν
  same : ∀ j ≠ s.i, ax (s.π j) = s.B.ax j
  symm : ∀ j, s.fl j → (s.B.ax j).Symm
  apex : s.B.apex s.i → s.b = true
  out : ∀ q, s.B.Has q → q s.i = (s.B.ax s.i).last s.b → ∀ ξ, (s.B.cell q).OnFace s.i s.b ξ →
    0 < sign s.b * vel (s.B.Φ q) ξ s.z s.i

def Glued (σ : Bool) (s t : Side) : Prop :=
  ∃ ax ν g, s.Ok ax ν ∧ t.Ok ax ν ∧ act g s.z = -t.z ∧ ∀ p, (∀ j ≠ ν, (ax j).Has (p j)) → ∀ η,
    t.B.Φ (t.piece p) (t.pt η) = act g (s.B.Φ (s.piece p) (s.pt η)) ∧
    t.B.F (t.piece p) (t.pt η) = s.B.F (s.piece p) (s.pt η) ∧
    ((∀ j ≠ ν, (ax j).In (p j) (η j)) → 0 ≤ sign σ * (s.slope p η + t.slope p η))

variable {s} {ax : Fin 5 → Axis} {ν j : Fin 5} {p : Fin 5 → ℕ} {η : V}

def unpt (s : Side) (ξ : V) : V := fun k => flipX (s.fl (s.π.symm k)) (ξ (s.π.symm k))

end Side

end
end An

end

section -- Pos.Spec


/-! What the positivity checker proves about one patch (a block or a face): `P.Valid → P.Positive`. -/

namespace Pos
open Finset
noncomputable section

/-- A segment, and a coordinate in it. -/
abbrev Pt := ℕ × ℝ

structure Family where
  nSeg : ℕ
  nOp : ℕ
  nMode : ℕ
  /-- Segment ↦ number of monomials. -/
  nPow : ℕ → ℕ
  /-- Segment, op, mode, power ↦ coefficient. -/
  g : ℕ → ℕ → ℕ → ℕ → ℝ

def Family.G (A : Family) (o j : ℕ) (x : Pt) : ℝ := ∑ k ∈ range (A.nPow x.1), A.g x.1 o j k * x.2 ^ k

def Family.Dom (A : Family) (x : Pt) : Prop := x.1 < A.nSeg ∧ x.2 ∈ Set.Icc (-1) 1

structure Patch where
  ax : Fin 5 → Family
  grp : Fin 5 → ℕ
  C : (Fin 5 → ℕ) → ℝ
  nE : ℕ
  idx : ℕ → Fin 5 → ℕ
  nT : ℕ
  op : ℕ → Fin 5 → ℕ
  nOut : ℕ
  /-- Output, term ↦ factor. -/
  K : ℕ → ℕ → ℝ
  nGoal : ℕ
  /-- The outputs that will do for a goal. -/
  ok : ℕ → ℕ → Prop
  /-- The goal is only needed where axis `i + 1` is below axis `i`. -/
  tie : ℕ → ℕ → Prop

namespace Patch
variable (P : Patch)

def modes : Finset (Fin 5 → ℕ) := Fintype.piFinset fun i => range (P.ax i).nMode

def claim (v : ℕ) (x : Fin 5 → Pt) : ℝ :=
  ∑ t ∈ range P.nT, P.K v t * ∑ J ∈ P.modes, P.C J * ∏ i, (P.ax i).G (P.op t i) (J i) (x i)

structure Valid : Prop where
  symm : ∀ π : Equiv.Perm (Fin 5), P.grp ∘ π = P.grp → ∀ J ∈ P.modes, P.C (J ∘ π) = P.C J
  supp : ∀ J ∈ P.modes, (∀ i j, i ≤ j → P.grp i = P.grp j → J i ≤ J j) → P.C J ≠ 0 → ∃ e < P.nE, J = P.idx e

def Sorted (g : ℕ) (x : Fin 5 → Pt) : Prop := ∀ i : Fin 4, P.tie g i → toLex (x i.succ) ≤ toLex (x i.castSucc)

def Positive : Prop := ∀ g < P.nGoal, ∀ x, (∀ i, (P.ax i).Dom (x i)) → P.Sorted g x → ∃ v < P.nOut, P.ok g v ∧ 0 < P.claim v x

end Patch
end
end Pos

end

section -- Geo.Kind





/-! The 1-D bases, and what the table `sp_g` means. Piece `2a` of family `a` is `[0, 1]`, and piece `2a + 1` is the rest of a half line. -/

namespace An
open Finset Function Numerics Problem
noncomputable section

/-- `1 + s` where it matters, but positive everywhere. -/
def soft (s : ℝ) : ℝ := 1 + s * Real.smoothTransition (2 + 2 * s)

def mob (a : ℕ) (x : ℝ) : ℝ := (1 + ge_bend a) * x / soft (ge_bend a * x)

def loc (q : ℕ) (x : ℝ) : ℝ := if q % 2 = 0 then 2 * mob (q / 2) x - 1 else 1

/-- The `d`-th derivative of mode `j` on piece `q`. -/
def bas (q d : ℕ) (x : ℝ) (j : ℕ) : ℝ := deriv^[d] (fun x => pev (ge_len (q / 2)) (ge_mono (q / 2) j) (loc q x)) x

def edgeOf (q : ℕ) (b : Bool) : ℝ := (q % 2 + b.toNat : ℕ)

def axisOf (a : ℕ) : Axis := ⟨2 * a, 2 * a + if ge_inf a = 1 then 1 else 0, edgeOf, ge_inf a = 1⟩

/-- `bas` on `[0, 1]`, as a function of `u`. -/
def basU (a d : ℕ) (u : ℝ) (j : ℕ) : ℝ := ge_lin a 3 u ^ (d + min d 1) * (pev (ge_len a) (ge_der a j d) (2 * u - 1) / (1 + ge_bend a) ^ d)

/-- As `bas`, but on the dummy axis the `d`-th "derivative" selects slot `d`. -/
def fbas (a q d : ℕ) (x : ℝ) (j : ℕ) : ℝ := if a = 0 then if j = d then 1 else 0 else bas q d x j

def mulAt (a : ℕ) (x : ℝ) (c : ℕ → ℕ) : ℝ := x ^ c 0 * ((ge_lin a 1 x)⁻¹ ^ c 1 * (ge_lin a 2 x)⁻¹ ^ c 2)

def weightAt (a : ℕ) (x : ℝ) : ℝ := ge_gain a * ge_lin a 1 x ^ ge_boost a * ge_lin a 2 x ^ 2

def famAt (a : ℕ) : Pos.Family := ⟨sp_nSeg a, sp_nOp a, sp_nMode a, sp_nPow a, sp_g a⟩

def ptAt (q : ℕ) (x : ℝ) : Pos.Pt := (0, loc q x)

/-- `x` is in the closed piece `q` of family `a`. -/
structure InPiece (a q : ℕ) (x : ℝ) : Prop where
  H : Checks
  ha : a < sp_nFam
  hq : (axisOf a).Has q
  hx : ∀ b, (axisOf a).bdd q b → 0 ≤ sign b * (edgeOf q b - x)

end
end An

end

section -- Geo.Key


/-! The coefficient tensors: symmetry and support. -/

namespace An
open Finset Function Numerics
noncomputable section

abbrev Idx := Fin 5 → ℕ

def keyF (x : Idx) : ℕ := ge_key5 (x 0) (x 1) (x 2) (x 3) (x 4)

def Found (p x : ℕ) : Prop := ∃ e < ge_count p, ge_key p e = x

def Mirror (p : ℕ) (π : Equiv.Perm (Fin 5)) : Prop := ∀ i, sp_grp p (π i) = sp_grp p i

def Asc (p : ℕ) (J : Idx) : Prop := ∀ i j : Fin 5, i ≤ j → sp_grp p i = sp_grp p j → J i ≤ J j

def keyOfF (p : ℕ) (J : Idx) : ℕ := keyF fun i => 256 * sp_grp p i + J i

def coefF (b : ℕ) (J : Idx) : ℝ := ge_stored b (keyOfF b J)

def turnSign (p h t j : ℕ) : ℝ := ge_alt (if ge_rev p h t = 1 then ge_odd j else 0)

def pullF (p h : ℕ) (J : Idx) : ℝ := (∏ k : Fin 5, turnSign p h (sp_grp p k) (J k)) *
  ge_stored (ge_block p h) (keyF fun k => 256 * ge_tag p h (sp_grp p k) + ge_turn p h (sp_grp p k) (J k))

def sliceF (p h n : ℕ) (J : Idx) : ℝ := ge_slice p h n (J 1) (J 2) (J 3) (J 4)

def endAt (p h d j : ℕ) : ℝ := ge_weight (sp_famOf (ge_block p h) (ge_axis p h)) (ge_side p h) d j

def CF (p : ℕ) (J : Idx) : ℝ := sp_C p (J 0) (J 1) (J 2) (J 3) (J 4)

def patchAt (p : ℕ) : Pos.Patch := ⟨fun i => famAt (sp_famOf p i), fun i => sp_grp p i, CF p, sp_nE p,
  fun e i => sp_idx p e i, sp_nT p, fun t i => sp_op p t i, sp_nOut p, sp_K p, sp_nGoal p, (sp_ok p · · = 1), (sp_tie p · · = 1)⟩

variable {p d : ℕ} {J : Idx} {π : Equiv.Perm (Fin 5)}

end
end An

end

section -- Geo.Form


/-! From the positivity of the claims to the signs of the slacks and kinks, both written as a `form`. -/

namespace An
open Finset Function Numerics Problem
noncomputable section

def isUpper : Bool := ge_upper = 1

def jetAt (p : ℕ) (q α : Idx) (ξ : V) : ℝ := ten (CF p) fun i => fbas (sp_famOf p i) (q i) (α i) (ξ i)

def termAt (p : ℕ) (q : Idx) (ξ : V) (c : ℕ → ℕ → ℕ) : ℝ := (∏ i : Fin 5, mulAt (sp_famOf p i) (ξ i) (c i)) * jetAt p q (c · 3) ξ

def form (p : ℕ) (q : Idx) (ξ : V) (v : ℕ) : ℝ := ∑ r ∈ range (ge_nRaw p), ge_rawNum p v r / ge_rawDen p r * termAt p q ξ (ge_raw p r)

def denAt (p k d : ℕ) (ξ : V) : ℝ := ∏ j : Fin 5, ge_fac (sp_famOf p j) (ge_sc p k d j) (ξ j)

def InCell (p : ℕ) (q : Idx) (ξ : V) : Prop := ∀ i : Fin 5, InPiece (sp_famOf p i) (q i) (ξ i)

def OffPole (p : ℕ) (ξ : V) : Prop := ∀ i : Fin 5, ge_pole (sp_famOf p i) = 1 → ξ i ≠ 0

variable {p v : ℕ} {q : Idx} {ξ : V}

end
end An

end

section -- Geo.Block


/-! Every block is `Ok`. -/

namespace An
open Finset Function Numerics Problem
noncomputable section

def tjet {n : ℕ} (c : (Fin n → ℕ) → ℝ) (q α : Fin n → ℕ) (ξ : Fin n → ℝ) : ℝ := ten c fun i => bas (q i) (α i) (ξ i)

def axesOf (p : ℕ) (i : Fin 5) : Axis := axisOf (sp_famOf p i)

def XOf (b : ℕ) (ξ : V) : X6 := fun c => (∑ m ∈ range 32, ge_X b m c * ∏ j, ξ j ^ ge_bit m j) / ge_dD

@[simps -fullyApplied X den c] def frameOf (b : ℕ) : Frame :=
  ⟨XOf b, fun k => denAt b k 1, fun k n => (ge_dN b k)⁻¹ • ∑ i : Fin 5, ge_N b k n i • .proj i, fun k n => ge_N b k n 5 / ge_dN b k⟩

def blockOf (b : ℕ) : Block :=
  ⟨axesOf b, fun _ => (frameOf b).Φ, fun q => (frameOf b).F (tjet (coefF b) q 0), fun i => ge_pole (sp_famOf b i) = 1⟩

def bitsOf (v : ℕ) : Ctl := fun c => ge_bit v c = 1

variable {b v : ℕ} {q : Idx} {ξ : V}

end
end An

end

section -- Geo.Face


/-! The two sides of a face are `Glued`. -/

namespace An
open Finset Function Numerics Problem
noncomputable section

@[simps -fullyApplied] def sideOf (p h : ℕ) (i : Fin 5) (π : Equiv.Perm (Fin 5)) : Side :=
  ⟨blockOf (ge_block p h), i, ge_side p h = 1, π, fun j => ge_rev p h (sp_grp p (π j)) = 1, gaps fun c => ge_z p h i c⟩

def revSign (p h : ℕ) (k : Fin 5) : ℝ := if ge_rev p h (sp_grp p k) = 1 then -1 else 1

def rateAt (p h : ℕ) (η : V) (k : Fin 5) (x : ℝ) : ℝ := (ge_cf p h k 0 + ge_cf p h k 1 * x) / ge_dN p k / denAt p k (h + 1) η

def kinkPart (p h : ℕ) (q : Idx) (η : V) (k : Fin 5) : ℝ :=
  rateAt p h η k (if k = 0 then 0 else η k) * jetAt p q (Pi.single k (if k = 0 then h + 1 else 1)) η

structure IsSide (p : ℕ) (h : Bool) (i : Fin 5) (π : Equiv.Perm (Fin 5)) : Prop where
  H : Checks
  hp : p < sp_nPatch
  hf : ge_nBlock ≤ p
  hi : sp_grp (ge_block p h.toNat) i = ge_tag p h.toNat 0
  hπ : ∀ j : Fin 5, ge_perm p h.toNat i j = π j

variable {p : ℕ} {h : Bool} {i : Fin 5} {π : Equiv.Perm (Fin 5)} {q : Idx} {η : V}

end
end An

end

section -- Pos3.Input



/-! The macro `input`. -/

namespace Po
open Finset Function Numerics
open An (Idx Checks CF cube mem_cube keyOfF pullF sliceF)
noncomputable section

def Pushes (p : ℕ) (Q : ℕ → ℕ → ℕ → Prop) : Prop := ge_nBlock ≤ p → ∀ (h : Bool) {e}, e < ge_count (ge_block p h.toNat) → ∀ i : Fin 5,
  let x := ge_key (ge_block p h.toNat) e
  ge_digit x i / 256 = ge_tag p h.toNat 0 → ∀ {d}, d < 2 → An.endAt p h.toNat d (ge_digit x i % 256) ≠ 0 → Q (ge_find p (ge_push p h.toNat x i)) h.toNat (ge_digit x i % 256)

def unpack (x : ℕ) : Idx := fun i => digit x i

structure Coefs (p N : ℕ) (K F expo : ℕ → ℕ) : Prop where
  few : ∀ a : Fin 5, sp_nMode (sp_famOf p a) ≤ 256
  near : ∀ q < N, (∀ a < 5, digit (K q) a < sp_nMode (sp_famOf p a)) ∧ expo q < 256 ∧ |ub (F q)| ≤ 2 ^ 54 ∧ Near (CF p (unpack (K q)) * (2 ^ 200 / 2 ^ expo q)) (ub (F q)) 2
  all : ∀ J ∈ cube 5, CF p J ≠ 0 → ∃ q < N, unpack (K q) = J

def Loaded (p : ℕ) (Q : Prop) : Prop := (Pushes p fun e _ _ => e < ge_count p) ∧
  (Checks → (ge_nBlock ≤ p → ∀ {e}, e < ge_count p → ge_trace p 1 (ge_key p e) = ge_trace p 0 (ge_key p e)) ∧ Q)

end
end Po
end

section -- Pos3.Begin



/-! The macro `begin`, and the coefficients that are skipped. -/

namespace Po
open Finset Numerics
open An (CF patchAt)
noncomputable section

def part (x : ℕ → ℝ) (node : ℕ) (J : An.Idx) : ℝ :=
  CF (patchOf node) J * ∑ t ∈ range (sp_nT (patchOf node)), factor node t * ∏ a : Fin 5, opOf (sp_famOf (patchOf node) a) (sp_op (patchOf node) t a) (J a) (x a)

def Fails (x : ℕ → ℝ) (node : ℕ) : Prop := ∑ J ∈ (patchAt (patchOf node)).modes, part x node J ≤ 0

variable [H : Base]

end
end Po
end

section -- Pos3.Trie



/-! The macro `trie`. We suppose that the claim is at most 0 at `x`, and follow that through the program. -/

namespace Po
open Finset Numerics
noncomputable section

section
variable (x : ℕ → ℝ) (node : ℕ) (trie : ℕ → ℕ) (d y : ℕ)

def kidAt : ℕ := (trie (2 * y + 1))¦first

def code : ℕ := (trie (2 * y))¦code

def parent : ℕ := (trie (2 * y))¦parent

def lev : ℕ → ℕ
  | 0 => 0
  | d + 1 => if d = 0 then 1 else kidAt trie (lev d)

def Tier : Prop := lev trie d ≤ y ∧ y < lev trie (d + 1)

structure Trie : Prop where
  root : code trie 0 = 0
  next : ∀ d, kidAt trie (lev trie d) = lev trie (d + 1)
  up : ∀ {d}, d < 5 → lev trie d < lev trie (d + 1)
  small : lev trie 6 - lev trie 5 < 1048576
  kids : ∀ {d y}, d < 5 → Tier trie d y → kidAt trie y < kidAt trie (y + 1) ∧ (if d = 4 then 4 else 1) * (kidAt trie (y + 1) - kidAt trie y) ≤ NP ∧
    ∀ i < kidAt trie (y + 1) - kidAt trie y, code trie (kidAt trie y + i) = code trie y + i * (if d = 4 then 4 else 1) * 128 ^ axis node 1 (4 - d) ∧ parent trie (kidAt trie y + i) = y

def β : ℝ := basis x node (code trie (lev trie d + y))

def chunkAt : ℕ := kidAt trie (lev trie 4 + y) - lev trie 5

def total (F : ℝ → ℝ → ℝ) (w : ℕ → ℝ) (u : ℝ) (P : ℕ) (O X : ℕ → ℕ) : ℝ := ∑ g ∈ range P, ∑ i ∈ range (4 * (O (g + 1) - O g)), F (w g * Tch u i) (val (X (4 * O g + i)))

def Laid (G : ℕ) (X : ℕ → ℕ) : Prop := Trie node trie ∧ total lift (β x node trie 4) (U x node 0) (lev trie 5 - lev trie 4) (chunkAt trie) X < G

def Bad (G P place : ℕ) (O keyOf Y : ℕ → ℕ) (word : ℕ → ℕ → ℕ) : Prop :=
  ∑ f ∈ range P, ∑ k ∈ range (O (f + 1) - O f), lift (basis x node (keyOf f + k * place)) (val (word f (Y (O f + k)))) < G

end

structure Tiled (n P : ℕ) (O : ℕ → ℕ) : Prop where
  ends : 0 < P ∧ O 0 = 0 ∧ 0 < O 1 ∧ O P = n
  step : ∀ g < P, O g ≤ O (g + 1) ∧ 4 * (O (g + 1) - O g) ≤ NP

end
end Po
end

section -- Pos3.Scheme



/-! The macro `schemes`. -/

namespace Po
open Finset Numerics
noncomputable section

def row (v j : ℕ) : ℕ := (base v + j) * (NP + 64)

def coeff (v j k : ℕ) : ℝ := full (W (row v (j + 2) + 64 + k))

def err (v k : ℕ) : ℝ := 8 / W (base v * (NP + 64) + 64 + k)

variable {v m n z h i j k : ℕ} {u w y : ℝ} {f g : ℕ → ℝ}

def Mix (m : ℕ) (g : ℕ → ℝ) : Prop := (∀ j, 0 ≤ g j) ∧ ∑ j ∈ range m, g j = 1

variable [H : Base]

end
end Po
end

section -- Pos3.Dot


/-! The macros `masses`, `fiber` and `dot`. -/

namespace Po
open Finset Numerics
noncomputable section

scoped notation "LOW" => 4294967296

scoped macro "whole" : tactic => `(tactic| (norm_cast <;> (try simp only [Int.subNatNat_eq_coe, Int.negSucc_eq]) <;> omega))

structure Fiber (x : ℕ → ℕ) (o c y : ℕ) : Prop where
  fields : y¦chunks = c ∧ y¦chunk = o
  offset : y¦offset + (∑ i ∈ range (4 * c), x i % LOW) / 2 = 272730423296
  narrow : y¦wide = 0 → ∀ i < 4 * c, x i / LOW = 67108864

def slack (x w : ℕ) : ℝ := if x / LOW = 67108864 then |val x| * |fine w| / 8 else 2

def heft (n : ℕ) (x : ℕ → ℕ) : ℝ := ∑ i ∈ range n, |val (x i)|

def Dot (n : ℕ) (x w : ℕ → ℕ) (d : ℕ) : Prop := Near (val d) (∑ i ∈ range n, val (x i) * full (w i) / 8) (∑ i ∈ range n, slack (x i) (w i) + 1)

def Sliced (v n y : ℕ) (x k : ℕ → ℕ) (dot credit : ℕ → ℕ → ℕ) : Prop := ∀ j < cols v,
  Near (val (dot (row v (j + 2)) y)) (∑ i ∈ range n, val (x i) * coeff v j (k i) / 8) (∑ i ∈ range n, |val (x i)| * (1 - err v (k i)) / 8 + 1025 - credit (row v 1) y)

section
variable {x w t four k : ℕ → ℕ} {o c y d b n m v : ℕ}

/-- `d` is `a`, plus `w i - K` for each wide number. -/
def Mended (c d a K : ℕ) (x w : ℕ → ℕ) : Prop := (d : ℝ) = max 0 (a + ∑ i ∈ range (4 * c), if x i / LOW = 67108864 then 0 else (w i - K : ℝ))

end

def Slices (X : ℕ → ℕ) (fiber dot credit : ℕ → ℕ → ℕ) : Prop := fiber 0 0 = 18302628885633695744 ∧ ∀ {v o c}, v < nScheme → o < 1048576 → 4 * c ≤ NP →
  heft (4 * c) (fun i => X (4 * o + i)) ≤ 2 ^ 57 → Sliced v (4 * c) (fiber o c) (fun i => X (4 * o + i)) (fun i => i) dot credit

def Halves (X : ℕ → ℕ) (fiber dot credit : ℕ → ℕ → ℕ) : Prop := ∀ {v o c}, v < nScheme → o < 2 → 8 * c ≤ NP →
  heft (4 * c) (fun i => X (o + 2 * i)) ≤ 2 ^ 57 → Sliced v (4 * c) (fiber o c) (fun i => X (o + 2 * i)) (o + 2 * ·) dot credit

end
end Po
end

section -- Pos3.Sweep



/-! The macros `leaf`, `test`, `attempt` and `again`. -/

namespace Po
open Finset Numerics
noncomputable section

def Lefts (u : ℕ → ℝ) (l lefts : ℕ) : Prop := lefts < P2 (16 * l) ∧ ∀ i < 4, lefts / P2 (16 * i) % 65536 ≤ spot 32768 (u i)

structure At (x : ℕ → ℝ) (node : ℕ) (trie : ℕ → ℕ) (l d lefts n P : ℕ) (O : ℕ → ℕ) : Prop extends In x node, Tiled n P O where
  T : Trie node trie
  depth : l + d = 3 ∧ lev trie (d + 1) + P ≤ lev trie (d + 1 + 1)
  left : Lefts (U x node) l lefts

def Good (x : ℕ → ℝ) (node : ℕ) (trie : ℕ → ℕ) (l d lefts n P : ℕ) (O X : ℕ → ℕ) (e : ℕ) : Prop :=
  At x node trie l d lefts n P O → e + heft (4 * n) X ≤ total lift (β x node trie (d + 1)) (U x node l) P O X

def Line (u : ℝ) (n : ℕ) (X : ℕ → ℕ) (e : ℕ) : Prop := 0 < n ∧ 8 * n ≤ NP → |u| ≤ 1 → e + heft (8 * n) X ≤ ∑ f ∈ range (8 * n), lift (Tch u f) (val (X f))

def Spot (u : ℝ) (mass : ℕ) (Q : Prop) (c : ℕ) : Prop := spot 32768 u = c → mass < 144115188075855872 → Q

def Slice (Next : ℕ → (ℕ → ℕ) → Prop) (v r2 : ℕ) (dot : ℕ → ℕ → ℕ) (D : ℕ → ℕ) (j : ℕ) : Prop :=
  ∃ r X, r = r2 + j * (NP + 64) ∧ (∀ f, X f = dot r (D f)) ∧ Next (brk v (j - degree v)) X

def Cover (small tiled v : ℕ) (done : ℕ → ℕ → ℕ) (Q R : ℕ → Prop) : Prop :=
  small = 1 → tiled = 1 → v < nScheme → ∀ i j c, brk v i ≤ c → c < brk v (done i j - degree v) → (∀ k, i ≤ k → k < j → Q k) → R c

/-- The fibers `D` are empty or different groups, and `Next` bounds their sum. -/
def Layout (Next : ℕ → (ℕ → ℕ) → Prop) (β : ℕ → ℝ) (u : ℝ) (P words e : ℕ) (group D : ℕ → ℕ) : Prop := ∃ (w : ℕ → ℝ) (κ : ℕ → ℕ),
  (∀ f < words, |w f| ≤ 1 ∧ ∃ g, D f = group g ∧ (g < P → w f = β g ∧ κ g = f)) ∧ ∀ b ≤ spot 32768 u, ∀ X, Next b X → e + heft words X ≤ ∑ f ∈ range words, lift (w f) (val (X f))

/-- The counter `% m` only passes numbers with `Q`. -/
def Step (m : ℕ) (Q : ℕ → Prop) (s t : ℕ) : Prop := ∀ k, s % m ≤ k → k < t % m → Q k

def Iter (f g : ℕ → ℕ) : Prop := ∀ m Q, (∀ t, Step m Q t (f t)) → ∀ t, Step m Q t (g t)

variable [H : Base]

end
end Po
end

section -- Pos3.Main





/-! The checker is sound. -/

namespace Po
open Finset Numerics

set_option hygiene false in
scoped macro "to_attempt " start:term : tactic => `(tactic| (
  have ret_ := sweep_
  reading (just longdot_ dot_ longcredit_ credit_; have body := attempt_; have I := Iter.refl attempt)
  repeat reading have I := I.again attempt_
  reading just s_
  refine sweep_spec s_ ret_ I $start fun s => ?_
  have ret_ := body s))

set_option hygiene false in
scoped macro "to_vertex " cover:term : tactic => `(tactic| (
  reading (just credits_ loss_ l0_ l1_ e0_ e_ M_ r2_; have body := vertex_; have I := Iter.refl vertex)
  repeat reading have I := I.again vertex_
  reading just t_ done_
  refine finish_spec t_ ret_ $cover done_ I fun t => ?_
  have ret_ := body t))

end Po
end

/-! Only for speed: the tactics below forget the simp lemmas and the algebraic instances that they don't need. -/
section -- Pos3.Word


/-! Words and approximations. -/

namespace Po
open Finset Numerics
noncomputable section

theorem bit_iff {c : Prop} {_ : Decidable c} : (if c then 1 else 0) = 1 ↔ c := by simp

#pace "Po.bit_iff"
theorem bit {c : Prop} {_ : Decidable c} (h : (if c then 1 else 0) = 1) : c := bit_iff.1 h

#pace "Po.bit_iff Po.bit"
theorem via {x y : ℕ} (e : x = y) (h : x = 1) : y = 1 := e ▸ h

#pace "Po.bit_iff Po.bit Po.via"
theorem prod_one {n : ℕ} {f : ℕ → ℕ} : ∏ i ∈ range n, f i = 1 ↔ ∀ i < n, f i = 1 := by simp

#pace "Po.bit_iff Po.bit Po.via Po.prod_one"
theorem sum_eq {M} [AddCommMonoid M] {n : ℕ} {f g : ℕ → M} (h : ∀ i < n, f i = g i) : ∑ i ∈ range n, f i = ∑ i ∈ range n, g i :=
  sum_congr rfl fun i m => h i (mem_range.1 m)

#pace "Po.bit_iff Po.bit Po.via Po.prod_one Po.sum_eq"
theorem sum_le {n : ℕ} {f g : ℕ → ℝ} (h : ∀ i < n, f i ≤ g i) : ∑ i ∈ range n, f i ≤ ∑ i ∈ range n, g i :=
  sum_le_sum fun i m => h i (mem_range.1 m)

#pace "Po.bit_iff Po.bit Po.via Po.prod_one Po.sum_eq Po.sum_le"
theorem le_sum {n i : ℕ} (h : i < n) (f : ℕ → ℕ) : f i ≤ ∑ i ∈ range n, f i := single_le_sum (by simp) (mem_range.2 h)

#pace "Po.bit_iff Po.bit Po.via Po.prod_one Po.sum_eq Po.sum_le Po.le_sum"
theorem sum_cut {n m : ℕ} {f : ℕ → ℝ} (h : n ≤ m) (hf : ∀ i, n ≤ i → f i = 0) : ∑ i ∈ range m, f i = ∑ i ∈ range n, f i :=
  eventually_constant_sum hf h

namespace Near
variable {a b c d e e' : ℝ} (h : Near a b e)

#pace "Po.bit_iff Po.bit Po.via Po.prod_one Po.sum_eq Po.sum_le Po.le_sum Po.sum_cut"
theorem sum {n : ℕ} {a b e : ℕ → ℝ} (h : ∀ i < n, Near (a i) (b i) (e i)) : Near (∑ i ∈ range n, a i) (∑ i ∈ range n, b i) (∑ i ∈ range n, e i) := by
  rw [Near, ← sum_sub_distrib]
  exact (abs_sum_le_sum_abs _ _).trans (sum_le h)

#pace "Po.bit_iff Po.bit Po.via Po.prod_one Po.sum_eq Po.sum_le Po.le_sum Po.sum_cut Po.Near.sum"
theorem of (h : a - e ≤ b) (h' : b ≤ a + e) : Near a b e := abs_le.2 ⟨by linarith, by linarith⟩

include h

#pace "Po.bit_iff Po.bit Po.via Po.prod_one Po.sum_eq Po.sum_le Po.le_sum Po.sum_cut Po.Near.sum Po.Near.of"
theorem le : a - e ≤ b := by linarith [(abs_le.1 h).2]

#pace "Po.bit_iff Po.bit Po.via Po.prod_one Po.sum_eq Po.sum_le Po.le_sum Po.sum_cut Po.Near.sum Po.Near.of Po.Near.le"
theorem symm : Near b a e := (abs_sub_comm _ _).trans_le h

#pace "Po.bit_iff Po.bit Po.via Po.prod_one Po.sum_eq Po.sum_le Po.le_sum Po.sum_cut Po.Near.sum Po.Near.of Po.Near.le Po.Near.symm"
theorem trans (h' : Near b c e') : Near a c (e + e') := (abs_sub_le a b c).trans (add_le_add h h')

#pace "Po.bit Po.via Po.prod_one Po.sum_eq Po.sum_le Po.le_sum Po.sum_cut Po.Near.sum Po.Near.of Po.Near.le Po.Near.symm Po.Near.trans"
theorem cast (h1 : c - d = a - b) (h2 : e ≤ e') : Near c d e' := le_trans (h1 ▸ h) h2

#pace "Po.via Po.prod_one Po.sum_eq Po.sum_le Po.le_sum Po.sum_cut Po.Near.sum Po.Near.of Po.Near.le Po.Near.symm Po.Near.trans Po.Near.cast"
theorem mul (hc : |c| ≤ d) : Near (c * a) (c * b) (d * e) := by
  rw [Near, ← mul_sub, abs_mul]
  --> ⊢ |c| * |a - b| ≤ d * e
  exact mul_le_mul hc h (abs_nonneg _) ((abs_nonneg _).trans hc)

#pace "Po.prod_one Po.sum_eq Po.sum_le Po.le_sum Po.sum_cut Po.Near.sum Po.Near.of Po.Near.le Po.Near.symm Po.Near.trans Po.Near.cast Po.Near.mul"
theorem scale (hc : 0 ≤ c) : Near (c * a) (c * b) (c * e) := h.mul (abs_of_nonneg hc).le

#pace "Po.sum_eq Po.sum_le Po.le_sum Po.sum_cut Po.Near.sum Po.Near.of Po.Near.le Po.Near.symm Po.Near.trans Po.Near.cast Po.Near.mul Po.Near.scale"
theorem shrink (hc : |c| ≤ 1) : Near (c * a) (c * b) e := one_mul e ▸ h.mul hc

#pace "Po.sum_le Po.le_sum Po.sum_cut Po.Near.sum Po.Near.of Po.Near.le Po.Near.symm Po.Near.trans Po.Near.cast Po.Near.mul Po.Near.scale Po.Near.shrink"
theorem add (h' : Near c d e') : Near (a + c) (b + d) (e + e') := cast ((abs_sub (a - b) (d - c)).trans (add_le_add h h'.symm)) (by ring) le_rfl

end Near

#pace "Po.le_sum Po.sum_cut Po.Near.sum Po.Near.of Po.Near.le Po.Near.symm Po.Near.trans Po.Near.cast Po.Near.mul Po.Near.scale Po.Near.shrink Po.Near.add"
theorem sv_eq (x : ℕ) : sv x = (-1) ^ x * x := by simp [sv, neg_one_pow_eq_ite, Nat.even_iff]

#pace "Po.sum_cut Po.Near.sum Po.Near.of Po.Near.le Po.Near.symm Po.Near.trans Po.Near.cast Po.Near.mul Po.Near.scale Po.Near.shrink Po.Near.add Po.sv_eq"
theorem sign_congr {a b : ℕ} (h : a % 2 = b % 2) : (-1 : ℝ) ^ a = (-1) ^ b := by rw [neg_one_pow_eq_pow_mod_two, h, ← neg_one_pow_eq_pow_mod_two]

#pace "Po.Near.sum Po.Near.of Po.Near.le Po.Near.symm Po.Near.trans Po.Near.cast Po.Near.mul Po.Near.scale Po.Near.shrink Po.Near.add Po.sv_eq Po.sign_congr"
theorem div_bounds (a b : ℕ) : (a / b : ℕ) ≤ (a / b : ℝ) ∧ (a / b : ℝ) < (a / b : ℕ) + 1 :=
  ⟨Nat.cast_div_le, Nat.floor_div_eq_div (K := ℝ) a b ▸ Nat.lt_floor_add_one _⟩

#pace "Po.Near.of Po.Near.le Po.Near.symm Po.Near.trans Po.Near.cast Po.Near.mul Po.Near.scale Po.Near.shrink Po.Near.add Po.sv_eq Po.sign_congr Po.div_bounds"
theorem sub_le_cast (a b : ℕ) : (a - b : ℝ) ≤ (a - b : ℕ) := sub_le_iff_le_add.2 (mod_cast le_tsub_add)

#pace "Po.Near.le Po.Near.symm Po.Near.trans Po.Near.cast Po.Near.mul Po.Near.scale Po.Near.shrink Po.Near.add Po.sv_eq Po.sign_congr Po.div_bounds Po.sub_le_cast"
theorem cast_dist (a b : ℕ) : (max a b - min a b : ℕ) = |(a - b : ℝ)| := by simp [← max_sub_min_eq_abs']

#pace "Po.Near.symm Po.Near.trans Po.Near.cast Po.Near.mul Po.Near.scale Po.Near.shrink Po.Near.add Po.sv_eq Po.sign_congr Po.div_bounds Po.sub_le_cast Po.cast_dist"
theorem shift_le (x u d : ℕ) : 2 ^ d * shift x u d ≤ 2 ^ u * x := by
  simp only [shift, P2]
  --> ⊢ (2 ^ d * if u ≤ d then x / 2 ^ (d - u) else x * 2 ^ (u - d)) ≤ 2 ^ u * x
  split
  --> h✝ : u ≤ d  ⊢ 2 ^ d * (x / 2 ^ (d - u)) ≤ 2 ^ u * x
  · grw [← Nat.pow_sub_mul_pow 2 ‹u ≤ d›, mul_right_comm, Nat.mul_div_le, mul_comm]
  --> h✝ : ¬u ≤ d  ⊢ 2 ^ d * (x * 2 ^ (u - d)) ≤ 2 ^ u * x
  · rw [← Nat.pow_sub_mul_pow 2 (by omega : d ≤ u)]
    --> ⊢ 2 ^ d * (x * 2 ^ (u - d)) ≤ 2 ^ (u - d) * 2 ^ d * x
    linarith

#pace "Po.Near.trans Po.Near.cast Po.Near.mul Po.Near.scale Po.Near.shrink Po.Near.add Po.sv_eq Po.sign_congr Po.div_bounds Po.sub_le_cast Po.cast_dist Po.shift_le"
theorem limbs (x w a b c : ℕ) : x * w = a * (b * (x / a * (w / b)) + x / a * (w % b)) + c * (x % a * (w / c)) + x % a * (w % c) := by
  linear_combination w * (x.div_add_mod a).symm + a * (x / a) * (w.div_add_mod b).symm + x % a * (w.div_add_mod c).symm

#pace "Po.Near.cast Po.Near.mul Po.Near.scale Po.Near.shrink Po.Near.add Po.sv_eq Po.sign_congr Po.div_bounds Po.sub_le_cast Po.cast_dist Po.shift_le Po.limbs"
theorem HI_bounds (x w : ℕ) : (HI x w : ℝ) ≤ x * w / 2 ^ 62 ∧ (x * w / 2 ^ 62 : ℝ) ≤ HI x w + 2 := by
  rw [le_div_iff₀' (by positivity), div_le_iff₀' (by positivity)]
  --> ⊢ 2 ^ 62 * ↑(HI x w) ≤ ↑x * ↑w ∧ ↑x * ↑w ≤ 2 ^ 62 * (↑(HI x w) + 2)
  norm_cast
  --> ⊢ 2 ^ 62 * HI x w ≤ x * w ∧ x * w ≤ 2 ^ 62 * (HI x w + 2)
  have := Nat.mul_lt_mul'' (x.mod_lt (y := 2147483648) (by simp)) (w.mod_lt (y := 2147483648) (by simp))
  --> this : x % 2147483648 * (w % 2147483648) < 2147483648 * 2147483648
  rw [limbs x w 2147483648 2147483648 2147483648, HI]
  omega


#pace "Po.Near.mul Po.Near.scale Po.Near.shrink Po.Near.add Po.sv_eq Po.sign_congr Po.div_bounds Po.sub_le_cast Po.cast_dist Po.shift_le Po.limbs Po.HI_bounds"
theorem ex_pos (t : ℝ) : 0 < ex t := Real.exp_pos _

#pace "Po.Near.scale Po.Near.shrink Po.Near.add Po.sv_eq Po.sign_congr Po.div_bounds Po.sub_le_cast Po.cast_dist Po.shift_le Po.limbs Po.HI_bounds Po.ex_pos"
theorem ex_mul (s t : ℝ) : ex s * ex t = ex (s + t) := by simp [ex, add_div, mul_add, Real.exp_add]

#pace "Po.Near.shrink Po.Near.add Po.sv_eq Po.sign_congr Po.div_bounds Po.sub_le_cast Po.cast_dist Po.shift_le Po.limbs Po.HI_bounds Po.ex_pos Po.ex_mul"
theorem R64_eq (x : ℕ) : R64 x = ex (x - 4096) := by norm_num [R64, ex, sub_div]

#pace "Po.Near.add Po.sv_eq Po.sign_congr Po.div_bounds Po.sub_le_cast Po.cast_dist Po.shift_le Po.limbs Po.HI_bounds Po.ex_pos Po.ex_mul Po.R64_eq"
theorem two_pow (n : ℕ) : 2 ^ n = ex (64 * n) := by simp [ex, Real.exp_mul, Real.exp_log]

#pace "Po.sv_eq Po.sign_congr Po.div_bounds Po.sub_le_cast Po.cast_dist Po.shift_le Po.limbs Po.HI_bounds Po.ex_pos Po.ex_mul Po.R64_eq Po.two_pow"
theorem ex_mono : StrictMono ex := fun _ _ _ => by unfold ex; /-> ⊢ Real.exp (Real.log 2 * (x✝² / 64)) < Real.exp (Real.log 2 * (x✝¹ / 64)) -/ gcongr

variable {a i x k n : ℕ} {S R : ℕ → ℕ}

#pace "Po.sign_congr Po.div_bounds Po.sub_le_cast Po.cast_dist Po.shift_le Po.limbs Po.HI_bounds Po.ex_pos Po.ex_mul Po.R64_eq Po.two_pow Po.ex_mono"
theorem digit_lt : digit x a < 256 := Nat.mod_lt _ (by simp)

#pace "Po.div_bounds Po.sub_le_cast Po.cast_dist Po.shift_le Po.limbs Po.HI_bounds Po.ex_pos Po.ex_mul Po.R64_eq Po.two_pow Po.ex_mono Po.digit_lt"
theorem digit_eq (h : a < 5) : digit x a = x / 256 ^ a % 256 := by interval_cases a <;> simp [digit, unit, P2]

#pace "Po.sub_le_cast Po.cast_dist Po.shift_le Po.limbs Po.HI_bounds Po.ex_pos Po.ex_mul Po.R64_eq Po.two_pow Po.ex_mono Po.digit_lt Po.digit_eq"
theorem unit_eq (h : a < 5) : unit a = 256 ^ a := by interval_cases a <;> rfl

#pace "Po.cast_dist Po.shift_le Po.limbs Po.HI_bounds Po.ex_pos Po.ex_mul Po.R64_eq Po.two_pow Po.ex_mono Po.digit_lt Po.digit_eq Po.unit_eq"
theorem digit_sum (h : ∀ a < 5, S a < 256) : ∑ a ∈ range 5, S a * unit a < 256 ^ 5 ∧ ∀ i < 5, digit (∑ a ∈ range 5, S a * unit a) i = S i := by
  simp only [Nat.forall_lt_succ_right] at h ⊢
  --> h : (((((∀ m < 0, S m < 256) ∧ S 0 < 256) ∧ S 1 < 256) ∧ S 2 < 256) ∧ S 3 < 256) ∧ S 4 < 256
  --> ⊢ … ∧ (((((∀ m < 0, po_digit (∑ a ∈ range 5, S a * po_unit a) m = S m) ∧ po_digit (∑ a ∈ range 5, S a * po_unit a) 0 = S 0) ∧ po_digit (∑ a ∈ range 5, S a * po_unit a) 1 = S 1) ∧ po_digit (∑ a ∈ range 5, S a * po_unit a) 2 = S 2) ∧ po_digit (∑ a ∈ range 5, S a * po_unit a) 3 = S 3) ∧ po_digit (∑ a ∈ range 5, S a * po_unit a) 4 = S 4
  simp [sum_range_succ, digit, unit, P2]
  omega

#pace "Po.shift_le Po.limbs Po.HI_bounds Po.ex_pos Po.ex_mul Po.R64_eq Po.two_pow Po.ex_mono Po.digit_lt Po.digit_eq Po.unit_eq Po.digit_sum"
theorem div_mod (s : ℕ) (h : i < n) : (s * n + i) / n = s ∧ (s * n + i) % n = i := (Nat.div_mod_unique h.pos).2 ⟨by ring, h⟩

#pace "Po.limbs Po.HI_bounds Po.ex_pos Po.ex_mul Po.R64_eq Po.two_pow Po.ex_mono Po.digit_lt Po.digit_eq Po.unit_eq Po.digit_sum Po.div_mod"
theorem index_lt (ha : a < k) (h : i < n) : a * n + i < k * n := by nlinarith

#pace "Po.HI_bounds Po.ex_pos Po.ex_mul Po.R64_eq Po.two_pow Po.ex_mono Po.digit_lt Po.digit_eq Po.unit_eq Po.digit_sum Po.div_mod Po.index_lt"
theorem sum_blocks (h : ∀ f < n, S f ≤ S (f + 1)) (w : ℕ → ℝ) : ∑ q ∈ range (S n), w q = ∑ q ∈ range (S 0), w q + ∑ f ∈ range n, ∑ i ∈ range (S (f + 1) - S f), w (S f + i) := by
  rw [← sub_eq_iff_eq_add', ← sum_range_sub fun f => ∑ q ∈ range (S f), w q]
  --> ⊢ ∑ i ∈ range n, (∑ q ∈ range (S (i + 1)), w q - ∑ q ∈ range (S i), w q) = …
  exact sum_eq fun f hf => by rw [← sum_Ico_eq_sub _ (h f hf), sum_Ico_eq_sum_range]

#pace "Po.ex_pos Po.ex_mul Po.R64_eq Po.two_pow Po.ex_mono Po.digit_lt Po.digit_eq Po.unit_eq Po.digit_sum Po.div_mod Po.index_lt Po.sum_blocks"
theorem sum_grid {M} [AddCommMonoid M] (w : ℕ → M) (n k : ℕ) : ∑ q ∈ range (n * k), w q = ∑ f ∈ range n, ∑ i ∈ range k, w (f * k + i) := by
  induction n <;> simp [add_mul, sum_range_add, *]

#pace "Po.ex_mul Po.R64_eq Po.two_pow Po.ex_mono Po.digit_lt Po.digit_eq Po.unit_eq Po.digit_sum Po.div_mod Po.index_lt Po.sum_blocks Po.sum_grid"
theorem sum_le_of_inj {α β γ : Type} {s : Finset α} {t : Finset β} {f : α → ℝ} {g : β → ℝ} (e : α → γ) (e' : β → γ) (inj : Set.InjOn e s) (pos : ∀ b ∈ t, 0 ≤ g b)
    (h : ∀ a ∈ s, f a = 0 ∨ ∃ b ∈ t, e' b = e a ∧ f a ≤ g b) : ∑ a ∈ s, f a ≤ ∑ b ∈ t, g b := by
  classical
  replace pos (c b) (hb : b ∈ t.filter (e' · = c)) := pos b (mem_filter.1 hb).1
  --> pos : ∀ (c : γ), ∀ b ∈ {x ∈ t | e' x = c}, 0 ≤ g b
  grw [← sum_fiberwise_le_sum_of_sum_fiber_nonneg (t := s.image e) fun c _ => sum_nonneg (pos c), sum_image inj]
  --> ⊢ ∑ a ∈ s, f a ≤ ∑ x ∈ s, ∑ x ∈ t with e' x = e x, g x
  exact sum_le_sum fun a ha => (h a ha).elim (·.trans_le (sum_nonneg (pos _))) fun ⟨b, hb, eq, le⟩ => le.trans (single_le_sum (pos _) (mem_filter.2 ⟨hb, eq⟩))

#pace "Po.R64_eq Po.two_pow Po.ex_mono Po.digit_lt Po.digit_eq Po.unit_eq Po.digit_sum Po.div_mod Po.index_lt Po.sum_blocks Po.sum_grid Po.sum_le_of_inj"
theorem mem_blocks {a : Σ _ : ℕ, ℕ} : a ∈ (range n).sigma (fun f => range (S f)) ↔ a.1 < n ∧ a.2 < S a.1 := by simp

#pace "Po.two_pow Po.ex_mono Po.digit_lt Po.digit_eq Po.unit_eq Po.digit_sum Po.div_mod Po.index_lt Po.sum_blocks Po.sum_grid Po.sum_le_of_inj Po.mem_blocks"
theorem abs_mul_le_one {a b : ℝ} (ha : |a| ≤ 1) (hb : |b| ≤ 1) : |a * b| ≤ 1 := by grw [abs_mul, ha, hb, mul_one]

#pace "Po.ex_mono Po.digit_lt Po.digit_eq Po.unit_eq Po.digit_sum Po.div_mod Po.index_lt Po.sum_blocks Po.sum_grid Po.sum_le_of_inj Po.mem_blocks Po.abs_mul_le_one"
theorem one_add_nonneg {a : ℝ} (h : |a| ≤ 1) : 0 ≤ 1 + a := neg_le_iff_add_nonneg'.1 (abs_le.1 h).1

#pace "Po.digit_lt Po.digit_eq Po.unit_eq Po.digit_sum Po.div_mod Po.index_lt Po.sum_blocks Po.sum_grid Po.sum_le_of_inj Po.mem_blocks Po.abs_mul_le_one Po.one_add_nonneg"
theorem lift_le {w y z : ℝ} (hw : |w| ≤ 1) (h : 0 ≤ y ∧ y ≤ z ∨ z ≤ y ∧ y ≤ 0) : lift w y ≤ lift w z := by
  rw [abs_le] at hw
  --> hw : -1 ≤ w ∧ w ≤ 1
  obtain ⟨a, b⟩ | ⟨a, b⟩ := h
  --> a : 0 ≤ y;  b : y ≤ z
  · rw [lift, lift, abs_of_nonneg a, abs_of_nonneg (a.trans b)]; /-> ⊢ w * y + y ≤ w * z + z -/ nlinarith
  --> a : z ≤ y;  b : y ≤ 0
  · rw [lift, lift, abs_of_nonpos b, abs_of_nonpos (a.trans b)]; /-> ⊢ w * y + -y ≤ w * z + -z -/ nlinarith

#pace "Po.digit_eq Po.unit_eq Po.digit_sum Po.div_mod Po.index_lt Po.sum_blocks Po.sum_grid Po.sum_le_of_inj Po.mem_blocks Po.abs_mul_le_one Po.one_add_nonneg Po.lift_le"
theorem lift_nonneg {w y : ℝ} (hw : |w| ≤ 1) : 0 ≤ lift w y := le_trans (by simp [lift]) (lift_le (y := 0) hw (by simp [le_total]))

#pace "Po.unit_eq Po.digit_sum Po.div_mod Po.index_lt Po.sum_blocks Po.sum_grid Po.sum_le_of_inj Po.mem_blocks Po.abs_mul_le_one Po.one_add_nonneg Po.lift_le Po.lift_nonneg"
theorem lift_mul {w y c : ℝ} (h : 0 ≤ c) : lift w (c * y) = c * lift w y := by rw [lift, lift, abs_mul, abs_of_nonneg h]; /-> ⊢ w * (c * y) + c * |y| = c * (w * y + |y|) -/ ring

#pace "Po.digit_sum Po.div_mod Po.index_lt Po.sum_blocks Po.sum_grid Po.sum_le_of_inj Po.mem_blocks Po.abs_mul_le_one Po.one_add_nonneg Po.lift_le Po.lift_nonneg Po.lift_mul"
theorem le_of_steps (h : ∀ f < n, S f ≤ S (f + 1)) (hi : i ≤ k) (hk : k ≤ n) : S i ≤ S k := by
  induction k, hi using Nat.le_induction with
  --> hk : i ≤ n  ⊢ S i ≤ S i
  | base => rfl
  --> ih : k ≤ n → S i ≤ S k;  hk : k + 1 ≤ n  ⊢ S i ≤ S (k + 1)
  | succ k _ ih => exact (ih (by omega)).trans (h k hk)

#pace "Po.div_mod Po.index_lt Po.sum_blocks Po.sum_grid Po.sum_le_of_inj Po.mem_blocks Po.abs_mul_le_one Po.one_add_nonneg Po.lift_le Po.lift_nonneg Po.lift_mul Po.le_of_steps"
theorem inj_of_lt (h : ∀ q < n, q = 0 ∨ R (q - 1) < R q) : Set.InjOn R (range n) := by
  rw [coe_range]
  --> ⊢ Set.InjOn R (Set.Iio n)
  exact (strictMonoOn_of_lt_add_one Set.ordConnected_Iio fun q _ _ hq => by simpa using h _ hq).injOn

#pace "Po.index_lt Po.sum_blocks Po.sum_grid Po.sum_le_of_inj Po.mem_blocks Po.abs_mul_le_one Po.one_add_nonneg Po.lift_le Po.lift_nonneg Po.lift_mul Po.le_of_steps Po.inj_of_lt"
theorem onto_of_inj {s : Finset ℕ} (inj : Set.InjOn R (range n)) (h : ∀ q < n, R q ∈ s) (hs : s.card = n) (hi : i ∈ s) : ∃ q < n, R q = i := by
  simpa using surjOn_of_injOn_of_card_le R (fun q hq => h q (mem_range.1 hq)) inj (by simp [hs]) hi

end
end Po
end

section -- Pos3.Cheb


/-! Chebyshev series, and the macro `cut`. -/

namespace Po
open Finset Numerics
noncomputable section

variable {u y z : ℝ} {n m k i : ℕ} {c d : ℕ → ℝ}

#pace "Po.sum_blocks Po.sum_grid Po.sum_le_of_inj Po.mem_blocks Po.abs_mul_le_one Po.one_add_nonneg Po.lift_le Po.lift_nonneg Po.lift_mul Po.le_of_steps Po.inj_of_lt Po.onto_of_inj"
@[simp] theorem Tch_zero : Tch u 0 = 1 := by simp [Tch]

#pace "Po.sum_grid Po.sum_le_of_inj Po.mem_blocks Po.abs_mul_le_one Po.one_add_nonneg Po.lift_le Po.lift_nonneg Po.lift_mul Po.le_of_steps Po.inj_of_lt Po.onto_of_inj Po.Tch_zero"
theorem abs_Tch : |Tch u k| ≤ 1 := Real.abs_cos_le_one _

#pace "Po.sum_le_of_inj Po.mem_blocks Po.abs_mul_le_one Po.one_add_nonneg Po.lift_le Po.lift_nonneg Po.lift_mul Po.le_of_steps Po.inj_of_lt Po.onto_of_inj Po.Tch_zero Po.abs_Tch"
theorem Tch_one (hu : |u| ≤ 1) : Tch u 1 = u := by simp [Tch, Real.cos_arccos, abs_le.1 hu]

#pace "Po.mem_blocks Po.abs_mul_le_one Po.one_add_nonneg Po.lift_le Po.lift_nonneg Po.lift_mul Po.le_of_steps Po.inj_of_lt Po.onto_of_inj Po.Tch_zero Po.abs_Tch Po.Tch_one"
theorem Tch_succ (hu : |u| ≤ 1) (k : ℕ) : Tch u (k + 2) = 2 * u * Tch u (k + 1) - Tch u k := by
  have := Real.two_mul_cos_mul_cos ((k + 1) * u.arccos) u.arccos
  --> this : 2 * Real.cos ((↑k + 1) * Real.arccos u) * Real.cos (Real.arccos u) = Real.cos ((↑k + 1) * Real.arccos u - Real.arccos u) + Real.cos ((↑k + 1) * Real.arccos u + Real.arccos u)
  rw [Real.cos_arccos (abs_le.1 hu).1 (abs_le.1 hu).2] at this
  --> this : 2 * Real.cos ((↑k + 1) * Real.arccos u) * u = Real.cos ((↑k + 1) * Real.arccos u - Real.arccos u) + Real.cos ((↑k + 1) * Real.arccos u + Real.arccos u)
  push_cast [Tch]
  --> ⊢ Real.cos ((↑k + 2) * Real.arccos u) = 2 * u * Real.cos ((↑k + 1) * Real.arccos u) - Real.cos (↑k * Real.arccos u)
  linear_combination (norm := ring_nf) -this

namespace Cheb

#pace "Po.abs_mul_le_one Po.one_add_nonneg Po.lift_le Po.lift_nonneg Po.lift_mul Po.le_of_steps Po.inj_of_lt Po.onto_of_inj Po.Tch_zero Po.abs_Tch Po.Tch_one Po.Tch_succ"
theorem grow (h : Cheb u n c y) (hn : n ≤ m) : Cheb u m c y :=
  ⟨fun i hi => h.1 i (hn.trans hi), (sum_cut hn fun i hi => by simp [h.1 i hi]).trans h.2⟩

#pace "Po.one_add_nonneg Po.lift_le Po.lift_nonneg Po.lift_mul Po.le_of_steps Po.inj_of_lt Po.onto_of_inj Po.Tch_zero Po.abs_Tch Po.Tch_one Po.Tch_succ Po.Cheb.grow"
theorem lin (h : Cheb u n c y) (h' : Cheb u m d z) (hm : m ≤ n) (a b : ℝ) : Cheb u n (fun i => a * c i + b * d i) (a * y + b * z) :=
  ⟨fun i hi => by simp [h.1 i hi, (h'.grow hm).1 i hi], by simp only [add_mul, mul_assoc, sum_add_distrib, ← mul_sum, h.2, (h'.grow hm).2]⟩

#pace "Po.lift_le Po.lift_nonneg Po.lift_mul Po.le_of_steps Po.inj_of_lt Po.onto_of_inj Po.Tch_zero Po.abs_Tch Po.Tch_one Po.Tch_succ Po.Cheb.grow Po.Cheb.lin"
theorem abs_le (h : Cheb u n c y) : |y| ≤ ∑ i ∈ range n, |c i| :=
  h.2 ▸ (abs_sum_le_sum_abs _ _).trans (sum_le fun _ _ => (abs_mul _ _).trans_le (mul_le_of_le_one_right (abs_nonneg _) (Real.abs_cos_le_one _)))

#pace "Po.lift_nonneg Po.lift_mul Po.le_of_steps Po.inj_of_lt Po.onto_of_inj Po.Tch_zero Po.abs_Tch Po.Tch_one Po.Tch_succ Po.Cheb.grow Po.Cheb.lin Po.Cheb.abs_le"
theorem near (h : Cheb u n c y) (h' : Cheb u m d z) (hm : m ≤ n) : Near y z (∑ i ∈ range n, |c i - if i < m then d i else 0|) := by
  simp only [fun i => ite_eq_left_iff.2 fun hi : ¬i < m => (h'.1 i (not_lt.1 hi)).symm]
  --> ⊢ Near y z (∑ x ∈ range n, |c x - d x|)
  simpa [Near, sub_eq_add_neg] using (h.lin h' hm 1 (-1)).abs_le

#pace "Po.lift_mul Po.le_of_steps Po.inj_of_lt Po.onto_of_inj Po.Tch_zero Po.abs_Tch Po.Tch_one Po.Tch_succ Po.Cheb.grow Po.Cheb.lin Po.Cheb.abs_le Po.Cheb.near"
theorem congr (h : Cheb u (k + 1) c y) (e : ∀ i, d i = if k < i then 0 else c i) (hy : y = z) : Cheb u (k + 1) d z := by
  rwa [← hy, funext fun i => (e i).trans (ite_eq_right_iff.2 fun hi => (h.1 i hi).symm)]

#pace "Po.le_of_steps Po.inj_of_lt Po.onto_of_inj Po.Tch_zero Po.abs_Tch Po.Tch_one Po.Tch_succ Po.Cheb.grow Po.Cheb.lin Po.Cheb.abs_le Po.Cheb.near Po.Cheb.congr"
theorem times (h : Cheb u n c y) (hu : |u| ≤ 1) : Cheb u (n + 1) (fun i => timesU i (c (i - 1)) (c (i + 1))) (u * y) := by
  have z (i : ℕ) (hi : n + 1 ≤ i) : timesU i (c (i - 1)) (c (i + 1)) = 0 := by simp [timesU, h.1 (i - 1) (by omega), h.1 (i + 1) (by omega)]
  have (n : ℕ) : ∑ i ∈ range (n + 2), timesU i (c (i - 1)) (c (i + 1)) * Tch u i =
      u * ∑ i ∈ range (n + 1), c i * Tch u i + (c (n + 1) * Tch u n + c (n + 2) * Tch u (n + 1)) / 2 := by
    induction n with
    --> h : Cheb u n c y;  z : ∀ (i : ℕ), n + 1 ≤ i → po_timesU i (c (i - 1)) (c (i + 1)) = 0
    --> ⊢ ∑ i ∈ range (0 + 2), … = u * ∑ i ∈ range (0 + 1), c i * Tch u i + (c (0 + 1) * Tch u 0 + c (0 + 2) * Tch u (0 + 1)) / 2
    | zero => simp [sum_range_succ, timesU, Tch_one hu]; /-> ⊢ c 1 / 2 + (c 2 + 2 * c 0) / 2 * u = u * c 0 + (c 1 + c 2 * u) / 2 -/ ring
    --> ih : ∑ i ∈ range (n + 2), po_timesU i (c (i - 1)) (c (i + 1)) * Tch u i = u * ∑ i ∈ range (n + 1), c i * Tch u i + (c (n + 1) * Tch u n + c (n + 2) * Tch u (n + 1)) / 2
    --> ⊢ ∑ i ∈ range (n + 1 + 2), … = u * ∑ i ∈ range (n + 1 + 1), c i * Tch u i + (c (n + 1 + 1) * Tch u (n + 1) + c (n + 1 + 2) * Tch u (n + 1 + 1)) / 2
    | succ n ih => rw [sum_range_succ, ih, sum_range_succ _ (n + 1)]; simp [timesU, Tch_succ hu]; /-> ⊢ u * ∑ i ∈ range (n + 1), c i * Tch u i + (c (n + 1) * Tch u n + c (n + 2) * Tch u (n + 1)) / 2 + (c (n + 2 + 1) + c (n + 1)) / 2 * (2 * u * Tch u (n + 1) - Tch u n) = u * (∑ i ∈ range (n + 1), c i * Tch u i + c (n + 1) * Tch u (n + 1)) + (c (n + 1 + 1) * Tch u (n + 1) + c (n + 1 + 2) * (2 * u * Tch u (n + 1) - Tch u n)) / 2 -/ ring
  refine ⟨z, (sum_cut (Nat.le_succ _) fun i hi => by simp [z i hi]).symm.trans ((this n).trans ?_)⟩
  --> ⊢ u * ∑ i ∈ range (n + 1), c i * Tch u i + (c (n + 1) * Tch u n + c (n + 2) * Tch u (n + 1)) / 2 = u * y
  simp [(h.grow n.le_succ).2, h.1]

#pace "Po.inj_of_lt Po.onto_of_inj Po.Tch_zero Po.abs_Tch Po.Tch_one Po.Tch_succ Po.Cheb.grow Po.Cheb.lin Po.Cheb.abs_le Po.Cheb.near Po.Cheb.congr Po.Cheb.times"
theorem sum {c : ℕ → ℕ → ℝ} {y : ℕ → ℝ} (h : ∀ e < m, Cheb u n (c e) (y e)) (a : ℕ → ℝ) :
    Cheb u n (fun i => ∑ e ∈ range m, a e * c e i) (∑ e ∈ range m, a e * y e) := by
  induction m with
  --> h : ∀ e < 0, Cheb u n (c e) (y e)
  --> ⊢ Cheb u n (fun i => ∑ e ∈ range 0, a e * c e i) (∑ e ∈ range 0, a e * y e)
  | zero => simp [Cheb]
  --> ih : (∀ e < m, Cheb u n (c e) (y e)) → Cheb u n (fun i => ∑ e ∈ range m, a e * c e i) (∑ e ∈ range m, a e * y e)
  --> h : ∀ e < m + 1, Cheb u n (c e) (y e)
  --> ⊢ Cheb u n (fun i => ∑ e ∈ range (m + 1), a e * c e i) (∑ e ∈ range (m + 1), a e * y e)
  | succ m ih => simpa [sum_range_succ] using (ih fun e he => h e (by omega)).lin (h m (by omega)) le_rfl 1 (a m)

#pace "Po.onto_of_inj Po.Tch_zero Po.abs_Tch Po.Tch_one Po.Tch_succ Po.Cheb.grow Po.Cheb.lin Po.Cheb.abs_le Po.Cheb.near Po.Cheb.congr Po.Cheb.times Po.Cheb.sum"
theorem triangle {c : ℕ → ℕ → ℝ} {y : ℕ → ℝ} (h : ∀ e, Cheb u (e + 1) (c e) (y e)) (a : ℕ → ℝ) (n : ℕ) :
    Cheb u n (fun i => ∑ e ∈ range (n - i), a (i + e) * c (i + e) i) (∑ e ∈ range n, a e * y e) := by
  convert sum (fun e he => (h e).grow he) a using 2 with i
  --> i : ℕ  ⊢ ∑ e ∈ range (n - i), a (i + e) * c (i + e) i = ∑ e ∈ range n, a e * c e i
  rw [← sum_Ico_eq_sum_range fun e => a e * c e i]
  --> ⊢ ∑ k ∈ Ico i n, a k * c k i = ∑ e ∈ range n, a e * c e i
  exact sum_subset (by grind) fun e _ _ => by simp [(h e).1 i (by grind)]

#pace "Po.Tch_zero Po.abs_Tch Po.Tch_one Po.Tch_succ Po.Cheb.grow Po.Cheb.lin Po.Cheb.abs_le Po.Cheb.near Po.Cheb.congr Po.Cheb.times Po.Cheb.sum Po.Cheb.triangle"
theorem one : Cheb u 1 (fun i => if 0 < i then 0 else 1) 1 := ⟨fun _ h => if_pos h, by simp⟩

end Cheb

#pace "Po.abs_Tch Po.Tch_one Po.Tch_succ Po.Cheb.grow Po.Cheb.lin Po.Cheb.abs_le Po.Cheb.near Po.Cheb.congr Po.Cheb.times Po.Cheb.sum Po.Cheb.triangle Po.Cheb.one"
theorem drift {d : ℕ → ℝ} (hy : |y| ≤ 1) (h0 : d 0 = 0) (h : ∀ k < n, |d (k + 1) - (2 * y * d k - d (k - 1))| ≤ (k + 2) / 2 ^ 54) : |d n| ≤ n * n * (n + 1) / 2 ^ 54 := by
  obtain ⟨a, b, ha, hb, ab, e⟩ : ∃ a b : ℂ, ‖a‖ = 1 ∧ ‖b‖ = 1 ∧ a * b = 1 ∧ 2 * y = a + b :=
    ⟨_, _, Complex.norm_exp_ofReal_mul_I y.arccos, Complex.norm_exp_ofReal_mul_I (-y.arccos), by simp [← Complex.exp_add],
      by rw [Complex.ofReal_neg, ← Complex.two_cos, ← Complex.ofReal_cos, Real.cos_arccos (abs_le.1 hy).1 (abs_le.1 hy).2]⟩
  refine And.left (b := ‖d n - a * d (n - 1)‖ ≤ n * (3 * n - 1) / 2 ^ 54) ?_
  --> ⊢ |d n| ≤ ↑n * ↑n * (↑n + 1) / 2 ^ 54 ∧ ‖↑(d n) - a * ↑(d (n - 1))‖ ≤ ↑n * (3 * ↑n - 1) / 2 ^ 54
  simp only [← Real.norm_eq_abs, ← Complex.norm_real] at h ⊢
  --> h : ∀ k < n, ‖↑(d (k + 1) - (2 * y * d k - d (k - 1)))‖ ≤ (↑k + 2) / 2 ^ 54
  --> ⊢ ‖↑(d n)‖ ≤ ↑n * ↑n * (↑n + 1) / 2 ^ 54 ∧ ‖↑(d n) - a * ↑(d (n - 1))‖ ≤ ↑n * (3 * ↑n - 1) / 2 ^ 54
  induction n with
  --> h : ∀ k < 0, ‖↑(d (k + 1) - (2 * y * d k - d (k - 1)))‖ ≤ (↑k + 2) / 2 ^ 54
  --> ⊢ ‖↑(d 0)‖ ≤ ↑0 * ↑0 * (↑0 + 1) / 2 ^ 54 ∧ ‖↑(d 0) - a * ↑(d (0 - 1))‖ ≤ ↑0 * (3 * ↑0 - 1) / 2 ^ 54
  | zero => simp [h0]
  | succ n ih =>
    --> ih : (∀ k < n, ‖↑(d (k + 1) - (2 * y * d k - d (k - 1)))‖ ≤ (↑k + 2) / 2 ^ 54) → ‖↑(d n)‖ ≤ ↑n * ↑n * (↑n + 1) / 2 ^ 54 ∧ ‖↑(d n) - a * ↑(d (n - 1))‖ ≤ ↑n * (3 * ↑n - 1) / 2 ^ 54
    --> h : ∀ k < n + 1, ‖↑(d (k + 1) - (2 * y * d k - d (k - 1)))‖ ≤ (↑k + 2) / 2 ^ 54
    --> ⊢ ‖↑(d (n + 1))‖ ≤ ↑(n + 1) * ↑(n + 1) * (↑(n + 1) + 1) / 2 ^ 54 ∧ ‖↑(d (n + 1)) - a * ↑(d (n + 1 - 1))‖ ≤ ↑(n + 1) * (3 * ↑(n + 1) - 1) / 2 ^ 54
    obtain ⟨p, q⟩ := ih fun k hk => h k (by omega)
    --> p : ‖↑(d n)‖ ≤ ↑n * ↑n * (↑n + 1) / 2 ^ 54
    --> q : ‖↑(d n) - a * ↑(d (n - 1))‖ ≤ ↑n * (3 * ↑n - 1) / 2 ^ 54
    have : ‖d (n + 1) - a * d n‖ ≤ (n + 2) / 2 ^ 54 + ‖b * (d n - a * d (n - 1))‖ := by
      grw [← h n (by omega), ← norm_add_le]
      --> ⊢ ‖↑(d (n + 1)) - a * ↑(d n)‖ ≤ ‖↑(d (n + 1) - (2 * y * d n - d (n - 1))) + b * (↑(d n) - a * ↑(d (n - 1)))‖
      exact le_of_eq (congrArg _ (by push_cast; /-> ⊢ ↑(d (n + 1)) - a * ↑(d n) = ↑(d (n + 1)) - (2 * ↑y * ↑(d n) - ↑(d (n - 1))) + b * (↑(d n) - a * ↑(d (n - 1))) -/ linear_combination d n * e + d (n - 1) * ab))
    have t := norm_sub_norm_le (d (n + 1) : ℂ) (a * d n)
    --> t : ‖↑(d (n + 1))‖ - ‖a * ↑(d n)‖ ≤ ‖↑(d (n + 1)) - a * ↑(d n)‖
    push_cast [norm_mul, ha, hb] at this t ⊢
    --> this : ‖↑(d (n + 1)) - a * ↑(d n)‖ ≤ (↑n + 2) / 2 ^ 54 + 1 * ‖↑(d n) - a * ↑(d (n - 1))‖
    --> t : ‖↑(d (n + 1))‖ - 1 * ‖↑(d n)‖ ≤ ‖↑(d (n + 1)) - a * ↑(d n)‖
    --> ⊢ ‖↑(d (n + 1))‖ ≤ (↑n + 1) * (↑n + 1) * (↑n + 1 + 1) / 2 ^ 54 ∧ ‖↑(d (n + 1)) - a * ↑(d n)‖ ≤ (↑n + 1) * (3 * (↑n + 1) - 1) / 2 ^ 54
    constructor <;> linarith [n.cast_nonneg (α := ℝ)]

#pace "Po.Tch_one Po.Tch_succ Po.Cheb.grow Po.Cheb.lin Po.Cheb.abs_le Po.Cheb.near Po.Cheb.congr Po.Cheb.times Po.Cheb.sum Po.Cheb.triangle Po.Cheb.one Po.drift"
theorem times_near {a w : ℕ} (ha : a ≤ UNIT) (hy : |2305843009213693952 * y - a| ≤ 1) (hz : |z| ≤ 5) (hw : Near z (wt w) (1 / 2 ^ 58)) :
    Near (y / 2 * z) (wt (HI a w + UNIT - a)) (4 / 2 ^ 58) := by
  rify at ha
  --> ha : ↑a ≤ 4611686018427387904
  have h0 : |(a / UNIT : ℝ)| ≤ 1 := by simpa [abs_div, div_le_one] using ha
  have h1 := abs_le.1 (hw.shrink h0)
  --> h1 : -(1 / 2 ^ 58) ≤ ↑a / 4611686018427387904 * z - ↑a / 4611686018427387904 * po_wt w ∧ ↑a / 4611686018427387904 * z - ↑a / 4611686018427387904 * po_wt w ≤ 1 / 2 ^ 58
  have h2 := abs_le.1 (Near.mul hy hz)
  --> h2 : -(5 * 1) ≤ z * (2305843009213693952 * y) - z * ↑a ∧ z * (2305843009213693952 * y) - z * ↑a ≤ 5 * 1
  have h3 := abs_le.1 (Near.shrink (a := z) (b := 0) (by simpa [Near] using hz) h0)
  --> h3 : -5 ≤ ↑a / 4611686018427387904 * z - ↑a / 4611686018427387904 * 0 ∧ ↑a / 4611686018427387904 * z - ↑a / 4611686018427387904 * 0 ≤ 5
  have := HI_bounds a w
  --> this : ↑(HI a w) ≤ ↑a * ↑w / 2 ^ 62 ∧ ↑a * ↑w / 2 ^ 62 ≤ ↑(HI a w) + 2
  rw [wt] at h1 ⊢
  --> h1 : -(1 / 2 ^ 58) ≤ ↑a / 4611686018427387904 * z - ↑a / 4611686018427387904 * ((↑w - 4611686018427387904) / 288230376151711744) ∧ ↑a / 4611686018427387904 * z - ↑a / 4611686018427387904 * ((↑w - 4611686018427387904) / 288230376151711744) ≤ 1 / 2 ^ 58
  --> ⊢ Near (y / 2 * z) ((↑(HI a w + 4611686018427387904 - a) - 4611686018427387904) / 288230376151711744) (4 / 2 ^ 58)
  rw [Nat.cast_sub (by rify; /-> ⊢ ↑a ≤ ↑(HI a w) + 4611686018427387904 -/ linarith)]
  --> ⊢ Near (y / 2 * z) ((↑(HI a w + 4611686018427387904) - ↑a - 4611686018427387904) / 288230376151711744) (4 / 2 ^ 58)
  push_cast
  --> ⊢ Near (y / 2 * z) ((↑(HI a w) + 4611686018427387904 - ↑a - 4611686018427387904) / 288230376151711744) (4 / 2 ^ 58)
  apply Near.of <;> linarith

#pace "Po.Tch_succ Po.Cheb.grow Po.Cheb.lin Po.Cheb.abs_le Po.Cheb.near Po.Cheb.congr Po.Cheb.times Po.Cheb.sum Po.Cheb.triangle Po.Cheb.one Po.drift Po.times_near"
theorem narrowed_near {mid half : ℝ} {a b p q r s : ℕ} (ab : max a b ≤ UNIT) (ha : |2305843009213693952 * (1 + mid - half) - a| ≤ 1) (hb : |2305843009213693952 * (1 + mid + half) - b| ≤ 1)
    (hp : |wt p| ≤ 2) (hq : |wt q| ≤ 2) (hr : |wt r| ≤ 2) (new : |wt (narrowed (k + 1) i a b p q r s)| ≤ 2) :
    Near (wt (narrowed (k + 1) i a b p q r s)) ((if k = 0 then 1 else 2) * (half * timesU i (wt p) (wt r) + mid * wt q) + (if k = 0 then 0 else -1) * wt s) (1 / 2 ^ 54) := by
  have ne : narrowed (k + 1) i a b p q r s ≠ 0 := fun h => by norm_num [h, wt] at new
  have big {p : ℕ} (h : |wt p| ≤ 2) : 7 * UNIT ≤ 8 * p ∧ 8 * p ≤ 9 * UNIT := by rw [wt, abs_le] at h; rify; /-> h : -2 ≤ (↑p - 4611686018427387904) / 288230376151711744 ∧ (↑p - 4611686018427387904) / 288230376151711744 ≤ 2  ⊢ 7 * 4611686018427387904 ≤ 8 * ↑p ∧ 8 * ↑p ≤ 9 * 4611686018427387904 -/ constructor <;> linarith
  obtain ⟨t, ht⟩ : ∃ t, r + (if i = 0 then UNIT else if i = 1 then 2 * p - UNIT else p) = t := ⟨_, rfl⟩
  obtain ⟨hU, e⟩ : |timesU i (wt p) (wt r)| ≤ 3 ∧ timesU i (wt p) (wt r) = (t / 2 - UNIT) / 2 ^ 58 := by
    push_cast [← ht, timesU, wt, abs_le, (by have := big hp; omega : UNIT ≤ 2 * p)] at hp hr ⊢
    --> hp : -2 ≤ (↑p - 4611686018427387904) / 288230376151711744 ∧ (↑p - 4611686018427387904) / 288230376151711744 ≤ 2
    --> hr : -2 ≤ (↑r - 4611686018427387904) / 288230376151711744 ∧ (↑r - 4611686018427387904) / 288230376151711744 ≤ 2
    --> ⊢ (long)
    split_ifs <;> and_intros <;> linarith
  have hu := div_bounds t 2
  --> hu : ↑(t / 2) ≤ ↑t / ↑2 ∧ ↑t / ↑2 < ↑(t / 2) + 1
  obtain ⟨y, hy⟩ : ∃ y, HI a (UNIT + q - t / 2) + UNIT - a = y := ⟨_, rfl⟩
  obtain ⟨z, hz⟩ : ∃ z, HI b (q + t / 2 - UNIT) + UNIT - b = z := ⟨_, rfl⟩
  rw [show narrowed (k + 1) i a b p q r s = if k = 0 then y + z - q else 2 * (y + z - q) - s by simp [narrowed, ← hy, ← hz, ht, HI]] at ne ⊢
  --> ne : (if k = 0 then y + z - q else 2 * (y + z - q) - s) ≠ 0
  --> ⊢ Near (po_wt (if k = 0 then y + z - q else 2 * (y + z - q) - s)) … (1 / 2 ^ 54)
  generalize t / 2 = u at *
  --> u : ℕ;  hu : ↑u ≤ ↑t / ↑2 ∧ ↑t / ↑2 < ↑u + 1
  --> hy : HI a (4611686018427387904 + q - u) + 4611686018427387904 - a = y
  --> hz : HI b (q + u - 4611686018427387904) + 4611686018427387904 - b = z
  clear ht new
  have le : u ≤ UNIT + q ∧ UNIT ≤ q + u := by have := big hq; rify at this hu ⊢; /-> hu : ↑u ≤ ↑t / 2 ∧ ↑t / 2 < ↑u + 1;  this : 7 * 4611686018427387904 ≤ 8 * ↑q ∧ 8 * ↑q ≤ 9 * 4611686018427387904  ⊢ ↑u ≤ 4611686018427387904 + ↑q ∧ 4611686018427387904 ≤ ↑q + ↑u -/ constructor <;> linarith [abs_le.1 hU]
  have h := (hy ▸ times_near (by omega) ha ((abs_sub _ _).trans ((add_le_add hq hU).trans_eq (by norm_num))) (by push_cast [e] at hu ⊢; push_cast [wt, le]; apply Near.of <;> linarith)).add
    (hz ▸ times_near (by omega) hb ((abs_add_le _ _).trans ((add_le_add hq hU).trans_eq (by norm_num))) (by push_cast [e] at hu ⊢; push_cast [wt, le]; /-> hu : ↑u ≤ ↑t / 2 ∧ ↑t / 2 < ↑u + 1  ⊢ Near ((↑q - 4611686018427387904) / 288230376151711744 + (↑t / 2 - 4611686018427387904) / 2 ^ 58) ((↑q + ↑u - 4611686018427387904 - 4611686018427387904) / 288230376151711744) (1 / 2 ^ 58) -/ apply Near.of <;> linarith))
  --> h : Near ((1 + mid - half) / 2 * (po_wt q - po_timesU i (po_wt p) (po_wt r)) + (1 + mid + half) / 2 * (po_wt q + po_timesU i (po_wt p) (po_wt r))) (po_wt y + po_wt z) (4 / 2 ^ 58 + 4 / 2 ^ 58)
  clear * - h ne
  generalize timesU _ _ _ = U at *
  --> U : ℝ
  --> h : Near ((1 + mid - half) / 2 * (po_wt q - U) + (1 + mid + half) / 2 * (po_wt q + U)) (po_wt y + po_wt z) (4 / 2 ^ 58 + 4 / 2 ^ 58)
  --> ⊢ Near … ((if k = 0 then 1 else 2) * (half * U + mid * po_wt q) + (if k = 0 then 0 else -1) * po_wt s) (1 / 2 ^ 54)
  split_ifs at ne ⊢
  --> h✝ : k = 0;  ne : y + z - q ≠ 0
  --> ⊢ Near (po_wt (y + z - q)) (1 * (half * U + mid * po_wt q) + 0 * po_wt s) (1 / 2 ^ 54)
  · exact h.symm.cast (by push_cast [wt, (by omega : q ≤ y + z)]; ring) (by norm_num)
  --> h✝ : ¬k = 0;  ne : 2 * (y + z - q) - s ≠ 0
  --> ⊢ Near (po_wt (2 * (y + z - q) - s)) (2 * (half * U + mid * po_wt q) + -1 * po_wt s) (1 / 2 ^ 54)
  · exact (h.symm.scale two_pos.le).cast (by push_cast [wt, (by omega : q ≤ y + z ∧ s ≤ 2 * (y + z - q))]; ring) (by norm_num)

#pace "Po.Cheb.grow Po.Cheb.lin Po.Cheb.abs_le Po.Cheb.near Po.Cheb.congr Po.Cheb.times Po.Cheb.sum Po.Cheb.triangle Po.Cheb.one Po.drift Po.times_near Po.narrowed_near"
theorem cut_near {mid half : ℝ} {C CT : ℕ → ℕ → ℕ} {a b : ℕ} (hC : ∀ k i, C k i = if k < i then UNIT else CT k i)
    (ok : max a b ≤ UNIT ∧ |2305843009213693952 * (1 + mid - half) - a| ≤ 1 ∧ |2305843009213693952 * (1 + mid + half) - b| ≤ 1 ∧ ∀ k < n, ∀ i < k + 1,
      max (CT k i) UNIT - min (CT k i) UNIT ≤ 576460752303423488 ∧ CT k i = narrowed k i a b (C (k - 1) (i - 1)) (C (k - 1) i) (C (k - 1) (i + 1)) (C (k - 2) i))
    (hu : |u| ≤ 1) (hy : |y| ≤ 1) (e : y = mid + half * u) (hk : k < n) : ∃ z, Cheb u (k + 1) (fun i => wt (C k i)) z ∧ Near (Tch y k) z (k * k * (k + 1) / 2 ^ 54) := by
  choose z hz using fun k => (⟨_, fun i hi => by simp [hC, Nat.lt_of_succ_le hi, wt], rfl⟩ : ∃ z, Cheb u (k + 1) (fun i => wt (C k i)) z)
  --> z : ℕ → ℝ;  hz : ∀ (k : ℕ), Cheb u (k + 1) (fun i => po_wt (C k i)) (z k)
  obtain ⟨ab, ha, hb, ok⟩ := ok
  --> ab : max a b ≤ 4611686018427387904;  ha : |2305843009213693952 * (1 + mid - half) - ↑a| ≤ 1
  --> hb : |2305843009213693952 * (1 + mid + half) - ↑b| ≤ 1
  --> ok : ∀ k < n, ∀ i < k + 1, max (CT k i) 4611686018427387904 - min (CT k i) 4611686018427387904 ≤ 576460752303423488 ∧ CT k i = po_narrowed k i a b (C (k - 1) (i - 1)) (C (k - 1) i) (C (k - 1) (i + 1)) (C (k - 2) i)
  have small {j i : ℕ} (hj : j ≤ k) : |wt (C j i)| ≤ 2 := by
    rw [hC, wt]
    --> ⊢ |(↑(if j < i then 4611686018427387904 else CT j i) - 4611686018427387904) / 288230376151711744| ≤ 2
    split
    --> h✝ : j < i  ⊢ |(↑4611686018427387904 - 4611686018427387904) / 288230376151711744| ≤ 2
    · simp
    --> h✝ : ¬j < i  ⊢ |(↑(CT j i) - 4611686018427387904) / 288230376151711744| ≤ 2
    · grw [← Nat.cast_ofNat (n := nat_lit 4611686018427387904), abs_div, ← cast_dist, (ok j (by omega) i (by omega)).1]
      --> ⊢ ↑576460752303423488 / |288230376151711744| ≤ 2
      norm_num
  have z0 : z 0 = 1 := by rw [← (hz 0).2, sum_range_one]; beta_reduce; rw [hC, (ok 0 hk.pos 0 one_pos).2]; /-> ⊢ po_wt (if 0 < 0 then 4611686018427387904 else po_narrowed 0 0 a b (C (0 - 1) (0 - 1)) (C (0 - 1) 0) (C (0 - 1) (0 + 1)) (C (0 - 2) 0)) * Tch u 0 = 1 -/ norm_num [narrowed, wt]
  refine ⟨_, hz k, .symm (drift (d := fun k => z k - Tch y k) hy (by simp [z0]) fun j hj => ?_)⟩
  --> j : ℕ;  hj : j < k
  --> ⊢ |z (j + 1) - Tch y (j + 1) - (2 * y * (z j - Tch y j) - (z (j - 1) - Tch y (j - 1)))| ≤ (↑j + 2) / 2 ^ 54
  have := (hz (j + 1)).near ((((hz j).times hu).lin (hz j) (by omega) half mid).lin (hz (j - 1)) (by omega) (if j = 0 then 1 else 2) (if j = 0 then 0 else -1)) le_rfl
  --> this : Near (z (j + 1)) ((if j = 0 then 1 else 2) * (half * (u * z j) + mid * z j) + (if j = 0 then 0 else -1) * z (j - 1)) (∑ i ∈ range (j + 1 + 1), |po_wt (C (j + 1) i) - if i < j + 1 + 1 then (if j = 0 then 1 else 2) * (half * po_timesU i (po_wt (C j (i - 1))) (po_wt (C j (i + 1))) + mid * po_wt (C j i)) + (if j = 0 then 0 else -1) * po_wt (C (j - 1) i) else 0|)
  refine this.cast ?_ ((sum_le (g := fun _ => 1 / 2 ^ 54) fun i hi => ?_).trans_eq (by simp; /-> ⊢ (↑j + 1 + 1) * (2 ^ 54)⁻¹ = (↑j + 2) / 2 ^ 54 -/ ring))
  --> ⊢ … = z (j + 1) - ((if j = 0 then 1 else 2) * (half * (u * z j) + mid * z j) + (if j = 0 then 0 else -1) * z (j - 1))
  · cases j <;> simp [z0, Tch_one hy, Tch_succ hy] <;> rw [e] <;> ring
  --> i : ℕ;  hi : i < j + 1 + 1
  --> ⊢ |po_wt (C (j + 1) i) - if i < j + 1 + 1 then (if j = 0 then 1 else 2) * (half * po_timesU i (po_wt (C j (i - 1))) (po_wt (C j (i + 1))) + mid * po_wt (C j i)) + (if j = 0 then 0 else -1) * po_wt (C (j - 1) i) else 0| ≤ 1 / 2 ^ 54
  · have e := (hC _ _).trans ((if_neg (by omega)).trans (ok (j + 1) (by omega) i hi).2)
    --> e : C (j + 1) i = po_narrowed (j + 1) i a b (C (j + 1 - 1) (i - 1)) (C (j + 1 - 1) i) (C (j + 1 - 1) (i + 1)) (C (j + 1 - 2) i)
    rw [if_pos hi, e]
    --> ⊢ |po_wt (po_narrowed (j + 1) i a b (C (j + 1 - 1) (i - 1)) (C (j + 1 - 1) i) (C (j + 1 - 1) (i + 1)) (C (j + 1 - 2) i)) - (… + …)| ≤ 1 / 2 ^ 54
    exact narrowed_near ab ha hb (small hj.le) (small hj.le) (small hj.le) (e ▸ small hj)

end
end Po
end

section -- Pos3.Tree


/-! A sorted point is in some leaf. -/

namespace Po
open Finset Numerics
noncomputable section

variable {x : ℕ → ℝ} {y : ℝ} {n m i a : ℕ}

#pace "Po.Cheb.lin Po.Cheb.abs_le Po.Cheb.near Po.Cheb.congr Po.Cheb.times Po.Cheb.sum Po.Cheb.triangle Po.Cheb.one Po.drift Po.times_near Po.narrowed_near Po.cut_near"
theorem spot_bounds (m : ℕ) (h : |y| ≤ 1) : spot m y ≤ m * (y + 1) ∧ m * (y + 1) ≤ spot m y + 1 := by
  refine ⟨?_, (Nat.le_ceil _).trans (mod_cast le_tsub_add)⟩
  --> ⊢ ↑(spot m y) ≤ ↑m * (y + 1)
  by_cases e : spot m y = 0
  --> e : spot m y = 0
  · exact e ▸ mod_cast mul_nonneg m.cast_nonneg (by linarith [abs_le.1 h])
  --> e : ¬spot m y = 0
  · exact (Nat.lt_ceil.1 (by unfold spot at *; omega)).le

#pace "Po.Cheb.abs_le Po.Cheb.near Po.Cheb.congr Po.Cheb.times Po.Cheb.sum Po.Cheb.triangle Po.Cheb.one Po.drift Po.times_near Po.narrowed_near Po.cut_near Po.spot_bounds"
theorem spot_mono : Monotone (spot m) := fun _ _ _ => by unfold spot; /-> ⊢ ⌈↑m * (x✝² + 1)⌉₊ - 1 ≤ ⌈↑m * (x✝¹ + 1)⌉₊ - 1 -/ gcongr

#pace "Po.Cheb.near Po.Cheb.congr Po.Cheb.times Po.Cheb.sum Po.Cheb.triangle Po.Cheb.one Po.drift Po.times_near Po.narrowed_near Po.cut_near Po.spot_bounds Po.spot_mono"
theorem spot_lt (h : m * (y + 1) ≤ n) (pos : 0 < n := by simp) : spot m y < n := by
  have := Nat.ceil_le.2 h
  --> this : ⌈↑m * (y + 1)⌉₊ ≤ n
  unfold spot
  --> ⊢ ⌈↑m * (y + 1)⌉₊ - 1 < n
  omega

#pace "Po.Cheb.congr Po.Cheb.times Po.Cheb.sum Po.Cheb.triangle Po.Cheb.one Po.drift Po.times_near Po.narrowed_near Po.cut_near Po.spot_bounds Po.spot_mono Po.spot_lt"
theorem crossing (f : ℕ → ℕ) {c : ℕ} (h : i ≤ n) (h0 : f i ≤ c) (h1 : c < f n) : ∃ z, i ≤ z ∧ z < n ∧ f z ≤ c ∧ c < f (z + 1) := by
  induction n, h using Nat.le_induction with
  --> h1 : c < f i  ⊢ ∃ z, i ≤ z ∧ z < i ∧ f z ≤ c ∧ c < f (z + 1)
  | base => omega
  --> ih : c < f n → ∃ z, i ≤ z ∧ z < n ∧ f z ≤ c ∧ c < f (z + 1);  h1 : c < f (n + 1)
  --> ⊢ ∃ z, i ≤ z ∧ z < n + 1 ∧ f z ≤ c ∧ c < f (z + 1)
  | succ n h ih => exact (le_or_gt (f n) c).elim (⟨n, h, by omega, ·, h1⟩) fun h => (ih h).imp (by omega)

#pace "Po.Cheb.times Po.Cheb.sum Po.Cheb.triangle Po.Cheb.one Po.drift Po.times_near Po.narrowed_near Po.cut_near Po.spot_bounds Po.spot_mono Po.spot_lt Po.crossing"
theorem In.coord (h : In x n) (lt : i < 5) : |coord x n i| ≤ 1 ∧ 0 < (hi n i - lo n i : ℝ) := by
  obtain ⟨h1, h2⟩ := (h.box i lt).imp_right Nat.add_one_le_of_lt
  --> h1 : po_lo n i ≤ spot 562949953421312 (x i);  h2 : spot 562949953421312 (x i) + 1 ≤ po_hi n i
  obtain ⟨h3, h4⟩ := spot_bounds 562949953421312 (h.abs i lt)
  --> h3 : ↑(spot 562949953421312 (x i)) ≤ ↑562949953421312 * (x i + 1)
  --> h4 : ↑562949953421312 * (x i + 1) ≤ ↑(spot 562949953421312 (x i)) + 1
  rify at h1 h2 h3 h4
  --> h3 : ↑(spot 562949953421312 (x i)) ≤ 562949953421312 * (x i + 1)
  --> h4 : 562949953421312 * (x i + 1) ≤ ↑(spot 562949953421312 (x i)) + 1
  --> h1 : ↑(po_lo n i) ≤ ↑(spot 562949953421312 (x i))
  --> h2 : ↑(spot 562949953421312 (x i)) + 1 ≤ ↑(po_hi n i)
  have pos : 0 < (hi n i - lo n i : ℝ) := by linarith
  rw [Po.coord, abs_le, le_div_iff₀ pos, div_le_one pos]
  --> ⊢ (-1 * (↑(po_hi n i) - ↑(po_lo n i)) ≤ 1125899906842624 * (x i + 1) - ↑(po_lo n i) - ↑(po_hi n i) ∧ 1125899906842624 * (x i + 1) - ↑(po_lo n i) - ↑(po_hi n i) ≤ ↑(po_hi n i) - ↑(po_lo n i)) ∧ 0 < ↑(po_hi n i) - ↑(po_lo n i)
  and_intros <;> linarith

#pace "Po.Cheb.sum Po.Cheb.triangle Po.Cheb.one Po.drift Po.times_near Po.narrowed_near Po.cut_near Po.spot_bounds Po.spot_mono Po.spot_lt Po.crossing Po.In.coord"
theorem In.above (h : In x n) (lt : a < 5) (e : above n i a = 1) : x a ≤ x i := by
  obtain ⟨le, t⟩ := (bit e).imp_right prod_one.1
  --> le : i ≤ a;  t : ∀ i_1 < a - i, sp_tie (po_patchOf n) (po_goalOf n) (i + i_1) = 1
  clear e
  induction a, le using Nat.le_induction with
  --> lt : i < 5;  t : ∀ i_1 < i - i, sp_tie (po_patchOf n) (po_goalOf n) (i + i_1) = 1  ⊢ x i ≤ x i
  | base => rfl
  --> ih : a < 5 → (∀ i_1 < a - i, sp_tie (po_patchOf n) (po_goalOf n) (i + i_1) = 1) → x a ≤ x i
  --> lt : a + 1 < 5;  t : ∀ i_1 < a + 1 - i, sp_tie (po_patchOf n) (po_goalOf n) (i + i_1) = 1
  --> ⊢ x (a + 1) ≤ x i
  | succ a le ih => exact (h.tie a (by omega) (by simpa [le] using t (a - i) (by omega))).trans (ih (by omega) fun e _ => t e (by omega))

#pace "Po.Cheb.triangle Po.Cheb.one Po.drift Po.times_near Po.narrowed_near Po.cut_near Po.spot_bounds Po.spot_mono Po.spot_lt Po.crossing Po.In.coord Po.In.above"
theorem In.busy (h : In x n) : idle n = 0 := sum_eq_zero fun i hi => sum_eq_zero fun j hj => if_neg fun ⟨le, t⟩ =>
  (((h.box i (mem_range.1 hi)).2.trans_le le).trans_le (h.box j (mem_range.1 hj)).1).not_ge (spot_mono (h.above (mem_range.1 hj) t))

#pace "Po.Cheb.one Po.drift Po.times_near Po.narrowed_near Po.cut_near Po.spot_bounds Po.spot_mono Po.spot_lt Po.crossing Po.In.coord Po.In.above Po.In.busy"
theorem abs_basis : |basis x n m| ≤ 1 := (abs_prod _ _).trans_le (prod_le_one (by simp) fun _ _ => abs_Tch)

#pace "Po.drift Po.times_near Po.narrowed_near Po.cut_near Po.spot_bounds Po.spot_mono Po.spot_lt Po.crossing Po.In.coord Po.In.above Po.In.busy Po.abs_basis"
theorem digit_add (ha : a < 5) (hi : i < 5) (hm : m < 128) : n / 128 ^ a % 128 = 0 → (n + m * 128 ^ a) / 128 ^ i % 128 = if i = a then m else n / 128 ^ i % 128 := by
  rw [mul_comm]
  --> ⊢ n / 128 ^ a % 128 = 0 → (n + 128 ^ a * m) / 128 ^ i % 128 = if i = a then m else n / 128 ^ i % 128
  interval_cases a <;> interval_cases i <;> simp <;> omega

#pace "Po.times_near Po.narrowed_near Po.cut_near Po.spot_bounds Po.spot_mono Po.spot_lt Po.crossing Po.In.coord Po.In.above Po.In.busy Po.abs_basis Po.digit_add"
theorem basis_add {key : ℕ} (ha : a < 5) (hm : m < 128) (h : key / 128 ^ a % 128 = 0) : basis x n (key + m * 128 ^ a) = basis x n key * Tch (coord x n a) m := by
  simp only [basis, ← prod_erase_mul _ _ (mem_range.2 ha), h, digit_add ha ha hm h, Tch_zero, mul_one, if_true]
  --> ⊢ (∏ a_1 ∈ (range 5).erase a, Tch (coord x n a_1) ((key + m * 128 ^ a) / 128 ^ a_1 % 128)) * Tch (coord x n a) m = (∏ a ∈ (range 5).erase a, Tch (coord x n a) (key / 128 ^ a % 128)) * Tch (coord x n a) m
  exact congrArg (· * _) (prod_congr rfl fun i m => by rw [digit_add ha (mem_range.1 (mem_of_mem_erase m)) hm h, if_neg (ne_of_mem_erase m)])

section
variable [H : Base] {s : ℕ}

#pace "Po.narrowed_near Po.cut_near Po.spot_bounds Po.spot_mono Po.spot_lt Po.crossing Po.In.coord Po.In.above Po.In.busy Po.abs_basis Po.digit_add Po.basis_add"
theorem NP_lt : NP < 124 := (bit H.forms).1

#pace "Po.cut_near Po.spot_bounds Po.spot_mono Po.spot_lt Po.crossing Po.In.coord Po.In.above Po.In.busy Po.abs_basis Po.digit_add Po.basis_add Po.NP_lt"
theorem axis_lt (ha : a < 5 := by omega) : axis n s a < 5 := ((bit H.trees).1 _ (Nat.mod_lt _ (by simp)) a ha).1

#pace "Po.spot_bounds Po.spot_mono Po.spot_lt Po.crossing Po.In.coord Po.In.above Po.In.busy Po.abs_basis Po.digit_add Po.basis_add Po.NP_lt Po.axis_lt"
theorem axis_inj (ha : a < 5) (hi : i < 5) (e : axis n s a = axis n s i) : a = i := by
  have {a} (ha : a < 5) : axis n s (5 + axis n s a) = a := ((bit H.trees).1 _ (Nat.mod_lt _ (by simp)) a ha).2
  rw [← this ha, e, this hi]

#pace "Po.spot_mono Po.spot_lt Po.crossing Po.In.coord Po.In.above Po.In.busy Po.abs_basis Po.digit_add Po.basis_add Po.NP_lt Po.axis_lt Po.axis_inj"
theorem axis_onto (n : ℕ) (ha : a < 5) : ∃ b < 5, axis n 0 b = a :=
  onto_of_inj (fun _ ha _ hb => axis_inj (mem_range.1 ha) (mem_range.1 hb)) (fun _ h => mem_range.2 (axis_lt h)) (card_range _) (mem_range.2 ha)

end

#pace "Po.spot_lt Po.crossing Po.In.coord Po.In.above Po.In.busy Po.abs_basis Po.digit_add Po.basis_add Po.NP_lt Po.axis_lt Po.axis_inj Po.axis_onto"
theorem In.kid (h : In x n) (pos : kids n ≠ 0) : ∃ i < kids n, Kid x n (kid0 n + i) := by
  have H := h.toBase
  --> H : Base
  have ok (i) (hi) := bit ((bit ((bit H.trees).2.1 n h.lt)).2.1 i hi)
  have ha : axis n 1 0 < 5 := axis_lt
  obtain ⟨i, -, hi, h1, h2⟩ := crossing (fun i => let t := if i = 0 then 0 else IV (interval (kid0 n + i - 1)) 1; lo n (axis n 1 0) * (1024 - t) + hi n (axis n 1 0) * t)
    (c := spot 562949953421312 (x (axis n 1 0)) * 1024) (kids n).zero_le (by simp [h.box _ ha])
    (by simp [pos, h.box _ ha, Nat.add_sub_assoc (Nat.pos_of_ne_zero pos), (ok (kids n - 1) (by omega)).2.2.2.2.2.2.2.2.1.resolve_left (by omega)])
  --> i : ℕ;  hi : i < po_kids n
  --> h1 : (let t := if i = 0 then 0 else po_IV (po_interval (po_kid0 n + i - 1)) 1; po_lo n (po_axis n 1 0) * (1024 - t) + po_hi n (po_axis n 1 0) * t) ≤ spot 562949953421312 (x (po_axis n 1 0)) * 1024
  --> h2 : spot 562949953421312 (x (po_axis n 1 0)) * 1024 < let t := if i + 1 = 0 then 0 else po_IV (po_interval (po_kid0 n + (i + 1) - 1)) 1; po_lo n (po_axis n 1 0) * (1024 - t) + po_hi n (po_axis n 1 0) * t
  obtain ⟨lt, hc, p, g, w, iv, l, r, -, box⟩ := ok i hi
  --> lt : n < po_kid0 n + i;  hc : po_kid0 n + i < po_nNode;  p : po_patchOf (po_kid0 n + i) = po_patchOf n
  --> g : po_goalOf (po_kid0 n + i) = po_goalOf n
  --> w : po_worker n ≠ po_nWork ∨ po_worker (po_kid0 n + i) ≤ po_nWork
  --> iv : po_interval (po_kid0 n + i) < po_nInterval
  --> l : po_IV (po_interval (po_kid0 n + i)) 0 = if i = 0 then 0 else po_IV (po_interval (po_kid0 n + i - 1)) 1
  --> r : po_IV (po_interval (po_kid0 n + i)) 1 ≤ 1024
  simp only [← l, i.add_one_ne_zero, if_false, Nat.add_succ_sub_one] at h1 h2 box
  --> h1 : po_lo n (po_axis n 1 0) * (1024 - po_IV (po_interval (po_kid0 n + i)) 0) + po_hi n (po_axis n 1 0) * po_IV (po_interval (po_kid0 n + i)) 0 ≤ …
  --> h2 : … < po_lo n (po_axis n 1 0) * (1024 - po_IV (po_interval (po_kid0 n + i)) 1) + po_hi n (po_axis n 1 0) * po_IV (po_interval (po_kid0 n + i)) 1
  refine ⟨i, hi, ?_⟩
  --> ⊢ Kid x n (po_kid0 n + i)
  clear ok l
  generalize kid0 n + i = c at *
  --> c : ℕ;  lt : n < c;  hc : c < po_nNode;  p : po_patchOf c = po_patchOf n
  --> g : po_goalOf c = po_goalOf n;  w : po_worker n ≠ po_nWork ∨ po_worker c ≤ po_nWork
  --> iv : po_interval c < po_nInterval;  r : po_IV (po_interval c) 1 ≤ 1024
  --> box : ∀ b_367 < 5, (1024 * po_lo c b_367 = po_lo n b_367 * (1024 - if b_367 = po_axis n 1 0 then po_IV (po_interval c) 0 else 1024 * 0) + po_hi n b_367 * if b_367 = po_axis n 1 0 then po_IV (po_interval c) 0 else 1024 * 0) ∧ 1024 * po_hi c b_367 = po_lo n b_367 * (1024 - if b_367 = po_axis n 1 0 then po_IV (po_interval c) 1 else 1024 * 1) + po_hi n b_367 * if b_367 = po_axis n 1 0 then po_IV (po_interval c) 1 else 1024 * 1
  --> h1 : po_lo n (po_axis n 1 0) * (1024 - po_IV (po_interval c) 0) + po_hi n (po_axis n 1 0) * po_IV (po_interval c) 0 ≤ …
  --> h2 : … < po_lo n (po_axis n 1 0) * (1024 - po_IV (po_interval c) 1) + po_hi n (po_axis n 1 0) * po_IV (po_interval c) 1
  --> ⊢ Kid x n c
  have rest (b) (hb : b < 5) (ne : b ≠ axis n 1 0) : lo c b = lo n b ∧ po_hi c b = po_hi n b := by simpa [ne, mul_comm] using box b hb
  specialize box _ ha
  simp only [if_true] at box
  --> box : 1024 * po_lo c (po_axis n 1 0) = po_lo n (po_axis n 1 0) * (1024 - po_IV (po_interval c) 0) + po_hi n (po_axis n 1 0) * po_IV (po_interval c) 0 ∧ 1024 * po_hi c (po_axis n 1 0) = po_lo n (po_axis n 1 0) * (1024 - po_IV (po_interval c) 1) + po_hi n (po_axis n 1 0) * po_IV (po_interval c) 1
  have mem : In x c := ⟨H, hc, h.abs, fun b hb => by_cases (fun e : b = axis n 1 0 => by subst e; omega) fun ne => by simpa only [rest b hb ne] using h.box b hb,
    by simpa only [p, g] using h.tie⟩
  refine ⟨mem, lt, ⟨p, g⟩, w, iv, ?_, fun b hb ne => by simp only [Po.coord, rest b hb ne]⟩
  --> ⊢ U x n 0 = ↑(po_IV (po_interval c) 0 + po_IV (po_interval c) 1) / 1024 - 1 + (↑(po_IV (po_interval c) 1) - ↑(po_IV (po_interval c) 0)) / 1024 * Po.coord x c (po_axis n 1 0)
  rify [r, (bit (bit H.intervals _ iv)).2.1.le.trans r] at box
  --> box : 1024 * ↑(po_lo c (po_axis n 1 0)) = ↑(po_lo n (po_axis n 1 0)) * (1024 - ↑(po_IV (po_interval c) 0)) + ↑(po_hi n (po_axis n 1 0)) * ↑(po_IV (po_interval c) 0) ∧ 1024 * ↑(po_hi c (po_axis n 1 0)) = ↑(po_lo n (po_axis n 1 0)) * (1024 - ↑(po_IV (po_interval c) 1)) + ↑(po_hi n (po_axis n 1 0)) * ↑(po_IV (po_interval c) 1)
  have := (eq_div_iff (mem.coord ha).2.ne').1 (Po.coord.eq_1 x ..)
  --> this : Po.coord x c (po_axis n 1 0) * (↑(po_hi c (po_axis n 1 0)) - ↑(po_lo c (po_axis n 1 0))) = 1125899906842624 * (x (po_axis n 1 0) + 1) - ↑(po_lo c (po_axis n 1 0)) - ↑(po_hi c (po_axis n 1 0))
  rw [U, Po.coord, div_eq_iff (h.coord ha).2.ne', Nat.cast_add]
  --> ⊢ 1125899906842624 * (x (po_axis n 1 0) + 1) - ↑(po_lo n (po_axis n 1 0)) - ↑(po_hi n (po_axis n 1 0)) = ((↑(po_IV (po_interval c) 0) + ↑(po_IV (po_interval c) 1)) / 1024 - 1 + …) * (↑(po_hi n (po_axis n 1 0)) - ↑(po_lo n (po_axis n 1 0)))
  linear_combination -this + (box.1 + box.2 + (box.2 - box.1) * Po.coord x c (axis n 1 0)) / 1024

#pace "Po.crossing Po.In.coord Po.In.above Po.In.busy Po.abs_basis Po.digit_add Po.basis_add Po.NP_lt Po.axis_lt Po.axis_inj Po.axis_onto Po.In.kid"
theorem In.job (h : In x n) (w : worker n ≤ nWork) : ∃ m, Ctx x m ∧ patchOf m = patchOf n ∧ goalOf m = goalOf n := by
  induction e : nNode - n using Nat.strong_induction_on generalizing n with | _ _ ih
  --> ih : ∀ m < n✝, ∀ {n : ℕ}, In x n → po_worker n ≤ po_nWork → po_nNode - n = m → ∃ m, Ctx x m ∧ po_patchOf m = po_patchOf n ∧ po_goalOf m = po_goalOf n
  --> e : po_nNode - n = n✝
  obtain w | w := w.lt_or_eq
  --> w : po_worker n < po_nWork
  · exact ⟨n, ⟨h, w⟩, rfl, rfl⟩
  --> w : po_worker n = po_nWork
  obtain ⟨i, -, mem, lt, same, le, -⟩ := h.kid (by simpa [w, h.busy, pos_iff_ne_zero] using (bit ((bit h.trees).2.1 n h.lt)).1)
  --> i : ℕ;  mem : In x (po_kid0 n + i);  lt : n < po_kid0 n + i
  --> same : po_patchOf (po_kid0 n + i) = po_patchOf n ∧ po_goalOf (po_kid0 n + i) = po_goalOf n
  --> le : po_worker n ≠ po_nWork ∨ po_worker (po_kid0 n + i) ≤ po_nWork
  --> cut✝ : U x n 0 = ↑(po_IV (po_interval (po_kid0 n + i)) 0 + po_IV (po_interval (po_kid0 n + i)) 1) / 1024 - 1 + (↑(po_IV (po_interval (po_kid0 n + i)) 1) - ↑(po_IV (po_interval (po_kid0 n + i)) 0)) / 1024 * Po.coord x (po_kid0 n + i) (po_axis n 1 0)
  --> rest✝ : ∀ b < 5, b ≠ po_axis n 1 0 → Po.coord x (po_kid0 n + i) b = Po.coord x n b
  simpa only [same] using ih _ (by have := mem.lt; omega) mem (by omega) rfl

#pace "Po.In.coord Po.In.above Po.In.busy Po.abs_basis Po.digit_add Po.basis_add Po.NP_lt Po.axis_lt Po.axis_inj Po.axis_onto Po.In.kid Po.In.job"
theorem In.abs_U (h : In x n) (ha : a < 5) : |U x n a| ≤ 1 := (h.coord (axis_lt (H := h.toBase))).1

#pace "Po.In.above Po.In.busy Po.abs_basis Po.digit_add Po.basis_add Po.NP_lt Po.axis_lt Po.axis_inj Po.axis_onto Po.In.kid Po.In.job Po.In.abs_U"
theorem In.tied (h : In x n) (ha : a < 5) (ne : tied n a ≠ 4) : U x n (tied n a) ≤ U x n a := by
  obtain ⟨lt, t, l, r⟩ := (((bit ((bit h.trees).2.1 n h.lt)).2.2 a ha).2.resolve_left ne).imp_right bit
  --> lt : po_tied n a < a;  t : po_above n (po_axis n 1 a) (po_axis n 1 (po_tied n a)) = 1
  --> l : po_lo n (po_axis n 1 a) = po_lo n (po_axis n 1 (po_tied n a))
  --> r : po_hi n (po_axis n 1 a) = po_hi n (po_axis n 1 (po_tied n a))
  have hb : axis n 1 (po_tied n a) < 5 := axis_lt (H := h.toBase)
  simp only [U, Po.coord, l, r]
  gcongr
  --> ⊢ 0 ≤ ↑(po_hi n (po_axis n 1 (po_tied n a))) - ↑(po_lo n (po_axis n 1 (po_tied n a)))
  exacts [(h.coord hb).2.le, h.above hb t]

#pace "Po.In.busy Po.abs_basis Po.digit_add Po.basis_add Po.NP_lt Po.axis_lt Po.axis_inj Po.axis_onto Po.In.kid Po.In.job Po.In.abs_U Po.In.tied"
theorem half_bounds [H : Base] (d : ℕ) : HALF (min 4095 d) ≤ 2 ^ 62 * ex (-d) ∧ 2 ^ 62 * ex (-d) ≤ HALF (min 4095 d) + 2 := by
  have e (d : ℕ) : 1 / (4 * R64 d) = 2 ^ 62 * ex (-d) := by
    rw [R64_eq, show (4 : ℝ) = 2 ^ 2 by norm_num]
    --> ⊢ 1 / (2 ^ 2 * ex (↑d - 4096)) = 2 ^ 62 * ex (-↑d)
    simp only [two_pow, ex_mul]
    --> ⊢ 1 / ex (64 * ↑2 + (↑d - 4096)) = ex (64 * ↑62 + -↑d)
    rw [div_eq_iff (ex_pos _).ne', ex_mul]
    --> ⊢ 1 = ex (64 * ↑62 + -↑d + (64 * ↑2 + (↑d - 4096)))
    ring_nf
    --> ⊢ 1 = ex 0
    simp [ex]
  have h := e _ ▸ bit H.halves (min 4095 d) (by omega)
  --> h : ↑(po_HALF (min 4095 d)) ≤ 2 ^ 62 * ex (-↑(min 4095 d)) ∧ 2 ^ 62 * ex (-↑(min 4095 d)) ≤ ↑(po_HALF (min 4095 d) + 2)
  obtain le | le := le_total d 4095
  --> le : d ≤ 4095
  · simpa [le] using h
  --> le : 4095 ≤ d
  have small {d : ℕ} (le : 4095 ≤ d) : 2 ^ 62 * ex (-d) < 2 ^ 0 := by
    rw [two_pow, two_pow, ex_mul]
    --> ⊢ ex (64 * ↑62 + -↑d) < ex (64 * ↑0)
    exact ex_mono (by rify at le ⊢; /-> le : 4095 ≤ ↑d  ⊢ 64 * 62 + -↑d < 64 * 0 -/ linarith)
  rw [(Nat.lt_one_iff (n := HALF _)).1 (mod_cast h.1.trans_lt (small (by omega))), Nat.cast_zero]
  --> ⊢ 0 ≤ 2 ^ 62 * ex (-↑d) ∧ 2 ^ 62 * ex (-↑d) ≤ 0 + 2
  constructor <;> linarith [ex_pos (-d), small le]


end
end Po
end

section -- Pos3.Rows


/-! The macro `forms`. -/

namespace Po
open Finset Numerics
noncomputable section

variable {v t M o j : ℕ} {u y : ℝ}

#pace "Po.abs_basis Po.digit_add Po.basis_add Po.NP_lt Po.axis_lt Po.axis_inj Po.axis_onto Po.In.kid Po.In.job Po.In.abs_U Po.In.tied Po.half_bounds"
theorem mono_cheb (hu : |u| ≤ 1) (e : y = (ends v 0 + ends v 1) / 1125899906842624 - 1 + (ends v 1 - ends v 0) / 1125899906842624 * u) : ∀ k, Cheb u (k + 1) (mono v k) (y ^ k)
  | 0 => Cheb.one.congr (fun i => by rw [mono]; split <;> rfl) (by simp)
  | k + 1 => (((mono_cheb hu e k).times hu).lin (mono_cheb hu e k) (by omega) ((ends v 1 - ends v 0) / 1125899906842624) ((ends v 0 + ends v 1) / 1125899906842624 - 1)).congr
    (fun i => by rw [mono, add_comm (_ * timesU ..)]; rfl) (by linear_combination -y ^ k * e)

#pace "Po.digit_add Po.basis_add Po.NP_lt Po.axis_lt Po.axis_inj Po.axis_onto Po.In.kid Po.In.job Po.In.abs_U Po.In.tied Po.half_bounds Po.mono_cheb"
theorem Row.abs (h : Row v y u t) : |ψ v y t| ≤ 1 := by simpa using le_trans (h.near 0 (Nat.zero_le _)) (Nat.cast_le.2 h.all)

#pace "Po.basis_add Po.NP_lt Po.axis_lt Po.axis_inj Po.axis_onto Po.In.kid Po.In.job Po.In.abs_U Po.In.tied Po.half_bounds Po.mono_cheb Po.Row.abs"
theorem ψ_sign (r s : ℕ) : ψ v y (2 * r + s % 2) = (-1) ^ s * ψ v y (2 * r) := by
  simp [ψ, Nat.mul_add_div, sign_congr (a := 2 * r + s % 2) (b := s) (by omega)]

#pace "Po.NP_lt Po.axis_lt Po.axis_inj Po.axis_onto Po.In.kid Po.In.job Po.In.abs_U Po.In.tied Po.half_bounds Po.mono_cheb Po.Row.abs Po.ψ_sign"
theorem opOf_eq (ho : o < sp_nOp (famOf v)) : opIn v o j y = R64 (sc (rowAt v + (j * sp_nOp (famOf v) + o))) * ψ v y (2 * (j * sp_nOp (famOf v) + o)) := by
  rw [ψ, Nat.mul_div_right _ two_pos, (div_mod j ho).1, (div_mod j ho).2, pow_mul, neg_one_sq, one_pow, one_mul, mul_div_cancel₀ _ (R64_eq _ ▸ ex_pos _).ne']

#pace "Po.axis_lt Po.axis_inj Po.axis_onto Po.In.kid Po.In.job Po.In.abs_U Po.In.tied Po.half_bounds Po.mono_cheb Po.Row.abs Po.ψ_sign Po.opOf_eq"
theorem Row.abs_opOf (h : Row v y u (2 * (j * sp_nOp (famOf v) + o))) (hv : v < nPlain) (ho : o < sp_nOp (famOf v)) : |opOf (famOf v) o j y| ≤ R64 (sc (rowAt v + (j * sp_nOp (famOf v) + o))) := by
  grw [show opOf _ o j y = opIn v o j y by simp [opIn, mixed, mix, hv, ho], opOf_eq ho, abs_mul, h.abs, mul_one, R64, Real.abs_exp]

#pace "Po.axis_inj Po.axis_onto Po.In.kid Po.In.job Po.In.abs_U Po.In.tied Po.half_bounds Po.mono_cheb Po.Row.abs Po.ψ_sign Po.opOf_eq Po.Row.abs_opOf"
theorem leading_spec (n : ℕ) : ∑ k ∈ range (leading v t n), power v t k * y ^ k = ∑ k ∈ range n, power v t k * y ^ k := by
  induction n with
  --> ⊢ ∑ k ∈ range (po_leading v t 0), po_power v t k * y ^ k = ∑ k ∈ range 0, po_power v t k * y ^ k
  | zero => rw [leading]; /-> ⊢ ∑ k ∈ range (if 0 = 0 then 0 else if po_power v t (0 - 1) = 0 then po_leading v t (0 - 1) else 0), po_power v t k * y ^ k = … -/ rfl
  --> ih : ∑ k ∈ range (po_leading v t n), po_power v t k * y ^ k = ∑ k ∈ range n, po_power v t k * y ^ k
  --> ⊢ ∑ k ∈ range (po_leading v t (n + 1)), po_power v t k * y ^ k = ∑ k ∈ range (n + 1), po_power v t k * y ^ k
  | succ n ih => rw [leading, if_neg n.add_one_ne_zero]; /-> ⊢ ∑ k ∈ range (if po_power v t (n + 1 - 1) = 0 then po_leading v t (n + 1 - 1) else n + 1), po_power v t k * y ^ k = … -/ split <;> simp_all [sum_range_succ]

variable [C : Base] (hw : v < nView)
include hw

#pace "Po.axis_onto Po.In.kid Po.In.job Po.In.abs_U Po.In.tied Po.half_bounds Po.mono_cheb Po.Row.abs Po.ψ_sign Po.opOf_eq Po.Row.abs_opOf Po.leading_spec"
theorem plain_ok : plainOk v (plainOf v) = 1 := ((bit C.forms).2.2.2.2 _ hw).2.2.1

#pace "Po.In.kid Po.In.job Po.In.abs_U Po.In.tied Po.half_bounds Po.mono_cheb Po.Row.abs Po.ψ_sign Po.opOf_eq Po.Row.abs_opOf Po.leading_spec Po.plain_ok"
theorem cell_le (hM : M ≤ NP) (ht : t ≤ 1) : cell (rowAt v) M t ≤ WORDS := by
  obtain ⟨-, le, -, h⟩ := bit C.forms
  --> le : 16 * (po_nRow + (po_NP / 8 * 2 + 1) * po_nRow) + po_NP % 8 ≤ 201326592
  --> h : (∀ a_161 < sp_nFam, a_161 < po_nView ∧ a_161 < po_nPlain ∧ po_famOf a_161 = a_161 ∧ po_ends a_161 0 = 0 ∧ po_ends a_161 1 = 1125899906842624) ∧ ∀ w_162 < po_nView, sp_nPow (po_famOf w_162) 0 ≤ po_NP ∧ po_rowAt w_162 ≤ po_nRow ∧ po_plainOk w_162 (po_plainOf w_162) = 1 ∧ ∀ r_163 < po_rows (po_famOf w_162), r_163 < 4096 ∧ po_rowAt w_162 + r_163 < po_nRow ∧ po_viewOf (po_rowAt w_162 + r_163) = w_162
  grw [cell, ht, (h.2 _ hw).2.1]
  --> ⊢ 16 * (po_nRow + (M / 8 * 2 + 1) * po_nRow) + M % 8 ≤ 201326592
  obtain e | lt := (Nat.div_le_div_right (c := 8) hM).eq_or_lt
  --> e : M / 8 = po_NP / 8
  · rw [e]; /-> ⊢ 16 * (po_nRow + (po_NP / 8 * 2 + 1) * po_nRow) + M % 8 ≤ 201326592 -/ omega
  --> lt : M / 8 < po_NP / 8
  · obtain e | pos := nRow.eq_zero_or_pos
    --> e : po_nRow = 0
    · rw [e]; /-> ⊢ 16 * (0 + (M / 8 * 2 + 1) * 0) + M % 8 ≤ 201326592 -/ omega
    --> pos : po_nRow > 0
    · nlinarith only [le, lt, pos, M.mod_lt (y := 8) (by simp), Nat.zero_le (NP % 8)]

#pace "Po.In.job Po.In.abs_U Po.In.tied Po.half_bounds Po.mono_cheb Po.Row.abs Po.ψ_sign Po.opOf_eq Po.Row.abs_opOf Po.leading_spec Po.plain_ok Po.cell_le"
theorem plain_cheb (hu : |u| ≤ 1) (hy : y = (ends v 0 + ends v 1) / 1125899906842624 - 1 + (ends v 1 - ends v 0) / 1125899906842624 * u) (hj : j < sp_nMode (famOf v)) (ho : o < sp_nOp (famOf v)) :
    Cheb u (plainLen (rowAt v + j * sp_nOp (famOf v) + o)) (plain (rowAt v + j * sp_nOp (famOf v) + o)) (opOf (famOf v) o j y) := by
  obtain ⟨le, -, -, h⟩ := (bit C.forms).2.2.2.2 _ hw
  --> le : sp_nPow (po_famOf v) 0 ≤ po_NP
  --> h : ∀ r_163 < po_rows (po_famOf v), r_163 < 4096 ∧ po_rowAt v + r_163 < po_nRow ∧ po_viewOf (po_rowAt v + r_163) = v
  have ht := (index_lt hj ho).trans_eq (mul_comm ..)
  --> ht : j * sp_nOp (po_famOf v) + o < sp_nOp (po_famOf v) * sp_nMode (po_famOf v)
  have w := (h _ ht).2.2
  --> w : po_viewOf (po_rowAt v + (j * sp_nOp (po_famOf v) + o)) = v
  rw [add_assoc]
  --> ⊢ Cheb u (po_plainLen (po_rowAt v + (j * sp_nOp (po_famOf v) + o))) (po_plain (po_rowAt v + (j * sp_nOp (po_famOf v) + o))) (opOf (po_famOf v) o j y)
  refine (congr_arg₂ _ (funext fun i => ?_) ?_).mpr (Cheb.triangle (mono_cheb hu hy) (power (famOf v) (j * sp_nOp (famOf v) + o)) _)
  --> i : ℕ
  --> ⊢ po_plain … i = ∑ e ∈ range (po_plainLen … - i), po_power (po_famOf v) (j * sp_nOp (po_famOf v) + o) (i + e) * po_mono v (i + e) i
  · simp only [plain, w, Nat.add_sub_cancel_left]
  --> ⊢ opOf (po_famOf v) o j y = ∑ e ∈ range …, po_power (po_famOf v) (j * sp_nOp (po_famOf v) + o) e * y ^ e
  rw [plainLen, w, Nat.add_sub_cancel_left, leading_spec, sum_cut le fun k hk => by simp [power, hk.not_gt]]
  --> ⊢ opOf (po_famOf v) o j y = ∑ i ∈ range (sp_nPow (po_famOf v) 0), po_power (po_famOf v) (j * sp_nOp (po_famOf v) + o) i * y ^ i
  exact sum_eq fun k hk => by rw [power, if_pos ⟨ht, hk⟩, (div_mod j ho).1, (div_mod j ho).2]

#pace "Po.In.abs_U Po.In.tied Po.half_bounds Po.mono_cheb Po.Row.abs Po.ψ_sign Po.opOf_eq Po.Row.abs_opOf Po.leading_spec Po.plain_ok Po.cell_le Po.plain_cheb"
theorem row_spec (hu : |u| ≤ 1) (hy : y = (ends v 0 + ends v 1) / 1125899906842624 - 1 + (ends v 1 - ends v 0) / 1125899906842624 * u) (ht : t / 2 < rows (famOf v)) : Row v y u t := by
  obtain ⟨lt, hr, w⟩ := ((bit C.forms).2.2.2.2 _ hw).2.2.2 _ ht
  --> lt : t / 2 < 4096;  hr : po_rowAt v + t / 2 < po_nRow;  w : po_viewOf (po_rowAt v + t / 2) = v
  obtain ⟨last, all, top, le, len, step⟩ := bit ((bit C.forms).2.2.1 _ hr)
  --> last : po_rowError (po_rowAt v + t / 2) ≤ ↑((fun k_151 => po_FW (16 * (po_rowAt v + t / 2 + (k_151 / 8 * 2 + 1) * po_nRow) + k_151 % 8)) po_NP)
  --> all : (fun k_151 => po_FW (16 * (po_rowAt v + t / 2 + (k_151 / 8 * 2 + 1) * po_nRow) + k_151 % 8)) 0 ≤ 9223372036854775808
  --> top : po_sc (po_rowAt v + t / 2) ≤ po_top (po_viewOf (po_rowAt v + t / 2))
  --> le : po_rowLen (po_rowAt v + t / 2) ≤ po_NP
  --> len : ∀ c_156 < sp_nOp (po_famOf (po_viewOf (po_rowAt v + t / 2))), po_plainLen (po_rowAt (po_plainOf (po_viewOf (po_rowAt v + t / 2))) + (po_rowAt v + t / 2 - po_rowAt (po_viewOf (po_rowAt v + t / 2))) / sp_nOp (po_famOf (po_viewOf (po_rowAt v + t / 2))) * sp_nOp (po_famOf (po_viewOf (po_rowAt v + t / 2))) + c_156) ≤ po_rowLen (po_rowAt v + t / 2)
  let F (k s i : ℕ) := FW (cell (rowAt v + t / 2) k s + i)
  have word (k : ℕ) (hk : k < NP) : F (k + 1) 1 0 + |ub (F k 0 0)| ≤ F k 1 0 ∧ F k 0 0 + F k 0 8 = 2 * B ∧ F k 0 0 = if k < rowLen (rowAt v + t / 2) then rowWord (rowAt v + t / 2) k else B := by
    obtain ⟨a, b : 0 < F k 0 0, c : F k 0 0 - 1 + F k 0 8 = _, d⟩ := bit ((step k (by omega)).2.resolve_left hk.ne)
    --> a : (fun k_151 => po_FW (16 * (po_rowAt v + t / 2 + (k_151 / 8 * 2 + 1) * po_nRow) + k_151 % 8)) (k + 1) + (max (po_FW (16 * (po_rowAt v + t / 2 + k / 8 * 2 * po_nRow) + k % 8)) 9223372036854775808 - min (po_FW (16 * (po_rowAt v + t / 2 + k / 8 * 2 * po_nRow) + k % 8)) 9223372036854775808) ≤ (fun k_151 => po_FW (16 * (po_rowAt v + t / 2 + (k_151 / 8 * 2 + 1) * po_nRow) + k_151 % 8)) k
    --> b : 0 < F k 0 0;  c : F k 0 0 - 1 + F k 0 8 = 18446744073709551615
    --> d : po_FW (16 * (po_rowAt v + t / 2 + k / 8 * 2 * po_nRow) + k % 8) = if k < po_rowLen (po_rowAt v + t / 2) then po_rowWord (po_rowAt v + t / 2) k else 9223372036854775808
    exact ⟨by rw [ub, ← Nat.cast_ofNat (n := nat_lit 9223372036854775808), ← cast_dist, ← Nat.cast_add]; exact Nat.cast_le.2 a, by clear * - b c; omega, d⟩
  replace step (k : ℕ) (hk : k ≤ NP) : F k 1 8 = F k 1 0 := (step k (by omega)).1
  have e (k s : ℕ) : FW (cell (rowAt v) k s + 8 * t) = if t % 2 = 0 then F k s 0 else F k s 8 := by split <;> exact congrArg _ (by unfold cell; omega)
  refine ⟨by omega, by rwa [w] at top, by rwa [e, step 0 (by simp), ite_self], fun k hk => ?_, fun M hM => ?_⟩
  --> k : ℕ;  hk : k < po_NP  ⊢ po_FW (cell (po_rowAt v) k 0 + 8 * t) ≤ 2 * 9223372036854775808
  · have := (word k hk).2.1
    --> this : F k 0 0 + F k 0 8 = 2 * 9223372036854775808
    rw [e]
    --> ⊢ (if t % 2 = 0 then F k 0 0 else F k 0 8) ≤ 2 * 9223372036854775808
    split <;> omega
  --> M : ℕ;  hM : M ≤ po_NP
  --> ⊢ Near (9223372036854775808 * ψ v y t) (∑ k ∈ range M, Tch u k * ub (po_FW (cell (po_rowAt v) k 0 + 8 * t))) ↑(po_FW (cell (po_rowAt v) M 1 + 8 * t))
  rw [e, step M hM, ite_self]
  --> ⊢ Near (9223372036854775808 * ψ v y t) … ↑(F M 1 0)
  suffices Near _ (∑ k ∈ range M, Tch u k * ub (F k 0 0)) (F M 1 0) from (this.shrink (c := (-1) ^ t) (by simp)).cast (congrArg₂ _ (mul_left_comm ..) <|
    (sum_eq fun k hk => by
      --> this : Near (9223372036854775808 * (opIn v (t / 2 % sp_nOp (po_famOf v)) (t / 2 / sp_nOp (po_famOf v)) y / po_R64 (po_sc (po_rowAt v + t / 2)))) (∑ k ∈ range M, Tch u k * ub (F k 0 0)) ↑(F M 1 0)
      --> k : ℕ;  hk : k < M
      --> ⊢ Tch u k * ub (po_FW (cell (po_rowAt v) k 0 + 8 * t)) = (-1) ^ t * (Tch u k * ub (F k 0 0))
      simp only [e, neg_one_pow_eq_ite, Nat.even_iff]
      --> ⊢ Tch u k * ub (if t % 2 = 0 then F k 0 0 else F k 0 8) = (if t % 2 = 0 then 1 else -1) * (Tch u k * ub (F k 0 0))
      split
      --> h✝ : t % 2 = 0  ⊢ Tch u k * ub (F k 0 0) = 1 * (Tch u k * ub (F k 0 0))
      · ring
      --> h✝ : ¬t % 2 = 0  ⊢ Tch u k * ub (F k 0 8) = -1 * (Tch u k * ub (F k 0 0))
      · have := (word k (by omega)).2.1; rify at this; unfold ub; linear_combination Tch u k * this).trans (mul_sum ..).symm) le_rfl
  --> ⊢ Near (9223372036854775808 * (opIn v (t / 2 % sp_nOp (po_famOf v)) (t / 2 / sp_nOp (po_famOf v)) y / po_R64 (po_sc (po_rowAt v + t / 2)))) (∑ k ∈ range M, Tch u k * ub (F k 0 0)) ↑(F M 1 0)
  induction hM using Nat.decreasingInduction with
  | self =>
    --> ⊢ Near … (∑ k ∈ range po_NP, Tch u k * ub (F k 0 0)) ↑(F po_NP 1 0)
    obtain ⟨hv, -, fam, l, r, -⟩ := bit (plain_ok hw)
    --> hv : po_plainOf v < po_nView;  fam : po_famOf (po_plainOf v) = po_famOf v
    --> l : po_ends (po_plainOf v) 0 = po_ends v 0;  r : po_ends (po_plainOf v) 1 = po_ends v 1
    have (c : ℕ) := plain_cheb (j := t / 2 / sp_nOp (famOf v)) (o := c) (y := y) hv hu (by rwa [l, r])
    --> this : ∀ (c : ℕ), t / 2 / sp_nOp (po_famOf v) < sp_nMode (po_famOf (po_plainOf v)) → c < sp_nOp (po_famOf (po_plainOf v)) → Cheb u (po_plainLen (po_rowAt (po_plainOf v) + t / 2 / sp_nOp (po_famOf v) * sp_nOp (po_famOf (po_plainOf v)) + c)) (po_plain (po_rowAt (po_plainOf v) + t / 2 / sp_nOp (po_famOf v) * sp_nOp (po_famOf (po_plainOf v)) + c)) (opOf (po_famOf (po_plainOf v)) c (t / 2 / sp_nOp (po_famOf v)) y)
    simp only [rowError, w, fam, Nat.add_sub_cancel_left] at this last len
    --> this : ∀ (c : ℕ), t / 2 / sp_nOp (po_famOf v) < sp_nMode (po_famOf v) → c < sp_nOp (po_famOf v) → Cheb u (po_plainLen (po_rowAt (po_plainOf v) + t / 2 / sp_nOp (po_famOf v) * sp_nOp (po_famOf v) + c)) (po_plain (po_rowAt (po_plainOf v) + t / 2 / sp_nOp (po_famOf v) * sp_nOp (po_famOf v) + c)) (opOf (po_famOf v) c (t / 2 / sp_nOp (po_famOf v)) y)
    --> len : ∀ c_156 < sp_nOp (po_famOf v), po_plainLen (po_rowAt (po_plainOf v) + t / 2 / sp_nOp (po_famOf v) * sp_nOp (po_famOf v) + c_156) ≤ po_rowLen (po_rowAt v + t / 2)
    refine (Near.sum fun i _ => .shrink le_rfl (abs_Tch (u := u) (k := i))).cast (congrArg₂ _ ?_ ?_) last
    --> ⊢ 9223372036854775808 * … = ∑ i ∈ range (po_rowLen (po_rowAt v + t / 2)), Tch u i * ((∑ x ∈ range (sp_nOp (po_famOf v)), if po_mixed v (t / 2 % sp_nOp (po_famOf v)) x = 0 then 0 else po_mix v (t / 2 % sp_nOp (po_famOf v)) x * po_plain (po_rowAt (po_plainOf v) + t / 2 / sp_nOp (po_famOf v) * sp_nOp (po_famOf v) + x) i) * (9223372036854775808 / po_R64 (po_sc (po_rowAt v + t / 2))))
    · rw [opIn, ← (Cheb.sum (fun c hc => (this c (Nat.div_lt_of_lt_mul ht) hc).grow (len c hc)) _).2]
      simp only [sum_mul, sum_div, mul_sum]
      exact sum_eq fun i _ => sum_eq fun c _ => by split <;> ring
    --> ⊢ ∑ k ∈ range po_NP, Tch u k * ub (F k 0 0) = ∑ i ∈ range (po_rowLen (po_rowAt v + t / 2)), Tch u i * (↑(po_rowWord (po_rowAt v + t / 2) i) - 9223372036854775808)
    refine (sum_subset_zero_on_sdiff (range_mono le) (fun k hk => ?_) fun k hk => ?_).symm <;> simp only [mem_sdiff, mem_range] at hk <;> simp [(word k (by omega)).2.2, hk, ub, mul_comm]
  | of_succ k hk ih =>
    --> k : ℕ;  hk : k < po_NP
    --> ih : Near (9223372036854775808 * (opIn v (t / 2 % sp_nOp (po_famOf v)) (t / 2 / sp_nOp (po_famOf v)) y / po_R64 (po_sc (po_rowAt v + t / 2)))) (∑ k ∈ range (k + 1), Tch u k * ub (F k 0 0)) ↑(F (k + 1) 1 0)
    --> ⊢ Near … (∑ k ∈ range k, Tch u k * ub (F k 0 0)) ↑(F k 1 0)
    refine (ih.trans le_rfl).cast rfl (le_trans ?_ (word k hk).1)
    --> ⊢ ↑(F (k + 1) 1 0) + |∑ k ∈ range (k + 1), Tch u k * ub (F k 0 0) - ∑ k ∈ range k, Tch u k * ub (F k 0 0)| ≤ ↑(F (k + 1) 1 0) + |ub (F k 0 0)|
    grw [sum_range_succ_sub_sum, abs_mul, abs_Tch, one_mul]


end
end Po
end

section -- Pos3.Paths



/-! The macros `automata` and `shares`. -/

namespace Po
open Finset Numerics
noncomputable section

section
variable {x : ℕ → ℝ} {node a m s i j t y z n o J K : ℕ} {layer suffix : ℕ → ℕ} {L : ℕ → ℕ → ℕ} {v w : ℕ → ℝ} {g : ℝ → ℝ}

#pace "Po.In.tied Po.half_bounds Po.mono_cheb Po.Row.abs Po.ψ_sign Po.opOf_eq Po.Row.abs_opOf Po.leading_spec Po.plain_ok Po.cell_le Po.plain_cheb Po.row_spec"
theorem ex_sub (s t : ℝ) : ex (s - t) = ex s / ex t := by simp [eq_div_iff (ex_pos t).ne', ex_mul]

#pace "Po.half_bounds Po.mono_cheb Po.Row.abs Po.ψ_sign Po.opOf_eq Po.Row.abs_opOf Po.leading_spec Po.plain_ok Po.cell_le Po.plain_cheb Po.row_spec Po.ex_sub"
theorem Run.of {big X : ℕ → ℕ} (hX : ∀ q, (X q)¦mag = min 2251799813685247 (big q)) (h : ∀ j < s¦count, (X (s¦first + j))¦tag / 2 < rows (fam% a))
    (e : m = if y < 2251799813685247 then y else ∑ j ∈ range s¦count, big (s¦first + j)) (hy : y = ∑ j ∈ range s¦count, (X (s¦first + j))¦mag) : Run node a big X s m :=
  ⟨e.trans (ite_eq_right_iff.2 fun lt => hy.trans (sum_eq fun j hj => by have := (le_sum hj _).trans_lt (hy ▸ lt); rw [hX] at this ⊢; omega)), hX, h⟩

#pace "Po.mono_cheb Po.Row.abs Po.ψ_sign Po.opOf_eq Po.Row.abs_opOf Po.leading_spec Po.plain_ok Po.cell_le Po.plain_cheb Po.row_spec Po.ex_sub Po.Run.of"
theorem outOf_le (h : ∀ i < nEdge (6 * node + a), v i ≤ w i) : outOf node a s v ≤ outOf node a s w := sum_le fun i hi => by split <;> simp [h i hi]

#pace "Po.Row.abs Po.ψ_sign Po.opOf_eq Po.Row.abs_opOf Po.leading_spec Po.plain_ok Po.cell_le Po.plain_cheb Po.row_spec Po.ex_sub Po.Run.of Po.outOf_le"
theorem abs_Λ {w} : |Λ node w m a s J| ≤ Λ node (fun a e j => |w a e j|) m a s J := by
  induction m generalizing a s J with
  --> ⊢ |Λ node w 0 a s J| ≤ Λ node (fun a e j => |w a e j|) 0 a s J
  | zero => simp [Λ]
  --> ih : ∀ {a s J : ℕ}, |Λ node w m a s J| ≤ Λ node (fun a e j => |w a e j|) m a s J
  --> ⊢ |Λ node w (m + 1) a s J| ≤ Λ node (fun a e j => |w a e j|) (m + 1) a s J
  | succ m ih => exact (abs_sum_le_sum_abs ..).trans (sum_le fun i _ => by split <;> simp; /-> i : ℕ;  x✝ : i < po_nEdge (6 * node + a);  h✝ : po_edge (po_edgeAt (6 * node + a) + i) % 64 = s  ⊢ |w a (po_edgeAt (6 * node + a) + i) (J % 256)| * |Λ node w m (a + 1) (po_edge (po_edgeAt (6 * node + a) + i) / 64 % 64) (J / 256)| ≤ |w a (po_edgeAt (6 * node + a) + i) (J % 256)| * Λ node (fun a e j => |w a e j|) m (a + 1) (po_edge (po_edgeAt (6 * node + a) + i) / 64 % 64) (J / 256) -/ grw [ih])

#pace "Po.ψ_sign Po.opOf_eq Po.Row.abs_opOf Po.leading_spec Po.plain_ok Po.cell_le Po.plain_cheb Po.row_spec Po.ex_sub Po.Run.of Po.outOf_le Po.abs_Λ"
theorem Bounded.abs {T tot} (h : (job% Bounded) a L T tot) (hy : y < layer (a + 1) - layer a) (hs : s < nState (6 * node + a)) : |Ψ a L id y s| ≤ Ψ a L abs y s ∧ |Ψ a L id y s| ≤ 1 :=
  (and_iff_left_of_imp (le_trans · (h y hy s hs).1)).2 (by rw [Psi, abs_mul, abs_of_pos (ex_pos _)]; /-> ⊢ |Γ x node a id s (suffix (layer a + y) % 1099511627776)| * ex (8192 * (5 - ↑a) - ↑(L y s)) ≤ Psi x node layer suffix a L _root_.abs y s -/ exact mul_le_mul_of_nonneg_right abs_Λ (ex_pos _).le)

#pace "Po.opOf_eq Po.Row.abs_opOf Po.leading_spec Po.plain_ok Po.cell_le Po.plain_cheb Po.row_spec Po.ex_sub Po.Run.of Po.outOf_le Po.abs_Λ Po.Bounded.abs"
theorem termAt_succ : termAt x node K (m + 1) a z = opAt x node K a (z % 32) * termAt x node K m (a + 1) (z / 32) := by
  simp [termAt, prod_range_succ', mul_comm (opAt ..), Nat.div_div_eq_div_mul, pow_succ', add_assoc, add_comm 1]

#pace "Po.Row.abs_opOf Po.leading_spec Po.plain_ok Po.cell_le Po.plain_cheb Po.row_spec Po.ex_sub Po.Run.of Po.outOf_le Po.abs_Λ Po.Bounded.abs Po.termAt_succ"
theorem prod_axes [Base] (w : ℕ → ℝ) : ∏ a ∈ range 5, w (axis node 0 a) = ∏ a ∈ range 5, w a :=
  prod_nbij _ (fun _ h => mem_range.2 (axis_lt (mem_range.1 h))) (fun _ a _ b => axis_inj (mem_range.1 a) (mem_range.1 b))
    (fun _ h => by simpa using axis_onto node (mem_range.1 h)) fun _ _ => rfl

namespace Ctx
variable (C : Ctx x node)
include C

#pace "Po.leading_spec Po.plain_ok Po.cell_le Po.plain_cheb Po.row_spec Po.ex_sub Po.Run.of Po.outOf_le Po.abs_Λ Po.Bounded.abs Po.termAt_succ Po.prod_axes"
theorem ok : type_of% ((bit C.automata node C.lt).resolve_left C.work.not_ge) := (bit C.automata node C.lt).resolve_left C.work.not_ge

#pace "Po.plain_ok Po.cell_le Po.plain_cheb Po.row_spec Po.ex_sub Po.Run.of Po.outOf_le Po.abs_Λ Po.Bounded.abs Po.termAt_succ Po.prod_axes Po.Ctx.ok"
theorem on (ha : a < 5) : Layer x node a := by
  have H := C.toBase
  --> H : Base
  obtain ⟨f, seg, le, op, w, fam, l, r, arc, into⟩ := bit (C.ok.2.2.2.2.1 a ha)
  --> f : fam% a < sp_nFam;  seg : sp_nSeg fam% a = 1;  le : sp_nOp fam% a ≤ 32
  --> op : ∀ t_433 < sp_nT (po_patchOf node), sp_op (po_patchOf node) t_433 (po_axis node 0 a) < sp_nOp fam% a
  --> w : view% a < po_nView;  fam : po_famOf view% a = fam% a
  --> l : po_ends (view% a) 0 = po_lo node (po_axis node 0 a)
  --> r : po_ends (view% a) 1 = po_hi node (po_axis node 0 a)
  --> arc : ∀ e_434 < po_nEdge (6 * node + a), (fun e_427 => if po_wman e_427 ≤ 4611686018427387904 ∧ po_edge e_427 % 64 < po_nState (6 * node + a) ∧ po_edge e_427 / 64 % 64 < po_nState (6 * node + a + 1) ∧ po_edge e_427 / 4096 % 32 < sp_nOp fam% a ∧ po_close (po_exact e_427) (po_sv (po_wman e_427) * po_R64 (po_edge e_427 / 35184372088832 % 8192) / 4611686018427387904) = 1 then 1 else 0) (po_edgeAt (6 * node + a) + e_434) = 1
  --> into : ∀ t_435 < po_nState (6 * node + a + 1), (fun t_429 y_430 => if y_430 / 131072 % 128 ≤ y_430 / 16777216 % 128 ∧ y_430 / 16777216 % 128 ≤ po_nEdge (6 * node + a) ∧ ∀ e_432 < y_430 / 16777216 % 128, e_432 < y_430 / 131072 % 128 ∨ po_edge (po_edgeAt (6 * node + a) + e_432) / 64 % 64 = t_429 then 1 else 0) t_435 (po_edge (po_edgeAt (6 * node + a) + t_435)) = 1
  obtain ⟨hu, pos⟩ := C.coord (axis_lt (n := node) (s := 0) ha)
  --> hu : |coord x node (po_axis node 0 a)| ≤ 1
  --> pos : 0 < ↑(po_hi node (po_axis node 0 a)) - ↑(po_lo node (po_axis node 0 a))
  exact ⟨w, fam, ⟨le, op⟩, ⟨f, seg⟩, fun h => row_spec w hu (by rw [l, r, Po.coord]; field_simp; ring) (fam ▸ h), fun i h => (bit (arc i h)).imp_right (.imp_right (.imp_right And.left)),
    fun i h => bit (bit (arc i h)).2.2.2.2, fun t h => bit (into t h)⟩

#pace "Po.cell_le Po.plain_cheb Po.row_spec Po.ex_sub Po.Run.of Po.outOf_le Po.abs_Λ Po.Bounded.abs Po.termAt_succ Po.prod_axes Po.Ctx.ok Po.Ctx.on"
theorem ops_spec (ht : t < sp_nT (patchOf node)) : ops node t < 32 ^ 5 ∧ ∀ a < 5, ops node t / 32 ^ a % 32 = sp_op (patchOf node) t (axis node 0 a) := by
  have h a ha := ((C.on (a := a) ha).nOp.2 t ht).trans_le (C.on ha).nOp.1
  --> h : ∀ a < 5, sp_op (po_patchOf node) t (po_axis node 0 a) < 32
  simp only [Nat.forall_lt_succ_right] at h ⊢
  --> h : (((((∀ m < 0, sp_op (po_patchOf node) t (po_axis node 0 m) < 32) ∧ sp_op (po_patchOf node) t (po_axis node 0 0) < 32) ∧ sp_op (po_patchOf node) t (po_axis node 0 1) < 32) ∧ sp_op (po_patchOf node) t (po_axis node 0 2) < 32) ∧ sp_op (po_patchOf node) t (po_axis node 0 3) < 32) ∧ sp_op (po_patchOf node) t (po_axis node 0 4) < 32
  --> ⊢ (long)
  simp [ops, C.work.not_ge, sum_range_succ]
  omega

#pace "Po.plain_cheb Po.row_spec Po.ex_sub Po.Run.of Po.outOf_le Po.abs_Λ Po.Bounded.abs Po.termAt_succ Po.prod_axes Po.Ctx.ok Po.Ctx.on Po.Ctx.ops_spec"
theorem rounded (φ : ℕ → ℕ → ℕ → ℝ) (ha : a + m = 5) : Near (Λ node (fun a e j => po_exact e * φ a e j) m a s J) (Λ node (fun a e j => wgt e * φ a e j) m a s J)
    (((1 + 1 / 2 ^ 60) ^ m - 1) * Λ node (fun a e j => |wgt e * φ a e j|) m a s J) := by
  induction m generalizing a s J with
  --> ha : a + 0 = 5
  --> ⊢ Near (Λ node (fun a e j => po_exact e * φ a e j) 0 a s J) (Λ node (fun a e j => wgt e * φ a e j) 0 a s J) (((1 + 1 / 2 ^ 60) ^ 0 - 1) * Λ node (fun a e j => |wgt e * φ a e j|) 0 a s J)
  | zero => simp [Λ, Near]
  | succ m ih =>
    --> ih : ∀ {a s J : ℕ}, a + m = 5 → Near (Λ node (fun a e j => po_exact e * φ a e j) m a s J) (Λ node (fun a e j => wgt e * φ a e j) m a s J) (((1 + 1 / 2 ^ 60) ^ m - 1) * Λ node (fun a e j => |wgt e * φ a e j|) m a s J)
    --> ha : a + (m + 1) = 5
    --> ⊢ Near (Λ node (fun a e j => po_exact e * φ a e j) (m + 1) a s J) (Λ node (fun a e j => wgt e * φ a e j) (m + 1) a s J) (((1 + 1 / 2 ^ 60) ^ (m + 1) - 1) * Λ node (fun a e j => |wgt e * φ a e j|) (m + 1) a s J)
    simp only [Λ, outOf, mul_sum]
    refine .sum fun i hi => ?_
    --> i : ℕ;  hi : i < po_nEdge (6 * node + a)  ⊢ (long)
    split
    swap
    --> h✝ : ¬po_edge (po_edgeAt (6 * node + a) + i) % 64 = s
    --> ⊢ Near 0 0 (((1 + 1 / 2 ^ 60) ^ (m + 1) - 1) * 0)
    · simp [Near]
    --> h✝ : po_edge (po_edgeAt (6 * node + a) + i) % 64 = s  ⊢ (long)
    have h := (C.on (by omega)).close i hi
    --> h : Near (po_exact (po_edgeAt (6 * node + a) + i)) (wgt (po_edgeAt (6 * node + a) + i)) (|wgt (po_edgeAt (6 * node + a) + i)| / 1152921504606846976)
    --> ⊢ (long)
    specialize @ih (a + 1) (edge (arc% a i))¦head (J / 256) (by omega)
    --> ih : Near (Λ node (fun a e j => po_exact e * φ a e j) m (a + 1) (po_edge (po_edgeAt (6 * node + a) + i) / 64 % 64) (J / 256)) (Λ node (fun a e j => wgt e * φ a e j) m (a + 1) (po_edge (po_edgeAt (6 * node + a) + i) / 64 % 64) (J / 256)) (((1 + 1 / 2 ^ 60) ^ m - 1) * Λ node (fun a e j => |wgt e * φ a e j|) m (a + 1) (po_edge (po_edgeAt (6 * node + a) + i) / 64 % 64) (J / 256))
    --> ⊢ (long)
    refine (((ih.mul (sub_le_iff_le_add.1 ((abs_sub_abs_le_abs_sub ..).trans h))).add (h.mul (@abs_Λ node (a + 1) m (edge (arc% a i))¦head (J / 256) fun a e j => wgt e * φ a e j))).mul
      (c := φ a (arc% a i) (J % 256)) le_rfl).cast (by ring) (le_of_eq ?_)
    rw [abs_mul]
    ring

#pace "Po.row_spec Po.ex_sub Po.Run.of Po.outOf_le Po.abs_Λ Po.Bounded.abs Po.termAt_succ Po.prod_axes Po.Ctx.ok Po.Ctx.on Po.Ctx.ops_spec Po.Ctx.rounded"
theorem paths_eq (hJ : ∀ a < 5, digit J a = digit K (axis node 0 a)) (ha : a + m = 5) (hn : 32 ^ m = n) :
    Λ node (fun a e j => po_exact e * opIn (view% a) (edge e)¦op j (x (axis node 0 a))) m a s (J / 256 ^ a) = ∑ z ∈ range n, paths m node s z * termAt x node K m a z := by
  subst hn
  --> ⊢ … = ∑ z ∈ range (32 ^ m), …
  induction m generalizing a s with
  --> ha : a + 0 = 5
  --> ⊢ Λ node … 0 a s (J / 256 ^ a) = ∑ z ∈ range (32 ^ 0), po_paths 0 node s z * termAt x node K 0 a z
  | zero => simp [Λ, termAt, po_paths.eq_1 0]
  | succ m ih =>
    --> ih : ∀ {a s : ℕ}, a + m = 5 → Λ node (fun a e j => po_exact e * opIn (view% a) (po_edge e / 4096 % 32) j (x (po_axis node 0 a))) m a s (J / 256 ^ a) = ∑ z ∈ range (32 ^ m), po_paths m node s z * termAt x node K m a z
    --> ha : a + (m + 1) = 5
    --> ⊢ Λ node … (m + 1) a s (J / 256 ^ a) = ∑ z ∈ range (32 ^ (m + 1)), po_paths (m + 1) node s z * termAt x node K (m + 1) a z
    have lt : a < 5 := by omega
    simp only [Λ, outOf, po_paths.eq_1 (m + 1), show 5 - (m + 1) = a by omega, m.add_one_ne_zero, if_false, sum_mul, Nat.div_div_eq_div_mul, ← pow_succ, @ih (a + 1) _ (by omega), ← digit_eq lt, hJ a lt]
    refine (sum_eq fun i _ => ?_).trans sum_comm
    --> i : ℕ;  x✝ : i < po_nEdge (6 * node + a)  ⊢ (long)
    by_cases c : (edge (arc% a i))¦tail = s
    swap
    --> c : ¬po_edge (po_edgeAt (6 * node + a) + i) % 64 = s  ⊢ (long)
    · simp [c]
    --> c : po_edge (po_edgeAt (6 * node + a) + i) % 64 = s  ⊢ (long)
    rw [if_pos c, pow_succ, sum_grid, mul_sum]
    refine sum_eq fun z _ => ?_
    --> z : ℕ;  x✝ : z < 32 ^ m  ⊢ (long)
    rw [sum_eq fun o ho => by rw [termAt_succ, (div_mod z ho).1, (div_mod z ho).2], sum_cut (C.on lt).nOp.1 fun o ho => by simp [opAt, ho.not_gt], opIn, (C.on lt).fam, mul_sum, sum_mul]
    exact sum_eq fun o ho => by simp only [opAt, ho, c, true_and, if_true, ne_eq, ite_not, Nat.add_sub_cancel]; /-> o : ℕ;  ho : o < sp_nOp fam% a  ⊢ (long) -/ split <;> ring

#pace "Po.ex_sub Po.Run.of Po.outOf_le Po.abs_Λ Po.Bounded.abs Po.termAt_succ Po.prod_axes Po.Ctx.ok Po.Ctx.on Po.Ctx.ops_spec Po.Ctx.rounded Po.Ctx.paths_eq"
theorem strays_spec (ha : a + m = 5) (h : strays m node s y = 0) (hz : z < 32 ^ m) (ne : near node (y + z * 32 ^ a) ≠ 1) (live : termAt x node K m a z ≠ 0) : paths m node s z = 0 := by
  induction m generalizing a s y z with
  | zero =>
    --> ha : a + 0 = 5;  h : po_strays 0 node s y = 0;  hz : z < 32 ^ 0;  live : termAt x node K 0 a z ≠ 0
    --> ⊢ po_paths 0 node s z = 0
    obtain rfl : z = 0 := by omega
    --> ⊢ po_paths 0 node s 0 = 0
    rw [zero_mul, add_zero] at ne
    --> ne : po_near node y ≠ 1
    rw [strays, if_pos rfl, if_pos ⟨sum_eq_zero fun t ht => if_neg fun e : ops node t = y => ne (e ▸ (C.ok.2.2.2.2.2.2 t (mem_range.1 ht)).2), ne⟩] at h
    --> h : 1 = 0
    cases h
  | succ m ih =>
    --> ih : ∀ {a s y z : ℕ}, a + m = 5 → po_strays m node s y = 0 → z < 32 ^ m → po_near node (y + z * 32 ^ a) ≠ 1 → termAt x node K m a z ≠ 0 → po_paths m node s z = 0
    --> ha : a + (m + 1) = 5;  h : po_strays (m + 1) node s y = 0;  hz : z < 32 ^ (m + 1)
    --> live : termAt x node K (m + 1) a z ≠ 0  ⊢ po_paths (m + 1) node s z = 0
    rw [termAt_succ, mul_ne_zero_iff, opAt, ite_ne_right_iff, ← (C.on (by omega)).fam] at live
    --> live : (z % 32 < sp_nOp (po_famOf view% a) ∧ opOf (po_famOf view% a) (z % 32) (po_digit K (po_axis node 0 a)) (x (po_axis node 0 a)) ≠ 0) ∧ termAt x node K m (a + 1) (z / 32) ≠ 0
    simp only [po_strays.eq_1 (m + 1), po_paths.eq_1 (m + 1), show 5 - (m + 1) = a by omega, m.add_one_ne_zero, if_false, sum_eq_zero_iff, ite_eq_right_iff, ite_eq_left_iff] at h ⊢
    --> h : ∀ i ∈ range (po_nEdge (6 * node + a)), po_edge (po_edgeAt (6 * node + a) + i) % 64 = s → ∀ i_1 ∈ range (sp_nOp (po_famOf view% a)), ¬po_mixed (view% a) (po_edge (po_edgeAt (6 * node + a) + i) / 4096 % 32) i_1 = 0 → po_strays (m + 1 - 1) node (po_edge (po_edgeAt (6 * node + a) + i) / 64 % 64) (y + i_1 * 32 ^ a) = 0
    --> ⊢ (∑ x ∈ range (po_nEdge (6 * node + a)), if po_edge (po_edgeAt (6 * node + a) + x) % 64 = s ∧ po_mixed (view% a) (po_edge (po_edgeAt (6 * node + a) + x) / 4096 % 32) (z % 32) ≠ 0 then po_exact (po_edgeAt (6 * node + a) + x) * po_mix (view% a) (po_edge (po_edgeAt (6 * node + a) + x) / 4096 % 32) (z % 32) * po_paths (m + 1 - 1) node (po_edge (po_edgeAt (6 * node + a) + x) / 64 % 64) (z / 32) else 0) = 0
    refine sum_eq_zero fun i hi => ite_eq_right_iff.2 fun c => mul_eq_zero_of_right _ (ih (by omega) (h i hi c.1 _ (mem_range.2 live.1.1) c.2) (by omega) ?_ live.2)
    --> i : ℕ;  hi : i ∈ range (po_nEdge (6 * node + a))
    --> c : po_edge (po_edgeAt (6 * node + a) + i) % 64 = s ∧ po_mixed (view% a) (po_edge (po_edgeAt (6 * node + a) + i) / 4096 % 32) (z % 32) ≠ 0
    --> ⊢ po_near node (y + z % 32 * 32 ^ a + z / 32 * 32 ^ (a + 1)) ≠ 1
    convert ne using 2
    --> ⊢ y + z % 32 * 32 ^ a + z / 32 * 32 ^ (a + 1) = y + z * 32 ^ a
    linear_combination 32 ^ a * z.div_add_mod 32

#pace "Po.Run.of Po.outOf_le Po.abs_Λ Po.Bounded.abs Po.termAt_succ Po.prod_axes Po.Ctx.ok Po.Ctx.on Po.Ctx.ops_spec Po.Ctx.rounded Po.Ctx.paths_eq Po.Ctx.strays_spec"
theorem abs_opOf (ha : a < 5) (hj : j < sp_nMode (fam% a)) (ho : o < sp_nOp (fam% a)) :
    |opOf (fam% a) o j (x (axis node 0 a))| ≤ R64 (top (view% a)) ∧ |opOf (fam% a) o j (x (axis node 0 a))| ≤ R64 (sc (rowAt (fam% a) + j * sp_nOp (fam% a) + o)) := by
  have H := C.toBase
  --> H : Base
  obtain ⟨f, -, -, -, w, fam, l, r, -⟩ := bit (C.ok.2.2.2.2.1 a ha)
  --> f : fam% a < sp_nFam;  w : view% a < po_nView;  fam : po_famOf view% a = fam% a
  --> l : po_ends (view% a) 0 = po_lo node (po_axis node 0 a)
  --> r : po_ends (view% a) 1 = po_hi node (po_axis node 0 a)
  generalize fam% a = k at *
  --> k : ℕ;  hj : j < sp_nMode k;  ho : o < sp_nOp k;  f : k < sp_nFam;  fam : po_famOf view% a = k
  --> ⊢ |opOf k o j (x (po_axis node 0 a))| ≤ po_R64 (po_top view% a) ∧ |opOf k o j (x (po_axis node 0 a))| ≤ po_R64 (po_sc (po_rowAt k + j * sp_nOp k + o))
  have le {v u} (w : v < nView) (hv : v < nPlain) (e : famOf v = k) (hu : |u| ≤ 1) (hy : x (axis node 0 a) = (ends v 0 + ends v 1) / 1125899906842624 - 1 + (ends v 1 - ends v 0) / 1125899906842624 * u) :
      |opOf k o j (x (axis node 0 a))| ≤ R64 (sc (rowAt v + (j * sp_nOp k + o))) ∧ sc (rowAt v + (j * sp_nOp k + o)) ≤ top v := by
    subst e
    --> hj : j < sp_nMode (po_famOf v);  ho : o < sp_nOp (po_famOf v);  f : po_famOf v < sp_nFam
    --> fam : po_famOf view% a = po_famOf v
    --> ⊢ |opOf (po_famOf v) o j (x (po_axis node 0 a))| ≤ po_R64 (po_sc (po_rowAt v + (j * sp_nOp (po_famOf v) + o))) ∧ po_sc (po_rowAt v + (j * sp_nOp (po_famOf v) + o)) ≤ po_top v
    have := row_spec (t := 2 * (j * sp_nOp (famOf v) + o)) w hu hy (by simpa [rows, mul_comm] using index_lt hj ho)
    --> this : Row v (x (po_axis node 0 a)) u (2 * (j * sp_nOp (po_famOf v) + o))
    exact ⟨this.abs_opOf hv ho, by simpa using this.top⟩
  constructor
  --> ⊢ |opOf k o j (x (po_axis node 0 a))| ≤ po_R64 (po_top view% a)
  · obtain ⟨w, hv, e, l', r', top⟩ := bit (plain_ok w)
    --> w : po_plainOf view% a < po_nView;  hv : po_plainOf view% a < po_nPlain
    --> e : po_famOf (po_plainOf view% a) = po_famOf view% a
    --> l' : po_ends (po_plainOf view% a) 0 = po_ends (view% a) 0
    --> r' : po_ends (po_plainOf view% a) 1 = po_ends (view% a) 1
    --> top : po_top (po_plainOf view% a) ≤ po_top view% a
    obtain ⟨hu, pos⟩ := C.coord (axis_lt (n := node) (s := 0) ha)
    --> hu : |coord x node (po_axis node 0 a)| ≤ 1
    --> pos : 0 < ↑(po_hi node (po_axis node 0 a)) - ↑(po_lo node (po_axis node 0 a))
    obtain ⟨h, le⟩ := le w hv (e.trans fam) hu (by rw [l', r', l, r, Po.coord]; field_simp; /-> ⊢ x (po_axis node 0 a) * 1125899906842624 = ↑(po_lo node (po_axis node 0 a)) + ↑(po_hi node (po_axis node 0 a)) - 1125899906842624 + (1125899906842624 * (x (po_axis node 0 a) + 1) - ↑(po_lo node (po_axis node 0 a)) - ↑(po_hi node (po_axis node 0 a))) -/ ring)
    --> h : |opOf k o j (x (po_axis node 0 a))| ≤ po_R64 (po_sc (po_rowAt (po_plainOf view% a) + (j * sp_nOp k + o)))
    --> le : po_sc (po_rowAt (po_plainOf view% a) + (j * sp_nOp k + o)) ≤ po_top (po_plainOf view% a)
    grw [h, R64, R64, le, top]
  --> ⊢ |opOf k o j (x (po_axis node 0 a))| ≤ po_R64 (po_sc (po_rowAt k + j * sp_nOp k + o))
  obtain ⟨w, hv, e, l, r⟩ := (bit H.forms).2.2.2.1 k f
  --> w : k < po_nView;  hv : k < po_nPlain;  e : po_famOf k = k;  l : po_ends k 0 = 0
  --> r : po_ends k 1 = 1125899906842624
  exact add_assoc (rowAt k) .. ▸ (le w hv e (C.abs _ (axis_lt ha)) (by rw [l, r]; norm_num; rfl)).1

#pace "Po.outOf_le Po.abs_Λ Po.Bounded.abs Po.termAt_succ Po.prod_axes Po.Ctx.ok Po.Ctx.on Po.Ctx.ops_spec Po.Ctx.rounded Po.Ctx.paths_eq Po.Ctx.strays_spec Po.Ctx.abs_opOf"
theorem abs_op (ha : a < 5) (ht : t < sp_nT (patchOf node)) (hj : j < sp_nMode (sp_famOf (patchOf node) a)) : let f := sp_famOf (patchOf node) a; let o := sp_op (patchOf node) t a
    o < 256 ∧ |opOf f o j (x a)| ≤ R64 (top (view node a)) ∧ |opOf f o j (x a)| ≤ R64 (sc (rowAt f + j * sp_nOp f + o)) := by
  obtain ⟨a, hb, rfl⟩ := axis_onto (H := C.toBase) node ha
  --> hb : a < 5;  ha : po_axis node 0 a < 5;  hj : j < sp_nMode fam% a
  --> ⊢ let f := fam% a; let o := sp_op (po_patchOf node) t (po_axis node 0 a); o < 256 ∧ |opOf f o j (x (po_axis node 0 a))| ≤ po_R64 (po_top view% a) ∧ |opOf f o j (x (po_axis node 0 a))| ≤ …
  obtain ⟨le, lt⟩ := (C.on hb).nOp
  --> le : sp_nOp fam% a ≤ 32
  --> lt : ∀ t < sp_nT (po_patchOf node), sp_op (po_patchOf node) t (po_axis node 0 a) < sp_nOp fam% a
  exact ⟨by linarith [lt t ht], C.abs_opOf hb hj (lt t ht)⟩

#pace "Po.abs_Λ Po.Bounded.abs Po.termAt_succ Po.prod_axes Po.Ctx.ok Po.Ctx.on Po.Ctx.ops_spec Po.Ctx.rounded Po.Ctx.paths_eq Po.Ctx.strays_spec Po.Ctx.abs_opOf Po.Ctx.abs_op"
theorem paths_near (hK : ∀ a < 5, digit K a < sp_nMode (sp_famOf (patchOf node) a)) (hJ : ∀ a < 5, digit J a = digit K (axis node 0 a)) :
    Near (Φ x node K) (Γ x node 0 id 0 J) (Γ x node 0 _root_.abs 0 J / 2 ^ 57 + sp_nT (patchOf node) * (∏ a ∈ range 5, R64 (top (view node a))) / R2 195) := by
  have H := C.toBase
  --> H : Base
  obtain ⟨n, hn⟩ : ∃ n, 32 ^ 5 = n := ⟨_, rfl⟩
  have e : Φ x node K = ∑ z ∈ range n, (∑ t ∈ range (sp_nT (patchOf node)), if ops node t = z then factor node t else 0) * termAt x node K 5 0 z := by
    simp only [sum_mul, ite_zero_mul]
    --> ⊢ Φ x node K = ∑ x_1 ∈ range n, ∑ x_2 ∈ range (sp_nT (po_patchOf node)), if po_ops node x_2 = x_1 then po_factor node x_2 * termAt x node K 5 0 x_1 else 0
    refine (sum_eq fun t ht => ?_).trans sum_comm
    --> t : ℕ;  ht : t < sp_nT (po_patchOf node)
    --> ⊢ po_factor node t * ∏ a ∈ range 5, opOf (sp_famOf (po_patchOf node) a) (sp_op (po_patchOf node) t a) (po_digit K a) (x a) = ∑ y ∈ range n, if po_ops node t = y then po_factor node t * termAt x node K 5 0 y else 0
    rw [sum_ite_eq_of_mem _ _ _ (mem_range.2 ((C.ops_spec ht).1.trans_eq hn)), ← prod_axes (node := node)]
    --> ⊢ po_factor node t * ∏ a ∈ range 5, opOf (fam% a) (sp_op (po_patchOf node) t (po_axis node 0 a)) (po_digit K (po_axis node 0 a)) (x (po_axis node 0 a)) = po_factor node t * termAt x node K 5 0 (po_ops node t)
    refine congrArg _ (prod_congr rfl fun a ha => ?_)
    --> a : ℕ;  ha : a ∈ range 5  ⊢ … = opAt x node K (0 + a) (po_ops node t / 32 ^ a % 32)
    rw [mem_range] at ha
    --> ha : a < 5
    rw [zero_add, (C.ops_spec ht).2 a ha, opAt, if_pos ((C.on ha).nOp.2 t ht)]
  have le (z) : |termAt x node K 5 0 z| ≤ ∏ a ∈ range 5, R64 (top (view node a)) := by
    rw [← prod_axes (node := node), termAt, abs_prod]
    --> ⊢ ∏ x_1 ∈ range 5, |opAt x node K (0 + x_1) (z / 32 ^ x_1 % 32)| ≤ ∏ a ∈ range 5, po_R64 (po_top view% a)
    refine prod_le_prod (by simp) fun a ha => ?_
    --> a : ℕ;  ha : a ∈ range 5  ⊢ |opAt x node K (0 + a) (z / 32 ^ a % 32)| ≤ po_R64 (po_top view% a)
    rw [mem_range] at ha
    --> ha : a < 5
    rw [zero_add, opAt]
    --> ⊢ |if z / 32 ^ a % 32 < sp_nOp fam% a then opOf (fam% a) (z / 32 ^ a % 32) (po_digit K (po_axis node 0 a)) (x (po_axis node 0 a)) else 0| ≤ po_R64 (po_top view% a)
    split
    --> h✝ : z / 32 ^ a % 32 < sp_nOp fam% a  ⊢ |…| ≤ po_R64 (po_top view% a)
    exacts [(C.abs_opOf ha (hK _ axis_lt) ‹_›).1, by simp [R64, Real.exp_nonneg]]
  have h : Near (Φ x node K) (∑ z ∈ range n, paths 5 node 0 z * termAt x node K 5 0 z) (∑ z ∈ range n, (∏ a ∈ range 5, R64 (top (view node a))) * (sp_nT (patchOf node) / R2 220)) := by
    refine e ▸ .sum fun z hz => ?_
    --> z : ℕ;  hz : z < n
    --> ⊢ Near ((∑ t ∈ range (sp_nT (po_patchOf node)), if po_ops node t = z then po_factor node t else 0) * termAt x node K 5 0 z) (po_paths 5 node 0 z * termAt x node K 5 0 z) (… * …)
    by_cases c : near node z = 1
    --> c : po_near node z = 1
    · exact (Near.mul (bit c) (le z)).cast (by ring) le_rfl
    --> c : ¬po_near node z = 1
    refine (Near.mul (a := 0) (b := 0) (by simp [Near, R2]; positivity) (le z)).cast ?_ le_rfl
    --> ⊢ … * termAt x node K 5 0 z - po_paths 5 node 0 z * termAt x node K 5 0 z = termAt x node K 5 0 z * 0 - termAt x node K 5 0 z * 0
    by_cases live : termAt x node K 5 0 z = 0
    --> live : termAt x node K 5 0 z = 0
    · simp [live]
    --> live : ¬termAt x node K 5 0 z = 0
    rw [C.strays_spec rfl C.ok.2.2.2.2.2.1 (hn ▸ hz) (by simpa) live, sum_eq_zero fun t ht => if_neg fun e : ops node t = z => c (e ▸ (C.ok.2.2.2.2.2.2 t (mem_range.1 ht)).2), sub_self, sub_self]
  rw [← C.paths_eq hJ rfl hn, pow_zero, Nat.div_one, sum_const, card_range, nsmul_eq_mul, ← hn, R2] at h
  --> h : Near (Φ x node K) (Λ node (fun a e j => po_exact e * opIn (view% a) (po_edge e / 4096 % 32) j (x (po_axis node 0 a))) 5 0 0 J) (↑(32 ^ 5) * (… * (↑(sp_nT (po_patchOf node)) / 2 ^ 220)))
  refine (h.trans (C.rounded _ rfl)).cast rfl ?_
  --> ⊢ ↑(32 ^ 5) * ((∏ a ∈ range 5, po_R64 (po_top (po_view node a))) * (↑(sp_nT (po_patchOf node)) / 2 ^ 220)) + ((1 + 1 / 2 ^ 60) ^ 5 - 1) * Λ node (fun a e j => |wgt e * opIn (view% a) (po_edge e / 4096 % 32) j (x (po_axis node 0 a))|) 5 0 0 J ≤ Γ x node 0 abs 0 J / 2 ^ 57 + …
  have : 0 ≤ Γ x node 0 _root_.abs 0 J := (abs_nonneg _).trans abs_Λ
  unfold Γ R2 at *
  --> this : 0 ≤ Λ node (fun a e j => |wgt e * opIn (view% a) (po_edge e / 4096 % 32) j (x (po_axis node 0 a))|) (5 - 0) 0 0 J
  --> ⊢ … ≤ Λ node (fun a e j => |wgt e * opIn (view% a) (po_edge e / 4096 % 32) j (x (po_axis node 0 a))|) (5 - 0) 0 0 J / 2 ^ 57 + … / 2 ^ 195
  push_cast
  --> ⊢ 33554432 * … + … ≤ Λ node … 5 0 0 J / 2 ^ 57 + …
  linarith only [this]

#pace "Po.Bounded.abs Po.termAt_succ Po.prod_axes Po.Ctx.ok Po.Ctx.on Po.Ctx.ops_spec Po.Ctx.rounded Po.Ctx.paths_eq Po.Ctx.strays_spec Po.Ctx.abs_opOf Po.Ctx.abs_op Po.Ctx.paths_near"
theorem tag_lt (ha : a < 5) (hj : j < sp_nMode (fam% a)) (hi : i < nEdge (6 * node + a)) (s : ℕ) : (2 * rowIn node a j i + s % 2) / 2 < rows (fam% a) := by
  simpa [Nat.mul_add_div, rowIn, rows, mul_comm (sp_nOp _)] using index_lt hj ((C.on ha).arc i hi).2.2.2

#pace "Po.termAt_succ Po.prod_axes Po.Ctx.ok Po.Ctx.on Po.Ctx.ops_spec Po.Ctx.rounded Po.Ctx.paths_eq Po.Ctx.strays_spec Po.Ctx.abs_opOf Po.Ctx.abs_op Po.Ctx.paths_near Po.Ctx.tag_lt"
theorem expand (ha : a < 5) (hj : J % 256 < sp_nMode (fam% a)) (e : (suffix (layer (a + 1) + y))¦modes = J¦modes / 256) (L) (l : ℝ) (hg : g = id ∨ g = _root_.abs) :
    Γ x node a g s J¦modes * ex (8192 * (5 - a) - l) = outOf node a s fun i =>
      shareOf node a L l y (J % 256) i * (g ((ψ% a) (tagOf node a (J % 256) i)) * Ψ (a + 1) L g y (edge (arc% a i))¦head) := by
  rw [Γ, show 5 - a = 5 - (a + 1) + 1 by omega, Λ, outOf, sum_mul, ← e, ← Γ, Nat.mod_mod_of_dvd _ (by omega)]
  refine sum_eq fun i hi => (ite_zero_mul ..).trans (if_congr .rfl ?_ rfl)
  --> i : ℕ;  hi : i < po_nEdge (6 * node + a)  ⊢ (long)
  have := opOf_eq (j := J % 256) (y := x (axis node 0 a)) ((C.on ha).fam ▸ ((C.on ha).arc i hi).2.2.2)
  --> this : opIn (view% a) (po_edge (po_edgeAt (6 * node + a) + i) / 4096 % 32) (J % 256) (x (po_axis node 0 a)) = po_R64 (po_sc (po_rowAt view% a + (J % 256 * sp_nOp (po_famOf view% a) + po_edge (po_edgeAt (6 * node + a) + i) / 4096 % 32))) * ψ (view% a) (x (po_axis node 0 a)) (2 * (J % 256 * sp_nOp (po_famOf view% a) + po_edge (po_edgeAt (6 * node + a) + i) / 4096 % 32))
  --> ⊢ (long)
  rw [(C.on ha).fam, ← rowIn] at this
  --> this : … = po_R64 (po_sc (po_rowAt view% a + rowIn node a (J % 256) i)) * ψ (view% a) (x (po_axis node 0 a)) (2 * rowIn node a (J % 256) i)
  --> ⊢ (long)
  obtain rfl | rfl := hg <;> simp [this, Psi, shareOf, tagOf, ψ_sign, wgt, sv_eq, logOf, R64_eq, abs_div, abs_of_pos (ex_pos _)] <;>
    rw [show (8192 * (5 - (a + 1)) : ℝ) = 8192 * (5 - a) - 4096 - 4096 by ring] <;> simp only [ex_sub, ← ex_mul] <;> field_simp (disch := exact (ex_pos _).ne') <;> ring

end Ctx

#pace "Po.prod_axes Po.Ctx.ok Po.Ctx.on Po.Ctx.ops_spec Po.Ctx.rounded Po.Ctx.paths_eq Po.Ctx.strays_spec Po.Ctx.abs_opOf Po.Ctx.abs_op Po.Ctx.paths_near Po.Ctx.tag_lt Po.Ctx.expand"
theorem scaled_bounds [Base] {w : ℕ} (h : w ≤ UNIT) (d : ℕ) : HI w (HALF (min 4095 d)) ≤ w * ex (-d) ∧ w * ex (-d) ≤ HI w (HALF (min 4095 d)) + 4 := by
  have a := HI_bounds w (HALF (min 4095 d))
  --> a : ↑(HI w (po_HALF (min 4095 d))) ≤ ↑w * ↑(po_HALF (min 4095 d)) / 2 ^ 62 ∧ ↑w * ↑(po_HALF (min 4095 d)) / 2 ^ 62 ≤ ↑(HI w (po_HALF (min 4095 d))) + 2
  rify at h
  --> h : ↑w ≤ 4611686018427387904
  exact ⟨by linear_combination a.1 + w / 2 ^ 62 * (half_bounds d).1, by linear_combination a.2 + w / 2 ^ 62 * (half_bounds d).2 + h / 2 ^ 61⟩

end

#pace "Po.Ctx.ok Po.Ctx.on Po.Ctx.ops_spec Po.Ctx.rounded Po.Ctx.paths_eq Po.Ctx.strays_spec Po.Ctx.abs_opOf Po.Ctx.abs_op Po.Ctx.paths_near Po.Ctx.tag_lt Po.Ctx.expand Po.scaled_bounds"
theorem last_bounded : given% suffix L5_ tot5_, ∀ x, (job% Bounded) 5 L5 1 tot5 := by
  simp +contextual [Bounded, Psi, Γ, Λ, ex]
  --> ⊢ ∀ {node : ℕ} {layer : ℕ → ℕ} {L5 : ℕ → ℕ → ℕ}, … → ∀ {tot5 : ℕ → ℕ}, … → ∀ y < layer 6 - layer 5, ∀ s < po_nState (6 * node + 5), 2 ^ 62 ≤ 4611686018427387904
  norm_num

#pace "Po.Ctx.on Po.Ctx.ops_spec Po.Ctx.rounded Po.Ctx.paths_eq Po.Ctx.strays_spec Po.Ctx.abs_opOf Po.Ctx.abs_op Po.Ctx.paths_near Po.Ctx.tag_lt Po.Ctx.expand Po.scaled_bounds Po.last_bounded"
theorem shares_spec [Base] : given% ax_ a e0_ nE_ D_ r0_ x0_ nodes_ fam_ nOp_ share4_ tags4_ tot4_ suffixOk_ ok_, ∀ {x k T Q} (a_ : a = k) (C : Ctx x node) (hp : patchOf node = p)
    (old : ok' = 1 → Q ∧ (job% Bounded) (k + 1) L5 T tot5) (ha : k < 5) (h : ok = 1),
    let σ y i := shareOf node k L5 (L4 y (edge (arc% k i))¦tail) (suffix (layer k + y))¦up (suffix (layer k + y) % 256) i
    ((Q ∧ (job% Bounded) (k + 1) L5 T tot5) ∧ (job% Shared) k L4 L5 σ share4 tags4) ∧ (job% Bounded) k L4 (fun y s => outOf node k s (σ y)) tot4 := by
  names
  --> p ok' node : ℕ;  ax : ℕ → ℕ;  ax_ : ∀ (i_690 : ℕ), ax i_690 = po_axis node 0 i_690
  --> layer suffix : ℕ → ℕ;  L5 : ℕ → ℕ → ℕ;  tot5 : ℕ → ℕ;  a e0 : ℕ;  e0_ : e0 = po_edgeAt (6 * node + a)
  --> nE : ℕ;  nE_ : nE = po_nEdge (6 * node + a);  D : ℕ;  D_ : D = po_nState (6 * node + a);  r0 : ℕ
  --> r0_ : r0 = po_rowAt (po_view node (ax a));  x0 : ℕ;  x0_ : x0 = layer a;  nodes : ℕ
  --> nodes_ : nodes = layer (a + 1) - x0;  fam : ℕ;  fam_ : fam = sp_famOf p (ax a);  nOp : ℕ
  --> nOp_ : nOp = sp_nOp fam;  L4 : ℕ → ℕ → ℕ;  share4 tags4 : ℕ → ℕ
  --> tags4_ : ∀ (i_759 : ℕ), tags4 i_759 = 2 * (suffix (x0 + i_759 / nE) % 256 * nOp + po_edge (e0 + i_759 % nE) / 4096 % 32) + po_wman (e0 + i_759 % nE) % 2
  --> tot4 : ℕ → ℕ
  --> tot4_ : ∀ (i_761 : ℕ), tot4 i_761 = ∑ e_765 ∈ range nE, if po_edge (e0 + e_765) % 64 = i_761 % D then share4 (i_761 / D * nE + e_765) + 4 else 0
  --> suffixOk : ℕ → ℕ
  --> suffixOk_ : ∀ (x_766 : ℕ), suffixOk x_766 = if x_766 % 256 < sp_nMode fam ∧ x_766 / 1099511627776 % 16777216 < layer (a + 2) - layer (a + 1) ∧ suffix (layer (a + 1) + x_766 / 1099511627776 % 16777216) % 1099511627776 = x_766 % 1099511627776 / 256 then 1 else 0
  --> ok : ℕ;  x : ℕ → ℝ;  k : ℕ;  T : ℕ → ℕ → ℝ;  Q : Prop;  a_ : a = k;  C : Ctx x node
  --> hp : po_patchOf node = p;  old : ok' = 1 → Q ∧ Bounded x node layer suffix (k + 1) L5 T tot5
  --> ha : k < 5;  h : ok = 1;  σ : ℕ → ℕ → ℝ
  --> ok_ : ok = if ok' = 1 ∧ 0 < D ∧ 0 < nE ∧ nodes * nE < 33554432 ∧ ∀ i < nodes * D, tot4 i ≤ 4611686018427387904 ∧ suffixOk (suffix (x0 + i / D)) = 1 then 1 else 0
  --> ⊢ ((Q ∧ Bounded x node layer suffix (k + 1) L5 T tot5) ∧ Shared x node layer suffix k L4 L5 σ share4 tags4) ∧ Bounded x node layer suffix k L4 (fun y s => outOf node k s (σ y)) tot4
  simp only [ax_] at *
  --> ax_ : ∀ (i_690 : ℕ), True;  r0_ : r0 = po_rowAt view% a;  fam_ : fam = sp_famOf p (po_axis node 0 a)
  subst a_ hp e0_ r0_ x0_ nodes_ fam_ nOp_
  --> old : ok' = 1 → Q ∧ Bounded x node layer suffix (a + 1) L5 T tot5;  ha : a < 5
  --> tot4_ : ∀ (i_761 : ℕ), tot4 i_761 = ∑ e_765 ∈ range nE, if po_edge (po_edgeAt (6 * node + a) + e_765) % 64 = i_761 % D then share4 (i_761 / D * nE + e_765) + 4 else 0
  --> ok_ : ok = if ok' = 1 ∧ 0 < D ∧ 0 < nE ∧ (layer (a + 1) - layer a) * nE < 33554432 ∧ ∀ i < (layer (a + 1) - layer a) * D, tot4 i ≤ 4611686018427387904 ∧ suffixOk (suffix (layer a + i / D)) = 1 then 1 else 0
  --> suffixOk_ : ∀ (x_766 : ℕ), suffixOk x_766 = if x_766 % 256 < sp_nMode fam% a ∧ … then 1 else 0
  --> tags4_ : ∀ (i_759 : ℕ), tags4 i_759 = 2 * (suffix (layer a + i_759 / nE) % 256 * sp_nOp fam% a + po_edge (po_edgeAt (6 * node + a) + i_759 % nE) / 4096 % 32) + po_wman (po_edgeAt (6 * node + a) + i_759 % nE) % 2
  --> ⊢ ((Q ∧ Bounded x node layer suffix (a + 1) L5 T tot5) ∧ Shared x node layer suffix a L4 L5 σ share4 tags4) ∧ Bounded x node layer suffix a L4 (fun y s => outOf node a s (σ y)) tot4
  obtain ⟨h, pos, -, small, ok⟩ := bit (via ok_ h)
  --> h✝ : ok✝ = 1
  --> ok_ : ok✝ = if ok' = 1 ∧ 0 < D ∧ 0 < nE ∧ (layer (a + 1) - layer a) * nE < 33554432 ∧ ∀ i < (layer (a + 1) - layer a) * D, tot4 i ≤ 4611686018427387904 ∧ suffixOk (suffix (layer a + i / D)) = 1 then 1 else 0
  --> h : ok' = 1;  pos : 0 < D;  small : (layer (a + 1) - layer a) * nE < 33554432
  --> ok : ∀ i < (layer (a + 1) - layer a) * D, tot4 i ≤ 4611686018427387904 ∧ suffixOk (suffix (layer a + i / D)) = 1
  specialize old h
  --> old : Q ∧ Bounded x node layer suffix (a + 1) L5 T tot5
  simp only [← HI.eq_1, ← rowIn.eq_1, ← tagOf.eq_1, ← logOf.eq_1 node a L5] at share4_ tags4_
  --> tags4_ : ∀ (i_759 : ℕ), tags4 i_759 = tagOf node a (suffix (layer a + i_759 / nE) % 256) (i_759 % nE)
  replace ok {y s} (hy) (hs : s < D) := ok (y * D + s) (index_lt hy hs)
  --> ok : ∀ {y s : ℕ}, y < layer (a + 1) - layer a → s < D → tot4 (y * D + s) ≤ 4611686018427387904 ∧ suffixOk (suffix (layer a + (y * D + s) / D)) = 1
  simp +contextual only [tot4_, div_mod, suffixOk_, bit_iff] at ok
  have arc := (C.on ha).arc
  --> arc : ∀ i < po_nEdge (6 * node + a), po_wman (po_edgeAt (6 * node + a) + i) ≤ 4611686018427387904 ∧ po_edge (po_edgeAt (6 * node + a) + i) % 64 < po_nState (6 * node + a) ∧ po_edge (po_edgeAt (6 * node + a) + i) / 64 % 64 < po_nState (6 * node + a + 1) ∧ po_edge (po_edgeAt (6 * node + a) + i) / 4096 % 32 < sp_nOp fam% a
  have eq {y g} (hy) (s) := C.expand (g := g) (s := s) ha (@ok y _ hy pos).2.1 (ok hy pos).2.2.2 L5 (L4 y s)
  subst nE_ D_
  --> small : (layer (a + 1) - layer a) * po_nEdge (6 * node + a) < 33554432
  --> tags4_ : ∀ (i_759 : ℕ), tags4 i_759 = tagOf node a (suffix (layer a + i_759 / po_nEdge (6 * node + a)) % 256) (i_759 % po_nEdge (6 * node + a))
  --> pos : 0 < po_nState (6 * node + a)
  --> tot4_ : ∀ (i_761 : ℕ), tot4 i_761 = ∑ e_765 ∈ range (po_nEdge (6 * node + a)), if … = i_761 % po_nState (6 * node + a) then share4 (i_761 / po_nState (6 * node + a) * po_nEdge (6 * node + a) + e_765) + 4 else 0
  --> ok_ : ok✝ = if ok' = 1 ∧ 0 < po_nState (6 * node + a) ∧ 0 < po_nEdge (6 * node + a) ∧ (layer (a + 1) - layer a) * po_nEdge (6 * node + a) < 33554432 ∧ ∀ i < (layer (a + 1) - layer a) * po_nState (6 * node + a), tot4 i ≤ 4611686018427387904 ∧ suffixOk (suffix (layer a + i / po_nState (6 * node + a))) = 1 then 1 else 0
  have near {y} (hy : y < layer (a + 1) - layer a) (i) (hi : i < nEdge (6 * node + a)) : let s := share4 (y * nEdge (6 * node + a) + i); s ≤ 2 ^ 62 * σ y i ∧ 2 ^ 62 * σ y i ≤ s + 4 := by
    have := (le_sum hi _).trans (ok hy (arc i hi).2.1).1
    --> this : (if po_edge (po_edgeAt (6 * node + a) + i) % 64 = po_edge (po_edgeAt (6 * node + a) + i) % 64 then share4 (y * po_nEdge (6 * node + a) + i) + 4 else 0) ≤ 4611686018427387904
    simp only [if_true, share4_, div_mod y hi] at this ⊢
    --> this : (if L4 y (… % 64) - logOf node a L5 (suffix (layer a + y) / 1099511627776 % 16777216) (suffix (layer a + y) % 256) i = 0 then 4611686018427387904 else HI (po_wman (po_edgeAt (6 * node + a) + i)) (po_HALF (min 4095 (L4 y (… % 64) - logOf node a L5 (suffix (layer a + y) / 1099511627776 % 16777216) (suffix (layer a + y) % 256) i)))) + 4 ≤ 4611686018427387904
    --> ⊢ (long)
    split_ifs at this ⊢ with c
    --> c : L4 y (po_edge (po_edgeAt (6 * node + a) + i) % 64) - logOf node a L5 (suffix (layer a + y) / 1099511627776 % 16777216) (suffix (layer a + y) % 256) i = 0
    --> this : 4611686018427387904 + 4 ≤ 4611686018427387904
    --> ⊢ ↑4611686018427387904 ≤ 2 ^ 62 * σ y i ∧ 2 ^ 62 * σ y i ≤ ↑4611686018427387904 + 4
    · simp at this
    --> c : ¬L4 y (po_edge (po_edgeAt (6 * node + a) + i) % 64) - logOf node a L5 (suffix (layer a + y) / 1099511627776 % 16777216) (suffix (layer a + y) % 256) i = 0
    --> this : … + 4 ≤ 4611686018427387904  ⊢ (long)
    convert scaled_bounds (arc i hi).1 _ using 2 <;> rw [Nat.cast_sub (Nat.lt_of_sub_ne_zero c).le, neg_sub] <;> simp only [σ, shareOf] <;> ring
  have swap (y s) (w : ℕ → ℝ) : outOf node a s (fun i => shareOf node a L5 (L4 y s) (suffix (layer a + y))¦up (suffix (layer a + y) % 256) i * w i) = outOf node a s fun i => σ y i * w i :=
    sum_eq fun _ _ => ite_congr rfl (by rintro rfl; rfl) fun _ => rfl
  refine ⟨⟨old, fun y hy => ⟨(ok hy pos).2.2.1, fun i hi => ⟨(index_lt hy hi).trans small, (near hy i hi).1, ?_⟩, fun s => (eq hy s (.inl rfl)).trans ((swap ..).trans (sum_eq fun i hi => ?_))⟩⟩, fun y hy s hs => ?_⟩
  --> y : ℕ;  hy : y < layer (a + 1) - layer a;  i : ℕ;  hi : i < po_nEdge (6 * node + a)
  --> ⊢ tags4 (y * po_nEdge (6 * node + a) + i) / 2 < po_rows fam% a
  · simpa only [tags4_, div_mod y hi, tagOf] using C.tag_lt ha (ok hy pos).2.1 hi _
  --> y : ℕ;  hy : y < layer (a + 1) - layer a;  s i : ℕ;  hi : i < po_nEdge (6 * node + a)  ⊢ (long)
  · simp only [tags4_, div_mod y hi, id]
  --> y : ℕ;  hy : y < layer (a + 1) - layer a;  s : ℕ;  hs : s < po_nState (6 * node + a)
  --> ⊢ Psi x node layer suffix a L4 abs y s ≤ 1 ∧ 2 ^ 62 * (fun y s => outOf node a s (σ y)) y s ≤ ↑(tot4 (y * po_nState (6 * node + a) + s))
  have le := Nat.cast_le (α := ℝ).2 (ok hy hs).1
  --> le : ↑(∑ x ∈ range (po_nEdge (6 * node + a)), if po_edge (po_edgeAt (6 * node + a) + x) % 64 = s then share4 (y * po_nEdge (6 * node + a) + x) + 4 else 0) ≤ ↑4611686018427387904
  simp only [tot4_, div_mod y hs]
  --> ⊢ … ∧ 2 ^ 62 * outOf node a s (σ y) ≤ ↑(∑ x ∈ range (po_nEdge (6 * node + a)), if po_edge (po_edgeAt (6 * node + a) + x) % 64 = s then share4 (y * po_nEdge (6 * node + a) + x) + 4 else 0)
  refine (and_iff_right_of_imp fun h => ?_).2 ?_
  --> h : 2 ^ 62 * outOf node a s (σ y) ≤ ↑(∑ x ∈ range (po_nEdge (6 * node + a)), if po_edge (po_edgeAt (6 * node + a) + x) % 64 = s then share4 (y * po_nEdge (6 * node + a) + x) + 4 else 0)
  --> ⊢ Psi x node layer suffix a L4 abs y s ≤ 1
  · rw [Psi, eq hy s (.inr rfl), swap]
    --> ⊢ (outOf node a s fun i => σ y i * (|ψ (view% a) (x (po_axis node 0 a)) (tagOf node a (suffix (layer a + y) % 256) i)| * Psi x node layer suffix (a + 1) L5 abs (suffix (layer a + y) / 1099511627776 % 16777216) (po_edge (po_edgeAt (6 * node + a) + i) / 64 % 64))) ≤ 1
    refine (outOf_le fun i hi => mul_le_of_le_one_right (mul_nonneg (by positivity) (ex_pos _).le) ?_).trans (by linarith only [h.trans (le.trans_eq Nat.cast_ofNat)] : outOf node a s (σ y) ≤ 1)
    --> i : ℕ;  hi : i < po_nEdge (6 * node + a)
    --> ⊢ |ψ (view% a) (x (po_axis node 0 a)) (tagOf node a (suffix (layer a + y) % 256) i)| * Psi x node layer suffix (a + 1) L5 abs (suffix (layer a + y) / 1099511627776 % 16777216) (po_edge (po_edgeAt (6 * node + a) + i) / 64 % 64) ≤ 1
    grw [(old.2 _ (ok hy pos).2.2.1 _ (arc i hi).2.2.1).1, mul_one]
    --> ⊢ |ψ (view% a) (x (po_axis node 0 a)) (tagOf node a (suffix (layer a + y) % 256) i)| ≤ 1
    exact ((C.on ha).row (C.tag_lt ha (ok hy pos).2.1 hi _)).abs
  --> ⊢ 2 ^ 62 * outOf node a s (σ y) ≤ ↑(∑ x ∈ range (po_nEdge (6 * node + a)), if po_edge (po_edgeAt (6 * node + a) + x) % 64 = s then share4 (y * po_nEdge (6 * node + a) + x) + 4 else 0)
  push_cast [outOf, mul_sum, mul_ite_zero]
  --> ⊢ (∑ x ∈ range (po_nEdge (6 * node + a)), if … then 2 ^ 62 * σ y x else 0) ≤ ∑ x ∈ range (po_nEdge (6 * node + a)), if po_edge (po_edgeAt (6 * node + a) + x) % 64 = s then ↑(share4 (y * po_nEdge (6 * node + a) + x)) + 4 else 0
  exact outOf_le fun i hi => (near hy i hi).2

end
end Po
end

section -- An.Basic


/-! The game in gap coordinates `y i = x i - x (i+1)`, with steps `± dir s` (half the problem's units). -/

namespace An
open Filter Topology Problem
noncomputable section

#pace "Po.Ctx.ops_spec Po.Ctx.rounded Po.Ctx.paths_eq Po.Ctx.strays_spec Po.Ctx.abs_opOf Po.Ctx.abs_op Po.Ctx.paths_near Po.Ctx.tag_lt Po.Ctx.expand Po.scaled_bounds Po.last_bounded Po.shares_spec"
@[simp] theorem sign_true : sign true = 1 := rfl
#pace "Po.Ctx.rounded Po.Ctx.paths_eq Po.Ctx.strays_spec Po.Ctx.abs_opOf Po.Ctx.abs_op Po.Ctx.paths_near Po.Ctx.tag_lt Po.Ctx.expand Po.scaled_bounds Po.last_bounded Po.shares_spec An.sign_true"
@[simp] theorem sign_false : sign false = -1 := rfl
#pace "Po.Ctx.paths_eq Po.Ctx.strays_spec Po.Ctx.abs_opOf Po.Ctx.abs_op Po.Ctx.paths_near Po.Ctx.tag_lt Po.Ctx.expand Po.scaled_bounds Po.last_bounded Po.shares_spec An.sign_true An.sign_false"
@[simp] theorem abs_sign (σ : Bool) : |sign σ| = 1 := by cases σ <;> simp
#pace "Po.Ctx.strays_spec Po.Ctx.abs_opOf Po.Ctx.abs_op Po.Ctx.paths_near Po.Ctx.tag_lt Po.Ctx.expand Po.scaled_bounds Po.last_bounded Po.shares_spec An.sign_true An.sign_false An.abs_sign"
@[simp] theorem sign_sign (σ : Bool) (a : ℝ) : sign σ * (sign σ * a) = a := by cases σ <;> simp
#pace "Po.Ctx.abs_opOf Po.Ctx.abs_op Po.Ctx.paths_near Po.Ctx.tag_lt Po.Ctx.expand Po.scaled_bounds Po.last_bounded Po.shares_spec An.sign_true An.sign_false An.abs_sign An.sign_sign"
theorem gaps_apply (x : Fin 6 → ℝ) (i : Fin 5) : gaps x i = x i.castSucc - x i.succ := rfl

#pace "Po.Ctx.abs_op Po.Ctx.paths_near Po.Ctx.tag_lt Po.Ctx.expand Po.scaled_bounds Po.last_bounded Po.shares_spec An.sign_true An.sign_false An.abs_sign An.sign_sign An.gaps_apply"
theorem tox_apply (y : V) (i : Fin 6) : tox y i = ∑ j, toxCoef i j * y j := by simp [tox]

#pace "Po.Ctx.paths_near Po.Ctx.tag_lt Po.Ctx.expand Po.scaled_bounds Po.last_bounded Po.shares_spec An.sign_true An.sign_false An.abs_sign An.sign_sign An.gaps_apply An.tox_apply"
@[simp] theorem gaps_tox (y : V) : gaps (tox y) = y := by
  ext i
  --> i : Fin 5  ⊢ gaps (tox y) i = y i
  fin_cases i <;> simp [gaps_apply, tox_apply, toxCoef, Fin.sum_univ_five] <;> ring

#pace "Po.Ctx.tag_lt Po.Ctx.expand Po.scaled_bounds Po.last_bounded Po.shares_spec An.sign_true An.sign_false An.abs_sign An.sign_sign An.gaps_apply An.tox_apply An.gaps_tox"
@[simp] theorem act_one (y : V) : act 1 y = y := gaps_tox y

end
end An

end

section -- Geo.Frame


/-! A chart `X` whose coordinates are ratios of affine forms of the gaps, and `f (X ξ + c) = T ξ + c`. -/

namespace An
open Filter Topology Problem Function
noncomputable section

#pace "Po.Ctx.expand Po.scaled_bounds Po.last_bounded Po.shares_spec An.sign_true An.sign_false An.abs_sign An.sign_sign An.gaps_apply An.tox_apply An.gaps_tox An.act_one"
@[simp] theorem gaps_const (c : ℝ) : gaps (fun _ => c) = 0 := by ext; /-> x✝ : Fin 5  ⊢ gaps (fun x => c) x✝ = 0 x✝ -/ simp [gaps_apply]

end
end An

end

section -- Geo.Tensor


/-! General lemmas: tensors, polynomials given by coefficients, sorting within groups, multi-affine maps. -/

namespace An
open Finset Function
noncomputable section

#pace "Po.scaled_bounds Po.last_bounded Po.shares_spec An.sign_true An.sign_false An.abs_sign An.sign_sign An.gaps_apply An.tox_apply An.gaps_tox An.act_one An.gaps_const"
@[fun_prop] theorem contDiff_pev {m} (n : ℕ) (c : ℕ → ℝ) : ContDiff ℝ m (pev n c) := by unfold pev; /-> ⊢ ContDiff ℝ m fun u => ∑ k ∈ range n, c k * u ^ k -/ fun_prop

#pace "Po.last_bounded Po.shares_spec An.sign_true An.sign_false An.abs_sign An.sign_sign An.gaps_apply An.tox_apply An.gaps_tox An.act_one An.gaps_const An.contDiff_pev"
@[fun_prop] theorem continuous_pev (n : ℕ) (c : ℕ → ℝ) : Continuous (pev n c) := (contDiff_pev (m := 0) n c).continuous

end
end An

end

section -- Geo.Glue


/-! Blocks cut into a grid of cells, C¹ across the knots and glued face to face. Nothing here depends on the shape of `Φ`. -/

namespace An
open Filter Topology Problem Function
noncomputable section

#pace "Po.shares_spec An.sign_true An.sign_false An.abs_sign An.sign_sign An.gaps_apply An.tox_apply An.gaps_tox An.act_one An.gaps_const An.contDiff_pev An.continuous_pev"
@[simp] theorem flipX_flipX (f : Bool) (x : ℝ) : flipX f (flipX f x) = x := by cases f <;> simp [flipX]

#pace "An.sign_true An.sign_false An.abs_sign An.sign_sign An.gaps_apply An.tox_apply An.gaps_tox An.act_one An.gaps_const An.contDiff_pev An.continuous_pev An.flipX_flipX"
@[fun_prop] theorem differentiable_flipX (f : Bool) : Differentiable ℝ (flipX f) := by
  unfold flipX; /-> ⊢ Differentiable ℝ fun x => if f = true then 1 - x else x -/ split_ifs <;> fun_prop

end
end An

end

section -- Geo.Kind





/-! The 1-D bases, and what the table `sp_g` means. Piece `2a` of family `a` is `[0, 1]`, and piece `2a + 1` is the rest of a half line. -/

namespace An
open Finset Function Numerics Problem
noncomputable section

#pace "An.sign_false An.abs_sign An.sign_sign An.gaps_apply An.tox_apply An.gaps_tox An.act_one An.gaps_const An.contDiff_pev An.continuous_pev An.flipX_flipX An.differentiable_flipX"
theorem alt_eq (k : ℕ) : ge_alt k = (-1) ^ k := by simp [ge_alt, neg_one_pow_eq_ite, Nat.even_iff]

#pace "An.abs_sign An.sign_sign An.gaps_apply An.tox_apply An.gaps_tox An.act_one An.gaps_const An.contDiff_pev An.continuous_pev An.flipX_flipX An.differentiable_flipX An.alt_eq"
theorem soft_pos (s : ℝ) : 0 < soft s := by
  unfold soft
  --> ⊢ 0 < 1 + s * (2 + 2 * s).smoothTransition
  obtain h | h := le_or_gt (2 + 2 * s) 0
  --> h : 2 + 2 * s ≤ 0
  · simp [Real.smoothTransition.zero_of_nonpos h]
  --> h : 0 < 2 + 2 * s
  · linarith [mul_pos h (Real.smoothTransition.pos_of_pos h), Real.smoothTransition.le_one (2 + 2 * s)]

#pace "An.sign_sign An.gaps_apply An.tox_apply An.gaps_tox An.act_one An.gaps_const An.contDiff_pev An.continuous_pev An.flipX_flipX An.differentiable_flipX An.alt_eq An.soft_pos"
@[fun_prop] theorem contDiff_loc {n : ℕ∞} (q : ℕ) : ContDiff ℝ n (loc q) := by
  have : ContDiff ℝ n (mob (q / 2)) := .div (by fun_prop) (by unfold soft; fun_prop) fun _ => (soft_pos _).ne'
  unfold loc
  --> ⊢ ContDiff ℝ ↑n fun x => if q % 2 = 0 then 2 * mob (q / 2) x - 1 else 1
  split_ifs <;> fun_prop

#pace "An.gaps_apply An.tox_apply An.gaps_tox An.act_one An.gaps_const An.contDiff_pev An.continuous_pev An.flipX_flipX An.differentiable_flipX An.alt_eq An.soft_pos An.contDiff_loc"
@[fun_prop] theorem continuous_loc (q : ℕ) : Continuous (loc q) := (contDiff_loc (n := 0) q).continuous

#pace "An.tox_apply An.gaps_tox An.act_one An.gaps_const An.contDiff_pev An.continuous_pev An.flipX_flipX An.differentiable_flipX An.alt_eq An.soft_pos An.contDiff_loc An.continuous_loc"
theorem contDiff_bas (q d j : ℕ) : ContDiff ℝ 2 (bas q d · j) :=
  (((contDiff_pev _ _).comp (contDiff_loc q)).iterate_deriv d).of_le ENat.LEInfty.out

#pace "An.gaps_tox An.act_one An.gaps_const An.contDiff_pev An.continuous_pev An.flipX_flipX An.differentiable_flipX An.alt_eq An.soft_pos An.contDiff_loc An.continuous_loc An.contDiff_bas"
theorem sum_listed {n : ℕ} {g : ℕ → ℕ} {f : ℕ → ℝ} (h : ∀ j < 256, f j ≠ 0 → ∑ i ∈ range n, (if g i % 256 = j then 1 else 0) = 1) :
    ∑ j ∈ range 256, f j = ∑ i ∈ range n, f (g i % 256) := by
  rw [← sum_fiberwise_of_maps_to' (g := (g · % 256)) (t := range 256) (by simp [Nat.mod_lt]) f]
  --> ⊢ ∑ j ∈ range 256, f j = ∑ j ∈ range 256, ∑ i ∈ range n with g i % 256 = j, f j
  refine sum_congr rfl fun j hj => ?_
  --> j : ℕ;  hj : j ∈ range 256  ⊢ f j = ∑ i ∈ range n with g i % 256 = j, f j
  by_cases e : f j = 0
  --> e : f j = 0
  · simp [e]
  --> e : ¬f j = 0
  · rw [sum_const, card_filter, h j (mem_range.1 hj) e, one_smul]

namespace Checks
variable (H : Checks) {a q j d o : ℕ} {x y : ℝ} (ha : a < sp_nFam)
include H ha

#pace "An.act_one An.gaps_const An.contDiff_pev An.continuous_pev An.flipX_flipX An.differentiable_flipX An.alt_eq An.soft_pos An.contDiff_loc An.continuous_loc An.contDiff_bas An.sum_listed"
theorem sum_touch (b : Bool) (hd : d < 2) (f : ℕ → ℝ) : ∑ j ∈ range 256, ge_weight a b.toNat d j * f j =
    ∑ n ∈ range (ge_nTouch a b.toNat d), ge_weight a b.toNat d (ge_touch a b.toNat d n) * f (ge_touch a b.toNat d n) :=
  sum_listed fun _ hj h => H.ends ha b hd hj (left_ne_zero_of_mul h)

end Checks

end
end An

end

section -- Geo.Key


/-! The coefficient tensors: symmetry and support. -/

namespace An
open Finset Function Numerics
noncomputable section

#pace "An.gaps_const An.contDiff_pev An.continuous_pev An.flipX_flipX An.differentiable_flipX An.alt_eq An.soft_pos An.contDiff_loc An.continuous_loc An.contDiff_bas An.sum_listed An.Checks.sum_touch"
theorem keyF_perm {x y : Idx} (π : Equiv.Perm (Fin 5)) (h : ∀ i, y i = x (π i)) : keyF y = keyF x := by
  let code (s : Multiset ℕ) : ℕ := Nat.ofDigits 1280 (s.sort (· ≥ ·))
  have cons {a : ℕ} {s : Multiset ℕ} (h : ∀ b ∈ s, b ≤ a) : code (a ::ₘ s) = a + 1280 * code s := by
    simp only [code, Multiset.sort_cons _ _ (· ≥ ·) h, Nat.ofDigits_cons]
  have mm (a b : ℕ) (s : Multiset ℕ) : a ::ₘ b ::ₘ s = max a b ::ₘ min a b ::ₘ s := by
    rcases le_total a b with h | h <;> simp [h, Multiset.cons_swap]
  have k2 (a b : ℕ) : ge_key2 a b = code (a ::ₘ b ::ₘ 0) := by rw [mm a, cons (by simp)]; /-> ⊢ ge_key2 a b = max a b + 1280 * code (min a b ::ₘ 0) -/ simp [code, ge_key2]
  have k3 (a b c : ℕ) : ge_key3 a b c = code (a ::ₘ b ::ₘ c ::ₘ 0) := by rw [mm b, mm a, cons (by simp), ← k2]; /-> ⊢ ge_key3 a b c = max a (max b c) + 1280 * ge_key2 (min a (max b c)) (min b c) -/ rfl
  have k4 (a b c d : ℕ) : ge_key4 a b c d = code (a ::ₘ b ::ₘ c ::ₘ d ::ₘ 0) := by
    rw [mm c, mm b, mm a, cons (by simp), ← k3]; /-> ⊢ ge_key4 a b c d = max a (max b (max c d)) + 1280 * ge_key3 (min a (max b (max c d))) (min b (max c d)) (min c d) -/ rfl
  have k5 (a b c d e : ℕ) : ge_key5 a b c d e = code (a ::ₘ b ::ₘ c ::ₘ d ::ₘ e ::ₘ 0) := by
    rw [mm d, mm c, mm b, mm a, cons (by simp), ← k4]; /-> ⊢ ge_key5 a b c d e = max a (max b (max c (max d e))) + 1280 * ge_key4 (min a (max b (max c (max d e)))) (min b (max c (max d e))) (min c (max d e)) (min d e) -/ rfl
  have (x : Idx) : keyF x = code (univ.val.map x) := k5 ..
  rw [this, this, show y = x ∘ π from funext h, ← Multiset.map_map, Multiset.map_univ_val_equiv]

#pace "An.contDiff_pev An.continuous_pev An.flipX_flipX An.differentiable_flipX An.alt_eq An.soft_pos An.contDiff_loc An.continuous_loc An.contDiff_bas An.sum_listed An.Checks.sum_touch An.keyF_perm"
theorem digit_keyF {x : Idx} (h : Monotone x) (hx : ∀ i, x i < 1280) (i : Fin 5) : ge_digit (keyF x) i = x i := by
  have : keyF x = x 4 + 1280 * (x 3 + 1280 * (x 2 + 1280 * (x 1 + 1280 * x 0))) := by
    simp [keyF, ge_key5, ge_key4, ge_key3, ge_key2, ← h.map_max, ← h.map_min]
  simp [Fin.forall_fin_succ] at hx
  --> hx : x 0 < 1280 ∧ x 1 < 1280 ∧ x 2 < 1280 ∧ x 3 < 1280 ∧ x 4 < 1280
  fin_cases i <;> simp [ge_digit] <;> omega

#pace "An.continuous_pev An.flipX_flipX An.differentiable_flipX An.alt_eq An.soft_pos An.contDiff_loc An.continuous_loc An.contDiff_bas An.sum_listed An.Checks.sum_touch An.keyF_perm An.digit_keyF"
theorem found_of_find {p x : ℕ} (h : ge_find p x < ge_count p) : Found p x := by
  simp only [ge_find] at h
  --> h : (if ge_key p (ge_search (x + p * 3435973836800000) (ge_start p + ge_count p - 1) (ge_count p) - ge_start p) = x then ge_search (x + p * 3435973836800000) (ge_start p + ge_count p - 1) (ge_count p) - ge_start p else ge_count p) < ge_count p
  split_ifs at h with e
  --> e : ge_key p (ge_search (x + p * 3435973836800000) (ge_start p + ge_count p - 1) (ge_count p) - ge_start p) = x
  --> h : ge_search (x + p * 3435973836800000) (ge_start p + ge_count p - 1) (ge_count p) - ge_start p < ge_count p
  exacts [⟨_, h, e⟩, h.false.elim]

#pace "An.flipX_flipX An.differentiable_flipX An.alt_eq An.soft_pos An.contDiff_loc An.continuous_loc An.contDiff_bas An.sum_listed An.Checks.sum_touch An.keyF_perm An.digit_keyF An.found_of_find"
theorem found_of_stored {p x : ℕ} (h : ge_stored p x ≠ 0) : Found p x := found_of_find (ite_ne_right_iff.1 h).1

variable {p d : ℕ} {J : Idx} {π : Equiv.Perm (Fin 5)}

#pace "An.differentiable_flipX An.alt_eq An.soft_pos An.contDiff_loc An.continuous_loc An.contDiff_bas An.sum_listed An.Checks.sum_touch An.keyF_perm An.digit_keyF An.found_of_find An.found_of_stored"
theorem CF_block (hb : p < ge_nBlock) : CF p = fun J => coefF p J - if ∑ i, J i = 0 then ge_N p 5 0 5 / ge_dN p 5 else 0 :=
  funext fun J => by rw [Fin.sum_univ_five]; /-> ⊢ CF p J = coefF p J - if J 0 + J 1 + J 2 + J 3 + J 4 = 0 then ge_N p 5 0 5 / ge_dN p 5 else 0 -/ exact if_pos hb

#pace "An.alt_eq An.soft_pos An.contDiff_loc An.continuous_loc An.contDiff_bas An.sum_listed An.Checks.sum_touch An.keyF_perm An.digit_keyF An.found_of_find An.found_of_stored An.CF_block"
theorem CF_face (hf : ge_nBlock ≤ p) (J : Idx) : CF p J = 
    if J 0 < 3 then sliceF p (J 0 - 1) (min (J 0) 1) J else if J 0 = 3 ∧ ∑ i, update J 0 0 i = 0 then 1 else 0 := by
  rw [Fin.sum_univ_five, update_self, zero_add]
  --> ⊢ CF p J = if J 0 < 3 then sliceF p (J 0 - 1) (min (J 0) 1) J else if J 0 = 3 ∧ update J 0 0 1 + update J 0 0 2 + update J 0 0 3 + update J 0 0 4 = 0 then 1 else 0
  exact if_neg hf.not_gt

#pace "An.soft_pos An.contDiff_loc An.continuous_loc An.contDiff_bas An.sum_listed An.Checks.sum_touch An.keyF_perm An.digit_keyF An.found_of_find An.found_of_stored An.CF_block An.CF_face"
theorem update_mem_cube (hJ : J ∈ cube 5) {j : ℕ} (hj : j < 256) : update J 0 j ∈ cube 5 :=
  mem_cube.2 ((forall_update_iff J fun _ j => j < 256).2 ⟨hj, fun i _ => mem_cube.1 hJ i⟩)

#pace "An.contDiff_loc An.continuous_loc An.contDiff_bas An.sum_listed An.Checks.sum_touch An.keyF_perm An.digit_keyF An.found_of_find An.found_of_stored An.CF_block An.CF_face An.update_mem_cube"
theorem forall_lt_two {P : ℕ → Prop} (h : ∀ b : Bool, P b.toNat) : ∀ n < 2, P n
  | 0, _ => h false
  | 1, _ => h true

#pace "An.continuous_loc An.contDiff_bas An.sum_listed An.Checks.sum_touch An.keyF_perm An.digit_keyF An.found_of_find An.found_of_stored An.CF_block An.CF_face An.update_mem_cube An.forall_lt_two"
theorem comp_mem_cube (hJ : J ∈ cube 5) : J ∘ π ∈ cube 5 := mem_cube.2 fun _ => mem_cube.1 hJ _

namespace Checks
variable (H : Checks)
include H

#pace "An.contDiff_bas An.sum_listed An.Checks.sum_touch An.keyF_perm An.digit_keyF An.found_of_find An.found_of_stored An.CF_block An.CF_face An.update_mem_cube An.forall_lt_two An.comp_mem_cube"
theorem turn (p h t : ℕ) : ∀ j < 256, ge_turn p h t j < 256 ∧ ge_turn p h t (ge_turn p h t j) = j := by
  unfold ge_turn
  --> ⊢ ∀ j < 256, (if ge_rev p h t = 1 then ge_flip j else j) < 256 ∧ (if ge_rev p h t = 1 then ge_flip (if ge_rev p h t = 1 then ge_flip j else j) else if ge_rev p h t = 1 then ge_flip j else j) = j
  split_ifs
  --> h✝ : ge_rev p h t = 1  ⊢ ∀ j < 256, ge_flip j < 256 ∧ ge_flip (ge_flip j) = j
  exacts [fun _ => H.flip, fun _ h => ⟨h, rfl⟩]

variable (hp : p < sp_nPatch)
include hp

#pace "An.sum_listed An.Checks.sum_touch An.keyF_perm An.digit_keyF An.found_of_find An.found_of_stored An.CF_block An.CF_face An.update_mem_cube An.forall_lt_two An.comp_mem_cube An.Checks.turn"
theorem fam_eq_zero (i : Fin 5) : sp_famOf p i = 0 ↔ ge_nBlock ≤ p ∧ i = 0 := by
  have := H.dummy hp i
  --> this : if ge_nBlock ≤ p ∧ ↑i = 0 then sp_famOf p ↑i = 0 else sp_famOf p ↑i ≠ 0
  split_ifs at this <;> omega

#pace "An.Checks.sum_touch An.keyF_perm An.digit_keyF An.found_of_find An.found_of_stored An.CF_block An.CF_face An.update_mem_cube An.forall_lt_two An.comp_mem_cube An.Checks.turn An.Checks.fam_eq_zero"
theorem grp_eq_zero (hf : ge_nBlock ≤ p) {i : Fin 5} (h : sp_grp p i = sp_grp p 0) : i = 0 :=
  ((H.fam_eq_zero hp i).1 ((H.group hp i 0 h).trans ((H.fam_eq_zero hp 0).2 ⟨hf, rfl⟩))).2

#pace "An.keyF_perm An.digit_keyF An.found_of_find An.found_of_stored An.CF_block An.CF_face An.update_mem_cube An.forall_lt_two An.comp_mem_cube An.Checks.turn An.Checks.fam_eq_zero An.Checks.grp_eq_zero"
theorem side_eq (hf : ge_nBlock ≤ p) (h : Bool) : (decide (ge_side p h.toNat = 1)).toNat = ge_side p h.toNat := by
  have := (H.halves hp hf h).2.1
  --> this : ge_side p h.toNat < 2
  interval_cases ge_side p h.toNat <;> rfl

#pace "An.digit_keyF An.found_of_find An.found_of_stored An.CF_block An.CF_face An.update_mem_cube An.forall_lt_two An.comp_mem_cube An.Checks.turn An.Checks.fam_eq_zero An.Checks.grp_eq_zero An.Checks.side_eq"
theorem sliceF_eq (hf : ge_nBlock ≤ p) (h : Bool) (hd : d < 2) (J : Idx) :
    sliceF p h.toNat d J = ∑ j ∈ range 256, endAt p h.toNat d j * pullF p h.toNat (update J 0 j) := by
  obtain ⟨hb, -, -, h5, -⟩ := H.halves hp hf h
  --> hb : ge_block p h.toNat < ge_nBlock;  h5 : ge_axis p h.toNat < 5
  refine .trans ?_ (H.side_eq hp hf h ▸ H.sum_touch (H.axis (hb.trans_le H.home.2.1) ⟨_, h5⟩).1 (decide _) hd _ :).symm
  simp only [sliceF, ge_slice, ge_pull, pullF, Fin.prod_univ_five, turnSign, alt_eq, pow_add]
  rfl

#pace "An.found_of_find An.found_of_stored An.CF_block An.CF_face An.update_mem_cube An.forall_lt_two An.comp_mem_cube An.Checks.turn An.Checks.fam_eq_zero An.Checks.grp_eq_zero An.Checks.side_eq An.Checks.sliceF_eq"
theorem slice_perm (hf : ge_nBlock ≤ p) (hπ : Mirror p π) (J : Idx) : π 0 = 0 ∧ (∀ j, update (J ∘ π) 0 j = update J 0 j ∘ π) ∧
    ∀ h < 2, ∀ d < 2, sliceF p h d (J ∘ π) = sliceF p h d J := by
  have e := H.grp_eq_zero hp hf (hπ 0)
  --> e : π 0 = 0
  have (j : ℕ) := e ▸ (update_comp_eq_of_injective J π.injective 0 j).symm
  --> this : ∀ (j : ℕ), update (J ∘ ⇑π) 0 j = update J 0 j ∘ ⇑π
  refine ⟨e, this, forall_lt_two fun h d hd => ?_⟩
  --> h : Bool;  d : ℕ;  hd : d < 2  ⊢ sliceF p h.toNat d (J ∘ ⇑π) = sliceF p h.toNat d J
  suffices e : ∀ J, pullF p h.toNat (J ∘ π) = pullF p h.toNat J by simp only [H.sliceF_eq hp hf h hd, this, e]
  exact fun J => congr($(Fintype.prod_equiv π _ _ (by simp [hπ _])) * ge_stored _ $(keyF_perm π (by simp [hπ _])))

#pace "An.found_of_stored An.CF_block An.CF_face An.update_mem_cube An.forall_lt_two An.comp_mem_cube An.Checks.turn An.Checks.fam_eq_zero An.Checks.grp_eq_zero An.Checks.side_eq An.Checks.sliceF_eq An.Checks.slice_perm"
theorem CF_perm (hπ : Mirror p π) (J : Idx) : CF p (J ∘ π) = CF p J := by
  obtain hb | hf := lt_or_ge p ge_nBlock
  --> hb : p < ge_nBlock
  · simp only [CF_block hb, coefF, comp_apply, Equiv.sum_comp, show keyOfF p (J ∘ π) = keyOfF p J from keyF_perm π (by simp [hπ _])]
  --> hf : ge_nBlock ≤ p
  · simp only [CF_face hf, H.slice_perm hp hf hπ J, comp_apply, Equiv.sum_comp]
    --> ⊢ (if J 0 < 3 then sliceF p (J 0 - 1) (min (J 0) 1) (J ∘ ⇑π) else if J 0 = 3 ∧ ∑ i, update J 0 0 i = 0 then 1 else 0) = if J 0 < 3 then sliceF p (J 0 - 1) (min (J 0) 1) J else if J 0 = 3 ∧ ∑ i, update J 0 0 i = 0 then 1 else 0
    exact ite_congr rfl (fun _ => (H.slice_perm hp hf hπ J).2.2 _ (by omega) _ (by omega)) fun _ => rfl

#pace "An.CF_block An.CF_face An.update_mem_cube An.forall_lt_two An.comp_mem_cube An.Checks.turn An.Checks.fam_eq_zero An.Checks.grp_eq_zero An.Checks.side_eq An.Checks.sliceF_eq An.Checks.slice_perm An.Checks.CF_perm"
theorem digit_asc (hJ : J ∈ cube 5) (ha : Asc p J) (i : Fin 5) : ge_digit (keyOfF p J) i % 256 = J i := by
  rw [mem_cube] at hJ
  --> hJ : ∀ (i : Fin 5), J i < 256
  rw [keyOfF, digit_keyF (fun i k h => ?_) fun i => ?_, Nat.mul_add_mod, Nat.mod_eq_of_lt (hJ i)]
  --> k : Fin 5;  h : i ≤ k  ⊢ 256 * sp_grp p ↑i + J i ≤ 256 * sp_grp p ↑k + J k
  · have := H.ascend hp i k h
    --> this : sp_grp p ↑i ≤ sp_grp p ↑k
    have := ha i k h
    --> this : sp_grp p ↑i = sp_grp p ↑k → J i ≤ J k
    have := hJ i
    --> this : J i < 256
    omega
  --> ⊢ 256 * sp_grp p ↑i + J i < 1280
  · linarith [hJ i, (H.axis hp i).2.1]

#pace "An.CF_face An.update_mem_cube An.forall_lt_two An.comp_mem_cube An.Checks.turn An.Checks.fam_eq_zero An.Checks.grp_eq_zero An.Checks.side_eq An.Checks.sliceF_eq An.Checks.slice_perm An.Checks.CF_perm An.Checks.digit_asc"
theorem exists_push (hf : ge_nBlock ≤ p) (h : Bool) (hJ : J ∈ cube 5) (hne : pullF p h.toNat J ≠ 0) : ∃ e < ge_count (ge_block p h.toNat), ∃ i : Fin 5,
    let x := ge_key (ge_block p h.toNat) e
    (ge_digit x i / 256 = ge_tag p h.toNat 0 ∧ ge_digit x i % 256 = J 0) ∧ ge_push p h.toNat x i = keyOfF p (update J 0 0) := by
  obtain ⟨e, he, hk⟩ := found_of_stored (right_ne_zero_of_mul hne)
  --> e : ℕ;  he : e < ge_count (ge_block p h.toNat)
  --> hk : ge_key (ge_block p h.toNat) e = keyF fun k => 256 * ge_tag p h.toNat (sp_grp p ↑k) + ge_turn p h.toNat (sp_grp p ↑k) (J k)
  have ht (k : Fin 5) := H.turn p h.toNat (sp_grp p k) _ (mem_cube.1 hJ k)
  --> ht : ∀ (k : Fin 5), ge_turn p h.toNat (sp_grp p ↑k) (J k) < 256 ∧ ge_turn p h.toNat (sp_grp p ↑k) (ge_turn p h.toNat (sp_grp p ↑k) (J k)) = J k
  have g0 := (H.patch hp).1
  --> g0 : sp_grp p 0 = 0
  obtain ⟨π, hπ⟩ : ∃ π : Equiv.Perm (Fin 5), ∀ k : Fin 5, ge_digit (ge_key (ge_block p h.toNat) e) k =
      256 * ge_tag p h.toNat (sp_grp p (π k)) + ge_turn p h.toNat (sp_grp p (π k)) (J (π k)) := by
    set y : Idx := fun k => 256 * ge_tag p h.toNat (sp_grp p k) + ge_turn p h.toNat (sp_grp p k) (J k)
    rw [hk, ← keyF_perm (x := y) (Tuple.sort y) fun _ => rfl]
    --> ⊢ ∃ π, ∀ (k : Fin 5), ge_digit (keyF fun x => y ((Tuple.sort y) x)) ↑k = …
    refine ⟨Tuple.sort y, digit_keyF (Tuple.monotone_sort y) fun k => (?_ : ∀ k, y k < 1280) _⟩
    --> k : Fin 5  ⊢ ∀ (k : Fin 5), y k < 1280
    exact fun k => by unfold y; /-> ⊢ 256 * ge_tag p h.toNat (sp_grp p ↑k) + ge_turn p h.toNat (sp_grp p ↑k) (J k) < 1280 -/ linarith [(ht k).1, (H.untag hp hf h k).1]
  have hd (k : Fin 5) := (Nat.div_mod_unique (by decide)).2 ⟨(add_comm _ _).trans (hπ k).symm, (ht _).1⟩
  --> hd : ∀ (k : Fin 5), ge_digit (ge_key (ge_block p h.toNat) e) ↑k / 256 = ge_tag p h.toNat (sp_grp p ↑(π k)) ∧ ge_digit (ge_key (ge_block p h.toNat) e) ↑k % 256 = ge_turn p h.toNat (sp_grp p ↑(π k)) (J (π k))
  refine ⟨e, he, π.symm 0, by simp [hd, g0, ge_turn, H.halves hp hf h], .trans ?_ (keyF_perm π (y := fun k => let x := ge_digit (ge_key (ge_block p h.toNat) e) k
    let t := ge_untag p h.toNat (x / 256); if k.1 = π.symm 0 then 0 else 256 * t + ge_turn p h.toNat t (x % 256)) fun k => ?_)⟩
  --> ⊢ ge_push p h.toNat (ge_key (ge_block p h.toNat) e) ↑((Equiv.symm π) 0) = keyF fun k => let x := ge_digit (ge_key (ge_block p h.toNat) e) ↑k; let t := ge_untag p h.toNat (x / 256); if ↑k = ↑((Equiv.symm π) 0) then 0 else 256 * t + ge_turn p h.toNat t (x % 256)
  · rfl
  --> k : Fin 5
  --> ⊢ (let x := ge_digit (ge_key (ge_block p h.toNat) e) ↑k; let t := ge_untag p h.toNat (x / 256); if ↑k = ↑((Equiv.symm π) 0) then 0 else 256 * t + ge_turn p h.toNat t (x % 256)) = 256 * sp_grp p ↑(π k) + update J 0 0 (π k)
  simp only [hd, Fin.val_inj, Equiv.eq_symm_apply]
  --> ⊢ (if π k = 0 then 0 else 256 * ge_untag p h.toNat (ge_tag p h.toNat (sp_grp p ↑(π k))) + ge_turn p h.toNat (ge_untag p h.toNat (ge_tag p h.toNat (sp_grp p ↑(π k)))) (ge_turn p h.toNat (sp_grp p ↑(π k)) (J (π k)))) = …
  split_ifs with hk
  --> hk : π k = 0  ⊢ 0 = 256 * sp_grp p ↑(π k) + update J 0 0 (π k)
  · simp [hk, g0]
  --> hk : ¬π k = 0
  --> ⊢ 256 * ge_untag p h.toNat (ge_tag p h.toNat (sp_grp p ↑(π k))) + ge_turn p h.toNat (ge_untag p h.toNat (ge_tag p h.toNat (sp_grp p ↑(π k)))) (ge_turn p h.toNat (sp_grp p ↑(π k)) (J (π k))) = 256 * sp_grp p ↑(π k) + update J 0 0 (π k)
  · rw [(H.untag hp hf h _).2.resolve_left (by omega), (ht _).2, update_of_ne hk]

#pace "An.update_mem_cube An.forall_lt_two An.comp_mem_cube An.Checks.turn An.Checks.fam_eq_zero An.Checks.grp_eq_zero An.Checks.side_eq An.Checks.sliceF_eq An.Checks.slice_perm An.Checks.CF_perm An.Checks.digit_asc An.Checks.exists_push"
theorem found_slice (hf : ge_nBlock ≤ p) (hJ : J ∈ cube 5) (hn : ¬Found p (keyOfF p (update J 0 0))) :
    ∀ h < 2, ∀ d < 2, sliceF p h d J = 0 := by
  refine forall_lt_two fun h d hd => (H.sliceF_eq hp hf h hd J).trans (sum_eq_zero fun j hj => not_not.1 fun hne => hn ?_)
  --> h : Bool;  d : ℕ;  hd : d < 2;  j : ℕ;  hj : j ∈ range 256
  --> hne : ¬endAt p h.toNat d j * pullF p h.toNat (update J 0 j) = 0  ⊢ Found p (keyOfF p (update J 0 0))
  obtain ⟨e, he, i, a, b⟩ := H.exists_push hp hf h (update_mem_cube hJ (mem_range.1 hj)) (right_ne_zero_of_mul hne)
  --> e : ℕ;  he : e < ge_count (ge_block p h.toNat);  i : Fin 5
  --> a : ge_digit (ge_key (ge_block p h.toNat) e) ↑i / 256 = ge_tag p h.toNat 0 ∧ ge_digit (ge_key (ge_block p h.toNat) e) ↑i % 256 = update J 0 j 0
  --> b : ge_push p h.toNat (ge_key (ge_block p h.toNat) e) ↑i = keyOfF p (update (update J 0 j) 0 0)
  simpa [b] using found_of_find (H.push hp hf h he i a.1 hd (a.2 ▸ left_ne_zero_of_mul hne))

#pace "An.forall_lt_two An.comp_mem_cube An.Checks.turn An.Checks.fam_eq_zero An.Checks.grp_eq_zero An.Checks.side_eq An.Checks.sliceF_eq An.Checks.slice_perm An.Checks.CF_perm An.Checks.digit_asc An.Checks.exists_push An.Checks.found_slice"
theorem digit_face (hJ : J ∈ cube 5) (ha : Asc p J) {i : Fin 5} (hi : i ≠ 0) : J i = ge_digit (keyOfF p (update J 0 0)) i % 256 := by
  rw [H.digit_asc hp (update_mem_cube hJ (by decide)) fun i k h e => ?_, update_of_ne hi]
  --> hi : i✝ ≠ 0;  k : Fin 5;  h : i ≤ k;  e : sp_grp p ↑i = sp_grp p ↑k
  --> ⊢ update J 0 0 i ≤ update J 0 0 k
  by_cases hi : i = 0
  --> hi : i = 0
  · simp [hi]
  --> hi : ¬i = 0
  · simpa [hi, show k ≠ 0 by omega] using ha i k h e

#pace "An.comp_mem_cube An.Checks.turn An.Checks.fam_eq_zero An.Checks.grp_eq_zero An.Checks.side_eq An.Checks.sliceF_eq An.Checks.slice_perm An.Checks.CF_perm An.Checks.digit_asc An.Checks.exists_push An.Checks.found_slice An.Checks.digit_face"
theorem supp_asc (hJ : J ∈ cube 5) (ha : Asc p J) (hne : CF p J ≠ 0) : ∃ e < sp_nE p, ∀ i, J i = sp_idx p e i := by
  have zero {J : Idx} (e : ∑ i, J i = 0) : 0 < ge_count p ∧ ge_key p 0 = keyOfF p J := by
    obtain rfl : J = 0 := by simpa [funext_iff] using e
    --> ⊢ 0 < ge_count p ∧ ge_key p 0 = keyOfF p 0
    exact (H.patch hp).2
  simp only [sp_nE, sp_idx, H.fam_eq_zero hp]
  --> ⊢ ∃ e < if p < ge_nBlock then ge_count p else 3 * ge_count p + 1, ∀ (i : Fin 5), J i = if ge_nBlock ≤ p ∧ i = 0 then e / ge_count p else ge_digit (ge_key p (e % ge_count p)) ↑i % 256
  obtain hb | hf := lt_or_ge p ge_nBlock
  --> hb : p < ge_nBlock
  · obtain ⟨e, he, h⟩ : Found p (keyOfF p J) := by
      simp only [CF_block hb] at hne
      --> hne : (coefF p J - if ∑ i, J i = 0 then ge_N p 5 0 5 / ge_dN p 5 else 0) ≠ 0
      split_ifs at hne with h
      --> h : ∑ i, J i = 0;  hne : coefF p J - ge_N p 5 0 5 / ge_dN p 5 ≠ 0
      exacts [⟨0, zero h⟩, found_of_stored (sub_ne_zero.1 hne)]
    exact ⟨e, by simp [hb, hb.not_ge, he, Nat.mod_eq_of_lt he, h, H.digit_asc hp hJ ha]⟩
  --> hf : ge_nBlock ≤ p
  obtain ⟨e, ⟨he, h⟩, lt⟩ : ∃ e, (e < ge_count p ∧ ge_key p e = keyOfF p (update J 0 0)) ∧ e + ge_count p * J 0 < 3 * ge_count p + 1 := by
    rw [CF_face hf] at hne
    --> hne : (if J 0 < 3 then sliceF p (J 0 - 1) (min (J 0) 1) J else if J 0 = 3 ∧ ∑ i, update J 0 0 i = 0 then 1 else 0) ≠ 0
    split_ifs at hne with h3 h
    --> h3 : J 0 < 3;  hne : sliceF p (J 0 - 1) (min (J 0) 1) J ≠ 0
    · obtain ⟨e, h⟩ := not_not.1 fun h => hne (H.found_slice hp hf hJ h _ (by omega) _ (by omega))
      --> e : ℕ;  h : e < ge_count p ∧ ge_key p e = keyOfF p (update J 0 0)
      exact ⟨e, h, by nlinarith only [h.1, h3]⟩
    --> h3 : ¬J 0 < 3;  h : J 0 = 3 ∧ ∑ i, update J 0 0 i = 0;  hne : 1 ≠ 0
    · exact ⟨0, zero h.2, by simp [h.1, mul_comm]⟩
    --> h3 : ¬J 0 < 3;  h : ¬(J 0 = 3 ∧ ∑ i, update J 0 0 i = 0);  hne : 0 ≠ 0
    · exact (hne rfl).elim
  refine ⟨_, lt.trans_eq (if_neg hf.not_gt).symm, fun i => ?_⟩
  --> i : Fin 5
  --> ⊢ J i = if ge_nBlock ≤ p ∧ i = 0 then (e + ge_count p * J 0) / ge_count p else ge_digit (ge_key p ((e + ge_count p * J 0) % ge_count p)) ↑i % 256
  by_cases hi : i = 0
  --> hi : i = 0
  · simp [hf, hi, Nat.add_mul_div_left _ _ he.pos, he]
  --> hi : ¬i = 0
  · simp [hi, h, Nat.mod_eq_of_lt he, H.digit_face hp hJ ha hi]

end Checks
end
end An

end

section -- Geo.Block


/-! Every block is `Ok`. -/

namespace An
open Finset Function Numerics Problem
noncomputable section

#pace "An.Checks.turn An.Checks.fam_eq_zero An.Checks.grp_eq_zero An.Checks.side_eq An.Checks.sliceF_eq An.Checks.slice_perm An.Checks.CF_perm An.Checks.digit_asc An.Checks.exists_push An.Checks.found_slice An.Checks.digit_face An.Checks.supp_asc"
@[fun_prop] theorem contDiff_tjet (c : Idx → ℝ) (q α : Idx) : ContDiff ℝ 2 (tjet c q α) :=
  .sum fun _ _ => contDiff_const.mul (contDiff_prod fun i _ => (contDiff_bas ..).comp (contDiff_apply ℝ ℝ i))

variable {b v : ℕ} {q : Idx} {ξ : V}

namespace Checks
variable (H : Checks)
include H

variable (hb : b < ge_nBlock)
include hb

#pace "An.Checks.fam_eq_zero An.Checks.grp_eq_zero An.Checks.side_eq An.Checks.sliceF_eq An.Checks.slice_perm An.Checks.CF_perm An.Checks.digit_asc An.Checks.exists_push An.Checks.found_slice An.Checks.digit_face An.Checks.supp_asc An.contDiff_tjet"
theorem block_lt : b < sp_nPatch := hb.trans_le H.home.2.1

end Checks
end
end An

end

section -- Geo.Face


/-! The two sides of a face are `Glued`. -/

namespace An
open Finset Function Numerics Problem
noncomputable section

#pace "An.Checks.grp_eq_zero An.Checks.side_eq An.Checks.sliceF_eq An.Checks.slice_perm An.Checks.CF_perm An.Checks.digit_asc An.Checks.exists_push An.Checks.found_slice An.Checks.digit_face An.Checks.supp_asc An.contDiff_tjet An.Checks.block_lt"
theorem exists_perm {n : ℕ} {f : ℕ → ℕ} (h : ∀ j k : Fin n, f j < n ∧ (j.1 = k.1 ∨ f j ≠ f k)) :
    ∃ π : Equiv.Perm (Fin n), ∀ j : Fin n, f j = π j :=
  ⟨.ofBijective (fun j => ⟨f j, (h j j).1⟩) (Injective.bijective_of_finite fun j k e =>
    Fin.ext ((h j k).2.neg_resolve_right (congrArg Fin.val e))), fun _ => rfl⟩

variable {p : ℕ} {h : Bool} {i : Fin 5} {π : Equiv.Perm (Fin 5)} {q : Idx} {η : V}

end
end An

end

section -- Pos3.Input



/-! The macro `input`. -/

namespace Po
open Finset Function Numerics
open An (Idx Checks CF cube mem_cube keyOfF pullF sliceF)
noncomputable section

#pace "An.Checks.side_eq An.Checks.sliceF_eq An.Checks.slice_perm An.Checks.CF_perm An.Checks.digit_asc An.Checks.exists_push An.Checks.found_slice An.Checks.digit_face An.Checks.supp_asc An.contDiff_tjet An.Checks.block_lt An.exists_perm"
theorem listing {n N : ℕ} {c : ℕ → Prop} {_ : DecidablePred c} {o has : ℕ → ℕ} (hn : n = ∑ q ∈ range N, if c q then 1 else 0) (e : ∀ q, has q = if q < N ∧ c q then 1 else 0)
    (h : ∀ i < n, has (o i) = 1 ∧ (i = 0 ∨ o (i - 1) < o i)) (q : ℕ) : (∃ i < n, o i = q) ↔ q < N ∧ c q := by
  simp only [e, bit_iff] at h
  --> h : ∀ i < n, (o i < N ∧ c (o i)) ∧ (i = 0 ∨ o (i - 1) < o i)
  exact ⟨fun ⟨i, hi, e⟩ => e ▸ (h i hi).1, fun hq => onto_of_inj (s := {q ∈ range N | c q}) (inj_of_lt fun i hi => (h i hi).2) (by simp +contextual [h]) (by simp [hn]) (by simpa)⟩

#pace "An.Checks.sliceF_eq An.Checks.slice_perm An.Checks.CF_perm An.Checks.digit_asc An.Checks.exists_push An.Checks.found_slice An.Checks.digit_face An.Checks.supp_asc An.contDiff_tjet An.Checks.block_lt An.exists_perm Po.listing"
theorem unpack_packed {J : Idx} (h : J ∈ cube 5) : unpack (packed (J 0) (J 1) (J 2) (J 3) (J 4)) = J := by
  simp [mem_cube, funext_iff, Fin.forall_fin_succ, unpack, packed, digit, unit, P2] at h ⊢
  --> h : J 0 < 256 ∧ J 1 < 256 ∧ J 2 < 256 ∧ J 3 < 256 ∧ J 4 < 256
  --> ⊢ J 0 < 256 ∧ (J 0 + 256 * (J 1 + 256 * (J 2 + 256 * (J 3 + 256 * J 4)))) / 256 % 256 = J 1 ∧ (J 0 + 256 * (J 1 + 256 * (J 2 + 256 * (J 3 + 256 * J 4)))) / 65536 % 256 = J 2 ∧ (J 0 + 256 * (J 1 + 256 * (J 2 + 256 * (J 3 + 256 * J 4)))) / 16777216 % 256 = J 3 ∧ (J 0 + 256 * (J 1 + 256 * (J 2 + 256 * (J 3 + 256 * J 4)))) / 4294967296 % 256 = J 4
  omega

#pace "An.Checks.slice_perm An.Checks.CF_perm An.Checks.digit_asc An.Checks.exists_push An.Checks.found_slice An.Checks.digit_face An.Checks.supp_asc An.contDiff_tjet An.Checks.block_lt An.exists_perm Po.listing Po.unpack_packed"
theorem unpack_mem (x : ℕ) : unpack x ∈ cube 5 := mem_cube.2 fun _ => digit_lt

#pace "An.Checks.CF_perm An.Checks.digit_asc An.Checks.exists_push An.Checks.found_slice An.Checks.digit_face An.Checks.supp_asc An.contDiff_tjet An.Checks.block_lt An.exists_perm Po.listing Po.unpack_packed Po.unpack_mem"
theorem landed_spec : given% p isFace_ slope_ touches_ nLeft_ nBoth_ keyAt_ halfAt_ digitAt_ nActive_ activeHas_ activeOk_ landing_, ∀ {Q : ℕ → ℕ → Prop} (ok : activeOk = 1)
    (all : ∀ m < nActive, Q (landing m) (digitAt (active m) % 256)), Pushes p fun e h => Q (2 * e + h) := by
  names
  --> p isFace : ℕ;  isFace_ : isFace = if ge_nBlock ≤ p then 1 else 0;  slope : ℕ → ℕ → ℕ → ℝ
  --> slope_ : ∀ (h_450 d_451 j_452 : ℕ), slope h_450 d_451 j_452 = ge_weight (sp_famOf (ge_block p h_450) (ge_axis p h_450)) (ge_side p h_450) d_451 j_452
  --> touches : ℕ → ℕ → ℕ
  --> touches_ : ∀ (h_454 x_455 : ℕ), touches h_454 x_455 = if x_455 / 256 = ge_tag p h_454 0 ∧ (slope h_454 0 (x_455 % 256) ≠ 0 ∨ slope h_454 1 (x_455 % 256) ≠ 0) then 1 else 0
  --> nLeft : ℕ;  nLeft_ : nLeft = ge_count (ge_block p 0);  nBoth : ℕ
  --> nBoth_ : nBoth = isFace * (nLeft + ge_count (ge_block p 1));  keyAt : ℕ → ℕ
  --> keyAt_ : ∀ (u_459 : ℕ), keyAt u_459 = if nLeft ≤ u_459 then ge_key (ge_block p 1) (u_459 - nLeft) else ge_key (ge_block p 0) u_459
  --> halfAt : ℕ → ℕ;  halfAt_ : ∀ (c_461 : ℕ), halfAt c_461 = if nLeft ≤ c_461 / 5 then 1 else 0
  --> digitAt : ℕ → ℕ;  digitAt_ : ∀ (c_463 : ℕ), digitAt c_463 = ge_digit (keyAt (c_463 / 5)) (c_463 % 5)
  --> nActive : ℕ
  --> nActive_ : nActive = ∑ q_466 ∈ range (5 * nBoth), if touches (halfAt q_466) (digitAt q_466) = 1 then 1 else 0
  --> active activeHas : ℕ → ℕ
  --> activeHas_ : ∀ (q_474 : ℕ), activeHas q_474 = if q_474 < 5 * nBoth ∧ touches (halfAt q_474) (digitAt q_474) = 1 then 1 else 0
  --> activeOk : ℕ;  landing : ℕ → ℕ
  --> landing_ : ∀ (m_478 : ℕ), landing m_478 = 2 * ge_find p (ge_push p (halfAt (active m_478)) (keyAt (active m_478 / 5)) (active m_478 % 5)) + halfAt (active m_478)
  --> Q : ℕ → ℕ → Prop;  ok : activeOk = 1;  all : ∀ m < nActive, Q (landing m) (digitAt (active m) % 256)
  --> activeOk_ : activeOk = if ∀ i < nActive, activeHas (active i) = 1 ∧ (i = 0 ∨ active (i - 1) < active i) then 1 else 0
  intro hf h e he i x tag d hd ne
  --> hf : ge_nBlock ≤ p;  h : Bool;  e : ℕ;  he : e < ge_count (ge_block p h.toNat);  i : Fin 5;  x : ℕ
  --> tag : ge_digit x ↑i / 256 = ge_tag p h.toNat 0;  d : ℕ;  hd : d < 2
  --> ne : An.endAt p h.toNat d (ge_digit x ↑i % 256) ≠ 0
  --> ⊢ Q (2 * ge_find p (ge_push p h.toNat x ↑i) + h.toNat) (ge_digit x ↑i % 256)
  obtain ⟨c, hc, hi⟩ : ∃ c, c / 5 = h.toNat * nLeft + e ∧ c % 5 = i := ⟨_, div_mod _ i.2⟩
  have : halfAt c = h.toNat ∧ keyAt (c / 5) = x ∧ c / 5 < nBoth := by
    cases h <;> simp at he <;> simp [halfAt_, keyAt_, nBoth_, isFace_, nLeft_, hf, hc, x, he, he.not_ge, Nat.lt_add_right]
  obtain ⟨m, hm, rfl⟩ := (listing nActive_ activeHas_ (bit (via activeOk_ ok)) c).2 ⟨by omega, by
    --> ⊢ touches (halfAt c) (digitAt c) = 1
    simp only [touches_, digitAt_, slope_, this, hi, bit_iff]
    --> ⊢ ge_digit x ↑i / 256 = ge_tag p h.toNat 0 ∧ (ge_weight (sp_famOf (ge_block p h.toNat) (ge_axis p h.toNat)) (ge_side p h.toNat) 0 (ge_digit x ↑i % 256) ≠ 0 ∨ ge_weight (sp_famOf (ge_block p h.toNat) (ge_axis p h.toNat)) (ge_side p h.toNat) 1 (ge_digit x ↑i % 256) ≠ 0)
    interval_cases d
    --> hd : 0 < 2;  ne : An.endAt p h.toNat 0 (ge_digit x ↑i % 256) ≠ 0
    exacts [⟨tag, .inl ne⟩, ⟨tag, .inr ne⟩]⟩
  --> m : ℕ;  hm : m < nActive;  hc : active m / 5 = h.toNat * nLeft + e;  hi : active m % 5 = ↑i
  --> this : halfAt (active m) = h.toNat ∧ keyAt (active m / 5) = x ∧ active m / 5 < nBoth
  simpa only [landing_, digitAt_, this, hi] using all m hm

#pace "An.Checks.digit_asc An.Checks.exists_push An.Checks.found_slice An.Checks.digit_face An.Checks.supp_asc An.contDiff_tjet An.Checks.block_lt An.exists_perm Po.listing Po.unpack_packed Po.unpack_mem Po.landed_spec"
theorem modesAt_spec : given% p nKey_ modesAt_, ∀ (H : Checks) (hp : p < sp_nPatch) {e} (he : e < sp_nE p), unpack (modesAt e) = fun i : Fin 5 => sp_idx p e i := by
  names
  --> p nKey : ℕ;  nKey_ : nKey = ge_count p;  modesAt : ℕ → ℕ
  --> modesAt_ : ∀ (e_511 : ℕ), modesAt e_511 = po_packed (sp_idx p e_511 0) (ge_digit (ge_key p (e_511 % nKey)) 1 % 256) (ge_digit (ge_key p (e_511 % nKey)) 2 % 256) (ge_digit (ge_key p (e_511 % nKey)) 3 % 256) (ge_digit (ge_key p (e_511 % nKey)) 4 % 256)
  --> H : Checks;  hp : p < sp_nPatch;  e : ℕ;  he : e < sp_nE p
  have (i : Fin 4) : sp_idx p e (i + 1) = ge_digit (ge_key p (e % nKey)) (i + 1) % 256 := nKey_ ▸ if_neg fun h => i.succ_ne_zero ((H.fam_eq_zero hp i.succ).1 h).2
  simp [Fin.forall_fin_succ] at this
  --> this : sp_idx p e 1 = ge_digit (ge_key p (e % nKey)) 1 % 256 ∧ sp_idx p e 2 = ge_digit (ge_key p (e % nKey)) 2 % 256 ∧ sp_idx p e 3 = ge_digit (ge_key p (e % nKey)) 3 % 256 ∧ sp_idx p e 4 = ge_digit (ge_key p (e % nKey)) 4 % 256
  simpa [modesAt_, this] using unpack_packed (mem_cube.2 fun i => (H.modes hp he i).trans_le (H.axis hp i).2.2)

#pace "An.Checks.exists_push An.Checks.found_slice An.Checks.digit_face An.Checks.supp_asc An.contDiff_tjet An.Checks.block_lt An.exists_perm Po.listing Po.unpack_packed Po.unpack_mem Po.landed_spec Po.modesAt_spec"
theorem sliced_spec : given% p nKey_ slope_ nLeft_ keyAt_ landed_ modesAt_ pulled_ flips_ joinOk_ turns_ sliced_, ∀ (H : Checks) (hp : p < sp_nPatch) (hf : ge_nBlock ≤ p)
    (all : Pushes p fun e h j => landed (2 * e + h) j = 1) {e} (he : e < nKey) (ok : ∀ h < 2, joinOk e h = 1),
    id (∀ h < 2, ∀ d < 2, sliced e h d = sliceF p h d fun i => ge_digit (ge_key p e) i % 256) := by
  names
  --> p nKey : ℕ;  nKey_ : nKey = ge_count p;  slope : ℕ → ℕ → ℕ → ℝ
  --> slope_ : ∀ (h_450 d_451 j_452 : ℕ), slope h_450 d_451 j_452 = ge_weight (sp_famOf (ge_block p h_450) (ge_axis p h_450)) (ge_side p h_450) d_451 j_452
  --> nLeft : ℕ;  nLeft_ : nLeft = ge_count (ge_block p 0);  keyAt : ℕ → ℕ
  --> keyAt_ : ∀ (u_459 : ℕ), keyAt u_459 = if nLeft ≤ u_459 then ge_key (ge_block p 1) (u_459 - nLeft) else ge_key (ge_block p 0) u_459
  --> joined joinAt : ℕ → ℕ;  landed : ℕ → ℕ → ℕ
  --> landed_ : ∀ (r_506 j_507 : ℕ), landed r_506 j_507 = if r_506 < 2 * nKey ∧ (∑ i_510 ∈ range (joinAt (r_506 + 1) - joinAt r_506), if joined (joinAt r_506 + i_510) % 256 = j_507 then 1 else 0) = 1 then 1 else 0
  --> modesAt : ℕ → ℕ
  --> modesAt_ : ∀ (e_511 : ℕ), modesAt e_511 = po_packed (sp_idx p e_511 0) (ge_digit (ge_key p (e_511 % nKey)) 1 % 256) (ge_digit (ge_key p (e_511 % nKey)) 2 % 256) (ge_digit (ge_key p (e_511 % nKey)) 3 % 256) (ge_digit (ge_key p (e_511 % nKey)) 4 % 256)
  --> pulled : ℕ → ℕ → ℕ → ℕ
  --> pulled_ : ∀ (h_514 k_515 j_516 : ℕ), pulled h_514 k_515 j_516 = 256 * ge_tag p h_514 (sp_grp p k_515) + ge_turn p h_514 (sp_grp p k_515) j_516
  --> flips : ℕ → ℕ → ℕ → ℕ
  --> flips_ : ∀ (h_518 k_519 j_520 : ℕ), flips h_518 k_519 j_520 = if ge_rev p h_518 (sp_grp p k_519) = 1 then ge_odd j_520 else 0
  --> joinOk turns : ℕ → ℕ → ℕ
  --> turns_ : ∀ (e_530 h_531 : ℕ), turns e_530 h_531 = ∑ k_533 ∈ range 5, flips h_531 k_533 (po_digit (modesAt e_530) k_533)
  --> sliced : ℕ → ℕ → ℕ → ℝ
  --> sliced_ : ∀ (e_534 h_535 d_536 : ℕ), sliced e_534 h_535 d_536 = ge_alt (turns e_534 h_535) * ∑ i_542 ∈ range (joinAt (2 * e_534 + h_535 + 1) - joinAt (2 * e_534 + h_535)), slope h_535 d_536 (joined (joinAt (2 * e_534 + h_535) + i_542) % 256) * ge_value (ge_start (ge_block p h_535) + joined (joinAt (2 * e_534 + h_535) + i_542) / 256)
  --> H : Checks;  hp : p < sp_nPatch;  hf : ge_nBlock ≤ p
  --> all : Pushes p fun e h j => landed (2 * e + h) j = 1;  e : ℕ;  he : e < nKey
  --> ok : ∀ h < 2, joinOk e h = 1
  refine An.forall_lt_two fun h d hd => ?_
  --> h : Bool;  d : ℕ;  hd : d < 2
  --> ⊢ sliced e h.toNat d = sliceF p h.toNat d fun i => ge_digit (ge_key p e) ↑i % 256
  have hJ := modesAt_spec nKey_ modesAt_ H hp (e := e) (by unfold sp_nE; /-> ⊢ e < if p < ge_nBlock then ge_count p else 3 * ge_count p + 1 -/ split <;> omega)
  --> hJ : unpack (modesAt e) = fun i => sp_idx p e ↑i
  subst nKey_
  --> landed_ : ∀ (r_506 j_507 : ℕ), landed r_506 j_507 = if r_506 < 2 * ge_count p ∧ … then 1 else 0
  --> modesAt_ : ∀ (e_511 : ℕ), modesAt e_511 = po_packed (sp_idx p e_511 0) (ge_digit (ge_key p (e_511 % ge_count p)) 1 % 256) (ge_digit (ge_key p (e_511 % ge_count p)) 2 % 256) (ge_digit (ge_key p (e_511 % ge_count p)) 3 % 256) (ge_digit (ge_key p (e_511 % ge_count p)) 4 % 256)
  --> he : e < ge_count p
  have zero : sp_idx p e 0 = 0 := (if_pos ((H.fam_eq_zero hp 0).2 ⟨hf, rfl⟩)).trans (Nat.div_eq_of_lt he)
  have same (j : ℕ) : update (fun i : Fin 5 => ge_digit (ge_key p e) i % 256) 0 j = update (unpack (modesAt e)) 0 j := by
    simp +contextual [hJ, update_eq_iff, sp_idx, H.fam_eq_zero hp, Nat.mod_eq_of_lt he]
  obtain ⟨hb, -, rev, -⟩ := H.halves hp hf h
  --> hb : ge_block p h.toNat < ge_nBlock;  rev : ge_rev p h.toNat 0 = 0
  simp only [H.sliceF_eq hp hf h hd, same, sliced_, mul_sum]
  --> ⊢ ∑ i ∈ range (joinAt (2 * e + h.toNat + 1) - joinAt (2 * e + h.toNat)), ge_alt (turns e h.toNat) * (slope h.toNat d (joined (joinAt (2 * e + h.toNat) + i) % 256) * ge_value (ge_start (ge_block p h.toNat) + joined (joinAt (2 * e + h.toNat) + i) / 256)) = ∑ x ∈ range 256, An.endAt p h.toNat d x * pullF p h.toNat (update (unpack (modesAt e)) 0 x)
  refine (sum_eq fun i hi => ?_).trans (An.sum_listed (g := fun i => joined (joinAt (2 * e + h.toNat) + i)) fun j hj ne => ?_).symm
  --> i : ℕ;  hi : i < joinAt (2 * e + h.toNat + 1) - joinAt (2 * e + h.toNat)
  --> ⊢ … = An.endAt p h.toNat d (joined (joinAt (2 * e + h.toNat) + i) % 256) * pullF p h.toNat (update (unpack (modesAt e)) 0 (joined (joinAt (2 * e + h.toNat) + i) % 256))
  · obtain ⟨lt, key⟩ := bit (bit (via (joinOk_ ..) (ok _ h.toNat_lt)) i hi)
    --> lt : joined (joinAt (2 * e + h.toNat) + i) / 256 < ge_count (ge_block p h.toNat)
    --> key : keyAt (h.toNat * nLeft + joined (joinAt (2 * e + h.toNat) + i) / 256) = ge_key5 (pulled h.toNat 0 (joined (joinAt (2 * e + h.toNat) + i) % 256)) (pulled h.toNat 1 (po_digit (modesAt e) 1)) (pulled h.toNat 2 (po_digit (modesAt e) 2)) (pulled h.toNat 3 (po_digit (modesAt e) 3)) (pulled h.toNat 4 (po_digit (modesAt e) 4))
    generalize joined _ = y at lt key ⊢
    --> y : ℕ;  lt : y / 256 < ge_count (ge_block p h.toNat)
    --> key : keyAt (h.toNat * nLeft + y / 256) = ge_key5 (pulled h.toNat 0 (y % 256)) … … … …
    --> ⊢ ge_alt (turns e h.toNat) * (slope h.toNat d (y % 256) * ge_value (ge_start (ge_block p h.toNat) + y / 256)) = An.endAt p h.toNat d (y % 256) * pullF p h.toNat (update (unpack (modesAt e)) 0 (y % 256))
    rw [slope_, mul_left_comm]
    --> ⊢ ge_weight (sp_famOf (ge_block p h.toNat) (ge_axis p h.toNat)) (ge_side p h.toNat) d (y % 256) * (ge_alt (turns e h.toNat) * …) = …
    refine congrArg _ (congrArg₂ _ ?_ (.trans (b := ge_stored (ge_block p h.toNat) (ge_key (ge_block p h.toNat) (y / 256))) ?_ (congrArg _ (.trans ?_ (key.trans ?_)))))
    --> ⊢ ge_alt (turns e h.toNat) = ∏ k, An.turnSign p h.toNat (sp_grp p ↑k) (update (unpack (modesAt e)) 0 (y % 256) k)
    · simp [turns_, flips_, sum_range_succ, Fin.prod_univ_five, An.turnSign, An.alt_eq, pow_add, H.patch hp, rev, unpack, -pow_ite, -mul_ite, -ite_mul]
    --> ⊢ … = ge_stored (ge_block p h.toNat) (ge_key (ge_block p h.toNat) (y / 256))
    · simp only [ge_stored, (H.keys (H.block_lt hb) lt).1, if_pos lt]
    --> ⊢ ge_key (ge_block p h.toNat) (y / 256) = keyAt (h.toNat * nLeft + y / 256)
    · cases h <;> simp at lt <;> simp [keyAt_, nLeft_, lt.not_ge]
    --> ⊢ ge_key5 (pulled h.toNat 0 (y % 256)) (pulled h.toNat 1 (po_digit (modesAt e) 1)) (pulled h.toNat 2 (po_digit (modesAt e) 2)) (pulled h.toNat 3 (po_digit (modesAt e) 3)) (pulled h.toNat 4 (po_digit (modesAt e) 4)) = An.keyF fun k => 256 * ge_tag p h.toNat (sp_grp p ↑k) + ge_turn p h.toNat (sp_grp p ↑k) (update (unpack (modesAt e)) 0 (y % 256) k)
    · simp only [pulled_]
      rfl
  --> j : ℕ;  hj : j < 256
  --> ne : An.endAt p h.toNat d j * pullF p h.toNat (update (unpack (modesAt e)) 0 j) ≠ 0
  --> ⊢ (∑ i ∈ …, if … % 256 = j then 1 else 0) = 1
  · obtain ⟨e', lt, i, ⟨tag, mode⟩, key⟩ := H.exists_push hp hf h (An.update_mem_cube (unpack_mem _) hj) (right_ne_zero_of_mul ne)
    --> e' : ℕ;  lt : e' < ge_count (ge_block p h.toNat);  i : Fin 5
    --> key : ge_push p h.toNat (ge_key (ge_block p h.toNat) e') ↑i = keyOfF p (update (update (unpack (modesAt e)) 0 j) 0 0)
    --> tag : ge_digit (ge_key (ge_block p h.toNat) e') ↑i / 256 = ge_tag p h.toNat 0
    --> mode : ge_digit (ge_key (ge_block p h.toNat) e') ↑i % 256 = update (unpack (modesAt e)) 0 j 0
    have := (bit (via (landed_ ..) (all hf h lt i tag hd (mode ▸ left_ne_zero_of_mul ne)))).2
    --> this : (∑ i_510 ∈ range (joinAt (2 * ge_find p (ge_push p h.toNat (ge_key (ge_block p h.toNat) e') ↑i) + h.toNat + 1) - joinAt (2 * ge_find p (ge_push p h.toNat (ge_key (ge_block p h.toNat) e') ↑i) + h.toNat)), if joined (joinAt (2 * ge_find p (ge_push p h.toNat (ge_key (ge_block p h.toNat) e') ↑i) + h.toNat) + i_510) % 256 = ge_digit (ge_key (ge_block p h.toNat) e') ↑i % 256 then 1 else 0) = 1
    rwa [key, mode, update_self, update_idem, hJ, update_eq_self_iff.2 zero.symm, show keyOfF p (sp_idx p e ·) = _ from (H.keys hp he).2, (H.keys hp he).1] at this

#pace "An.Checks.found_slice An.Checks.digit_face An.Checks.supp_asc An.contDiff_tjet An.Checks.block_lt An.exists_perm Po.listing Po.unpack_packed Po.unpack_mem Po.landed_spec Po.modesAt_spec Po.sliced_spec"
theorem exists_shuffle (H : Checks) : ∃ σ : Fin 120 → Equiv.Perm (Fin 5), Surjective σ ∧ ∀ (s : Fin 120) (i : Fin 5), ge_shuffle s i = σ s i ∧ ge_shuffle s (5 + i) = (σ s).symm i := by
  choose σ h using fun s : Fin 120 => An.exists_perm (n := 5) (f := ge_shuffle s) fun j k =>
    ⟨(H.shuffle s j).1, or_not_of_imp fun e => (H.shuffle s j).2.symm.trans (e ▸ (H.shuffle s k).2)⟩
  --> σ : Fin 120 → Equiv.Perm (Fin 5);  h : ∀ (s : Fin 120) (j : Fin 5), ge_shuffle ↑s ↑j = ↑((σ s) j)
  refine ⟨σ, ((Nat.bijective_iff_injective_and_card σ).2 ⟨fun s t e => Fin.ext (H.shuffles s t (by simp [sum_range, h, e])), by rw [Nat.card_perm]; simp [Nat.factorial]⟩).2,
    fun s i => ⟨h s i, by simpa [h] using (H.shuffle s ((σ s).symm i)).2⟩⟩

#pace "An.Checks.digit_face An.Checks.supp_asc An.contDiff_tjet An.Checks.block_lt An.exists_perm Po.listing Po.unpack_packed Po.unpack_mem Po.landed_spec Po.modesAt_spec Po.sliced_spec Po.exists_shuffle"
theorem exists_stable (H : Checks) {p : ℕ} (hp : p < sp_nPatch) (J : Idx) : ∃ π, An.Mirror p π ∧ An.Asc p (J ∘ π) ∧
    ∀ a b : Fin 5, a < b → J (π a) < J (π b) ∨ sp_grp p a < sp_grp p b ∨ J (π a) = J (π b) ∧ π a < π b := by
  obtain ⟨mono, stable⟩ := Tuple.eq_sort_iff.1 (Eq.refl (Tuple.sort fun i : Fin 5 => toLex (sp_grp p i, J i)))
  --> mono : Monotone ((fun i => toLex (sp_grp p ↑i, J i)) ∘ ⇑(Tuple.sort fun i => toLex (sp_grp p ↑i, J i)))
  --> stable : ∀ (i j : Fin 5), i < j → toLex (sp_grp p ↑((Tuple.sort fun i => toLex (sp_grp p ↑i, J i)) i), J ((Tuple.sort fun i => toLex (sp_grp p ↑i, J i)) i)) = toLex (sp_grp p ↑((Tuple.sort fun i => toLex (sp_grp p ↑i, J i)) j), J ((Tuple.sort fun i => toLex (sp_grp p ↑i, J i)) j)) → (Tuple.sort fun i => toLex (sp_grp p ↑i, J i)) i < (Tuple.sort fun i => toLex (sp_grp p ↑i, J i)) j
  generalize Tuple.sort (α := ℕ ×ₗ ℕ) _ = π at mono stable
  --> π : Equiv.Perm (Fin 5);  mono : Monotone ((fun i => toLex (sp_grp p ↑i, J i)) ∘ ⇑π)
  --> stable : ∀ (i j : Fin 5), i < j → toLex (sp_grp p ↑(π i), J (π i)) = toLex (sp_grp p ↑(π j), J (π j)) → π i < π j
  replace mono (a b) (h : a ≤ b) := Prod.Lex.toLex_le_toLex'.1 (mono h)
  --> mono : ∀ (a b : Fin 5), a ≤ b → (sp_grp p ↑(π a), J (π a)).1 ≤ (sp_grp p ↑(π b), J (π b)).1 ∧ ((sp_grp p ↑(π a), J (π a)).1 = (sp_grp p ↑(π b), J (π b)).1 → (sp_grp p ↑(π a), J (π a)).2 ≤ (sp_grp p ↑(π b), J (π b)).2)
  have hπ : An.Mirror p π := congrFun (Tuple.unique_monotone (f := fun i : Fin 5 => sp_grp p i) (τ := 1) (fun a b h => (mono a b h).1) (H.ascend hp))
  simp only [hπ _, toLex_inj, Prod.mk.injEq] at mono stable
  --> mono : ∀ (a b : Fin 5), a ≤ b → sp_grp p ↑a ≤ sp_grp p ↑b ∧ (sp_grp p ↑a = sp_grp p ↑b → J (π a) ≤ J (π b))
  --> stable : ∀ (i j : Fin 5), i < j → sp_grp p ↑i = sp_grp p ↑j ∧ J (π i) = J (π j) → π i < π j
  exact ⟨π, hπ, fun a b h => (mono a b h).2, fun a b h => by have := mono a b h.le; have := stable a b h; /-> a b : Fin 5;  h : a < b;  this✝ : sp_grp p ↑a ≤ sp_grp p ↑b ∧ (sp_grp p ↑a = sp_grp p ↑b → J (π a) ≤ J (π b));  this : sp_grp p ↑a = sp_grp p ↑b ∧ J (π a) = J (π b) → π a < π b -/ omega⟩

#pace "An.Checks.supp_asc An.contDiff_tjet An.Checks.block_lt An.exists_perm Po.listing Po.unpack_packed Po.unpack_mem Po.landed_spec Po.modesAt_spec Po.sliced_spec Po.exists_shuffle Po.exists_stable"
theorem copy_spec : given% p nE_ approxOk_ nMirror_ mirrorHas_ mirrorOk_ stable_ N_ copyHas_ copyOk_ K_ copied_ F_ expo_, ∀ (H : Checks) (hp : p < sp_nPatch) (hm : mirrorOk = 1) (hc : copyOk = 1)
    (hJ : ∀ {e}, e < sp_nE p → unpack (modesAt e) = fun i : Fin 5 => sp_idx p e i) (ok : ∀ e < nE, approxOk (CF p (unpack (modesAt e))) (approx e) = 1), Coefs p N K F expo := by
  names
  --> p nE : ℕ;  nE_ : nE = sp_nE p;  modesAt approx : ℕ → ℕ;  approxOk : ℝ → ℕ → ℕ
  --> approxOk_ : ∀ (y_575 : ℝ) (x_576 : ℕ), approxOk y_575 x_576 = if if x_576 = 0 then y_575 = 0 else x_576 / 256 ≤ 36028797018963968 ∧ x_576 % 256 ≤ 200 ∧ |y_575 * po_R2 (200 - x_576 % 256) + 18014398509481984 - ↑(x_576 / 256)| ≤ 2 then 1 else 0
  --> nMirror : ℕ
  --> nMirror_ : nMirror = ∑ q_579 ∈ range 120, if (∏ a_580 ∈ range 5, if sp_grp p (ge_shuffle q_579 a_580) = sp_grp p a_580 then 1 else 0) = 1 then 1 else 0
  --> mirror mirrorHas : ℕ → ℕ
  --> mirrorHas_ : ∀ (q_589 : ℕ), mirrorHas q_589 = if q_589 < 120 ∧ (∏ a_591 ∈ range 5, if sp_grp p (ge_shuffle q_589 a_591) = sp_grp p a_591 then 1 else 0) = 1 then 1 else 0
  --> mirrorOk : ℕ;  stable : ℕ → ℕ;  N : ℕ
  --> N_ : N = ∑ q_602 ∈ range (nE * nMirror), if stable q_602 = 1 then 1 else 0;  copy copyHas : ℕ → ℕ
  --> copyHas_ : ∀ (q_610 : ℕ), copyHas q_610 = if q_610 < nE * nMirror ∧ stable q_610 = 1 then 1 else 0
  --> copyOk : ℕ;  K copied : ℕ → ℕ;  copied_ : ∀ (q_620 : ℕ), copied q_620 = approx (copy q_620 / nMirror)
  --> F : ℕ → ℕ;  F_ : ∀ (q_622 : ℕ), F q_622 = copied q_622 / 256 + 9205357638345293824;  expo : ℕ → ℕ
  --> expo_ : ∀ (q_624 : ℕ), expo q_624 = copied q_624 % 256;  H : Checks;  hp : p < sp_nPatch
  --> hm : mirrorOk = 1;  hc : copyOk = 1
  --> hJ : ∀ {e : ℕ}, e < sp_nE p → unpack (modesAt e) = fun i => sp_idx p e ↑i
  --> ok : ∀ e < nE, approxOk (CF p (unpack (modesAt e))) (approx e) = 1
  --> mirrorOk_ : mirrorOk = if ∀ i < nMirror, mirrorHas (mirror i) = 1 ∧ (i = 0 ∨ mirror (i - 1) < mirror i) then 1 else 0
  --> copyOk_ : copyOk = if ∀ i < N, copyHas (copy i) = 1 ∧ (i = 0 ∨ copy (i - 1) < copy i) then 1 else 0
  replace hm := listing nMirror_ mirrorHas_ (bit (via mirrorOk_ hm))
  --> hm : ∀ (q : ℕ), (∃ i < nMirror, mirror i = q) ↔ q < 120 ∧ (∏ a_580 ∈ range 5, if sp_grp p (ge_shuffle q a_580) = sp_grp p a_580 then 1 else 0) = 1
  replace hc := listing N_ copyHas_ (bit (via copyOk_ hc))
  --> hc : ∀ (q : ℕ), (∃ i < N, copy i = q) ↔ q < nE * nMirror ∧ stable q = 1
  clear nMirror_ mirrorOk_ N_ copyOk_
  subst nE_
  --> copyHas_ : ∀ (q_610 : ℕ), copyHas q_610 = if q_610 < sp_nE p * nMirror ∧ stable q_610 = 1 then 1 else 0
  --> ok : ∀ e < sp_nE p, approxOk (CF p (unpack (modesAt e))) (approx e) = 1
  --> hc : ∀ (q : ℕ), (∃ i < N, copy i = q) ↔ q < sp_nE p * nMirror ∧ stable q = 1
  simp only [approxOk_, stable_, prod_one, bit_iff] at hm hc ok
  --> hm : ∀ (q : ℕ), (∃ i < nMirror, mirror i = q) ↔ q < 120 ∧ ∀ i < 5, sp_grp p (ge_shuffle q i) = sp_grp p i
  --> hc : ∀ (q : ℕ), (∃ i < N, copy i = q) ↔ q < sp_nE p * nMirror ∧ approx (q / nMirror) ≠ 0 ∧ ∀ i < 4, po_digit (modesAt (q / nMirror)) i < po_digit (modesAt (q / nMirror)) (i + 1) ∨ sp_grp p i < sp_grp p (i + 1) ∨ po_digit (modesAt (q / nMirror)) i = po_digit (modesAt (q / nMirror)) (i + 1) ∧ ge_shuffle (mirror (q % nMirror)) i < ge_shuffle (mirror (q % nMirror)) (i + 1)
  --> ok : ∀ e < sp_nE p, if approx e = 0 then CF p (unpack (modesAt e)) = 0 else approx e / 256 ≤ 36028797018963968 ∧ approx e % 256 ≤ 200 ∧ |CF p (unpack (modesAt e)) * po_R2 (200 - approx e % 256) + 18014398509481984 - ↑(approx e / 256)| ≤ 2
  obtain ⟨σ, onto, hσ⟩ := exists_shuffle H
  --> σ : Fin 120 → Equiv.Perm (Fin 5);  onto : Surjective σ
  --> hσ : ∀ (s : Fin 120) (i : Fin 5), ge_shuffle ↑s ↑i = ↑((σ s) i) ∧ ge_shuffle (↑s) (5 + ↑i) = ↑((Equiv.symm (σ s)) i)
  have hK (q : ℕ) (s : Fin 120) (e : mirror (copy q % nMirror) = s) : unpack (K q) ∘ σ s = unpack (modesAt (copy q / nMirror)) := by
    rw [K_, e]
    --> ⊢ unpack (po_packed (po_digit (modesAt (copy q / nMirror)) (ge_shuffle (↑s) (5 + 0))) (po_digit (modesAt (copy q / nMirror)) (ge_shuffle (↑s) (5 + 1))) (po_digit (modesAt (copy q / nMirror)) (ge_shuffle (↑s) (5 + 2))) (po_digit (modesAt (copy q / nMirror)) (ge_shuffle (↑s) (5 + 3))) (po_digit (modesAt (copy q / nMirror)) (ge_shuffle (↑s) (5 + 4)))) ∘ ⇑(σ s) = unpack (modesAt (copy q / nMirror))
    exact (congrArg (· ∘ σ s) (unpack_packed (J := fun i => digit _ (ge_shuffle s (5 + i))) (mem_cube.2 fun _ => digit_lt))).trans (by ext; /-> x✝ : Fin 5  ⊢ ((fun i => po_digit (modesAt (copy q / nMirror)) (ge_shuffle (↑s) (5 + ↑i))) ∘ ⇑(σ s)) x✝ = unpack (modesAt (copy q / nMirror)) x✝ -/ simp [hσ, unpack])
  refine ⟨fun a => (H.axis hp a).2.2, fun q hq => ?_, fun J mem ne => ?_⟩
  --> q : ℕ;  hq : q < N
  --> ⊢ (∀ a < 5, po_digit (K q) a < sp_nMode (sp_famOf p a)) ∧ expo q < 256 ∧ |ub (F q)| ≤ 2 ^ 54 ∧ Near (CF p (unpack (K q)) * (2 ^ 200 / 2 ^ expo q)) (ub (F q)) 2
  · obtain ⟨lt, ne, -⟩ := (hc _).1 ⟨q, hq, rfl⟩
    --> lt : copy q < sp_nE p * nMirror;  ne : approx (copy q / nMirror) ≠ 0
    obtain ⟨hs, mir⟩ := (hm _).1 ⟨_, Nat.mod_lt (copy q) (Nat.pos_of_lt_mul_left lt), rfl⟩
    --> hs : mirror (copy q % nMirror) < 120
    --> mir : ∀ i < 5, sp_grp p (ge_shuffle (mirror (copy q % nMirror)) i) = sp_grp p i
    replace lt := Nat.div_lt_of_lt_mul (lt.trans_eq (mul_comm ..))
    --> lt : copy q / nMirror < sp_nE p
    replace mir : An.Mirror p (σ ⟨_, hs⟩) := fun i => (hσ ⟨_, hs⟩ i).1 ▸ mir i i.2
    --> mir : An.Mirror p (σ ⟨mirror (copy q % nMirror), hs⟩)
    refine ⟨Fin.forall_iff.1 ((σ ⟨_, hs⟩).surjective.forall (p := fun i => unpack (K q) i < sp_nMode (sp_famOf p i)) |>.2 fun i => ?_), expo_ q ▸ Nat.mod_lt _ (by simp), ?_⟩
    --> i : Fin 5
    --> ⊢ unpack (K q) ((σ ⟨mirror (copy q % nMirror), hs⟩) i) < sp_nMode (sp_famOf p ↑((σ ⟨mirror (copy q % nMirror), hs⟩) i))
    · rw [H.group hp _ _ (mir i)]
      --> ⊢ unpack (K q) ((σ ⟨mirror (copy q % nMirror), hs⟩) i) < sp_nMode (sp_famOf p ↑i)
      exact (congrFun ((hK q _ rfl).trans (hJ lt)) i).trans_lt (H.modes hp lt i)
    --> ⊢ |ub (F q)| ≤ 2 ^ 54 ∧ Near (CF p (unpack (K q)) * (2 ^ 200 / 2 ^ expo q)) (ub (F q)) 2
    obtain ⟨a, b, c⟩ := (if_pos ne ▸ (ite_not ..).mpr (ok _ lt) :)
    --> a : approx (copy q / nMirror) / 256 ≤ 36028797018963968;  b : approx (copy q / nMirror) % 256 ≤ 200
    --> c : |CF p (unpack (modesAt (copy q / nMirror))) * po_R2 (200 - approx (copy q / nMirror) % 256) + 18014398509481984 - ↑(approx (copy q / nMirror) / 256)| ≤ 2
    rw [← hK q ⟨_, hs⟩ rfl, H.CF_perm hp mir, R2, pow_sub₀ _ two_ne_zero b] at c
    --> c : |CF p (unpack (K q)) * (2 ^ 200 * (2 ^ (approx (copy q / nMirror) % 256))⁻¹) + 18014398509481984 - ↑(approx (copy q / nMirror) / 256)| ≤ 2
    rw [← Nat.cast_le (α := ℝ), Nat.cast_ofNat] at a
    --> a : ↑(approx (copy q / nMirror) / 256) ≤ 36028797018963968
    push_cast [F_, expo_, copied_, ub]
    --> ⊢ |↑(approx (copy q / nMirror) / 256) + 9205357638345293824 - 9223372036854775808| ≤ 2 ^ 54 ∧ Near (CF p (unpack (K q)) * (2 ^ 200 / 2 ^ (approx (copy q / nMirror) % 256))) (↑(approx (copy q / nMirror) / 256) + 9205357638345293824 - 9223372036854775808) 2
    exact ⟨abs_le.2 ⟨by linarith only [(approx (copy q / nMirror) / 256).cast_nonneg (α := ℝ)], by linarith only [a]⟩, Near.cast c (by ring) le_rfl⟩
  --> J : Fin 5 → ℕ;  mem : J ∈ cube 5;  ne : CF p J ≠ 0  ⊢ ∃ q < N, unpack (K q) = J
  obtain ⟨π, mir, asc, up⟩ := exists_stable H hp J
  --> π : Equiv.Perm (Fin 5);  mir : An.Mirror p π;  asc : An.Asc p (J ∘ ⇑π)
  --> up : ∀ (a b : Fin 5), a < b → J (π a) < J (π b) ∨ sp_grp p ↑a < sp_grp p ↑b ∨ J (π a) = J (π b) ∧ π a < π b
  obtain ⟨s, rfl⟩ := onto π
  --> s : Fin 120;  mir : An.Mirror p (σ s);  asc : An.Asc p (J ∘ ⇑(σ s))
  --> up : ∀ (a b : Fin 5), a < b → J ((σ s) a) < J ((σ s) b) ∨ sp_grp p ↑a < sp_grp p ↑b ∨ J ((σ s) a) = J ((σ s) b) ∧ (σ s) a < (σ s) b
  rw [← H.CF_perm hp mir] at ne
  --> ne : CF p (J ∘ ⇑(σ s)) ≠ 0
  obtain ⟨e, he, eq⟩ := H.supp_asc hp (An.comp_mem_cube mem) asc ne
  --> e : ℕ;  he : e < sp_nE p;  eq : ∀ (i : Fin 5), (J ∘ ⇑(σ s)) i = sp_idx p e ↑i
  replace eq := (hJ he).trans (funext eq).symm
  --> eq : unpack (modesAt e) = J ∘ ⇑(σ s)
  obtain ⟨i, hi, hs⟩ := (hm s).2 ⟨s.2, fun a ha => (hσ s ⟨a, ha⟩).1 ▸ mir ⟨a, ha⟩⟩
  --> i : ℕ;  hi : i < nMirror;  hs : mirror i = ↑s
  obtain ⟨q, hq, c⟩ := (hc _).2 ⟨index_lt he hi, by
    simp only [div_mod e hi, hs]
    --> ⊢ approx e ≠ 0 ∧ ∀ i < 4, po_digit (modesAt e) i < po_digit (modesAt e) (i + 1) ∨ sp_grp p i < sp_grp p (i + 1) ∨ po_digit (modesAt e) i = po_digit (modesAt e) (i + 1) ∧ ge_shuffle (↑s) i < ge_shuffle (↑s) (i + 1)
    refine ⟨fun h => by simpa [h, eq, ne] using ok e he, fun a ha => ?_⟩
    --> a : ℕ;  ha : a < 4
    --> ⊢ po_digit (modesAt e) a < po_digit (modesAt e) (a + 1) ∨ sp_grp p a < sp_grp p (a + 1) ∨ po_digit (modesAt e) a = po_digit (modesAt e) (a + 1) ∧ ge_shuffle (↑s) a < ge_shuffle (↑s) (a + 1)
    simpa only [show ∀ i, J (σ s i) = _ from congrFun eq.symm, unpack, Fin.lt_def, ← (hσ s _).1] using up ⟨a, by omega⟩ ⟨a + 1, by omega⟩ a.lt_succ_self⟩
  --> q : ℕ;  hq : q < N;  c : copy q = e * nMirror + i
  exact ⟨q, hq, (σ s).surjective.injective_comp_right ((hK q s (by simp only [c, div_mod e hi, hs])).trans (by simp only [c, div_mod e hi, eq]))⟩

#pace "An.contDiff_tjet An.Checks.block_lt An.exists_perm Po.listing Po.unpack_packed Po.unpack_mem Po.landed_spec Po.modesAt_spec Po.sliced_spec Po.exists_shuffle Po.exists_stable Po.copy_spec"
theorem input_spec : given% p nKey_ nE_ isFace_ slope_ touches_ nLeft_ nBoth_ keyAt_ halfAt_ digitAt_ nActive_ activeHas_ activeOk_ landing_ landed_ modesAt_ pulled_ flips_ joinOk_ turns_
    sliced_ value_ approxOk_ nMirror_ mirrorHas_ mirrorOk_ stable_ N_ copyHas_ copyOk_ K_ copied_ F_ expo_ ok_, ∀ h : ok = 1, Loaded p (Coefs p N K F expo) := by
  unhygienic intros
  --> p nKey : ℕ;  nKey_ : nKey = ge_count p;  nE : ℕ;  nE_ : nE = sp_nE p;  isFace : ℕ
  --> isFace_ : isFace = if ge_nBlock ≤ p then 1 else 0;  slope : ℕ → ℕ → ℕ → ℝ
  --> slope_ : ∀ (h_450 d_451 j_452 : ℕ), slope h_450 d_451 j_452 = ge_weight (sp_famOf (ge_block p h_450) (ge_axis p h_450)) (ge_side p h_450) d_451 j_452
  --> touches : ℕ → ℕ → ℕ
  --> touches_ : ∀ (h_454 x_455 : ℕ), touches h_454 x_455 = if x_455 / 256 = ge_tag p h_454 0 ∧ (slope h_454 0 (x_455 % 256) ≠ 0 ∨ slope h_454 1 (x_455 % 256) ≠ 0) then 1 else 0
  --> nLeft : ℕ;  nLeft_ : nLeft = ge_count (ge_block p 0);  nBoth : ℕ
  --> nBoth_ : nBoth = isFace * (nLeft + ge_count (ge_block p 1));  keyAt : ℕ → ℕ
  --> keyAt_ : ∀ (u_459 : ℕ), keyAt u_459 = if nLeft ≤ u_459 then ge_key (ge_block p 1) (u_459 - nLeft) else ge_key (ge_block p 0) u_459
  --> halfAt : ℕ → ℕ;  halfAt_ : ∀ (c_461 : ℕ), halfAt c_461 = if nLeft ≤ c_461 / 5 then 1 else 0
  --> digitAt : ℕ → ℕ;  digitAt_ : ∀ (c_463 : ℕ), digitAt c_463 = ge_digit (keyAt (c_463 / 5)) (c_463 % 5)
  --> nActive : ℕ
  --> nActive_ : nActive = ∑ q_466 ∈ range (5 * nBoth), if touches (halfAt q_466) (digitAt q_466) = 1 then 1 else 0
  --> active activeHas : ℕ → ℕ
  --> activeHas_ : ∀ (q_474 : ℕ), activeHas q_474 = if q_474 < 5 * nBoth ∧ touches (halfAt q_474) (digitAt q_474) = 1 then 1 else 0
  --> activeOk : ℕ
  --> activeOk_ : activeOk = if (∑ i_477 ∈ range nActive, if activeHas (active i_477) = 1 ∧ (i_477 = 0 ∨ active (i_477 - 1) < active i_477) then 0 else 1) = 0 then 1 else 0
  --> landing : ℕ → ℕ
  --> landing_ : ∀ (m_478 : ℕ), landing m_478 = 2 * ge_find p (ge_push p (halfAt (active m_478)) (keyAt (active m_478 / 5)) (active m_478 % 5)) + halfAt (active m_478)
  --> joined joinAt : ℕ → ℕ;  landed : ℕ → ℕ → ℕ
  --> landed_ : ∀ (r_506 j_507 : ℕ), landed r_506 j_507 = if r_506 < 2 * nKey ∧ (∑ i_510 ∈ range (joinAt (r_506 + 1) - joinAt r_506), if joined (joinAt r_506 + i_510) % 256 = j_507 then 1 else 0) = 1 then 1 else 0
  --> modesAt : ℕ → ℕ
  --> modesAt_ : ∀ (e_511 : ℕ), modesAt e_511 = po_packed (sp_idx p e_511 0) (ge_digit (ge_key p (e_511 % nKey)) 1 % 256) (ge_digit (ge_key p (e_511 % nKey)) 2 % 256) (ge_digit (ge_key p (e_511 % nKey)) 3 % 256) (ge_digit (ge_key p (e_511 % nKey)) 4 % 256)
  --> pulled : ℕ → ℕ → ℕ → ℕ
  --> pulled_ : ∀ (h_514 k_515 j_516 : ℕ), pulled h_514 k_515 j_516 = 256 * ge_tag p h_514 (sp_grp p k_515) + ge_turn p h_514 (sp_grp p k_515) j_516
  --> flips : ℕ → ℕ → ℕ → ℕ
  --> flips_ : ∀ (h_518 k_519 j_520 : ℕ), flips h_518 k_519 j_520 = if ge_rev p h_518 (sp_grp p k_519) = 1 then ge_odd j_520 else 0
  --> joinOk turns : ℕ → ℕ → ℕ
  --> turns_ : ∀ (e_530 h_531 : ℕ), turns e_530 h_531 = ∑ k_533 ∈ range 5, flips h_531 k_533 (po_digit (modesAt e_530) k_533)
  --> sliced : ℕ → ℕ → ℕ → ℝ
  --> sliced_ : ∀ (e_534 h_535 d_536 : ℕ), sliced e_534 h_535 d_536 = ge_alt (turns e_534 h_535) * ∑ i_542 ∈ range (joinAt (2 * e_534 + h_535 + 1) - joinAt (2 * e_534 + h_535)), slope h_535 d_536 (joined (joinAt (2 * e_534 + h_535) + i_542) % 256) * ge_value (ge_start (ge_block p h_535) + joined (joinAt (2 * e_534 + h_535) + i_542) / 256)
  --> value : ℕ → ℝ
  --> value_ : ∀ (e_543 : ℕ), value e_543 = if e_543 < isFace * (3 * nKey) then sliced (e_543 % nKey) (e_543 / nKey - 1) (min (e_543 / nKey) 1) else sp_C p (po_digit (modesAt e_543) 0) (po_digit (modesAt e_543) 1) (po_digit (modesAt e_543) 2) (po_digit (modesAt e_543) 3) (po_digit (modesAt e_543) 4)
  --> approx : ℕ → ℕ;  approxOk : ℝ → ℕ → ℕ
  --> approxOk_ : ∀ (y_575 : ℝ) (x_576 : ℕ), approxOk y_575 x_576 = if if x_576 = 0 then y_575 = 0 else x_576 / 256 ≤ 36028797018963968 ∧ x_576 % 256 ≤ 200 ∧ |y_575 * po_R2 (200 - x_576 % 256) + 18014398509481984 - ↑(x_576 / 256)| ≤ 2 then 1 else 0
  --> nMirror : ℕ
  --> nMirror_ : nMirror = ∑ q_579 ∈ range 120, if (∏ a_580 ∈ range 5, if sp_grp p (ge_shuffle q_579 a_580) = sp_grp p a_580 then 1 else 0) = 1 then 1 else 0
  --> mirror mirrorHas : ℕ → ℕ
  --> mirrorHas_ : ∀ (q_589 : ℕ), mirrorHas q_589 = if q_589 < 120 ∧ (∏ a_591 ∈ range 5, if sp_grp p (ge_shuffle q_589 a_591) = sp_grp p a_591 then 1 else 0) = 1 then 1 else 0
  --> mirrorOk : ℕ
  --> mirrorOk_ : mirrorOk = if (∑ i_593 ∈ range nMirror, if mirrorHas (mirror i_593) = 1 ∧ (i_593 = 0 ∨ mirror (i_593 - 1) < mirror i_593) then 0 else 1) = 0 then 1 else 0
  --> stable : ℕ → ℕ;  N : ℕ;  N_ : N = ∑ q_602 ∈ range (nE * nMirror), if stable q_602 = 1 then 1 else 0
  --> copy copyHas : ℕ → ℕ
  --> copyHas_ : ∀ (q_610 : ℕ), copyHas q_610 = if q_610 < nE * nMirror ∧ stable q_610 = 1 then 1 else 0
  --> copyOk : ℕ
  --> copyOk_ : copyOk = if (∑ i_613 ∈ range N, if copyHas (copy i_613) = 1 ∧ (i_613 = 0 ∨ copy (i_613 - 1) < copy i_613) then 0 else 1) = 0 then 1 else 0
  --> K copied : ℕ → ℕ;  copied_ : ∀ (q_620 : ℕ), copied q_620 = approx (copy q_620 / nMirror);  F : ℕ → ℕ
  --> F_ : ∀ (q_622 : ℕ), F q_622 = copied q_622 / 256 + 9205357638345293824;  expo : ℕ → ℕ
  --> expo_ : ∀ (q_624 : ℕ), expo q_624 = copied q_624 % 256;  ok : ℕ;  h : ok = 1
  --> ⊢ Loaded p (Coefs p N K F expo)
  simp only [ok_, all_iff, bit_iff] at h
  --> h : p < sp_nPatch ∧ activeOk = 1 ∧ mirrorOk = 1 ∧ copyOk = 1 ∧ (∀ i < nActive, landed (landing i) (digitAt (active i) % 256) = 1) ∧ (∀ i < isFace * nKey, (∀ i_1 < 2, joinOk i i_1 = 1) ∧ sliced i 1 0 = value i) ∧ ∀ i < nE, approxOk (value i) (approx i) = 1
  obtain ⟨hp, ha, hm, hc, hl, hj, ok⟩ := h
  --> hp : p < sp_nPatch;  ha : activeOk = 1;  hm : mirrorOk = 1;  hc : copyOk = 1
  --> hl : ∀ i < nActive, landed (landing i) (digitAt (active i) % 256) = 1
  --> hj : ∀ i < isFace * nKey, (∀ i_1 < 2, joinOk i i_1 = 1) ∧ sliced i 1 0 = value i
  --> ok : ∀ i < nE, approxOk (value i) (approx i) = 1
  have all := landed_spec isFace_ slope_ touches_ nLeft_ nBoth_ keyAt_ halfAt_ digitAt_ nActive_ activeHas_ activeOk_ landing_ (Q := (landed · · = 1)) ha hl
  --> all : Pushes p fun e h x2 => landed (2 * e + h) x2 = 1
  refine ⟨fun hf h e he i tag d hd ne => by linarith only [nKey_, (bit (via (landed_ ..) (all hf h he i tag hd ne))).1], fun H => ?_⟩
  --> H : Checks
  --> ⊢ (ge_nBlock ≤ p → ∀ {e : ℕ}, e < ge_count p → ge_trace p 1 (ge_key p e) = ge_trace p 0 (ge_key p e)) ∧ Coefs p N K F expo
  replace hj (hf : ge_nBlock ≤ p) {e} (he : e < nKey) := hj e (by simpa [isFace_, hf])
  --> hj : ge_nBlock ≤ p → ∀ {e : ℕ}, e < nKey → (∀ i < 2, joinOk e i = 1) ∧ sliced e 1 0 = value e
  have slice (hf) {e} (he : e < nKey) := sliced_spec nKey_ slope_ nLeft_ keyAt_ landed_ modesAt_ pulled_ flips_ joinOk_ turns_ sliced_ H hp hf all he (hj hf he).1
  --> slice : ge_nBlock ≤ p → ∀ {e : ℕ}, e < nKey → id (∀ h < 2, ∀ d < 2, sliced e h d = sliceF p h d fun i => ge_digit (ge_key p e) ↑i % 256)
  have hJ {e} := modesAt_spec nKey_ modesAt_ H hp (e := e)
  --> hJ : ∀ {e : ℕ}, e < sp_nE p → unpack (modesAt e) = fun i => sp_idx p e ↑i
  subst nKey_
  --> landed_ : ∀ (r_506 j_507 : ℕ), landed r_506 j_507 = if r_506 < 2 * ge_count p ∧ … then 1 else 0
  --> modesAt_ : ∀ (e_511 : ℕ), modesAt e_511 = po_packed (sp_idx p e_511 0) (ge_digit (ge_key p (e_511 % ge_count p)) 1 % 256) (ge_digit (ge_key p (e_511 % ge_count p)) 2 % 256) (ge_digit (ge_key p (e_511 % ge_count p)) 3 % 256) (ge_digit (ge_key p (e_511 % ge_count p)) 4 % 256)
  --> value_ : ∀ (e_543 : ℕ), value e_543 = if e_543 < isFace * (3 * ge_count p) then sliced (e_543 % ge_count p) (e_543 / ge_count p - 1) (min (e_543 / ge_count p) 1) else …
  --> hj : ge_nBlock ≤ p → ∀ {e : ℕ}, e < ge_count p → (∀ i < 2, joinOk e i = 1) ∧ sliced e 1 0 = value e
  --> slice : ge_nBlock ≤ p → ∀ {e : ℕ}, e < ge_count p → …
  refine ⟨fun hf e he => (slice hf he 1 one_lt_two 0 two_pos).symm.trans ((hj hf he).2.trans (.trans ?_ (slice hf he 0 two_pos 0 two_pos))),
    copy_spec nE_ approxOk_ nMirror_ mirrorHas_ mirrorOk_ stable_ N_ copyHas_ copyOk_ K_ copied_ F_ expo_ H hp hm hc hJ fun e he => via (congrArg (approxOk · _) ?_) (ok e he)⟩
  --> hf : ge_nBlock ≤ p;  e : ℕ;  he : e < ge_count p  ⊢ value e = sliced e 0 0
  · simp [value_, isFace_, hf, Nat.mod_eq_of_lt he, Nat.div_eq_of_lt he, show e < 3 * ge_count p by linarith only [he]]
  --> e : ℕ;  he : e < nE  ⊢ value e = CF p (unpack (modesAt e))
  refine (value_ e).trans (ite_eq_right_iff.2 fun lt => ?_)
  --> lt : e < isFace * (3 * ge_count p)
  --> ⊢ sliced (e % ge_count p) (e / ge_count p - 1) (min (e / ge_count p) 1) = sp_C p (po_digit (modesAt e) 0) (po_digit (modesAt e) 1) (po_digit (modesAt e) 2) (po_digit (modesAt e) 3) (po_digit (modesAt e) 4)
  have hf : ge_nBlock ≤ p := by by_contra no; /-> no : ¬ge_nBlock ≤ p  ⊢ False -/ simp [isFace_, no] at lt
  rw [isFace_, if_pos hf, one_mul, ← Nat.div_lt_iff_lt_mul (H.patch hp).2.1] at lt
  --> lt : e / ge_count p < 3
  refine .trans ?_ (An.CF_face hf (unpack _)).symm
  --> ⊢ … = if unpack (modesAt e) 0 < 3 then sliceF p (unpack (modesAt e) 0 - 1) (min (unpack (modesAt e) 0) 1) (unpack (modesAt e)) else if unpack (modesAt e) 0 = 3 ∧ ∑ i, update (unpack (modesAt e)) 0 0 i = 0 then 1 else 0
  rw [slice hf (Nat.mod_lt _ (H.patch hp).2.1) _ (by omega) _ (by omega), hJ (nE_ ▸ he)]
  --> ⊢ (sliceF p (e / ge_count p - 1) (min (e / ge_count p) 1) fun i => ge_digit (ge_key p (e % ge_count p)) ↑i % 256) = if (fun i => sp_idx p e ↑i) 0 < 3 then sliceF p ((fun i => sp_idx p e ↑i) 0 - 1) (min ((fun i => sp_idx p e ↑i) 0) 1) fun i => sp_idx p e ↑i else if (fun i => sp_idx p e ↑i) 0 = 3 ∧ ∑ i, update (fun i => sp_idx p e ↑i) 0 0 i = 0 then 1 else 0
  simp only [sp_idx, H.fam_eq_zero hp]
  simp [hf, lt, sliceF]

end
end Po
end

section -- Pos3.Begin



/-! The macro `begin`, and the coefficients that are skipped. -/

namespace Po
open Finset Numerics
open An (CF patchAt)
noncomputable section

#pace "An.Checks.block_lt An.exists_perm Po.listing Po.unpack_packed Po.unpack_mem Po.landed_spec Po.modesAt_spec Po.sliced_spec Po.exists_shuffle Po.exists_stable Po.copy_spec Po.input_spec"
theorem part_eq {x node K} : part x node (unpack K) = CF (patchOf node) (unpack K) * Φ x node K := by simp only [part, Φ, prod_range, unpack]

#pace "An.exists_perm Po.listing Po.unpack_packed Po.unpack_mem Po.landed_spec Po.modesAt_spec Po.sliced_spec Po.exists_shuffle Po.exists_stable Po.copy_spec Po.input_spec Po.part_eq"
theorem Coefs.abs {p N K F expo q} (I : Coefs p N K F expo) (hq : q < N) : |CF p (unpack (K q))| ≤ 2 ^ (expo q + 55) / 2 ^ 200 := by
  obtain ⟨-, -, a, b⟩ := I.near q hq
  --> a : |ub (F q)| ≤ 2 ^ 54;  b : Near (CF p (unpack (K q)) * (2 ^ 200 / 2 ^ expo q)) (ub (F q)) 2
  have : |CF p (unpack (K q)) * (2 ^ 200 / 2 ^ expo q)| ≤ 2 ^ 55 := by linarith [(abs_sub_abs_le_abs_sub ..).trans b]
  rwa [abs_mul, abs_of_pos (a := _ / _) (by positivity), ← le_div_iff₀ (by positivity), div_div_eq_mul_div, mul_comm, ← pow_add] at this

variable [H : Base]

#pace "Po.listing Po.unpack_packed Po.unpack_mem Po.landed_spec Po.modesAt_spec Po.sliced_spec Po.exists_shuffle Po.exists_stable Po.copy_spec Po.input_spec Po.part_eq Po.Coefs.abs"
theorem half_sub {a b : ℕ} (h : HALF (min 4095 (a - b)) + 2 < UNIT) : b < a ∧ ex (-(a - b : ℕ)) = ex (b - a) := by
  refine (and_iff_left_of_imp fun h => by rw [Nat.cast_sub h.le, neg_sub]).2 (Nat.lt_of_sub_ne_zero fun e => h.not_ge ?_)
  --> e : a - b = 0  ⊢ 4611686018427387904 ≤ po_HALF (min 4095 (a - b)) + 2
  have := (half_bounds 0).2
  --> this : 2 ^ 62 * ex (-↑0) ≤ ↑(po_HALF (min 4095 0)) + 2
  simp only [ex, Nat.cast_zero, neg_zero, zero_div, mul_zero, Real.exp_zero] at this
  --> this : 2 ^ 62 * 1 ≤ ↑(po_HALF (min 4095 0)) + 2
  exact e ▸ mod_cast this

#pace "Po.unpack_packed Po.unpack_mem Po.landed_spec Po.modesAt_spec Po.sliced_spec Po.exists_shuffle Po.exists_stable Po.copy_spec Po.input_spec Po.part_eq Po.Coefs.abs Po.half_sub"
theorem bound_spec : given% term_ bound_, ∀ {x node q} (C : Ctx x node) (hp : patchOf node = p) (I : Coefs p N K F expo) (hq : q < N) (lt : bound q < 1099511627776),
    |part x node (unpack (K q))| ≤ bound q / 2 ^ 64 := by
  names
  --> p N : ℕ;  K F expo term : ℕ → ℕ
  --> term_ : ∀ (t_633 : ℕ), term t_633 = ∑ a_635 ∈ range 5, sp_op p t_633 a_635 * po_unit a_635 + 1099511627776 * po_most p t_633
  --> bound : ℕ → ℕ;  x : ℕ → ℝ;  node q : ℕ;  C : Ctx x node;  hp : po_patchOf node = p
  --> I : Coefs p N K F expo;  hq : q < N;  lt : bound q < 1099511627776
  subst hp
  --> term_ : ∀ (t_633 : ℕ), term t_633 = ∑ a_635 ∈ range 5, sp_op (po_patchOf node) t_633 a_635 * po_unit a_635 + 1099511627776 * po_most (po_patchOf node) t_633
  --> I : Coefs (po_patchOf node) N K F expo
  obtain ⟨hK, he, -⟩ := I.near q hq
  --> hK : ∀ a < 5, po_digit (K q) a < sp_nMode (sp_famOf (po_patchOf node) a);  he : expo q < 256
  have op {t} ht a ha := C.abs_op (t := t) ha ht (hK a ha)
  --> op : ∀ {t : ℕ}, t < sp_nT (po_patchOf node) → ∀ a < 5, have f := sp_famOf (po_patchOf node) a; have o := sp_op (po_patchOf node) t a; o < 256 ∧ |opOf f o (po_digit (K q) a) (x a)| ≤ po_R64 (po_top (po_view node a)) ∧ |opOf f o (po_digit (K q) a) (x a)| ≤ po_R64 (po_sc (po_rowAt f + po_digit (K q) a * sp_nOp f + o))
  let s (t a) := sc (rowAt (sp_famOf (patchOf node) a) + digit (K q) a * sp_nOp (sp_famOf (patchOf node) a) + sp_op (patchOf node) t a)
  replace bound_ := (bound_ q).trans <| sum_eq (g := fun t => HALF (min 4095 (33216 - (64 * expo q + (most (patchOf node) t % 16777216 + ∑ a ∈ range 5, s t a)))) / 256 + 2) fun t ht => by
    --> t : ℕ;  ht : t < sp_nT (po_patchOf node)  ⊢ (long)
    have h a ha := (op ht a ha).1
    --> h : ∀ a < 5, sp_op (po_patchOf node) t a < 256  ⊢ (long)
    have (a) (ha : a < 5) : sp_op (patchOf node) t a = term t / 256 ^ a % 256 := by
      simp only [Nat.forall_lt_succ_right] at h
      --> h : (((((∀ m < 0, sp_op (po_patchOf node) t m < 256) ∧ sp_op (po_patchOf node) t 0 < 256) ∧ sp_op (po_patchOf node) t 1 < 256) ∧ sp_op (po_patchOf node) t 2 < 256) ∧ sp_op (po_patchOf node) t 3 < 256) ∧ sp_op (po_patchOf node) t 4 < 256
      clear * - h ha term_
      interval_cases a <;> simp [term_, sum_range_succ, unit, P2] <;> omega
    simp [s, sum_range_succ, this, Nat.sub_sub, add_assoc, show term t / 1099511627776 = most (patchOf node) t by have := (digit_sum h).1; rw [term_]; /-> this : ∑ a ∈ range 5, sp_op (po_patchOf node) t a * po_unit a < 256 ^ 5  ⊢ (∑ a_635 ∈ range 5, sp_op (po_patchOf node) t a_635 * po_unit a_635 + 1099511627776 * po_most (po_patchOf node) t) / 1099511627776 = po_most (po_patchOf node) t -/ omega]
  --> bound_ : bound q = ∑ i ∈ range (sp_nT (po_patchOf node)), (po_HALF (min 4095 (33216 - (64 * expo q + (po_most (po_patchOf node) i % 16777216 + ∑ a ∈ range 5, s i a)))) / 256 + 2)
  rw [bound_] at lt ⊢
  --> lt : ∑ i ∈ range (sp_nT (po_patchOf node)), (po_HALF (min 4095 (33216 - (64 * expo q + (po_most (po_patchOf node) i % 16777216 + ∑ a ∈ range 5, s i a)))) / 256 + 2) < 1099511627776
  --> ⊢ |part x node (unpack (K q))| ≤ ↑(∑ i ∈ range (sp_nT (po_patchOf node)), (po_HALF (min 4095 (33216 - (64 * expo q + (po_most (po_patchOf node) i % 16777216 + ∑ a ∈ range 5, s i a)))) / 256 + 2)) / 2 ^ 64
  grw [part_eq, Φ, mul_sum, abs_sum_le_sum_abs, Nat.cast_sum, sum_div]
  --> ⊢ ∑ i ∈ range (sp_nT (po_patchOf node)), |CF (po_patchOf node) (unpack (K q)) * (po_factor node i * ∏ a ∈ range 5, opOf (sp_famOf (po_patchOf node) a) (sp_op (po_patchOf node) i a) (po_digit (K q) a) (x a))| ≤ ∑ i ∈ range (sp_nT (po_patchOf node)), ↑… / 2 ^ 64
  refine sum_le fun t ht => ?_
  --> t : ℕ;  ht : t < sp_nT (po_patchOf node)
  --> ⊢ |CF (po_patchOf node) (unpack (K q)) * (po_factor node t * ∏ a ∈ range 5, opOf (sp_famOf (po_patchOf node) a) (sp_op (po_patchOf node) t a) (po_digit (K q) a) (x a))| ≤ ↑(po_HALF (min 4095 (33216 - (64 * expo q + (po_most (po_patchOf node) t % 16777216 + ∑ a ∈ range 5, s t a)))) / 256 + 2) / 2 ^ 64
  have := (le_sum ht _).trans_lt lt
  --> this : po_HALF (min 4095 (33216 - (64 * expo q + (po_most (po_patchOf node) t % 16777216 + ∑ a ∈ range 5, s t a)))) / 256 + 2 < 1099511627776
  have key (d : ℕ) : ex (-d) * ex (-640) ≤ (HALF (min 4095 d) / 256 + 2 : ℕ) / 2 ^ 64 := by
    have : ex (-640) = 1 / 2 ^ 10 := eq_one_div_of_mul_eq_one_left (by rw [two_pow, ex_mul]; /-> ⊢ ex (-640 + 64 * ↑10) = 1 -/ norm_num [ex])
    push_cast [this]
    --> ⊢ ex (-↑d) * (1 / 2 ^ 10) ≤ (↑(po_HALF (min 4095 d) / 256) + 2) / 2 ^ 64
    linear_combination (half_bounds d).2 / 2 ^ 72 + (div_bounds (HALF (min 4095 d)) 256).2 / 2 ^ 64
  grw [← key, (half_sub (by omega)).2, abs_mul, abs_mul, abs_prod, prod_le_prod (by simp) fun a ha => (op ht a (mem_range.1 ha)).2.2]
  --> ⊢ |CF (po_patchOf node) (unpack (K q))| * (|po_factor node t| * ∏ i ∈ range 5, po_R64 (po_sc (po_rowAt (sp_famOf (po_patchOf node) i) + po_digit (K q) i * sp_nOp (sp_famOf (po_patchOf node) i) + sp_op (po_patchOf node) t i))) ≤ ex (↑… - ↑33216) * ex (-640)
  have most : |factor node t| ≤ R64 (most (patchOf node) t % 16777216) := (C.ok.2.2.2.2.2.2 t ht).1
  refine (mul_le_mul (I.abs hq) (mul_le_mul_of_nonneg_right most ?_) ?_ ?_).trans_eq ?_ <;> try simp only [R64]; positivity
  --> ⊢ 0 ≤ 2 ^ (expo q + 55) / 2 ^ 200
  · positivity
  --> ⊢ 2 ^ (expo q + 55) / 2 ^ 200 * (po_R64 (po_most (po_patchOf node) t % 16777216) * …) = …
  rw [div_mul_eq_mul_div, div_eq_iff (by positivity)]
  --> ⊢ 2 ^ (expo q + 55) * … = … * 2 ^ 200
  simp only [two_pow, R64_eq, prod_range_succ, sum_range_succ, prod_range_zero, sum_range_zero, one_mul, ex_mul, s]
  push_cast
  ring_nf

#pace "Po.unpack_mem Po.landed_spec Po.modesAt_spec Po.sliced_spec Po.exists_shuffle Po.exists_stable Po.copy_spec Po.input_spec Po.part_eq Po.Coefs.abs Po.half_sub Po.bound_spec"
theorem select_spec : given% weight_ term_ bound_ least_ skipped_ nBig_, ∀ {x} (C : Ctx x node) (hp : patchOf node = p) (I : Coefs p N K F expo) (bad : Fails x node) (o : ℕ → ℕ)
    (ho : ∀ q < nBig, o q < N ∧ least ≤ bound (o q)) (inj : Set.InjOn (fun q => unpack (K (o q))) (range nBig)),
    ∑ q ∈ range nBig, part x node (unpack (K (o q))) ≤ skipped / 2 ^ 64 ∧ ∑ q ∈ range nBig, R2 (expo (o q) + 55) ≤ weight := by
  names
  --> p N : ℕ;  K F expo : ℕ → ℕ;  weight : ℝ
  --> weight_ : weight = ∑ q_632 ∈ range N, po_R2 (expo q_632 + 55);  term : ℕ → ℕ
  --> term_ : ∀ (t_633 : ℕ), term t_633 = ∑ a_635 ∈ range 5, sp_op p t_633 a_635 * po_unit a_635 + 1099511627776 * po_most p t_633
  --> bound : ℕ → ℕ;  node least : ℕ;  least_ : least = min 1099511627776 (po_threshold node 12)
  --> skipped : ℕ;  skipped_ : skipped = ∑ q_666 ∈ range N, if bound q_666 < least then bound q_666 else 0
  --> nBig : ℕ;  nBig_ : nBig = ∑ q_668 ∈ range N, if least ≤ bound q_668 then 1 else 0;  x : ℕ → ℝ
  --> C : Ctx x node;  hp : po_patchOf node = p;  I : Coefs p N K F expo;  bad : Fails x node;  o : ℕ → ℕ
  --> ho : ∀ q < nBig, o q < N ∧ least ≤ bound (o q)
  --> inj : Set.InjOn (fun q => unpack (K (o q))) ↑(range nBig)
  have bd {q} := bound_spec (q := q) term_ bound_ C hp I
  --> bd : ∀ {q : ℕ}, q < N → bound q < 1099511627776 → |part x node (unpack (K q))| ≤ ↑(bound q) / 2 ^ 64
  clear term_ bound_
  subst hp weight_ skipped_
  --> I : Coefs (po_patchOf node) N K F expo
  --> ⊢ … ≤ ↑(∑ q_666 ∈ range N, if bound q_666 < least then bound q_666 else 0) / 2 ^ 64 ∧ … ≤ ∑ q_632 ∈ range N, po_R2 (expo q_632 + 55)
  have inj' : Set.InjOn o _ := .of_comp (g := unpack ∘ K) inj
  --> inj' : Set.InjOn o ↑(range nBig)
  refine ⟨?_, sum_le_of_inj o id inj' (by simp [R2]) fun q hq => .inr ⟨_, mem_range.2 (ho q (mem_range.1 hq)).1, rfl, le_rfl⟩⟩
  --> ⊢ ∑ q ∈ range nBig, part x node (unpack (K (o q))) ≤ ↑(∑ q_666 ∈ range N, if bound q_666 < least then bound q_666 else 0) / 2 ^ 64
  have mem {J} : J ∈ (patchAt (patchOf node)).modes ↔ ∀ a : Fin 5, J a < sp_nMode (sp_famOf (patchOf node) a) := by simp [Pos.Patch.modes, patchAt, An.famAt]
  rw [Fails, ← sum_sdiff (s₁ := (range nBig).image fun q => unpack (K (o q))) (image_subset_iff.2 fun q hq => mem.2 fun a => (I.near _ (ho q (mem_range.1 hq)).1).1 a a.2),
    sum_image inj, ← le_neg_iff_add_nonpos_left, ← sum_neg_distrib] at bad
  --> bad : ∑ x_1 ∈ range nBig, part x node (unpack (K (o x_1))) ≤ ∑ x_1 ∈ (patchAt (po_patchOf node)).modes \ image (fun q => unpack (K (o q))) (range nBig), -part x node x_1
  rw [Nat.cast_sum, sum_div]
  --> ⊢ … ≤ ∑ i ∈ range N, ↑(if bound i < least then bound i else 0) / 2 ^ 64
  refine bad.trans (sum_le_of_inj id (unpack ∘ K) (Set.injOn_id _) (fun _ _ => by positivity) fun J hJ => or_iff_not_imp_left.2 fun ne => ?_)
  --> J : An.Idx
  --> hJ : J ∈ (patchAt (po_patchOf node)).modes \ image (fun q => unpack (K (o q))) (range nBig)
  --> ne : ¬-part x node J = 0
  --> ⊢ ∃ b ∈ range N, (unpack ∘ K) b = id J ∧ -part x node J ≤ ↑(if bound b < least then bound b else 0) / 2 ^ 64
  rw [mem_sdiff, mem] at hJ
  --> hJ : (∀ (a : Fin 5), J a < sp_nMode (sp_famOf (po_patchOf node) ↑a)) ∧ J ∉ …
  obtain ⟨q, hq, rfl⟩ := I.all J (An.mem_cube.2 fun a => (hJ.1 a).trans_le (I.few a)) (left_ne_zero_of_mul (neg_ne_zero.1 ne))
  --> q : ℕ;  hq : q < N;  hJ : (∀ (a : Fin 5), unpack (K q) a < …) ∧ unpack (K q) ∉ …
  --> ne : ¬-part x node (unpack (K q)) = 0
  --> ⊢ ∃ b ∈ range N, (unpack ∘ K) b = id (unpack (K q)) ∧ -part x node (unpack (K q)) ≤ …
  have lt : bound q < least := not_le.1 fun le => by
    --> le : least ≤ bound q  ⊢ False
    obtain ⟨r, hr, rfl⟩ := onto_of_inj (s := {q ∈ range N | least ≤ bound q}) (i := q) inj' (by simpa) (by simp [nBig_]) (by simp [hq, le])
    --> r : ℕ;  hr : r < nBig;  hq : o r < N
    --> hJ : (∀ (a : Fin 5), unpack (K (o r)) a < …) ∧ unpack (K (o r)) ∉ …
    --> ne : ¬-part x node (unpack (K (o r))) = 0;  le : least ≤ bound (o r)
    exact hJ.2 (mem_image_of_mem _ (mem_range.2 hr))
  exact ⟨q, mem_range.2 hq, rfl, by grw [if_pos lt, neg_le_abs, bd hq (by omega)]⟩

#pace "Po.landed_spec Po.modesAt_spec Po.sliced_spec Po.exists_shuffle Po.exists_stable Po.copy_spec Po.input_spec Po.part_eq Po.Coefs.abs Po.half_sub Po.bound_spec Po.select_spec"
theorem product_le {c z y : ℝ} {F w : ℕ} (hF : |ub F| ≤ 2 ^ 54) (hc : Near c (ub F) 2) (hw : w ≤ UNIT) (d : ℕ) (hz : |z| ≤ 1) (hy : y ≤ 1) :
    HI (256 * (max F (18446744073709551615 - F) - B)) (HI w (HALF (min 4095 d))) * (-1) ^ (1 - F / B) * z - (HALF (min 4095 d) / 2 ^ 52 + 7) ≤
      w * ex (-d) / 2 ^ 54 * (c * z - |c| * y / 2 ^ 57) := by
  have : Near (ub F) ((-1) ^ (1 - F / B) * (max F (18446744073709551615 - F) - B : ℕ)) 1 ∧ (max F (18446744073709551615 - F) - B : ℕ) ≤ (2 ^ 54 : ℝ) := by
    rw [ub, abs_le] at *
    --> hF : -2 ^ 54 ≤ ↑F - 9223372036854775808 ∧ ↑F - 9223372036854775808 ≤ 2 ^ 54
    --> hc : Near c (↑F - 9223372036854775808) 2;  hz : -1 ≤ z ∧ z ≤ 1
    --> ⊢ Near (↑F - 9223372036854775808) … 1 ∧ …
    generalize e : max F _ - B = m
    --> m : ℕ;  e : max F (18446744073709551615 - F) - 9223372036854775808 = m
    --> ⊢ Near (↑F - 9223372036854775808) ((-1) ^ (1 - F / 9223372036854775808) * ↑m) 1 ∧ ↑m ≤ 2 ^ 54
    obtain ⟨e, h⟩ | ⟨e, h⟩ : 1 - F / B = 0 ∧ F = B + m ∨ 1 - F / B = 1 ∧ F + m + 1 = B := by omega
    all_goals rw [e]; rify at h; exact ⟨by apply Near.of <;> linarith, by linarith⟩
  generalize max F _ - B = m, 1 - F / B = s at *
  --> m s : ℕ;  this : Near (ub F) ((-1) ^ s * ↑m) 1 ∧ ↑m ≤ 2 ^ 54
  --> ⊢ ↑(HI (256 * m) (HI w (po_HALF (min 4095 d)))) * (-1) ^ s * z - … ≤ …
  have a := scaled_bounds hw d
  --> a : ↑(HI w (po_HALF (min 4095 d))) ≤ ↑w * ex (-↑d) ∧ ↑w * ex (-↑d) ≤ ↑(HI w (po_HALF (min 4095 d))) + 4
  generalize HI w _ = v at *
  --> v : ℕ;  a : ↑v ≤ ↑w * ex (-↑d) ∧ ↑w * ex (-↑d) ≤ ↑v + 4  ⊢ ↑(HI (256 * m) v) * (-1) ^ s * z - … ≤ …
  have b := HI_bounds (256 * m) v
  --> b : ↑(HI (256 * m) v) ≤ ↑(256 * m) * ↑v / 2 ^ 62 ∧ ↑(256 * m) * ↑v / 2 ^ 62 ≤ ↑(HI (256 * m) v) + 2
  have pos : 0 ≤ w * ex (-d) := v.cast_nonneg.trans a.1
  rify at b hw
  --> b : ↑(HI (256 * m) v) ≤ 256 * ↑m * ↑v / 2 ^ 62 ∧ 256 * ↑m * ↑v / 2 ^ 62 ≤ ↑(HI (256 * m) v) + 2
  --> hw : ↑w ≤ 4611686018427387904
  have p := ((Near.of (a := HI (256 * m) v) (b := w * ex (-d) * m / 2 ^ 54) (e := 6) (by linear_combination b.1 + m / 2 ^ 54 * a.1)
    (by linear_combination b.2 + m / 2 ^ 54 * a.2 + this.2 / 2 ^ 52)).shrink (c := (-1) ^ s * z) (by simpa)).le
  --> p : (-1) ^ s * z * ↑(HI (256 * m) v) - 6 ≤ (-1) ^ s * z * (↑w * ex (-↑d) * ↑m / 2 ^ 54)
  have q := (((hc.trans this.1).shrink hz).scale pos).symm.le
  --> q : ↑w * ex (-↑d) * (z * ((-1) ^ s * ↑m)) - ↑w * ex (-↑d) * (2 + 1) ≤ ↑w * ex (-↑d) * (z * c)
  have r : |c| * y ≤ 2 ^ 57 := by grw [hy]; /-> ⊢ |c| * 1 ≤ 2 ^ 57 -/ linarith only [hF, (abs_sub_abs_le_abs_sub ..).trans hc]
  linarith only [p, q, mul_le_mul_of_nonneg_left r pos, mul_le_mul_of_nonneg_right hw (ex_pos (-d)).le, (half_bounds d).2]

#pace "Po.modesAt_spec Po.sliced_spec Po.exists_shuffle Po.exists_stable Po.copy_spec Po.input_spec Po.part_eq Po.Coefs.abs Po.half_sub Po.bound_spec Po.select_spec Po.product_le"
omit H in theorem slot_spec : given% keys slot_, ∀ {f o m e i q} (h : ∀ i < m, (item (o + i))¦fiber = f ∧ (item (o + i))¦nth = i ∧ (item (o + i))¦mates = m) (he : e < nE) (hi : i < m)
    (hq : keys (o + i) = q) (lt : q % 256 * nOp + (edge (e0 + e))¦op < 8192 ∧ nE < 128), let y := slot (o * nE + (e * m + i))
    y¦height = min 131071 (64 * q¦up + ((edge (e0 + e))¦lw + sc (r0 + (q % 256 * nOp + (edge (e0 + e))¦op)) + L1 f (edge (e0 + e))¦head)) ∧
      y¦row = q % 256 * nOp + (edge (e0 + e))¦op ∧ y¦edge = e ∧ y¦item = o + i := by
  names
  --> L1 : ℕ → ℕ → ℕ;  e0 nE r0 nOp : ℕ;  item keys slot : ℕ → ℕ;  f o m e i q : ℕ
  --> h : ∀ i < m, item (o + i) / 1099511627776 % 16777216 = f ∧ item (o + i) / 8388608 % 256 = i ∧ item (o + i) / 2147483648 % 512 = m
  --> he : e < nE;  hi : i < m;  hq : keys (o + i) = q
  --> lt : q % 256 * nOp + po_edge (e0 + e) / 4096 % 32 < 8192 ∧ nE < 128;  y : ℕ
  --> ⊢ y % 131072 = min 131071 (64 * (q / 1099511627776 % 16777216) + (po_edge (e0 + e) / 35184372088832 % 8192 + po_sc (r0 + (q % 256 * nOp + po_edge (e0 + e) / 4096 % 32)) + L1 f (po_edge (e0 + e) / 64 % 64))) ∧ y / 131072 % 8192 = q % 256 * nOp + po_edge (e0 + e) / 4096 % 32 ∧ y / 1073741824 % 128 = e ∧ y / 137438953472 = o + i
  have := slot_ (o * nE + (e * m + i))
  conv_rhs at this => simp only [mul_comm o, Nat.mul_add_div he.pos, Nat.mul_add_mod, h _ (Nat.div_lt_of_lt_mul (index_lt he hi)), Nat.div_add_mod', div_mod e hi, Nat.add_sub_cancel, hq]
  --> this : slot (o * nE + (e * m + i)) = min 131071 (64 * (q / 1099511627776 % 16777216) + po_edge (e0 + e) / 35184372088832 % 8192 + po_sc (r0 + (q % 256 * nOp + po_edge (e0 + e) / 4096 % 32)) + L1 f (po_edge (e0 + e) / 64 % 64)) + 131072 * (q % 256 * nOp + po_edge (e0 + e) / 4096 % 32) + 1073741824 * e + 137438953472 * (o + i)
  clear * - this lt he
  omega

#pace "Po.sliced_spec Po.exists_shuffle Po.exists_stable Po.copy_spec Po.input_spec Po.part_eq Po.Coefs.abs Po.half_sub Po.bound_spec Po.select_spec Po.product_le Po.slot_spec"
omit H in theorem runs_sum {x node} (l : Layer x node 0) {S : ℕ → ℕ} {o m : ℕ} (h : ∀ e < nEdge (6 * node + 0), (edge (arc% 0 (edge (arc% 0 e))¦head))¦begin ≤ e ∧ e < (edge (arc% 0 (edge (arc% 0 e))¦head))¦stop)
    (hS : ∀ t < nState (6 * node + 1), S t < 17592186044416 ∧ o + nEdge (6 * node + 0) * m < 4294967296 ∧
      S t = o + (edge (arc% 0 t))¦begin * m + 4294967296 * (((edge (arc% 0 t))¦stop - (edge (arc% 0 t))¦begin) * m))
    {M : Type} [AddCommMonoid M] (w : ℕ → ℕ → M) :
    ∑ t ∈ range (nState (6 * node + 1)), ∑ j ∈ range (S t)¦count, w t ((S t)¦first + j) = ∑ i ∈ range m, ∑ e ∈ range (nEdge (6 * node + 0)), w (edge (arc% 0 e))¦head (o + (e * m + i)) := by
  rw [sum_comm (s := range m), ← sum_fiberwise_of_maps_to fun e he => mem_range.2 (l.arc e (mem_range.1 he)).2.2.1]
  --> ⊢ … = ∑ j ∈ range (po_nState (6 * node + 0 + 1)), ∑ i ∈ range (po_nEdge (6 * node + 0)) with po_edge (po_edgeAt (6 * node + 0) + i) / 64 % 64 = j, ∑ x ∈ range m, w (po_edge (po_edgeAt (6 * node + 0) + i) / 64 % 64) (o + (i * m + x))
  refine sum_eq fun t ht => ?_
  --> t : ℕ;  ht : t < po_nState (6 * node + 1)  ⊢ … = ∑ i ∈ range (po_nEdge (6 * node + 0)) with … = t, …
  obtain ⟨a, b, c⟩ := l.into t ht
  --> a : po_edge (po_edgeAt (6 * node + 0) + t) / 131072 % 128 ≤ po_edge (po_edgeAt (6 * node + 0) + t) / 16777216 % 128
  --> b : po_edge (po_edgeAt (6 * node + 0) + t) / 16777216 % 128 ≤ po_nEdge (6 * node + 0)
  --> c : ∀ i < po_edge (po_edgeAt (6 * node + 0) + t) / 16777216 % 128, i < po_edge (po_edgeAt (6 * node + 0) + t) / 131072 % 128 ∨ po_edge (po_edgeAt (6 * node + 0) + i) / 64 % 64 = t
  have := And.intro (Nat.mul_le_mul_right m (a.trans b)) (hS t ht)
  --> this : po_edge (po_edgeAt (6 * node + 0) + t) / 131072 % 128 * m ≤ po_nEdge (6 * node + 0) * m ∧ S t < 17592186044416 ∧ o + po_nEdge (6 * node + 0) * m < 4294967296 ∧ S t = o + po_edge (po_edgeAt (6 * node + 0) + t) / 131072 % 128 * m + 4294967296 * ((po_edge (po_edgeAt (6 * node + 0) + t) / 16777216 % 128 - po_edge (po_edgeAt (6 * node + 0) + t) / 131072 % 128) * m)
  rw [show (S t)¦count = ((edge (arc% 0 t))¦stop - (edge (arc% 0 t))¦begin) * m by omega, show (S t)¦first = o + (edge (arc% 0 t))¦begin * m by omega]
  --> ⊢ ∑ j ∈ range ((po_edge (po_edgeAt (6 * node + 0) + t) / 16777216 % 128 - po_edge (po_edgeAt (6 * node + 0) + t) / 131072 % 128) * m), w t (o + po_edge (po_edgeAt (6 * node + 0) + t) / 131072 % 128 * m + j) = …
  refine .trans ?_ (sum_congr (s₁ := Ico (edge (arc% 0 t))¦begin (edge (arc% 0 t))¦stop) (f := fun e => ∑ i ∈ range m, w t (o + (e * m + i))) (ext fun e => ?_) (by simp +contextual))
  --> ⊢ … = ∑ e ∈ Ico (po_edge (po_edgeAt (6 * node + 0) + t) / 131072 % 128) (po_edge (po_edgeAt (6 * node + 0) + t) / 16777216 % 128), ∑ i ∈ range m, w t (o + (e * m + i))
  · simp only [sum_grid, sum_Ico_eq_sum_range, add_mul, add_assoc]
  --> e : ℕ  ⊢ e ∈ Ico (… % 128) (… / 16777216 % 128) ↔ e ∈ {i ∈ range (po_nEdge (6 * node + 0)) | …}
  simp only [mem_Ico, mem_filter, mem_range]
  --> ⊢ … % 128 ≤ e ∧ e < … % 128 ↔ e < po_nEdge (6 * node + 0) ∧ po_edge (po_edgeAt (6 * node + 0) + e) / 64 % 64 = t
  exact ⟨fun h => ⟨h.2.trans_le b, (c e h.2).resolve_left h.1.not_gt⟩, fun ⟨lt, eq⟩ => eq ▸ h e lt⟩

#pace "Po.exists_shuffle Po.exists_stable Po.copy_spec Po.input_spec Po.part_eq Po.Coefs.abs Po.half_sub Po.bound_spec Po.select_spec Po.product_le Po.slot_spec Po.runs_sum"
theorem item_spec : given% values_ level_ big_ X_, ∀ {x f q J} {s : ℕ → ℕ} (e0_ : e0 = edgeAt (6 * node + 0)) (C : Ctx x node) (I : Coefs (patchOf node) N K F expo) (hq : (item q)¦entry < N) (hf : (item q)¦fiber = f)
    (hJ : ∀ a < 5, digit J¦modes a = digit (K (item q)¦entry) (axis node 0 a)) (hj : J % 256 < sp_nMode (fam% 0)) (up : J¦modes / 256 = (suffix (layer 1 + f))¦modes)
    (bd : ∀ t < nState (6 * node + 1), |Ψ 1 L1 id f t| ≤ 1 ∧ Ψ 1 L1 abs f t ≤ 1)
    (hs : ∀ e < nEdge (6 * node + 0), let y := slot (s e); HALF (min 4095 (level + 64 * (R f)¦excess - y¦height)) + 2 < UNIT ∧
      y¦height = min 131071 (64 * expo (item q)¦entry + logOf node 0 L1 f (J % 256) e) ∧ y¦row = rowIn node 0 (J % 256) e ∧ y¦edge = e ∧ y¦item = q) (lt : level < 65536),
    ∑ e ∈ range (nEdge (6 * node + 0)), 2 ^ (R f)¦excess * (Ψ 1 L1 id f (edge (arc% 0 e))¦head * (big (s e) * (ψ% 0) (X (s e))¦tag) -
      (HALF (min 4095 (level + 64 * (R f)¦excess - (slot (s e))¦height)) / 2 ^ 52 + 7)) ≤
    (2 ^ 200 * part x node (unpack (K (item q)¦entry)) + R2 (expo (item q)¦entry + 55) * (sp_nT (patchOf node) * (∏ a ∈ range 5, R64 (top (view node a))) / R2 195)) / 2 ^ scale node 0 := by
  names
  --> K F expo : ℕ → ℕ;  node N : ℕ;  layer suffix : ℕ → ℕ;  L1 : ℕ → ℕ → ℕ;  e0 : ℕ;  item values : ℕ → ℕ
  --> values_ : ∀ (q_900 : ℕ), values q_900 = F (item q_900 % 8388608);  level : ℕ
  --> level_ : level = 64 * po_scale node 0 + 41472;  slot R big X : ℕ → ℕ
  --> X_ : ∀ (s_935 : ℕ), X s_935 = min 2251799813685247 (big s_935) + 2251799813685248 * (2 * (slot s_935 / 131072 % 8192) + (1 - values (slot s_935 / 137438953472) / 9223372036854775808 + po_wman (e0 + slot s_935 / 1073741824 % 128)) % 2)
  --> x : ℕ → ℝ;  f q J : ℕ;  s : ℕ → ℕ;  e0_ : e0 = po_edgeAt (6 * node + 0);  C : Ctx x node
  --> I : Coefs (po_patchOf node) N K F expo;  hq : item q % 8388608 < N
  --> hf : item q / 1099511627776 % 16777216 = f
  --> hJ : ∀ a < 5, po_digit (J % 1099511627776) a = po_digit (K (item q % 8388608)) (po_axis node 0 a)
  --> hj : J % 256 < sp_nMode fam% 0;  up : J % 1099511627776 / 256 = suffix (layer 1 + f) % 1099511627776
  --> bd : ∀ t < po_nState (6 * node + 1), |Psi x node layer suffix 1 L1 id f t| ≤ 1 ∧ Psi x node layer suffix 1 L1 abs f t ≤ 1
  --> hs : ∀ e < po_nEdge (6 * node + 0), po_HALF (min 4095 (level + 64 * (R f % 32) - slot (s e) % 131072)) + 2 < 4611686018427387904 ∧ slot (s e) % 131072 = min 131071 (64 * expo (item q % 8388608) + logOf node 0 L1 f (J % 256) e) ∧ slot (s e) / 131072 % 8192 = rowIn node 0 (J % 256) e ∧ slot (s e) / 1073741824 % 128 = e ∧ slot (s e) / 137438953472 = q
  --> lt : level < 65536
  subst e0_
  --> X_ : ∀ (s_935 : ℕ), X s_935 = min 2251799813685247 (big s_935) + 2251799813685248 * (2 * (slot s_935 / 131072 % 8192) + (… + po_wman (po_edgeAt (6 * node + 0) + slot s_935 / 1073741824 % 128)) % 2)
  specialize values_ q
  --> values_ : values q = F (item q % 8388608)
  generalize (item q)¦entry = r at *
  --> r : ℕ;  values_ : values q = F r;  hq : r < N
  --> hJ : ∀ a < 5, po_digit (J % 1099511627776) a = po_digit (K r) (po_axis node 0 a)
  --> hs : ∀ e < po_nEdge (6 * node + 0), … ∧ slot (s e) % 131072 = min 131071 (64 * expo r + logOf node 0 L1 f (J % 256) e) ∧ …
  --> ⊢ … ≤ (2 ^ 200 * part x node (unpack (K r)) + po_R2 (expo r + 55) * …) / 2 ^ po_scale node 0
  obtain ⟨hK, -, hF, near⟩ := I.near r hq
  --> hK : ∀ a < 5, po_digit (K r) a < sp_nMode (sp_famOf (po_patchOf node) a);  hF : |ub (F r)| ≤ 2 ^ 54
  --> near : Near (CF (po_patchOf node) (unpack (K r)) * (2 ^ 200 / 2 ^ expo r)) (ub (F r)) 2
  have l := C.on (a := 0) (by simp)
  --> l : Layer x node 0
  have eq {g} := C.expand (a := 0) (s := 0) (g := g) (by simp) hj up.symm L1 (level + 64 * (R f)¦excess - 64 * expo r)
  --> eq : ∀ {g : ℝ → ℝ}, g = id ∨ g = abs → Γ x node 0 g 0 (J % 1099511627776) * ex (8192 * (5 - ↑0) - (↑level + 64 * ↑(R f % 32) - 64 * ↑(expo r))) = outOf node 0 0 fun i => shareOf node 0 L1 (↑level + 64 * ↑(R f % 32) - 64 * ↑(expo r)) f (J % 256) i * (g (ψ (view% 0) (x (po_axis node 0 0)) (tagOf node 0 (J % 256) i)) * Psi x node layer suffix (0 + 1) L1 g f (po_edge (po_edgeAt (6 * node + 0) + i) / 64 % 64))
  have root (w) : outOf node 0 0 w = ∑ e ∈ range _, w e := sum_eq fun e he => if_pos (Nat.lt_one_iff.1 ((l.arc e he).2.1.trans_eq C.ok.2.2.1))
  --> root : ∀ (w : ℕ → ℝ), outOf node 0 0 w = ∑ e ∈ range (po_nEdge (6 * node + 0)), w e
  rw [show ex _ = 2 ^ expo r / (2 ^ scale node 0 * 2 ^ (R f)¦excess * 2 ^ 8) by
    rw [eq_div_iff (by positivity)]; simp only [two_pow, ex_mul, level_]; push_cast; ring_nf] at eq
  --> eq : ∀ {g : ℝ → ℝ}, g = id ∨ g = abs → Γ x node 0 g 0 (J % 1099511627776) * (2 ^ expo r / (2 ^ po_scale node 0 * 2 ^ (R f % 32) * 2 ^ 8)) = …
  set c := CF (patchOf node) (unpack (K r)) * _ with hc
  rw [← mul_sum]
  --> ⊢ 2 ^ (R f % 32) * ∑ i ∈ range (po_nEdge (6 * node + 0)), (Psi x node layer suffix 1 L1 id f (po_edge (po_edgeAt (6 * node + 0) + i) / 64 % 64) * (↑(big (s i)) * ψ (view% 0) (x (po_axis node 0 0)) (X (s i) / 2251799813685248 % 8192)) - (↑(po_HALF (min 4095 (level + 64 * (R f % 32) - slot (s i) % 131072))) / 2 ^ 52 + 7)) ≤ …
  refine le_trans (mul_le_mul_of_nonneg_left (le_of_le_of_eq ?_ congr(256 * (c * $(eq (.inl rfl)) - |c| / 2 ^ 57 * $(eq (.inr rfl)))).symm) (by positivity)) ?_
  · simp only [root, mul_sum, ← sum_sub_distrib]
    refine sum_le fun e he => ?_
    --> e : ℕ;  he : e < po_nEdge (6 * node + 0)  ⊢ (long)
    obtain ⟨small, hs⟩ := hs e he
    --> small : po_HALF (min 4095 (level + 64 * (R f % 32) - slot (s e) % 131072)) + 2 < 4611686018427387904
    --> hs : slot (s e) % 131072 = min 131071 (64 * expo r + logOf node 0 L1 f (J % 256) e) ∧ slot (s e) / 131072 % 8192 = rowIn node 0 (J % 256) e ∧ slot (s e) / 1073741824 % 128 = e ∧ slot (s e) / 137438953472 = q
    --> ⊢ (long)
    have row := (l.row (C.tag_lt (by simp) hj he (wman (arc% 0 e)))).abs
    --> row : |ψ (view% 0) (x (po_axis node 0 0)) (2 * rowIn node 0 (J % 256) e + po_wman (po_edgeAt (6 * node + 0) + e) % 2)| ≤ 1
    --> ⊢ (long)
    specialize bd _ (l.arc e he).2.2.1
    --> bd : |Psi x node layer suffix 1 L1 id f (po_edge (po_edgeAt (6 * node + 0) + e) / 64 % 64)| ≤ 1 ∧ Psi x node layer suffix 1 L1 abs f (po_edge (po_edgeAt (6 * node + 0) + e) / 64 % 64) ≤ 1
    --> ⊢ (long)
    have := product_le hF near (l.arc e he).1 (level + 64 * (R f)¦excess - (slot (s e))¦height) (abs_mul_le_one row bd.1) ((mul_le_of_le_one_right (abs_nonneg _) bd.2).trans row)
    rw [(half_sub small).2, show ex _ = ex (logOf node 0 L1 f (J % 256) e - (level + 64 * (R f)¦excess - 64 * expo r)) by
      rw [hs.1, min_eq_right (by have := (half_sub small).1; omega)]; push_cast; ring_nf] at this
    rw [show (X (s e))¦tag = 2 * rowIn node 0 (J % 256) e + (1 - F r / B + wman (arc% 0 e)) % 2 by
      have := (l.row (C.tag_lt (by simp) hj he 1)).lt; simp only [X_, hs, values_]; clear * - this; /-> this : 2 * rowIn node 0 (J % 256) e + 1 % 2 < 8192  ⊢ (min 2251799813685247 (big (s e)) + 2251799813685248 * (2 * rowIn node 0 (J % 256) e + …)) / 2251799813685248 % 8192 = 2 * rowIn node 0 (J % 256) e + (1 - F r / 9223372036854775808 + po_wman (po_edgeAt (6 * node + 0) + e)) % 2 -/ omega]
    simp only [big_, ← HI.eq_1, hs.2, values_, hf, ψ_sign, tagOf, shareOf, id, zero_add] at this ⊢
    linear_combination this
  --> ⊢ 2 ^ (R f % 32) * (256 * (c * (Γ x node 0 id 0 (J % 1099511627776) * (2 ^ expo r / (2 ^ po_scale node 0 * 2 ^ (R f % 32) * 2 ^ 8))) - |c| / 2 ^ 57 * (Γ x node 0 abs 0 (J % 1099511627776) * (2 ^ expo r / (2 ^ po_scale node 0 * 2 ^ (R f % 32) * 2 ^ 8))))) ≤ …
  have a := ((C.paths_near hK hJ).mul (c := CF (patchOf node) (unpack (K r))) le_rfl).symm.le
  --> a : CF (po_patchOf node) (unpack (K r)) * Γ x node 0 id 0 (J % 1099511627776) - |CF (po_patchOf node) (unpack (K r))| * (Γ x node 0 abs 0 (J % 1099511627776) / 2 ^ 57 + (↑(sp_nT (po_patchOf node)) * ∏ a ∈ range 5, po_R64 (po_top (po_view node a))) / po_R2 195) ≤ CF (po_patchOf node) (unpack (K r)) * Φ x node (K r)
  have b := mul_le_mul_of_nonneg_right (I.abs hq) (by unfold R64 R2; positivity : 0 ≤ sp_nT (patchOf node) * (∏ a ∈ range 5, R64 (top (view node a))) / R2 195)
  --> b : |CF (po_patchOf node) (unpack (K r))| * ((↑(sp_nT (po_patchOf node)) * ∏ a ∈ range 5, po_R64 (po_top (po_view node a))) / po_R2 195) ≤ 2 ^ (expo r + 55) / 2 ^ 200 * ((↑(sp_nT (po_patchOf node)) * ∏ a ∈ range 5, po_R64 (po_top (po_view node a))) / po_R2 195)
  rw [part_eq, hc, abs_mul, abs_of_pos (a := _ / _) (by positivity), le_div_iff₀ (by positivity), R2]
  --> ⊢ 2 ^ (R f % 32) * (256 * (CF (po_patchOf node) (unpack (K r)) * (2 ^ 200 / 2 ^ expo r) * … - |CF (po_patchOf node) (unpack (K r))| * (2 ^ 200 / 2 ^ expo r) / 2 ^ 57 * …)) * 2 ^ po_scale node 0 ≤ 2 ^ 200 * (CF (po_patchOf node) (unpack (K r)) * Φ x node (K r)) + 2 ^ (expo r + 55) * …
  linear_combination (norm := skip) 2 ^ 200 * (a + b)
  exact le_of_eq (by field_simp; ring)

#pace "Po.exists_stable Po.copy_spec Po.input_spec Po.part_eq Po.Coefs.abs Po.half_sub Po.bound_spec Po.select_spec Po.product_le Po.slot_spec Po.runs_sum Po.item_spec"
theorem begin_spec : given% weight_ term_ bound_ least_ skipped_ nBig_ N_ ax_ rank_ tot1 ok a_ e0_ nE_ r0_ nOp_ keys_ values_ itemOk_ fiberOk_ level_ ok E_ n_ slot_ R_ big_ X_ D_ ok_ S_ Mass_ owed_,
    ∀ {x T Q ok0} (ok0_ : ok' = if ok0 = 1 ∧ count 0 / 4294967296 = 0 ∧ count P / 4294967296 = N ∧ P ≤ layer 2 - layer 1 ∧ nE < 128 ∧ level < 65536 then 1 else 0)
    (C : Ctx x node) (hp : patchOf node = p) (I : Coefs p N' K F expo) (bad : Fails x node) (old : ok0 = 1 → Q ∧ (job% Bounded) 1 L1 T tot1) (h : ok = 1),
    (Q ∧ (job% Bounded) 1 L1 T tot1) ∧ D = nState (6 * node + (0 + 1)) ∧ (job% Runs) 0 L1 E P D R S X big Mass owed fiberOk := by
  unhygienic intros
  --> p N' : ℕ;  K F expo : ℕ → ℕ;  weight : ℝ
  --> weight_ : weight = ∑ q_632 ∈ range N', po_R2 (expo q_632 + 55);  term : ℕ → ℕ
  --> term_ : ∀ (t_633 : ℕ), term t_633 = ∑ a_635 ∈ range 5, sp_op p t_633 a_635 * po_unit a_635 + 1099511627776 * po_most p t_633
  --> bound : ℕ → ℕ;  node least : ℕ;  least_ : least = min 1099511627776 (po_threshold node 12)
  --> skipped : ℕ;  skipped_ : skipped = ∑ q_666 ∈ range N', if bound q_666 < least then bound q_666 else 0
  --> nBig : ℕ;  nBig_ : nBig = ∑ q_668 ∈ range N', if least ≤ bound q_668 then 1 else 0;  N : ℕ
  --> N_ : N = nBig;  P : ℕ;  ax : ℕ → ℕ;  ax_ : ∀ (i_690 : ℕ), ax i_690 = po_axis node 0 i_690
  --> rank : ℕ → ℕ
  --> rank_ : ∀ (x_692 : ℕ), rank x_692 = x_692 / po_unit (ax 0) % 256 + x_692 / po_unit (ax 1) % 256 * 256 + 65536 * (x_692 / po_unit (ax 2) % 256) + 16777216 * (x_692 / po_unit (ax 3) % 256) + 4294967296 * (x_692 / po_unit (ax 4) % 256)
  --> layer suffix : ℕ → ℕ;  L1 : ℕ → ℕ → ℕ;  tot1 : ℕ → ℕ;  a : ℕ;  a_ : a = 0;  e0 : ℕ
  --> e0_ : e0 = po_edgeAt (6 * node + a);  nE : ℕ;  nE_ : nE = po_nEdge (6 * node + a);  r0 : ℕ
  --> r0_ : r0 = po_rowAt (po_view node (ax a));  nOp : ℕ;  nOp_ : nOp = sp_nOp (sp_famOf p (ax 0))
  --> item keys : ℕ → ℕ
  --> keys_ : ∀ (q_898 : ℕ), keys q_898 = rank (K (item q_898 % 8388608)) + 1099511627776 * expo (item q_898 % 8388608)
  --> values : ℕ → ℕ;  values_ : ∀ (q_900 : ℕ), values q_900 = F (item q_900 % 8388608);  count : ℕ → ℕ
  --> itemOk : ℕ → ℕ → ℕ → ℕ;  fiberOk : ℕ → ℕ
  --> fiberOk_ : ∀ (f_906 : ℕ), fiberOk f_906 = if count f_906 / 4294967296 ≤ count (f_906 + 1) / 4294967296 ∧ (∑ i_908 ∈ range (count (f_906 + 1) / 4294967296 - count f_906 / 4294967296), if itemOk f_906 i_908 (count f_906 / 4294967296 + i_908) = 1 then 0 else 1) = 0 then 1 else 0
  --> level : ℕ;  level_ : level = 64 * po_scale node 0 + 41472;  ok' : ℕ;  E : ℝ
  --> E_ : E = ((weight * ↑(sp_nT p) * ∏ i_912 ∈ range 5, po_R64 (po_top (po_view node i_912))) / po_R2 195 + ↑skipped * po_R2 136) / po_R2 (po_scale node 0)
  --> n : ℕ;  n_ : n = N * nE;  slot : ℕ → ℕ;  excess : ℕ → ℕ → ℕ;  R : ℕ → ℕ
  --> R_ : ∀ (f_926 : ℕ), R f_926 = excess f_926 (count f_926 / 4294967296 * nE) % 32 + 32 * f_926
  --> big X : ℕ → ℕ
  --> X_ : ∀ (s_935 : ℕ), X s_935 = min 2251799813685247 (big s_935) + 2251799813685248 * (2 * (slot s_935 / 131072 % 8192) + (1 - values (slot s_935 / 137438953472) / 9223372036854775808 + po_wman (e0 + slot s_935 / 1073741824 % 128)) % 2)
  --> D : ℕ;  D_ : D = po_nState (6 * node + 1);  ok : ℕ
  --> ok_ : ok = if ok' = 1 ∧ P < 16777216 ∧ (∑ e_940 ∈ range nE, if po_edge (e0 + po_edge (e0 + e_940) / 64 % 64) / 131072 % 128 ≤ e_940 ∧ e_940 < po_edge (e0 + po_edge (e0 + e_940) / 64 % 64) / 16777216 % 128 then 0 else 1) = 0 then 1 else 0
  --> S : ℕ → ℕ
  --> S_ : ∀ (i_942 : ℕ), S i_942 = count (i_942 / D) / 4294967296 * nE + po_edge (e0 + i_942 % D) / 131072 % 128 * (count (i_942 / D + 1) / 4294967296 - count (i_942 / D) / 4294967296) + 4294967296 * ((po_edge (e0 + i_942 % D) / 16777216 % 128 - po_edge (e0 + i_942 % D) / 131072 % 128) * (count (i_942 / D + 1) / 4294967296 - count (i_942 / D) / 4294967296))
  --> Mass : ℕ → ℕ
  --> Mass_ : ∀ (i_946 : ℕ), Mass i_946 = if ∑ j_950 ∈ range (S i_946 / 4294967296 % 4096), X (S i_946 % 4294967296 + j_950) % 2251799813685248 < 2251799813685247 then ∑ j_950 ∈ range (S i_946 / 4294967296 % 4096), X (S i_946 % 4294967296 + j_950) % 2251799813685248 else ∑ j_951 ∈ range (S i_946 / 4294967296 % 4096), big (S i_946 % 4294967296 + j_951)
  --> owed : ℕ → ℕ;  x : ℕ → ℝ;  T : ℕ → ℕ → ℝ;  Q : Prop;  ok0 : ℕ
  --> ok0_ : ok' = if ok0 = 1 ∧ count 0 / 4294967296 = 0 ∧ count P / 4294967296 = N ∧ P ≤ layer 2 - layer 1 ∧ nE < 128 ∧ level < 65536 then 1 else 0
  --> C : Ctx x node;  hp : po_patchOf node = p;  I : Coefs p N' K F expo;  bad : Fails x node
  --> old : ok0 = 1 → Q ∧ Bounded x node layer suffix 1 L1 T tot1;  h : ok = 1
  --> ⊢ (Q ∧ Bounded x node layer suffix 1 L1 T tot1) ∧ D = po_nState (6 * node + (0 + 1)) ∧ Runs x node layer suffix 0 L1 E P D R S X big Mass owed fiberOk
  obtain ⟨h, few, into⟩ := bit (via ok_ h)
  --> h : ok' = 1;  few : P < 16777216
  --> into : (∑ e_940 ∈ range nE, if po_edge (e0 + po_edge (e0 + e_940) / 64 % 64) / 131072 % 128 ≤ e_940 ∧ e_940 < po_edge (e0 + po_edge (e0 + e_940) / 64 % 64) / 16777216 % 128 then 0 else 1) = 0
  obtain ⟨h, O0, OP, le, small, lt⟩ := bit (via ok0_ h)
  --> h : ok0 = 1;  O0 : count 0 / 4294967296 = 0;  OP : count P / 4294967296 = N
  --> le : P ≤ layer 2 - layer 1;  small : nE < 128;  lt : level < 65536
  refine ⟨old h, D_, fun ok light => ?_⟩
  --> ok_ : ok✝ = if ok' = 1 ∧ P < 16777216 ∧ (∑ e_940 ∈ range nE, if po_edge (e0 + po_edge (e0 + e_940) / 64 % 64) / 131072 % 128 ≤ e_940 ∧ e_940 < po_edge (e0 + po_edge (e0 + e_940) / 64 % 64) / 16777216 % 128 then 0 else 1) = 0 then 1 else 0
  --> h✝¹ : ok✝ = 1;  ok : ∀ f < P, fiberOk f = 1
  --> light : ∀ f < P, ∀ t < D, Mass (f * D + t) < 4611686018427387904 ∧ owed (f * D + t) < 9223372036854775808
  --> ⊢ (long)
  replace old := (old h).2
  --> old : Bounded x node layer suffix 1 L1 T tot1  ⊢ (long)
  have select := select_spec weight_ term_ bound_ least_ skipped_ nBig_ C hp I bad fun q => (item q)¦entry
  --> select : (∀ q < nBig, item q % 8388608 < N' ∧ least ≤ bound (item q % 8388608)) → Set.InjOn (fun q => unpack (K (item q % 8388608))) ↑(range nBig) → ∑ q ∈ range nBig, part x node (unpack (K (item q % 8388608))) ≤ ↑skipped / 2 ^ 64 ∧ ∑ q ∈ range nBig, po_R2 (expo (item q % 8388608) + 55) ≤ weight
  --> ⊢ (long)
  clear weight_ term_ bound_ least_ skipped_ nBig_ ok_ ok0_
  obtain ⟨O, hO⟩ : ∃ O : ℕ → ℕ, ∀ g, count g / 4294967296 = O g := ⟨_, fun _ => rfl⟩
  simp only [fiberOk_, itemOk_, bit_iff, all_iff, hO, ax_, ← po_digit.eq_1] at ok into O0 OP S_ r0_ nOp_ rank_
  --> into : ∀ i < nE, po_edge (e0 + po_edge (e0 + i) / 64 % 64) / 131072 % 128 ≤ i ∧ i < po_edge (e0 + po_edge (e0 + i) / 64 % 64) / 16777216 % 128
  --> O0 : O 0 = 0;  OP : O P = N
  --> S_ : ∀ (i_942 : ℕ), S i_942 = O (i_942 / D) * nE + … * (O (i_942 / D + 1) - O (i_942 / D)) + 4294967296 * (… * (O (i_942 / D + 1) - O (i_942 / D)))
  --> r0_ : r0 = po_rowAt view% a;  nOp_ : nOp = sp_nOp (sp_famOf p (po_axis node 0 0))
  --> rank_ : ∀ (x_692 : ℕ), rank x_692 = po_digit x_692 (po_axis node 0 0) + po_digit x_692 (po_axis node 0 1) * 256 + 65536 * po_digit x_692 (po_axis node 0 2) + 16777216 * po_digit x_692 (po_axis node 0 3) + 4294967296 * po_digit x_692 (po_axis node 0 4)
  --> ⊢ (long)
  subst hp a_ N_ n_ e0_ r0_ nOp_ nE_
  --> E_ : E = ((weight * ↑(sp_nT (po_patchOf node)) * …) / po_R2 195 + ↑skipped * po_R2 136) / po_R2 (po_scale node 0)
  --> I : Coefs (po_patchOf node) N' K F expo
  --> select : (∀ q < N, …) → Set.InjOn … ↑(range N) → ∑ q ∈ range N, … ≤ ↑skipped / 2 ^ 64 ∧ ∑ q ∈ range N, … ≤ weight
  --> X_ : ∀ (s_935 : ℕ), X s_935 = min 2251799813685247 (big s_935) + 2251799813685248 * (2 * (slot s_935 / 131072 % 8192) + (… + po_wman (po_edgeAt (6 * node + 0) + slot s_935 / 1073741824 % 128)) % 2)
  --> R_ : ∀ (f_926 : ℕ), R f_926 = excess f_926 (count f_926 / 4294967296 * po_nEdge (6 * node + 0)) % 32 + 32 * f_926
  --> small : po_nEdge (6 * node + 0) < 128
  --> into : ∀ i < po_nEdge (6 * node + 0), po_edge (po_edgeAt (6 * node + 0) + po_edge (po_edgeAt (6 * node + 0) + i) / 64 % 64) / 131072 % 128 ≤ i ∧ i < po_edge (po_edgeAt (6 * node + 0) + po_edge (po_edgeAt (6 * node + 0) + i) / 64 % 64) / 16777216 % 128
  --> S_ : ∀ (i_942 : ℕ), S i_942 = O (i_942 / D) * po_nEdge (6 * node + 0) + po_edge (po_edgeAt (6 * node + 0) + i_942 % D) / 131072 % 128 * (O (i_942 / D + 1) - O (i_942 / D)) + 4294967296 * ((po_edge (po_edgeAt (6 * node + 0) + i_942 % D) / 16777216 % 128 - po_edge (po_edgeAt (6 * node + 0) + i_942 % D) / 131072 % 128) * (O (i_942 / D + 1) - O (i_942 / D)))
  --> ⊢ (long)
  have l := C.on (a := 0) (by simp)
  --> l : Layer x node 0  ⊢ (long)
  have hR {f} (hf : f < P) : (R f)¦node = f ∧ (R f)¦key = 0 := by rw [R_]; clear * - hf few; /-> ⊢ (excess f (count f / 4294967296 * po_nEdge (6 * node + 0)) % 32 + 32 * f) / 32 % 16777216 = f ∧ (excess f (count f / 4294967296 * po_nEdge (6 * node + 0)) % 32 + 32 * f) / 536870912 = 0 -/ omega
  have key (q) (a) (ha : a < 5) : digit (keys q)¦modes a = digit (K (item q)¦entry) (axis node 0 a) ∧ (keys q)¦up = expo (item q)¦entry % 16777216 := by
    obtain ⟨lt, e⟩ := digit_sum (S := fun a => digit (K (item q)¦entry) (axis node 0 a)) fun _ _ => digit_lt
    --> lt : ∑ a ∈ range 5, po_digit (K (item q % 8388608)) (po_axis node 0 a) * po_unit a < 256 ^ 5
    --> e : ∀ i < 5, po_digit (∑ a ∈ range 5, po_digit (K (item q % 8388608)) (po_axis node 0 a) * po_unit a) i = po_digit (K (item q % 8388608)) (po_axis node 0 i)
    rw [show ∑ a ∈ range 5, _ = rank (K (item q)¦entry) by simp [rank_, sum_range_succ, unit, P2]; ring] at lt e
    --> lt : rank (K (item q % 8388608)) < 256 ^ 5
    --> e : ∀ i < 5, po_digit (rank (K (item q % 8388608))) i = po_digit (K (item q % 8388608)) (po_axis node 0 i)
    rw [← e a ha, keys_]
    --> ⊢ po_digit ((rank (K (item q % 8388608)) + 1099511627776 * expo (item q % 8388608)) % 1099511627776) a = po_digit (rank (K (item q % 8388608))) a ∧ (rank (K (item q % 8388608)) + 1099511627776 * expo (item q % 8388608)) / 1099511627776 % 16777216 = expo (item q % 8388608) % 16777216
    clear * - lt
    exact ⟨congrArg (digit · a) (by omega), by omega⟩
  have up f hf := (ok f hf).1
  --> up : ∀ f < P, O f ≤ O (f + 1)  ⊢ (long)
  have run {f} (hf : f < P) {t} (ht : t < D) := by_contra fun c => ((light f hf t ht).2.trans_eq ((owed_ _).trans (if_neg c)).symm).false
  --> run : ∀ {f : ℕ}, f < P → ∀ {t : ℕ}, t < D → ∑ j_957 ∈ range (S (f * D + t) / 4294967296 % 4096), po_HALF (min 4095 (level + 64 * (R ((f * D + t) / D) % 32) - slot (S (f * D + t) % 4294967296 + j_957) % 131072)) + 2 < 4611686018427387904 ∧ S (f * D + t) < 17592186044416 ∧ N * po_nEdge (6 * node + 0) < 4294967296
  --> ⊢ (long)
  have sum {f} (hf : f < P) := @runs_sum _ _ l (fun t => S (f * D + t)) (O f * nEdge (6 * node + 0)) (O (f + 1) - O f) into
    fun t ht => ⟨(run hf (D_ ▸ ht)).2.1, lt_of_le_of_lt (by grw [mul_comm _ (_ - _), ← add_mul, Nat.add_sub_cancel' (ok f hf).1, ← OP, le_of_steps up hf le_rfl]) (run hf (D_ ▸ ht)).2.2,
      by simp only [S_, div_mod f (D_ ▸ ht : t < D)]⟩
  --> sum : ∀ {f : ℕ}, f < P → ∀ {M : Type} [inst : AddCommMonoid M] (w : ℕ → ℕ → M), ∑ t ∈ range (po_nState (6 * node + 1)), ∑ j ∈ range (S (f * D + t) / 4294967296 % 4096), w t (S (f * D + t) % 4294967296 + j) = ∑ i ∈ range (O (f + 1) - O f), ∑ e ∈ range (po_nEdge (6 * node + 0)), w (po_edge (po_edgeAt (6 * node + 0) + e) / 64 % 64) (O f * po_nEdge (6 * node + 0) + (e * (O (f + 1) - O f) + i))
  --> ⊢ (long)
  rw [← D_] at sum
  --> sum : ∀ {f : ℕ}, f < P → ∀ {M : Type} [inst : AddCommMonoid M] (w : ℕ → ℕ → M), ∑ t ∈ range D, … = …
  --> ⊢ (long)
  have each {f} (hf : f < P) (Q : ℕ → Prop) := Eq.congr_left (z := 0) (sum hf fun _ s => open scoped Classical in if Q s then 0 else 1)
  --> each : ∀ {f : ℕ}, f < P → ∀ (Q : ℕ → Prop), (∑ t ∈ range D, ∑ j ∈ range (S (f * D + t) / 4294967296 % 4096), if Q (S (f * D + t) % 4294967296 + j) then 0 else 1) = 0 ↔ (∑ i ∈ range (O (f + 1) - O f), ∑ e ∈ range (po_nEdge (6 * node + 0)), if Q (O f * po_nEdge (6 * node + 0) + (e * (O (f + 1) - O f) + i)) then 0 else 1) = 0
  --> ⊢ (long)
  simp only [sum_eq_zero_iff, mem_range, ite_eq_left_iff, one_ne_zero, imp_false, not_not] at each
  --> each : ∀ {f : ℕ}, f < P → ∀ (Q : ℕ → Prop), (∀ i < D, ∀ i_1 < S (f * D + i) / 4294967296 % 4096, Q (S (f * D + i) % 4294967296 + i_1)) ↔ ∀ i < O (f + 1) - O f, ∀ i_1 < po_nEdge (6 * node + 0), Q (O f * po_nEdge (6 * node + 0) + (i_1 * (O (f + 1) - O f) + i))
  --> ⊢ (long)
  have mode {f i} (hf : f < P) (hi : i < O (f + 1) - O f) : keys (O f + i) % 256 < sp_nMode (fam% 0) :=
    lt_of_eq_of_lt (.trans (by simp [digit_eq]) (key (O f + i) 0 (by simp)).1) ((I.near _ ((ok f hf).2 i hi).1.1).1 _ axis_lt)
  have slots {f i e} (hf : f < P) (hi : i < O (f + 1) - O f) (he : e < nEdge (6 * node + 0)) := slot_spec slot_ (f := f) (o := O f) (fun i hi => by simp only [(ok f hf).2 i hi, and_self]) he hi rfl
    ⟨(index_lt (Nat.mod_lt _ (by simp)) (l.arc e he).2.2.2).trans_le (Nat.mul_le_mul_left 256 l.nOp.1), small⟩
  clear slot_ itemOk_ fiberOk_ S_
  refine ⟨fun f hf => ⟨(hR hf).1.trans_lt (hf.trans_le le), by simp [Clear, hR hf], fun t ht => .of (fun q => by rw [X_]; clear * -; omega) ?_ (Mass_ _) rfl⟩, ?_⟩
  --> f : ℕ;  hf : f < P;  t : ℕ;  ht : t < D
  --> ⊢ ∀ j < S (f * D + t) / 4294967296 % 4096, X (S (f * D + t) % 4294967296 + j) / 2251799813685248 % 8192 / 2 < po_rows fam% 0
  · refine (each hf fun s => (X s)¦tag / 2 < _).2 (fun i hi e he => lt_of_le_of_lt ?_ (C.tag_lt (by simp) (mode hf hi) he 0)) t ht
    --> i : ℕ;  hi : i < O (f + 1) - O f;  e : ℕ;  he : e < po_nEdge (6 * node + 0)
    --> ⊢ X (O f * po_nEdge (6 * node + 0) + (e * (O (f + 1) - O f) + i)) / 2251799813685248 % 8192 / 2 ≤ (2 * rowIn node 0 (keys (O f + i) % 256) e + 0 % 2) / 2
    rw [X_, (slots hf hi he).2.1, rowIn]
    clear * -
    omega
  --> ⊢ ∑ f ∈ range P, ∑ t ∈ range D, 2 ^ (R f % 32) * (basis x node (R f / 536870912) * Psi x node layer suffix (0 + 1) L1 id (R f / 32 % 16777216) t * ∑ j ∈ range (S (f * D + t) / 4294967296 % 4096), ↑(big (S (f * D + t) % 4294967296 + j)) * ψ (view% 0) (x (po_axis node 0 0)) (X (S (f * D + t) % 4294967296 + j) / 2251799813685248 % 8192) - (↑(owed (f * D + t)) - 4611686018427387904)) ≤ E
  have all (q) (hq : q < N) : ((item q)¦entry < N' ∧ least ≤ bound (item q)¦entry) ∧ (q = 0 ∨ (keys (q - 1))¦modes < (keys q)¦modes) := by
    obtain ⟨f, -, hf, le, lt⟩ := crossing O P.zero_le (O0.trans_le q.zero_le) (OP ▸ hq)
    --> f : ℕ;  hf : f < P;  le : O f ≤ q;  lt : q < O (f + 1)
    obtain ⟨i, rfl⟩ := Nat.exists_eq_add_of_le le
    --> i : ℕ;  hq : O f + i < N;  le : O f ≤ O f + i;  lt : O f + i < O (f + 1)
    --> ⊢ (item (O f + i) % 8388608 < N' ∧ least ≤ bound (item (O f + i) % 8388608)) ∧ (O f + i = 0 ∨ keys (O f + i - 1) % 1099511627776 < keys (O f + i) % 1099511627776)
    exact ((ok f hf).2 i (Nat.lt_sub_iff_add_lt'.2 lt)).imp_right (·.2.2.2.2)
  obtain ⟨a, b⟩ := select (all · · |>.1) fun q hq r hr e => inj_of_lt (R := fun q => (keys q)¦modes) (all · · |>.2) hq hr <| by
    --> q : ℕ;  hq : q ∈ ↑(range N);  r : ℕ;  hr : r ∈ ↑(range N)
    --> e : (fun q => unpack (K (item q % 8388608))) q = (fun q => unpack (K (item q % 8388608))) r
    --> ⊢ (fun q => keys q % 1099511627776) q = (fun q => keys q % 1099511627776) r
    have (a) (ha : a < 5) := (key q a ha).1.trans ((congrFun e ⟨_, axis_lt ha⟩).trans (key r a ha).1.symm)
    --> this : ∀ a < 5, po_digit (keys q % 1099511627776) a = po_digit (keys r % 1099511627776) a
    simp only [Nat.forall_lt_succ_right] at this
    simp [digit_eq] at this ⊢
    --> this : (((keys q % 256 = keys r % 256 ∧ keys q % 1099511627776 / 256 % 256 = keys r % 1099511627776 / 256 % 256) ∧ keys q % 1099511627776 / 65536 % 256 = keys r % 1099511627776 / 65536 % 256) ∧ keys q % 1099511627776 / 16777216 % 256 = keys r % 1099511627776 / 16777216 % 256) ∧ keys q % 1099511627776 / 4294967296 % 256 = keys r % 1099511627776 / 4294967296 % 256
    --> ⊢ keys q % 1099511627776 = keys r % 1099511627776
    clear * - this
    omega
  --> a : ∑ q ∈ range N, part x node (unpack (K (item q % 8388608))) ≤ ↑skipped / 2 ^ 64
  --> b : ∑ q ∈ range N, po_R2 (expo (item q % 8388608) + 55) ≤ weight
  let w (q) := (2 ^ 200 * part x node (unpack (K (item q)¦entry)) + R2 (expo (item q)¦entry + 55) * (sp_nT (patchOf node) * (∏ a ∈ range 5, R64 (top (view node a))) / R2 195)) / 2 ^ scale node 0
  trans ∑ q ∈ range N, w q
  swap
  --> ⊢ ∑ q ∈ range N, w q ≤ E
  · grw [E_, ← sum_div, sum_add_distrib, ← mul_sum, ← sum_mul, a, mul_le_mul_of_nonneg_right b (by unfold R64 R2; /-> ⊢ 0 ≤ (↑(sp_nT (po_patchOf node)) * ∏ a ∈ range 5, Real.exp (Real.log 2 * (↑(po_top (po_view node a)) / 64 - 64))) / 2 ^ 195 -/ positivity)]
    --> ⊢ (2 ^ 200 * (↑skipped / 2 ^ 64) + weight * ((↑(sp_nT (po_patchOf node)) * ∏ a ∈ range 5, po_R64 (po_top (po_view node a))) / po_R2 195)) / 2 ^ po_scale node 0 ≤ ((weight * ↑(sp_nT (po_patchOf node)) * ∏ i_912 ∈ range 5, po_R64 (po_top (po_view node i_912))) / po_R2 195 + ↑skipped * po_R2 136) / po_R2 (po_scale node 0)
    exact le_of_eq (by unfold R2; /-> ⊢ (2 ^ 200 * (↑skipped / 2 ^ 64) + weight * (… / 2 ^ 195)) / 2 ^ po_scale node 0 = (… / 2 ^ 195 + ↑skipped * 2 ^ 136) / 2 ^ po_scale node 0 -/ ring)
  --> ⊢ … ≤ ∑ q ∈ range N, w q
  rw [← OP, sum_blocks up, O0, sum_range_zero, zero_add (∑ _ ∈ _, _)]
  --> ⊢ … ≤ ∑ x ∈ range P, ∑ i ∈ range (O (x + 1) - O x), w (O x + i)
  refine sum_le fun f hf => le_trans (sum_le fun t ht => ?_) ((sum hf fun t s => 2 ^ (R f)¦excess * (Ψ 1 L1 id f t * (big s * (ψ% 0) (X s)¦tag) -
    (HALF (min 4095 (level + 64 * (R f)¦excess - (slot s)¦height)) / 2 ^ 52 + 7))).trans_le (sum_le fun i hi => ?_))
  --> f : ℕ;  hf : f < P;  t : ℕ;  ht : t < D
  --> ⊢ … ≤ ∑ j ∈ range (S (f * D + t) / 4294967296 % 4096), 2 ^ (R f % 32) * (Psi x node layer suffix 1 L1 id f t * (↑(big (S (f * D + t) % 4294967296 + j)) * ψ (view% 0) (x (po_axis node 0 0)) (X (S (f * D + t) % 4294967296 + j) / 2251799813685248 % 8192)) - (↑(po_HALF (min 4095 (level + 64 * (R f % 32) - slot (S (f * D + t) % 4294967296 + j) % 131072))) / 2 ^ 52 + 7))
  · rw [← mul_sum, sum_sub_distrib, ← mul_sum, sum_add_distrib, ← sum_div, ← Nat.cast_sum, owed_, if_pos (run hf ht), (div_mod f ht).1]
    refine mul_le_mul_of_nonneg_left (sub_le_sub (by simp [hR hf, basis]) ?_) (by simp)
    --> ⊢ ↑(∑ x ∈ …, po_HALF (min 4095 (level + 64 * (R f % 32) - slot (S (f * D + t) % 4294967296 + x) % 131072))) / 2 ^ 52 + ∑ x ∈ …, 7 ≤ ↑(4611686018427387904 + (∑ j_957 ∈ range (S (f * D + t) / 4294967296 % 4096), po_HALF (min 4095 (level + 64 * (R f % 32) - slot (S (f * D + t) % 4294967296 + j_957) % 131072))) / 4503599627370496 + 7 * (S (f * D + t) / 4294967296 % 4096) + 1) - 4611686018427387904
    generalize ∑ _ ∈ _, HALF _ = s
    --> s : ℕ
    --> ⊢ ↑s / 2 ^ 52 + … ≤ ↑(4611686018427387904 + s / 4503599627370496 + … + 1) - 4611686018427387904
    simp
    --> ⊢ ↑s / 2 ^ 52 + ↑(S (f * D + t) / 4294967296 % 4096) * 7 ≤ 4611686018427387904 + ↑(s / 4503599627370496) + 7 * ↑(S (f * D + t) / 4294967296 % 4096) + 1 - 4611686018427387904
    linear_combination (div_bounds s 4503599627370496).2
  --> f : ℕ;  hf : f < P;  i : ℕ;  hi : i < O (f + 1) - O f  ⊢ (long)
  have h := (ok f hf).2 i hi
  --> h : (item (O f + i) % 8388608 < N' ∧ least ≤ bound (item (O f + i) % 8388608)) ∧ item (O f + i) / 1099511627776 % 16777216 = f ∧ item (O f + i) / 8388608 % 256 = i ∧ item (O f + i) / 2147483648 % 512 = O (f + 1) - O f ∧ keys (O f + i) % 1099511627776 / 256 = suffix (layer 1 + f) % 1099511627776 ∧ (O f + i = 0 ∨ keys (O f + i - 1) % 1099511627776 < keys (O f + i) % 1099511627776)
  --> ⊢ (long)
  refine item_spec values_ level_ big_ X_ rfl C I h.1.1 h.2.1 (key _ · · |>.1) (mode hf hi) h.2.2.2.2.1 (fun t ht => ⟨(old.abs (hf.trans_le le) ht).2, (old f (hf.trans_le le) t ht).1⟩) (fun e he => ⟨?_, ?_⟩) lt
  --> e : ℕ;  he : e < po_nEdge (6 * node + 0)
  --> ⊢ po_HALF (min 4095 (level + 64 * (R f % 32) - slot (O f * po_nEdge (6 * node + 0) + (e * (O (f + 1) - O f) + i)) % 131072)) + 2 < 4611686018427387904
  · exact (each hf fun s => HALF (min 4095 (_ - (slot s)¦height)) + 2 < UNIT).1 (fun t ht j hj => by grw [← (run hf ht).1, ← le_sum hj, (div_mod f ht).1]) i hi e he
  --> e : ℕ;  he : e < po_nEdge (6 * node + 0)  ⊢ (long)
  · simpa only [(key _ 0 (by simp)).2, Nat.mod_eq_of_lt ((I.near _ h.1.1).2.1.trans (by simp : 256 < 16777216)), logOf, rowIn] using slots hf hi he

end
end Po
end

section -- Pos3.Trie



/-! The macro `trie`. We suppose that the claim is at most 0 at `x`, and follow that through the program. -/

namespace Po
open Finset Numerics
noncomputable section

section
variable {n P node d y z a i j : ℕ} {O trie : ℕ → ℕ}

#pace "Po.copy_spec Po.input_spec Po.part_eq Po.Coefs.abs Po.half_sub Po.bound_spec Po.select_spec Po.product_le Po.slot_spec Po.runs_sum Po.item_spec Po.begin_spec"
theorem Tiled.sum (h : Tiled n P O) (w : ℕ → ℝ) (m : ℕ := 4) : ∑ q ∈ range (m * n), w q = ∑ g ∈ range P, ∑ i ∈ range (m * (O (g + 1) - O g)), w (m * O g + i) := by
  simpa [h.ends, Nat.mul_sub] using sum_blocks (S := (m * O ·)) (fun g hg => Nat.mul_le_mul_left m (h.step g hg).1) w

#pace "Po.input_spec Po.part_eq Po.Coefs.abs Po.half_sub Po.bound_spec Po.select_spec Po.product_le Po.slot_spec Po.runs_sum Po.item_spec Po.begin_spec Po.Tiled.sum"
theorem Tiled.le (h : Tiled n P O) (hi : i < P) : O (i + 1) ≤ n := h.ends.2.2.2 ▸ le_of_steps (fun g hg => (h.step g hg).1) hi le_rfl

#pace "Po.part_eq Po.Coefs.abs Po.half_sub Po.bound_spec Po.select_spec Po.product_le Po.slot_spec Po.runs_sum Po.item_spec Po.begin_spec Po.Tiled.sum Po.Tiled.le"
theorem key_inj (ha : a < 5) (hy : y / 128 ^ a % 128 = 0) (hz : z / 128 ^ a % 128 = 0) (e : y + i * 128 ^ a = z + j * 128 ^ a) (h : i < 128 ∧ j < 128) : i = j ∧ y = z := by
  obtain rfl : i = j := by simpa [digit_add, *] using digit_add ha ha h.1 hy |>.symm
  --> ⊢ i = i ∧ y = z
  omega

namespace Trie
variable (T : Trie node trie)
include T

#pace "Po.Coefs.abs Po.half_sub Po.bound_spec Po.select_spec Po.product_le Po.slot_spec Po.runs_sum Po.item_spec Po.begin_spec Po.Tiled.sum Po.Tiled.le Po.key_inj"
theorem last : lev trie 4 < lev trie 5 := T.up (by simp)

#pace "Po.half_sub Po.bound_spec Po.select_spec Po.product_le Po.slot_spec Po.runs_sum Po.item_spec Po.begin_spec Po.Tiled.sum Po.Tiled.le Po.key_inj Po.Trie.last"
theorem le (hd : d < 5) (h : lev trie d + i ≤ lev trie (d + 1)) : lev trie (d + 1) ≤ kidAt trie (lev trie d + i) :=
  T.next d ▸ le_of_steps (S := fun i => kidAt trie (lev trie d + i)) (fun _ _ => (T.kids hd ⟨by omega, by omega⟩).1.le) i.zero_le le_rfl

#pace "Po.bound_spec Po.select_spec Po.product_le Po.slot_spec Po.runs_sum Po.item_spec Po.begin_spec Po.Tiled.sum Po.Tiled.le Po.key_inj Po.Trie.last Po.Trie.le"
theorem tiled : Tiled (lev trie 6 - lev trie 5) (lev trie 5 - lev trie 4) (chunkAt trie) := by
  have (g : ℕ) (h : g < lev trie 5 - lev trie 4) := (T.kids (y := lev trie 4 + g) (lt_add_one 4) ⟨by omega, Nat.add_lt_of_lt_sub' h⟩).imp_right And.left
  --> this : ∀ g < lev trie 5 - lev trie 4, kidAt trie (lev trie 4 + g) < kidAt trie (lev trie 4 + g + 1) ∧ (if 4 = 4 then 4 else 1) * (kidAt trie (lev trie 4 + g + 1) - kidAt trie (lev trie 4 + g)) ≤ po_NP
  have pos := Nat.sub_pos_of_lt T.last
  --> pos : 0 < lev trie 5 - lev trie 4
  refine ⟨by simpa [chunkAt, T.next, T.last, T.last.le] using (this 0 pos).1, fun g hg => ?_⟩
  --> g : ℕ;  hg : g < lev trie 5 - lev trie 4
  --> ⊢ chunkAt trie g ≤ chunkAt trie (g + 1) ∧ 4 * (chunkAt trie (g + 1) - chunkAt trie g) ≤ po_NP
  specialize this g hg
  --> this : kidAt trie (lev trie 4 + g) < kidAt trie (lev trie 4 + g + 1) ∧ (if 4 = 4 then 4 else 1) * (kidAt trie (lev trie 4 + g + 1) - kidAt trie (lev trie 4 + g)) ≤ po_NP
  simp only [chunkAt, ← add_assoc, if_true] at this ⊢
  --> this : … ∧ 4 * … ≤ po_NP
  --> ⊢ kidAt trie (lev trie 4 + g) - lev trie 5 ≤ kidAt trie (lev trie 4 + g + 1) - lev trie 5 ∧ 4 * (kidAt trie (lev trie 4 + g + 1) - lev trie 5 - (kidAt trie (lev trie 4 + g) - lev trie 5)) ≤ po_NP
  omega

#pace "Po.select_spec Po.product_le Po.slot_spec Po.runs_sum Po.item_spec Po.begin_spec Po.Tiled.sum Po.Tiled.le Po.key_inj Po.Trie.last Po.Trie.le Po.Trie.tiled"
theorem clear [Base] (hd : d < 5) (hy : Tier trie d y) : (∀ l, l + d < 5 → code trie y / 128 ^ axis node 1 l % 128 = 0) ∧ ∀ z, Tier trie d z → code trie y = code trie z → y = z := by
  induction d generalizing y with
  --> hd : 0 < 5;  hy : Tier trie 0 y
  --> ⊢ (∀ (l : ℕ), l + 0 < 5 → …) ∧ ∀ (z : ℕ), Tier trie 0 z → code trie y = code trie z → y = z
  | zero => simp_all [Tier, lev, T.root]
  | succ d ih =>
    --> ih : ∀ {y : ℕ}, d < 5 → Tier trie d y → (∀ (l : ℕ), l + d < 5 → code trie y / 128 ^ po_axis node 1 l % 128 = 0) ∧ ∀ (z : ℕ), Tier trie d z → code trie y = code trie z → y = z
    --> hd : d + 1 < 5;  hy : Tier trie (d + 1) y
    --> ⊢ (∀ (l : ℕ), l + (d + 1) < 5 → …) ∧ ∀ (z : ℕ), Tier trie (d + 1) z → code trie y = code trie z → y = z
    have up {z} (hz : Tier trie (d + 1) z) : ∃ y, Tier trie d y ∧ ∃ i < 128, z = kidAt trie y + i ∧ code trie z = code trie y + i * 128 ^ axis node 1 (4 - d) := by
      obtain ⟨y, a, b, c, e⟩ := crossing (kidAt trie) (T.up (by omega)).le ((T.next _).trans_le hz.1) (hz.2.trans_eq (T.next _).symm)
      --> hy : Tier trie (d + 1) y✝;  a : lev trie d ≤ y;  b : y < lev trie (d + 1);  c : kidAt trie y ≤ z
      --> e : z < kidAt trie (y + 1)
      obtain ⟨i, rfl⟩ := Nat.exists_eq_add_of_le c
      --> i : ℕ;  hz : Tier trie (d + 1) (kidAt trie y + i);  c : kidAt trie y ≤ kidAt trie y + i
      --> e : kidAt trie y + i < kidAt trie (y + 1)
      --> ⊢ ∃ y_1, Tier trie d y_1 ∧ ∃ i_1 < 128, kidAt trie y + i = kidAt trie y_1 + i_1 ∧ code trie (kidAt trie y + i) = code trie y_1 + i_1 * 128 ^ po_axis node 1 (4 - d)
      have h := T.kids (by omega) ⟨a, b⟩
      --> h : kidAt trie y < kidAt trie (y + 1) ∧ (if d = 4 then 4 else 1) * (kidAt trie (y + 1) - kidAt trie y) ≤ po_NP ∧ ∀ i < kidAt trie (y + 1) - kidAt trie y, code trie (kidAt trie y + i) = code trie y + (i * if d = 4 then 4 else 1) * 128 ^ po_axis node 1 (4 - d) ∧ parent trie (kidAt trie y + i) = y
      simp only [show d ≠ 4 by omega, if_false, mul_one] at h
      --> h : kidAt trie y < kidAt trie (y + 1) ∧ 1 * (kidAt trie (y + 1) - kidAt trie y) ≤ po_NP ∧ ∀ i < kidAt trie (y + 1) - kidAt trie y, code trie (kidAt trie y + i) = code trie y + i * 128 ^ po_axis node 1 (4 - d) ∧ parent trie (kidAt trie y + i) = y
      exact ⟨y, ⟨a, b⟩, i, by have := NP_lt; omega, rfl, (h.2.2 i (by omega)).1⟩
    obtain ⟨y, ty, i, hi, rfl, e⟩ := up hy
    --> ty : Tier trie d y;  i : ℕ;  hi : i < 128;  hy : Tier trie (d + 1) (kidAt trie y + i)
    --> e : code trie (kidAt trie y + i) = code trie y + i * 128 ^ po_axis node 1 (4 - d)
    --> ⊢ (∀ (l : ℕ), l + (d + 1) < 5 → code trie (kidAt trie y + i) / 128 ^ po_axis node 1 l % 128 = 0) ∧ ∀ (z : ℕ), Tier trie (d + 1) z → code trie (kidAt trie y + i) = code trie z → kidAt trie y + i = z
    replace ih {y} := @ih y (by omega)
    --> ih : ∀ {y : ℕ}, …
    refine ⟨fun l hl => ?_, fun z hz eq => ?_⟩
    --> l : ℕ;  hl : l + (d + 1) < 5  ⊢ code trie (kidAt trie y + i) / 128 ^ po_axis node 1 l % 128 = 0
    · rw [e, digit_add axis_lt axis_lt hi ((ih ty).1 _ (by omega)), if_neg (mt (axis_inj (by omega) (by omega)) (by omega)), (ih ty).1 _ (by omega)]
    --> z : ℕ;  hz : Tier trie (d + 1) z;  eq : code trie (kidAt trie y + i) = code trie z
    obtain ⟨z, tz, j, hj, rfl, e'⟩ := up hz
    --> tz : Tier trie d z;  j : ℕ;  hj : j < 128;  hz : Tier trie (d + 1) (kidAt trie z + j)
    --> eq : code trie (kidAt trie y + i) = code trie (kidAt trie z + j)
    --> e' : code trie (kidAt trie z + j) = code trie z + j * 128 ^ po_axis node 1 (4 - d)
    --> ⊢ kidAt trie y + i = kidAt trie z + j
    obtain ⟨rfl, h⟩ := key_inj (axis_lt (a := 4 - d)) ((ih ty).1 _ (by omega)) ((ih tz).1 _ (by omega)) (e.symm.trans (eq.trans e')) ⟨hi, hj⟩
    --> h : code trie y = code trie z;  hj : i < 128;  hz : Tier trie (d + 1) (kidAt trie z + i)
    --> eq : code trie (kidAt trie y + i) = code trie (kidAt trie z + i)
    --> e' : code trie (kidAt trie z + i) = code trie z + i * 128 ^ po_axis node 1 (4 - d)
    --> ⊢ kidAt trie y + i = kidAt trie z + i
    rw [(ih ty).2 z tz h]

#pace "Po.product_le Po.slot_spec Po.runs_sum Po.item_spec Po.begin_spec Po.Tiled.sum Po.Tiled.le Po.key_inj Po.Trie.last Po.Trie.le Po.Trie.tiled Po.Trie.clear"
theorem group [Base] (h : y < lev trie 5 - lev trie 4) : Tier trie 4 (lev trie 4 + y) ∧ code trie (lev trie 4 + y) / 128 ^ axis node 1 0 % 128 = 0 ∧
    kidAt trie (lev trie 4 + y) = lev trie 5 + chunkAt trie y ∧ kidAt trie (lev trie 4 + y + 1) = lev trie 5 + chunkAt trie (y + 1) ∧ ∀ i < chunkAt trie (y + 1) - chunkAt trie y,
    i < 30 ∧ code trie (lev trie 5 + (chunkAt trie y + i)) = code trie (lev trie 4 + y) + i * 4 * 128 ^ axis node 1 0 ∧ parent trie (lev trie 5 + (chunkAt trie y + i)) = lev trie 4 + y := by
  have t : Tier trie 4 (lev trie 4 + y) := ⟨by omega, Nat.add_lt_of_lt_sub' h⟩
  obtain ⟨lt, le : 4 * _ ≤ _, h⟩ := T.kids (by simp) t
  --> lt : kidAt trie (lev trie 4 + y) < kidAt trie (lev trie 4 + y + 1)
  --> le : 4 * (kidAt trie (lev trie 4 + y + 1) - kidAt trie (lev trie 4 + y)) ≤ po_NP
  --> h : ∀ i < kidAt trie (lev trie 4 + y + 1) - kidAt trie (lev trie 4 + y), code trie (kidAt trie (lev trie 4 + y) + i) = code trie (lev trie 4 + y) + (i * if 4 = 4 then 4 else 1) * 128 ^ po_axis node 1 (4 - 4) ∧ parent trie (kidAt trie (lev trie 4 + y) + i) = lev trie 4 + y
  have : lev trie 5 ≤ _ ∧ _ := ⟨T.le (by simp) t.2.le, NP_lt⟩
  --> this : lev trie 5 ≤ kidAt trie (lev trie 4 + y) ∧ po_NP < 124
  simp only [chunkAt, ← add_assoc, Nat.add_sub_cancel' this.1]
  --> ⊢ Tier trie 4 (lev trie 4 + y) ∧ … ∧ True ∧ kidAt trie (lev trie 4 + y + 1) = lev trie 5 + (kidAt trie (lev trie 4 + y + 1) - lev trie 5) ∧ ∀ i < kidAt trie (lev trie 4 + y + 1) - lev trie 5 - (kidAt trie (lev trie 4 + y) - lev trie 5), i < 30 ∧ code trie (kidAt trie (lev trie 4 + y) + i) = … ∧ parent trie (kidAt trie (lev trie 4 + y) + i) = lev trie 4 + y
  exact ⟨t, (T.clear (by simp) t).1 0 (by simp), trivial, by omega, fun i _ => ⟨by omega, h i (by omega)⟩⟩

end Trie
end

#pace "Po.slot_spec Po.runs_sum Po.item_spec Po.begin_spec Po.Tiled.sum Po.Tiled.le Po.key_inj Po.Trie.last Po.Trie.le Po.Trie.tiled Po.Trie.clear Po.Trie.group"
theorem levels_spec : given% b3_ b2_ b1_ b0_ bX_ n_, id (b3 = lev trie 1 ∧ b2 = lev trie 2 ∧ b1 = lev trie 3 ∧ b0 = lev trie 4 ∧ bX = lev trie 5 ∧ n = lev trie 6 - lev trie 5) := by
  names
  --> b3 : ℕ;  b3_ : b3 = 1;  trie : ℕ → ℕ;  b2 : ℕ;  b2_ : b2 = trie (2 * b3 + 1) % 4294967296;  b1 : ℕ
  --> b1_ : b1 = trie (2 * b2 + 1) % 4294967296;  b0 : ℕ;  b0_ : b0 = trie (2 * b1 + 1) % 4294967296
  --> bX : ℕ;  bX_ : bX = trie (2 * b0 + 1) % 4294967296;  n : ℕ
  --> n_ : n = trie (2 * bX + 1) % 4294967296 - bX
  simp [lev, kidAt, *]

#pace "Po.runs_sum Po.item_spec Po.begin_spec Po.Tiled.sum Po.Tiled.le Po.key_inj Po.Trie.last Po.Trie.le Po.Trie.tiled Po.Trie.clear Po.Trie.group Po.levels_spec"
theorem trie_spec [Base] : given% G s0_ s1_ s2_ s3_ s4_ b3_ b2_ b1_ b0_ bX_ n_ X_ kidsOk_ ok_, ∀ {x} {O keyOf f k : ℕ → ℕ} (old : ok' = 1 → Bad x node G P place O keyOf Y word)
    (entry_ : ∀ y, entry y = if f y < P ∧ keyOf (f y) + k y * place = y ∧ O (f y) + k y < O (f y + 1) then word (f y) (Y (O (f y) + k y)) else Z) (h : ok = 1), Laid x node trie G X := by
  names
  --> node P : ℕ;  Y : ℕ → ℕ;  place G ok' : ℕ;  word : ℕ → ℕ → ℕ;  s0 : ℕ
  --> s0_ : s0 = 128 ^ po_axis node 1 0;  s1 : ℕ;  s1_ : s1 = 128 ^ po_axis node 1 1;  s2 : ℕ
  --> s2_ : s2 = 128 ^ po_axis node 1 2;  s3 : ℕ;  s3_ : s3 = 128 ^ po_axis node 1 3;  s4 : ℕ
  --> s4_ : s4 = 128 ^ po_axis node 1 4;  entry : ℕ → ℕ;  b3 : ℕ;  b3_ : b3 = 1;  trie : ℕ → ℕ;  b2 : ℕ
  --> b2_ : b2 = trie (2 * b3 + 1) % 4294967296;  b1 : ℕ;  b1_ : b1 = trie (2 * b2 + 1) % 4294967296
  --> b0 : ℕ;  b0_ : b0 = trie (2 * b1 + 1) % 4294967296;  bX : ℕ
  --> bX_ : bX = trie (2 * b0 + 1) % 4294967296;  n : ℕ;  n_ : n = trie (2 * bX + 1) % 4294967296 - bX
  --> X : ℕ → ℕ
  --> X_ : ∀ (q_2374 : ℕ), X q_2374 = entry (trie (2 * (bX + q_2374 / 4)) % 34359738368 + q_2374 % 4 * s0)
  --> kidsOk : ℕ → ℕ → ℕ → ℕ;  ok : ℕ;  x : ℕ → ℝ;  O keyOf f k : ℕ → ℕ
  --> old : ok' = 1 → Bad x node G P place O keyOf Y word
  --> entry_ : ∀ (y : ℕ), entry y = if f y < P ∧ keyOf (f y) + k y * place = y ∧ O (f y) + k y < O (f y + 1) then word (f y) (Y (O (f y) + k y)) else 288230378299195392
  --> h : ok = 1
  --> kidsOk_ : ∀ (x_2376 y_2377 m_2378 : ℕ), kidsOk x_2376 y_2377 m_2378 = if 0 < m_2378 ∧ (if b0 ≤ x_2376 then 4 * m_2378 else m_2378) ≤ po_NP ∧ ∀ i < m_2378, (trie (2 * (y_2377 + i)) % 34359738368 = trie (2 * x_2376) % 34359738368 + i * if b0 ≤ x_2376 then 4 * s0 else if b1 ≤ x_2376 then s1 else if b2 ≤ x_2376 then s2 else if b3 ≤ x_2376 then s3 else s4) ∧ trie (2 * (y_2377 + i)) / 34359738368 % 536870912 = x_2376 then 1 else 0
  --> ok_ : ok = if ok' = 1 ∧ trie 0 % 34359738368 = 0 ∧ trie 1 % 4294967296 = 1 ∧ b2 < b1 ∧ b1 < b0 ∧ b0 < bX ∧ n < 1048576 ∧ ∀ i < bX, kidsOk i (trie (2 * i + 1) % 4294967296) (trie (2 * (i + 1) + 1) % 4294967296 - trie (2 * i + 1) % 4294967296) = 1 then 1 else 0
  obtain ⟨rfl, rfl, rfl, rfl, rfl, rfl⟩ := levels_spec b3_ b2_ b1_ b0_ bX_ n_
  --> b3_ : lev trie 1 = 1;  b2_ : lev trie 2 = trie (2 * lev trie 1 + 1) % 4294967296
  --> b1_ : lev trie 3 = trie (2 * lev trie 2 + 1) % 4294967296
  --> b0_ : lev trie 4 = trie (2 * lev trie 3 + 1) % 4294967296
  --> kidsOk_ : ∀ (x_2376 y_2377 m_2378 : ℕ), kidsOk x_2376 y_2377 m_2378 = if 0 < m_2378 ∧ (if lev trie 4 ≤ x_2376 then 4 * m_2378 else m_2378) ≤ po_NP ∧ ∀ i < m_2378, (… = trie (2 * x_2376) % 34359738368 + i * if lev trie 4 ≤ x_2376 then 4 * s0 else if lev trie 3 ≤ x_2376 then s1 else if lev trie 2 ≤ x_2376 then s2 else if lev trie 1 ≤ x_2376 then s3 else s4) ∧ … then 1 else 0
  --> X_ : ∀ (q_2374 : ℕ), X q_2374 = entry (trie (2 * (lev trie 5 + q_2374 / 4)) % 34359738368 + q_2374 % 4 * s0)
  --> bX_ : lev trie 5 = trie (2 * lev trie 4 + 1) % 4294967296
  --> n_ : lev trie 6 - lev trie 5 = trie (2 * lev trie 5 + 1) % 4294967296 - lev trie 5
  --> ok_ : ok = if ok' = 1 ∧ trie 0 % 34359738368 = 0 ∧ trie 1 % 4294967296 = 1 ∧ lev trie 2 < lev trie 3 ∧ lev trie 3 < lev trie 4 ∧ lev trie 4 < lev trie 5 ∧ lev trie 6 - lev trie 5 < 1048576 ∧ ∀ i < lev trie 5, … then 1 else 0
  simp only [ok_, kidsOk_, bit_iff, ← kidAt.eq_1 trie, ← code.eq_1 trie, ← parent.eq_1 trie, s0_, s1_, s2_, s3_, s4_] at h X_
  --> X_ : ∀ (q_2374 : ℕ), X q_2374 = entry (code trie (lev trie 5 + q_2374 / 4) + q_2374 % 4 * 128 ^ po_axis node 1 0)
  obtain ⟨h, root, one : kidAt trie 0 = 1, l2, l3, l4, small, kids⟩ := h
  --> h : ok' = 1;  root : trie 0 % 34359738368 = 0;  one : kidAt trie 0 = 1;  l2 : lev trie 2 < lev trie 3
  --> l3 : lev trie 3 < lev trie 4;  l4 : lev trie 4 < lev trie 5
  --> small : lev trie 6 - lev trie 5 < 1048576
  specialize old h
  --> old : Bad x node G P place O keyOf Y word
  clear kidsOk_ ok_ b1_ b0_ bX_ n_ s0_ s1_ s2_ s3_ s4_
  have l1 : kidAt trie 0 < lev trie 2 := Nat.lt_of_sub_pos (kids 0 l4.pos).1
  have T : Trie node trie := ⟨root, fun d => by cases d <;> simp [lev, one], fun {d} _ => by interval_cases d; exacts [one_pos, one.ge.trans_lt l1, l2, l3, l4], small, fun {d y} hd ⟨lo, hi⟩ => by
    --> d y : ℕ;  hd : d < 5;  x✝ : Tier trie d y;  lo : lev trie d ≤ y;  hi : y < lev trie (d + 1)
    --> ⊢ kidAt trie y < kidAt trie (y + 1) ∧ (if d = 4 then 4 else 1) * (kidAt trie (y + 1) - kidAt trie y) ≤ po_NP ∧ ∀ i < kidAt trie (y + 1) - kidAt trie y, code trie (kidAt trie y + i) = code trie y + (i * if d = 4 then 4 else 1) * 128 ^ po_axis node 1 (4 - d) ∧ parent trie (kidAt trie y + i) = y
    have : y < lev trie 5 ∧ (lev trie 4 ≤ y ↔ d = 4) ∧ (lev trie 3 ≤ y ↔ 3 ≤ d) ∧ (lev trie 2 ≤ y ↔ 2 ≤ d) ∧ (lev trie 1 ≤ y ↔ 1 ≤ d) := by
      interval_cases d <;> simp only [Nat.reduceAdd] at hi <;> omega
    specialize kids y this.1
    simp only [this] at kids
    interval_cases d <;> simpa [mul_assoc] using kids⟩
  refine ⟨T, lt_of_le_of_lt ?_ old⟩
  --> ⊢ total lift (β x node trie 4) (U x node 0) (lev trie 5 - lev trie 4) (chunkAt trie) X ≤ ∑ f ∈ range P, ∑ k ∈ range (O (f + 1) - O f), lift (basis x node (keyOf f + k * place)) (val (word f (Y (O f + k))))
  have (a) (h : a ∈ (range (lev trie 5 - lev trie 4)).sigma fun g => range (4 * (chunkAt trie (g + 1) - chunkAt trie g))) :=
    And.intro (T.group (mem_blocks.1 h).1) ((T.group (mem_blocks.1 h).1).2.2.2.2 _ (Nat.div_lt_of_lt_mul (mem_blocks.1 h).2))
  rw [total, sum_sigma', sum_sigma']
  --> ⊢ ∑ x_1 ∈ (range (lev trie 5 - lev trie 4)).sigma fun g => range (4 * (chunkAt trie (g + 1) - chunkAt trie g)), lift (β x node trie 4 x_1.fst * Tch (U x node 0) x_1.snd) (val (X (4 * chunkAt trie x_1.fst + x_1.snd))) ≤ ∑ x_1 ∈ (range P).sigma fun f => range (O (f + 1) - O f), lift (basis x node (keyOf x_1.fst + x_1.snd * place)) (val (word x_1.fst (Y (O x_1.fst + x_1.snd))))
  refine sum_le_of_inj (fun a => code trie (lev trie 4 + a.1) + a.2 * 128 ^ axis node 1 0) (fun a => keyOf a.1 + a.2 * place) (fun a ha b hb e => ?_) (fun _ _ => lift_nonneg abs_basis) fun a ha => ?_
  --> a : (_ : ℕ) × ℕ
  --> ha : a ∈ ↑((range (lev trie 5 - lev trie 4)).sigma fun g => range (4 * (chunkAt trie (g + 1) - chunkAt trie g)))
  --> b : (_ : ℕ) × ℕ
  --> hb : b ∈ ↑((range (lev trie 5 - lev trie 4)).sigma fun g => range (4 * (chunkAt trie (g + 1) - chunkAt trie g)))
  --> e : (fun a => code trie (lev trie 4 + a.fst) + a.snd * 128 ^ po_axis node 1 0) a = (fun a => code trie (lev trie 4 + a.fst) + a.snd * 128 ^ po_axis node 1 0) b
  --> ⊢ a = b
  all_goals obtain ⟨⟨t, z, -⟩, lt, c, -⟩ := this a ha
  --> t : Tier trie 4 (lev trie 4 + a.fst)
  --> z : code trie (lev trie 4 + a.fst) / 128 ^ po_axis node 1 0 % 128 = 0;  lt : a.snd / 4 < 30
  --> c : code trie (lev trie 5 + (chunkAt trie a.fst + a.snd / 4)) = code trie (lev trie 4 + a.fst) + a.snd / 4 * 4 * 128 ^ po_axis node 1 0
  · specialize this b hb
    obtain ⟨e, c⟩ := key_inj axis_lt z this.1.2.1 e (by omega)
    --> e : a.snd = b.snd;  c : code trie (lev trie 4 + a.fst) = code trie (lev trie 4 + b.fst)
    exact Sigma.ext (Nat.add_left_cancel ((T.clear (by simp) t).2 _ this.1.1 c)) (heq_of_eq e)
  --> ha : a ∈ (range (lev trie 5 - lev trie 4)).sigma fun g => range (4 * (chunkAt trie (g + 1) - chunkAt trie g))
  --> t : Tier trie 4 (lev trie 4 + a.fst)
  --> z : code trie (lev trie 4 + a.fst) / 128 ^ po_axis node 1 0 % 128 = 0;  lt : a.snd / 4 < 30
  --> c : code trie (lev trie 5 + (chunkAt trie a.fst + a.snd / 4)) = code trie (lev trie 4 + a.fst) + a.snd / 4 * 4 * 128 ^ po_axis node 1 0
  --> ⊢ (long)
  rw [β, U, ← basis_add axis_lt (by omega) z, X_, Nat.mul_add_div four_pos, c, Nat.mul_add_mod, add_assoc, ← add_mul, Nat.div_add_mod', entry_]
  split_ifs with h
  · exact .inr ⟨⟨_, _⟩, mem_blocks.2 ⟨h.1, Nat.lt_sub_iff_add_lt'.2 h.2.2⟩, h.2.1, by simp only [h.2.1, le_rfl]⟩
  · simp [lift, val]

#pace "Po.item_spec Po.begin_spec Po.Tiled.sum Po.Tiled.le Po.key_inj Po.Trie.last Po.Trie.le Po.Trie.tiled Po.Trie.clear Po.Trie.group Po.levels_spec Po.trie_spec"
theorem lift_word {w a : ℝ} {m y : ℕ} (hw : |w| ≤ 1) (hm : m ≤ |a|) (h : 0 ≤ a ∧ y = Z + m ∨ a ≤ 0 ∧ y = Z - m) : lift w (val y) ≤ lift w a := by
  have := And.intro (sub_le_cast Z m) (Nat.cast_le (α := ℝ).2 (Nat.sub_le Z m))
  --> this : ↑288230378299195392 - ↑m ≤ ↑(288230378299195392 - m) ∧ ↑(288230378299195392 - m) ≤ ↑288230378299195392
  refine lift_le hw (h.imp ?_ ?_) <;> rintro ⟨h, rfl⟩ <;> rw [le_abs] at hm <;> push_cast [val] at this ⊢ <;> cases hm <;> constructor <;> linarith

end
end Po
end

section -- Pos3.Form



/-! The macros `expand` and `gather`. -/

namespace Po
open Finset Numerics
noncomputable section

#pace "Po.begin_spec Po.Tiled.sum Po.Tiled.le Po.key_inj Po.Trie.last Po.Trie.le Po.Trie.tiled Po.Trie.clear Po.Trie.group Po.levels_spec Po.trie_spec Po.lift_word"
theorem parts_bounds (x w y : ℕ) {p : ℕ} (e : p = x / 1048576 * (w / 4294967296) + (x / 1048576 * (w % 4294967296) / 4096 + x % 1048576 * (w / 4294967296) + y) / 1048576) :
    4503599627370496 * p ≤ x * w + 4294967296 * y ∧ x * w + 4294967296 * y ≤ 4503599627370496 * p + 9007199254740992 := by
  have := Nat.mul_lt_mul'' (x.mod_lt (y := 1048576) (by simp)) (w.mod_lt (y := 4294967296) (by simp))
  --> this : x % 1048576 * (w % 4294967296) < 1048576 * 4294967296
  rw [limbs x w 1048576 4294967296 4294967296]
  --> ⊢ 4503599627370496 * p ≤ 1048576 * (4294967296 * (x / 1048576 * (w / 4294967296)) + x / 1048576 * (w % 4294967296)) + 4294967296 * (x % 1048576 * (w / 4294967296)) + x % 1048576 * (w % 4294967296) + 4294967296 * y ∧ 1048576 * (4294967296 * (x / 1048576 * (w / 4294967296)) + x / 1048576 * (w % 4294967296)) + 4294967296 * (x % 1048576 * (w / 4294967296)) + x % 1048576 * (w % 4294967296) + 4294967296 * y ≤ …
  omega

#pace "Po.Tiled.sum Po.Tiled.le Po.key_inj Po.Trie.last Po.Trie.le Po.Trie.tiled Po.Trie.clear Po.Trie.group Po.levels_spec Po.trie_spec Po.lift_word Po.parts_bounds"
theorem sum_pairs {X : ℕ → ℕ} {n q : ℕ} (h : n < 4096) (f : ℕ → ℕ) : ∑ i ∈ range (n / 2), (f (X (max (q + 2 * (i % 4294967296) + 1) 1)) + f (X (max (q + 2 * (i % 4294967296) + 1) 1 - 1))) +
    (if n % 2 = 0 then 0 else f (X (q + n - 1))) = ∑ j ∈ range n, f (X (q + j)) := by
  conv_rhs => rw [← n.div_add_mod' 2, sum_range_add, sum_grid]
  --> ⊢ … = ∑ f_1 ∈ range (n / 2), ∑ i ∈ range 2, f (X (q + (f_1 * 2 + i))) + ∑ x ∈ range (n % 2), f (X (q + (n / 2 * 2 + x)))
  refine congrArg₂ _ (sum_eq fun i hi => ?_) ?_
  --> i : ℕ;  hi : i < n / 2  ⊢ … + … = ∑ i_1 ∈ range 2, f (X (q + (i * 2 + i_1)))
  · rw [sum_range_succ_comm, sum_range_one]; /-> ⊢ … = f (X (q + (i * 2 + 1))) + f (X (q + (i * 2 + 0))) -/ congr 3 <;> omega
  --> ⊢ (if n % 2 = 0 then 0 else f (X (q + n - 1))) = ∑ x ∈ range (n % 2), f (X (q + (n / 2 * 2 + x)))
  obtain e | e := n.mod_two_eq_zero_or_one
  --> e : n % 2 = 0
  · simp [e]
  --> e : n % 2 = 1
  · simp [e, show q + n - 1 = q + n / 2 * 2 by omega]

#pace "Po.Tiled.le Po.key_inj Po.Trie.last Po.Trie.le Po.Trie.tiled Po.Trie.clear Po.Trie.group Po.levels_spec Po.trie_spec Po.lift_word Po.parts_bounds Po.sum_pairs"
theorem run_dot : given% owed dot_, ∀ {node a s m r} (h : Run node a big X s m) (hr : r ≤ WORDS), let v := ∑ j ∈ range s¦count, big (s¦first + j) * FW (r + 8 * (X (s¦first + j))¦tag)
    B * dot r s m ≤ v ∧ v ≤ B * (dot r s m + 5) := by
  names
  --> big X : ℕ → ℕ;  dot : ℕ → ℕ → ℕ → ℕ;  node a s m r : ℕ;  h : Run node a big X s m;  hr : r ≤ 201326592
  --> v : ℕ  ⊢ 9223372036854775808 * dot r s m ≤ v ∧ v ≤ 9223372036854775808 * (dot r s m + 5)
  obtain ⟨hm, hX, -⟩ := h
  --> hm : m = ∑ j ∈ range (s / 4294967296 % 4096), big (s % 4294967296 + j)
  --> hX : ∀ (q : ℕ), X q % 2251799813685248 = min 2251799813685247 (big q)
  have e (q) : (if (X q)¦mag < 2251799813685247 then (X q)¦mag else big q) = big q := by rw [hX]; /-> ⊢ (if min 2251799813685247 (big q) < 2251799813685247 then min 2251799813685247 (big q) else big q) = big q -/ split <;> omega
  have few : s¦count < 4096 := by omega
  simp only [dot_, v, min_eq_left hr, e, if_true, zero_ne_one, if_false]
  clear dot_ v e
  generalize s¦count = n, s¦first = q at *
  --> n q : ℕ;  hm : m = ∑ j ∈ range n, big (q + j);  few : n < 4096  ⊢ (long)
  rw [sum_pairs few fun x => x % 4294967296 * (FW (r + 8 * x¦tag) / 4294967296), sum_pairs few fun x => x¦mag / 1048576 * (FW (r + 8 * x¦tag) / 4294967296) +
    (x¦mag / 1048576 * (FW (r + 8 * x¦tag) % 4294967296) / 4096 + x¦mag % 1048576 * (FW (r + 8 * x¦tag) / 4294967296)) / 1048576]
  have le (j) (hj : j < n) := And.intro ((le_sum hj _).trans hm.ge) (hX (q + j))
  --> le : ∀ j < n, big (q + j) ≤ m ∧ X (q + j) % 2251799813685248 = min 2251799813685247 (big (q + j))
  --> ⊢ (long)
  have sum {p v e : ℕ → ℕ} (h : ∀ j < n, p j ≤ v j ∧ v j ≤ p j + e j) := And.intro (sum_le_sum fun j m => (h j (mem_range.1 m)).1) (sum_le_sum fun j m => (h j (mem_range.1 m)).2)
  --> sum : ∀ {p v e : ℕ → ℕ}, (∀ j < n, p j ≤ v j ∧ v j ≤ p j + e j) → ∑ i ∈ range n, p i ≤ ∑ i ∈ range n, v i ∧ ∑ i ∈ range n, v i ≤ ∑ i ∈ range n, (p i + e i)
  --> ⊢ (long)
  have fin {h p v : ℕ → ℕ} (c : ℕ) (e : ℕ → ℕ) {d y : ℕ} (hy : y = ∑ j ∈ range n, h j + (∑ j ∈ range n, p j) / d) (hc : c * d = B) (he : ∑ j ∈ range n, e j ≤ B * 4)
      (near : ∀ j < n, B * h j + c * p j ≤ v j ∧ v j ≤ B * h j + c * p j + e j) : B * y ≤ ∑ j ∈ range n, v j ∧ ∑ j ∈ range n, v j ≤ B * (y + 5) := by
    have := sum near
    --> this : ∑ i ∈ range n, (9223372036854775808 * h i + c * p i) ≤ ∑ i ∈ range n, v i ∧ ∑ i ∈ range n, v i ≤ ∑ i ∈ range n, (9223372036854775808 * h i + c * p i + e i)
    simp only [sum_add_distrib, ← mul_sum] at this
    --> this : 9223372036854775808 * ∑ i ∈ range n, h i + c * ∑ i ∈ range n, p i ≤ ∑ i ∈ range n, v i ∧ ∑ i ∈ range n, v i ≤ 9223372036854775808 * ∑ i ∈ range n, h i + c * ∑ i ∈ range n, p i + ∑ x ∈ range n, e x
    have a := Nat.mul_le_mul_left c (Nat.mul_div_le (∑ j ∈ range n, p j) d)
    --> a : c * (d * ((∑ j ∈ range n, p j) / d)) ≤ c * ∑ j ∈ range n, p j
    have b := Nat.mul_le_mul_left c (Nat.lt_mul_div_succ (∑ j ∈ range n, p j) (Nat.pos_of_mul_pos_left (by simp [hc] : 0 < c * d))).le
    --> b : c * ∑ j ∈ range n, p j ≤ c * (d * ((∑ j ∈ range n, p j) / d + 1))
    rw [← mul_assoc, hc] at a b
    --> a : 9223372036854775808 * ((∑ j ∈ range n, p j) / d) ≤ c * ∑ j ∈ range n, p j
    --> b : c * ∑ j ∈ range n, p j ≤ 9223372036854775808 * ((∑ j ∈ range n, p j) / d + 1)
    constructor <;> linarith only [this, a, b, he, hy]
  have zero {y} : y = ∑ _ ∈ range n, 0 + y := by simp
  --> zero : ∀ {y : ℕ}, y = ∑ x ∈ range n, 0 + y  ⊢ (long)
  split_ifs with c d
  --> c : m < 4294967296  ⊢ (long)
  · refine fin 4294967296 (fun j => 4294967296 * big (q + j)) zero rfl (by rw [← mul_sum]; omega) fun j hj => ?_
    --> j : ℕ;  hj : j < n  ⊢ (long)
    rw [show X (q + j) % 4294967296 = big (q + j) by specialize le j hj; /-> le : big (q + j) ≤ m ∧ X (q + j) % 2251799813685248 = min 2251799813685247 (big (q + j)) -/ omega]
    --> ⊢ 9223372036854775808 * 0 + 4294967296 * (big (q + j) * (po_FW (r + 8 * (X (q + j) / 2251799813685248 % 8192)) / 4294967296)) ≤ big (q + j) * po_FW (r + 8 * (X (q + j) / 2251799813685248 % 8192)) ∧ big (q + j) * po_FW (r + 8 * (X (q + j) / 2251799813685248 % 8192)) ≤ 9223372036854775808 * 0 + 4294967296 * (big (q + j) * (po_FW (r + 8 * (X (q + j) / 2251799813685248 % 8192)) / 4294967296)) + 4294967296 * big (q + j)
    generalize FW _ = w
    --> w : ℕ
    --> ⊢ 9223372036854775808 * 0 + 4294967296 * (big (q + j) * (w / 4294967296)) ≤ big (q + j) * w ∧ big (q + j) * w ≤ 9223372036854775808 * 0 + 4294967296 * (big (q + j) * (w / 4294967296)) + 4294967296 * big (q + j)
    constructor <;> nlinarith only [w.mul_div_le 4294967296, w.lt_mul_div_succ (b := 4294967296) (by simp), (big (q + j)).zero_le]
  --> c : ¬m < 4294967296;  d : m < 2251799813685247  ⊢ (long)
  · refine fin 4503599627370496 (fun _ => 9007199254740992) zero rfl (by simp; linarith only [few]) fun j hj => ?_
    --> j : ℕ;  hj : j < n  ⊢ (long)
    rw [show (X (q + j))¦mag = big (q + j) by specialize le j hj; omega]
    simpa only [mul_zero, zero_add, add_zero] using parts_bounds _ _ 0 rfl
  --> c : ¬m < 4294967296;  d : ¬m < 2251799813685247  ⊢ (long)
  refine fin 4503599627370496 (fun _ => 9007199254740992) rfl rfl (by simp; linarith only [few]) fun j hj => ?_
  --> j : ℕ;  hj : j < n  ⊢ (long)
  clear * -
  generalize FW _ = w, big _ = x
  --> w x : ℕ  ⊢ (long)
  have := parts_bounds (x % 549755813888) w (x / 549755813888 * (w % 16777216) * 128) rfl
  have := limbs x w 549755813888 16777216 1
  --> this : x * w = 549755813888 * (16777216 * (x / 549755813888 * (w / 16777216)) + x / 549755813888 * (w % 16777216)) + 1 * (x % 549755813888 * (w / 1)) + x % 549755813888 * (w % 1)
  --> ⊢ (long)
  simp only [Nat.div_one, Nat.mod_one] at this
  --> this : x * w = … + 1 * (x % 549755813888 * w) + x % 549755813888 * 0  ⊢ (long)
  omega

variable [H : Base]

#pace "Po.key_inj Po.Trie.last Po.Trie.le Po.Trie.tiled Po.Trie.clear Po.Trie.group Po.levels_spec Po.trie_spec Po.lift_word Po.parts_bounds Po.sum_pairs Po.run_dot"
theorem run_near {x node a big X s m} {dot : ℕ → ℕ} (l : Layer x node a) (h : Run node a big X s m)
    (hd : ∀ r ≤ WORDS, let v := ∑ j ∈ range s¦count, big (s¦first + j) * FW (r + 8 * (X (s¦first + j))¦tag); B * dot r ≤ v ∧ v ≤ B * (dot r + 5)) :
    let v := ∑ j ∈ range s¦count, big (s¦first + j) * (ψ% a) (X (s¦first + j))¦tag; let y k t := dot (cell (rowAt (view% a)) k t)
    Near v 0 m ∧ (∀ k < NP, y k 0 ≤ 2 * m) ∧ ∀ M ≤ NP, Near v (∑ k ∈ range M, Tch (coord x node (axis node 0 a)) k * (y k 0 - m)) (y M 1 + 5 * M + 5) := by
  intro v y
  --> v : ℝ;  y : ℕ → ℕ → ℕ
  --> ⊢ Near v 0 ↑m ∧ (∀ k < po_NP, y k 0 ≤ 2 * m) ∧ ∀ M ≤ po_NP, Near v (∑ k ∈ range M, Tch (coord x node (po_axis node 0 a)) k * (↑(y k 0) - ↑m)) (↑(y M 1) + 5 * ↑M + 5)
  obtain ⟨rfl, -, h⟩ := h
  --> h : ∀ j < s / 4294967296 % 4096, X (s % 4294967296 + j) / 2251799813685248 % 8192 / 2 < po_rows fam% a
  --> ⊢ Near v 0 ↑(∑ j ∈ range (s / 4294967296 % 4096), big (s % 4294967296 + j)) ∧ (∀ k < po_NP, y k 0 ≤ 2 * ∑ j ∈ range (s / 4294967296 % 4096), big (s % 4294967296 + j)) ∧ ∀ M ≤ po_NP, Near v (∑ k ∈ range M, … * (↑(y k 0) - ↑(∑ j ∈ range (s / 4294967296 % 4096), big (s % 4294967296 + j)))) (↑(y M 1) + 5 * ↑M + 5)
  replace hd {k} (hk : k ≤ NP) (t) (ht : t ≤ 1) := hd _ (cell_le l.lt hk ht)
  --> hd : ∀ {k : ℕ}, k ≤ po_NP → ∀ t ≤ 1, let v := ∑ j ∈ range (s / 4294967296 % 4096), big (s % 4294967296 + j) * po_FW (cell (po_rowAt view% a) k t + …); 9223372036854775808 * dot (cell (po_rowAt view% a) k t) ≤ v ∧ v ≤ 9223372036854775808 * (dot (cell (po_rowAt view% a) k t) + 5)
  refine ⟨(Near.sum fun j hj => Near.shrink (a := big (s¦first + j)) (b := 0) le_rfl (l.row (h j hj)).abs).cast (by simp [v, mul_comm]) (by simp), fun k hk => ?_, fun M hM => ?_⟩
  --> k : ℕ;  hk : k < po_NP  ⊢ y k 0 ≤ 2 * ∑ j ∈ range (s / 4294967296 % 4096), big (s % 4294967296 + j)
  · have := (hd hk.le 0 (by simp)).1.trans (sum_le_sum fun j hj => Nat.mul_le_mul_left _ ((l.row (h j (mem_range.1 hj))).le k hk))
    --> this : 9223372036854775808 * dot (cell (po_rowAt view% a) k 0) ≤ ∑ i ∈ range (s / 4294967296 % 4096), big (s % 4294967296 + i) * (2 * 9223372036854775808)
    rw [← sum_mul] at this
    --> this : … ≤ (∑ i ∈ range (s / 4294967296 % 4096), big (s % 4294967296 + i)) * (2 * 9223372036854775808)
    linarith only [this]
  --> M : ℕ;  hM : M ≤ po_NP
  rify at hd
  refine (((Near.sum fun j hj => ((l.row (h j hj)).near M hM).scale (c := big (s¦first + j) / B) (by positivity)).cast (congrArg₂ _ (sum_eq fun _ _ => by ring : v = _) ?_) le_rfl).trans (Near.sum (n := M) fun k hk => .shrink (e := 5) ?_ (@abs_Tch (coord x node (axis node 0 a)) k)
    (a := ∑ j ∈ range s¦count, big (s¦first + j) / B * ub (FW (cell (rowAt (view% a)) k 0 + 8 * (X (s¦first + j))¦tag))))).cast rfl ?_
  · simp only [mul_sum, sum_comm (s := range M), mul_left_comm]
  --> k : ℕ;  hk : k < M
  --> ⊢ Near (∑ j ∈ range (s / 4294967296 % 4096), ↑(big (s % 4294967296 + j)) / 9223372036854775808 * ub (po_FW (cell (po_rowAt view% a) k 0 + 8 * (X (s % 4294967296 + j) / 2251799813685248 % 8192)))) … 5
  · simp only [ub, mul_sub, sum_sub_distrib, ← sum_mul, Nat.cast_sum, div_mul_eq_mul_div, ← sum_div]
    --> ⊢ Near ((∑ i ∈ range (s / 4294967296 % 4096), ↑(big (s % 4294967296 + i)) * ↑(po_FW (cell (po_rowAt view% a) k 0 + 8 * (X (s % 4294967296 + i) / 2251799813685248 % 8192)))) / 9223372036854775808 - (∑ i ∈ range (s / 4294967296 % 4096), ↑(big (s % 4294967296 + i))) * 9223372036854775808 / 9223372036854775808) (↑(y k 0) - ∑ x ∈ range (s / 4294967296 % 4096), ↑(big (s % 4294967296 + x))) 5
    apply Near.of <;> linarith only [@hd k (mod_cast hk.le.trans hM) 0 (by simp)]
  --> ⊢ ∑ i ∈ range (s / 4294967296 % 4096), ↑(big (s % 4294967296 + i)) / 9223372036854775808 * ↑(po_FW (cell (po_rowAt view% a) M 1 + 8 * (X (s % 4294967296 + i) / 2251799813685248 % 8192))) + ∑ i ∈ range M, 5 ≤ ↑(y M 1) + 5 * ↑M + 5
  · simp [div_mul_eq_mul_div, ← sum_div]
    --> ⊢ (∑ i ∈ range (s / 4294967296 % 4096), ↑(big (s % 4294967296 + i)) * …) / 9223372036854775808 + ↑M * 5 ≤ ↑(y M 1) + 5 * ↑M + 5
    linarith only [@hd M (mod_cast hM) 1 (by simp)]

#pace "Po.Trie.last Po.Trie.le Po.Trie.tiled Po.Trie.clear Po.Trie.group Po.levels_spec Po.trie_spec Po.lift_word Po.parts_bounds Po.sum_pairs Po.run_dot Po.run_near"
theorem expand_spec : given% ax_ tot1 a r0_ nRun_ dot_ Y_ net_ piece_ E_ place_ ok_, ∀ {x k T Q L} (a_ : a = k) (C : Ctx x node)
    (old : ok' = 1 → (Q ∧ (job% Bounded) (k + 1) L T tot1) ∧ D = nState (6 * node + (k + 1)) ∧ (job% Runs) k L E' P D R S X big Mass owed fiberOk) (ha : k < 5) (h : ok = 1),
    Q ∧ D = nState (6 * node + (k + 1)) ∧ (job% Formed) (k + 1) L T E P D place R (count · / 4294967296) Y := by
  names
  --> node P : ℕ;  ax : ℕ → ℕ;  ax_ : ∀ (i_690 : ℕ), ax i_690 = po_axis node 0 i_690
  --> layer suffix tot1 : ℕ → ℕ;  a r0 : ℕ;  r0_ : r0 = po_rowAt (po_view node (ax a));  fiberOk : ℕ → ℕ
  --> E' : ℝ;  R big X : ℕ → ℕ;  D ok' nRun : ℕ;  nRun_ : nRun = P * D;  S Mass owed : ℕ → ℕ
  --> dot : ℕ → ℕ → ℕ → ℕ;  last : ℕ;  down Y count net : ℕ → ℕ;  piece : ℕ → ℕ → ℕ
  --> piece_ : ∀ (m_1039 c_1040 : ℕ), piece m_1039 c_1040 = ∑ i_1042 ∈ range nRun, (net i_1042 / m_1039 % 4294967296 + c_1040) * po_P2 (R (i_1042 / D) % 32)
  --> E : ℝ
  --> E_ : E = E' + ↑(piece 1 0) + 4294967296 * ↑(piece 4294967296 0) - 4611686018427387904 * ↑(piece 0 1)
  --> place : ℕ;  place_ : place = 128 ^ ax a;  ok : ℕ;  x : ℕ → ℝ;  k : ℕ;  T : ℕ → ℕ → ℝ;  Q : Prop
  --> L : ℕ → ℕ → ℕ;  a_ : a = k;  C : Ctx x node
  --> old : ok' = 1 → (Q ∧ Bounded x node layer suffix (k + 1) L T tot1) ∧ D = po_nState (6 * node + (k + 1)) ∧ Runs x node layer suffix k L E' P D R S X big Mass owed fiberOk
  --> ha : k < 5;  h : ok = 1
  --> ok_ : ok = if ok' = 1 ∧ (∀ i < nRun, net i < 9223372036854775808) ∧ ∀ i < P, fiberOk i = 1 then 1 else 0
  obtain ⟨O, hO⟩ : ∃ O : ℕ → ℕ, ∀ g, count g / 4294967296 = O g := ⟨_, fun _ => rfl⟩
  simp only [hO, ax_, ← HI.eq_1, ← cell.eq_1, show ∀ r k, 16 * (r + k / 8 * 2 * nRow) + k % 8 = cell r k 0 from fun _ _ => rfl] at r0_ place_ Y_ net_ ⊢
  --> r0_ : r0 = po_rowAt view% a;  place_ : place = 128 ^ po_axis node 0 a
  --> ⊢ Q ∧ D = po_nState (6 * node + (k + 1)) ∧ Formed x node layer suffix (k + 1) L T E P D place R (fun x => O x) Y
  subst a_ r0_ nRun_ place_
  --> old : ok' = 1 → (Q ∧ Bounded x node layer suffix (a + 1) L T tot1) ∧ D = po_nState (6 * node + (a + 1)) ∧ Runs x node layer suffix a L E' P D R S X big Mass owed fiberOk
  --> ha : a < 5;  piece_ : ∀ (m_1039 c_1040 : ℕ), piece m_1039 c_1040 = ∑ i_1042 ∈ range (P * D), …
  --> ok_ : ok = if ok' = 1 ∧ (∀ i < P * D, net i < 9223372036854775808) ∧ ∀ i < P, fiberOk i = 1 then 1 else 0
  --> ⊢ Q ∧ D = po_nState (6 * node + (a + 1)) ∧ Formed x node layer suffix (a + 1) L T E P D (128 ^ po_axis node 0 a) R (fun x => O x) Y
  obtain ⟨h, lt, ok⟩ := bit (via ok_ h)
  --> h✝ : ok✝ = 1
  --> ok_ : ok✝ = if ok' = 1 ∧ (∀ i < P * D, net i < 9223372036854775808) ∧ ∀ i < P, fiberOk i = 1 then 1 else 0
  --> h : ok' = 1;  lt : ∀ i < P * D, net i < 9223372036854775808;  ok : ∀ i < P, fiberOk i = 1
  obtain ⟨⟨q, bd⟩, hD, runs⟩ := old h
  --> q : Q;  bd : Bounded x node layer suffix (a + 1) L T tot1;  hD : D = po_nState (6 * node + (a + 1))
  --> runs : Runs x node layer suffix a L E' P D R S X big Mass owed fiberOk
  have fit {f t} (hf : f < P) (ht : t < D) := by_contra fun c => (lt _ (index_lt hf ht)).ne ((net_ _).trans (if_neg c))
  --> fit : ∀ {f t : ℕ}, f < P → t < D → Mass (f * D + t) < 4611686018427387904 ∧ O (f * D + t + 1) - O (f * D + t) ≤ po_NP
  obtain ⟨each, le⟩ := runs ok fun f hf t ht => ⟨(fit hf ht).1, Nat.lt_of_add_right_lt (((net_ _).trans (if_pos (fit hf ht))).ge.trans_lt (lt _ (index_lt hf ht)))⟩
  --> each : ∀ f < P, R f / 32 % 16777216 < layer (a + 1 + 1) - layer (a + 1) ∧ Clear node a (R f / 536870912) ∧ ∀ t < D, Run node a big X (S (f * D + t)) (Mass (f * D + t))
  --> le : ∑ f ∈ range P, ∑ t ∈ range D, 2 ^ (R f % 32) * (basis x node (R f / 536870912) * Psi x node layer suffix (a + 1) L id (R f / 32 % 16777216) t * ∑ j ∈ range (S (f * D + t) / 4294967296 % 4096), ↑(big (S (f * D + t) % 4294967296 + j)) * ψ (view% a) (x (po_axis node 0 a)) (X (S (f * D + t) % 4294967296 + j) / 2251799813685248 % 8192) - (↑(owed (f * D + t)) - 4611686018427387904)) ≤ E'
  have short {f t} (hf : f < P) (ht : t < D) := (fit hf ht).2.trans_lt (NP_lt.trans (by simp : 124 < 128))
  --> short : ∀ {f t : ℕ}, f < P → t < D → O (f * D + t + 1) - O (f * D + t) < 128
  have near {f t} (hf : f < P) (ht : t < D) := have h := (each f hf).2.2 t ht; run_near (C.on ha) h fun _ => run_dot dot_ h
  clear dot_ ok_ old runs
  refine ⟨q, hD, fun f hf => ⟨(each f hf).1, fun k hk b hb le => ?_, fun t => short hf⟩, ?_⟩
  --> f : ℕ;  hf : f < P;  hk : k < 128;  b : ℕ;  hb : b < 5;  le : a + 1 ≤ b
  --> ⊢ (R f / 536870912 + k * 128 ^ po_axis node 0 a) / 128 ^ po_axis node 0 b % 128 = 0
  · rw [digit_add axis_lt axis_lt hk ((each f hf).2.1 a ha le_rfl), if_neg (mt (axis_inj hb ha) (by omega)), (each f hf).2.1 b hb (by omega)]
  --> ⊢ ∑ f ∈ range P, ∑ t ∈ range D, 2 ^ (R f % 32) * ∑ k ∈ range ((fun x => O x) (f * D + t + 1) - (fun x => O x) (f * D + t)), ↑(Y ((fun x => O x) (f * D + t) + k) % 9223372036854775808) * ((-1) ^ (Y ((fun x => O x) (f * D + t) + k) / 9223372036854775808 % 2) * basis x node (R f / 536870912 + k * 128 ^ po_axis node 0 a) * Psi x node layer suffix (a + 1) L id (R f / 32 % 16777216) t + T (R f / 32 % 16777216) t) ≤ E
  have : E = E' + ∑ i ∈ range (P * D), 2 ^ (R (i / D))¦excess * (net i - UNIT : ℝ) := by
    simp only [E_, piece_, add_assoc, add_sub_assoc, Nat.cast_sum, mul_sum, ← sum_sub_distrib, ← sum_add_distrib]
    --> ⊢ E' + ∑ x ∈ range (P * D), (↑((net x / 1 % 4294967296 + 0) * po_P2 (R (x / D) % 32)) + (4294967296 * ↑((net x / 4294967296 % 4294967296 + 0) * po_P2 (R (x / D) % 32)) - 4611686018427387904 * ↑((net x / 0 % 4294967296 + 1) * po_P2 (R (x / D) % 32)))) = …
    refine congrArg _ (sum_eq fun i hi => ?_)
    --> i : ℕ;  hi : i < P * D
    --> ⊢ ↑((net i / 1 % 4294967296 + 0) * po_P2 (R (i / D) % 32)) + (4294967296 * ↑((net i / 4294967296 % 4294967296 + 0) * po_P2 (R (i / D) % 32)) - 4611686018427387904 * ↑((net i / 0 % 4294967296 + 1) * po_P2 (R (i / D) % 32))) = …
    conv_rhs => rw [show net i = net i / 1 % 4294967296 + 4294967296 * (net i / 4294967296 % 4294967296) by specialize lt i hi; /-> lt : net i < 9223372036854775808 -/ omega]
    --> ⊢ … = 2 ^ (R (i / D) % 32) * (↑(net i / 1 % 4294967296 + 4294967296 * (net i / 4294967296 % 4294967296)) - 4611686018427387904)
    push_cast [P2, Nat.div_zero]
    --> ⊢ (↑(net i / 1 % 4294967296) + 0) * 2 ^ (R (i / D) % 32) + (4294967296 * ((↑(net i / 4294967296 % 4294967296) + 0) * 2 ^ (R (i / D) % 32)) - 4611686018427387904 * (1 * 2 ^ (R (i / D) % 32))) = 2 ^ (R (i / D) % 32) * (↑(net i / 1 % 4294967296) + 4294967296 * ↑(net i / 4294967296 % 4294967296) - 4611686018427387904)
    ring
  grw [this, ← le, sum_grid, ← sum_add_distrib]
  refine sum_le fun f hf => le_of_le_of_eq (sum_le fun t ht => ?_) sum_add_distrib
  --> f : ℕ;  hf : f < P;  t : ℕ;  ht : t < D  ⊢ (long)
  rw [(div_mod f ht).1, ← mul_add]
  --> ⊢ … ≤ 2 ^ (R f % 32) * (basis x node (R f / 536870912) * Psi x node layer suffix (a + 1) L id (R f / 32 % 16777216) t * ∑ j ∈ range (S (f * D + t) / 4294967296 % 4096), ↑(big (S (f * D + t) % 4294967296 + j)) * ψ (view% a) (x (po_axis node 0 a)) (X (S (f * D + t) % 4294967296 + j) / 2251799813685248 % 8192) - (↑(owed (f * D + t)) - 4611686018427387904) + (↑(net (f * D + t)) - 4611686018427387904))
  gcongr
  obtain ⟨hy, clear, -⟩ := each f hf
  --> hy : R f / 32 % 16777216 < layer (a + 1 + 1) - layer (a + 1);  clear : Clear node a (R f / 536870912)
  --> ⊢ (long)
  have hΨ := abs_mul_le_one (@abs_basis x node (R f)¦key) (bd.abs hy (hD ▸ ht)).2
  --> hΨ : |basis x node (R f / 536870912) * Psi x node layer suffix (a + 1) L id (R f / 32 % 16777216) t| ≤ 1
  --> ⊢ (long)
  have hT := hD ▸ (bd _ hy t (hD ▸ ht)).2
  --> hT : 2 ^ 62 * T (R f / 32 % 16777216) t ≤ ↑(tot1 (R f / 32 % 16777216 * D + t))  ⊢ (long)
  obtain ⟨none, most, near⟩ := near hf ht
  --> none : Near (∑ j ∈ range (S (f * D + t) / 4294967296 % 4096), ↑(big (S (f * D + t) % 4294967296 + j)) * ψ (view% a) (x (po_axis node 0 a)) (X (S (f * D + t) % 4294967296 + j) / 2251799813685248 % 8192)) 0 ↑(Mass (f * D + t))
  --> most : ∀ k < po_NP, (fun k t_1 => dot (cell (po_rowAt view% a) k t_1) (S (f * D + t)) (Mass (f * D + t))) k 0 ≤ 2 * Mass (f * D + t)
  --> ⊢ (long)
  specialize lt _ (index_lt hf ht)
  --> lt : net (f * D + t) < 9223372036854775808  ⊢ (long)
  specialize fit hf ht
  --> fit : Mass (f * D + t) < 4611686018427387904 ∧ O (f * D + t + 1) - O (f * D + t) ≤ po_NP  ⊢ (long)
  specialize short hf ht
  --> short : O (f * D + t + 1) - O (f * D + t) < 128  ⊢ (long)
  rw [net_, if_pos fit, (div_mod f ht).1, (div_mod f ht).2] at lt ⊢
  clear * - H Y_ ha clear hΨ hT none most near lt fit short
  generalize f * D + t = i at *
  --> i : ℕ;  short : O (i + 1) - O i < 128;  fit : Mass i < 4611686018427387904 ∧ O (i + 1) - O i ≤ po_NP
  --> none : Near (∑ j ∈ range (S i / 4294967296 % 4096), ↑(big (S i % 4294967296 + j)) * ψ (view% a) (x (po_axis node 0 a)) (X (S i % 4294967296 + j) / 2251799813685248 % 8192)) 0 ↑(Mass i)
  --> most : ∀ k < po_NP, (fun k t => dot (cell (po_rowAt view% a) k t) (S i) (Mass i)) k 0 ≤ 2 * Mass i
  --> near : ∀ M ≤ po_NP, Near (∑ j ∈ range (S i / 4294967296 % 4096), ↑(big (S i % 4294967296 + j)) * ψ (view% a) (x (po_axis node 0 a)) (X (S i % 4294967296 + j) / 2251799813685248 % 8192)) (∑ k ∈ range M, Tch (coord x node (po_axis node 0 a)) k * (↑((fun k t => dot (cell (po_rowAt view% a) k t) (S i) (Mass i)) k 0) - ↑(Mass i))) (↑((fun k t => dot (cell (po_rowAt view% a) k t) (S i) (Mass i)) M 1) + 5 * ↑M + 5)
  --> ⊢ (long)
  generalize O (i + 1) - O i = M at *
  --> M : ℕ;  short : M < 128;  fit : Mass i < 4611686018427387904 ∧ M ≤ po_NP  ⊢ (long)
  split_ifs at lt ⊢ with c d
  --> c : M = 0;  lt : owed i + Mass i < 9223372036854775808
  --> ⊢ ∑ k ∈ range M, ↑(Y ((fun x => O x) i + k) % 9223372036854775808) * ((-1) ^ (Y ((fun x => O x) i + k) / 9223372036854775808 % 2) * … * … + T (R f / 32 % 16777216) t) ≤ … * ∑ j ∈ range (S i / 4294967296 % 4096), ↑(big (S i % 4294967296 + j)) * ψ (view% a) (x (po_axis node 0 a)) (X (S i % 4294967296 + j) / 2251799813685248 % 8192) - (↑(owed i) - 4611686018427387904) + (↑(owed i + Mass i) - 4611686018427387904)
  · rw [c, sum_range_zero, Nat.cast_add]
    --> ⊢ 0 ≤ … + (↑(owed i) + ↑(Mass i) - 4611686018427387904)
    linarith only [(none.shrink hΨ).symm.le]
  swap
  --> c : ¬M = 0
  --> d : ¬(∑ x ∈ range M, if down (last - (O i + x)) = 256 * i + x then Y (O i + x) % 9223372036854775808 else 9223372036854775808) < 9223372036854775808
  --> lt : owed i + 9223372036854775808 < 9223372036854775808  ⊢ (long)
  · omega
  --> c : ¬M = 0
  --> d : (∑ x ∈ range M, if down (last - (O i + x)) = 256 * i + x then Y (O i + x) % 9223372036854775808 else 9223372036854775808) < 9223372036854775808
  --> lt : owed i + (HI (∑ x ∈ range M, if down (last - (O i + x)) = 256 * i + x then Y (O i + x) % 9223372036854775808 else 9223372036854775808) (tot1 (R f / 32 % 16777216 * D + t)) + dot (cell (po_rowAt view% a) M 1) (S i) (Mass i) + 5 * M + 7) < 9223372036854775808
  --> ⊢ (long)
  have own (k) (hk : k < M) := by_contra fun c => ((le_sum hk _).trans_lt d).ne (if_neg c)
  --> own : ∀ k < M, down (last - (O i + k)) = 256 * i + k  ⊢ (long)
  rw [sum_eq fun k hk => if_pos (own k hk), sum_eq (g := fun k => basis x node (R f)¦key * Ψ (a + 1) L id (R f)¦node t *
    (Tch (coord x node (axis node 0 a)) k * (dot (cell (rowAt (view% a)) k 0) (S i) (Mass i) - Mass i)) + (Y (O i + k))¦size * T (R f)¦node t) fun k hk => ?_,
    sum_add_distrib, ← mul_sum, ← sum_mul, ← Nat.cast_sum]
  · generalize ∑ k ∈ range M, (_ : ℕ) = y, tot1 _ = w at hT ⊢
    --> y w : ℕ;  hT : 2 ^ 62 * T (R f / 32 % 16777216) t ≤ ↑w  ⊢ (long)
    push_cast
    linear_combination ((near M fit.2).shrink hΨ).symm.le + (HI_bounds y w).2 + y / 2 ^ 62 * hT
  --> hk : k < M
  --> ⊢ ↑(Y ((fun x => O x) i + k) % 9223372036854775808) * ((-1) ^ (Y ((fun x => O x) i + k) / 9223372036854775808 % 2) * … * … + T (R f / 32 % 16777216) t) = … * (Tch (coord x node (po_axis node 0 a)) k * (↑(dot (cell (po_rowAt view% a) k 0) (S i) (Mass i)) - ↑(Mass i))) + ↑(Y (O i + k) % 9223372036854775808) * T (R f / 32 % 16777216) t
  specialize Y_ (O i + k)
  specialize most k (hk.trans_le fit.2)
  --> most : (fun k t => dot (cell (po_rowAt view% a) k t) (S i) (Mass i)) k 0 ≤ 2 * Mass i
  clear d lt
  simp only [own k hk, mul_comm 256, div_mod i (by linarith only [hk, short] : k < 256)] at Y_ most
  --> most : dot (cell (po_rowAt view% a) k 0) (S i) (Mass i) ≤ 2 * Mass i
  --> Y_ : Y (O i + k) = 2 * max (dot (cell (po_rowAt view% a) k 0) (S i) (Mass i)) (Mass i) - (dot (cell (po_rowAt view% a) k 0) (S i) (Mass i) + Mass i) + 9223372036854775808 * ((9223372036854775807 + Mass i - dot (cell (po_rowAt view% a) k 0) (S i) (Mass i)) / 9223372036854775808)
  generalize dot _ _ _ = d, Y _ = y at Y_ most ⊢
  --> d y : ℕ
  --> Y_ : y = 2 * max d (Mass i) - (d + Mass i) + 9223372036854775808 * ((9223372036854775807 + Mass i - d) / 9223372036854775808)
  --> most : d ≤ 2 * Mass i
  --> ⊢ ↑(y % 9223372036854775808) * ((-1) ^ (y / 9223372036854775808 % 2) * … * … + T (R f / 32 % 16777216) t) = … * (… * (↑d - ↑(Mass i))) + ↑(y % 9223372036854775808) * T (R f / 32 % 16777216) t
  have : y¦sign = 0 ∧ d = Mass i + y¦size ∨ y¦sign = 1 ∧ Mass i = d + y¦size := by omega
  rw [basis_add (axis_lt ha) (hk.trans short) (clear a ha le_rfl)]
  --> ⊢ ↑(y % 9223372036854775808) * (… * (basis x node (R f / 536870912) * …) * Psi x node layer suffix (a + 1) L id (R f / 32 % 16777216) t + T (R f / 32 % 16777216) t) = basis x node (R f / 536870912) * Psi x node layer suffix (a + 1) L id (R f / 32 % 16777216) t * (Tch (coord x node (po_axis node 0 a)) k * (↑d - ↑(Mass i))) + …
  obtain ⟨a, b⟩ | ⟨a, b⟩ := this <;> rw [a, b] <;> push_cast <;> ring

#pace "Po.Trie.le Po.Trie.tiled Po.Trie.clear Po.Trie.group Po.levels_spec Po.trie_spec Po.lift_word Po.parts_bounds Po.sum_pairs Po.run_dot Po.run_near Po.expand_spec"
omit H in theorem mass_spec {node a M m s lo hi : ℕ} {X big walk : ℕ → ℕ} (hX : ∀ q, (X q)¦mag = min 2251799813685247 (big q))
    (e : M = if s¦count = 0 then 0 else if m < UNIT ∧ lo ≤ (walk s¦first)¦input ∧ (walk (s¦first + (s¦count - 1)))¦input < hi then
      if m < 2251799813685247 then m else ∑ j ∈ range s¦count, big (s¦first + j) else UNIT) (lt : M < UNIT)
    (hm : m = (X s¦first)¦mag + ∑ j ∈ range (s¦count - 1), if (walk (s¦first + j))¦input < (walk (s¦first + j + 1))¦input then (X (s¦first + j + 1))¦mag else UNIT) :
    ((∀ j < s¦count, (X (s¦first + j))¦tag / 2 < rows (fam% a)) → Run node a big X s M) ∧
      ∀ j < s¦count, (lo ≤ (walk (s¦first + j))¦input ∧ (walk (s¦first + j))¦input < hi) ∧ ∀ i < s¦count, (walk (s¦first + j))¦input = (walk (s¦first + i))¦input → j = i := by
  split at e
  --> h✝ : s / 4294967296 % 4096 = 0;  e : M = 0
  · simp [Run, *, -hm]
  --> h✝ : ¬s / 4294967296 % 4096 = 0
  --> e : M = if m < 4611686018427387904 ∧ lo ≤ walk (s % 4294967296) % 137438953472 ∧ walk (s % 4294967296 + (s / 4294967296 % 4096 - 1)) % 137438953472 < hi then if m < 2251799813685247 then m else ∑ j ∈ range (s / 4294967296 % 4096), big (s % 4294967296 + j) else 4611686018427387904
  obtain ⟨n, hn⟩ := Nat.exists_eq_add_one_of_ne_zero ‹_›
  --> n : ℕ;  hn : s / 4294967296 % 4096 = n + 1
  have c := by_contra fun c => lt.ne (e.trans (if_neg c))
  --> c : m < 4611686018427387904 ∧ lo ≤ walk (s % 4294967296) % 137438953472 ∧ walk (s % 4294967296 + (s / 4294967296 % 4096 - 1)) % 137438953472 < hi
  rw [hn, Nat.add_sub_cancel] at hm
  --> hm : m = … + ∑ j ∈ range n, …
  have up (j) (hj : j < n) := by_contra fun h => (((le_sum hj _).trans (le_add_self.trans hm.ge)).trans_lt c.1).ne (if_neg h)
  --> up : ∀ j < n, walk (s % 4294967296 + j) % 137438953472 < walk (s % 4294967296 + j + 1) % 137438953472
  refine ⟨fun h => .of hX h (e.trans (if_pos c)) (by rw [hm, hn, sum_range_succ', sum_eq fun j hj => if_pos (up j hj), add_comm]; simp only [add_assoc, add_zero]), ?_⟩
  --> ⊢ ∀ j < s / 4294967296 % 4096, (lo ≤ walk (s % 4294967296 + j) % 137438953472 ∧ walk (s % 4294967296 + j) % 137438953472 < hi) ∧ ∀ i < s / 4294967296 % 4096, walk (s % 4294967296 + j) % 137438953472 = walk (s % 4294967296 + i) % 137438953472 → j = i
  simp only [hn, Nat.add_sub_cancel, Nat.lt_add_one_iff, add_assoc] at c up ⊢
  --> c : m ≤ 4611686018427387903 ∧ … ∧ walk (s % 4294967296 + n) % 137438953472 < hi
  --> up : ∀ j < n, walk (s % 4294967296 + j) % 137438953472 < walk (s % 4294967296 + (j + 1)) % 137438953472
  --> ⊢ ∀ j ≤ n, … ∧ ∀ i ≤ n, …
  have : StrictMonoOn (fun j => (walk (s¦first + j))¦input) (.Iic n) := strictMonoOn_of_lt_add_one Set.ordConnected_Iic fun j _ _ => up j
  exact fun j hj => ⟨⟨c.2.1.trans (this.monotoneOn n.zero_le hj j.zero_le), (this.monotoneOn hj n.le_refl hj).trans_lt c.2.2⟩, fun i hi => this.injOn hj hi⟩

#pace "Po.Trie.tiled Po.Trie.clear Po.Trie.group Po.levels_spec Po.trie_spec Po.lift_word Po.parts_bounds Po.sum_pairs Po.run_dot Po.run_near Po.expand_spec Po.mass_spec"
omit H in theorem span_spec : given% spanOk_, ∀ {f i} (ok : ∀ f < P, spanOk f (span f) = 1) (hf : f < P) (hi : i < (span f)¦width),
    span ((span f)¦lead + i) = span f ∧ ident ((span f)¦lead + i) = ident f := by
  names
  --> P : ℕ;  ident span : ℕ → ℕ;  spanOk : ℕ → ℕ → ℕ
  --> spanOk_ : ∀ (f_1107 g_1108 : ℕ), spanOk f_1107 g_1108 = if g_1108 / 512 % 16777216 ≤ f_1107 ∧ f_1107 < g_1108 / 512 % 16777216 + g_1108 % 512 ∧ g_1108 / 512 % 16777216 + g_1108 % 512 ≤ P ∧ (f_1107 = g_1108 / 512 % 16777216 ∨ span (f_1107 - 1) = g_1108 ∧ ident (f_1107 - 1) = ident f_1107) ∧ (f_1107 + 1 = g_1108 / 512 % 16777216 + g_1108 % 512 ∨ span (f_1107 + 1) = g_1108) then 1 else 0
  --> f i : ℕ;  ok : ∀ f < P, spanOk f (span f) = 1;  hf : f < P;  hi : i < span f % 512
  simp only [spanOk_, bit_iff] at ok
  --> ok : ∀ f < P, span f / 512 % 16777216 ≤ f ∧ f < span f / 512 % 16777216 + span f % 512 ∧ span f / 512 % 16777216 + span f % 512 ≤ P ∧ (f = span f / 512 % 16777216 ∨ span (f - 1) = span f ∧ ident (f - 1) = ident f) ∧ (f + 1 = span f / 512 % 16777216 + span f % 512 ∨ span (f + 1) = span f)
  obtain ⟨a, b, c, -⟩ := ok f hf
  --> a : span f / 512 % 16777216 ≤ f;  b : f < span f / 512 % 16777216 + span f % 512
  --> c : span f / 512 % 16777216 + span f % 512 ≤ P
  have (i) (hi : i < (span f)¦width) : span ((span f)¦lead + i) = span f ∧ ident ((span f)¦lead + i) = ident f ↔ span (span f)¦lead = span f ∧ ident (span f)¦lead = ident f := by
    induction i with
    --> hi : 0 < span f % 512
    --> ⊢ span (span f / 512 % 16777216 + 0) = span f ∧ ident (span f / 512 % 16777216 + 0) = ident f ↔ …
    | zero => rw [add_zero]
    | succ i ih =>
      --> ih : i < span f % 512 → (span (span f / 512 % 16777216 + i) = span f ∧ ident (span f / 512 % 16777216 + i) = ident f ↔ span (span f / 512 % 16777216) = span f ∧ ident (span f / 512 % 16777216) = ident f)
      --> hi : i + 1 < span f % 512
      --> ⊢ span (span f / 512 % 16777216 + (i + 1)) = span f ∧ ident (span f / 512 % 16777216 + (i + 1)) = ident f ↔ …
      have p := (ok ((span f)¦lead + i) (by omega)).2.2.2.2
      --> p : span f / 512 % 16777216 + i + 1 = span (span f / 512 % 16777216 + i) / 512 % 16777216 + span (span f / 512 % 16777216 + i) % 512 ∨ span (span f / 512 % 16777216 + i + 1) = span (span f / 512 % 16777216 + i)
      have q := (ok ((span f)¦lead + i + 1) (by omega)).2.2.2.1
      --> q : span f / 512 % 16777216 + i + 1 = span (span f / 512 % 16777216 + i + 1) / 512 % 16777216 ∨ span (span f / 512 % 16777216 + i + 1 - 1) = span (span f / 512 % 16777216 + i + 1) ∧ ident (span f / 512 % 16777216 + i + 1 - 1) = ident (span f / 512 % 16777216 + i + 1)
      rw [Nat.add_sub_cancel] at q
      --> q : … ∨ span (span f / 512 % 16777216 + i) = … ∧ ident (span f / 512 % 16777216 + i) = …
      rw [← ih (by omega), ← add_assoc]
      --> ⊢ span (span f / 512 % 16777216 + i + 1) = span f ∧ ident (span f / 512 % 16777216 + i + 1) = ident f ↔ span (span f / 512 % 16777216 + i) = span f ∧ ident (span f / 512 % 16777216 + i) = ident f
      clear ih
      constructor <;> intro ⟨e, _⟩ <;> simp only [e] at p q <;> omega
  simpa [a, this i hi] using this (f - (span f)¦lead) (by omega)

#pace "Po.Trie.clear Po.Trie.group Po.levels_spec Po.trie_spec Po.lift_word Po.parts_bounds Po.sum_pairs Po.run_dot Po.run_near Po.expand_spec Po.mass_spec Po.span_spec"
omit H in theorem scaled_spec : given% source big_ X_, ∀ {q M h w o} (e : source (walk q)¦slot = M + 128 * h¦excess + 4096 * w + 137438953472 * o) (hM : M < 128) (hw : w < 33554432) (ht : tags1 w < 8192),
    (X q)¦tag / 2 = tags1 w / 2 ∧ (big q = 0 ∨ (walk q)¦k < M ∧ 2 ^ (walk q)¦low * big q ≤ 2 ^ h¦excess * HI (Y (o + (walk q)¦k))¦size (share1 w) ∧
      ∀ v y, ψ v y (X q)¦tag = (-1) ^ (Y (o + (walk q)¦k))¦sign * ψ v y (tags1 w)) := by
  names
  --> share1 tags1 Y source walk big X : ℕ → ℕ;  q M h w o : ℕ
  --> e : source (walk q % 33554432) = M + 128 * (h % 32) + 4096 * w + 137438953472 * o;  hM : M < 128
  --> hw : w < 33554432;  ht : tags1 w < 8192
  specialize big_ q
  replace X_ := big_ ▸ X_ q
  --> X_ : X q = min 2251799813685247 (big q) + 2251799813685248 * (tags1 (source (walk q % 33554432) / 4096 % 33554432) / 2 * 2 + (tags1 (source (walk q % 33554432) / 4096 % 33554432) + (if walk q / 33554432 % 128 < source (walk q % 33554432) % 128 then Y (source (walk q % 33554432) / 137438953472 + walk q / 33554432 % 128) else 0) / 9223372036854775808 % 2) % 2)
  generalize source _ = s at *
  --> s : ℕ;  e : s = M + 128 * (h % 32) + 4096 * w + 137438953472 * o
  --> X_ : X q = min 2251799813685247 (big q) + 2251799813685248 * (tags1 (s / 4096 % 33554432) / 2 * 2 + (tags1 (s / 4096 % 33554432) + (if walk q / 33554432 % 128 < s % 128 then Y (s / 137438953472 + walk q / 33554432 % 128) else 0) / 9223372036854775808 % 2) % 2)
  simp only [← HI.eq_1, show s¦len = M ∧ s¦high = h¦excess ∧ s¦share = w ∧ s¦start = o by clear big_ X_; omega] at big_ X_
  --> big_ : big q = if h % 32 = walk q / 4294967296 % 32 then HI ((if walk q / 33554432 % 128 < M then Y (o + walk q / 33554432 % 128) else 0) % 9223372036854775808) (share1 w) else po_shift (HI ((if walk q / 33554432 % 128 < M then Y (o + walk q / 33554432 % 128) else 0) % 9223372036854775808) (share1 w)) (h % 32) (walk q / 4294967296 % 32)
  --> X_ : X q = min 2251799813685247 (big q) + 2251799813685248 * (tags1 w / 2 * 2 + (tags1 w + (if walk q / 33554432 % 128 < M then Y (o + walk q / 33554432 % 128) else 0) / 9223372036854775808 % 2) % 2)
  have tag : (X q)¦tag / 2 = tags1 w / 2 := by clear * - X_ ht; omega
  refine ⟨tag, (le_or_gt M (walk q)¦k).imp (fun c => by simp [big_, c.not_gt, HI, shift]) fun c => ⟨c, ?_, fun v y => ?_⟩⟩ <;> rw [if_pos c] at big_ X_
  --> big_ : big q = if h % 32 = walk q / 4294967296 % 32 then HI (Y (o + walk q / 33554432 % 128) % 9223372036854775808) (share1 w) else po_shift (HI (Y (o + walk q / 33554432 % 128) % 9223372036854775808) (share1 w)) (h % 32) (walk q / 4294967296 % 32)
  --> X_ : X q = min 2251799813685247 (big q) + 2251799813685248 * (tags1 w / 2 * 2 + (tags1 w + Y (o + walk q / 33554432 % 128) / 9223372036854775808 % 2) % 2)
  --> c : walk q / 33554432 % 128 < M
  --> ⊢ 2 ^ (walk q / 4294967296 % 32) * big q ≤ 2 ^ (h % 32) * HI (Y (o + walk q / 33554432 % 128) % 9223372036854775808) (share1 w)
  · rw [big_]
    --> ⊢ (2 ^ (walk q / 4294967296 % 32) * if h % 32 = walk q / 4294967296 % 32 then … else po_shift (HI (Y (o + walk q / 33554432 % 128) % 9223372036854775808) (share1 w)) (h % 32) (walk q / 4294967296 % 32)) ≤ 2 ^ (h % 32) * HI (Y (o + walk q / 33554432 % 128) % 9223372036854775808) (share1 w)
    split_ifs with c
    --> c : h % 32 = walk q / 4294967296 % 32  ⊢ 2 ^ (walk q / 4294967296 % 32) * … ≤ …
    exacts [by rw [c], shift_le ..]
  --> big_ : big q = if h % 32 = walk q / 4294967296 % 32 then HI (Y (o + walk q / 33554432 % 128) % 9223372036854775808) (share1 w) else po_shift (HI (Y (o + walk q / 33554432 % 128) % 9223372036854775808) (share1 w)) (h % 32) (walk q / 4294967296 % 32)
  --> X_ : X q = min 2251799813685247 (big q) + 2251799813685248 * (tags1 w / 2 * 2 + (tags1 w + Y (o + walk q / 33554432 % 128) / 9223372036854775808 % 2) % 2)
  --> c : walk q / 33554432 % 128 < M;  v : ℕ;  y : ℝ
  --> ⊢ ψ v y (X q / 2251799813685248 % 8192) = (-1) ^ (Y (o + walk q / 33554432 % 128) / 9223372036854775808 % 2) * ψ v y (tags1 w)
  rw [ψ, ψ, tag, ← mul_assoc, ← pow_add]
  --> ⊢ (-1) ^ (X q / 2251799813685248 % 8192) * (opIn v (tags1 w / 2 % sp_nOp (po_famOf v)) (tags1 w / 2 / sp_nOp (po_famOf v)) y / po_R64 (po_sc (po_rowAt v + tags1 w / 2))) = (-1) ^ (… % 2 + tags1 w) * (opIn v (tags1 w / 2 % sp_nOp (po_famOf v)) (tags1 w / 2 / sp_nOp (po_famOf v)) y / po_R64 (po_sc (po_rowAt v + tags1 w / 2)))
  exact congrArg (· * _) (sign_congr (by clear * - X_; /-> ⊢ X q / 2251799813685248 % 8192 % 2 = (Y (o + walk q / 33554432 % 128) / 9223372036854775808 % 2 + tags1 w) % 2 -/ omega))

#pace "Po.Trie.group Po.levels_spec Po.trie_spec Po.lift_word Po.parts_bounds Po.sum_pairs Po.run_dot Po.run_near Po.expand_spec Po.mass_spec Po.span_spec Po.scaled_spec"
omit H in theorem gather_spec : given% piece ok a e0_ nE_ D_ x0_ ident_ spanOk_ nSlot_ ok_ source_ big_ X_ D nRun_ R_ turn_ fiberOk_ Mass_, ∀ {x k T Q L L' σ tot D0} (hD : D = nState (6 * node + a + 1))
    (a_ : a = k) (C : Ctx x node) (old : ok' = 1 → ((Q ∧ (job% Bounded) (k + 1) L' T tot) ∧ (job% Shared) k L L' σ share1 tags1) ∧ D0 = nState (6 * node + k) ∧
      (job% Formed) k L (fun y s => outOf node k s (σ y)) E P' D0 place R' (count · / 4294967296) Y) (ha : k < 5) (h : ok = 1),
    (Q ∧ (job% Bounded) (k + 1) L' T tot) ∧ D = nState (6 * node + (k + 1)) ∧ (job% Runs) k L' E P D R (fun i => starts (nRun - i)) X big Mass (UNIT - Mass ·) fiberOk := by
  unhygienic intros
  --> node P' : ℕ;  layer suffix share1 tags1 R' Y : ℕ → ℕ;  E : ℝ;  place ok' a e0 : ℕ
  --> e0_ : e0 = po_edgeAt (6 * node + a);  nE : ℕ;  nE_ : nE = po_nEdge (6 * node + a);  D' : ℕ
  --> D_ : D' = po_nState (6 * node + a);  x0 : ℕ;  x0_ : x0 = layer a;  ident : ℕ → ℕ
  --> ident_ : ∀ (f_1089 : ℕ), ident f_1089 = 32 * (suffix (x0 + R' f_1089 / 32 % 16777216) / 1099511627776 % 16777216) + 536870912 * (R' f_1089 / 536870912)
  --> span : ℕ → ℕ;  spanOk : ℕ → ℕ → ℕ
  --> spanOk_ : ∀ (f_1107 g_1108 : ℕ), spanOk f_1107 g_1108 = if g_1108 / 512 % 16777216 ≤ f_1107 ∧ f_1107 < g_1108 / 512 % 16777216 + g_1108 % 512 ∧ g_1108 / 512 % 16777216 + g_1108 % 512 ≤ P' ∧ (f_1107 = g_1108 / 512 % 16777216 ∨ span (f_1107 - 1) = g_1108 ∧ ident (f_1107 - 1) = ident f_1107) ∧ (f_1107 + 1 = g_1108 / 512 % 16777216 + g_1108 % 512 ∨ span (f_1107 + 1) = g_1108) then 1 else 0
  --> nSlot : ℕ;  nSlot_ : nSlot = P' * nE;  ok : ℕ
  --> ok_ : ok = if ok' = 1 ∧ nSlot ≤ 33554432 ∧ (∑ f_1112 ∈ range P', if spanOk f_1112 (span f_1112) = 1 then 0 else 1) = 0 then 1 else 0
  --> count source walk big X : ℕ → ℕ;  P D nRun : ℕ;  nRun_ : nRun = P * D;  starts R : ℕ → ℕ
  --> R_ : ∀ (f_1236 : ℕ), R f_1236 = ident (walk (starts (nRun - f_1236 * D) % 4294967296) % 33554432 / nE) + (walk (starts (nRun - f_1236 * D) % 4294967296) / 4294967296 % 32 + 536870912 * (walk (starts (nRun - f_1236 * D) % 4294967296) / 33554432 % 128 * place))
  --> turn : ℕ → ℕ
  --> turn_ : ∀ (c_1239 : ℕ), turn c_1239 = 16777216 * (span (c_1239 % 33554432 / nE) / 8589934592 % 16777216 * 128 + c_1239 / 33554432 % 128) + span (c_1239 % 33554432 / nE) / 512 % 16777216
  --> fiberOk : ℕ → ℕ
  --> fiberOk_ : ∀ (f_1242 : ℕ), fiberOk f_1242 = if walk (starts (nRun - f_1242 * D) % 4294967296) % 33554432 < nSlot ∧ (f_1242 = 0 ∨ turn (walk (starts (nRun - (f_1242 - 1) * D) % 4294967296)) < turn (walk (starts (nRun - f_1242 * D) % 4294967296))) then 1 else 0
  --> Mass : ℕ → ℕ;  x : ℕ → ℝ;  k : ℕ;  T : ℕ → ℕ → ℝ;  Q : Prop;  L L' : ℕ → ℕ → ℕ;  σ : ℕ → ℕ → ℝ
  --> tot : ℕ → ℕ;  D0 : ℕ;  hD : D = po_nState (6 * node + a + 1);  a_ : a = k;  C : Ctx x node
  --> old : ok' = 1 → ((Q ∧ Bounded x node layer suffix (k + 1) L' T tot) ∧ Shared x node layer suffix k L L' σ share1 tags1) ∧ D0 = po_nState (6 * node + k) ∧ Formed x node layer suffix k L (fun y s => outOf node k s (σ y)) E P' D0 place R' (fun x => count x / 4294967296) Y
  --> ha : k < 5;  h : ok = 1
  --> ⊢ … ∧ D = po_nState (6 * node + (k + 1)) ∧ Runs x node layer suffix k L' E P D R (fun i => starts (nRun - i)) X big Mass (fun x => 4611686018427387904 - Mass x) fiberOk
  subst a_ e0_ x0_ nSlot_
  --> old : ok' = 1 → ((Q ∧ Bounded x node layer suffix (a + 1) L' T tot) ∧ Shared x node layer suffix a L L' σ share1 tags1) ∧ D0 = po_nState (6 * node + a) ∧ Formed x node layer suffix a L (fun y s => outOf node a s (σ y)) E P' D0 place R' (fun x => count x / 4294967296) Y
  --> ha : a < 5
  --> ident_ : ∀ (f_1089 : ℕ), ident f_1089 = 32 * (suffix (layer a + R' f_1089 / 32 % 16777216) / 1099511627776 % 16777216) + 536870912 * (R' f_1089 / 536870912)
  --> ok_ : ok = if ok' = 1 ∧ P' * nE ≤ 33554432 ∧ … then 1 else 0
  --> fiberOk_ : ∀ (f_1242 : ℕ), fiberOk f_1242 = if … < P' * nE ∧ … then 1 else 0
  --> ⊢ (Q ∧ Bounded x node layer suffix (a + 1) L' T tot) ∧ D = po_nState (6 * node + (a + 1)) ∧ Runs x node layer suffix a L' E P D R (fun i => starts (nRun - i)) X big Mass … fiberOk
  obtain ⟨h, few, spans⟩ := bit (via ok_ h)
  --> h : ok' = 1;  few : P' * nE ≤ 33554432
  --> spans : (∑ f_1112 ∈ range P', if spanOk f_1112 (span f_1112) = 1 then 0 else 1) = 0
  obtain ⟨⟨bd, sh⟩, rfl, each, le⟩ := old h
  --> bd : Q ∧ Bounded x node layer suffix (a + 1) L' T tot
  --> sh : Shared x node layer suffix a L L' σ share1 tags1
  --> old : ok' = 1 → … ∧ po_nState (6 * node + a) = po_nState (6 * node + a) ∧ Formed x node layer suffix a L (fun y s => outOf node a s (σ y)) E P' (po_nState (6 * node + a)) place R' (fun x => count x / 4294967296) Y
  --> each : ∀ f < P', R' f / 32 % 16777216 < layer (a + 1) - layer a ∧ (∀ k < 128, Clear node a (R' f / 536870912 + k * place)) ∧ ∀ t < po_nState (6 * node + a), (fun x => count x / 4294967296) (f * po_nState (6 * node + a) + t + 1) - (fun x => count x / 4294967296) (f * po_nState (6 * node + a) + t) < 128
  refine ⟨bd, hD, fun ok light => ?_⟩
  --> h✝ : ok✝ = 1
  --> ok_ : ok✝ = if ok' = 1 ∧ P' * nE ≤ 33554432 ∧ (∑ f_1112 ∈ range P', if spanOk f_1112 (span f_1112) = 1 then 0 else 1) = 0 then 1 else 0
  --> ok : ∀ f < P, fiberOk f = 1
  --> light : ∀ f < P, ∀ t < D, Mass (f * D + t) < 4611686018427387904 ∧ (fun x => 4611686018427387904 - Mass x) (f * D + t) < 9223372036854775808
  --> ⊢ (long)
  have l := C.on ha
  --> l : Layer x node a  ⊢ (long)
  have arc := nE_ ▸ D_ ▸ hD ▸ l.arc
  --> arc : ∀ i < nE, po_wman (po_edgeAt (6 * node + a) + i) ≤ 4611686018427387904 ∧ po_edge (po_edgeAt (6 * node + a) + i) % 64 < D' ∧ po_edge (po_edgeAt (6 * node + a) + i) / 64 % 64 < D ∧ po_edge (po_edgeAt (6 * node + a) + i) / 4096 % 32 < sp_nOp fam% a
  --> ⊢ (long)
  have hX (q) : (X q)¦mag = min 2251799813685247 (big q) := by rw [X_, ← big_, Nat.add_mul_mod_self_left]; clear * -; /-> ⊢ min 2251799813685247 (big q) % 2251799813685248 = min 2251799813685247 (big q) -/ omega
  have scaled {q M h w o} := scaled_spec (q := q) (M := M) (h := h) (w := w) (o := o) big_ X_
  have same {f i} := span_spec (f := f) (i := i) spanOk_ (all_iff.1 spans)
  --> same : ∀ {f i : ℕ}, f < P' → i < span f % 512 → span (span f / 512 % 16777216 + i) = span f ∧ ident (span f / 512 % 16777216 + i) = ident f
  --> ⊢ (long)
  obtain ⟨O, hO⟩ : ∃ O : ℕ → ℕ, ∀ g, count g / 4294967296 = O g := ⟨_, fun _ => rfl⟩
  obtain ⟨S, hS⟩ : ∃ S : ℕ → ℕ, ∀ i, starts (nRun - i) = S i := ⟨_, fun _ => rfl⟩
  simp only [hO, hS, fiberOk_, spanOk_, all_iff, bit_iff, Shared, ← D_, ← nE_] at ok spans sh each le source_ R_ Mass_ ⊢
  --> ok : ∀ f < P, walk (S (f * D) % 4294967296) % 33554432 < P' * nE ∧ (f = 0 ∨ turn (walk (S ((f - 1) * D) % 4294967296)) < turn (walk (S (f * D) % 4294967296)))
  --> spans : ∀ i < P', span i / 512 % 16777216 ≤ i ∧ i < span i / 512 % 16777216 + span i % 512 ∧ span i / 512 % 16777216 + span i % 512 ≤ P' ∧ (i = span i / 512 % 16777216 ∨ span (i - 1) = span i ∧ ident (i - 1) = ident i) ∧ (i + 1 = span i / 512 % 16777216 + span i % 512 ∨ span (i + 1) = span i)
  --> each : ∀ f < P', … ∧ … ∧ ∀ t < D', O (f * D' + t + 1) - O (f * D' + t) < 128
  --> le : ∑ x_1 ∈ range P', ∑ x_2 ∈ range D', 2 ^ (R' x_1 % 32) * ∑ x_3 ∈ range (O (x_1 * D' + x_2 + 1) - O (x_1 * D' + x_2)), ↑(Y (O (x_1 * D' + x_2) + x_3) % 9223372036854775808) * ((-1) ^ (Y (O (x_1 * D' + x_2) + x_3) / 9223372036854775808 % 2) * basis x node (R' x_1 / 536870912 + x_3 * place) * Psi x node layer suffix a L id (R' x_1 / 32 % 16777216) x_2 + outOf node a x_2 (σ (R' x_1 / 32 % 16777216))) ≤ E
  --> R_ : ∀ (f_1236 : ℕ), R f_1236 = ident (walk (S (f_1236 * D) % 4294967296) % 33554432 / nE) + (walk (S (f_1236 * D) % 4294967296) / 4294967296 % 32 + 536870912 * (walk (S (f_1236 * D) % 4294967296) / 33554432 % 128 * place))
  --> ⊢ (long)
  have run {f t} (hf : f < P) (ht : t < D) := mass_spec (node := node) (a := a) hX (Mass_ _) (light f hf t ht).1 rfl
  simp +contextual only [div_mod] at run
  clear big_ X_ Mass_ ok_ fiberOk_ spanOk_ old
  let slot (f e) := (span f)¦lead * nE + (e * (span f)¦width + (f - (span f)¦lead))
  have input {f t j} (hf : f < P) (ht : t < D) (hj : j < (S (f * D + t))¦count) : let c := walk ((S (f * D + t))¦first + j); ∃ g < P', ∃ e < nE, slot g e = c¦slot ∧ (edge (arc% a e))¦head = t ∧
      turn c = turn (walk (S (f * D))¦first) ∧ ((R f)¦excess = c¦low ∧ (R f)¦node = (suffix (layer a + (R' g)¦node))¦up ∧ (R f)¦key = (R' g)¦key + c¦k * place) ∧
      let i := g * D' + (edge (arc% a e))¦tail; source c¦slot = O (i + 1) - O i + 128 * (R' g)¦excess + 4096 * ((R' g)¦node * nE + e) + 137438953472 * O i := by
    have r := ((run hf ht).2 j hj).1
    have lt := Nat.div_lt_of_lt_mul ((ok f hf).1.trans_eq (mul_comm ..))
    --> lt : walk (S (f * D) % 4294967296) % 33554432 / nE < P'
    specialize R_ f
    --> R_ : R f = ident (walk (S (f * D) % 4294967296) % 33554432 / nE) + (walk (S (f * D) % 4294967296) / 4294967296 % 32 + 536870912 * (walk (S (f * D) % 4294967296) / 33554432 % 128 * place))
    clear run scaled
    generalize walk (_ + j) = c, walk (S (f * D))¦first = b at *
    --> c b : ℕ
    --> R_ : R f = ident (b % 33554432 / nE) + (b / 4294967296 % 32 + 536870912 * (b / 33554432 % 128 * place))
    --> lt : b % 33554432 / nE < P'
    --> ⊢ let c := c; ∃ g < P', ∃ e < nE, slot g e = c % 33554432 ∧ … ∧ turn c = turn b ∧ …
    have top := (spans _ lt).2.2.1
    --> top : span (b % 33554432 / nE) / 512 % 16777216 + span (b % 33554432 / nE) % 512 ≤ P'
    replace same {i} := @same _ i lt
    --> same : ∀ {i : ℕ}, i < span (b % 33554432 / nE) % 512 → span (span (b % 33554432 / nE) / 512 % 16777216 + i) = span (b % 33554432 / nE) ∧ ident (span (b % 33554432 / nE) / 512 % 16777216 + i) = ident (b % 33554432 / nE)
    obtain ⟨-, stop, into⟩ := nE_ ▸ l.into t (hD ▸ ht)
    --> stop : po_edge (po_edgeAt (6 * node + a) + t) / 16777216 % 128 ≤ nE
    --> into : ∀ i < po_edge (po_edgeAt (6 * node + a) + t) / 16777216 % 128, i < po_edge (po_edgeAt (6 * node + a) + t) / 131072 % 128 ∨ po_edge (po_edgeAt (6 * node + a) + i) / 64 % 64 = t
    generalize hg : span (b¦slot / nE) = g at *
    --> g : ℕ;  hg : span (b % 33554432 / nE) = g
    --> r : g / 512 % 16777216 * nE + 33554432 * (b / 33554432 % 128) + 4294967296 * (b / 4294967296 % 32) + po_edge (po_edgeAt (6 * node + a) + t) / 131072 % 128 * (g % 512) ≤ c % 137438953472 ∧ c % 137438953472 < g / 512 % 16777216 * nE + 33554432 * (b / 33554432 % 128) + 4294967296 * (b / 4294967296 % 32) + po_edge (po_edgeAt (6 * node + a) + t) / 16777216 % 128 * (g % 512)
    --> top : g / 512 % 16777216 + g % 512 ≤ P'
    --> same : ∀ {i : ℕ}, i < g % 512 → span (g / 512 % 16777216 + i) = g ∧ ident (g / 512 % 16777216 + i) = ident (b % 33554432 / nE)
    obtain ⟨k, low, o, ho, lo, hi⟩ : c¦k = b¦k ∧ c¦low = b¦low ∧ ∃ o, c¦slot = g¦lead * nE + o ∧ (edge (arc% a t))¦begin * g¦width ≤ o ∧ o < (edge (arc% a t))¦stop * g¦width := by
      have : g¦lead * nE + (edge (arc% a t))¦stop * g¦width ≤ 33554432 := by grw [← few, ← top, stop, add_mul, mul_comm nE]
      clear * - this r
      refine ⟨?_, ?_, c¦slot - g¦lead * nE, ?_⟩ <;> omega
    have pos := Nat.pos_of_lt_mul_left hi
    --> pos : 0 < g % 512
    have he := ((Nat.div_lt_iff_lt_mul pos).2 hi).trans_le stop
    --> he : o / (g % 512) < nE
    have sp : span (c¦slot / nE) = g := by rw [ho, mul_comm, Nat.mul_add_div he.pos, (same (Nat.div_lt_of_lt_mul (by grw [← stop]; exact hi))).1]
    specialize same (o.mod_lt pos)
    --> same : span (g / 512 % 16777216 + o % (g % 512)) = g ∧ ident (g / 512 % 16777216 + o % (g % 512)) = ident (b % 33554432 / nE)
    refine ⟨g¦lead + o % g¦width, by linarith only [top, o.mod_lt pos], _, he, by simp only [slot, same, ho, Nat.add_sub_cancel_left, Nat.div_add_mod'],
      (into _ ((Nat.div_lt_iff_lt_mul pos).2 hi)).resolve_left ((Nat.le_div_iff_mul_le pos).2 lo).not_gt, by rw [turn_, turn_, sp, hg, k], ?_, by rw [source_, sp, ho, Nat.add_sub_cancel_left]⟩
    --> ⊢ R f % 32 = c / 4294967296 % 32 ∧ R f / 32 % 16777216 = suffix (layer a + R' (g / 512 % 16777216 + o % (g % 512)) / 32 % 16777216) / 1099511627776 % 16777216 ∧ R f / 536870912 = R' (g / 512 % 16777216 + o % (g % 512)) / 536870912 + c / 33554432 % 128 * place
    rw [← same.2, ident_, ← k, ← low] at R_
    --> R_ : R f = 32 * (suffix (layer a + R' (g / 512 % 16777216 + o % (g % 512)) / 32 % 16777216) / 1099511627776 % 16777216) + 536870912 * (R' (g / 512 % 16777216 + o % (g % 512)) / 536870912) + (c / 4294967296 % 32 + 536870912 * (c / 33554432 % 128 * place))
    clear * - R_
    omega
  have tag {g e} (hg : g < P') (he : e < nE) := (sh _ (each g hg).1).2.1 e he
  --> tag : ∀ {g e : ℕ}, g < P' → e < nE → R' g / 32 % 16777216 * nE + e < 33554432 ∧ ↑(share1 (R' g / 32 % 16777216 * nE + e)) ≤ 2 ^ 62 * σ (R' g / 32 % 16777216) e ∧ tags1 (R' g / 32 % 16777216 * nE + e) / 2 < po_rows fam% a
  --> ⊢ (long)
  replace scaled {q g e} (hg : g < P') (he : e < nE) {h o} eq := @scaled q _ h _ o eq ((each g hg).2.2 _ (arc e he).2.1) (tag hg he).1 (l.row (tag hg he).2.2).lt
  have tags {f t} (hf : f < P) (ht : t < D) := (run hf ht).1 fun j hj => have ⟨_, hg, _, he, h⟩ := input hf ht hj; (scaled hg he h.2.2.2.2).1.trans_lt (tag hg he).2.2
  --> tags : ∀ {f t : ℕ}, f < P → t < D → Run node a big X (S (f * D + t)) (Mass (f * D + t))  ⊢ (long)
  constructor
  --> ⊢ ∀ f < P, R f / 32 % 16777216 < layer (a + 1 + 1) - layer (a + 1) ∧ Clear node a (R f / 536870912) ∧ ∀ t < D, Run node a big X (S (f * D + t)) (Mass (f * D + t))
  · intro f hf
    --> f : ℕ;  hf : f < P
    obtain ⟨a, b, -⟩ := each _ (Nat.div_lt_of_lt_mul ((ok f hf).1.trans_eq (mul_comm ..)))
    --> nE_ : nE = po_nEdge (6 * node + a✝);  D_ : D' = po_nState (6 * node + a✝)
    --> hD : D = po_nState (6 * node + a✝ + 1);  ha : a✝ < 5
    --> ident_ : ∀ (f_1089 : ℕ), ident f_1089 = 32 * (suffix (layer a✝ + R' f_1089 / 32 % 16777216) / 1099511627776 % 16777216) + 536870912 * (R' f_1089 / 536870912)
    --> bd : Q ∧ Bounded x node layer suffix (a✝ + 1) L' T tot;  l : Layer x node a✝
    --> arc : ∀ i < nE, po_wman (po_edgeAt (6 * node + a✝) + i) ≤ 4611686018427387904 ∧ po_edge (po_edgeAt (6 * node + a✝) + i) % 64 < D' ∧ po_edge (po_edgeAt (6 * node + a✝) + i) / 64 % 64 < D ∧ po_edge (po_edgeAt (6 * node + a✝) + i) / 4096 % 32 < sp_nOp fam% a✝
    --> each : ∀ f < P', R' f / 32 % 16777216 < layer (a✝ + 1) - layer a✝ ∧ (∀ k < 128, Clear node a✝ (R' f / 536870912 + k * place)) ∧ …
    --> le : ∑ x_1 ∈ range P', ∑ x_2 ∈ range D', 2 ^ (R' x_1 % 32) * ∑ x_3 ∈ …, … * (… * Psi x node layer suffix a✝ L id (R' x_1 / 32 % 16777216) x_2 + outOf node a✝ x_2 (σ (R' x_1 / 32 % 16777216))) ≤ E
    --> input : ∀ {f t j : ℕ}, f < P → t < D → … → let c := …; ∃ g < P', ∃ e < nE, slot g e = c % 33554432 ∧ po_edge (po_edgeAt (6 * node + a✝) + e) / 64 % 64 = t ∧ … ∧ (R f % 32 = c / 4294967296 % 32 ∧ R f / 32 % 16777216 = suffix (layer a✝ + R' g / 32 % 16777216) / 1099511627776 % 16777216 ∧ …) ∧ let i := g * D' + po_edge (po_edgeAt (6 * node + a✝) + e) % 64; …
    --> tag : ∀ {g e : ℕ}, g < P' → e < nE → … ∧ … ∧ … < po_rows fam% a✝
    --> tags : ∀ {f t : ℕ}, f < P → t < D → Run node a✝ big X (S (f * D + t)) (Mass (f * D + t))
    --> a : R' (walk (S (f * D) % 4294967296) % 33554432 / nE) / 32 % 16777216 < layer (a✝ + 1) - layer a✝
    --> b : ∀ k < 128, Clear node a✝ (R' (walk (S (f * D) % 4294967296) % 33554432 / nE) / 536870912 + k * place)
    --> ⊢ R f / 32 % 16777216 < layer (a✝ + 1 + 1) - layer (a✝ + 1) ∧ Clear node a✝ (R f / 536870912) ∧ ∀ t < D, Run node a✝ big X (S (f * D + t)) (Mass (f * D + t))
    refine ⟨lt_of_eq_of_lt ?_ (sh _ a).1, Eq.subst ?_ (b (walk (S (f * D))¦first)¦k (Nat.mod_lt _ (by simp))), fun t => tags hf⟩ <;> rw [R_, ident_] <;> clear * - <;> omega
  let run' (g e) := g * D' + (edge (arc% a e))¦tail
  let φ (g e k) := basis x node ((R' g)¦key + k * place) * Ψ (a + 1) L' id (suffix (layer a + (R' g)¦node))¦up (edge (arc% a e))¦head *
    ((-1) ^ (Y (O (run' g e) + k))¦sign * (ψ% a) (tags1 ((R' g)¦node * nE + e)))
  have pos {g e k} (hg : g < P') (he : e < nE) : 0 ≤ 1 + φ g e k := one_add_nonneg <|
    abs_mul_le_one (abs_mul_le_one abs_basis (bd.2.abs (sh _ (each g hg).1).1 ((arc e he).2.2.1.trans_eq hD)).2) (abs_mul_le_one (by simp) (l.row (tag hg he).2.2).abs)
  let place' (a : Σ _ : ℕ × ℕ, ℕ) := (S (a.1.1 * D + a.1.2))¦first + a.2
  refine le_trans (le_of_eq_of_le ?_ ((sum_le_of_inj (s := (range P ×ˢ range D).sigma fun i => range (S (i.1 * D + i.2))¦count)
    (t := (range P' ×ˢ range nE).sigma fun i => range (O (run' i.1 i.2 + 1) - O (run' i.1 i.2)))
    (f := fun i => (2 ^ (R i.1.1)¦excess * big (place' i) : ℕ) * (1 + basis x node (R i.1.1)¦key * Ψ (a + 1) L' id (R i.1.1)¦node i.1.2 * (ψ% a) (X (place' i))¦tag))
    (g := fun i => 2 ^ (R' i.1.1)¦excess * ((Y (O (run' i.1.1 i.1.2) + i.2))¦size * σ (R' i.1.1)¦node i.1.2) * (1 + φ i.1.1 i.1.2 i.2))
    (fun i => ((walk (place' i))¦slot, (walk (place' i))¦k, i.1.2)) (fun i => (slot i.1.1 i.1.2, i.2, (edge (arc% a i.1.2))¦head)) ?_ ?_ ?_).trans_eq ?_)) le
  all_goals simp only [sum_sigma, sum_product, Set.InjOn, mem_coe, Sigma.forall, Prod.forall, mem_sigma, mem_product, mem_range, and_imp, Prod.mk.injEq, place']
  · refine sum_eq fun f hf => sum_eq fun t ht => ?_
    --> f : ℕ;  hf : f < P;  t : ℕ;  ht : t < D  ⊢ (long)
    rw [Nat.cast_sub (light f hf t ht).1.le, (tags hf ht).1, Nat.cast_ofNat, sub_sub_cancel_left, sub_neg_eq_add, Nat.cast_sum, mul_sum, ← sum_add_distrib, mul_sum]
    exact sum_eq fun _ _ => by push_cast; /-> x✝ : x✝¹ < S (f * D + t) / 4294967296 % 4096  ⊢ (long) -/ ring
  · rintro f t j hf ht hj f' _ j' hf' - hj' s k rfl
    --> f t j : ℕ;  hf : f < P;  ht : t < D;  hj : j < S (f * D + t) / 4294967296 % 4096;  f' j' : ℕ
    --> hf' : f' < P;  hj' : j' < S (f' * D + t) / 4294967296 % 4096
    --> s : walk (S (f * D + t) % 4294967296 + j) % 33554432 = walk (S (f' * D + t) % 4294967296 + j') % 33554432
    --> k : walk (S (f * D + t) % 4294967296 + j) / 33554432 % 128 = walk (S (f' * D + t) % 4294967296 + j') / 33554432 % 128
    --> ⊢ ⟨(f, t), j⟩ = ⟨(f', t), j'⟩
    obtain ⟨_, -, _, -, -, -, e, ⟨low, -⟩, -⟩ := input hf ht hj
    --> e : turn (walk (S (f * D + t) % 4294967296 + j)) = turn (walk (S (f * D) % 4294967296))
    --> low : R f % 32 = walk (S (f * D + t) % 4294967296 + j) / 4294967296 % 32
    obtain ⟨_, -, _, -, -, -, e', ⟨low', -⟩, -⟩ := input hf' ht hj'
    --> e' : turn (walk (S (f' * D + t) % 4294967296 + j')) = turn (walk (S (f' * D) % 4294967296))
    --> low' : R f' % 32 = walk (S (f' * D + t) % 4294967296 + j') / 4294967296 % 32
    obtain rfl : f = f' := inj_of_lt (R := fun f => turn (walk (S (f * D))¦first)) (ok · · |>.2) (mem_range.2 hf) (mem_range.2 hf') (e.symm.trans (.trans (by rw [turn_, turn_, s, k]) e'))
    --> ⊢ ⟨(f, t), j⟩ = ⟨(f, t), j'⟩
    rw [((run hf ht).2 j hj).2 j' hj' (by clear * - s k low low'; /-> ⊢ walk (S (f * D + t) % 4294967296 + j) % 137438953472 = walk (S (f * D + t) % 4294967296 + j') % 137438953472 -/ omega)]
  --> ⊢ ∀ (a b b_1 : ℕ), a < P' → b < nE → b_1 < O (run' a b + 1) - O (run' a b) → 0 ≤ 2 ^ (R' a % 32) * (↑(Y (O (run' a b) + b_1) % 9223372036854775808) * σ (R' a / 32 % 16777216) b) * (1 + φ a b b_1)
  · intro g e k hg he _
    --> g e : ℕ;  hg : g < P';  he : e < nE;  a✝ : k < O (run' g e + 1) - O (run' g e)
    --> ⊢ 0 ≤ 2 ^ (R' g % 32) * (↑(Y (O (run' g e) + k) % 9223372036854775808) * σ (R' g / 32 % 16777216) e) * (1 + φ g e k)
    have : 0 ≤ σ (R' g)¦node e := by linarith only [(Nat.cast_nonneg _).trans (tag hg he).2.1]
    exact mul_nonneg (by positivity) (pos hg he)
  · intro f t j hf ht hj
    --> f t j : ℕ;  hf : f < P;  ht : t < D;  hj : j < S (f * D + t) / 4294967296 % 4096  ⊢ (long)
    obtain ⟨g, hg, e, he, s, rfl, -, hR, eq⟩ := input hf ht hj
    --> g : ℕ;  hg : g < P';  e : ℕ;  he : e < nE;  ht : po_edge (po_edgeAt (6 * node + a) + e) / 64 % 64 < D
    --> hj : j < S (f * D + po_edge (po_edgeAt (6 * node + a) + e) / 64 % 64) / 4294967296 % 4096
    --> s : slot g e = walk (S (f * D + po_edge (po_edgeAt (6 * node + a) + e) / 64 % 64) % 4294967296 + j) % 33554432
    --> hR : R f % 32 = walk (S (f * D + po_edge (po_edgeAt (6 * node + a) + e) / 64 % 64) % 4294967296 + j) / 4294967296 % 32 ∧ R f / 32 % 16777216 = suffix (layer a + R' g / 32 % 16777216) / 1099511627776 % 16777216 ∧ R f / 536870912 = R' g / 536870912 + walk (S (f * D + po_edge (po_edgeAt (6 * node + a) + e) / 64 % 64) % 4294967296 + j) / 33554432 % 128 * place
    --> eq : let i := g * D' + po_edge (po_edgeAt (6 * node + a) + e) % 64; source (walk (S (f * D + po_edge (po_edgeAt (6 * node + a) + e) / 64 % 64) % 4294967296 + j) % 33554432) = O (i + 1) - O i + 128 * (R' g % 32) + 4096 * (R' g / 32 % 16777216 * nE + e) + 137438953472 * O i
    --> ⊢ (long)
    refine (scaled hg he eq).2.imp (by simp +contextual) fun ⟨lt, le, sign⟩ => ⟨⟨(g, e), _⟩, ⟨⟨hg, he⟩, lt⟩, ⟨s, rfl, rfl⟩, ?_⟩
    --> lt : walk (S (f * D + po_edge (po_edgeAt (6 * node + a) + e) / 64 % 64) % 4294967296 + j) / 33554432 % 128 < O (g * D' + po_edge (po_edgeAt (6 * node + a) + e) % 64 + 1) - O (g * D' + po_edge (po_edgeAt (6 * node + a) + e) % 64)
    --> sign : ∀ (v : ℕ) (y : ℝ), ψ v y (X (S (f * D + po_edge (po_edgeAt (6 * node + a) + e) / 64 % 64) % 4294967296 + j) / 2251799813685248 % 8192) = (-1) ^ (Y (O (g * D' + po_edge (po_edgeAt (6 * node + a) + e) % 64) + walk (S (f * D + po_edge (po_edgeAt (6 * node + a) + e) / 64 % 64) % 4294967296 + j) / 33554432 % 128) / 9223372036854775808 % 2) * ψ v y (tags1 (R' g / 32 % 16777216 * nE + e))
    --> ⊢ (long)
    simp only [hR, sign]
    refine mul_le_mul_of_nonneg_right ?_ (pos hg he)
    --> ⊢ ↑(2 ^ (walk (S (f * D + po_edge (po_edgeAt (6 * node + a) + e) / 64 % 64) % 4294967296 + j) / 4294967296 % 32) * big (S (f * D + po_edge (po_edgeAt (6 * node + a) + e) / 64 % 64) % 4294967296 + j)) ≤ 2 ^ (R' g % 32) * (↑(Y (O (run' g e) + walk (S (f * D + po_edge (po_edgeAt (6 * node + a) + e) / 64 % 64) % 4294967296 + j) / 33554432 % 128) % 9223372036854775808) * σ (R' g / 32 % 16777216) e)
    grw [le, Nat.cast_mul, (HI_bounds ..).1, (tag hg he).2.1]
    --> ⊢ ↑(2 ^ (R' g % 32)) * (↑(Y (O (g * D' + … % 64) + …) % 9223372036854775808) * (2 ^ 62 * σ (R' g / 32 % 16777216) e) / 2 ^ 62) ≤ 2 ^ (R' g % 32) * (↑(Y (O (run' g e) + walk (S (f * D + po_edge (po_edgeAt (6 * node + a) + e) / 64 % 64) % 4294967296 + j) / 33554432 % 128) % 9223372036854775808) * σ (R' g / 32 % 16777216) e)
    exact le_of_eq (by push_cast [run']; /-> ⊢ 2 ^ (R' g % 32) * … = 2 ^ (R' g % 32) * (↑(Y (O (g * D' + … % 64) + walk (S (f * D + po_edge (po_edgeAt (6 * node + a) + e) / 64 % 64) % 4294967296 + j) / 33554432 % 128) % 9223372036854775808) * σ (R' g / 32 % 16777216) e) -/ ring)
  refine sum_eq fun g hg => (sum_fiberwise_of_maps_to (fun e he => mem_range.2 (arc e (mem_range.1 he)).2.1) _).symm.trans (sum_eq fun s _ => ?_)
  --> g : ℕ;  hg : g < P';  s : ℕ;  x✝ : s < D'  ⊢ (long)
  simp only [(sh _ (each g hg).1).2.2, outOf, ← sum_filter, ← nE_, mul_sum, ← sum_add_distrib]
  rw [sum_comm (s := range _)]
  refine sum_congr rfl fun e he => ?_
  --> e : ℕ;  he : e ∈ {i ∈ range nE | po_edge (po_edgeAt (6 * node + a) + i) % 64 = s}  ⊢ (long)
  obtain rfl := (mem_filter.1 he).2
  --> x✝ : po_edge (po_edgeAt (6 * node + a) + e) % 64 < D'
  --> he : e ∈ {i ∈ range nE | po_edge (po_edgeAt (6 * node + a) + i) % 64 = po_edge (po_edgeAt (6 * node + a) + e) % 64}
  --> ⊢ (long)
  exact sum_eq fun _ _ => by ring

#pace "Po.levels_spec Po.trie_spec Po.lift_word Po.parts_bounds Po.sum_pairs Po.run_dot Po.run_near Po.expand_spec Po.mass_spec Po.span_spec Po.scaled_spec Po.gather_spec"
omit H in theorem formed_bad : given% L5_ nPoint v ok_ word_, ∀ {x Q O} (C : Ctx x node) (old : ok' = 1 → Q ∧ D = nState (6 * node + 5) ∧ (job% Formed) 5 L5 1 E P D place R O Y)
    (h : ok = 1), Bad x node G P place O (fun f => (R f)¦key) Y word := by
  names
  --> node : ℕ;  layer suffix : ℕ → ℕ;  L5 : ℕ → ℕ → ℕ;  L5_ : ∀ (x_729 s_730 : ℕ), L5 x_729 s_730 = 0
  --> P D : ℕ;  R Y : ℕ → ℕ;  E : ℝ;  place ok' v G ok : ℕ
  --> ok_ : ok = if ok' = 1 ∧ E / po_R2 v < ↑G then 1 else 0;  word : ℕ → ℕ → ℕ
  --> word_ : ∀ (f_2324 y_2325 : ℕ), word f_2324 y_2325 = if y_2325 / 9223372036854775808 % 2 = 0 then 288230378299195392 + po_shift (y_2325 % 9223372036854775808) (R f_2324 % 32) v else 288230378299195392 - po_shift (y_2325 % 9223372036854775808) (R f_2324 % 32) v
  --> x : ℕ → ℝ;  Q : Prop;  O : ℕ → ℕ;  C : Ctx x node
  --> old : ok' = 1 → Q ∧ D = po_nState (6 * node + 5) ∧ Formed x node layer suffix 5 L5 1 E P D place R O Y
  --> h : ok = 1
  obtain ⟨h, lt⟩ := bit (via ok_ h)
  --> h : ok' = 1;  lt : E / po_R2 v < ↑G
  obtain ⟨-, rfl, -, le⟩ := old h
  --> old : ok' = 1 → Q ∧ po_nState (6 * node + 5) = po_nState (6 * node + 5) ∧ Formed x node layer suffix 5 L5 1 E P (po_nState (6 * node + 5)) place R O Y
  simp only [C.ok.2.2.2.1, sum_range_one, mul_one, add_zero, mul_sum] at le
  --> le : ∑ x_1 ∈ range P, ∑ x_2 ∈ range (O (x_1 + 1) - O x_1), 2 ^ (R x_1 % 32) * (↑(Y (O x_1 + x_2) % 9223372036854775808) * ((-1) ^ (Y (O x_1 + x_2) / 9223372036854775808 % 2) * basis x node (R x_1 / 536870912 + x_2 * place) * Psi x node layer suffix 5 L5 id (R x_1 / 32 % 16777216) 0 + 1 (R x_1 / 32 % 16777216) 0)) ≤ E
  grw [R2, ← le, sum_div] at lt
  --> lt : ∑ i ∈ range P, (∑ x_1 ∈ range (O (i + 1) - O i), 2 ^ (R i % 32) * (↑(Y (O i + x_1) % 9223372036854775808) * ((-1) ^ (Y (O i + x_1) / 9223372036854775808 % 2) * basis x node (R i / 536870912 + x_1 * place) * Psi x node layer suffix 5 L5 id (R i / 32 % 16777216) 0 + 1 (R i / 32 % 16777216) 0))) / 2 ^ v < ↑G
  refine lt_of_le_of_lt (sum_le fun f _ => le_of_le_of_eq (sum_le fun k _ => ?_) (sum_div ..).symm) lt
  --> f : ℕ;  x✝¹ : f < P;  k : ℕ;  x✝ : k < O (f + 1) - O f
  --> ⊢ lift (basis x node ((fun f => R f / 536870912) f + k * place)) (val (word f (Y (O f + k)))) ≤ 2 ^ (R f % 32) * (↑(Y (O f + k) % 9223372036854775808) * ((-1) ^ (Y (O f + k) / 9223372036854775808 % 2) * basis x node (R f / 536870912 + k * place) * Psi x node layer suffix 5 L5 id (R f / 32 % 16777216) 0 + 1 (R f / 32 % 16777216) 0)) / 2 ^ v
  beta_reduce
  --> ⊢ lift (basis x node (R f / 536870912 + k * place)) (val (word f (Y (O f + k)))) ≤ …
  generalize Y _ = y
  --> y : ℕ
  --> ⊢ lift … (val (word f y)) ≤ 2 ^ (R f % 32) * (↑(y % 9223372036854775808) * ((-1) ^ (y / 9223372036854775808 % 2) * … * … + 1 (R f / 32 % 16777216) 0)) / 2 ^ v
  refine (lift_word (a := 2 ^ (R f)¦excess * y¦size / 2 ^ v * (-1) ^ y¦sign) (m := shift y¦size (R f)¦excess v) abs_basis ?_ ?_).trans_eq ?_
  --> ⊢ ↑(po_shift (y % 9223372036854775808) (R f % 32) v) ≤ |2 ^ (R f % 32) * ↑(y % 9223372036854775808) / 2 ^ v * …|
  · simp [abs_div, le_div_iff₀']
    --> ⊢ 2 ^ v * ↑(po_shift (y % 9223372036854775808) (R f % 32) v) ≤ 2 ^ (R f % 32) * ↑(y % 9223372036854775808)
    exact_mod_cast shift_le ..
  --> ⊢ 0 ≤ 2 ^ (R f % 32) * ↑(y % 9223372036854775808) / 2 ^ v * … ∧ word f y = 288230378299195392 + po_shift (y % 9223372036854775808) (R f % 32) v ∨ 2 ^ (R f % 32) * ↑(y % 9223372036854775808) / 2 ^ v * (-1) ^ (y / 9223372036854775808 % 2) ≤ 0 ∧ word f y = 288230378299195392 - po_shift (y % 9223372036854775808) (R f % 32) v
  · exact (y / B).mod_two_eq_zero_or_one.imp (fun h => by simp [word_, h]; positivity) fun h => by simp [word_, h]; /-> h : y / 9223372036854775808 % 2 = 1  ⊢ 0 ≤ 2 ^ (R f % 32) * ↑(y % 9223372036854775808) / 2 ^ v -/ positivity
  --> ⊢ lift … (2 ^ (R f % 32) * ↑(y % 9223372036854775808) / 2 ^ v * …) = 2 ^ (R f % 32) * (↑(y % 9223372036854775808) * ((-1) ^ (y / 9223372036854775808 % 2) * … * … + 1 (R f / 32 % 16777216) 0)) / 2 ^ v
  · simp [lift, abs_div, Psi, Γ, Λ, L5_, ex]
    --> ⊢ … * (2 ^ (R f % 32) * ↑(y % 9223372036854775808) / 2 ^ v * (-1) ^ (y / 9223372036854775808 % 2)) + 2 ^ (R f % 32) * ↑(y % 9223372036854775808) / 2 ^ v = 2 ^ (R f % 32) * (↑(y % 9223372036854775808) * ((-1) ^ (y / 9223372036854775808 % 2) * basis x node (R f / 536870912 + k * place) + 1)) / 2 ^ v
    ring

end
end Po
end

section -- Pos3.Scheme



/-! The macro `schemes`. -/

namespace Po
open Finset Numerics
noncomputable section

variable {v m n z h i j k : ℕ} {u w y : ℝ} {f g : ℕ → ℝ}

#pace "Po.trie_spec Po.lift_word Po.parts_bounds Po.sum_pairs Po.run_dot Po.run_near Po.expand_spec Po.mass_spec Po.span_spec Po.scaled_spec Po.gather_spec Po.formed_bad"
theorem Mix.const (h : Mix m g) (e : ℝ) : ∑ j ∈ range m, g j * e = e := by rw [← sum_mul, h.2, one_mul]

#pace "Po.lift_word Po.parts_bounds Po.sum_pairs Po.run_dot Po.run_near Po.expand_spec Po.mass_spec Po.span_spec Po.scaled_spec Po.gather_spec Po.formed_bad Po.Mix.const"
theorem Cheb.ite {p : Prop} [Decidable p] (h : Cheb u n f y) : Cheb u n (fun i => if p then 0 else f i) (if p then 0 else y) := by
  split
  --> h✝ : p  ⊢ Cheb u n (fun i => 0) 0
  exacts [by simp [Cheb], h]

#pace "Po.parts_bounds Po.sum_pairs Po.run_dot Po.run_near Po.expand_spec Po.mass_spec Po.span_spec Po.scaled_spec Po.gather_spec Po.formed_bad Po.Mix.const Po.Cheb.ite"
theorem cell_spec (ret_ : 1 = cellOk v z h) (up : Monotone (brk v)) (hu : |u| ≤ 1) (hy : |y| ≤ 1) (hw : w = 32768 * (y + 1))
    (e : w = brk v z + (brk v (z + 1) - brk v z) * (2 * h + 1 + u) / (2 * parts v)) (h0 : brk v z ≤ w) (h1 : w ≤ brk v (z + 1)) : ∃ g, Mix (degree v + 1) g ∧
    ∀ k < NP, Near (Tch y k) (∑ i ∈ range (degree v + 1), coeff v (z + i) k * g i) (err v k) := by
  reading (just x0_ x1_ mid_ half_ C_ cutOk_ moved_ modeOk_; subst d_)
  --> x0 : ℝ
  --> x0_ : x0 = ↑(po_brk v z) + (↑(po_brk v (z + 1)) - ↑(po_brk v z)) * ↑(2 * h + 1) / ↑(2 * po_parts v)
  --> x1 : ℝ;  x1_ : x1 = (↑(po_brk v (z + 1)) - ↑(po_brk v z)) / ↑(2 * po_parts v);  mid : ℝ
  --> mid_ : mid = 2 * x0 / 65536 - 1;  half : ℝ;  half_ : half = 2 * x1 / 65536;  modes left right : ℕ
  --> CT C : ℕ → ℕ → ℕ
  --> C_ : ∀ (k_271 i_272 : ℕ), C k_271 i_272 = if k_271 < i_272 then 4611686018427387904 else CT k_271 i_272
  --> cutOk : ℕ;  moved : ℕ → ℕ → ℕ → ℝ → ℝ → ℝ → ℝ
  --> moved_ : ∀ (r_278 i_279 c_280 : ℕ) (below_281 at_282 above_283 : ℝ), moved r_278 i_279 c_280 below_281 at_282 above_283 = ((x0 - ↑(po_brk v (z + i_279 - r_278))) * at_282 + x1 * po_timesU c_280 below_281 above_283) / (↑(po_brk v (z + i_279 + 1)) - ↑(po_brk v (z + i_279 - r_278)))
  --> spline : ℕ → ℕ → ℕ → ℝ;  modeOk : ℕ → ℝ → ℕ
  --> ret_ : 1 = if cutOk = 1 ∧ ∀ k_303 < po_NP, modeOk k_303 (8 / ↑(po_W (po_base v * (po_NP + 64) + 64 + k_303))) = 1 then 1 else 0
  --> this✝ : True
  replace e : w = x0 + x1 * u := by rw [e, x0_, x1_]; push_cast; /-> ⊢ ↑(po_brk v z) + (↑(po_brk v (z + 1)) - ↑(po_brk v z)) * (2 * ↑h + 1 + u) / (2 * ↑(po_parts v)) = ↑(po_brk v z) + (↑(po_brk v (z + 1)) - ↑(po_brk v z)) * (2 * ↑h + 1) / (2 * ↑(po_parts v)) + (↑(po_brk v (z + 1)) - ↑(po_brk v z)) / (2 * ↑(po_parts v)) * u -/ ring
  have splines (r : ℕ) : ∃ g, Mix (r + 1) g ∧ (∀ i, r < i → g i = 0) ∧ ∀ i, Cheb u (r + 1) (spline r i) (g i) := by
    induction r with
    --> ⊢ ∃ g, Mix (0 + 1) g ∧ (∀ (i : ℕ), 0 < i → g i = 0) ∧ ∀ (i : ℕ), Cheb u (0 + 1) (spline 0 i) (g i)
    | zero => exact ⟨fun i => if 0 < i then 0 else 1, ⟨fun _ => by positivity, by simp⟩, fun _ h => if_pos h, fun i => Cheb.one.ite.congr (fun c => by rw [spline_]; cases c <;> simp) rfl⟩
    | succ r ih =>
      --> ih : ∃ g, Mix (r + 1) g ∧ (∀ (i : ℕ), r < i → g i = 0) ∧ ∀ (i : ℕ), Cheb u (r + 1) (spline r i) (g i)
      --> ⊢ ∃ g, Mix (r + 1 + 1) g ∧ (∀ (i : ℕ), r + 1 < i → g i = 0) ∧ ∀ (i : ℕ), Cheb u (r + 1 + 1) (spline (r + 1) i) (g i)
      obtain ⟨g, mix, zero, ih⟩ := ih
      --> g : ℕ → ℝ;  mix : Mix (r + 1) g;  zero : ∀ (i : ℕ), r < i → g i = 0
      --> ih : ∀ (i : ℕ), Cheb u (r + 1) (spline r i) (g i)
      let Δ (j : ℕ) : ℝ := brk v (z + j + 1) - brk v (z + j - r)
      let φ (j : ℕ) := if r + 1 ≤ j then 0 else (w - brk v (z + j - r)) / Δ j * g j
      have share (j : ℕ) : 0 ≤ φ j ∧ φ j ≤ g j := by
        have a : 0 ≤ w - brk v (z + j - r) ∨ r + 1 ≤ j := (le_or_gt j r).imp_left fun _ => by grw [← h0, @up _ z (by omega), sub_self]
        have b : w - brk v (z + j - r) ≤ Δ j := by grw [h1, @up (z + 1) (z + j + 1) (by omega)]
        unfold φ
        --> ⊢ (0 ≤ if r + 1 ≤ j then 0 else (w - ↑(po_brk v (z + j - r))) / Δ j * g j) ∧ (if r + 1 ≤ j then 0 else (w - ↑(po_brk v (z + j - r))) / Δ j * g j) ≤ g j
        split
        --> h✝ : r + 1 ≤ j  ⊢ 0 ≤ 0 ∧ 0 ≤ g j
        exacts [⟨le_rfl, mix.1 j⟩, have a := a.resolve_right ‹_›; ⟨mul_nonneg (div_nonneg a (a.trans b)) (mix.1 j), mul_le_of_le_one_left (mix.1 j) (div_le_one_of_le₀ b (a.trans b))⟩]
      have flow (j : ℕ) : Cheb u (r + 2) (fun c => if r + 1 ≤ j then 0 else moved r j c (spline r j (c - 1)) (spline r j c) (spline r j (c + 1))) (φ j) := .ite <| by
        --> j : ℕ
        --> ⊢ Cheb u (r + 2) (fun c => moved r j c (spline r j (c - 1)) (spline r j c) (spline r j (c + 1))) ((w - ↑(po_brk v (z + j - r))) / Δ j * g j)
        convert ((ih j).times hu).lin (ih j) (by omega) (x1 / Δ j) ((x0 - brk v (z + j - r)) / Δ j) using 1 <;> (try ext) <;> simp only [moved_, e, Δ] <;> ring
      refine ⟨fun i => g i - φ i + if i = 0 then 0 else φ (i - 1), ⟨fun i => add_nonneg (sub_nonneg.2 (share i).2) (ite_nonneg le_rfl (share _).1), ?_⟩, fun i hi => ?_, fun i =>
        (((flow (i - 1)).ite (p := i = 0)).lin ((flow i).lin (ih i) (by omega) (-1) 1) le_rfl 1 1).congr (fun c => ?_) (by ring)⟩
      --> ⊢ ∑ j ∈ range (r + 1 + 1), (fun i => g i - φ i + if i = 0 then 0 else φ (i - 1)) j = 1
      · rw [sum_add_distrib, sum_range_succ, sum_range_succ' _ (r + 1)]
        --> ⊢ ∑ x ∈ range (r + 1), (g x - φ x) + (g (r + 1) - φ (r + 1)) + ((∑ k ∈ range (r + 1), if k + 1 = 0 then 0 else φ (k + 1 - 1)) + if 0 = 0 then 0 else φ (0 - 1)) = 1
        simp [mix.2, zero, φ]
      --> i : ℕ;  hi : r + 1 < i  ⊢ (fun i => g i - φ i + if i = 0 then 0 else φ (i - 1)) i = 0
      · simp [φ, zero i, (by omega : r < i ∧ r < i - 1)]
      --> i c : ℕ
      --> ⊢ spline (r + 1) i c = if r + 1 < c then 0 else (1 * if i = 0 then 0 else if r + 1 ≤ i - 1 then 0 else moved r (i - 1) c (spline r (i - 1) (c - 1)) (spline r (i - 1) c) (spline r (i - 1) (c + 1))) + 1 * ((-1 * if r + 1 ≤ i then 0 else moved r i c (spline r i (c - 1)) (spline r i c) (spline r i (c + 1))) + 1 * spline r i c)
      · rw [spline_]
        by_cases hi : r + 1 < i
        --> hi : r + 1 < i  ⊢ (long)
        · simp [hi, (by omega : r < i ∧ r < i - 1), (spline_ r i c).trans (if_pos (by omega))]
        --> hi : ¬r + 1 < i  ⊢ (long)
        · simp only [hi, false_or, r.add_one_ne_zero, if_false, Nat.add_sub_cancel]
          exact if_congr .rfl rfl (by ring)
  obtain ⟨g, mix, -, hg⟩ := splines (degree v)
  --> g : ℕ → ℝ;  mix : Mix (po_degree v + 1) g
  --> hg : ∀ (i : ℕ), Cheb u (po_degree v + 1) (spline (po_degree v) i) (g i)
  refine ⟨g, mix, fun k hk => ?_⟩
  --> k : ℕ;  hk : k < po_NP
  obtain ⟨-, h⟩ | ⟨lt, h⟩ := bit (via (modeOk_ ..) ((bit ret_.symm).2 k hk))
  --> ret_✝ : 1 = po_cellOk v z h✝
  --> x0_ : x0 = ↑(po_brk v z) + (↑(po_brk v (z + 1)) - ↑(po_brk v z)) * ↑(2 * h✝ + 1) / ↑(2 * po_parts v)
  --> h : ∑ i_299 ∈ range (po_degree v + 1), |po_full (po_W ((po_base v + (z + i_299 + 2)) * (po_NP + 64) + 64 + k))| + 1 ≤ 8 / ↑(po_W (po_base v * (po_NP + 64) + 64 + k))
  · refine (abs_sub _ _).trans ((add_le_add abs_Tch ((abs_sum_le_sum_abs _ _).trans (sum_le_sum fun j hj => ?_))).trans ((add_comm _ _).trans_le h))
    --> j : ℕ;  hj : j ∈ range (po_degree v + 1)
    --> ⊢ |coeff v (z + j) k * g j| ≤ |po_full (po_W ((po_base v + (z + j + 2)) * (po_NP + 64) + 64 + k))|
    grw [abs_mul, abs_of_nonneg (mix.1 j), single_le_sum (fun j _ => mix.1 j) hj, mix.2, mul_one, coeff, row]
  --> ret_✝ : 1 = po_cellOk v z h✝
  --> x0_ : x0 = ↑(po_brk v z) + (↑(po_brk v (z + 1)) - ↑(po_brk v z)) * ↑(2 * h✝ + 1) / ↑(2 * po_parts v)
  --> lt : k < modes
  obtain ⟨_, c, near⟩ := cut_near C_ (bit (via cutOk_ (bit ret_.symm).1)) hu hy (by rw [mid_, half_]; linarith) lt
  --> c : Cheb u (k + 1) (fun i => po_wt (C k i)) w✝
  --> near : Near (Tch y k) w✝ (↑k * ↑k * (↑k + 1) / 2 ^ 54)
  refine (near.trans ((c.grow (m := degree v + 1 + (k - degree v)) (by omega)).near (.sum (fun i _ => hg i) _) (by omega))).cast rfl (le_of_eq_of_le ?_ h)
  rw [sum_range_add, sum_eq fun i hi => by rw [if_pos hi], sum_eq (n := k - _) fun i hi => by rw [C_, if_neg (by omega), if_neg (by omega), sub_zero, wt, abs_div], ← sum_div]
  push_cast [cast_dist, coeff, row, Nat.abs_ofNat]
  ring

variable [H : Base]

#pace "Po.sum_pairs Po.run_dot Po.run_near Po.expand_spec Po.mass_spec Po.span_spec Po.scaled_spec Po.gather_spec Po.formed_bad Po.Mix.const Po.Cheb.ite Po.cell_spec"
theorem scheme_fit (hv : v < nScheme) (hy : |y| ≤ 1) (h0 : brk v i ≤ spot 32768 y) (h1 : spot 32768 y < brk v (j - degree v)) :
    ∃ z, (∀ k < degree v + 1, i ≤ z + k ∧ z + k < j ∧ z + k < cols v ∧ brk v (z + k - degree v) ≤ spot 32768 y) ∧
      ∃ g, Mix (degree v + 1) g ∧ ∀ k < NP, Near (Tch y k) (∑ i ∈ range (degree v + 1), coeff v (z + i) k * g i) (err v k) := by
  obtain ⟨-, -, pos, -, -, -, ok⟩ := bit H.schemes v hv
  --> pos : 0 < po_parts v
  --> ok : ∀ z_307 < po_cols v - po_degree v, po_brk v z_307 < po_brk v (z_307 + 1) ∧ ∀ h_308 < po_parts v, po_cellOk v z_307 h_308 = 1
  have last (z : ℕ) (h : ¬z < cols v - degree v) : brk v z = brk v (z + 1) := by simp only [brk]; congr 2; /-> ⊢ min z (po_cols v - po_degree v) = min (z + 1) (po_cols v - po_degree v) -/ omega
  have up : Monotone (brk v) := monotone_nat_of_le_succ fun z => by_cases (fun h => (ok z h).1.le) fun h => (last z h).le
  obtain ⟨z, a, b, h0, h1⟩ := crossing _ (up.reflect_lt (h0.trans_lt h1)).le h0 h1
  --> z : ℕ;  a : i ≤ z;  b : z < j - po_degree v;  h0 : po_brk v z ≤ spot 32768 y
  --> h1 : spot 32768 y < po_brk v (z + 1)
  have hz := not_not.1 (mt (last z) (by omega))
  --> hz : z < po_cols v - po_degree v
  have l := And.intro h0 (Nat.add_one_le_of_lt h1)
  --> l : po_brk v z ≤ spot 32768 y ∧ spot 32768 y + 1 ≤ po_brk v (z + 1)
  have s := spot_bounds 32768 hy
  --> s : ↑(spot 32768 y) ≤ ↑32768 * (y + 1) ∧ ↑32768 * (y + 1) ≤ ↑(spot 32768 y) + 1
  rify at l s
  --> s : ↑(spot 32768 y) ≤ 32768 * (y + 1) ∧ 32768 * (y + 1) ≤ ↑(spot 32768 y) + 1
  --> l : ↑(po_brk v z) ≤ ↑(spot 32768 y) ∧ ↑(spot 32768 y) + 1 ≤ ↑(po_brk v (z + 1))
  have mem : brk v z ≤ 32768 * (y + 1) ∧ 32768 * (y + 1) ≤ brk v (z + 1) := by constructor <;> linarith
  obtain ⟨t, ⟨t0, t1⟩, ht⟩ := (Icc_subset_segment.trans (segment_eq_image' ℝ (E := ℝ) ..).le) mem
  --> t : ℝ;  ht : (fun θ => ↑(po_brk v z) + θ • (↑(po_brk v (z + 1)) - ↑(po_brk v z))) t = 32768 * (y + 1)
  --> t0 : 0 ≤ t;  t1 : t ≤ 1
  obtain ⟨h, hh, hu⟩ : ∃ h < parts v, |2 * (t * parts v) - (2 * h + 1)| ≤ 1 := by
    refine ⟨min ⌊t * parts v⌋₊ (parts v - 1), by omega, ?_⟩
    --> ⊢ |2 * (t * ↑(po_parts v)) - (2 * ↑(min ⌊t * ↑(po_parts v)⌋₊ (po_parts v - 1)) + 1)| ≤ 1
    have := Nat.floor_le (a := t * parts v) (by positivity)
    --> this : ↑⌊t * ↑(po_parts v)⌋₊ ≤ t * ↑(po_parts v)
    have := Nat.lt_floor_add_one (t * parts v)
    --> this : t * ↑(po_parts v) < ↑⌊t * ↑(po_parts v)⌋₊ + 1
    have := mul_le_of_le_one_left (parts v).cast_nonneg t1
    --> this : t * ↑(po_parts v) ≤ ↑(po_parts v)
    rw [Nat.cast_min, Nat.cast_pred pos]
    --> ⊢ |2 * (t * ↑(po_parts v)) - (2 * min (↑⌊t * ↑(po_parts v)⌋₊) (↑(po_parts v) - 1) + 1)| ≤ 1
    clear ok last
    grind
  obtain ⟨g, mix, near⟩ := cell_spec ((ok z hz).2 h hh).symm up hu hy rfl (by simp [← ht]; field_simp) mem.1 mem.2
  --> g : ℕ → ℝ;  mix : Mix (po_degree v + 1) g
  --> near : ∀ k < po_NP, Near (Tch y k) (∑ i ∈ range (po_degree v + 1), coeff v (z + i) k * g i) (err v k)
  exact ⟨z, fun k hk => ⟨by omega, by omega, by omega, (up (by omega)).trans h0⟩, g, mix, near⟩

#pace "Po.run_dot Po.run_near Po.expand_spec Po.mass_spec Po.span_spec Po.scaled_spec Po.gather_spec Po.formed_bad Po.Mix.const Po.Cheb.ite Po.cell_spec Po.scheme_fit"
theorem mirror_fit (hv : v < nScheme) (hu : |u| ≤ 1) (h0 : brk v i ≤ spot 32768 (-|u|)) (h1 : spot 32768 (-|u|) < brk v ((if j = (cols v + 1) / 2 then cols v - i else j) - degree v)) :
    ∃ J σ : ℕ → ℕ, (∀ k < degree v + 1, i ≤ J k ∧ J k < j ∧ J k < cols v) ∧ ∃ g, Mix (degree v + 1) g ∧
      ∀ k < NP, Near (Tch u k) (∑ i ∈ range (degree v + 1), coeff v (J i) k * (((-1) ^ k) ^ σ i * g i)) (err v k) := by
  obtain ⟨z, mem, g, mix, near⟩ := scheme_fit hv (by simpa) h0 h1
  --> z : ℕ
  --> mem : ∀ k < po_degree v + 1, i ≤ z + k ∧ (z + k < if j = (po_cols v + 1) / 2 then po_cols v - i else j) ∧ z + k < po_cols v ∧ po_brk v (z + k - po_degree v) ≤ spot 32768 (-|u|)
  --> g : ℕ → ℝ;  mix : Mix (po_degree v + 1) g
  --> near : ∀ k < po_NP, Near (Tch (-|u|) k) (∑ i ∈ range (po_degree v + 1), coeff v (z + i) k * g i) (err v k)
  obtain ⟨s, hs⟩ : ∃ s : ℕ, ∀ k, Tch u k = ((-1) ^ k) ^ s * Tch (-|u|) k := by
    obtain e | e := abs_choice u
    --> e : |u| = u
    · exact ⟨1, fun k => by simp [e, Tch, Real.arccos_neg, mul_sub, Real.cos_nat_mul_pi_sub, ← mul_assoc, ← mul_pow]⟩
    --> e : |u| = -u
    · exact ⟨0, by simp [e]⟩
  have (m : ℕ) (hm : m < degree v + 1) : ∃ J σ : ℕ, (i ≤ J ∧ J < j ∧ J < cols v) ∧ ∀ k < NP, coeff v (z + m) k = ((-1) ^ k) ^ σ * coeff v J k := by
    specialize mem m hm
    --> mem : i ≤ z + m ∧ (z + m < …) ∧ z + m < po_cols v ∧ po_brk v (z + m - po_degree v) ≤ spot 32768 (-|u|)
    by_cases c : z + m < j
    --> c : z + m < j
    · exact ⟨z + m, 0, by omega, by simp⟩
    --> c : ¬z + m < j
    refine ⟨cols v - 1 - (z + m), 1, by split at mem <;> omega, fun k hk => ?_⟩
    --> k : ℕ;  hk : k < po_NP  ⊢ coeff v (z + m) k = ((-1) ^ k) ^ 1 * coeff v (po_cols v - 1 - (z + m)) k
    have := (bit (bit ((bit H.schemes v hv).2.2.2.2.2.1 (cols v - 1 - (z + m)) (by omega)) k hk)).1
    rw [show cols v + 1 - (cols v - 1 - (z + m)) = z + m + 2 by omega] at this
    split_ifs at this with c <;> simp [coeff, row, this, neg_one_pow_eq_ite, Nat.even_iff, c]
  choose! J σ hJ e using this
  --> J σ : ℕ → ℕ;  hJ : ∀ m < po_degree v + 1, i ≤ J m ∧ J m < j ∧ J m < po_cols v
  --> e : ∀ m < po_degree v + 1, ∀ k < po_NP, coeff v (z + m) k = ((-1) ^ k) ^ σ m * coeff v (J m) k
  exact ⟨J, (σ · + s), hJ, g, mix, fun k hk => ((near k hk).shrink (by simp)).cast (congrArg₂ _ (hs k) ((sum_eq fun m hm => by rw [e m hm k hk]; ring).trans (mul_sum ..).symm)) le_rfl⟩

#pace "Po.run_near Po.expand_spec Po.mass_spec Po.span_spec Po.scaled_spec Po.gather_spec Po.formed_bad Po.Mix.const Po.Cheb.ite Po.cell_spec Po.scheme_fit Po.mirror_fit"
theorem interval_fit (hv : v < nInterval) (hu : |u| ≤ 1) (hy : |y| ≤ 1) (e : y = (IV v 0 + IV v 1 : ℕ) / 1024 - 1 + (IV v 1 - IV v 0) / 1024 * u) (hk : k / 4 + 1 = m) (hm : 4 * m ≤ NP) :
    Near (Tch y k) (∑ i ∈ range (4 * m), Tch u i * (full (W (row nScheme (v * NP + i) + 64 + (k - i / 4 * 4))) / 2)) (m ^ 3 / 2 ^ 48) := by
  have ret_ := (bit H.intervals v hv).symm
  --> ret_ : 1 = po_intervalOk v
  reading (just mid_ half_ C_ cutOk_; subst modes_)
  --> mid : ℝ;  mid_ : mid = ↑(po_IV v 0 + po_IV v 1) / 1024 - 1;  half : ℝ
  --> half_ : half = (↑(po_IV v 1) - ↑(po_IV v 0)) / 1024;  left right : ℕ;  C : ℕ → ℕ → ℕ
  --> C_ : ∀ (k_321 i_322 : ℕ), C k_321 i_322 = if k_321 < i_322 then 4611686018427387904 else po_intervalOk.CT_317 left right k_321 i_322
  --> cutOk : ℕ
  --> ret_ : 1 = if cutOk = 1 ∧ po_IV v 0 < po_IV v 1 ∧ ∀ i_327 < po_NP, ∀ m_328 < po_NP - i_327 / 4 * 4, 18014398509481984 * |po_full (po_W ((po_base po_nScheme + (v * po_NP + i_327)) * (po_NP + 64) + 64 + m_328)) / 2 - po_wt (C (i_327 / 4 * 4 + m_328) i_327)| ≤ 1 then 1 else 0
  --> this✝ : True
  obtain ⟨cut, -, h⟩ := bit ret_.symm
  --> cut : cutOk = 1
  --> h : ∀ i_327 < po_NP, ∀ m_328 < po_NP - i_327 / 4 * 4, 18014398509481984 * |po_full (po_W ((po_base po_nScheme + (v * po_NP + i_327)) * (po_NP + 64) + 64 + m_328)) / 2 - po_wt (C (i_327 / 4 * 4 + m_328) i_327)| ≤ 1
  obtain ⟨_, c, near⟩ := cut_near (k := k) C_ (bit (via cutOk_ cut)) hu hy (by rwa [mid_, half_]) (by omega)
  --> c : Cheb u (k + 1) (fun i => po_wt (C k i)) w✝
  --> near : Near (Tch y k) w✝ (↑k * ↑k * (↑k + 1) / 2 ^ 54)
  refine (near.trans ((Near.sum (e := fun _ => 1 / 2 ^ 54) fun i hi => .shrink ?_ abs_Tch).cast
    (congrArg₂ _ ((c.grow (by omega)).2.symm.trans (sum_eq fun _ _ => mul_comm ..)) rfl) le_rfl)).cast rfl ?_
  --> i : ℕ;  hi : i < 4 * m
  --> ⊢ Near (po_wt (C k i)) (po_full (po_W (row po_nScheme (v * po_NP + i) + 64 + (k - i / 4 * 4))) / 2) (1 / 2 ^ 54)
  · have := h i (by omega) (k - i / 4 * 4) (by omega)
    --> this : 18014398509481984 * |po_full (po_W ((po_base po_nScheme + (v * po_NP + i)) * (po_NP + 64) + 64 + (k - i / 4 * 4))) / 2 - po_wt (C (i / 4 * 4 + (k - i / 4 * 4)) i)| ≤ 1
    rw [Nat.add_sub_cancel' (by omega), abs_sub_comm] at this
    --> this : 18014398509481984 * |po_wt (C k i) - …| ≤ 1
    rw [Near, row]
    --> ⊢ |po_wt (C k i) - po_full (po_W ((po_base po_nScheme + (v * po_NP + i)) * (po_NP + 64) + 64 + (k - i / 4 * 4))) / 2| ≤ 1 / 2 ^ 54
    linarith only [this]
  --> ⊢ ↑k * ↑k * (↑k + 1) / 2 ^ 54 + ∑ i ∈ range (4 * m), 1 / 2 ^ 54 ≤ ↑m ^ 3 / 2 ^ 48
  · have : (k + 1 : ℝ) ≤ 4 * m := by norm_cast; /-> ⊢ k + 1 ≤ 4 * m -/ omega
    simp
    --> ⊢ ↑k * ↑k * (↑k + 1) / 2 ^ 54 + 4 * ↑m * (2 ^ 54)⁻¹ ≤ ↑m ^ 3 / 2 ^ 48
    nlinarith only [this, k.cast_nonneg (α := ℝ), mul_nonneg (sub_nonneg.2 this) (by positivity : (0 : ℝ) ≤ 4 * m + k)]

end
end Po
end

section -- Pos3.Dot


/-! The macros `masses`, `fiber` and `dot`. -/

namespace Po
open Finset Numerics
noncomputable section

section
variable {x w t four k : ℕ → ℕ} {o c y d b n m v : ℕ}

#pace "Po.expand_spec Po.mass_spec Po.span_spec Po.scaled_spec Po.gather_spec Po.formed_bad Po.Mix.const Po.Cheb.ite Po.cell_spec Po.scheme_fit Po.mirror_fit Po.interval_fit"
theorem sum_four {M} [AddCommMonoid M] (w : ℕ → M) : ∑ i ∈ range (4 * c), w i = ∑ j ∈ range c, ∑ i ∈ range 4, w (4 * j + i) := by simp only [mul_comm 4, sum_grid]

#pace "Po.mass_spec Po.span_spec Po.scaled_spec Po.gather_spec Po.formed_bad Po.Mix.const Po.Cheb.ite Po.cell_spec Po.scheme_fit Po.mirror_fit Po.interval_fit Po.sum_four"
theorem abs_val (x : ℕ) : |val x| = (max x Z - min x Z : ℕ) := by rw [cast_dist, val, Nat.cast_ofNat]

#pace "Po.span_spec Po.scaled_spec Po.gather_spec Po.formed_bad Po.Mix.const Po.Cheb.ite Po.cell_spec Po.scheme_fit Po.mirror_fit Po.interval_fit Po.sum_four Po.abs_val"
theorem heft_eq (e : m = ∑ i ∈ range n, x i + Z * n - 2 * ∑ i ∈ range n, min (x i) Z) : m = heft n x := by
  simp only [heft, abs_val, ← Nat.cast_sum, Nat.cast_inj]
  --> ⊢ m = ∑ x_1 ∈ range n, (max (x x_1) 288230378299195392 - min (x x_1) 288230378299195392)
  have : ∑ i ∈ range n, (max (x i) Z - min (x i) Z + 2 * min (x i) Z) = ∑ i ∈ range n, (x i + Z) := sum_eq (by omega)
  simp only [sum_add_distrib, ← mul_sum, sum_const, card_range, smul_eq_mul] at this
  --> this : ∑ x_1 ∈ range n, (max (x x_1) 288230378299195392 - min (x x_1) 288230378299195392) + 2 * ∑ i ∈ range n, min (x i) 288230378299195392 = ∑ x_1 ∈ range n, x x_1 + n * 288230378299195392
  omega

#pace "Po.scaled_spec Po.gather_spec Po.formed_bad Po.Mix.const Po.Cheb.ite Po.cell_spec Po.scheme_fit Po.mirror_fit Po.interval_fit Po.sum_four Po.abs_val Po.heft_eq"
theorem heft_le (h : ∀ i < n, k i < m) (inj : k.Injective := by intro _ _; grind) : heft n (fun i => x (k i)) ≤ heft m x :=
  sum_le_of_inj k id inj.injOn (by simp) fun i hi => .inr ⟨_, mem_range.2 (h i (mem_range.1 hi)), rfl, le_rfl⟩

#pace "Po.gather_spec Po.formed_bad Po.Mix.const Po.Cheb.ite Po.cell_spec Po.scheme_fit Po.mirror_fit Po.interval_fit Po.sum_four Po.abs_val Po.heft_eq Po.heft_le"
theorem Fiber.of {s : ℕ} (e : y = c + 32 * (if 1099511627776 ≤ s then 1 else 0) + 64 * o + 67108864 * (272730423296 - s % 1099511627776 / 2))
    (hs : s = ∑ j ∈ range c, (four j + 1099511627776 * if 2147483648 ≤ w j then 1 else 0)) (lt : c < 31 ∧ o < 1048576)
    (h : ∀ j, four j = ∑ i ∈ range 4, x (4 * j + i) % LOW ∧ heft 4 (fun i => x (4 * j + i)) ≤ w j) : Fiber x o c y := by
  simp only [sum_add_distrib, ← mul_sum, h, ← sum_four (x · % LOW)] at hs
  --> hs : s = ∑ i ∈ range (4 * c), x i % 4294967296 + 1099511627776 * ∑ i ∈ range c, if 2147483648 ≤ w i then 1 else 0
  have := sum_le_card_nsmul (range (4 * c)) (x · % LOW) LOW (by omega)
  --> this : ∑ x_1 ∈ range (4 * c), x x_1 % 4294967296 ≤ #(range (4 * c)) • 4294967296
  rw [card_range, smul_eq_mul, mul_comm _ LOW] at this
  --> this : ∑ x_1 ∈ range (4 * c), x x_1 % 4294967296 ≤ 4294967296 * (4 * c)
  refine ⟨by split at e <;> omega, by split at e <;> omega, fun _ i hi => ?_⟩
  --> x✝ : y / 32 % 2 = 0;  i : ℕ;  hi : i < 4 * c  ⊢ x i / 4294967296 = 67108864
  have a := le_sum (by omega : i / 4 < c) fun j => if 2147483648 ≤ w j then 1 else 0
  --> a : (if 2147483648 ≤ w (i / 4) then 1 else 0) ≤ ∑ i ∈ range c, if 2147483648 ≤ w i then 1 else 0
  have b := (single_le_sum (by simp) (mem_range.2 (i.mod_lt four_pos))).trans (h (i / 4)).2
  --> b : |val ((fun i_1 => x (4 * (i / 4) + i_1)) (i % 4))| ≤ ↑(w (i / 4))
  simp only [Nat.div_add_mod, abs_val, Nat.cast_le] at b
  --> b : max (x i) 288230378299195392 - min (x i) 288230378299195392 ≤ w (i / 4)
  split at a <;> split at e <;> omega

#pace "Po.formed_bad Po.Mix.const Po.Cheb.ite Po.cell_spec Po.scheme_fit Po.mirror_fit Po.interval_fit Po.sum_four Po.abs_val Po.heft_eq Po.heft_le Po.Fiber.of"
theorem max_middle (a b c : ℕ) : max (a + b + c) b = a + b + c := by omega

#pace "Po.Mix.const Po.Cheb.ite Po.cell_spec Po.scheme_fit Po.mirror_fit Po.interval_fit Po.sum_four Po.abs_val Po.heft_eq Po.heft_le Po.Fiber.of Po.max_middle"
theorem Fiber.long (h : Fiber x o c y) (fin : ℕ → ℕ) (e : d = if y % 64 < 8 then fin (∑ i ∈ range (y % 8), four i) else
    fin (∑ i ∈ range (y % 8), four i + ∑ i ∈ range (c - y % 8), four (y % 8 + i)) + (∑ i ∈ range (4 * c * y¦wide), if x i / LOW = 67108864 then b else w i) - b * (4 * c * y¦wide))
    (ht : ∀ i, i % 32 * 4 % 256 = 4 * i ∧ i % 32 * 8 % 256 = 8 * i → four i = t (4 * i + 3) + t (4 * i + 2) + t (4 * i + 1) + t (4 * i) :=
      by intro i e; simp only [e, max_middle]; simp +arith only [Nat.reduceSubDiff]) :
    Mended c d (fin (∑ i ∈ range (4 * c), t i)) b x w := by
  have := h.fields.1
  --> this : y % 32 = c
  rw [← sum_range_add, Nat.add_sub_of_le (by clear e; omega)] at e
  --> e : d = if y % 64 < 8 then fin (∑ i ∈ range (y % 8), four i) else (fin (∑ x ∈ range c, four x) + …) - b * (4 * c * (y / 32 % 2))
  rw [Mended, sum_four t, sum_eq (g := four) fun i _ => by simp only [sum_range_succ, sum_range_zero, add_zero, ht i (by omega)]; omega, e]
  --> ⊢ ↑(if y % 64 < 8 then fin (∑ i ∈ range (y % 8), four i) else (fin (∑ x ∈ range c, four x) + ∑ i ∈ range (4 * c * (y / 32 % 2)), if x i / 4294967296 = 67108864 then b else w i) - b * (4 * c * (y / 32 % 2))) = max 0 (↑(fin (∑ i ∈ range c, four i)) + ∑ i ∈ range (4 * c), if x i / 4294967296 = 67108864 then 0 else ↑(w i) - ↑b)
  obtain z | z := (y / 32).mod_two_eq_zero_or_one
  --> z : y / 32 % 2 = 0
  · rw [sum_eq fun i hi => if_pos (h.narrow z i hi), z]
    --> ⊢ ↑(if y % 64 < 8 then fin (∑ i ∈ range (y % 8), four i) else (fin (∑ x ∈ range c, four x) + ∑ i ∈ range (4 * c * 0), …) - b * (4 * c * 0)) = max 0 (↑(fin (∑ i ∈ range c, four i)) + ∑ i ∈ range (4 * c), 0)
    split
    --> h✝ : y % 64 < 8
    --> ⊢ ↑(fin (∑ i ∈ range (y % 8), four i)) = max 0 (↑(fin (∑ i ∈ range c, four i)) + ∑ i ∈ range (4 * c), 0)
    · simp [show y % 8 = c by omega]
    --> h✝ : ¬y % 64 < 8  ⊢ ↑((fin (∑ i ∈ range c, four i) + …) - b * (4 * c * 0)) = …
    · simp
  --> z : y / 32 % 2 = 1
  rw [if_neg (by omega), z, mul_one, sum_eq (g := fun i => ((if x i / LOW = 67108864 then b else w i : ℕ) - b : ℝ)) (f := fun _ => ite _ 0 _) fun _ _ => by split <;> simp,
    sum_sub_distrib, ← Nat.cast_sum, sum_const, card_range, nsmul_eq_mul', ← add_sub_assoc]
  --> ⊢ ↑((fin (∑ x ∈ range c, four x) + ∑ i ∈ range (4 * c), …) - b * (4 * c)) = max 0 (↑(fin (∑ i ∈ range c, four i)) + ↑(∑ x_1 ∈ range (4 * c), if x x_1 / 4294967296 = 67108864 then b else w x_1) - ↑b * ↑(4 * c))
  whole

#pace "Po.Cheb.ite Po.cell_spec Po.scheme_fit Po.mirror_fit Po.interval_fit Po.sum_four Po.abs_val Po.heft_eq Po.heft_le Po.Fiber.of Po.max_middle Po.Fiber.long"
theorem Mended.near (h : Mended c d n b x w) (p : ℕ → ℝ) {g e : ℕ → ℝ} (pos : 0 ≤ Z + ∑ i ∈ range (4 * c), g i) (h1 : Near n (Z + ∑ i ∈ range (4 * c), p i) 1)
    (h2 : ∀ i < 4 * c, Near (p i + if x i / LOW = 67108864 then 0 else (w i - b : ℝ)) (g i) (e i)) : Near (val d) (∑ i ∈ range (4 * c), g i) (∑ i ∈ range (4 * c), e i + 1) := by
  have := abs_le.1 ((Near.sum h2).add h1)
  --> this : -(∑ i ∈ range (4 * c), e i + 1) ≤ ∑ i ∈ range (4 * c), (p i + if x i / 4294967296 = 67108864 then 0 else ↑(w i) - ↑b) + ↑n - (∑ i ∈ range (4 * c), g i + (288230378299195392 + ∑ i ∈ range (4 * c), p i)) ∧ ∑ i ∈ range (4 * c), (p i + if x i / 4294967296 = 67108864 then 0 else ↑(w i) - ↑b) + ↑n - (∑ i ∈ range (4 * c), g i + (288230378299195392 + ∑ i ∈ range (4 * c), p i)) ≤ ∑ i ∈ range (4 * c), e i + 1
  rw [sum_add_distrib] at this
  --> this : -(∑ i ∈ range (4 * c), e i + 1) ≤ (∑ x ∈ range (4 * c), p x + ∑ x_1 ∈ range (4 * c), if x x_1 / 4294967296 = 67108864 then 0 else ↑(w x_1) - ↑b) + ↑n - … ∧ (∑ x ∈ range (4 * c), p x + ∑ x_1 ∈ range (4 * c), if x x_1 / 4294967296 = 67108864 then 0 else ↑(w x_1) - ↑b) + ↑n - … ≤ ∑ i ∈ range (4 * c), e i + 1
  rw [val, h, max_def]
  --> ⊢ Near ((if 0 ≤ ↑n + ∑ i ∈ range (4 * c), if x i / 4294967296 = 67108864 then 0 else ↑(w i) - ↑b then ↑n + ∑ i ∈ range (4 * c), if x i / 4294967296 = 67108864 then 0 else ↑(w i) - ↑b else 0) - 288230378299195392) (∑ i ∈ range (4 * c), g i) (∑ i ∈ range (4 * c), e i + 1)
  split <;> apply Near.of <;> linarith

#pace "Po.cell_spec Po.scheme_fit Po.mirror_fit Po.interval_fit Po.sum_four Po.abs_val Po.heft_eq Po.heft_le Po.Fiber.of Po.max_middle Po.Fiber.long Po.Mended.near"
theorem Mix.abs {g : ℕ → ℝ} (h : Mix m g) : ∑ j ∈ range m, |g j| = 1 := by simp only [abs_of_nonneg (h.1 _), h.2]

#pace "Po.scheme_fit Po.mirror_fit Po.interval_fit Po.sum_four Po.abs_val Po.heft_eq Po.heft_le Po.Fiber.of Po.max_middle Po.Fiber.long Po.Mended.near Po.Mix.abs"
theorem abs_fine (w : ℕ) : |fine w| ≤ 1 / 2 ^ 24 := by
  have : 0 ≤ w / LOW % LOW ∧ w / LOW % LOW < LOW := by omega
  rw [fine, abs_le]
  --> ⊢ -(1 / 2 ^ 24) ≤ (↑(w / 4294967296 % 4294967296) - 2147483648) / 36028797018963968 ∧ (↑(w / 4294967296 % 4294967296) - 2147483648) / 36028797018963968 ≤ 1 / 2 ^ 24
  generalize w / LOW % LOW = h at *
  --> h : ℕ;  this : 0 ≤ h ∧ h < 4294967296
  --> ⊢ -(1 / 2 ^ 24) ≤ (↑h - 2147483648) / 36028797018963968 ∧ (↑h - 2147483648) / 36028797018963968 ≤ 1 / 2 ^ 24
  rify at this
  --> this : 0 ≤ ↑h ∧ ↑h < 4294967296
  constructor <;> linarith

#pace "Po.mirror_fit Po.interval_fit Po.sum_four Po.abs_val Po.heft_eq Po.heft_le Po.Fiber.of Po.max_middle Po.Fiber.long Po.Mended.near Po.Mix.abs Po.abs_fine"
theorem cast_div (a b : ℕ) (h : 0 < b := by simp) : (a : ℝ) = b * (a / b : ℕ) + (a % b : ℕ) ∧ (0 : ℝ) ≤ (a % b : ℕ) ∧ (a % b : ℕ) + 1 ≤ (b : ℝ) :=
  mod_cast ⟨(a.div_add_mod b).symm, by simp, a.mod_lt h⟩

#pace "Po.interval_fit Po.sum_four Po.abs_val Po.heft_eq Po.heft_le Po.Fiber.of Po.max_middle Po.Fiber.long Po.Mended.near Po.Mix.abs Po.abs_fine Po.cast_div"
theorem Fiber.dot (h : Fiber x o c y) (mass : heft (4 * c) x ≤ 2 ^ 57) (lo : ∀ i < 4 * c, w i % LOW < 67108864)
    (bias : b + 32 * ∑ i ∈ range (4 * c), w i % LOW = 288230105568772096 + 1073741824 * (4 * c))
    (e : Mended c d ((∑ i ∈ range (4 * c), x i % LOW * (w i % LOW)) / 67108864 + y¦offset + b) 144115192370823168 x fun i =>
      64 * (x i / LOW) * (w i % LOW) + (x i - 144115190223339520) / 67108864 * (w i / LOW % LOW) / LOW + 288230381520420864 -
        (2147483648 * (x i / LOW) + LOW * (w i % LOW) + ((x i - 144115190223339520) / 67108864 + w i / LOW % LOW) / 2)) : Dot (4 * c) x w d := by
  replace lo (i) (hi : i < 4 * c) : |((w i % LOW : ℕ) - 2 ^ 25 : ℝ)| ≤ 2 ^ 25 := by specialize lo i hi; rw [abs_le]; /-> lo : w i % 4294967296 < 67108864  ⊢ -2 ^ 25 ≤ ↑(w i % 4294967296) - 2 ^ 25 ∧ ↑(w i % 4294967296) - 2 ^ 25 ≤ 2 ^ 25 -/ whole
  refine e.near (fun i => (x i % LOW * (w i % LOW) : ℕ) / 2 ^ 26 - (x i % LOW : ℕ) / 2 - 32 * (w i % LOW : ℕ) + 2 ^ 30) ?_ ?_ fun i hi => ?_
  --> ⊢ 0 ≤ 288230378299195392 + ∑ i ∈ range (4 * c), val (x i) * po_full (w i) / 8
  · have := (Near.sum (a := 0) (b := fun i => val (x i) * full (w i) / 8) (e := fun i => |val (x i)|) fun i hi => by
      --> i : ℕ;  hi : i < ?m.505  ⊢ Near (0 i) (val (x i) * po_full (w i) / 8) |val (x i)|
      have : |full (w i) / 8| ≤ 1 := by rw [abs_le, full]; /-> ⊢ -1 ≤ ((↑(w i % 4294967296) - 33554432) / 8388608 + po_fine (w i)) / 8 ∧ ((↑(w i % 4294967296) - 33554432) / 8388608 + po_fine (w i)) / 8 ≤ 1 -/ constructor <;> linarith only [abs_le.1 (lo i hi), abs_le.1 (abs_fine (w i))]
      exact (Near.shrink (a := 0) (b := val (x i)) le_rfl this).cast (by simp; ring) (by simp)).le
    --> this : ∑ i ∈ range (4 * c), 0 i - ∑ i ∈ range (4 * c), |val (x i)| ≤ ∑ i ∈ range (4 * c), val (x i) * po_full (w i) / 8
    simp only [Pi.zero_apply, sum_const_zero, heft] at this mass
    --> mass : ∑ i ∈ range (4 * c), |val (x i)| ≤ 2 ^ 57
    --> this : 0 - ∑ i ∈ range (4 * c), |val (x i)| ≤ ∑ i ∈ range (4 * c), val (x i) * po_full (w i) / 8
    linarith only [this, mass]
  --> ⊢ Near (↑((∑ i ∈ range (4 * c), x i % 4294967296 * (w i % 4294967296)) / 67108864 + y / 67108864 + b)) (288230378299195392 + ∑ i ∈ range (4 * c), (↑(x i % 4294967296 * (w i % 4294967296)) / 2 ^ 26 - ↑(x i % 4294967296) / 2 - 32 * ↑(w i % 4294967296) + 2 ^ 30)) 1
  · have p := cast_div (∑ i ∈ range (4 * c), x i % LOW * (w i % LOW)) 67108864
    --> p : ↑(∑ i ∈ range (4 * c), x i % 4294967296 * (w i % 4294967296)) = ↑67108864 * ↑((∑ i ∈ range (4 * c), x i % 4294967296 * (w i % 4294967296)) / 67108864) + ↑((∑ i ∈ range (4 * c), x i % 4294967296 * (w i % 4294967296)) % 67108864) ∧ 0 ≤ ↑((∑ i ∈ range (4 * c), x i % 4294967296 * (w i % 4294967296)) % 67108864) ∧ ↑((∑ i ∈ range (4 * c), x i % 4294967296 * (w i % 4294967296)) % 67108864) + 1 ≤ ↑67108864
    have q := cast_div (∑ i ∈ range (4 * c), x i % LOW) 2
    --> q : ↑(∑ i ∈ range (4 * c), x i % 4294967296) = ↑2 * ↑((∑ i ∈ range (4 * c), x i % 4294967296) / 2) + ↑((∑ i ∈ range (4 * c), x i % 4294967296) % 2) ∧ 0 ≤ ↑((∑ i ∈ range (4 * c), x i % 4294967296) % 2) ∧ ↑((∑ i ∈ range (4 * c), x i % 4294967296) % 2) + 1 ≤ ↑2
    have r := congr((($bias + $h.offset : ℕ) : ℝ))
    --> r : ↑(b + 32 * ∑ i ∈ range (4 * c), w i % 4294967296 + (y / 67108864 + (∑ i ∈ range (4 * c), x i % 4294967296) / 2)) = ↑(288230105568772096 + 1073741824 * (4 * c) + 272730423296)
    simp only [sum_add_distrib, sum_sub_distrib, ← sum_div, ← mul_sum, sum_const, card_range, nsmul_eq_mul]
    --> ⊢ Near … (288230378299195392 + ((∑ i ∈ range (4 * c), …) / 2 ^ 26 - (∑ i ∈ range (4 * c), ↑(x i % 4294967296)) / 2 - 32 * ∑ i ∈ range (4 * c), ↑(w i % 4294967296) + ↑(4 * c) * 2 ^ 30)) 1
    push_cast at p q r ⊢
    --> p : ∑ x_1 ∈ range (4 * c), ↑(x x_1 % 4294967296) * ↑(w x_1 % 4294967296) = 67108864 * … + … ∧ … ∧ … ≤ 67108864
    --> q : ∑ x_1 ∈ range (4 * c), ↑(x x_1 % 4294967296) = 2 * … + … ∧ … ∧ … ≤ 2
    --> r : ↑b + 32 * ∑ x ∈ range (4 * c), ↑(w x % 4294967296) + (↑(y / 67108864) + ↑(… / 2)) = 288230105568772096 + 1073741824 * (4 * ↑c) + 272730423296
    --> ⊢ Near (↑(… / 67108864) + ↑(y / 67108864) + ↑b) (288230378299195392 + ((∑ x_1 ∈ range (4 * c), ↑(x x_1 % 4294967296) * ↑(w x_1 % 4294967296)) / 2 ^ 26 - … - … + 4 * ↑c * 2 ^ 30)) 1
    apply Near.of <;> linarith only [p, q, r]
  --> i : ℕ;  hi : i < 4 * c  ⊢ (long)
  have le := abs_le.1 ((single_le_sum (f := fun i => |val (x i)|) (by simp) (mem_range.2 hi)).trans mass)
  --> le : -2 ^ 57 ≤ val (x i) ∧ val (x i) ≤ 2 ^ 57  ⊢ (long)
  specialize lo i hi
  --> lo : |↑(w i % 4294967296) - 2 ^ 25| ≤ 2 ^ 25  ⊢ (long)
  clear * - lo le
  generalize x i = x, w i = w at *
  --> x w : ℕ;  lo : |↑(w % 4294967296) - 2 ^ 25| ≤ 2 ^ 25;  le : -2 ^ 57 ≤ val x ∧ val x ≤ 2 ^ 57
  --> ⊢ (long)
  have p := cast_div x LOW
  --> p : ↑x = ↑4294967296 * ↑(x / 4294967296) + ↑(x % 4294967296) ∧ 0 ≤ ↑(x % 4294967296) ∧ ↑(x % 4294967296) + 1 ≤ ↑4294967296
  --> ⊢ (long)
  rw [slack]
  split_ifs with c
  --> c : x / 4294967296 = 67108864
  --> ⊢ Near (↑(x % 4294967296 * (w % 4294967296)) / 2 ^ 26 - ↑(x % 4294967296) / 2 - 32 * ↑(w % 4294967296) + 2 ^ 30 + 0) (val x * po_full w / 8) (|val x| * |po_fine w| / 8)
  · refine Near.cast (a := 0) (b := val x * fine w / 8) le_rfl ?_ (by simp [abs_div])
    --> ⊢ … + 0 - val x * po_full w / 8 = 0 - val x * po_fine w / 8
    rw [val, full, p.1, c]
    --> ⊢ … - (↑4294967296 * ↑67108864 + ↑(x % 4294967296) - 288230378299195392) * ((↑(w % 4294967296) - 33554432) / 8388608 + po_fine w) / 8 = 0 - (↑4294967296 * ↑67108864 + ↑(x % 4294967296) - 288230378299195392) * po_fine w / 8
    push_cast
    --> ⊢ ↑(x % 4294967296) * ↑(w % 4294967296) / 2 ^ 26 - ↑(x % 4294967296) / 2 - 32 * ↑(w % 4294967296) + 2 ^ 30 + 0 - (4294967296 * 67108864 + ↑(x % 4294967296) - 288230378299195392) * … / 8 = 0 - (4294967296 * 67108864 + ↑(x % 4294967296) - 288230378299195392) * po_fine w / 8
    ring
  --> c : ¬x / 4294967296 = 67108864  ⊢ (long)
  rw [val] at le
  --> le : -2 ^ 57 ≤ ↑x - 288230378299195392 ∧ ↑x - 288230378299195392 ≤ 2 ^ 57  ⊢ (long)
  obtain ⟨z, hz⟩ : ∃ z, x = 144115190223339520 + z := Nat.exists_eq_add_of_le (by rify; /-> ⊢ 144115190223339520 ≤ ↑x -/ linarith)
  rw [show x - 144115190223339520 = z by omega]
  --> ⊢ Near (↑(x % 4294967296 * (w % 4294967296)) / 2 ^ 26 - ↑(x % 4294967296) / 2 - 32 * ↑(w % 4294967296) + 2 ^ 30 + (↑(64 * (x / 4294967296) * (w % 4294967296) + z / 67108864 * (w / 4294967296 % 4294967296) / 4294967296 + 288230381520420864 - (2147483648 * (x / 4294967296) + 4294967296 * (w % 4294967296) + (z / 67108864 + w / 4294967296 % 4294967296) / 2)) - ↑144115192370823168)) (val x * po_full w / 8) 2
  have q := cast_div z 67108864
  --> q : ↑z = ↑67108864 * ↑(z / 67108864) + ↑(z % 67108864) ∧ 0 ≤ ↑(z % 67108864) ∧ ↑(z % 67108864) + 1 ≤ ↑67108864
  have r := cast_div (z / 67108864 * (w / LOW % LOW)) LOW
  --> r : ↑(z / 67108864 * (w / 4294967296 % 4294967296)) = ↑4294967296 * ↑(z / 67108864 * (w / 4294967296 % 4294967296) / 4294967296) + ↑(z / 67108864 * (w / 4294967296 % 4294967296) % 4294967296) ∧ 0 ≤ ↑(z / 67108864 * (w / 4294967296 % 4294967296) % 4294967296) ∧ ↑(z / 67108864 * (w / 4294967296 % 4294967296) % 4294967296) + 1 ≤ ↑4294967296
  have s := cast_div (z / 67108864 + w / LOW % LOW) 2
  --> s : ↑(z / 67108864 + w / 4294967296 % 4294967296) = ↑2 * ↑((z / 67108864 + w / 4294967296 % 4294967296) / 2) + ↑((z / 67108864 + w / 4294967296 % 4294967296) % 2) ∧ 0 ≤ ↑((z / 67108864 + w / 4294967296 % 4294967296) % 2) ∧ ↑((z / 67108864 + w / 4294967296 % 4294967296) % 2) + 1 ≤ ↑2
  rify at hz p q r s
  --> p : ↑x = 4294967296 * ↑(x / 4294967296) + ↑(x % 4294967296) ∧ 0 ≤ ↑(x % 4294967296) ∧ ↑(x % 4294967296) + 1 ≤ 4294967296
  --> q : ↑z = 67108864 * ↑(z / 67108864) + ↑(z % 67108864) ∧ 0 ≤ ↑(z % 67108864) ∧ ↑(z % 67108864) + 1 ≤ 67108864
  --> hz : ↑x = 144115190223339520 + ↑z
  --> r : ↑(z / 67108864) * ↑(w / 4294967296 % 4294967296) = 4294967296 * … + … ∧ … ∧ … ≤ 4294967296
  --> s : ↑(z / 67108864) + ↑(w / 4294967296 % 4294967296) = 2 * … + … ∧ … ∧ … ≤ 2
  have a := abs_le.1 (Near.mul lo (c := (x / LOW : ℕ) - 2 ^ 26) (d := 2 ^ 25 + 1) (abs_le.2 ⟨by linarith, by linarith⟩))
  --> a : -((2 ^ 25 + 1) * 2 ^ 25) ≤ (↑(x / 4294967296) - 2 ^ 26) * ↑(w % 4294967296) - (↑(x / 4294967296) - 2 ^ 26) * 2 ^ 25 ∧ (↑(x / 4294967296) - 2 ^ 26) * ↑(w % 4294967296) - (↑(x / 4294967296) - 2 ^ 26) * 2 ^ 25 ≤ (2 ^ 25 + 1) * 2 ^ 25
  have b := abs_le.1 ((Near.of (a := (z / 67108864 : ℕ)) (b := 2 ^ 31) (e := 2 ^ 31) (by linarith) (by linarith [(z / 67108864).cast_nonneg (α := ℝ)])).mul (abs_fine w))
  --> b : -(1 / 2 ^ 24 * 2 ^ 31) ≤ po_fine w * ↑(z / 67108864) - po_fine w * 2 ^ 31 ∧ po_fine w * ↑(z / 67108864) - po_fine w * 2 ^ 31 ≤ 1 / 2 ^ 24 * 2 ^ 31
  have d := abs_le.1 ((Near.of (a := (z % 67108864 : ℕ)) (b := 0) (e := 2 ^ 26) (by linarith) (by linarith)).mul (abs_fine w))
  --> d : -(1 / 2 ^ 24 * 2 ^ 26) ≤ po_fine w * ↑(z % 67108864) - po_fine w * 0 ∧ po_fine w * ↑(z % 67108864) - po_fine w * 0 ≤ 1 / 2 ^ 24 * 2 ^ 26
  have e := congr($(p.1) * (w % LOW : ℕ))
  --> e : ↑x * ↑(w % 4294967296) = (4294967296 * ↑(x / 4294967296) + ↑(x % 4294967296)) * ↑(w % 4294967296)
  have f := congr($(hz.trans (congrArg _ q.1)) * (w / LOW % LOW : ℕ))
  --> f : ↑x * ↑(w / 4294967296 % 4294967296) = (144115190223339520 + (67108864 * ↑(z / 67108864) + ↑(z % 67108864))) * ↑(w / 4294967296 % 4294967296)
  simp only [val, full, fine] at b d ⊢
  --> b : -(1 / 2 ^ 24 * 2 ^ 31) ≤ (↑(w / 4294967296 % 4294967296) - 2147483648) / 36028797018963968 * ↑(z / 67108864) - (↑(w / 4294967296 % 4294967296) - 2147483648) / 36028797018963968 * 2 ^ 31 ∧ (↑(w / 4294967296 % 4294967296) - 2147483648) / 36028797018963968 * ↑(z / 67108864) - (↑(w / 4294967296 % 4294967296) - 2147483648) / 36028797018963968 * 2 ^ 31 ≤ 1 / 2 ^ 24 * 2 ^ 31
  --> d : -(1 / 2 ^ 24 * 2 ^ 26) ≤ (↑(w / 4294967296 % 4294967296) - 2147483648) / 36028797018963968 * ↑(z % 67108864) - (↑(w / 4294967296 % 4294967296) - 2147483648) / 36028797018963968 * 0 ∧ (↑(w / 4294967296 % 4294967296) - 2147483648) / 36028797018963968 * ↑(z % 67108864) - (↑(w / 4294967296 % 4294967296) - 2147483648) / 36028797018963968 * 0 ≤ 1 / 2 ^ 24 * 2 ^ 26
  --> ⊢ Near … ((↑x - 288230378299195392) * ((↑(w % 4294967296) - 33554432) / 8388608 + (↑(w / 4294967296 % 4294967296) - 2147483648) / 36028797018963968) / 8) 2
  rw [Nat.cast_sub (Nat.cast_le (α := ℝ).1 (by push_cast; /-> ⊢ 2147483648 * ↑(x / 4294967296) + 4294967296 * ↑(w % 4294967296) + ↑(… / 2) ≤ 64 * ↑(x / 4294967296) * ↑(w % 4294967296) + ↑(z / 67108864 * (w / 4294967296 % 4294967296) / 4294967296) + 288230381520420864 -/ linarith))]
  --> ⊢ Near (… + (↑(… + 288230381520420864) - ↑… - ↑144115192370823168)) … 2
  push_cast
  --> ⊢ Near (↑(x % 4294967296) * ↑(w % 4294967296) / 2 ^ 26 - ↑(x % 4294967296) / 2 - 32 * ↑(w % 4294967296) + 2 ^ 30 + (64 * ↑(x / 4294967296) * ↑(w % 4294967296) + ↑(… / 4294967296) + 288230381520420864 - (2147483648 * ↑(x / 4294967296) + 4294967296 * ↑(w % 4294967296) + ↑(… / 2)) - 144115192370823168)) … 2
  apply Near.of <;> linarith

#pace "Po.sum_four Po.abs_val Po.heft_eq Po.heft_le Po.Fiber.of Po.max_middle Po.Fiber.long Po.Mended.near Po.Mix.abs Po.abs_fine Po.cast_div Po.Fiber.dot"
theorem Dot.sliced [H : Base] {j : ℕ} (h : Dot (4 * c) x (fun i => W (row v (j + 2) + 64 + k i)) b) (hv : v < nScheme) (hj : j < cols v) (hc : c < 31) (hk : ∀ i < 4 * c, k i < NP)
    (e : Mended c d ((∑ i ∈ range (4 * c), max (x i % LOW) (4294967295 - x i % LOW) % 2147483648 * (W (row v 1 + 64 + k i) % LOW)) / 536870912 + 1024) 1073741824 x fun i =>
      1073741820 + ((max (x i) Z - min (x i) Z) / 8 - (max (x i) Z - min (x i) Z) / W (row v 1 + 64 + k i - (NP + 64))) -
        max (x i % LOW) (4294967295 - x i % LOW) % 2147483648 * (W (row v 1 + 64 + k i) % LOW) / 536870912) :
    Near (val b) (∑ i ∈ range (4 * c), val (x i) * coeff v j (k i) / 8) (∑ i ∈ range (4 * c), |val (x i)| * (1 - err v (k i)) / 8 + 1025 - d) := by
  obtain ⟨-, -, -, -, big, ok, -⟩ := bit H.schemes v hv
  --> big : ∀ k_305 < po_NP, 8 ≤ po_W (po_base v * (po_NP + 64) + 64 + k_305)
  --> ok : ∀ j_306 < po_cols v, po_vertexOk v j_306 = 1
  replace ok (i) (hi) : err v (k i) + |fine (W (row v (j + 2) + 64 + k i))| + W (row v 1 + 64 + k i) / 67108864 ≤ 1 := (bit (bit (ok j hj) _ (hk i hi))).2
  suffices d ≤ ∑ i ∈ range (4 * c), (|val (x i)| * (1 - err v (k i)) / 8 - slack (x i) (W (row v (j + 2) + 64 + k i))) + 1024 by
    --> this : ↑d ≤ ∑ i ∈ range (4 * c), (|val (x i)| * (1 - err v (k i)) / 8 - slack (x i) (po_W (row v (j + 2) + 64 + k i))) + 1024
    rw [sum_sub_distrib] at this
    --> this : ↑d ≤ ∑ x_1 ∈ range (4 * c), |val (x x_1)| * (1 - err v (k x_1)) / 8 - ∑ x_1 ∈ range (4 * c), slack (x x_1) (po_W (row v (j + 2) + 64 + k x_1)) + 1024
    exact h.cast rfl (by linarith only [this])
  have (i) (hi) := mul_le_mul_of_nonneg_left (ok i hi) (abs_nonneg (val (x i)))
  --> this : ∀ i < 4 * c, |val (x i)| * (err v (k i) + |po_fine (po_W (row v (j + 2) + 64 + k i))| + ↑(po_W (row v 1 + 64 + k i)) / 67108864) ≤ |val (x i)| * 1
  rw [e]
  clear e h
  apply max_le
  --> ⊢ 0 ≤ ∑ i ∈ range (4 * c), (|val (x i)| * (1 - err v (k i)) / 8 - slack (x i) (po_W (row v (j + 2) + 64 + k i))) + 1024
  · grw [← sum_le (f := fun _ => -2) fun i hi => ?_]
    --> ⊢ 0 ≤ ∑ i ∈ range (4 * c), -2 + 1024
    · rify at hc; simp; /-> hc : ↑c < 31  ⊢ 4 * ↑c * 2 ≤ 1024 -/ linarith
    --> i : ℕ;  hi : i < 4 * c
    --> ⊢ -2 ≤ |val (x i)| * (1 - err v (k i)) / 8 - slack (x i) (po_W (row v (j + 2) + 64 + k i))
    · have a := mul_nonneg (abs_nonneg (val (x i))) (abs_nonneg (fine (W (row v (j + 2) + 64 + k i))))
      --> a : 0 ≤ |val (x i)| * |po_fine (po_W (row v (j + 2) + 64 + k i))|
      have b := mul_nonneg (abs_nonneg (val (x i))) (W (row v 1 + 64 + k i)).cast_nonneg
      --> b : 0 ≤ |val (x i)| * ↑(po_W (row v 1 + 64 + k i))
      rw [slack]
      --> ⊢ -2 ≤ |val (x i)| * (1 - err v (k i)) / 8 - if x i / 4294967296 = 67108864 then |val (x i)| * |po_fine (po_W (row v (j + 2) + 64 + k i))| / 8 else 2
      split <;> linarith only [a, b, this i hi]
  grw [Nat.cast_add, Nat.cast_div_le, add_right_comm, Nat.cast_sum, sum_div, ← sum_add_distrib]
  refine add_le_add (sum_le fun i hi => ?_) le_rfl
  --> i : ℕ;  hi : i < 4 * c  ⊢ (long)
  specialize this i hi
  --> this : |val (x i)| * (err v (k i) + |po_fine (po_W (row v (j + 2) + 64 + k i))| + ↑(po_W (row v 1 + 64 + k i)) / 67108864) ≤ |val (x i)| * 1
  --> ⊢ (long)
  specialize ok i hi
  --> ok : err v (k i) + |po_fine (po_W (row v (j + 2) + 64 + k i))| + ↑(po_W (row v 1 + 64 + k i)) / 67108864 ≤ 1
  --> ⊢ (long)
  specialize big _ (hk i hi)
  --> big : 8 ≤ po_W (po_base v * (po_NP + 64) + 64 + k i)  ⊢ (long)
  have le : W (row v 1 + 64 + k i) ≤ 67108864 := by rify; /-> ⊢ ↑(po_W (row v 1 + 64 + k i)) ≤ 67108864 -/ linarith only [ok, abs_nonneg (fine (W (row v (j + 2) + 64 + k i))), (by rw [err]; positivity : 0 ≤ err v (k i))]
  beta_reduce
  rw [show row v 1 + 64 + k i - (NP + 64) = base v * (NP + 64) + 64 + k i by rw [row, add_mul]; omega, slack, Nat.mod_eq_of_lt (le.trans_lt (by simp))]
  rw [err] at this ⊢
  --> this : |val (x i)| * (8 / ↑(po_W (po_base v * (po_NP + 64) + 64 + k i)) + … + …) ≤ |val (x i)| * 1
  --> ⊢ (long)
  clear * - this big le
  generalize x i = x, W (row v 1 + 64 + k i) = w, W (base v * (NP + 64) + 64 + k i) = e at *
  --> x w e : ℕ;  big : 8 ≤ e
  --> this : |val x| * (8 / ↑e + |po_fine (po_W (row v (j + 2) + 64 + k i))| + ↑w / 67108864) ≤ |val x| * 1
  --> le : w ≤ 67108864  ⊢ (long)
  split_ifs with c
  --> c : x / 4294967296 = 67108864
  --> ⊢ ↑(max (x % 4294967296) (4294967295 - x % 4294967296) % 2147483648 * w) / ↑536870912 + 0 ≤ |val x| * (1 - 8 / ↑e) / 8 - |val x| * |po_fine (po_W (row v (j + 2) + 64 + k i))| / 8
  · grw [show max (x % LOW) (4294967295 - x % LOW) % 2147483648 ≤ max x Z - min x Z by omega, Nat.cast_mul, ← abs_val]
    --> ⊢ |val x| * ↑w / ↑536870912 + 0 ≤ …
    push_cast
    --> ⊢ |val x| * ↑w / 536870912 + 0 ≤ …
    linarith
  --> c : ¬x / 4294967296 = 67108864
  --> ⊢ ↑(max (x % 4294967296) (4294967295 - x % 4294967296) % 2147483648 * w) / ↑536870912 + (↑(1073741820 + ((max x 288230378299195392 - min x 288230378299195392) / 8 - (max x 288230378299195392 - min x 288230378299195392) / e) - max (x % 4294967296) (4294967295 - x % 4294967296) % 2147483648 * w / 536870912) - ↑1073741824) ≤ |val x| * (1 - 8 / ↑e) / 8 - 2
  rw [abs_val]
  --> ⊢ … ≤ ↑(max x 288230378299195392 - min x 288230378299195392) * (1 - 8 / ↑e) / 8 - 2
  have lt := Nat.mul_le_mul ((max (x % LOW) (4294967295 - x % LOW)).mod_lt (y := 2147483648) (by simp)).le le
  --> lt : max (x % 4294967296) (4294967295 - x % 4294967296) % 2147483648 * w ≤ 2147483648 * 67108864
  generalize max x Z - min x Z = m, _ * w = t at lt ⊢
  --> m t : ℕ;  lt : t ≤ 2147483648 * 67108864
  --> ⊢ ↑t / ↑536870912 + (↑(1073741820 + (m / 8 - m / e) - t / 536870912) - ↑1073741824) ≤ ↑m * (1 - 8 / ↑e) / 8 - 2
  rw [Nat.cast_sub (by omega), Nat.cast_add, Nat.cast_sub (by gcongr)]
  --> ⊢ ↑t / ↑536870912 + (↑1073741820 + (↑(m / 8) - ↑(m / e)) - ↑(t / 536870912) - ↑1073741824) ≤ ↑m * (1 - 8 / ↑e) / 8 - 2
  linear_combination (div_bounds m 8).1 + (div_bounds m e).2 + (div_bounds t 536870912).2

#pace "Po.abs_val Po.heft_eq Po.heft_le Po.Fiber.of Po.max_middle Po.Fiber.long Po.Mended.near Po.Mix.abs Po.abs_fine Po.cast_div Po.Fiber.dot Po.Dot.sliced"
theorem Sliced.near {dot credit : ℕ → ℕ → ℕ} (h : Sliced v n y x k dot credit) {g T : ℕ → ℝ} {J : ℕ → ℕ} (near : ∀ i < n, Near (T i) (∑ j ∈ range m, coeff v (J j) (k i) * g j) (err v (k i)))
    (hJ : ∀ j < m, J j < cols v) (hg : ∑ j ∈ range m, |g j| = 1) :
    Near (∑ j ∈ range m, g j * val (dot (row v (J j + 2)) y)) ((∑ i ∈ range n, T i * val (x i)) / 8) (heft n x / 8 + 1025 - credit (row v 1) y) := by
  refine ((Near.sum fun j hj => (h _ (hJ j hj)).mul le_rfl).trans ((Near.sum fun i hi => (near i hi).symm.mul (c := val (x i) / 8) le_rfl).cast (congrArg₂ _ ?_ ?_) le_rfl)).cast rfl ?_
  --> ⊢ ∑ i ∈ range m, g i * ∑ i_1 ∈ range n, val (x i_1) * coeff v (J i) (k i_1) / 8 = ∑ i ∈ range n, val (x i) / 8 * ∑ j ∈ range m, coeff v (J j) (k i) * g j
  · simp only [mul_sum]
    --> ⊢ ∑ x_1 ∈ range m, ∑ i ∈ range n, g x_1 * (val (x i) * coeff v (J x_1) (k i) / 8) = ∑ x_1 ∈ range n, ∑ i ∈ range m, val (x x_1) / 8 * (coeff v (J i) (k x_1) * g i)
    exact sum_comm.trans (sum_eq fun _ _ => sum_eq fun _ _ => by ring)
  --> ⊢ (∑ i ∈ range n, T i * val (x i)) / 8 = ∑ i ∈ range n, val (x i) / 8 * T i
  · exact (sum_div ..).trans (sum_eq fun _ _ => by ring)
  --> ⊢ ∑ i ∈ range m, |g i| * (∑ i ∈ range n, |val (x i)| * (1 - err v (k i)) / 8 + 1025 - ↑(credit (row v 1) y)) + ∑ i ∈ range n, |val (x i) / 8| * err v (k i) ≤ heft n x / 8 + 1025 - ↑(credit (row v 1) y)
  rw [← sum_mul, hg]
  --> ⊢ 1 * (∑ i ∈ range n, |val (x i)| * (1 - err v (k i)) / 8 + 1025 - ↑(credit (row v 1) y)) + ∑ i ∈ range n, |val (x i) / 8| * err v (k i) ≤ heft n x / 8 + 1025 - ↑(credit (row v 1) y)
  simp only [heft, mul_sub, mul_one, abs_div, Nat.abs_ofNat, div_mul_eq_mul_div, ← sum_div, sum_sub_distrib]
  --> ⊢ 1 * ((∑ x_1 ∈ range n, |val (x x_1)| - ∑ x_1 ∈ range n, |val (x x_1)| * err v (k x_1)) / 8 + 1025) - 1 * ↑(credit (row v 1) y) + (∑ i ∈ range n, |val (x i)| * err v (k i)) / 8 ≤ (∑ x_1 ∈ range n, |val (x x_1)|) / 8 + 1025 - ↑(credit (row v 1) y)
  linarith

end

#pace "Po.heft_eq Po.heft_le Po.Fiber.of Po.max_middle Po.Fiber.long Po.Mended.near Po.Mix.abs Po.abs_fine Po.cast_div Po.Fiber.dot Po.Dot.sliced Po.Sliced.near"
theorem masses_spec : given% CM_ mass_, id ((∀ j, CM j = heft 4 fun i => X (4 * j + i)) ∧ mass = heft (4 * n) X) := by
  names
  --> X : ℕ → ℕ;  n : ℕ;  CM : ℕ → ℕ
  --> CM_ : ∀ (j_2391 : ℕ), CM j_2391 = X (4 * j_2391) + X (4 * j_2391 + 1) + X (4 * j_2391 + 2) + X (4 * j_2391 + 3) + 1152921513196781568 - 2 * (min (X (4 * j_2391)) 288230378299195392 + min (X (4 * j_2391 + 1)) 288230378299195392 + min (X (4 * j_2391 + 2)) 288230378299195392 + min (X (4 * j_2391 + 3)) 288230378299195392)
  --> mass : ℕ;  mass_ : mass = ∑ j_2399 ∈ range n, CM j_2399
  exact (and_iff_left_of_imp fun h => by simp only [mass_, Nat.cast_sum, h, heft, sum_four]).2 fun j => heft_eq (by simp only [CM_, sum_range_succ, sum_range_zero, zero_add, add_zero, Nat.reduceMul])

#pace "Po.heft_le Po.Fiber.of Po.max_middle Po.Fiber.long Po.Mended.near Po.Mix.abs Po.abs_fine Po.cast_div Po.Fiber.dot Po.Dot.sliced Po.Sliced.near Po.masses_spec"
theorem fiber_spec : given% CM fiber_, ∀ (hm : ∀ j, CM j = heft 4 fun i => X (4 * j + i)) {o c} (lt : c < 31 ∧ o < 1048576), Fiber (fun i => X (4 * o + i)) o c (fiber o c) := by
  names
  --> X CM : ℕ → ℕ;  fiber : ℕ → ℕ → ℕ;  hm : ∀ (j : ℕ), ↑(CM j) = heft 4 fun i => X (4 * j + i);  o c : ℕ
  --> lt : c < 31 ∧ o < 1048576
  exact .of (fiber_ o c) rfl lt fun j => by simp [hm, sum_range_succ, mul_add, add_assoc]

#pace "Po.Fiber.of Po.max_middle Po.Fiber.long Po.Mended.near Po.Mix.abs Po.abs_fine Po.cast_div Po.Fiber.dot Po.Dot.sliced Po.Sliced.near Po.masses_spec Po.fiber_spec"
theorem dot_spec [H : Base] : given% longdot_ dot_, ∀ {r o c y} (F : Fiber (fun i => X (4 * o + i)) o c y) (hr : biasesOk r = 1) (hc : 4 * c ≤ NP)
    (mass : heft (4 * c) (fun i => X (4 * o + i)) ≤ 2 ^ 57), Dot (4 * c) (fun i => X (4 * o + i)) (fun i => W (r + 64 + i)) (dot r y) := by
  names
  --> X : ℕ → ℕ;  longdot : ℕ → ℕ → ℕ → ℕ → ℕ;  dot : ℕ → ℕ → ℕ;  r o c y : ℕ
  --> F : Fiber (fun i => X (4 * o + i)) o c y;  hr : po_biasesOk r = 1;  hc : 4 * c ≤ po_NP
  --> mass : (heft (4 * c) fun i => X (4 * o + i)) ≤ 2 ^ 57
  obtain ⟨lt, lo, bias⟩ := bit hr
  --> lt : r + 1 < 4194304;  lo : ∀ k_243 < po_NP, po_W (r + 64 + k_243) % 4294967296 < 67108864
  --> bias : ∀ c_244 < 32, po_biasOk r c_244 (4 * c_244) 0 1 = 1 ∧ po_biasOk r (32 + c_244) (c_244 / 2 * 4) (c_244 % 2) 2 = 1
  have f := F.fields
  --> f : y % 32 = c ∧ y / 64 % 1048576 = o
  specialize dot_ r y
  simp only [longdot_, f, (by clear dot_; omega : max ((4 * o + 3) % 16777216) 3 = 4 * o + 3 ∧ r % 4194304 = r), Nat.add_sub_cancel] at dot_
  exact F.dot mass (fun i hi => lo i (hi.trans_le hc)) (by simpa using (bit (bias c (f.1 ▸ y.mod_lt (by simp))).1).resolve_left (by simpa))
    (F.long (· / 67108864 + y¦offset + W (r + c)) dot_)

#pace "Po.max_middle Po.Fiber.long Po.Mended.near Po.Mix.abs Po.abs_fine Po.cast_div Po.Fiber.dot Po.Dot.sliced Po.Sliced.near Po.masses_spec Po.fiber_spec Po.dot_spec"
theorem row_lt [H : Base] {v : ℕ} (hv : v < nScheme) : row v 1 + 1 < 4194304 := by
  rw [row]
  --> ⊢ (po_base v + 1) * (po_NP + 64) + 1 < 4194304
  linarith only [(bit H.schemes v hv).2.1, Nat.zero_le (cols v * (NP + 64) + NP)]

#pace "Po.Fiber.long Po.Mended.near Po.Mix.abs Po.abs_fine Po.cast_div Po.Fiber.dot Po.Dot.sliced Po.Sliced.near Po.masses_spec Po.fiber_spec Po.dot_spec Po.row_lt"
theorem slices_spec [H : Base] : given% lefts longdot_ dot_ longcredit_ credit_ fiber_, ∀ hm : ∀ j, CM j = heft 4 fun i => X (4 * j + i), Slices X fiber dot credit := by
  names
  --> X CM : ℕ → ℕ;  longdot : ℕ → ℕ → ℕ → ℕ → ℕ;  dot : ℕ → ℕ → ℕ;  longcredit : ℕ → ℕ → ℕ → ℕ → ℕ
  --> credit fiber : ℕ → ℕ → ℕ;  hm : ∀ (j : ℕ), ↑(CM j) = heft 4 fun i => X (4 * j + i)
  refine ⟨by simp [fiber_], fun {v o c} hv ho hc mass j hj => ?_⟩
  --> v o c : ℕ;  hv : v < po_nScheme;  ho : o < 1048576;  hc : 4 * c ≤ po_NP
  --> mass : (heft (4 * c) fun i => X (4 * o + i)) ≤ 2 ^ 57;  j : ℕ;  hj : j < po_cols v
  --> ⊢ Near (val (dot (row v (j + 2)) (fiber o c))) (∑ i ∈ range (4 * c), val ((fun i => X (4 * o + i)) i) * coeff v j ((fun i => i) i) / 8) (∑ i ∈ range (4 * c), |val ((fun i => X (4 * o + i)) i)| * (1 - err v ((fun i => i) i)) / 8 + 1025 - ↑(credit (row v 1) (fiber o c)))
  have F := fiber_spec (c := c) fiber_ hm ⟨by linarith only [hc, NP_lt], ho⟩
  --> F : Fiber (fun i => X (4 * o + i)) o c (fiber o c)
  have := row_lt hv
  --> this : row v 1 + 1 < 4194304
  specialize credit_ (row v 1) (fiber o c)
  simp only [longcredit_, F.fields, (by clear credit_; omega : max ((4 * o + 3) % 16777216) 3 = 4 * o + 3 ∧ row v 1 % 4194304 = row v 1), Nat.add_sub_cancel] at credit_
  exact (dot_spec longdot_ dot_ F ((bit H.biases).1 v hv j hj) hc mass).sliced hv hj (by linarith only [hc, NP_lt]) (fun i hi => hi.trans_le hc) (F.long (· / 536870912 + 1024) credit_)

#pace "Po.Mended.near Po.Mix.abs Po.abs_fine Po.cast_div Po.Fiber.dot Po.Dot.sliced Po.Sliced.near Po.masses_spec Po.fiber_spec Po.dot_spec Po.row_lt Po.slices_spec"
theorem eights_spec : given% lefts l l l words CM_ mass_, id ((∀ j, CM j = heft 8 fun i => X (8 * j + i)) ∧ mass = heft (8 * n) X) := by
  names
  --> n : ℕ;  X CM : ℕ → ℕ;  mass : ℕ;  mass_ : mass = ∑ j_4028 ∈ range n, CM j_4028
  exact (and_iff_left_of_imp fun h => by simp only [mass_, Nat.cast_sum, h, heft, mul_comm 8, sum_grid]).2 fun j =>
    heft_eq (by simp only [CM_, sum_range_succ, sum_range_zero, add_zero]; /-> j : ℕ  ⊢ (long) -/ exact congrArg₂ _ (by ring) (by ring))

#pace "Po.Mix.abs Po.abs_fine Po.cast_div Po.Fiber.dot Po.Dot.sliced Po.Sliced.near Po.masses_spec Po.fiber_spec Po.dot_spec Po.row_lt Po.slices_spec Po.eights_spec"
theorem halves_spec [H : Base] : given% lefts l l l words longdot_ dot_ longcredit_ credit_ fiber_, ∀ hm : ∀ j, CM j = heft 8 fun i => X (8 * j + i), Halves X fiber dot credit := by
  names
  --> X CM : ℕ → ℕ;  longdot : ℕ → ℕ → ℕ → ℕ → ℕ;  dot : ℕ → ℕ → ℕ;  longcredit : ℕ → ℕ → ℕ → ℕ → ℕ
  --> credit fiber : ℕ → ℕ → ℕ;  hm : ∀ (j : ℕ), ↑(CM j) = heft 8 fun i => X (8 * j + i)
  intro v o c hv ho hc mass j hj
  --> v o c : ℕ;  hv : v < po_nScheme;  ho : o < 2;  hc : 8 * c ≤ po_NP
  --> mass : (heft (4 * c) fun i => X (o + 2 * i)) ≤ 2 ^ 57;  j : ℕ;  hj : j < po_cols v
  --> ⊢ Near (val (dot (row v (j + 2)) (fiber o c))) (∑ i ∈ range (4 * c), val ((fun i => X (o + 2 * i)) i) * coeff v j ((fun x => o + 2 * x) i) / 8) (∑ i ∈ range (4 * c), |val ((fun i => X (o + 2 * i)) i)| * (1 - err v ((fun x => o + 2 * x) i)) / 8 + 1025 - ↑(credit (row v 1) (fiber o c)))
  have := And.intro NP_lt (row_lt hv)
  --> this : po_NP < 124 ∧ row v 1 + 1 < 4194304
  have F : Fiber (fun i => X (o + 2 * i)) o c (fiber o c) := .of (fiber_ o c) rfl (by omega) fun j => ⟨by simp +arith [sum_range_succ], by
    --> hj : j✝ < po_cols v  ⊢ (heft 4 fun i => X (o + 2 * (4 * j + i))) ≤ ↑(CM j)
    convert heft_le (n := 4) (m := 8) (x := fun i => X (8 * j + i)) (k := (o + 2 * ·)) (by omega) using 1
    --> ⊢ (heft 4 fun i => X (o + 2 * (4 * j + i))) = heft 4 fun i => X (8 * j + (o + 2 * i))
    exacts [by ring_nf, hm j]⟩
  obtain ⟨lt, lo, bias⟩ := bit ((bit H.biases).1 v hv j hj)
  --> lt : (po_base v + (j + 2)) * (po_NP + 64) + 1 < 4194304
  --> lo : ∀ k_243 < po_NP, po_W ((po_base v + (j + 2)) * (po_NP + 64) + 64 + k_243) % 4294967296 < 67108864
  --> bias : ∀ c_244 < 32, po_biasOk ((po_base v + (j + 2)) * (po_NP + 64)) c_244 (4 * c_244) 0 1 = 1 ∧ po_biasOk ((po_base v + (j + 2)) * (po_NP + 64)) (32 + c_244) (c_244 / 2 * 4) (c_244 % 2) 2 = 1
  rw [← row] at lt lo bias
  --> lt : row v (j + 2) + 1 < 4194304
  --> lo : ∀ k_243 < po_NP, po_W (row v (j + 2) + 64 + k_243) % 4294967296 < 67108864
  --> bias : ∀ c_244 < 32, po_biasOk (row v (j + 2)) c_244 (4 * c_244) 0 1 = 1 ∧ po_biasOk (row v (j + 2)) (32 + c_244) (c_244 / 2 * 4) (c_244 % 2) 2 = 1
  specialize credit_ (row v 1) (fiber o c)
  specialize dot_ (row v (j + 2)) (fiber o c)
  simp only [longdot_, longcredit_, F.fields, Nat.add_sub_cancel, (by clear credit_ dot_; omega : max ((o + 6) % 16777216) 6 = o + 6 ∧ (row v 1 + o) % 4194304 = row v 1 + o ∧
    (row v (j + 2) + o) % 4194304 = row v (j + 2) + o), fun r i => (by ring : r + o + 64 + i = r + 64 + (o + i))] at credit_ dot_
  refine (F.dot (w := fun i => W (row v (j + 2) + 64 + (o + 2 * i))) mass (fun i hi => lo _ ?_) ?_ (F.long (· / 67108864 + (fiber o c)¦offset + W (row v (j + 2) + o + 32 + 2 * c)) dot_)).sliced
    hv hj ?_ ?_ (F.long (· / 536870912 + 1024) credit_) <;> clear dot_ credit_ <;> try omega
  --> ⊢ po_W (row v (j + 2) + o + 32 + 2 * c) + 32 * ∑ i ∈ range (4 * c), po_W (row v (j + 2) + 64 + (o + 2 * i)) % 4294967296 = 288230105568772096 + 1073741824 * (4 * c)
  have := (bit (bias (2 * c + o) (by omega)).2).resolve_left (by omega)
  --> this : po_W (row v (j + 2) + (32 + (2 * c + o))) + 32 * ∑ k_241 ∈ range ((2 * c + o) / 2 * 4), po_W (row v (j + 2) + 64 + (2 * c + o) % 2 + 2 * k_241) % 4294967296 = 288230105568772096 + 1073741824 * ((2 * c + o) / 2 * 4)
  simpa only [show (2 * c + o) / 2 * 4 = 4 * c ∧ (2 * c + o) % 2 = o ∧ 32 + (2 * c + o) = o + (32 + 2 * c) by omega, add_assoc] using this

end
end Po
end

section -- Pos3.Level



/-! The macro `level`. Leave this module out if DEPTH is 0. -/

namespace Po
open Finset Numerics

#pace "Po.abs_fine Po.cast_div Po.Fiber.dot Po.Dot.sliced Po.Sliced.near Po.masses_spec Po.fiber_spec Po.dot_spec Po.row_lt Po.slices_spec Po.eights_spec Po.halves_spec"
theorem level_spec : given% nKid_ ret_, ∀ {x} (mem : In x node) (h : ret = 1),
    ∃ kid, 1 = child kid ∧ In x kid ∧ mass < 144115188075855872 ∧ if nKid = 0 then kid = node else In x node ∧ Kid x node kid := by
  names
  --> node nKid : ℕ;  nKid_ : nKid = po_kids node;  mass : ℕ;  child : ℕ → ℕ;  ret : ℕ;  x : ℕ → ℝ
  --> mem : In x node;  h : ret = 1
  --> ret_ : ret = if mass < 144115188075855872 ∧ ∀ i < max 1 nKid, nKid ≠ 0 ∧ po_idle (po_kid0 node + i) ≠ 0 ∨ child (if nKid = 0 then node else po_kid0 node + i) = 1 then 1 else 0
  obtain ⟨lt, h⟩ := bit (via ret_ h)
  --> lt : mass < 144115188075855872
  --> h : ∀ i < max 1 nKid, nKid ≠ 0 ∧ po_idle (po_kid0 node + i) ≠ 0 ∨ child (if nKid = 0 then node else po_kid0 node + i) = 1
  split_ifs at h ⊢ with c
  --> c : nKid = 0;  h : ∀ i < max 1 nKid, nKid ≠ 0 ∧ po_idle (po_kid0 node + i) ≠ 0 ∨ child node = 1
  --> ⊢ ∃ kid, 1 = child kid ∧ In x kid ∧ mass < 144115188075855872 ∧ kid = node
  · exact ⟨_, .symm (by simpa [c] using h 0), mem, lt, rfl⟩
  --> c : ¬nKid = 0
  --> h : ∀ i < max 1 nKid, nKid ≠ 0 ∧ po_idle (po_kid0 node + i) ≠ 0 ∨ child (po_kid0 node + i) = 1
  --> ⊢ ∃ kid, 1 = child kid ∧ In x kid ∧ mass < 144115188075855872 ∧ In x node ∧ Kid x node kid
  obtain ⟨i, hi, K⟩ := mem.kid (nKid_ ▸ c)
  --> i : ℕ;  hi : i < po_kids node;  K : Kid x node (po_kid0 node + i)
  exact ⟨_, .symm (by simpa [K.busy] using h i (by omega)), K.toIn, lt, mem, K⟩

#pace "Po.cast_div Po.Fiber.dot Po.Dot.sliced Po.Sliced.near Po.masses_spec Po.fiber_spec Po.dot_spec Po.row_lt Po.slices_spec Po.eights_spec Po.halves_spec Po.level_spec"
theorem group_cut [H : Base] {v c : ℕ} {u w : ℝ} {x y : ℕ → ℕ} (hv : v < nInterval) (hu : |u| ≤ 1) (hw : |w| ≤ 1) (e : w = (IV v 0 + IV v 1 : ℕ) / 1024 - 1 + (IV v 1 - IV v 0) / 1024 * u)
    (hc : 4 * c ≤ NP) (h : ∀ i < 4 * c, Dot (4 * (c - i / 4)) (fun k => x (i / 4 * 4 + k)) (fun k => W (row nScheme (v * NP + i) + 64 + k)) (y i)) :
    Near (4 * ∑ i ∈ range (4 * c), Tch u i * val (y i)) (∑ k ∈ range (4 * c), Tch w k * val (x k))
      (∑ j ∈ range c, let m := heft 4 fun i => x (4 * j + i); (j + 1) * min m (2 ^ 33) / 2 ^ 23 + 16 + m * (j + 1) ^ 3 / 2 ^ 48) := by
  have swap (F : ℕ → ℕ → ℝ) : ∑ i ∈ range (4 * c), ∑ k ∈ range (4 * (c - i / 4)), F i (i / 4 * 4 + k) = ∑ k ∈ range (4 * c), ∑ i ∈ range (4 * (k / 4 + 1)), F i k :=
    .trans (sum_eq fun i _ => by rw [sum_Ico_eq_sum_range, Nat.mul_sub, mul_comm 4 (i / 4)]) (sum_comm' (t := fun i => Ico (i / 4 * 4) (4 * c)) (by simp only [mem_range, mem_Ico]; /-> F : ℕ → ℕ → ℝ  ⊢ ∀ (x y : ℕ), x < 4 * c ∧ x / 4 * 4 ≤ y ∧ y < 4 * c ↔ x < 4 * (y / 4 + 1) ∧ y < 4 * c -/ omega))
  have le (x w : ℕ) : slack x w ≤ min |val x| (2 ^ 31) / 2 ^ 27 := by
    rw [slack, abs_val]
    --> ⊢ (if x / 4294967296 = 67108864 then ↑(max x 288230378299195392 - min x 288230378299195392) * |po_fine w| / 8 else 2) ≤ min (↑(max x 288230378299195392 - min x 288230378299195392)) (2 ^ 31) / 2 ^ 27
    split
    --> h✝ : x / 4294967296 = 67108864
    --> ⊢ ↑(max x 288230378299195392 - min x 288230378299195392) * |po_fine w| / 8 ≤ min (↑(max x 288230378299195392 - min x 288230378299195392)) (2 ^ 31) / 2 ^ 27
    · grw [abs_fine, min_eq_left (α := ℝ) (by whole)]
      --> ⊢ … * (1 / 2 ^ 24) / 8 ≤ ↑… / 2 ^ 27
      linarith
    --> h✝ : ¬x / 4294967296 = 67108864
    --> ⊢ 2 ≤ min (↑(max x 288230378299195392 - min x 288230378299195392)) (2 ^ 31) / 2 ^ 27
    · exact (le_div_iff₀ (by simp)).2 (by whole)
  refine (((Near.sum fun i hi => ((h i hi).cast rfl (add_le_add (sum_le fun _ _ => le ..) le_rfl)).shrink abs_Tch).scale four_pos.le).trans
    ((Near.sum fun k (_ : k < 4 * c) => (interval_fit (k := k) hv hu hw e rfl (by omega)).mul (c := val (x k)) le_rfl).symm.cast
      (congrArg₂ _ ?_ (sum_eq fun _ _ => mul_comm ..)) le_rfl)).cast rfl ?_
  --> ⊢ 4 * ∑ i ∈ range (4 * c), Tch u i * ∑ i_1 ∈ range (4 * (c - i / 4)), val ((fun k => x (i / 4 * 4 + k)) i_1) * po_full ((fun k => po_W (row po_nScheme (v * po_NP + i) + 64 + k)) i_1) / 8 = ∑ i ∈ range (4 * c), val (x i) * ∑ i_1 ∈ range (4 * (i / 4 + 1)), Tch u i_1 * (po_full (po_W (row po_nScheme (v * po_NP + i_1) + 64 + (i - i_1 / 4 * 4))) / 2)
  · simp only [mul_sum]
    --> ⊢ ∑ x_1 ∈ range (4 * c), ∑ i ∈ range (4 * (c - x_1 / 4)), 4 * (Tch u x_1 * (val (x (x_1 / 4 * 4 + i)) * po_full (po_W (row po_nScheme (v * po_NP + x_1) + 64 + i)) / 8)) = ∑ x_1 ∈ range (4 * c), ∑ i ∈ range (4 * (x_1 / 4 + 1)), val (x x_1) * (Tch u i * (po_full (po_W (row po_nScheme (v * po_NP + i) + 64 + (x_1 - i / 4 * 4))) / 2))
    rw [← swap]
    --> ⊢ … = ∑ i ∈ range (4 * c), ∑ k ∈ range (4 * (c - i / 4)), val (x (i / 4 * 4 + k)) * (Tch u i * (po_full (po_W (row po_nScheme (v * po_NP + i) + 64 + (i / 4 * 4 + k - i / 4 * 4))) / 2))
    exact sum_eq fun _ _ => sum_eq fun _ _ => by rw [Nat.add_sub_cancel_left]; /-> x✝² : x✝³ < 4 * c;  x✝ : x✝¹ < 4 * (c - x✝³ / 4)  ⊢ 4 * (Tch u x✝³ * (val (x (x✝³ / 4 * 4 + x✝¹)) * po_full (po_W (row po_nScheme (v * po_NP + x✝³) + 64 + x✝¹)) / 8)) = val (x (x✝³ / 4 * 4 + x✝¹)) * (Tch u x✝³ * (po_full (po_W (row po_nScheme (v * po_NP + x✝³) + 64 + x✝¹)) / 2)) -/ ring
  --> ⊢ 4 * ∑ i ∈ range (4 * c), (∑ i_1 ∈ range (4 * (c - i / 4)), min |val ((fun k => x (i / 4 * 4 + k)) i_1)| (2 ^ 31) / 2 ^ 27 + 1) + ∑ i ∈ range (4 * c), |val (x i)| * (↑(i / 4 + 1) ^ 3 / 2 ^ 48) ≤ ∑ j ∈ range c, …
  rw [sum_add_distrib, swap fun _ k => min |val (x k)| (2 ^ 31) / 2 ^ 27, ← sum_add_distrib, mul_sum, ← sum_add_distrib, sum_four]
  --> ⊢ ∑ j ∈ range c, ∑ i ∈ range 4, (4 * (∑ i_1 ∈ range (4 * ((4 * j + i) / 4 + 1)), min |val (x (4 * j + i))| (2 ^ 31) / 2 ^ 27 + 1) + |val (x (4 * j + i))| * (↑((4 * j + i) / 4 + 1) ^ 3 / 2 ^ 48)) ≤ …
  refine sum_le fun j _ => ?_
  --> j : ℕ;  x✝ : j < c
  --> ⊢ ∑ i ∈ range 4, (4 * (∑ i_1 ∈ range (4 * ((4 * j + i) / 4 + 1)), min |val (x (4 * j + i))| (2 ^ 31) / 2 ^ 27 + 1) + |val (x (4 * j + i))| * (↑((4 * j + i) / 4 + 1) ^ 3 / 2 ^ 48)) ≤ let m := heft 4 fun i => x (4 * j + i); (↑j + 1) * min m (2 ^ 33) / 2 ^ 23 + 16 + m * (↑j + 1) ^ 3 / 2 ^ 48
  have : ∑ i ∈ range 4, min |val (x (4 * j + i))| (2 ^ 31) ≤ min (heft 4 fun i => x (4 * j + i)) (2 ^ 33) :=
    le_min (sum_le (by simp)) ((sum_le fun _ _ => min_le_right ..).trans (by norm_num))
  dsimp only
  --> ⊢ … ≤ (↑j + 1) * min (heft 4 fun i => x (4 * j + i)) (2 ^ 33) / 2 ^ 23 + 16 + (heft 4 fun i => x (4 * j + i)) * (↑j + 1) ^ 3 / 2 ^ 48
  grw [← this]
  --> ⊢ … ≤ ((↑j + 1) * ∑ i ∈ range 4, min |val (x (4 * j + i))| (2 ^ 31)) / 2 ^ 23 + 16 + …
  simp [heft, sum_range_succ, Nat.mul_add_div]
  linarith

#pace "Po.Fiber.dot Po.Dot.sliced Po.Sliced.near Po.masses_spec Po.fiber_spec Po.dot_spec Po.row_lt Po.slices_spec Po.eights_spec Po.halves_spec Po.level_spec Po.group_cut"
theorem safe_le : given% safe_, ∀ (m : ℕ) {j} (h : j < 30), (j + 1) * min (m : ℝ) (2 ^ 33) / 2 ^ 23 + 16 + m * (j + 1) ^ 3 / 2 ^ 48 ≤ m + 19 - safe m (j + 1) := by
  names
  --> safe : ℕ → ℕ → ℕ
  --> safe_ : ∀ (m_2469 i_2470 : ℕ), safe m_2469 i_2470 = m_2469 - i_2470 * min m_2469 8589934592 / 8388608 - m_2469 / 16777216 * (i_2470 * i_2470 * i_2470) / 16777216
  --> m j : ℕ;  h : j < 30
  have a := Nat.mul_le_mul (Nat.add_one_le_of_lt h) (min_le_left m 8589934592)
  --> a : (j + 1) * min m 8589934592 ≤ 30 * m
  have b : (j + 1) * (j + 1) * (j + 1) ≤ 30 * 30 * 30 := by gcongr <;> omega
  have c := Nat.mul_le_mul_left (m / 16777216) b
  --> c : m / 16777216 * ((j + 1) * (j + 1) * (j + 1)) ≤ m / 16777216 * (30 * 30 * 30)
  have d := (div_bounds ((j + 1) * min m 8589934592) 8388608).2
  --> d : ↑((j + 1) * min m 8589934592) / ↑8388608 < ↑((j + 1) * min m 8589934592 / 8388608) + 1
  have e := (div_bounds (m / 16777216 * ((j + 1) * (j + 1) * (j + 1))) 16777216).2
  --> e : ↑(m / 16777216 * ((j + 1) * (j + 1) * (j + 1))) / ↑16777216 < ↑(m / 16777216 * ((j + 1) * (j + 1) * (j + 1)) / 16777216) + 1
  rw [safe_, Nat.cast_sub (by omega), Nat.cast_sub (by omega)]
  --> ⊢ … ≤ ↑m + 19 - (↑m - ↑((j + 1) * min m 8589934592 / 8388608) - ↑(m / 16777216 * ((j + 1) * (j + 1) * (j + 1)) / 16777216))
  rify at b d e ⊢
  --> b : (↑j + 1) * (↑j + 1) * (↑j + 1) ≤ 30 * 30 * 30
  --> d : (↑j + 1) * min (↑m) 8589934592 / 8388608 < ↑((j + 1) * min m 8589934592 / 8388608) + 1
  --> e : ↑(m / 16777216) * ((↑j + 1) * (↑j + 1) * (↑j + 1)) / 16777216 < …
  norm_num only
  --> ⊢ (↑j + 1) * min (↑m) 8589934592 / 8388608 + 16 + ↑m * (↑j + 1) ^ 3 / 281474976710656 ≤ …
  linear_combination d + e + (j + 1) ^ 3 / 2 ^ 24 * (div_bounds m 16777216).2.le + b / 2 ^ 24

#pace "Po.Dot.sliced Po.Sliced.near Po.masses_spec Po.fiber_spec Po.dot_spec Po.row_lt Po.slices_spec Po.eights_spec Po.halves_spec Po.level_spec Po.group_cut Po.safe_le"
theorem child_spec [H : Base] : given% nKid P_ n_ CM_ mass_ fiber_ longdot_ dot_ D_ safe_ e_ r_ Y_ G_ word_ place_, ∀ {x old} (lv : b0 = lev trie 4 ∧ bX = lev trie 5 ∧ n' = lev trie 6 - lev trie 5)
    (s0_ : s0 = 128 ^ axis old 1 0) (h : mass < 144115188075855872 ∧ if nKid = 0 then node = old else In x old ∧ Kid x old node) (ne : nKid ≠ 0) (bad : Laid x old trie G' X),
    Bad x node G P place (fun g => 4 * ((trie (2 * (b0 + g) + 1))¦first - bX)) (fun g => (trie (2 * (b0 + g)))¦code) Y word := by
  names
  --> G' s0 b0 bX n' : ℕ;  X : ℕ → ℕ;  nKid P : ℕ;  P_ : P = if nKid = 0 then 1 else bX - b0;  trie : ℕ → ℕ
  --> n : ℕ;  n_ : n = trie (2 * (b0 + P) + 1) % 4294967296 - bX;  CM : ℕ → ℕ
  --> CM_ : ∀ (j_2391 : ℕ), CM j_2391 = X (4 * j_2391) + X (4 * j_2391 + 1) + X (4 * j_2391 + 2) + X (4 * j_2391 + 3) + 1152921513196781568 - 2 * (min (X (4 * j_2391)) 288230378299195392 + min (X (4 * j_2391 + 1)) 288230378299195392 + min (X (4 * j_2391 + 2)) 288230378299195392 + min (X (4 * j_2391 + 3)) 288230378299195392)
  --> mass : ℕ;  mass_ : mass = ∑ j_2399 ∈ range n, CM j_2399;  fiber : ℕ → ℕ → ℕ
  --> longdot : ℕ → ℕ → ℕ → ℕ → ℕ;  dot : ℕ → ℕ → ℕ;  D : ℕ → ℕ
  --> D_ : ∀ (j_2467 : ℕ), D j_2467 = fiber j_2467 (trie (2 * (trie (2 * (bX + j_2467)) / 34359738368 % 536870912 + 1) + 1) % 4294967296 - (bX + j_2467))
  --> safe : ℕ → ℕ → ℕ
  --> safe_ : ∀ (m_2469 i_2470 : ℕ), safe m_2469 i_2470 = m_2469 - i_2470 * min m_2469 8589934592 / 8388608 - m_2469 / 16777216 * (i_2470 * i_2470 * i_2470) / 16777216
  --> e : ℕ
  --> e_ : e = (G' + 19 * n - ∑ j_2473 ∈ range n, safe (CM j_2473) (bX + j_2473 - trie (2 * (trie (2 * (bX + j_2473)) / 34359738368 % 536870912) + 1) % 4294967296 + 1)) / 4 + 1
  --> node r : ℕ;  r_ : r = (po_base po_nScheme + po_interval node * po_NP) * (po_NP + 64);  Y : ℕ → ℕ
  --> Y_ : ∀ (q_2477 : ℕ), Y q_2477 = dot (r + (4 * (bX + q_2477 / 4 - trie (2 * (trie (2 * (bX + q_2477 / 4)) / 34359738368 % 536870912) + 1) % 4294967296) + q_2477 % 4) * (po_NP + 64)) (D (q_2477 / 4))
  --> up down G : ℕ
  --> G_ : G = (e + ∑ q_2482 ∈ range (4 * n), (max (Y q_2482) 288230378299195392 - min (Y q_2482) 288230378299195392)) * up / down + 1
  --> word : ℕ → ℕ → ℕ
  --> word_ : ∀ (f_2483 y_2484 : ℕ), word f_2483 y_2484 = (288230378299195392 + 2 * ((max y_2484 288230378299195392 - min y_2484 288230378299195392) * up / down) * if 288230378299195392 < y_2484 then 1 else 0) - (max y_2484 288230378299195392 - min y_2484 288230378299195392) * up / down
  --> place : ℕ;  place_ : place = s0;  x : ℕ → ℝ;  old : ℕ
  --> lv : b0 = lev trie 4 ∧ bX = lev trie 5 ∧ n' = lev trie 6 - lev trie 5
  --> s0_ : s0 = 128 ^ po_axis old 1 0
  --> h : mass < 144115188075855872 ∧ if nKid = 0 then node = old else In x old ∧ Kid x old node
  --> ne : nKid ≠ 0;  bad : Laid x old trie G' X
  obtain ⟨rfl, rfl, -⟩ := lv
  --> D_ : ∀ (j_2467 : ℕ), D j_2467 = fiber j_2467 (trie (2 * (trie (2 * (lev trie 5 + j_2467)) / 34359738368 % 536870912 + 1) + 1) % 4294967296 - (lev trie 5 + j_2467))
  --> e_ : e = (G' + 19 * n - ∑ j_2473 ∈ range n, safe (CM j_2473) (lev trie 5 + j_2473 - trie (2 * (trie (2 * (lev trie 5 + j_2473)) / 34359738368 % 536870912) + 1) % 4294967296 + 1)) / 4 + 1
  --> Y_ : ∀ (q_2477 : ℕ), Y q_2477 = dot (r + (4 * (lev trie 5 + q_2477 / 4 - trie (2 * (trie (2 * (lev trie 5 + q_2477 / 4)) / 34359738368 % 536870912) + 1) % 4294967296) + q_2477 % 4) * (po_NP + 64)) (D (q_2477 / 4))
  --> P_ : P = if nKid = 0 then 1 else lev trie 5 - lev trie 4
  --> n_ : n = trie (2 * (lev trie 4 + P) + 1) % 4294967296 - lev trie 5
  --> ⊢ Bad x node G P place (fun g => 4 * (trie (2 * (lev trie 4 + g) + 1) % 4294967296 - lev trie 5)) (fun g => trie (2 * (lev trie 4 + g)) % 34359738368) Y word
  obtain ⟨T, bad⟩ := bad
  --> T : Trie old trie
  --> bad : total lift (β x old trie 4) (U x old 0) (lev trie 5 - lev trie 4) (chunkAt trie) X < ↑G'
  rw [if_neg ne] at P_ h
  --> h : mass < 144115188075855872 ∧ In x old ∧ Kid x old node;  P_ : P = lev trie 5 - lev trie 4
  obtain ⟨small, mem, K⟩ := h
  --> small : mass < 144115188075855872;  mem : In x old;  K : Kid x old node
  obtain ⟨cm, hm⟩ := masses_spec CM_ mass_
  --> cm : ∀ (j : ℕ), ↑(CM j) = heft 4 fun i => X (4 * j + i);  hm : ↑mass = heft (4 * n) X
  have hd {r o c} lt := dot_spec (r := r) (o := o) (c := c) longdot_ dot_ (fiber_spec fiber_ cm lt)
  --> hd : ∀ {r o c : ℕ}, c < 31 ∧ o < 1048576 → po_biasesOk r = 1 → 4 * c ≤ po_NP → (heft (4 * c) fun i => X (4 * o + i)) ≤ 2 ^ 57 → Dot (4 * c) (fun i => X (4 * o + i)) (fun i => po_W (r + 64 + i)) (dot r (fiber o c))
  simp only [← kidAt.eq_1 trie, ← code.eq_1 trie, ← parent.eq_1 trie, ← chunkAt.eq_1, Bad, ← Nat.mul_sub, place_, s0_] at n_ D_ e_ Y_ ⊢
  --> n_ : n = chunkAt trie P
  --> D_ : ∀ (j_2467 : ℕ), D j_2467 = fiber j_2467 (kidAt trie (parent trie (lev trie 5 + j_2467) + 1) - (lev trie 5 + j_2467))
  --> e_ : e = (G' + 19 * n - ∑ x ∈ range n, safe (CM x) (lev trie 5 + x - kidAt trie (parent trie (lev trie 5 + x)) + 1)) / 4 + 1
  --> Y_ : ∀ (q_2477 : ℕ), Y q_2477 = dot (r + (4 * (lev trie 5 + q_2477 / 4 - kidAt trie (parent trie (lev trie 5 + q_2477 / 4))) + q_2477 % 4) * (po_NP + 64)) (D (q_2477 / 4))
  --> ⊢ ∑ x_1 ∈ range P, ∑ x_2 ∈ range (4 * (chunkAt trie (x_1 + 1) - chunkAt trie x_1)), lift (basis x node (code trie (lev trie 4 + x_1) + x_2 * 128 ^ po_axis old 1 0)) (val (word x_1 (Y (4 * chunkAt trie x_1 + x_2)))) < ↑G
  obtain ⟨t, few⟩ : Tiled n P (chunkAt trie) ∧ n < 1048576 := by rw [n_, P_, T.tiled.ends.2.2.2]; /-> ⊢ Tiled (lev trie 6 - lev trie 5) (lev trie 5 - lev trie 4) (chunkAt trie) ∧ lev trie 6 - lev trie 5 < 1048576 -/ exact ⟨T.tiled, T.small⟩
  have group {g} (hg : g < P) := (T.group (P_ ▸ hg)).2
  rw [← P_] at bad
  --> bad : total lift (β x old trie 4) (U x old 0) P (chunkAt trie) X < ↑G'
  clear longdot_ dot_ fiber_ CM_ n_ P_
  generalize chunkAt trie = O at *
  --> O : ℕ → ℕ;  bad : total lift (β x old trie 4) (U x old 0) P O X < ↑G';  t : Tiled n P O
  --> group : ∀ {g : ℕ}, g < P → code trie (lev trie 4 + g) / 128 ^ po_axis old 1 0 % 128 = 0 ∧ kidAt trie (lev trie 4 + g) = lev trie 5 + O g ∧ kidAt trie (lev trie 4 + g + 1) = lev trie 5 + O (g + 1) ∧ ∀ i < O (g + 1) - O g, i < 30 ∧ code trie (lev trie 5 + (O g + i)) = code trie (lev trie 4 + g) + i * 4 * 128 ^ po_axis old 1 0 ∧ parent trie (lev trie 5 + (O g + i)) = lev trie 4 + g
  --> ⊢ ∑ x_1 ∈ range P, ∑ x_2 ∈ range (4 * (O (x_1 + 1) - O x_1)), lift … (val (word x_1 (Y (4 * O x_1 + x_2)))) < ↑G
  have split (u X) : total lift (β x old trie 4) u P O X = ∑ g ∈ range P, β x old trie 4 g * ∑ i ∈ range (4 * (O (g + 1) - O g)), Tch u i * val (X (4 * O g + i)) + heft (4 * n) X := by
    simp only [total, lift, sum_add_distrib, heft, t.sum _ 4, mul_sum, mul_assoc]
  have near := (Near.sum fun g (hg : g < P) => .shrink (c := β x old trie 4 g) (hc := abs_basis) <|
    (group_cut (x := fun i => X (4 * O g + i)) (y := fun i => Y (4 * O g + i)) K.iv (K.coord axis_lt).1 (mem.abs_U (by simp)) K.cut (t.step g hg).2 fun i hi => ?_).cast rfl <|
    sum_le (g := fun j => CM (O g + j) + 19 - safe (CM (O g + j)) (lev trie 5 + (O g + j) - kidAt trie (parent trie (lev trie 5 + (O g + j))) + 1)) fun j hj => ?_).le
  rotate_left
  --> g : ℕ;  hg : g < P;  i : ℕ;  hi : i < 4 * (O (g + 1) - O g)
  --> ⊢ Dot (4 * (O (g + 1) - O g - i / 4)) (fun k => X (4 * O g + (i / 4 * 4 + k))) (fun k => po_W (row po_nScheme (po_interval node * po_NP + i) + 64 + k)) (Y (4 * O g + i))
  · have := And.intro (t.step g hg) (And.intro (t.le hg) NP_lt)
    --> this : (O g ≤ O (g + 1) ∧ 4 * (O (g + 1) - O g) ≤ po_NP) ∧ O (g + 1) ≤ n ∧ po_NP < 124
    have lt : i / 4 < O (g + 1) - O g := by omega
    convert @hd (row nScheme _) (O g + i / 4) (O (g + 1) - O g - i / 4) (by omega) ((bit H.biases).2 _ (index_lt K.iv (by omega : i < NP))) (by omega)
      ((heft_le (m := 4 * n) (by omega)).trans (hm ▸ mod_cast small.le)) using 1
    --> ⊢ (fun k => X (4 * O g + (i / 4 * 4 + k))) = fun i_1 => X (4 * (O g + i / 4) + i_1)
    · ring_nf
    --> ⊢ Y (4 * O g + i) = dot (row po_nScheme (po_interval node * po_NP + i)) (fiber (O g + i / 4) (O (g + 1) - O g - i / 4))
    · simp only [Y_, D_, r_, Nat.mul_add_div four_pos, (group hg).2.2.2 _ lt, group hg, ← add_mul]
      --> ⊢ dot ((po_base po_nScheme + po_interval node * po_NP + (4 * (lev trie 5 + (O g + i / 4) - (lev trie 5 + O g)) + (4 * O g + i) % 4)) * (po_NP + 64)) (fiber (O g + i / 4) (lev trie 5 + O (g + 1) - (lev trie 5 + (O g + i / 4)))) = …
      congr 2 <;> omega
  --> g : ℕ;  hg : g < P;  j : ℕ;  hj : j < O (g + 1) - O g
  --> ⊢ (have m := heft 4 fun i => X (4 * O g + (4 * j + i)); (↑j + 1) * min m (2 ^ 33) / 2 ^ 23 + 16 + m * (↑j + 1) ^ 3 / 2 ^ 48) ≤ ↑(CM (O g + j)) + 19 - ↑(safe (CM (O g + j)) (lev trie 5 + (O g + j) - kidAt trie (parent trie (lev trie 5 + (O g + j))) + 1))
  · simpa [(group hg).2.2.2 j hj, group hg, cm, mul_add, add_assoc, Nat.add_sub_add_left] using safe_le safe_ (CM (O g + j)) ((group hg).2.2.2 j hj).1
  have sum w := (t.sum w 1).symm
  --> sum : ∀ (w : ℕ → ℝ), ∑ g ∈ range P, ∑ i ∈ range (1 * (O (g + 1) - O g)), w (1 * O g + i) = ∑ q ∈ range (1 * n), w q
  simp only [one_mul] at sum
  --> sum : ∀ (w : ℕ → ℝ), ∑ x ∈ range P, ∑ x_1 ∈ range (O (x + 1) - O x), w (O x + x_1) = ∑ x ∈ range n, w x
  simp only [sum fun j => CM j + 19 - safe (CM j) (lev trie 5 + j - kidAt trie (parent trie (lev trie 5 + j)) + 1), mul_left_comm _ (4 : ℝ), ← mul_sum] at near
  --> near : 4 * ∑ i ∈ range P, β x old trie 4 i * ∑ i_1 ∈ range (4 * (O (i + 1) - O i)), Tch (coord x node (po_axis old 1 0)) i_1 * val (Y (4 * O i + i_1)) - ∑ x ∈ range n, (↑(CM x) + 19 - ↑(safe (CM x) (lev trie 5 + x - kidAt trie (parent trie (lev trie 5 + x)) + 1))) ≤ ∑ i ∈ range P, β x old trie 4 i * ∑ k ∈ range (4 * (O (i + 1) - O i)), Tch (U x old 0) k * val (X (4 * O i + k))
  rw [sum_sub_distrib, sum_add_distrib, ← Nat.cast_sum, ← Nat.cast_sum, ← mass_, hm, sum_const, card_range, nsmul_eq_mul] at near
  --> near : … - (heft (4 * n) X + ↑n * 19 - ↑(∑ x ∈ range n, safe (CM x) …)) ≤ …
  rw [G_, Nat.cast_add_one]
  --> ⊢ … < ↑((e + ∑ q_2482 ∈ range (4 * n), (max (Y q_2482) 288230378299195392 - min (Y q_2482) 288230378299195392)) * up / down) + 1
  refine lt_of_le_of_lt (le_trans (b := up / down * total lift (β x old trie 4) (coord x node (axis old 1 0)) P O Y) ?_ ?_) (div_bounds ..).2
  --> ⊢ … ≤ ↑up / ↑down * total lift (β x old trie 4) (coord x node (po_axis old 1 0)) P O Y
  · simp only [total, mul_sum, ← lift_mul (by positivity : 0 ≤ (up / down : ℝ))]
    --> ⊢ … ≤ ∑ x_1 ∈ range P, ∑ x_2 ∈ range (4 * (O (x_1 + 1) - O x_1)), lift (β x old trie 4 x_1 * Tch (coord x node (po_axis old 1 0)) x_2) (↑up / ↑down * val (Y (4 * O x_1 + x_2)))
    refine sum_le fun g hg => sum_le fun i hi => ?_
    --> g : ℕ;  hg : g < P;  i : ℕ;  hi : i < 4 * (O (g + 1) - O g)
    --> ⊢ lift (basis x node (code trie (lev trie 4 + g) + i * 128 ^ po_axis old 1 0)) (val (word g (Y (4 * O g + i)))) ≤ lift (β x old trie 4 g * Tch (coord x node (po_axis old 1 0)) i) (↑up / ↑down * val (Y (4 * O g + i)))
    have {k} (z : k / 128 ^ axis old 1 0 % 128 = 0) : basis x old k = basis x node k :=
      prod_congr rfl fun b hb => by_cases (fun e : b = axis old 1 0 => by simp [e, z]) fun h => by rw [K.rest b (mem_range.1 hb) h]
    rw [β, this (group hg).1, ← basis_add axis_lt (by linarith only [hi, (t.step g hg).2, NP_lt]) (group hg).1, word_]
    --> ⊢ lift … (val ((288230378299195392 + 2 * ((max (Y (4 * O g + i)) 288230378299195392 - min (Y (4 * O g + i)) 288230378299195392) * up / down) * if 288230378299195392 < Y (4 * O g + i) then 1 else 0) - (max (Y (4 * O g + i)) 288230378299195392 - min (Y (4 * O g + i)) 288230378299195392) * up / down)) ≤ lift (basis x node (code trie (lev trie 4 + g) + i * 128 ^ po_axis old 1 0)) …
    refine lift_word abs_basis (m := (max (Y (4 * O g + i)) Z - min (Y (4 * O g + i)) Z) * up / down) (Nat.cast_div_le.trans_eq ?_) ?_
    --> ⊢ ↑(… * up) / ↑down = |↑up / ↑down * val (Y (4 * O g + i))|
    · rw [abs_mul, abs_val, abs_of_nonneg (by positivity), Nat.cast_mul]; /-> ⊢ ↑… * ↑up / ↑down = ↑up / ↑down * ↑(max (Y (4 * O g + i)) 288230378299195392 - min (Y (4 * O g + i)) 288230378299195392) -/ ring
    clear * -
    split_ifs with c
    --> c : 288230378299195392 < Y (4 * O g + i)  ⊢ (long)
    exacts [.inl ⟨mul_nonneg (by positivity) (sub_nonneg.2 (mod_cast c.le)), by omega⟩, .inr ⟨mul_nonpos_of_nonneg_of_nonpos (by positivity) (sub_nonpos.2 (mod_cast not_lt.1 c)), by omega⟩]
  --> ⊢ ↑up / ↑down * total lift (β x old trie 4) (coord x node (po_axis old 1 0)) P O Y ≤ ↑(… * up) / ↑down
  rw [split] at bad ⊢
  --> bad : ∑ g ∈ range P, β x old trie 4 g * ∑ i ∈ range (4 * (O (g + 1) - O g)), Tch (U x old 0) i * val (X (4 * O g + i)) + heft (4 * n) X < ↑G'
  --> ⊢ ↑up / ↑down * (∑ g ∈ range P, β x old trie 4 g * ∑ i ∈ range (4 * (O (g + 1) - O g)), Tch (coord x node (po_axis old 1 0)) i * val (Y (4 * O g + i)) + heft (4 * n) Y) ≤ …
  simp only [Nat.cast_mul, Nat.cast_add, Nat.cast_sum, ← abs_val, mul_div_assoc, mul_comm (_ / _ : ℝ)]
  --> ⊢ … * (↑up / ↑down) ≤ (↑e + ∑ x ∈ range (4 * n), |val (Y x)|) * (↑up / ↑down)
  refine mul_le_mul_of_nonneg_right (add_le_add ?_ le_rfl) (by positivity)
  --> ⊢ ∑ g ∈ range P, β x old trie 4 g * ∑ i ∈ range (4 * (O (g + 1) - O g)), Tch (coord x node (po_axis old 1 0)) i * val (Y (4 * O g + i)) ≤ ↑e
  generalize ∑ j ∈ range n, safe _ _ = s at e_ near
  --> s : ℕ;  e_ : e = (G' + 19 * n - s) / 4 + 1;  near : … - (heft (4 * n) X + ↑n * 19 - ↑s) ≤ …
  have : G' + 19 * n ≤ 4 * e + s := by clear * - e_; omega
  rify at this
  --> this : ↑G' + 19 * ↑n ≤ 4 * ↑e + ↑s
  linarith only [this, near, bad]

#pace "Po.Sliced.near Po.masses_spec Po.fiber_spec Po.dot_spec Po.row_lt Po.slices_spec Po.eights_spec Po.halves_spec Po.level_spec Po.group_cut Po.safe_le Po.child_spec"
theorem merge_spec {x M} {k node old G G0 G1 G2 ok ok0 ok1 ok2 : ℕ} {t t1 t2 X X1 X2 : ℕ → ℕ} (a : G0 = G1) (b : ok0 = ok1) (c : G = if k = 0 then G0 else G2) (d : ok = if k = 0 then ok0 else ok2)
    (e : ∀ i, t i = if k = 0 then t1 i else t2 i) (f : ∀ i, X i = if k = 0 then X1 i else X2 i) (h : if k = 0 then node = old else M)
    (I : ok1 = 1 → Laid x old t1 G1 X1) (J : k ≠ 0 → ok2 = 1 → Laid x node t2 G2 X2) : ok = 1 → Laid x node t G X := by
  rw [c, d, a, b, funext e, funext f]
  --> ⊢ (if k = 0 then ok1 else ok2) = 1 → Laid x node (fun x => if k = 0 then t1 x else t2 x) (if k = 0 then G1 else G2) fun x => if k = 0 then X1 x else X2 x
  split_ifs at h ⊢ with c
  --> c : k = 0;  h : node = old  ⊢ ok1 = 1 → Laid x node (fun x => t1 x) G1 fun x => X1 x
  exacts [h ▸ I, J c]

end Po
end

section -- Pos3.Sweep



/-! The macros `leaf`, `test`, `attempt` and `again`. -/

namespace Po
open Finset Numerics
noncomputable section

section
variable {x : ℕ → ℝ} {u : ℝ} {node l d lefts n m P e s t t0 v memo ret small tiled mass : ℕ} {trie O X f g h go : ℕ → ℕ} {Q R : ℕ → Prop} {q : Prop}

#pace "Po.masses_spec Po.fiber_spec Po.dot_spec Po.row_lt Po.slices_spec Po.eights_spec Po.halves_spec Po.level_spec Po.group_cut Po.safe_le Po.child_spec Po.merge_spec"
theorem Iter.refl (f : ℕ → ℕ) : Iter f f := fun _ _ => id

#pace "Po.fiber_spec Po.dot_spec Po.row_lt Po.slices_spec Po.eights_spec Po.halves_spec Po.level_spec Po.group_cut Po.safe_le Po.child_spec Po.merge_spec Po.Iter.refl"
theorem Iter.again (I : Iter f g) (e : ∀ t, h t = let more t := if go t ≠ 0 then g t else t; more (more (more (g t)))) : Iter f h := fun m Q hf t => by
  --> ⊢ Step m Q t (h t)
  have more {s} (h : Step m Q t s) : Step m Q t (if go s ≠ 0 then g s else s) := by have := I m Q hf s; clear e; /-> this : Step m Q s (g s) -/ grind [Step]
  exact e t ▸ more (more (more (I m Q hf t)))

#pace "Po.dot_spec Po.row_lt Po.slices_spec Po.eights_spec Po.halves_spec Po.level_spec Po.group_cut Po.safe_le Po.child_spec Po.merge_spec Po.Iter.refl Po.Iter.again"
theorem test_spec (mean_ : m = X 0 - Z) (ret_ : ret = if e + mass ≤ 2 * m then t else s) (quick : e + mass ≤ lift 1 (val (X 0)) → q) (slow : s % 2 = 1 → q) : ret % 2 = 1 → q := by
  split at ret_
  --> h✝ : e + mass ≤ 2 * m;  ret_ : ret = t
  · exact fun _ => quick (by rw [lift, abs_val, val, one_mul]; /-> x✝ : ret % 2 = 1  ⊢ ↑e + ↑mass ≤ ↑(X 0) - 288230378299195392 + ↑(max (X 0) 288230378299195392 - min (X 0) 288230378299195392) -/ whole)
  --> h✝ : ¬e + mass ≤ 2 * m;  ret_ : ret = s
  · exact ret_ ▸ slow

#pace "Po.row_lt Po.slices_spec Po.eights_spec Po.halves_spec Po.level_spec Po.group_cut Po.safe_le Po.child_spec Po.merge_spec Po.Iter.refl Po.Iter.again Po.test_spec"
theorem Good.quick (hm : mass = heft (4 * n) X) (h : e + mass ≤ lift 1 (val (X 0))) : Good x node trie l d lefts n P O X e := fun A => by
  --> ⊢ ↑e + heft (4 * n) X ≤ total lift (β x node trie (d + 1)) (U x node l) P O X
  have (d : ℕ) (hd : d < 5) : code trie (lev trie d) = 0 := by
    induction d with
    --> A : At x node trie l d lefts n P O;  hd : 0 < 5  ⊢ code trie (lev trie 0) = 0
    | zero => exact A.T.root
    | succ d ih =>
      --> ih : d < 5 → code trie (lev trie d) = 0;  hd : d + 1 < 5  ⊢ code trie (lev trie (d + 1)) = 0
      have h := A.T.kids (by omega) ⟨le_rfl, A.T.up (d := d) (by omega)⟩
      --> h : kidAt trie (lev trie d) < kidAt trie (lev trie d + 1) ∧ (if d = 4 then 4 else 1) * (kidAt trie (lev trie d + 1) - kidAt trie (lev trie d)) ≤ po_NP ∧ ∀ i < kidAt trie (lev trie d + 1) - kidAt trie (lev trie d), code trie (kidAt trie (lev trie d) + i) = code trie (lev trie d) + (i * if d = 4 then 4 else 1) * 128 ^ po_axis node 1 (4 - d) ∧ parent trie (kidAt trie (lev trie d) + i) = lev trie d
      simpa [A.T.next, ih (by omega)] using (h.2.2 0 (by omega)).1
  grw [← hm, h, total, sum_sigma']
  --> ⊢ lift 1 (val (X 0)) ≤ ∑ x_1 ∈ (range P).sigma fun g => range (4 * (O (g + 1) - O g)), lift (β x node trie (d + 1) x_1.fst * Tch (U x node l) x_1.snd) (val (X (4 * O x_1.fst + x_1.snd)))
  refine le_trans ?_ (single_le_sum (a := ⟨0, 0⟩) (fun _ _ => by exact lift_nonneg (abs_mul_le_one abs_basis abs_Tch)) (by simp [A.ends]))
  --> ⊢ lift 1 (val (X 0)) ≤ lift (β x node trie (d + 1) ⟨0, 0⟩.fst * Tch (U x node l) ⟨0, 0⟩.snd) (val (X (4 * O ⟨0, 0⟩.fst + ⟨0, 0⟩.snd)))
  simp [β, this (d + 1) (by linarith [A.depth.1]), basis, A.ends]

#pace "Po.slices_spec Po.eights_spec Po.halves_spec Po.level_spec Po.group_cut Po.safe_le Po.child_spec Po.merge_spec Po.Iter.refl Po.Iter.again Po.test_spec Po.Good.quick"
theorem Line.quick (hm : mass = heft (8 * n) X) (h : e + mass ≤ lift 1 (val (X 0))) : Line u n X e := fun hn _ => by
  --> ⊢ ↑e + heft (8 * n) X ≤ ∑ f ∈ range (8 * n), lift (Tch u f) (val (X f))
  grw [← hm, h, ← single_le_sum (a := 0) (fun _ _ => lift_nonneg abs_Tch) (by simp [hn]), Tch_zero]

#pace "Po.eights_spec Po.halves_spec Po.level_spec Po.group_cut Po.safe_le Po.child_spec Po.merge_spec Po.Iter.refl Po.Iter.again Po.test_spec Po.Good.quick Po.Line.quick"
theorem sweep_spec (s_ : s = g t) (ret_ : ret = 2 * m + if n ≤ s¦pos ∧ mass < 144115188075855872 then 1 else 0) (I : Iter f g)
    (start : (t¦pos ≤ spot 32768 u → spot 32768 u < n → q) → q) (h : ∀ s, Step 131072 (Spot u mass q) s (f s)) : ret % 2 = 1 → q := fun _ => start fun a _ =>
  I _ _ h t _ a (by split at ret_ <;> omega) rfl (by split at ret_ <;> omega)

#pace "Po.halves_spec Po.level_spec Po.group_cut Po.safe_le Po.child_spec Po.merge_spec Po.Iter.refl Po.Iter.again Po.test_spec Po.Good.quick Po.Line.quick Po.sweep_spec"
theorem Good.start (pick_ : ∀ i, f i = if po_tied node i = 4 then 0 else P2 (16 * po_tied node i)) (hm : m = 0 ∨ m = f l)
    (h : (lefts / m % 65536 - 1 + 262144 * memo)¦pos ≤ spot 32768 (U x node l) → spot 32768 (U x node l) < 65536 → Good x node trie l d lefts n P O X e) :
    Good x node trie l d lefts n P O X e := fun A => by
  --> ⊢ ↑e + heft (4 * n) X ≤ total lift (β x node trie (d + 1)) (U x node l) P O X
  have hl : l < 5 := by linarith [A.depth.1]
  suffices lefts / m % 65536 ≤ spot 32768 (U x node l) from h (by omega) (spot_lt (by push_cast; linarith [abs_le.1 (A.abs_U hl)])) A
  obtain rfl | ⟨ne, rfl⟩ : m = 0 ∨ po_tied node l ≠ 4 ∧ m = P2 (16 * po_tied node l) := by rw [pick_] at hm; /-> hm : m = 0 ∨ m = if po_tied node l = 4 then 0 else po_P2 (16 * po_tied node l) -/ split at hm <;> omega
  --> ⊢ lefts / 0 % 65536 ≤ spot 32768 (U x node l)
  · simp
  --> ⊢ lefts / po_P2 (16 * po_tied node l) % 65536 ≤ spot 32768 (U x node l)
  · exact (A.left.2 _ (by have := (bit ((bit A.trees).2.1 _ A.lt)).2.2 l hl; omega)).trans (spot_mono (A.tied hl ne))

#pace "Po.level_spec Po.group_cut Po.safe_le Po.child_spec Po.merge_spec Po.Iter.refl Po.Iter.again Po.test_spec Po.Good.quick Po.Line.quick Po.sweep_spec Po.Good.start"
theorem Line.start (h : (262144 * memo)¦pos ≤ spot 32768 (-|u|) → spot 32768 (-|u|) < 32768 → Line u n X e) : Line u n X e := h (by omega) (spot_lt (by simp))

#pace "Po.group_cut Po.safe_le Po.child_spec Po.merge_spec Po.Iter.refl Po.Iter.again Po.test_spec Po.Good.quick Po.Line.quick Po.sweep_spec Po.Good.start Po.Line.start"
theorem finish_spec {done : ℕ → ℕ → ℕ} (t_ : t = g t0)
    (ret_ : ret = 131072 * memo + max s¦pos (if small = 1 ∧ tiled = 1 ∧ v < nScheme ∧ brk v t0¦j ≤ s¦pos then brk v (m - degree v) else 0))
    (cover : Cover small tiled v done Q R) (done_ : m = done t0¦j t¦j) (I : Iter f g) (h : ∀ t, Step 2048 Q t (f t)) : Step 131072 R s ret := fun c _ _ => by
  --> ⊢ R c
  subst done_
  --> ret_ : ret = 131072 * memo + max (s % 131072) (if … then po_brk v (done (t0 % 2048) (t % 2048) - po_degree v) else 0)
  refine cover ?_ ?_ ?_ t0¦j t¦j c ?_ ?_ (t_ ▸ I _ _ h t0) <;> split at ret_ <;> omega

#pace "Po.safe_le Po.child_spec Po.merge_spec Po.Iter.refl Po.Iter.again Po.test_spec Po.Good.quick Po.Line.quick Po.sweep_spec Po.Good.start Po.Line.start Po.finish_spec"
theorem vertex_spec (ret_ : ret = 2048 * memo + (t¦j + if s % 2 = 1 ∧ t¦j < m then 1 else 0)) (o_ : s = n) (next : q → Q t¦j) (h : n % 2 = 1 → q) : Step 2048 Q t ret := fun k _ _ => by
  --> ⊢ Q k
  obtain ⟨rfl, odd⟩ : t¦j = k ∧ n % 2 = 1 := by split at ret_ <;> omega
  --> ⊢ Q (t % 2048)
  exact next (h odd)

end

#pace "Po.child_spec Po.merge_spec Po.Iter.refl Po.Iter.again Po.test_spec Po.Good.quick Po.Line.quick Po.sweep_spec Po.Good.start Po.Line.start Po.finish_spec Po.vertex_spec"
theorem point_spec : given% lefts l l l words M M r_ x_ y_ low_ o_ ret_,
    Step 2048 (fun j => ∃ r, r = r2 + j * (NP + 64) ∧ e + max (dot r odd) (576460756598390784 - dot r odd) ≤ dot r even) t ret := by
  names
  --> dot : ℕ → ℕ → ℕ;  even odd e M r2 t r : ℕ;  r_ : r = r2 + t % 2048 * (po_NP + 64);  x : ℕ
  --> x_ : x = dot r even;  y : ℕ;  y_ : y = dot r odd;  low : ℕ
  --> low_ : low = e + max y (576460756598390784 - y);  o : ℕ;  o_ : o = if low ≤ x then 1 else 0
  --> memo ret : ℕ
  --> ret_ : ret = 2048 * (memo / 2048) + (t % 2048 + if o % 2 = 1 ∧ t % 2048 < M then 1 else 0)
  subst x_ y_ low_
  --> o_ : o = if e + max (dot r odd) (576460756598390784 - dot r odd) ≤ dot r even then 1 else 0
  exact vertex_spec ret_ o_ (fun h => ⟨r, r_, h⟩) (by clear * -; /-> ⊢ (if … then 1 else 0) % 2 = 1 → e + max (dot r odd) (576460756598390784 - dot r odd) ≤ dot r even -/ split <;> omega)

#pace "Po.merge_spec Po.Iter.refl Po.Iter.again Po.test_spec Po.Good.quick Po.Line.quick Po.sweep_spec Po.Good.start Po.Line.start Po.finish_spec Po.vertex_spec Po.point_spec"
theorem loss_spec : given% lefts loss_ l0_ l1_ e0_ e_, id ((e' + mass : ℝ) / 8 + 1025 * words - credits (row v 1) ≤ e) := by
  names
  --> e' mass words : ℕ;  credits loss : ℕ → ℕ
  --> loss_ : ∀ (v_3273 : ℕ), loss v_3273 = mass / 8 + 1025 * words - credits ((po_base v_3273 + 1) * (po_NP + 64))
  --> v0 l0 : ℕ;  l0_ : l0 = loss v0;  v1 l1 : ℕ;  l1_ : l1 = if v1 = v0 then l0 else loss v1;  v e0 : ℕ
  --> e0_ : e0 = e' / 8;  e : ℕ;  e_ : e = e0 + 2 + if v = v1 then l1 else if v = v0 then l0 else loss v
  have : e' + mass + 8200 * words ≤ 8 * (e + credits (row v 1)) := by
    rw [e_, show (if v = v1 then _ else _) = loss v by clear * - l0_ l1_; grind, loss_, row, e0_]
    --> ⊢ e' + mass + 8200 * words ≤ 8 * (e' / 8 + 2 + (mass / 8 + 1025 * words - credits ((po_base v + 1) * (po_NP + 64))) + credits ((po_base v + 1) * (po_NP + 64)))
    clear * -
    omega
  rify [id] at this ⊢
  --> this : ↑e' + ↑mass + 8200 * ↑words ≤ 8 * (↑e + ↑(credits (row v 1)))
  --> ⊢ (↑e' + ↑mass) / 8 + 1025 * ↑words - ↑(credits (row v 1)) ≤ ↑e
  linarith only [this]

variable [H : Base]

#pace "Po.Iter.refl Po.Iter.again Po.test_spec Po.Good.quick Po.Line.quick Po.sweep_spec Po.Good.start Po.Line.start Po.finish_spec Po.vertex_spec Po.point_spec Po.loss_spec"
theorem attempt_spec : given% lefts mass credit fiber group small_ credits_ loss_ l0_ l1_ e0_ e_ r2_, ∀ {x l d P Next} {O keep : ℕ → ℕ} (hm : mass = heft (4 * n') X) (slices : Slices X fiber dot credit)
    (group_ : ∀ g, group g = if g < P then fiber (O g) (min (keep g) (O (g + 1) - O g)) else 18302628885633695744)
    (layout : tiled = 1 → At x node trie l d lefts n' P O → group P = 18302628885633695744 → Layout Next (β x node trie (d + 1)) (U x node l) P words e group D),
    Cover small tiled v (fun _ j => j) (Slice Next v r2 dot D) (Spot (U x node l) mass (Good x node trie l d lefts n' P O X e')) := by
  names
  --> node : ℕ;  trie : ℕ → ℕ;  n' : ℕ;  X : ℕ → ℕ;  e' lefts mass : ℕ;  dot credit fiber : ℕ → ℕ → ℕ
  --> group : ℕ → ℕ;  small : ℕ;  small_ : small = if n' < 1048576 then 1 else 0;  tiled words : ℕ
  --> D credits : ℕ → ℕ
  --> credits_ : ∀ (r_3270 : ℕ), credits r_3270 = ∑ f_3272 ∈ range words, credit r_3270 (D f_3272)
  --> loss : ℕ → ℕ
  --> loss_ : ∀ (v_3273 : ℕ), loss v_3273 = mass / 8 + 1025 * words - credits ((po_base v_3273 + 1) * (po_NP + 64))
  --> v0 l0 : ℕ;  l0_ : l0 = loss v0;  v1 l1 : ℕ;  l1_ : l1 = if v1 = v0 then l0 else loss v1;  v e0 : ℕ
  --> e0_ : e0 = e' / 8;  e : ℕ;  e_ : e = e0 + 2 + if v = v1 then l1 else if v = v0 then l0 else loss v
  --> r2 : ℕ;  r2_ : r2 = (po_base v + 2) * (po_NP + 64);  x : ℕ → ℝ;  l d P : ℕ;  Next : ℕ → (ℕ → ℕ) → Prop
  --> O keep : ℕ → ℕ;  hm : ↑mass = heft (4 * n') X;  slices : Slices X fiber dot credit
  --> group_ : ∀ (g : ℕ), group g = if g < P then fiber (O g) (min (keep g) (O (g + 1) - O g)) else 18302628885633695744
  --> layout : tiled = 1 → At x node trie l d lefts n' P O → group P = 18302628885633695744 → Layout Next (β x node trie (d + 1)) (U x node l) P words e group D
  rintro hs ht hv i j c h0 h1 next rfl light A
  --> hs : small = 1;  ht : tiled = 1;  hv : v < po_nScheme;  i j : ℕ
  --> next : ∀ (k : ℕ), i ≤ k → k < j → Slice Next v r2 dot D k;  h0 : po_brk v i ≤ spot 32768 (U x node l)
  --> h1 : spot 32768 (U x node l) < po_brk v ((fun x j => j) i j - po_degree v)
  --> light : mass < 144115188075855872;  A : At x node trie l d lefts n' P O
  --> ⊢ ↑e' + heft (4 * n') X ≤ total lift (β x node trie (d + 1)) (U x node l) P O X
  obtain ⟨w, κ, hw, good⟩ := layout ht A (by simp [group_])
  --> w : ℕ → ℝ;  κ : ℕ → ℕ
  --> hw : ∀ f < words, |w f| ≤ 1 ∧ ∃ g, D f = group g ∧ (g < P → w f = β x node trie (d + 1) g ∧ κ g = f)
  --> good : ∀ b ≤ spot 32768 (U x node l), ∀ (X : ℕ → ℕ), Next b X → ↑e + heft words X ≤ ∑ f ∈ range words, lift (w f) (val (X f))
  obtain ⟨z, mem, g, mix, fit⟩ := scheme_fit hv (A.abs_U (by linarith only [A.depth.1])) h0 h1
  --> z : ℕ
  --> mem : ∀ k < po_degree v + 1, i ≤ z + k ∧ z + k < (fun x j => j) i j ∧ z + k < po_cols v ∧ po_brk v (z + k - po_degree v) ≤ spot 32768 (U x node l)
  --> g : ℕ → ℝ;  mix : Mix (po_degree v + 1) g
  --> fit : ∀ k < po_NP, Near (Tch (U x node l) k) (∑ i ∈ range (po_degree v + 1), coeff v (z + i) k * g i) (err v k)
  choose! le ι hD same using hw
  --> le : ∀ f < words, |w f| ≤ 1;  ι : ℕ → ℕ;  hD : ∀ f < words, D f = group (ι f)
  --> same : ∀ f < words, ι f < P → w f = β x node trie (d + 1) (ι f) ∧ κ (ι f) = f
  replace hs := bit (via small_ hs)
  --> hs : n' < 1048576
  have (g : ℕ) : ∃ o c, (c = 0 ∨ g < P ∧ o = O g ∧ c ≤ O (g + 1) - O g) ∧ 4 * c ≤ NP ∧ Sliced v (4 * c) (group g) (fun i => X (4 * o + i)) (fun i => i) dot credit := by
    rw [group_]
    --> ⊢ ∃ o c, … ∧ 4 * c ≤ po_NP ∧ Sliced v (4 * c) (if g < P then fiber (O g) (min (keep g) (O (g + 1) - O g)) else 18302628885633695744) (fun i => X (4 * o + i)) (fun i => i) dot credit
    split_ifs with hg
    --> hg : g < P
    --> ⊢ ∃ o c, … ∧ 4 * c ≤ po_NP ∧ Sliced v (4 * c) (fiber (O g) (min (keep g) (O (g + 1) - O g))) (fun i => X (4 * o + i)) (fun i => i) dot credit
    · have := And.intro (A.step g hg) (A.le hg)
      --> this : (O g ≤ O (g + 1) ∧ 4 * (O (g + 1) - O g) ≤ po_NP) ∧ O (g + 1) ≤ n'
      refine ⟨_, _, ?_, ?_, slices.2 hv ?_ ?_ ((heft_le (m := 4 * n') ?_).trans (hm ▸ mod_cast light.le))⟩ <;> clear * - this hg hs <;> omega
    --> hg : ¬g < P
    --> ⊢ ∃ o c, … ∧ 4 * c ≤ po_NP ∧ Sliced v (4 * c) 18302628885633695744 (fun i => X (4 * o + i)) (fun i => i) dot credit
    · exact ⟨0, 0, by simp, by simp, slices.1 ▸ slices.2 hv (by simp) (by simp) (by simp [heft])⟩
  choose o c kept short sliced using this
  --> o c : ℕ → ℕ;  kept : ∀ (g : ℕ), c g = 0 ∨ g < P ∧ o g = O g ∧ c g ≤ O (g + 1) - O g
  --> short : ∀ (g : ℕ), 4 * c g ≤ po_NP
  --> sliced : ∀ (g : ℕ), Sliced v (4 * c g) (group g) (fun i => X (4 * o g + i)) (fun i => i) dot credit
  have a := (Near.sum fun f hf => ((sliced (ι f)).near (fun i hi => fit i (hi.trans_le (short _))) (fun k hk => (mem k hk).2.2.1) mix.abs).shrink (le f hf)).le
  --> a : ∑ i ∈ range words, w i * ∑ j ∈ range (po_degree v + 1), g j * val (dot (row v (z + j + 2)) (group (ι i))) - ∑ i ∈ range words, ((heft (4 * c (ι i)) fun i_1 => X (4 * o (ι i) + i_1)) / 8 + 1025 - ↑(credit (row v 1) (group (ι i)))) ≤ ∑ i ∈ range words, w i * ((∑ i_1 ∈ range (4 * c (ι i)), Tch (U x node l) i_1 * val (X (4 * o (ι i) + i_1))) / 8)
  have b := sum_le fun k (hk : k < degree v + 1) => mul_le_mul_of_nonneg_left (b := ↑e) (c := ∑ f ∈ range words, w f * val (dot (row v (z + k + 2)) (group (ι f)))) (by
    --> k : ℕ;  hk : k < po_degree v + 1
    --> ⊢ ↑e ≤ ∑ f ∈ range words, w f * val (dot (row v (z + k + 2)) (group (ι f)))
    obtain ⟨_, Y, rfl, hY, h⟩ := next _ (mem k hk).1 (mem k hk).2.1
    --> Y : ℕ → ℕ;  hY : ∀ (f : ℕ), Y f = dot (r2 + (z + k) * (po_NP + 64)) (D f)
    --> h : Next (po_brk v (z + k - po_degree v)) Y
    refine (le_of_add_le_add_right ((good _ (mem k hk).2.2.2 Y h).trans_eq sum_add_distrib)).trans_eq (sum_eq fun f hf => ?_)
    --> f : ℕ;  hf : f < words  ⊢ w f * val (Y f) = w f * val (dot (row v (z + k + 2)) (group (ι f)))
    rw [hY, hD f hf, r2_, row]
    --> ⊢ w f * val (dot ((po_base v + 2) * (po_NP + 64) + (z + k) * (po_NP + 64)) (group (ι f))) = w f * val (dot ((po_base v + (z + k + 2)) * (po_NP + 64)) (group (ι f)))
    ring_nf) (mix.1 k)
  --> b : ∑ i ∈ range (po_degree v + 1), g i * ↑e ≤ ∑ i ∈ range (po_degree v + 1), g i * ∑ f ∈ range words, w f * val (dot (row v (z + i + 2)) (group (ι f)))
  have c : ∑ f ∈ range words, ∑ i ∈ range (4 * c (ι f)), lift (w f * Tch (U x node l) i) (val (X (4 * o (ι f) + i))) ≤ total lift (β x node trie (d + 1)) (U x node l) P O X := by
    have pos {g i y} : 0 ≤ lift (β x node trie (d + 1) g * Tch (U x node l) i) y := lift_nonneg (abs_mul_le_one abs_basis abs_Tch)
    refine sum_le_of_inj id κ (Set.injOn_id _) (fun _ _ => sum_nonneg fun _ _ => pos) fun f hf => (kept (ι f)).imp (by simp +contextual) fun ⟨lt, e, le⟩ => ?_
    --> e_ : e✝ = e0 + 2 + if v = v1 then l1 else if v = v0 then l0 else loss v
    --> layout : tiled = 1 → At x node trie l d lefts n' P O → group P = 18302628885633695744 → Layout Next (β x node trie (d + 1)) (U x node l) P words e✝ group D
    --> good : ∀ b ≤ spot 32768 (U x node l), ∀ (X : ℕ → ℕ), Next b X → ↑e✝ + heft words X ≤ …
    --> b : ∑ i ∈ range (po_degree v + 1), g i * ↑e✝ ≤ …;  f : ℕ;  hf : f ∈ range words
    --> x✝ : ι f < P ∧ o (ι f) = O (ι f) ∧ c (ι f) ≤ O (ι f + 1) - O (ι f);  lt : ι f < P
    --> e : o (ι f) = O (ι f);  le : c (ι f) ≤ O (ι f + 1) - O (ι f)
    --> ⊢ ∃ b ∈ range P, κ b = id f ∧ … ≤ ∑ i ∈ range (4 * (O (b + 1) - O b)), lift (β x node trie (d + 1) b * Tch (U x node l) i) (val (X (4 * O b + i)))
    specialize same f (mem_range.1 hf) lt
    --> same : w f = β x node trie (d + 1) (ι f) ∧ κ (ι f) = f
    rw [e, same.1]
    --> ⊢ ∃ b ∈ range P, κ b = id f ∧ ∑ i ∈ range (4 * c (ι f)), lift (β x node trie (d + 1) (ι f) * Tch (U x node l) i) (val (X (4 * O (ι f) + i))) ≤ …
    exact ⟨_, mem_range.2 lt, same.2, sum_le_sum_of_subset_of_nonneg (by gcongr) fun _ _ _ => pos⟩
  have d := loss_spec loss_ l0_ l1_ e0_ e_
  --> layout : tiled = 1 → At x node trie l d✝ lefts n' P O → group P = 18302628885633695744 → Layout Next (β x node trie (d✝ + 1)) (U x node l) P words e group D
  --> A : At x node trie l d✝ lefts n' P O
  --> same : ∀ f < words, ι f < P → w f = β x node trie (d✝ + 1) (ι f) ∧ κ (ι f) = f
  --> c : … ≤ total lift (β x node trie (d✝ + 1)) (U x node l) P O X
  --> d : id ((↑e' + ↑mass) / 8 + 1025 * ↑words - ↑(credits (row v 1)) ≤ ↑e)
  --> ⊢ ↑e' + heft (4 * n') X ≤ total lift (β x node trie (d✝ + 1)) (U x node l) P O X
  rw [id, credits_, Nat.cast_sum, sum_eq fun f hf => by rw [hD f hf], hm] at d
  --> d : (↑e' + heft (4 * n') X) / 8 + 1025 * ↑words - ∑ i ∈ range words, ↑(credit (row v 1) (group (ι i))) ≤ ↑e
  simp only [mix.const, mul_sum, mul_left_comm (g _), sum_comm (t := range words)] at b
  --> b : ↑e ≤ ∑ y ∈ range words, ∑ x ∈ range (po_degree v + 1), w y * (g x * val (dot (row v (z + x + 2)) (group (ι y))))
  simp only [lift, heft, mul_assoc, sum_add_distrib, sum_sub_distrib, ← mul_div_assoc, ← sum_div, ← mul_sum, sum_const, card_range, nsmul_eq_mul] at a b c
  --> a : … - ((∑ i ∈ range words, ∑ x ∈ range (4 * c✝ (ι i)), |val (X (4 * o (ι i) + x))|) / 8 + ↑words * 1025 - ∑ x ∈ range words, ↑(credit (row v 1) (group (ι x)))) ≤ (∑ i ∈ range words, w i * ∑ i_1 ∈ range (4 * c✝ (ι i)), …) / 8
  --> b : ↑e ≤ ∑ x ∈ range words, w x * ∑ i ∈ range (po_degree v + 1), g i * val (dot (row v (z + i + 2)) (group (ι x)))
  --> c : ∑ x_1 ∈ range words, w x_1 * ∑ i ∈ range (4 * c✝ (ι x_1)), Tch (U x node l) i * val (X (4 * o (ι x_1) + i)) + ∑ x ∈ range words, ∑ x_1 ∈ range (4 * c✝ (ι x)), |val (X (4 * o (ι x) + x_1))| ≤ …
  linarith only [a, b, c, d]

#pace "Po.Iter.again Po.test_spec Po.Good.quick Po.Line.quick Po.sweep_spec Po.Good.start Po.Line.start Po.finish_spec Po.vertex_spec Po.point_spec Po.loss_spec Po.attempt_spec"
theorem layout_spec : given% lefts small used P total_ tiled_ n_ nodeOf_ words_ D_, ∀ {x l d lefts n0 P0 O e} (P_ : P = min used b0 - b1) (lv : b1 = lev trie (d + 1) ∧ b0 = lev trie (d + 1 + 1))
    (ht : tiled = 1) (A : At x node trie l (d + 1) lefts n0 P0 O) (empty : group P0 = 18302628885633695744),
    Layout (fun b X => ∃ L, L = lefts + b % 65536 * P2 (16 * l) ∧ Good x node trie (l + 1) d L n P (count · / LOW) X e) (β x node trie (d + 1 + 1)) (U x node l) P0 words e group D := by
  names
  --> node : ℕ;  trie : ℕ → ℕ;  b1 b0 : ℕ;  group : ℕ → ℕ;  used P : ℕ;  count : ℕ → ℕ;  total : ℕ
  --> total_ : total = count P / 4294967296;  last : ℕ;  down : ℕ → ℕ;  tiled n : ℕ;  n_ : n = total
  --> nodeOf : ℕ → ℕ
  --> nodeOf_ : ∀ (f_3263 : ℕ), nodeOf f_3263 = trie (2 * (b1 + down (last - f_3263 / 4) / 256) + 1) % 4294967296 + down (last - f_3263 / 4) % 256 * 4 + f_3263 % 4
  --> words : ℕ;  words_ : words = 4 * n;  D : ℕ → ℕ
  --> D_ : ∀ (f_3267 : ℕ), D f_3267 = if nodeOf f_3267 < trie (2 * (b1 + down (last - f_3267 / 4) / 256 + 1) + 1) % 4294967296 then group (nodeOf f_3267 - b0) else 18302628885633695744
  --> x : ℕ → ℝ;  l d lefts n0 P0 : ℕ;  O : ℕ → ℕ;  e : ℕ;  P_ : P = min used b0 - b1
  --> lv : b1 = lev trie (d + 1) ∧ b0 = lev trie (d + 1 + 1);  ht : tiled = 1
  --> A : At x node trie l (d + 1) lefts n0 P0 O;  empty : group P0 = 18302628885633695744
  --> tiled_ : tiled = if 0 < P ∧ count 0 / 4294967296 = 0 ∧ 0 < count 1 / 4294967296 ∧ ∀ i < P, count i / 4294967296 ≤ count (i + 1) / 4294967296 ∧ 4 * (count (i + 1) / 4294967296 - count i / 4294967296) ≤ po_NP ∧ ∀ i_1 < count (i + 1) / 4294967296 - count i / 4294967296, down (last - (count i / 4294967296 + i_1)) = 256 * i + i_1 then 1 else 0
  obtain ⟨rfl, rfl⟩ := lv
  --> nodeOf_ : ∀ (f_3263 : ℕ), nodeOf f_3263 = trie (2 * (lev trie (d + 1) + down (last - f_3263 / 4) / 256) + 1) % 4294967296 + down (last - f_3263 / 4) % 256 * 4 + f_3263 % 4
  --> D_ : ∀ (f_3267 : ℕ), D f_3267 = if nodeOf f_3267 < trie (2 * (lev trie (d + 1) + down (last - f_3267 / 4) / 256 + 1) + 1) % 4294967296 then group (nodeOf f_3267 - lev trie (d + 1 + 1)) else 18302628885633695744
  --> P_ : P = min used (lev trie (d + 1 + 1)) - lev trie (d + 1)
  obtain ⟨pos, h0, h1, ht⟩ := bit (via tiled_ ht)
  --> pos : 0 < P;  h0 : count 0 / 4294967296 = 0;  h1 : 0 < count 1 / 4294967296
  --> ht : ∀ i < P, count i / 4294967296 ≤ count (i + 1) / 4294967296 ∧ 4 * (count (i + 1) / 4294967296 - count i / 4294967296) ≤ po_NP ∧ ∀ i_1 < count (i + 1) / 4294967296 - count i / 4294967296, down (last - (count i / 4294967296 + i_1)) = 256 * i + i_1
  have t : Tiled n P (count · / LOW) := ⟨⟨pos, h0, h1, (n_.trans total_).symm⟩, fun g hg => (ht g hg).imp_right (·.1)⟩
  obtain ⟨O, hO⟩ : ∃ O : ℕ → ℕ, ∀ g, count g / LOW = O g := ⟨_, fun _ => rfl⟩
  simp only [hO, ← kidAt.eq_1 trie, words_] at ht t nodeOf_ D_ ⊢
  --> ht : ∀ i < P, O i ≤ O (i + 1) ∧ 4 * (O (i + 1) - O i) ≤ po_NP ∧ ∀ i_1 < O (i + 1) - O i, down (last - (O i + i_1)) = 256 * i + i_1
  --> t : Tiled n P fun x => O x
  --> nodeOf_ : ∀ (f_3263 : ℕ), nodeOf f_3263 = kidAt trie … + down (last - f_3263 / 4) % 256 * 4 + f_3263 % 4
  --> D_ : ∀ (f_3267 : ℕ), D f_3267 = if nodeOf f_3267 < kidAt trie … then … else 18302628885633695744
  --> ⊢ Layout (fun b X => ∃ L, … ∧ Good x node trie (l + 1) d L n P (fun x => O x) X e) (β x node trie (d + 1 + 1)) (U x node l) P0 (4 * n) e group D
  clear * - H ht t nodeOf_ D_ P_ A empty
  have hd := And.intro A.depth NP_lt
  --> hd : (l + (d + 1) = 3 ∧ lev trie (d + 1 + 1) + P0 ≤ lev trie (d + 1 + 1 + 1)) ∧ po_NP < 124
  have own (g) (hg : g < P) (i) (hi : i < 4 * (O (g + 1) - O g)) : down (last - (4 * O g + i) / 4) / 256 = g ∧ down (last - (4 * O g + i) / 4) % 256 * 4 + (4 * O g + i) % 4 = i := by
    obtain ⟨-, le, h⟩ := ht g hg
    --> le : 4 * (O (g + 1) - O g) ≤ po_NP;  h : ∀ i < O (g + 1) - O g, down (last - (O g + i)) = 256 * g + i
    rw [Nat.mul_add_div four_pos, h] <;> omega
  refine ⟨fun f => β x node trie (d + 1) (down (last - f / 4) / 256) * Tch (U x node (l + 1)) (down (last - f / 4) % 256 * 4 + f % 4),
    fun g => let y := lev trie (d + 1 + 1) + g; 4 * O (parent trie y - lev trie (d + 1)) + (y - kidAt trie (parent trie y)), fun f hf => ⟨abs_mul_le_one abs_basis abs_Tch, ?_⟩, ?_⟩
  --> f : ℕ;  hf : f < 4 * n
  --> ⊢ ∃ g, D f = group g ∧ (g < P0 → (fun f => β x node trie (d + 1) (down (last - f / 4) / 256) * Tch (U x node (l + 1)) (down (last - f / 4) % 256 * 4 + f % 4)) f = β x node trie (d + 1 + 1) g ∧ (fun g => let y := lev trie (d + 1 + 1) + g; 4 * O (parent trie y - lev trie (d + 1)) + (y - kidAt trie (parent trie y))) g = f)
  · obtain ⟨g, -, hg, le, lt⟩ := crossing (4 * O ·) (c := f) P.zero_le (by simp [t.ends]) (by simpa [t.ends])
    --> g : ℕ;  hg : g < P;  le : 4 * O g ≤ f;  lt : f < 4 * O (g + 1)
    obtain ⟨i, rfl⟩ := Nat.exists_eq_add_of_le le
    --> i : ℕ;  hf : 4 * O g + i < 4 * n;  le : 4 * O g ≤ 4 * O g + i;  lt : 4 * O g + i < 4 * O (g + 1)
    --> ⊢ ∃ g_1, D (4 * O g + i) = group g_1 ∧ (g_1 < P0 → … (4 * O g + i) = β x node trie (d + 1 + 1) g_1 ∧ … g_1 = 4 * O g + i)
    simp only [D_, nodeOf_, add_assoc (kidAt ..), own g hg i (by omega)]
    split_ifs with c
    swap
    --> c : ¬kidAt trie (lev trie (d + 1) + g) + i < kidAt trie (lev trie (d + 1) + g + 1)
    --> ⊢ ∃ g_1, 18302628885633695744 = group g_1 ∧ (g_1 < P0 → β x node trie (d + 1) g * Tch (U x node (l + 1)) i = β x node trie (d + 1 + 1) g_1 ∧ 4 * O (parent trie (lev trie (d + 1 + 1) + g_1) - lev trie (d + 1)) + (lev trie (d + 1 + 1) + g_1 - kidAt trie (parent trie (lev trie (d + 1 + 1) + g_1))) = 4 * O g + i)
    · exact ⟨P0, empty.symm, by simp⟩
    --> c : kidAt trie (lev trie (d + 1) + g) + i < kidAt trie (lev trie (d + 1) + g + 1)
    --> ⊢ ∃ g_1, group (kidAt trie (lev trie (d + 1) + g) + i - lev trie (d + 1 + 1)) = group g_1 ∧ (g_1 < P0 → β x node trie (d + 1) g * Tch (U x node (l + 1)) i = β x node trie (d + 1 + 1) g_1 ∧ 4 * O (parent trie (lev trie (d + 1 + 1) + g_1) - lev trie (d + 1)) + (lev trie (d + 1 + 1) + g_1 - kidAt trie (parent trie (lev trie (d + 1 + 1) + g_1))) = 4 * O g + i)
    have tier : Tier trie (d + 1) (lev trie (d + 1) + g) := ⟨by omega, by omega⟩
    obtain ⟨-, le, kid⟩ := A.T.kids (by omega) tier
    --> le : (if d + 1 = 4 then 4 else 1) * (kidAt trie (lev trie (d + 1) + g + 1) - kidAt trie (lev trie (d + 1) + g)) ≤ po_NP
    --> kid : ∀ i < kidAt trie (lev trie (d + 1) + g + 1) - kidAt trie (lev trie (d + 1) + g), code trie (kidAt trie (lev trie (d + 1) + g) + i) = code trie (lev trie (d + 1) + g) + (i * if d + 1 = 4 then 4 else 1) * 128 ^ po_axis node 1 (4 - (d + 1)) ∧ parent trie (kidAt trie (lev trie (d + 1) + g) + i) = lev trie (d + 1) + g
    simp only [show d + 1 ≠ 4 ∧ 4 - (d + 1) = l + 1 by omega, if_false, mul_one] at le kid
    --> le : 1 * (kidAt trie (lev trie (d + 1) + g + 1) - kidAt trie (lev trie (d + 1) + g)) ≤ po_NP
    --> kid : ∀ i < …, … = code trie (lev trie (d + 1) + g) + i * 128 ^ po_axis node 1 (l + 1) ∧ …
    refine ⟨_, rfl, fun _ => ?_⟩
    --> x✝ : kidAt trie (lev trie (d + 1) + g) + i - lev trie (d + 1 + 1) < P0  ⊢ (long)
    simp only [β, Nat.add_sub_cancel' (le_add_right (A.T.le (by omega) tier.2.le)), kid i (by omega), Nat.add_sub_cancel_left, and_true]
    --> ⊢ basis x node (code trie (lev trie (d + 1) + g)) * Tch (U x node (l + 1)) i = basis x node (code trie (lev trie (d + 1) + g) + i * 128 ^ po_axis node 1 (l + 1))
    exact (basis_add axis_lt (by omega) ((A.T.clear (by omega) tier).1 _ (by omega))).symm
  --> ⊢ ∀ b ≤ spot 32768 (U x node l), ∀ (X : ℕ → ℕ), … b X → ↑e + heft (4 * n) X ≤ ∑ f ∈ range (4 * n), lift ((fun f => β x node trie (d + 1) (down (last - f / 4) / 256) * Tch (U x node (l + 1)) (down (last - f / 4) % 256 * 4 + f % 4)) f) (val (X f))
  rintro b hb X ⟨L, rfl, good⟩
  --> b : ℕ;  hb : b ≤ spot 32768 (U x node l);  X : ℕ → ℕ
  --> good : Good x node trie (l + 1) d (lefts + b % 65536 * po_P2 (16 * l)) n P (fun x => O x) X e
  refine (good ⟨A.toIn, t, A.T, by have := t.ends; omega, ?_⟩).trans_eq (.trans (sum_eq fun g hg => sum_eq fun i hi => by simp only [own g hg i hi]) (t.sum _).symm)
  --> ⊢ Lefts (U x node) (l + 1) (lefts + b % 65536 * po_P2 (16 * l))
  have h := A.left
  --> h : Lefts (U x node) l lefts
  have : l < 3 := by omega
  clear * - h this hb
  simp only [Lefts, Nat.forall_lt_succ_right, mul_comm (b % _)] at h ⊢
  --> h : lefts < po_P2 (16 * l) ∧ ((((∀ m < 0, lefts / po_P2 (16 * m) % 65536 ≤ spot 32768 (U x node m)) ∧ lefts / po_P2 (16 * 0) % 65536 ≤ spot 32768 (U x node 0)) ∧ lefts / po_P2 (16 * 1) % 65536 ≤ spot 32768 (U x node 1)) ∧ lefts / po_P2 (16 * 2) % 65536 ≤ spot 32768 (U x node 2)) ∧ lefts / po_P2 (16 * 3) % 65536 ≤ spot 32768 (U x node 3)
  --> ⊢ (long)
  interval_cases l <;> simp [P2] at h ⊢ <;> omega

#pace "Po.test_spec Po.Good.quick Po.Line.quick Po.sweep_spec Po.Good.start Po.Line.start Po.finish_spec Po.vertex_spec Po.point_spec Po.loss_spec Po.attempt_spec Po.layout_spec"
theorem line_spec : given% lefts l l l tiled_ words_ D_, ∀ {x lefts n0 P0 O e} (ht : tiled = 1) (A : At x node trie 3 0 lefts n0 P0 O) (empty : group P0 = 18302628885633695744),
    Layout (fun _ X => Line (U x node 4) n X e) (β x node trie 1) (U x node 3) P0 words e group D := by
  names
  --> node : ℕ;  trie group : ℕ → ℕ;  n tiled : ℕ;  tiled_ : tiled = if 0 < n ∧ 8 * n ≤ po_NP then 1 else 0
  --> words : ℕ;  words_ : words = 8 * n;  D : ℕ → ℕ;  D_ : ∀ (f_3977 : ℕ), D f_3977 = group f_3977
  --> x : ℕ → ℝ;  lefts n0 P0 : ℕ;  O : ℕ → ℕ;  e : ℕ;  ht : tiled = 1
  --> A : At x node trie 3 0 lefts n0 P0 O;  empty : group P0 = 18302628885633695744
  refine ⟨Tch (U x node 4), id, fun f _ => ⟨abs_Tch, f, D_ f, fun hf => ⟨?_, rfl⟩⟩, fun _ _ X h => words_ ▸ h (bit (via tiled_ ht)) (A.abs_U (by simp))⟩
  --> f : ℕ;  x✝ : f < words;  hf : f < P0  ⊢ Tch (U x node 4) f = β x node trie 1 f
  obtain ⟨⟨-, le, kid⟩, -, h⟩ := And.intro (A.T.kids (d := 0) (y := 0) (by simp) ⟨le_rfl, one_pos⟩) A.depth
  --> le : (if 0 = 4 then 4 else 1) * (kidAt trie (0 + 1) - kidAt trie 0) ≤ po_NP
  --> kid : ∀ i < kidAt trie (0 + 1) - kidAt trie 0, code trie (kidAt trie 0 + i) = code trie 0 + (i * if 0 = 4 then 4 else 1) * 128 ^ po_axis node 1 (4 - 0) ∧ parent trie (kidAt trie 0 + i) = 0
  --> h : lev trie (0 + 1) + P0 ≤ lev trie (0 + 1 + 1)
  simp [show kidAt trie 0 = 1 from A.T.next 0, A.T.root, lev, β] at le kid h ⊢
  --> le : kidAt trie 1 ≤ po_NP + 1
  --> kid : ∀ i < kidAt trie 1 - 1, code trie (1 + i) = i * 128 ^ po_axis node 1 4 ∧ parent trie (1 + i) = 0
  --> h : 1 + P0 ≤ kidAt trie 1  ⊢ Tch (U x node 4) f = basis x node (code trie (1 + f))
  rw [(kid f (by omega)).1, ← zero_add (f * _), basis_add axis_lt (by have := NP_lt; omega) (by simp)]
  --> ⊢ Tch (U x node 4) f = basis x node 0 * Tch (coord x node (po_axis node 1 4)) f
  simp [basis, U]

#pace "Po.Good.quick Po.Line.quick Po.sweep_spec Po.Good.start Po.Line.start Po.finish_spec Po.vertex_spec Po.point_spec Po.loss_spec Po.attempt_spec Po.layout_spec Po.line_spec"
theorem last_spec : given% lefts l l l words mass credit fiber even_ odd_ words_ credits_ loss_ l0_ l1_ e0_ e_ M_ r2_, ∀ {u} (hm : mass = heft (8 * n) X) (slices : Halves X fiber dot credit),
    Cover small tiled v (fun i j => if j = M then cols v - i else j) (fun j => ∃ r, r = r2 + j * (NP + 64) ∧ e + max (dot r odd) (576460756598390784 - dot r odd) ≤ dot r even)
      (Spot (-|u|) mass (Line u n X e')) := by
  names
  --> n e' : ℕ;  X : ℕ → ℕ;  mass : ℕ;  dot credit : ℕ → ℕ → ℕ;  keep : ℕ;  fiber : ℕ → ℕ → ℕ
  --> small even : ℕ;  even_ : even = fiber 0 (min (keep % 32) n);  odd : ℕ
  --> odd_ : odd = fiber 1 (min (keep % 32) n);  tiled words : ℕ;  words_ : words = 2;  credits : ℕ → ℕ
  --> credits_ : ∀ (r_4190 : ℕ), credits r_4190 = credit r_4190 even + credit r_4190 odd;  loss : ℕ → ℕ
  --> loss_ : ∀ (v_4192 : ℕ), loss v_4192 = mass / 8 + 1025 * words - credits ((po_base v_4192 + 1) * (po_NP + 64))
  --> v0 l0 : ℕ;  l0_ : l0 = loss v0;  v1 l1 : ℕ;  l1_ : l1 = if v1 = v0 then l0 else loss v1;  v e0 : ℕ
  --> e0_ : e0 = e' / 8;  e : ℕ;  e_ : e = e0 + 2 + if v = v1 then l1 else if v = v0 then l0 else loss v
  --> M : ℕ;  M_ : M = (po_cols v + 1) / 2;  r2 : ℕ;  r2_ : r2 = (po_base v + 2) * (po_NP + 64);  u : ℝ
  --> hm : ↑mass = heft (8 * n) X;  slices : Halves X fiber dot credit
  rintro - - hv i j c h0 h1 next rfl light hn hu
  --> hv : v < po_nScheme;  i j : ℕ
  --> next : ∀ (k : ℕ), i ≤ k → k < j → (fun j => ∃ r, r = r2 + j * (po_NP + 64) ∧ e + max (dot r odd) (576460756598390784 - dot r odd) ≤ dot r even) k
  --> h0 : po_brk v i ≤ spot 32768 (-|u|)
  --> h1 : spot 32768 (-|u|) < po_brk v ((fun i j => if j = M then po_cols v - i else j) i j - po_degree v)
  --> light : mass < 144115188075855872;  hn : 0 < n ∧ 8 * n ≤ po_NP;  hu : |u| ≤ 1
  --> ⊢ ↑e' + heft (8 * n) X ≤ ∑ f ∈ range (8 * n), lift (Tch u f) (val (X f))
  have d := loss_spec loss_ l0_ l1_ e0_ e_
  --> d : id ((↑e' + ↑mass) / 8 + 1025 * ↑words - ↑(credits (row v 1)) ≤ ↑e)
  rw [id, credits_, words_, hm] at d
  --> d : (↑e' + heft (8 * n) X) / 8 + 1025 * ↑2 - ↑(credit (row v 1) even + credit (row v 1) odd) ≤ ↑e
  obtain ⟨c, hc, rfl, rfl⟩ : ∃ c ≤ n, even = fiber 0 c ∧ odd = fiber 1 c := ⟨_, min_le_right .., even_, odd_⟩
  clear even_ odd_ loss_ l0_ l1_ e0_ e_
  obtain ⟨J, σ, mem, g, mix, fit⟩ := mirror_fit hv hu h0 (M_ ▸ h1)
  --> J σ : ℕ → ℕ;  mem : ∀ k < po_degree v + 1, i ≤ J k ∧ J k < j ∧ J k < po_cols v;  g : ℕ → ℝ
  --> mix : Mix (po_degree v + 1) g
  --> fit : ∀ k < po_NP, Near (Tch u k) (∑ i ∈ range (po_degree v + 1), coeff v (J i) k * (((-1) ^ k) ^ σ i * g i)) (err v k)
  have a (o : ℕ) (ho : o < 2) := ((slices (c := c) hv ho (by omega) ((heft_le (m := 8 * n) (by omega)).trans (hm ▸ mod_cast light.le))).near (g := fun k => ((-1) ^ o) ^ σ k * g k)
    (T := fun i => Tch u (o + 2 * i)) (fun i hi => by simpa [pow_add] using fit (o + 2 * i) (by omega)) (fun k hk => (mem k hk).2.2) (by simpa using mix.abs)).le
  --> a : ∀ o < 2, ∑ j ∈ range (po_degree v + 1), ((-1) ^ o) ^ σ j * g j * val (dot (row v (J j + 2)) (fiber o c)) - ((heft (4 * c) fun i => X (o + 2 * i)) / 8 + 1025 - ↑(credit (row v 1) (fiber o c))) ≤ (∑ i ∈ range (4 * c), Tch u (o + 2 * i) * val (X (o + 2 * i))) / 8
  have b := sum_le fun k (hk : k < degree v + 1) => mul_le_mul_of_nonneg_left (b := ↑e) (c := ∑ o ∈ range 2, ((-1) ^ o) ^ σ k * val (dot (row v (J k + 2)) (fiber o c))) (by
    --> k : ℕ;  hk : k < po_degree v + 1
    --> ⊢ ↑e ≤ ∑ o ∈ range 2, ((-1) ^ o) ^ σ k * val (dot (row v (J k + 2)) (fiber o c))
    obtain ⟨r, hr, h⟩ := next _ (mem k hk).1 (mem k hk).2.1
    --> r : ℕ;  hr : r = r2 + J k * (po_NP + 64)
    --> h : e + max (dot r (fiber 1 c)) (576460756598390784 - dot r (fiber 1 c)) ≤ dot r (fiber 0 c)
    rw [show row v (J k + 2) = r by rw [hr, r2_, row]; /-> ⊢ (po_base v + (J k + 2)) * (po_NP + 64) = (po_base v + 2) * (po_NP + 64) + J k * (po_NP + 64) -/ ring]
    --> ⊢ ↑e ≤ ∑ o ∈ range 2, ((-1) ^ o) ^ σ k * val (dot r (fiber o c))
    clear * - h
    obtain s | s := neg_one_pow_eq_or ℝ (σ k) <;> simp [sum_range_succ, s, val] <;> whole) (mix.1 k)
  --> b : ∑ i ∈ range (po_degree v + 1), g i * ↑e ≤ ∑ i ∈ range (po_degree v + 1), g i * ∑ o ∈ range 2, ((-1) ^ o) ^ σ i * val (dot (row v (J i + 2)) (fiber o c))
  replace a := sum_le a
  --> a : ∑ i ∈ range 2, (∑ j ∈ range (po_degree v + 1), ((-1) ^ i) ^ σ j * g j * val (dot (row v (J j + 2)) (fiber i c)) - ((heft (4 * c) fun i_1 => X (i + 2 * i_1)) / 8 + 1025 - ↑(credit (row v 1) (fiber i c)))) ≤ ∑ i ∈ range 2, (∑ i_1 ∈ range (4 * c), Tch u (i + 2 * i_1) * val (X (i + 2 * i_1))) / 8
  simp only [mix.const, mul_sum, mul_left_comm (g _), sum_comm (t := range 2)] at b
  --> b : ↑e ≤ ∑ y ∈ range 2, ∑ x ∈ range (po_degree v + 1), ((-1) ^ y) ^ σ x * (g x * val (dot (row v (J x + 2)) (fiber y c)))
  grw [← sum_le_sum_of_subset_of_nonneg (range_mono (by omega : 4 * c * 2 ≤ 8 * n)) fun _ _ _ => lift_nonneg abs_Tch, sum_grid, sum_comm]
  --> ⊢ ↑e' + heft (8 * n) X ≤ ∑ y ∈ range 2, ∑ x ∈ range (4 * c), lift (Tch u (x * 2 + y)) (val (X (x * 2 + y)))
  simp only [lift, heft, mul_assoc, sum_add_distrib, sum_range_succ _ 1, sum_range_one, show ∀ i o, i * 2 + o = o + 2 * i by omega] at a b d ⊢
  --> d : (↑e' + ∑ i ∈ range (8 * n), |val (X i)|) / 8 + 1025 * ↑2 - … ≤ ↑e
  --> b : ↑e ≤ ∑ x ∈ range (po_degree v + 1), ((-1) ^ 0) ^ σ x * (g x * val (dot (row v (J x + 2)) (fiber 0 c))) + ∑ x ∈ range (po_degree v + 1), ((-1) ^ 1) ^ σ x * (g x * val (dot (row v (J x + 2)) (fiber 1 c)))
  --> ⊢ ↑e' + ∑ i ∈ range (8 * n), |val (X i)| ≤ ∑ x ∈ range (4 * c), Tch u (0 + 2 * x) * val (X (0 + 2 * x)) + ∑ x ∈ range (4 * c), |val (X (0 + 2 * x))| + (∑ x ∈ range (4 * c), Tch u (1 + 2 * x) * val (X (1 + 2 * x)) + ∑ x ∈ range (4 * c), |val (X (1 + 2 * x))|)
  push_cast at a b d ⊢
  --> d : … + 1025 * 2 - (↑(credit (row v 1) (fiber 0 c)) + ↑(credit (row v 1) (fiber 1 c))) ≤ ↑e
  linear_combination 8 * (a + b + d)

#pace "Po.Line.quick Po.sweep_spec Po.Good.start Po.Line.start Po.finish_spec Po.vertex_spec Po.point_spec Po.loss_spec Po.attempt_spec Po.layout_spec Po.line_spec Po.last_spec"
omit H in theorem leaf_spec {x} {node G e P n lefts b0 bX ok test s : ℕ} {trie X : ℕ → ℕ} (lv : b0 = lev trie 4 ∧ bX = lev trie 5 ∧ n = lev trie 6 - lev trie 5) (P_ : P = bX - b0)
    (e_ : e = G - ∑ q ∈ range (4 * n), (max (X q) Z - min (X q) Z)) (lefts_ : lefts = 0) (ret_ : 1 = if ok = 1 ∧ (test % 2 = 1 ∨ (s : ℝ) < 0) then 1 else 0) (mem : In x node)
    (old : ok = 1 → Laid x node trie G X) (h : test % 2 = 1 → Good x node trie 0 3 lefts n P (fun g => (trie (2 * (b0 + g) + 1))¦first - bX) X e) : False := by
  obtain ⟨rfl, rfl, rfl⟩ := lv
  --> P_ : P = lev trie 5 - lev trie 4;  e_ : e = G - ∑ q ∈ range (4 * (lev trie 6 - lev trie 5)), …
  --> h : test % 2 = 1 → Good x node trie 0 3 lefts (lev trie 6 - lev trie 5) P (fun g => trie (2 * (lev trie 4 + g) + 1) % 4294967296 - lev trie 5) X e
  subst P_ e_ lefts_
  --> h : test % 2 = 1 → Good x node trie 0 3 0 (lev trie 6 - lev trie 5) (lev trie 5 - lev trie 4) … X (G - ∑ q ∈ range (4 * (lev trie 6 - lev trie 5)), (max (X q) 288230378299195392 - min (X q) 288230378299195392))
  obtain ⟨T, bad⟩ := old (bit ret_.symm).1
  --> T : Trie node trie
  --> bad : total lift (β x node trie 4) (U x node 0) (lev trie 5 - lev trie 4) (chunkAt trie) X < ↑G
  refine bad.not_ge (le_trans ?_ (h ((bit ret_.symm).2.resolve_right (by simp)) ⟨mem, T.tiled, T, ⟨rfl, (Nat.add_sub_cancel' T.last.le).le⟩, by simp [Lefts, P2]⟩))
  --> ⊢ ↑G ≤ ↑(G - ∑ q ∈ range (4 * (lev trie 6 - lev trie 5)), (max (X q) 288230378299195392 - min (X q) 288230378299195392)) + heft (4 * (lev trie 6 - lev trie 5)) X
  simp only [heft, abs_val]
  --> ⊢ ↑G ≤ … + ∑ x ∈ range (4 * (lev trie 6 - lev trie 5)), ↑(max (X x) 288230378299195392 - min (X x) 288230378299195392)
  exact_mod_cast le_tsub_add

end
end Po
end

section -- Pos3.Main





/-! The checker is sound. -/

namespace Po
open Finset Numerics

#pace "Po.sweep_spec Po.Good.start Po.Line.start Po.finish_spec Po.vertex_spec Po.point_spec Po.loss_spec Po.attempt_spec Po.layout_spec Po.line_spec Po.last_spec Po.leaf_spec"
set_option maxHeartbeats 4000000 in
theorem patch_sound {x node work} (C : Ctx x node) (hw : worker node = work) (ret_ : 1 = patch work) : Loaded (patchOf node) ¬Fails x node := by
  have H := C.toBase
  --> H : Base
  reading (just weight_ term_ bound_ bundle_; have L := input_spec nKey_ nE_ isFace_ slope_ touches_ nLeft_ nBoth_ keyAt_ halfAt_ digitAt_ nActive_ activeHas_ activeOk_ landing_ landed_ modesAt_ pulled_ flips_ joinOk_ turns_ sliced_ value_ approxOk_ nMirror_ mirrorHas_ mirrorOk_ stable_ N_ copyHas_ copyOk_ K_ copied_ F_ expo_ ok_ (bit ret_.symm).1)
  --> p nKey : ℕ;  nKey_ : nKey = ge_count p;  nE : ℕ;  nE_ : nE = sp_nE p;  isFace : ℕ
  --> isFace_ : isFace = if ge_nBlock ≤ p then 1 else 0;  slope : ℕ → ℕ → ℕ → ℝ
  --> slope_ : ∀ (h_450 d_451 j_452 : ℕ), slope h_450 d_451 j_452 = ge_weight (sp_famOf (ge_block p h_450) (ge_axis p h_450)) (ge_side p h_450) d_451 j_452
  --> touches : ℕ → ℕ → ℕ
  --> touches_ : ∀ (h_454 x_455 : ℕ), touches h_454 x_455 = if x_455 / 256 = ge_tag p h_454 0 ∧ (slope h_454 0 (x_455 % 256) ≠ 0 ∨ slope h_454 1 (x_455 % 256) ≠ 0) then 1 else 0
  --> nLeft : ℕ;  nLeft_ : nLeft = ge_count (ge_block p 0);  nBoth : ℕ
  --> nBoth_ : nBoth = isFace * (nLeft + ge_count (ge_block p 1));  keyAt : ℕ → ℕ
  --> keyAt_ : ∀ (u_459 : ℕ), keyAt u_459 = if nLeft ≤ u_459 then ge_key (ge_block p 1) (u_459 - nLeft) else ge_key (ge_block p 0) u_459
  --> halfAt : ℕ → ℕ;  halfAt_ : ∀ (c_461 : ℕ), halfAt c_461 = if nLeft ≤ c_461 / 5 then 1 else 0
  --> digitAt : ℕ → ℕ;  digitAt_ : ∀ (c_463 : ℕ), digitAt c_463 = ge_digit (keyAt (c_463 / 5)) (c_463 % 5)
  --> nActive : ℕ
  --> nActive_ : nActive = ∑ q_466 ∈ range (5 * nBoth), if touches (halfAt q_466) (digitAt q_466) = 1 then 1 else 0
  --> active activeHas : ℕ → ℕ
  --> activeHas_ : ∀ (q_474 : ℕ), activeHas q_474 = if q_474 < 5 * nBoth ∧ touches (halfAt q_474) (digitAt q_474) = 1 then 1 else 0
  --> activeOk : ℕ
  --> activeOk_ : activeOk = if (∑ i_477 ∈ range nActive, if activeHas (active i_477) = 1 ∧ (i_477 = 0 ∨ active (i_477 - 1) < active i_477) then 0 else 1) = 0 then 1 else 0
  --> landing : ℕ → ℕ
  --> landing_ : ∀ (m_478 : ℕ), landing m_478 = 2 * ge_find p (ge_push p (halfAt (active m_478)) (keyAt (active m_478 / 5)) (active m_478 % 5)) + halfAt (active m_478)
  --> ranks : ℕ → ℕ;  last : ℕ;  sorted joined joinAt : ℕ → ℕ;  landed : ℕ → ℕ → ℕ
  --> landed_ : ∀ (r_506 j_507 : ℕ), landed r_506 j_507 = if r_506 < 2 * nKey ∧ (∑ i_510 ∈ range (joinAt (r_506 + 1) - joinAt r_506), if joined (joinAt r_506 + i_510) % 256 = j_507 then 1 else 0) = 1 then 1 else 0
  --> modesAt : ℕ → ℕ
  --> modesAt_ : ∀ (e_511 : ℕ), modesAt e_511 = po_packed (sp_idx p e_511 0) (ge_digit (ge_key p (e_511 % nKey)) 1 % 256) (ge_digit (ge_key p (e_511 % nKey)) 2 % 256) (ge_digit (ge_key p (e_511 % nKey)) 3 % 256) (ge_digit (ge_key p (e_511 % nKey)) 4 % 256)
  --> pulled : ℕ → ℕ → ℕ → ℕ
  --> pulled_ : ∀ (h_514 k_515 j_516 : ℕ), pulled h_514 k_515 j_516 = 256 * ge_tag p h_514 (sp_grp p k_515) + ge_turn p h_514 (sp_grp p k_515) j_516
  --> flips : ℕ → ℕ → ℕ → ℕ
  --> flips_ : ∀ (h_518 k_519 j_520 : ℕ), flips h_518 k_519 j_520 = if ge_rev p h_518 (sp_grp p k_519) = 1 then ge_odd j_520 else 0
  --> joinOk turns : ℕ → ℕ → ℕ
  --> turns_ : ∀ (e_530 h_531 : ℕ), turns e_530 h_531 = ∑ k_533 ∈ range 5, flips h_531 k_533 (po_digit (modesAt e_530) k_533)
  --> sliced : ℕ → ℕ → ℕ → ℝ
  --> sliced_ : ∀ (e_534 h_535 d_536 : ℕ), sliced e_534 h_535 d_536 = ge_alt (turns e_534 h_535) * ∑ i_542 ∈ range (joinAt (2 * e_534 + h_535 + 1) - joinAt (2 * e_534 + h_535)), slope h_535 d_536 (joined (joinAt (2 * e_534 + h_535) + i_542) % 256) * ge_value (ge_start (ge_block p h_535) + joined (joinAt (2 * e_534 + h_535) + i_542) / 256)
  --> value : ℕ → ℝ
  --> value_ : ∀ (e_543 : ℕ), value e_543 = if e_543 < isFace * (3 * nKey) then sliced (e_543 % nKey) (e_543 / nKey - 1) (min (e_543 / nKey) 1) else sp_C p (po_digit (modesAt e_543) 0) (po_digit (modesAt e_543) 1) (po_digit (modesAt e_543) 2) (po_digit (modesAt e_543) 3) (po_digit (modesAt e_543) 4)
  --> slopeM slopeE : ℕ → ℕ;  guess : ℕ → ℕ → ℕ → ℕ;  approx : ℕ → ℕ;  approxOk : ℝ → ℕ → ℕ
  --> approxOk_ : ∀ (y_575 : ℝ) (x_576 : ℕ), approxOk y_575 x_576 = if if x_576 = 0 then y_575 = 0 else x_576 / 256 ≤ 36028797018963968 ∧ x_576 % 256 ≤ 200 ∧ |y_575 * po_R2 (200 - x_576 % 256) + 18014398509481984 - ↑(x_576 / 256)| ≤ 2 then 1 else 0
  --> nMirror : ℕ
  --> nMirror_ : nMirror = ∑ q_579 ∈ range 120, if (∏ a_580 ∈ range 5, if sp_grp p (ge_shuffle q_579 a_580) = sp_grp p a_580 then 1 else 0) = 1 then 1 else 0
  --> mirror mirrorHas : ℕ → ℕ
  --> mirrorHas_ : ∀ (q_589 : ℕ), mirrorHas q_589 = if q_589 < 120 ∧ (∏ a_591 ∈ range 5, if sp_grp p (ge_shuffle q_589 a_591) = sp_grp p a_591 then 1 else 0) = 1 then 1 else 0
  --> mirrorOk : ℕ
  --> mirrorOk_ : mirrorOk = if (∑ i_593 ∈ range nMirror, if mirrorHas (mirror i_593) = 1 ∧ (i_593 = 0 ∨ mirror (i_593 - 1) < mirror i_593) then 0 else 1) = 0 then 1 else 0
  --> stable : ℕ → ℕ;  N : ℕ;  N_ : N = ∑ q_602 ∈ range (nE * nMirror), if stable q_602 = 1 then 1 else 0
  --> copy copyHas : ℕ → ℕ
  --> copyHas_ : ∀ (q_610 : ℕ), copyHas q_610 = if q_610 < nE * nMirror ∧ stable q_610 = 1 then 1 else 0
  --> copyOk : ℕ
  --> copyOk_ : copyOk = if (∑ i_613 ∈ range N, if copyHas (copy i_613) = 1 ∧ (i_613 = 0 ∨ copy (i_613 - 1) < copy i_613) then 0 else 1) = 0 then 1 else 0
  --> K copied : ℕ → ℕ;  copied_ : ∀ (q_620 : ℕ), copied q_620 = approx (copy q_620 / nMirror);  F : ℕ → ℕ
  --> F_ : ∀ (q_622 : ℕ), F q_622 = copied q_622 / 256 + 9205357638345293824;  expo : ℕ → ℕ
  --> expo_ : ∀ (q_624 : ℕ), expo q_624 = copied q_624 % 256;  ok : ℕ;  weight : ℝ
  --> weight_ : weight = ∑ q_632 ∈ range N, po_R2 (expo q_632 + 55);  term : ℕ → ℕ
  --> term_ : ∀ (t_633 : ℕ), term t_633 = ∑ a_635 ∈ range 5, sp_op p t_633 a_635 * po_unit a_635 + 1099511627776 * po_most p t_633
  --> bound bundle : ℕ → ℕ
  --> ret_ : 1 = if ok = 1 ∧ (∑ a_4615 ∈ range 5, if (∑ n_4616 ∈ range po_nNode, if po_worker n_4616 = work ∧ po_axis n_4616 0 0 = a_4615 then 1 else 0) = 0 ∨ bundle a_4615 = 1 then 0 else 1) = 0 then 1 else 0
  --> this✝ : True;  L : Loaded p (Coefs p N K F expo)
  refine (exists_eq' (a' := axis node 0 0)).elim fun a ha => ?_
  --> a : ℕ;  ha : po_axis node 0 0 = a
  have ret_ := ((all_iff.1 (bit ret_.symm).2 a (ha ▸ axis_lt (by simp))).resolve_left fun h =>
    one_ne_zero ((if_pos ⟨hw, ha⟩).symm.trans (sum_eq_zero_iff.1 h node (mem_range.2 C.lt)))).symm.trans (bundle_ a)
  reading (have h := (all_iff.1 (bit ret_.symm) node C.lt).neg_resolve_left ⟨hw, ha⟩; have ret_ := h.2.symm.trans (job_ node))
  --> job : ℕ → ℕ
  --> ret_✝ : 1 = if (∑ n_4614 ∈ range po_nNode, if ¬(po_worker n_4614 = work ∧ po_axis n_4614 0 0 = a) ∨ po_patchOf n_4614 = p ∧ job n_4614 = 1 then 0 else 1) = 0 then 1 else 0
  --> h : po_patchOf node = p ∧ job node = 1
  refine h.1 ▸ L.imp_right (forall_imp fun _ => .imp_right fun coefs bad => ?_)
  --> x✝ : An.Checks;  coefs : Coefs p N K F expo;  bad : Fails x node  ⊢ False
  reading (just least_ skipped_ nBig_ N_ rank_; have axes := ax_; have I (_ : ok = 1) := And.intro trivial (@last_bounded node layer suffix _ L5_ _ tot5_ x))
  --> N_✝ : N✝ = ∑ q_602 ∈ range (nE * nMirror), if stable q_602 = 1 then 1 else 0
  --> copyOk_ : copyOk = if (∑ i_613 ∈ range N✝, …) = 0 then 1 else 0
  --> weight_ : weight = ∑ q_632 ∈ range N✝, po_R2 (expo q_632 + 55);  L : Loaded p (Coefs p N✝ K F expo)
  --> coefs : Coefs p N✝ K F expo;  least : ℕ;  least_ : least = min 1099511627776 (po_threshold node 12)
  --> skipped : ℕ;  skipped_ : skipped = ∑ q_666 ∈ range N✝, if bound q_666 < least then bound q_666 else 0
  --> nBig : ℕ;  nBig_ : nBig = ∑ q_668 ∈ range N✝, if least ≤ bound q_668 then 1 else 0;  pick' : ℕ → ℕ
  --> N_ : N = nBig;  along other : ℕ → ℕ;  P : ℕ;  start ax : ℕ → ℕ
  --> ax_ : ∀ (i_690 : ℕ), ax i_690 = po_axis node 0 i_690;  rank : ℕ → ℕ
  --> rank_ : ∀ (x_692 : ℕ), rank x_692 = x_692 / po_unit (ax 0) % 256 + x_692 / po_unit (ax 1) % 256 * 256 + 65536 * (x_692 / po_unit (ax 2) % 256) + 16777216 * (x_692 / po_unit (ax 3) % 256) + 4294967296 * (x_692 / po_unit (ax 4) % 256)
  --> rest : ℕ → ℕ;  nSuffix : ℕ;  pick : ℕ → ℕ;  layer2 layer3 layer4 layer5 : ℕ;  layer suffix : ℕ → ℕ
  --> L5 : ℕ → ℕ → ℕ;  L5_ : ∀ (x_729 s_730 : ℕ), L5 x_729 s_730 = 0;  tot5 : ℕ → ℕ
  --> tot5_ : ∀ (i_732 : ℕ), tot5 i_732 = 4611686018427387904
  --> axes : ∀ (i_690 : ℕ), ax i_690 = po_axis node 0 i_690
  --> I : ok = 1 → True ∧ Bounded x node layer suffix 5 L5 1 tot5
  reading have I := shares_spec axes e0_ nE_ D_ r0_ x0_ nodes_ fam_ nOp_ share4_ tags4_ tot4_ suffixOk_ ok_ a_ C h.1 I (by simp)
  --> nE_✝ : nE✝ = sp_nE p;  N_✝ : N✝ = ∑ q_602 ∈ range (nE✝ * nMirror), if stable q_602 = 1 then 1 else 0
  --> copyHas_ : ∀ (q_610 : ℕ), copyHas q_610 = if q_610 < nE✝ * nMirror ∧ stable q_610 = 1 then 1 else 0
  --> ret_✝⁴ : 1 = if ok✝ = 1 ∧ (∑ a_4615 ∈ range 5, if (∑ n_4616 ∈ range po_nNode, if po_worker n_4616 = work ∧ po_axis n_4616 0 0 = a_4615 then 1 else 0) = 0 ∨ bundle a_4615 = 1 then 0 else 1) = 0 then 1 else 0
  --> ha : po_axis node 0 0 = a✝
  --> ret_✝² : 1 = if (∑ n_4614 ∈ range po_nNode, if ¬(po_worker n_4614 = work ∧ po_axis n_4614 0 0 = a✝) ∨ po_patchOf n_4614 = p ∧ job n_4614 = 1 then 0 else 1) = 0 then 1 else 0
  --> I✝ : ok✝ = 1 → True ∧ Bounded x node layer suffix 5 L5 1 tot5;  a_ : a = 4;  e0 : ℕ
  --> e0_ : e0 = po_edgeAt (6 * node + a);  nE_ : nE = po_nEdge (6 * node + a);  D : ℕ
  --> D_ : D = po_nState (6 * node + a);  r0 : ℕ;  r0_ : r0 = po_rowAt (po_view node (ax a));  x0 : ℕ
  --> x0_ : x0 = layer a;  nodes : ℕ;  nodes_ : nodes = layer (a + 1) - x0;  fam : ℕ
  --> fam_ : fam = sp_famOf p (ax a);  nOp : ℕ;  nOp_ : nOp = sp_nOp fam;  L4 : ℕ → ℕ → ℕ
  --> share4 tags4 : ℕ → ℕ
  --> tags4_ : ∀ (i_759 : ℕ), tags4 i_759 = 2 * (suffix (x0 + i_759 / nE) % 256 * nOp + po_edge (e0 + i_759 % nE) / 4096 % 32) + po_wman (e0 + i_759 % nE) % 2
  --> tot4 : ℕ → ℕ
  --> tot4_ : ∀ (i_761 : ℕ), tot4 i_761 = ∑ e_765 ∈ range nE, if po_edge (e0 + e_765) % 64 = i_761 % D then share4 (i_761 / D * nE + e_765) + 4 else 0
  --> suffixOk : ℕ → ℕ
  --> suffixOk_ : ∀ (x_766 : ℕ), suffixOk x_766 = if x_766 % 256 < sp_nMode fam ∧ x_766 / 1099511627776 % 16777216 < layer (a + 2) - layer (a + 1) ∧ suffix (layer (a + 1) + x_766 / 1099511627776 % 16777216) % 1099511627776 = x_766 % 1099511627776 / 256 then 1 else 0
  --> ok_ : ok = if ok✝ = 1 ∧ 0 < D ∧ 0 < nE ∧ nodes * nE < 33554432 ∧ (∑ i_769 ∈ range (nodes * D), if tot4 i_769 ≤ 4611686018427387904 ∧ suffixOk (suffix (x0 + i_769 / D)) = 1 then 0 else 1) = 0 then 1 else 0
  --> I : ok = 1 → have σ := fun y i => shareOf node 4 L5 (↑(L4 y (po_edge (po_edgeAt (6 * node + 4) + i) % 64))) (suffix (layer 4 + y) / 1099511627776 % 16777216) (suffix (layer 4 + y) % 256) i; ((True ∧ Bounded x node layer suffix (4 + 1) L5 1 tot5) ∧ Shared x node layer suffix 4 L4 L5 σ share4 tags4) ∧ Bounded x node layer suffix 4 L4 (fun y s => outOf node 4 s (σ y)) tot4
  reading have I := shares_spec axes e0_ nE_ D_ r0_ x0_ nodes_ fam_ nOp_ share3_ tags3_ tot3_ suffixOk_ ok_ a_ C h.1 I (by simp)
  --> nE_✝¹ : nE✝¹ = sp_nE p
  --> N_✝ : N✝ = ∑ q_602 ∈ range (nE✝¹ * nMirror), if stable q_602 = 1 then 1 else 0
  --> copyHas_ : ∀ (q_610 : ℕ), copyHas q_610 = if q_610 < nE✝¹ * nMirror ∧ stable q_610 = 1 then 1 else 0
  --> ret_✝⁵ : 1 = if ok✝¹ = 1 ∧ (∑ a_4615 ∈ range 5, if (∑ n_4616 ∈ range po_nNode, if po_worker n_4616 = work ∧ po_axis n_4616 0 0 = a_4615 then 1 else 0) = 0 ∨ bundle a_4615 = 1 then 0 else 1) = 0 then 1 else 0
  --> ha : po_axis node 0 0 = a✝¹
  --> ret_✝³ : 1 = if (∑ n_4614 ∈ range po_nNode, if ¬(po_worker n_4614 = work ∧ po_axis n_4614 0 0 = a✝¹) ∨ po_patchOf n_4614 = p ∧ job n_4614 = 1 then 0 else 1) = 0 then 1 else 0
  --> I✝¹ : ok✝¹ = 1 → True ∧ Bounded x node layer suffix 5 L5 1 tot5;  a_✝ : a✝ = 4
  --> e0_✝ : e0✝ = po_edgeAt (6 * node + a✝);  nE_✝ : nE✝ = po_nEdge (6 * node + a✝)
  --> D_✝ : D✝ = po_nState (6 * node + a✝);  r0_✝ : r0✝ = po_rowAt (po_view node (ax a✝))
  --> x0_✝ : x0✝ = layer a✝;  nodes_✝ : nodes✝ = layer (a✝ + 1) - x0✝;  fam_✝ : fam✝ = sp_famOf p (ax a✝)
  --> nOp_✝ : nOp✝ = sp_nOp fam✝
  --> tags4_ : ∀ (i_759 : ℕ), tags4 i_759 = 2 * (suffix (x0✝ + i_759 / nE✝) % 256 * nOp✝ + po_edge (e0✝ + i_759 % nE✝) / 4096 % 32) + po_wman (e0✝ + i_759 % nE✝) % 2
  --> tot4_ : ∀ (i_761 : ℕ), tot4 i_761 = ∑ e_765 ∈ range nE✝, if po_edge (e0✝ + e_765) % 64 = i_761 % D✝ then share4 (i_761 / D✝ * nE✝ + e_765) + 4 else 0
  --> suffixOk_✝ : ∀ (x_766 : ℕ), suffixOk✝ x_766 = if x_766 % 256 < sp_nMode fam✝ ∧ x_766 / 1099511627776 % 16777216 < layer (a✝ + 2) - layer (a✝ + 1) ∧ suffix (layer (a✝ + 1) + x_766 / 1099511627776 % 16777216) % 1099511627776 = x_766 % 1099511627776 / 256 then 1 else 0
  --> ok_✝ : ok✝ = if ok✝¹ = 1 ∧ 0 < D✝ ∧ 0 < nE✝ ∧ nodes✝ * nE✝ < 33554432 ∧ (∑ i_769 ∈ range (nodes✝ * D✝), if tot4 i_769 ≤ 4611686018427387904 ∧ suffixOk✝ (suffix (x0✝ + i_769 / D✝)) = 1 then 0 else 1) = 0 then 1 else 0
  --> I✝ : ok✝ = 1 → have σ := fun y i => shareOf node 4 L5 (↑(L4 y (po_edge (po_edgeAt (6 * node + 4) + i) % 64))) (suffix (layer 4 + y) / 1099511627776 % 16777216) (suffix (layer 4 + y) % 256) i; ((True ∧ Bounded x node layer suffix (4 + 1) L5 1 tot5) ∧ Shared x node layer suffix 4 L4 L5 σ share4 tags4) ∧ Bounded x node layer suffix 4 L4 (fun y s => outOf node 4 s (σ y)) tot4
  --> a_ : a = 3;  L3 : ℕ → ℕ → ℕ;  share3 tags3 : ℕ → ℕ
  --> tags3_ : ∀ (i_795 : ℕ), tags3 i_795 = 2 * (suffix (x0 + i_795 / nE) % 256 * nOp + po_edge (e0 + i_795 % nE) / 4096 % 32) + po_wman (e0 + i_795 % nE) % 2
  --> tot3 : ℕ → ℕ
  --> tot3_ : ∀ (i_797 : ℕ), tot3 i_797 = ∑ e_801 ∈ range nE, if po_edge (e0 + e_801) % 64 = i_797 % D then share3 (i_797 / D * nE + e_801) + 4 else 0
  --> suffixOk_ : ∀ (x_802 : ℕ), suffixOk x_802 = if x_802 % 256 < sp_nMode fam ∧ x_802 / 1099511627776 % 16777216 < layer (a + 2) - layer (a + 1) ∧ suffix (layer (a + 1) + x_802 / 1099511627776 % 16777216) % 1099511627776 = x_802 % 1099511627776 / 256 then 1 else 0
  --> ok_ : ok = if ok✝ = 1 ∧ 0 < D ∧ 0 < nE ∧ nodes * nE < 33554432 ∧ (∑ i_805 ∈ range (nodes * D), if tot3 i_805 ≤ 4611686018427387904 ∧ suffixOk (suffix (x0 + i_805 / D)) = 1 then 0 else 1) = 0 then 1 else 0
  reading have I := shares_spec axes e0_ nE_ D_ r0_ x0_ nodes_ fam_ nOp_ share2_ tags2_ tot2_ suffixOk_ ok_ a_ C h.1 I (by simp)
  --> nE_✝² : nE✝² = sp_nE p
  --> N_✝ : N✝ = ∑ q_602 ∈ range (nE✝² * nMirror), if stable q_602 = 1 then 1 else 0
  --> copyHas_ : ∀ (q_610 : ℕ), copyHas q_610 = if q_610 < nE✝² * nMirror ∧ stable q_610 = 1 then 1 else 0
  --> ret_✝⁶ : 1 = if ok✝² = 1 ∧ (∑ a_4615 ∈ range 5, if (∑ n_4616 ∈ range po_nNode, if po_worker n_4616 = work ∧ po_axis n_4616 0 0 = a_4615 then 1 else 0) = 0 ∨ bundle a_4615 = 1 then 0 else 1) = 0 then 1 else 0
  --> ha : po_axis node 0 0 = a✝²
  --> ret_✝⁴ : 1 = if (∑ n_4614 ∈ range po_nNode, if ¬(po_worker n_4614 = work ∧ po_axis n_4614 0 0 = a✝²) ∨ po_patchOf n_4614 = p ∧ job n_4614 = 1 then 0 else 1) = 0 then 1 else 0
  --> I✝² : ok✝² = 1 → True ∧ Bounded x node layer suffix 5 L5 1 tot5;  a_✝¹ : a✝¹ = 4
  --> e0_✝¹ : e0✝¹ = po_edgeAt (6 * node + a✝¹);  nE_✝¹ : nE✝¹ = po_nEdge (6 * node + a✝¹)
  --> D_✝¹ : D✝¹ = po_nState (6 * node + a✝¹);  r0_✝¹ : r0✝¹ = po_rowAt (po_view node (ax a✝¹))
  --> x0_✝¹ : x0✝¹ = layer a✝¹;  nodes_✝¹ : nodes✝¹ = layer (a✝¹ + 1) - x0✝¹
  --> fam_✝¹ : fam✝¹ = sp_famOf p (ax a✝¹);  nOp_✝¹ : nOp✝¹ = sp_nOp fam✝¹
  --> tags4_ : ∀ (i_759 : ℕ), tags4 i_759 = 2 * (suffix (x0✝¹ + i_759 / nE✝¹) % 256 * nOp✝¹ + po_edge (e0✝¹ + i_759 % nE✝¹) / 4096 % 32) + po_wman (e0✝¹ + i_759 % nE✝¹) % 2
  --> tot4_ : ∀ (i_761 : ℕ), tot4 i_761 = ∑ e_765 ∈ range nE✝¹, if po_edge (e0✝¹ + e_765) % 64 = i_761 % D✝¹ then share4 (i_761 / D✝¹ * nE✝¹ + e_765) + 4 else 0
  --> suffixOk_✝¹ : ∀ (x_766 : ℕ), suffixOk✝¹ x_766 = if x_766 % 256 < sp_nMode fam✝¹ ∧ x_766 / 1099511627776 % 16777216 < layer (a✝¹ + 2) - layer (a✝¹ + 1) ∧ suffix (layer (a✝¹ + 1) + x_766 / 1099511627776 % 16777216) % 1099511627776 = x_766 % 1099511627776 / 256 then 1 else 0
  --> ok_✝¹ : ok✝¹ = if ok✝² = 1 ∧ 0 < D✝¹ ∧ 0 < nE✝¹ ∧ nodes✝¹ * nE✝¹ < 33554432 ∧ (∑ i_769 ∈ range (nodes✝¹ * D✝¹), if tot4 i_769 ≤ 4611686018427387904 ∧ suffixOk✝¹ (suffix (x0✝¹ + i_769 / D✝¹)) = 1 then 0 else 1) = 0 then 1 else 0
  --> I✝¹ : ok✝¹ = 1 → have σ := fun y i => shareOf node 4 L5 (↑(L4 y (po_edge (po_edgeAt (6 * node + 4) + i) % 64))) (suffix (layer 4 + y) / 1099511627776 % 16777216) (suffix (layer 4 + y) % 256) i; ((True ∧ Bounded x node layer suffix (4 + 1) L5 1 tot5) ∧ Shared x node layer suffix 4 L4 L5 σ share4 tags4) ∧ Bounded x node layer suffix 4 L4 (fun y s => outOf node 4 s (σ y)) tot4
  --> a_✝ : a✝ = 3
  --> tags3_ : ∀ (i_795 : ℕ), tags3 i_795 = 2 * (suffix (x0✝ + i_795 / nE✝) % 256 * nOp✝ + po_edge (e0✝ + i_795 % nE✝) / 4096 % 32) + po_wman (e0✝ + i_795 % nE✝) % 2
  --> tot3_ : ∀ (i_797 : ℕ), tot3 i_797 = ∑ e_801 ∈ range nE✝, if po_edge (e0✝ + e_801) % 64 = i_797 % D✝ then share3 (i_797 / D✝ * nE✝ + e_801) + 4 else 0
  --> suffixOk_✝ : ∀ (x_802 : ℕ), suffixOk✝ x_802 = if x_802 % 256 < sp_nMode fam✝ ∧ x_802 / 1099511627776 % 16777216 < layer (a✝ + 2) - layer (a✝ + 1) ∧ suffix (layer (a✝ + 1) + x_802 / 1099511627776 % 16777216) % 1099511627776 = x_802 % 1099511627776 / 256 then 1 else 0
  --> ok_✝ : ok✝ = if ok✝¹ = 1 ∧ 0 < D✝ ∧ 0 < nE✝ ∧ nodes✝ * nE✝ < 33554432 ∧ (∑ i_805 ∈ range (nodes✝ * D✝), if tot3 i_805 ≤ 4611686018427387904 ∧ suffixOk✝ (suffix (x0✝ + i_805 / D✝)) = 1 then 0 else 1) = 0 then 1 else 0
  --> a_ : a = 2;  L2 : ℕ → ℕ → ℕ;  share2 tags2 : ℕ → ℕ
  --> tags2_ : ∀ (i_831 : ℕ), tags2 i_831 = 2 * (suffix (x0 + i_831 / nE) % 256 * nOp + po_edge (e0 + i_831 % nE) / 4096 % 32) + po_wman (e0 + i_831 % nE) % 2
  --> tot2 : ℕ → ℕ
  --> tot2_ : ∀ (i_833 : ℕ), tot2 i_833 = ∑ e_837 ∈ range nE, if po_edge (e0 + e_837) % 64 = i_833 % D then share2 (i_833 / D * nE + e_837) + 4 else 0
  --> suffixOk_ : ∀ (x_838 : ℕ), suffixOk x_838 = if x_838 % 256 < sp_nMode fam ∧ x_838 / 1099511627776 % 16777216 < layer (a + 2) - layer (a + 1) ∧ suffix (layer (a + 1) + x_838 / 1099511627776 % 16777216) % 1099511627776 = x_838 % 1099511627776 / 256 then 1 else 0
  --> ok_ : ok = if ok✝ = 1 ∧ 0 < D ∧ 0 < nE ∧ nodes * nE < 33554432 ∧ (∑ i_841 ∈ range (nodes * D), if tot2 i_841 ≤ 4611686018427387904 ∧ suffixOk (suffix (x0 + i_841 / D)) = 1 then 0 else 1) = 0 then 1 else 0
  reading have I := shares_spec axes e0_ nE_ D_ r0_ x0_ nodes_ fam_ nOp_ share1_ tags1_ tot1_ suffixOk_ ok_ a_ C h.1 I (by simp)
  --> nE_✝³ : nE✝³ = sp_nE p
  --> N_✝ : N✝ = ∑ q_602 ∈ range (nE✝³ * nMirror), if stable q_602 = 1 then 1 else 0
  --> copyHas_ : ∀ (q_610 : ℕ), copyHas q_610 = if q_610 < nE✝³ * nMirror ∧ stable q_610 = 1 then 1 else 0
  --> ret_✝⁷ : 1 = if ok✝³ = 1 ∧ (∑ a_4615 ∈ range 5, if (∑ n_4616 ∈ range po_nNode, if po_worker n_4616 = work ∧ po_axis n_4616 0 0 = a_4615 then 1 else 0) = 0 ∨ bundle a_4615 = 1 then 0 else 1) = 0 then 1 else 0
  --> ha : po_axis node 0 0 = a✝³
  --> ret_✝⁵ : 1 = if (∑ n_4614 ∈ range po_nNode, if ¬(po_worker n_4614 = work ∧ po_axis n_4614 0 0 = a✝³) ∨ po_patchOf n_4614 = p ∧ job n_4614 = 1 then 0 else 1) = 0 then 1 else 0
  --> I✝³ : ok✝³ = 1 → True ∧ Bounded x node layer suffix 5 L5 1 tot5;  a_✝² : a✝² = 4
  --> e0_✝² : e0✝² = po_edgeAt (6 * node + a✝²);  nE_✝² : nE✝² = po_nEdge (6 * node + a✝²)
  --> D_✝² : D✝² = po_nState (6 * node + a✝²);  r0_✝² : r0✝² = po_rowAt (po_view node (ax a✝²))
  --> x0_✝² : x0✝² = layer a✝²;  nodes_✝² : nodes✝² = layer (a✝² + 1) - x0✝²
  --> fam_✝² : fam✝² = sp_famOf p (ax a✝²);  nOp_✝² : nOp✝² = sp_nOp fam✝²
  --> tags4_ : ∀ (i_759 : ℕ), tags4 i_759 = 2 * (suffix (x0✝² + i_759 / nE✝²) % 256 * nOp✝² + po_edge (e0✝² + i_759 % nE✝²) / 4096 % 32) + po_wman (e0✝² + i_759 % nE✝²) % 2
  --> tot4_ : ∀ (i_761 : ℕ), tot4 i_761 = ∑ e_765 ∈ range nE✝², if po_edge (e0✝² + e_765) % 64 = i_761 % D✝² then share4 (i_761 / D✝² * nE✝² + e_765) + 4 else 0
  --> suffixOk_✝² : ∀ (x_766 : ℕ), suffixOk✝² x_766 = if x_766 % 256 < sp_nMode fam✝² ∧ x_766 / 1099511627776 % 16777216 < layer (a✝² + 2) - layer (a✝² + 1) ∧ suffix (layer (a✝² + 1) + x_766 / 1099511627776 % 16777216) % 1099511627776 = x_766 % 1099511627776 / 256 then 1 else 0
  --> ok_✝² : ok✝² = if ok✝³ = 1 ∧ 0 < D✝² ∧ 0 < nE✝² ∧ nodes✝² * nE✝² < 33554432 ∧ (∑ i_769 ∈ range (nodes✝² * D✝²), if tot4 i_769 ≤ 4611686018427387904 ∧ suffixOk✝² (suffix (x0✝² + i_769 / D✝²)) = 1 then 0 else 1) = 0 then 1 else 0
  --> I✝² : ok✝² = 1 → have σ := fun y i => shareOf node 4 L5 (↑(L4 y (po_edge (po_edgeAt (6 * node + 4) + i) % 64))) (suffix (layer 4 + y) / 1099511627776 % 16777216) (suffix (layer 4 + y) % 256) i; ((True ∧ Bounded x node layer suffix (4 + 1) L5 1 tot5) ∧ Shared x node layer suffix 4 L4 L5 σ share4 tags4) ∧ Bounded x node layer suffix 4 L4 (fun y s => outOf node 4 s (σ y)) tot4
  --> a_✝¹ : a✝¹ = 3
  --> tags3_ : ∀ (i_795 : ℕ), tags3 i_795 = 2 * (suffix (x0✝¹ + i_795 / nE✝¹) % 256 * nOp✝¹ + po_edge (e0✝¹ + i_795 % nE✝¹) / 4096 % 32) + po_wman (e0✝¹ + i_795 % nE✝¹) % 2
  --> tot3_ : ∀ (i_797 : ℕ), tot3 i_797 = ∑ e_801 ∈ range nE✝¹, if po_edge (e0✝¹ + e_801) % 64 = i_797 % D✝¹ then share3 (i_797 / D✝¹ * nE✝¹ + e_801) + 4 else 0
  --> suffixOk_✝¹ : ∀ (x_802 : ℕ), suffixOk✝¹ x_802 = if x_802 % 256 < sp_nMode fam✝¹ ∧ x_802 / 1099511627776 % 16777216 < layer (a✝¹ + 2) - layer (a✝¹ + 1) ∧ suffix (layer (a✝¹ + 1) + x_802 / 1099511627776 % 16777216) % 1099511627776 = x_802 % 1099511627776 / 256 then 1 else 0
  --> ok_✝¹ : ok✝¹ = if ok✝² = 1 ∧ 0 < D✝¹ ∧ 0 < nE✝¹ ∧ nodes✝¹ * nE✝¹ < 33554432 ∧ (∑ i_805 ∈ range (nodes✝¹ * D✝¹), if tot3 i_805 ≤ 4611686018427387904 ∧ suffixOk✝¹ (suffix (x0✝¹ + i_805 / D✝¹)) = 1 then 0 else 1) = 0 then 1 else 0
  --> a_✝ : a✝ = 2
  --> tags2_ : ∀ (i_831 : ℕ), tags2 i_831 = 2 * (suffix (x0✝ + i_831 / nE✝) % 256 * nOp✝ + po_edge (e0✝ + i_831 % nE✝) / 4096 % 32) + po_wman (e0✝ + i_831 % nE✝) % 2
  --> tot2_ : ∀ (i_833 : ℕ), tot2 i_833 = ∑ e_837 ∈ range nE✝, if po_edge (e0✝ + e_837) % 64 = i_833 % D✝ then share2 (i_833 / D✝ * nE✝ + e_837) + 4 else 0
  --> suffixOk_✝ : ∀ (x_838 : ℕ), suffixOk✝ x_838 = if x_838 % 256 < sp_nMode fam✝ ∧ x_838 / 1099511627776 % 16777216 < layer (a✝ + 2) - layer (a✝ + 1) ∧ suffix (layer (a✝ + 1) + x_838 / 1099511627776 % 16777216) % 1099511627776 = x_838 % 1099511627776 / 256 then 1 else 0
  --> ok_✝ : ok✝ = if ok✝¹ = 1 ∧ 0 < D✝ ∧ 0 < nE✝ ∧ nodes✝ * nE✝ < 33554432 ∧ (∑ i_841 ∈ range (nodes✝ * D✝), if tot2 i_841 ≤ 4611686018427387904 ∧ suffixOk✝ (suffix (x0✝ + i_841 / D✝)) = 1 then 0 else 1) = 0 then 1 else 0
  --> a_ : a = 1;  L1 : ℕ → ℕ → ℕ;  share1 tags1 : ℕ → ℕ
  --> tags1_ : ∀ (i_867 : ℕ), tags1 i_867 = 2 * (suffix (x0 + i_867 / nE) % 256 * nOp + po_edge (e0 + i_867 % nE) / 4096 % 32) + po_wman (e0 + i_867 % nE) % 2
  --> tot1 : ℕ → ℕ
  --> tot1_ : ∀ (i_869 : ℕ), tot1 i_869 = ∑ e_873 ∈ range nE, if po_edge (e0 + e_873) % 64 = i_869 % D then share1 (i_869 / D * nE + e_873) + 4 else 0
  --> suffixOk_ : ∀ (x_874 : ℕ), suffixOk x_874 = if x_874 % 256 < sp_nMode fam ∧ x_874 / 1099511627776 % 16777216 < layer (a + 2) - layer (a + 1) ∧ suffix (layer (a + 1) + x_874 / 1099511627776 % 16777216) % 1099511627776 = x_874 % 1099511627776 / 256 then 1 else 0
  --> ok_ : ok = if ok✝ = 1 ∧ 0 < D ∧ 0 < nE ∧ nodes * nE < 33554432 ∧ (∑ i_877 ∈ range (nodes * D), if tot1 i_877 ≤ 4611686018427387904 ∧ suffixOk (suffix (x0 + i_877 / D)) = 1 then 0 else 1) = 0 then 1 else 0
  reading (just a_ e0_ nE_ r0_ nOp_ keys_ values_ itemOk_ fiberOk_ level_; have old := ok_)
  --> nE_✝⁴ : nE✝⁴ = sp_nE p
  --> N_✝ : N✝ = ∑ q_602 ∈ range (nE✝⁴ * nMirror), if stable q_602 = 1 then 1 else 0
  --> copyHas_ : ∀ (q_610 : ℕ), copyHas q_610 = if q_610 < nE✝⁴ * nMirror ∧ stable q_610 = 1 then 1 else 0
  --> ret_✝⁸ : 1 = if ok✝⁴ = 1 ∧ (∑ a_4615 ∈ range 5, if (∑ n_4616 ∈ range po_nNode, if po_worker n_4616 = work ∧ po_axis n_4616 0 0 = a_4615 then 1 else 0) = 0 ∨ bundle a_4615 = 1 then 0 else 1) = 0 then 1 else 0
  --> ha : po_axis node 0 0 = a✝⁴
  --> ret_✝⁶ : 1 = if (∑ n_4614 ∈ range po_nNode, if ¬(po_worker n_4614 = work ∧ po_axis n_4614 0 0 = a✝⁴) ∨ po_patchOf n_4614 = p ∧ job n_4614 = 1 then 0 else 1) = 0 then 1 else 0
  --> I✝³ : ok✝⁴ = 1 → True ∧ Bounded x node layer suffix 5 L5 1 tot5;  a_✝³ : a✝³ = 4
  --> e0_✝³ : e0✝³ = po_edgeAt (6 * node + a✝³);  nE_✝³ : nE✝³ = po_nEdge (6 * node + a✝³)
  --> D_✝² : D✝³ = po_nState (6 * node + a✝³);  r0_✝³ : r0✝³ = po_rowAt (po_view node (ax a✝³))
  --> x0_✝² : x0✝³ = layer a✝³;  nodes_✝² : nodes✝³ = layer (a✝³ + 1) - x0✝³
  --> fam_✝² : fam✝² = sp_famOf p (ax a✝³);  nOp_✝³ : nOp✝³ = sp_nOp fam✝²
  --> tags4_ : ∀ (i_759 : ℕ), tags4 i_759 = 2 * (suffix (x0✝³ + i_759 / nE✝³) % 256 * nOp✝³ + po_edge (e0✝³ + i_759 % nE✝³) / 4096 % 32) + po_wman (e0✝³ + i_759 % nE✝³) % 2
  --> tot4_ : ∀ (i_761 : ℕ), tot4 i_761 = ∑ e_765 ∈ range nE✝³, if po_edge (e0✝³ + e_765) % 64 = i_761 % D✝³ then share4 (i_761 / D✝³ * nE✝³ + e_765) + 4 else 0
  --> suffixOk_✝² : ∀ (x_766 : ℕ), suffixOk✝² x_766 = if x_766 % 256 < sp_nMode fam✝² ∧ x_766 / 1099511627776 % 16777216 < layer (a✝³ + 2) - layer (a✝³ + 1) ∧ suffix (layer (a✝³ + 1) + x_766 / 1099511627776 % 16777216) % 1099511627776 = x_766 % 1099511627776 / 256 then 1 else 0
  --> ok_✝³ : ok✝³ = if ok✝⁴ = 1 ∧ 0 < D✝³ ∧ 0 < nE✝³ ∧ nodes✝³ * nE✝³ < 33554432 ∧ (∑ i_769 ∈ range (nodes✝³ * D✝³), if tot4 i_769 ≤ 4611686018427387904 ∧ suffixOk✝² (suffix (x0✝³ + i_769 / D✝³)) = 1 then 0 else 1) = 0 then 1 else 0
  --> I✝² : ok✝³ = 1 → …;  a_✝² : a✝² = 3;  fam_✝¹ : fam✝¹ = sp_famOf p (ax a✝²)
  --> nOp_✝² : nOp✝² = sp_nOp fam✝¹
  --> tags3_ : ∀ (i_795 : ℕ), tags3 i_795 = 2 * (suffix (x0✝² + i_795 / nE✝²) % 256 * nOp✝² + po_edge (e0✝² + i_795 % nE✝²) / 4096 % 32) + po_wman (e0✝² + i_795 % nE✝²) % 2
  --> tot3_ : ∀ (i_797 : ℕ), tot3 i_797 = ∑ e_801 ∈ range nE✝², if po_edge (e0✝² + e_801) % 64 = i_797 % D✝² then share3 (i_797 / D✝² * nE✝² + e_801) + 4 else 0
  --> suffixOk_✝¹ : ∀ (x_802 : ℕ), suffixOk✝¹ x_802 = if x_802 % 256 < sp_nMode fam✝¹ ∧ x_802 / 1099511627776 % 16777216 < layer (a✝² + 2) - layer (a✝² + 1) ∧ suffix (layer (a✝² + 1) + x_802 / 1099511627776 % 16777216) % 1099511627776 = x_802 % 1099511627776 / 256 then 1 else 0
  --> ok_✝² : ok✝² = if ok✝³ = 1 ∧ 0 < D✝² ∧ 0 < nE✝² ∧ nodes✝² * nE✝² < 33554432 ∧ (∑ i_805 ∈ range (nodes✝² * D✝²), if tot3 i_805 ≤ 4611686018427387904 ∧ suffixOk✝¹ (suffix (x0✝² + i_805 / D✝²)) = 1 then 0 else 1) = 0 then 1 else 0
  --> a_✝¹ : a✝¹ = 2;  fam_✝ : fam✝ = sp_famOf p (ax a✝¹);  nOp_✝¹ : nOp✝¹ = sp_nOp fam✝
  --> tags2_ : ∀ (i_831 : ℕ), tags2 i_831 = 2 * (suffix (x0✝¹ + i_831 / nE✝¹) % 256 * nOp✝¹ + po_edge (e0✝¹ + i_831 % nE✝¹) / 4096 % 32) + po_wman (e0✝¹ + i_831 % nE✝¹) % 2
  --> tot2_ : ∀ (i_833 : ℕ), tot2 i_833 = ∑ e_837 ∈ range nE✝¹, if po_edge (e0✝¹ + e_837) % 64 = i_833 % D✝¹ then share2 (i_833 / D✝¹ * nE✝¹ + e_837) + 4 else 0
  --> suffixOk_✝ : ∀ (x_838 : ℕ), suffixOk✝ x_838 = if x_838 % 256 < sp_nMode fam✝ ∧ x_838 / 1099511627776 % 16777216 < layer (a✝¹ + 2) - layer (a✝¹ + 1) ∧ suffix (layer (a✝¹ + 1) + x_838 / 1099511627776 % 16777216) % 1099511627776 = x_838 % 1099511627776 / 256 then 1 else 0
  --> ok_✝¹ : ok✝¹ = if ok✝² = 1 ∧ 0 < D✝¹ ∧ 0 < nE✝¹ ∧ nodes✝¹ * nE✝¹ < 33554432 ∧ (∑ i_841 ∈ range (nodes✝¹ * D✝¹), if tot2 i_841 ≤ 4611686018427387904 ∧ suffixOk✝ (suffix (x0✝¹ + i_841 / D✝¹)) = 1 then 0 else 1) = 0 then 1 else 0
  --> a_✝ : a✝ = 1;  D_ : D✝ = po_nState (6 * node + a✝);  x0_ : x0✝ = layer a✝
  --> nodes_ : nodes✝ = layer (a✝ + 1) - x0✝;  fam_ : fam = sp_famOf p (ax a✝);  nOp_✝ : nOp✝ = sp_nOp fam
  --> tags1_ : ∀ (i_867 : ℕ), tags1 i_867 = 2 * (suffix (x0✝ + i_867 / nE✝) % 256 * nOp✝ + po_edge (e0✝ + i_867 % nE✝) / 4096 % 32) + po_wman (e0✝ + i_867 % nE✝) % 2
  --> tot1_ : ∀ (i_869 : ℕ), tot1 i_869 = ∑ e_873 ∈ range nE✝, if po_edge (e0✝ + e_873) % 64 = i_869 % D✝ then share1 (i_869 / D✝ * nE✝ + e_873) + 4 else 0
  --> suffixOk_ : ∀ (x_874 : ℕ), suffixOk x_874 = if x_874 % 256 < sp_nMode fam ∧ x_874 / 1099511627776 % 16777216 < layer (a✝ + 2) - layer (a✝ + 1) ∧ suffix (layer (a✝ + 1) + x_874 / 1099511627776 % 16777216) % 1099511627776 = x_874 % 1099511627776 / 256 then 1 else 0
  --> ok_✝ : ok✝ = if ok✝¹ = 1 ∧ 0 < D✝ ∧ 0 < nE✝ ∧ nodes✝ * nE✝ < 33554432 ∧ (∑ i_877 ∈ range (nodes✝ * D✝), if tot1 i_877 ≤ 4611686018427387904 ∧ suffixOk (suffix (x0✝ + i_877 / D✝)) = 1 then 0 else 1) = 0 then 1 else 0
  --> a_ : a = 0;  nOp_ : nOp = sp_nOp (sp_famOf p (ax 0));  total : ℕ;  item keys : ℕ → ℕ
  --> keys_ : ∀ (q_898 : ℕ), keys q_898 = rank (K (item q_898 % 8388608)) + 1099511627776 * expo (item q_898 % 8388608)
  --> values : ℕ → ℕ;  values_ : ∀ (q_900 : ℕ), values q_900 = F (item q_900 % 8388608)
  --> itemOk : ℕ → ℕ → ℕ → ℕ;  fiberOk : ℕ → ℕ
  --> fiberOk_ : ∀ (f_906 : ℕ), fiberOk f_906 = if po_patch.count_887 start sorted f_906 / 4294967296 ≤ po_patch.count_887 start sorted (f_906 + 1) / 4294967296 ∧ (∑ i_908 ∈ range (po_patch.count_887 start sorted (f_906 + 1) / 4294967296 - po_patch.count_887 start sorted f_906 / 4294967296), if itemOk f_906 i_908 (po_patch.count_887 start sorted f_906 / 4294967296 + i_908) = 1 then 0 else 1) = 0 then 1 else 0
  --> level : ℕ;  level_ : level = 64 * po_scale node 0 + 41472
  --> ok_ old : ok = if ok✝ = 1 ∧ po_patch.count_887 start sorted 0 / 4294967296 = 0 ∧ po_patch.count_887 start sorted P / 4294967296 = N ∧ P ≤ layer 2 - layer 1 ∧ nE < 128 ∧ level < 65536 then 1 else 0
  reading just E_ n_ slot_ R_ big_ X_ D_ ok_ nRun_ S_ Mass_ owed_
  --> ret_✝⁹ : 1 = if ok✝⁵ = 1 ∧ (∑ a_4615 ∈ range 5, if (∑ n_4616 ∈ range po_nNode, if po_worker n_4616 = work ∧ po_axis n_4616 0 0 = a_4615 then 1 else 0) = 0 ∨ bundle a_4615 = 1 then 0 else 1) = 0 then 1 else 0
  --> I✝³ : ok✝⁵ = 1 → True ∧ Bounded x node layer suffix 5 L5 1 tot5
  --> D_✝³ : D✝⁴ = po_nState (6 * node + a✝³)
  --> tot4_ : ∀ (i_761 : ℕ), tot4 i_761 = ∑ e_765 ∈ range nE✝³, if po_edge (e0✝³ + e_765) % 64 = i_761 % D✝⁴ then share4 (i_761 / D✝⁴ * nE✝³ + e_765) + 4 else 0
  --> ok_✝⁴ : ok✝⁴ = if ok✝⁵ = 1 ∧ 0 < D✝⁴ ∧ 0 < nE✝³ ∧ nodes✝³ * nE✝³ < 33554432 ∧ (∑ i_769 ∈ range (nodes✝³ * D✝⁴), if tot4 i_769 ≤ 4611686018427387904 ∧ suffixOk✝² (suffix (x0✝³ + i_769 / D✝⁴)) = 1 then 0 else 1) = 0 then 1 else 0
  --> I✝² : ok✝⁴ = 1 → …;  D_✝² : D✝³ = po_nState (6 * node + a✝²)
  --> tot3_ : ∀ (i_797 : ℕ), tot3 i_797 = ∑ e_801 ∈ range nE✝², if po_edge (e0✝² + e_801) % 64 = i_797 % D✝³ then share3 (i_797 / D✝³ * nE✝² + e_801) + 4 else 0
  --> ok_✝³ : ok✝³ = if ok✝⁴ = 1 ∧ 0 < D✝³ ∧ 0 < nE✝² ∧ nodes✝² * nE✝² < 33554432 ∧ (∑ i_805 ∈ range (nodes✝² * D✝³), if tot3 i_805 ≤ 4611686018427387904 ∧ suffixOk✝¹ (suffix (x0✝² + i_805 / D✝³)) = 1 then 0 else 1) = 0 then 1 else 0
  --> D_✝¹ : D✝² = po_nState (6 * node + a✝¹)
  --> tot2_ : ∀ (i_833 : ℕ), tot2 i_833 = ∑ e_837 ∈ range nE✝¹, if po_edge (e0✝¹ + e_837) % 64 = i_833 % D✝² then share2 (i_833 / D✝² * nE✝¹ + e_837) + 4 else 0
  --> ok_✝² : ok✝² = if ok✝³ = 1 ∧ 0 < D✝² ∧ 0 < nE✝¹ ∧ nodes✝¹ * nE✝¹ < 33554432 ∧ (∑ i_841 ∈ range (nodes✝¹ * D✝²), if tot2 i_841 ≤ 4611686018427387904 ∧ suffixOk✝ (suffix (x0✝¹ + i_841 / D✝²)) = 1 then 0 else 1) = 0 then 1 else 0
  --> D_✝ : D✝¹ = po_nState (6 * node + a✝)
  --> tot1_ : ∀ (i_869 : ℕ), tot1 i_869 = ∑ e_873 ∈ range nE✝, if po_edge (e0✝ + e_873) % 64 = i_869 % D✝¹ then share1 (i_869 / D✝¹ * nE✝ + e_873) + 4 else 0
  --> ok_✝¹ : ok✝¹ = if ok✝² = 1 ∧ 0 < D✝¹ ∧ 0 < nE✝ ∧ nodes✝ * nE✝ < 33554432 ∧ (∑ i_877 ∈ range (nodes✝ * D✝¹), if tot1 i_877 ≤ 4611686018427387904 ∧ suffixOk (suffix (x0✝ + i_877 / D✝¹)) = 1 then 0 else 1) = 0 then 1 else 0
  --> ok_✝ : ok✝ = if ok✝¹ = 1 ∧ po_patch.count_887 start sorted 0 / 4294967296 = 0 ∧ po_patch.count_887 start sorted P / 4294967296 = N ∧ P ≤ layer 2 - layer 1 ∧ nE < 128 ∧ level < 65536 then 1 else 0
  --> old : ok✝ = if ok✝¹ = 1 ∧ … then 1 else 0;  E : ℝ
  --> E_ : E = ((weight * ↑(sp_nT p) * ∏ i_912 ∈ range 5, po_R64 (po_top (po_view node i_912))) / po_R2 195 + ↑skipped * po_R2 136) / po_R2 (po_scale node 0)
  --> n : ℕ;  n_ : n = N * nE;  slot : ℕ → ℕ;  excess : ℕ → ℕ → ℕ;  R : ℕ → ℕ
  --> R_ : ∀ (f_926 : ℕ), R f_926 = excess f_926 (po_patch.count_887 start sorted f_926 / 4294967296 * nE) % 32 + 32 * f_926
  --> big X : ℕ → ℕ
  --> X_ : ∀ (s_935 : ℕ), X s_935 = min 2251799813685247 (big s_935) + 2251799813685248 * (2 * (slot s_935 / 131072 % 8192) + (1 - values (slot s_935 / 137438953472) / 9223372036854775808 + po_wman (e0 + slot s_935 / 1073741824 % 128)) % 2)
  --> D_ : D = po_nState (6 * node + 1)
  --> ok_ : ok = if ok✝ = 1 ∧ P < 16777216 ∧ (∑ e_940 ∈ range nE, if po_edge (e0 + po_edge (e0 + e_940) / 64 % 64) / 131072 % 128 ≤ e_940 ∧ e_940 < po_edge (e0 + po_edge (e0 + e_940) / 64 % 64) / 16777216 % 128 then 0 else 1) = 0 then 1 else 0
  --> nRun : ℕ;  nRun_ : nRun = P * D;  S Mass : ℕ → ℕ
  --> Mass_ : ∀ (i_946 : ℕ), Mass i_946 = if ∑ j_950 ∈ range (S i_946 / 4294967296 % 4096), X (S i_946 % 4294967296 + j_950) % 2251799813685248 < 2251799813685247 then ∑ j_950 ∈ range (S i_946 / 4294967296 % 4096), X (S i_946 % 4294967296 + j_950) % 2251799813685248 else ∑ j_951 ∈ range (S i_946 / 4294967296 % 4096), big (S i_946 % 4294967296 + j_951)
  --> owed : ℕ → ℕ
  have I := begin_spec weight_ term_ bound_ least_ skipped_ nBig_ N_ ax_ rank_ a_ e0_ nE_ r0_ nOp_ keys_ values_ itemOk_ fiberOk_ level_ E_ n_ slot_ R_ big_ X_ D_ ok_ S_ Mass_ owed_ old C h.1 coefs bad I
  iterate 5
    reading just dot_ Y_ net_ piece_ E_ place_ ok_
    have I := expand_spec ax_ r0_ nRun_ dot_ (by exact Y_) (by exact net_) piece_ E_ place_ ok_ a_ C I (by simp)
    try
      reading (just a_ e0_ nE_ r0_ x0_ ident_ spanOk_ nSlot_ ok_ source_ big_ X_; have old := D_)
      reading just D_ nRun_ R_ turn_ fiberOk_ Mass_
      have I := gather_spec e0_ nE_ old x0_ ident_ spanOk_ nSlot_ ok_ source_ big_ X_ nRun_ R_ turn_ fiberOk_ Mass_ D_ a_ C I (by simp)
  --> nE_✝⁸ : nE✝⁸ = sp_nE p
  --> N_✝ : N✝ = ∑ q_602 ∈ range (nE✝⁸ * nMirror), if stable q_602 = 1 then 1 else 0
  --> copyHas_ : ∀ (q_610 : ℕ), copyHas q_610 = if q_610 < nE✝⁸ * nMirror ∧ stable q_610 = 1 then 1 else 0
  --> ret_✝²² : 1 = if ok✝¹⁴ = 1 ∧ (∑ a_4615 ∈ range 5, if (∑ n_4616 ∈ range po_nNode, if po_worker n_4616 = work ∧ po_axis n_4616 0 0 = a_4615 then 1 else 0) = 0 ∨ bundle a_4615 = 1 then 0 else 1) = 0 then 1 else 0
  --> ha : po_axis node 0 0 = a✝⁸
  --> ret_✝²⁰ : 1 = if (∑ n_4614 ∈ range po_nNode, if ¬(po_worker n_4614 = work ∧ po_axis n_4614 0 0 = a✝⁸) ∨ po_patchOf n_4614 = p ∧ job n_4614 = 1 then 0 else 1) = 0 then 1 else 0
  --> I✝¹³ : ok✝¹⁴ = 1 → True ∧ Bounded x node layer suffix 5 L5 1 tot5;  a_✝⁷ : a✝⁷ = 4
  --> e0_✝⁷ : e0✝⁷ = po_edgeAt (6 * node + a✝⁷);  nE_✝⁷ : nE✝⁷ = po_nEdge (6 * node + a✝⁷)
  --> D_✝¹¹ : D✝¹² = po_nState (6 * node + a✝⁷);  r0_✝⁷ : r0✝⁷ = po_rowAt (po_view node (ax a✝⁷))
  --> x0_✝⁶ : x0✝⁷ = layer a✝⁷;  nodes_✝² : nodes✝⁷ = layer (a✝⁷ + 1) - x0✝⁷
  --> fam_✝² : fam✝² = sp_famOf p (ax a✝⁷)
  --> tags4_ : ∀ (i_759 : ℕ), tags4 i_759 = 2 * (suffix (x0✝⁷ + i_759 / nE✝⁷) % 256 * nOp✝³ + po_edge (e0✝⁷ + i_759 % nE✝⁷) / 4096 % 32) + po_wman (e0✝⁷ + i_759 % nE✝⁷) % 2
  --> tot4_ : ∀ (i_761 : ℕ), tot4 i_761 = ∑ e_765 ∈ range nE✝⁷, if po_edge (e0✝⁷ + e_765) % 64 = i_761 % D✝¹² then share4 (i_761 / D✝¹² * nE✝⁷ + e_765) + 4 else 0
  --> suffixOk_✝² : ∀ (x_766 : ℕ), suffixOk✝² x_766 = if x_766 % 256 < sp_nMode fam✝² ∧ x_766 / 1099511627776 % 16777216 < layer (a✝⁷ + 2) - layer (a✝⁷ + 1) ∧ suffix (layer (a✝⁷ + 1) + x_766 / 1099511627776 % 16777216) % 1099511627776 = x_766 % 1099511627776 / 256 then 1 else 0
  --> ok_✝¹³ : ok✝¹³ = if ok✝¹⁴ = 1 ∧ 0 < D✝¹² ∧ 0 < nE✝⁷ ∧ nodes✝⁷ * nE✝⁷ < 33554432 ∧ (∑ i_769 ∈ range (nodes✝⁷ * D✝¹²), if tot4 i_769 ≤ 4611686018427387904 ∧ suffixOk✝² (suffix (x0✝⁷ + i_769 / D✝¹²)) = 1 then 0 else 1) = 0 then 1 else 0
  --> I✝¹² : ok✝¹³ = 1 → have σ := fun y i => shareOf node 4 L5 (↑(L4 y (po_edge (po_edgeAt (6 * node + 4) + i) % 64))) (suffix (layer 4 + y) / 1099511627776 % 16777216) (suffix (layer 4 + y) % 256) i; ((True ∧ Bounded x node layer suffix (4 + 1) L5 1 tot5) ∧ Shared x node layer suffix 4 L4 L5 σ share4 tags4) ∧ Bounded x node layer suffix 4 L4 (fun y s => outOf node 4 s (σ y)) tot4
  --> a_✝⁶ : a✝⁶ = 3;  e0_✝⁶ : e0✝⁶ = po_edgeAt (6 * node + a✝⁶);  nE_✝⁶ : nE✝⁶ = po_nEdge (6 * node + a✝⁶)
  --> D_✝¹⁰ : D✝¹¹ = po_nState (6 * node + a✝⁶);  r0_✝⁶ : r0✝⁶ = po_rowAt (po_view node (ax a✝⁶))
  --> x0_✝⁵ : x0✝⁶ = layer a✝⁶;  nodes_✝¹ : nodes✝⁶ = layer (a✝⁶ + 1) - x0✝⁶
  --> fam_✝¹ : fam✝¹ = sp_famOf p (ax a✝⁶)
  --> tags3_ : ∀ (i_795 : ℕ), tags3 i_795 = 2 * (suffix (x0✝⁶ + i_795 / nE✝⁶) % 256 * nOp✝² + po_edge (e0✝⁶ + i_795 % nE✝⁶) / 4096 % 32) + po_wman (e0✝⁶ + i_795 % nE✝⁶) % 2
  --> tot3_ : ∀ (i_797 : ℕ), tot3 i_797 = ∑ e_801 ∈ range nE✝⁶, if po_edge (e0✝⁶ + e_801) % 64 = i_797 % D✝¹¹ then share3 (i_797 / D✝¹¹ * nE✝⁶ + e_801) + 4 else 0
  --> suffixOk_✝¹ : ∀ (x_802 : ℕ), suffixOk✝¹ x_802 = if x_802 % 256 < sp_nMode fam✝¹ ∧ x_802 / 1099511627776 % 16777216 < layer (a✝⁶ + 2) - layer (a✝⁶ + 1) ∧ suffix (layer (a✝⁶ + 1) + x_802 / 1099511627776 % 16777216) % 1099511627776 = x_802 % 1099511627776 / 256 then 1 else 0
  --> ok_✝¹² : ok✝¹² = if ok✝¹³ = 1 ∧ 0 < D✝¹¹ ∧ 0 < nE✝⁶ ∧ nodes✝⁶ * nE✝⁶ < 33554432 ∧ (∑ i_805 ∈ range (nodes✝⁶ * D✝¹¹), if tot3 i_805 ≤ 4611686018427387904 ∧ suffixOk✝¹ (suffix (x0✝⁶ + i_805 / D✝¹¹)) = 1 then 0 else 1) = 0 then 1 else 0
  --> a_✝⁵ : a✝⁵ = 2;  e0_✝⁵ : e0✝⁵ = po_edgeAt (6 * node + a✝⁵);  nE_✝⁵ : nE✝⁵ = po_nEdge (6 * node + a✝⁵)
  --> D_✝⁹ : D✝¹⁰ = po_nState (6 * node + a✝⁵);  r0_✝⁵ : r0✝⁵ = po_rowAt (po_view node (ax a✝⁵))
  --> x0_✝⁴ : x0✝⁵ = layer a✝⁵;  nodes_✝ : nodes✝⁵ = layer (a✝⁵ + 1) - x0✝⁵
  --> fam_✝ : fam✝ = sp_famOf p (ax a✝⁵)
  --> tags2_ : ∀ (i_831 : ℕ), tags2 i_831 = 2 * (suffix (x0✝⁵ + i_831 / nE✝⁵) % 256 * nOp✝¹ + po_edge (e0✝⁵ + i_831 % nE✝⁵) / 4096 % 32) + po_wman (e0✝⁵ + i_831 % nE✝⁵) % 2
  --> tot2_ : ∀ (i_833 : ℕ), tot2 i_833 = ∑ e_837 ∈ range nE✝⁵, if po_edge (e0✝⁵ + e_837) % 64 = i_833 % D✝¹⁰ then share2 (i_833 / D✝¹⁰ * nE✝⁵ + e_837) + 4 else 0
  --> suffixOk_✝ : ∀ (x_838 : ℕ), suffixOk✝ x_838 = if x_838 % 256 < sp_nMode fam✝ ∧ x_838 / 1099511627776 % 16777216 < layer (a✝⁵ + 2) - layer (a✝⁵ + 1) ∧ suffix (layer (a✝⁵ + 1) + x_838 / 1099511627776 % 16777216) % 1099511627776 = x_838 % 1099511627776 / 256 then 1 else 0
  --> ok_✝¹¹ : ok✝¹¹ = if ok✝¹² = 1 ∧ 0 < D✝¹⁰ ∧ 0 < nE✝⁵ ∧ nodes✝⁵ * nE✝⁵ < 33554432 ∧ (∑ i_841 ∈ range (nodes✝⁵ * D✝¹⁰), if tot2 i_841 ≤ 4611686018427387904 ∧ suffixOk✝ (suffix (x0✝⁵ + i_841 / D✝¹⁰)) = 1 then 0 else 1) = 0 then 1 else 0
  --> a_✝⁴ : a✝⁴ = 1;  e0_✝⁴ : e0✝⁴ = po_edgeAt (6 * node + a✝⁴);  nE_✝⁴ : nE✝⁴ = po_nEdge (6 * node + a✝⁴)
  --> D_✝⁸ : D✝⁹ = po_nState (6 * node + a✝⁴);  r0_✝⁴ : r0✝⁴ = po_rowAt (po_view node (ax a✝⁴))
  --> x0_✝³ : x0✝⁴ = layer a✝⁴;  nodes_ : nodes✝⁴ = layer (a✝⁴ + 1) - x0✝⁴
  --> fam_ : fam = sp_famOf p (ax a✝⁴)
  --> tags1_ : ∀ (i_867 : ℕ), tags1 i_867 = 2 * (suffix (x0✝⁴ + i_867 / nE✝⁴) % 256 * nOp✝ + po_edge (e0✝⁴ + i_867 % nE✝⁴) / 4096 % 32) + po_wman (e0✝⁴ + i_867 % nE✝⁴) % 2
  --> tot1_ : ∀ (i_869 : ℕ), tot1 i_869 = ∑ e_873 ∈ range nE✝⁴, if po_edge (e0✝⁴ + e_873) % 64 = i_869 % D✝⁹ then share1 (i_869 / D✝⁹ * nE✝⁴ + e_873) + 4 else 0
  --> suffixOk_ : ∀ (x_874 : ℕ), suffixOk x_874 = if x_874 % 256 < sp_nMode fam ∧ x_874 / 1099511627776 % 16777216 < layer (a✝⁴ + 2) - layer (a✝⁴ + 1) ∧ suffix (layer (a✝⁴ + 1) + x_874 / 1099511627776 % 16777216) % 1099511627776 = x_874 % 1099511627776 / 256 then 1 else 0
  --> ok_✝¹⁰ : ok✝¹⁰ = if ok✝¹¹ = 1 ∧ 0 < D✝⁹ ∧ 0 < nE✝⁴ ∧ nodes✝⁴ * nE✝⁴ < 33554432 ∧ (∑ i_877 ∈ range (nodes✝⁴ * D✝⁹), if tot1 i_877 ≤ 4611686018427387904 ∧ suffixOk (suffix (x0✝⁴ + i_877 / D✝⁹)) = 1 then 0 else 1) = 0 then 1 else 0
  --> a_✝³ : a✝³ = 0
  --> fiberOk_✝³ : ∀ (f_906 : ℕ), fiberOk✝³ f_906 = if po_patch.count_887 start sorted f_906 / 4294967296 ≤ po_patch.count_887 start sorted (f_906 + 1) / 4294967296 ∧ (∑ i_908 ∈ range (po_patch.count_887 start sorted (f_906 + 1) / 4294967296 - po_patch.count_887 start sorted f_906 / 4294967296), if itemOk f_906 i_908 (po_patch.count_887 start sorted f_906 / 4294967296 + i_908) = 1 then 0 else 1) = 0 then 1 else 0
  --> ok_✝⁹ old✝³ : ok✝⁹ = if ok✝¹⁰ = 1 ∧ po_patch.count_887 start sorted 0 / 4294967296 = 0 ∧ po_patch.count_887 start sorted P✝³ / 4294967296 = N ∧ P✝³ ≤ layer 2 - layer 1 ∧ nE✝³ < 128 ∧ level < 65536 then 1 else 0
  --> E_✝⁴ : E✝⁴ = ((weight * ↑(sp_nT p) * ∏ i_912 ∈ range 5, po_R64 (po_top (po_view node i_912))) / po_R2 195 + ↑skipped * po_R2 136) / po_R2 (po_scale node 0)
  --> n_ : n✝³ = N * nE✝³
  --> R_✝³ : ∀ (f_926 : ℕ), R✝³ f_926 = excess✝³ f_926 (po_patch.count_887 start sorted f_926 / 4294967296 * nE✝³) % 32 + 32 * f_926
  --> X_✝³ : ∀ (s_935 : ℕ), X✝³ s_935 = min 2251799813685247 (big✝³ s_935) + 2251799813685248 * (2 * (slot s_935 / 131072 % 8192) + (1 - values (slot s_935 / 137438953472) / 9223372036854775808 + po_wman (e0✝³ + slot s_935 / 1073741824 % 128)) % 2)
  --> D_✝⁷ : D✝⁷ = po_nState (6 * node + 1)
  --> ok_✝⁸ : ok✝⁸ = if ok✝⁹ = 1 ∧ P✝³ < 16777216 ∧ (∑ e_940 ∈ range nE✝³, if po_edge (e0✝³ + po_edge (e0✝³ + e_940) / 64 % 64) / 131072 % 128 ≤ e_940 ∧ e_940 < po_edge (e0✝³ + po_edge (e0✝³ + e_940) / 64 % 64) / 16777216 % 128 then 0 else 1) = 0 then 1 else 0
  --> nRun_✝³ : nRun✝³ = P✝³ * D✝⁷
  --> Mass_✝³ : ∀ (i_946 : ℕ), Mass✝³ i_946 = if ∑ j_950 ∈ range (S i_946 / 4294967296 % 4096), X✝³ (S i_946 % 4294967296 + j_950) % 2251799813685248 < 2251799813685247 then ∑ j_950 ∈ range (S i_946 / 4294967296 % 4096), X✝³ (S i_946 % 4294967296 + j_950) % 2251799813685248 else ∑ j_951 ∈ range (S i_946 / 4294967296 % 4096), big✝³ (S i_946 % 4294967296 + j_951)
  --> piece_✝³ : ∀ (m_1039 c_1040 : ℕ), piece✝³ m_1039 c_1040 = ∑ i_1042 ∈ range nRun✝³, (net✝³ i_1042 / m_1039 % 4294967296 + c_1040) * po_P2 (R✝³ (i_1042 / D✝⁷) % 32)
  --> E_✝³ : E✝³ = E✝⁴ + ↑(piece✝³ 1 0) + 4294967296 * ↑(piece✝³ 4294967296 0) - 4611686018427387904 * ↑(piece✝³ 0 1)
  --> place_✝³ : place✝³ = 128 ^ ax a✝³
  --> ok_✝⁷ : ok✝⁷ = if ok✝⁸ = 1 ∧ (∑ i_1046 ∈ range nRun✝³, if net✝³ i_1046 < 9223372036854775808 then 0 else 1) = 0 ∧ (∑ f_1047 ∈ range P✝³, if fiberOk✝³ f_1047 = 1 then 0 else 1) = 0 then 1 else 0
  --> a_✝² : a✝² = 1;  D_✝⁶ : D✝⁶ = po_nState (6 * node + a✝²)
  --> ident_✝² : ∀ (f_1089 : ℕ), ident✝² f_1089 = 32 * (suffix (x0✝² + R✝³ f_1089 / 32 % 16777216) / 1099511627776 % 16777216) + 536870912 * (R✝³ f_1089 / 536870912)
  --> nSlot_✝² : nSlot✝² = P✝³ * nE✝²
  --> ok_✝⁶ : ok✝⁶ = if ok✝⁷ = 1 ∧ nSlot✝² ≤ 33554432 ∧ (∑ f_1112 ∈ range P✝³, if spanOk✝² f_1112 (po_patch.span_1103 P✝³ R✝³ ident✝² excess✝² f_1112) = 1 then 0 else 1) = 0 then 1 else 0
  --> old✝² : D✝⁶ = po_nState (6 * node + a✝²);  D_✝⁵ : D✝⁵ = po_nState (6 * node + a✝² + 1)
  --> nRun_✝² : nRun✝² = P✝² * D✝⁵
  --> turn_✝² : ∀ (c_1239 : ℕ), turn✝² c_1239 = 16777216 * (po_patch.span_1103 P✝³ R✝³ ident✝² excess✝² (c_1239 % 33554432 / nE✝²) / 8589934592 % 16777216 * 128 + c_1239 / 33554432 % 128) + po_patch.span_1103 P✝³ R✝³ ident✝² excess✝² (c_1239 % 33554432 / nE✝²) / 512 % 16777216
  --> piece_✝² : ∀ (m_1337 c_1338 : ℕ), piece✝² m_1337 c_1338 = ∑ i_1340 ∈ range nRun✝², (net✝² i_1340 / m_1337 % 4294967296 + c_1338) * po_P2 (R✝² (i_1340 / D✝⁵) % 32)
  --> E_✝² : E✝² = E✝³ + ↑(piece✝² 1 0) + 4294967296 * ↑(piece✝² 4294967296 0) - 4611686018427387904 * ↑(piece✝² 0 1)
  --> place_✝² : place✝² = 128 ^ ax a✝²
  --> ok_✝⁵ : ok✝⁵ = if ok✝⁶ = 1 ∧ (∑ i_1344 ∈ range nRun✝², if net✝² i_1344 < 9223372036854775808 then 0 else 1) = 0 ∧ (∑ f_1345 ∈ range P✝², if fiberOk✝² f_1345 = 1 then 0 else 1) = 0 then 1 else 0
  --> D_✝⁴ : D✝⁴ = po_nState (6 * node + a✝¹)
  --> ident_✝¹ : ∀ (f_1387 : ℕ), ident✝¹ f_1387 = 32 * (suffix (x0✝¹ + R✝² f_1387 / 32 % 16777216) / 1099511627776 % 16777216) + 536870912 * (R✝² f_1387 / 536870912)
  --> nSlot_✝¹ : nSlot✝¹ = P✝² * nE✝¹
  --> ok_✝⁴ : ok✝⁴ = if ok✝⁵ = 1 ∧ nSlot✝¹ ≤ 33554432 ∧ (∑ f_1410 ∈ range P✝², if spanOk✝¹ f_1410 (po_patch.span_1401 P✝² R✝² ident✝¹ excess✝¹ f_1410) = 1 then 0 else 1) = 0 then 1 else 0
  --> old✝¹ : D✝⁴ = po_nState (6 * node + a✝¹);  D_✝³ : D✝³ = po_nState (6 * node + a✝¹ + 1)
  --> nRun_✝¹ : nRun✝¹ = P✝¹ * D✝³
  --> turn_✝¹ : ∀ (c_1537 : ℕ), turn✝¹ c_1537 = 16777216 * (po_patch.span_1401 P✝² R✝² ident✝¹ excess✝¹ (c_1537 % 33554432 / nE✝¹) / 8589934592 % 16777216 * 128 + c_1537 / 33554432 % 128) + po_patch.span_1401 P✝² R✝² ident✝¹ excess✝¹ (c_1537 % 33554432 / nE✝¹) / 512 % 16777216
  --> piece_✝¹ : ∀ (m_1635 c_1636 : ℕ), piece✝¹ m_1635 c_1636 = ∑ i_1638 ∈ range nRun✝¹, (net✝¹ i_1638 / m_1635 % 4294967296 + c_1636) * po_P2 (R✝¹ (i_1638 / D✝³) % 32)
  --> E_✝¹ : E✝¹ = E✝² + ↑(piece✝¹ 1 0) + 4294967296 * ↑(piece✝¹ 4294967296 0) - 4611686018427387904 * ↑(piece✝¹ 0 1)
  --> place_✝¹ : place✝¹ = 128 ^ ax a✝¹
  --> ok_✝³ : ok✝³ = if ok✝⁴ = 1 ∧ (∑ i_1642 ∈ range nRun✝¹, if net✝¹ i_1642 < 9223372036854775808 then 0 else 1) = 0 ∧ (∑ f_1643 ∈ range P✝¹, if fiberOk✝¹ f_1643 = 1 then 0 else 1) = 0 then 1 else 0
  --> D_✝² : D✝² = po_nState (6 * node + a✝)
  --> ident_✝ : ∀ (f_1685 : ℕ), ident✝ f_1685 = 32 * (suffix (x0✝ + R✝¹ f_1685 / 32 % 16777216) / 1099511627776 % 16777216) + 536870912 * (R✝¹ f_1685 / 536870912)
  --> nSlot_✝ : nSlot✝ = P✝¹ * nE✝
  --> ok_✝² : ok✝² = if ok✝³ = 1 ∧ nSlot✝ ≤ 33554432 ∧ (∑ f_1708 ∈ range P✝¹, if spanOk✝ f_1708 (po_patch.span_1699 P✝¹ R✝¹ ident✝ excess✝ f_1708) = 1 then 0 else 1) = 0 then 1 else 0
  --> old✝ : D✝² = po_nState (6 * node + a✝);  D_✝¹ : D✝¹ = po_nState (6 * node + a✝ + 1)
  --> nRun_✝ : nRun✝ = P✝ * D✝¹
  --> turn_✝ : ∀ (c_1835 : ℕ), turn✝ c_1835 = 16777216 * (po_patch.span_1699 P✝¹ R✝¹ ident✝ excess✝ (c_1835 % 33554432 / nE✝) / 8589934592 % 16777216 * 128 + c_1835 / 33554432 % 128) + po_patch.span_1699 P✝¹ R✝¹ ident✝ excess✝ (c_1835 % 33554432 / nE✝) / 512 % 16777216
  --> piece_✝ : ∀ (m_1933 c_1934 : ℕ), piece✝ m_1933 c_1934 = ∑ i_1936 ∈ range nRun✝, (net✝ i_1936 / m_1933 % 4294967296 + c_1934) * po_P2 (R✝ (i_1936 / D✝¹) % 32)
  --> E_✝ : E✝ = E✝¹ + ↑(piece✝ 1 0) + 4294967296 * ↑(piece✝ 4294967296 0) - 4611686018427387904 * ↑(piece✝ 0 1)
  --> place_✝ : place✝ = 128 ^ ax a✝
  --> ok_✝¹ : ok✝¹ = if ok✝² = 1 ∧ (∑ i_1940 ∈ range nRun✝, if net✝ i_1940 < 9223372036854775808 then 0 else 1) = 0 ∧ (∑ f_1941 ∈ range P✝, if fiberOk✝ f_1941 = 1 then 0 else 1) = 0 then 1 else 0
  --> back trimmed' trimmed : ℕ → ℕ → ℕ → ℕ;  a_ : a = 4;  D_✝ : D✝ = po_nState (6 * node + a)
  --> x0_ : x0 = layer a;  ident : ℕ → ℕ
  --> ident_ : ∀ (f_1983 : ℕ), ident f_1983 = 32 * (suffix (x0 + R✝ f_1983 / 32 % 16777216) / 1099511627776 % 16777216) + 536870912 * (R✝ f_1983 / 536870912)
  --> excess : ℕ → ℕ → ℕ → ℕ;  spanOk : ℕ → ℕ → ℕ;  nSlot : ℕ;  nSlot_ : nSlot = P✝ * nE
  --> ok_✝ : ok✝ = if ok✝¹ = 1 ∧ nSlot ≤ 33554432 ∧ (∑ f_2006 ∈ range P✝, if spanOk f_2006 (po_patch.span_1997 P✝ R✝ ident excess f_2006) = 1 then 0 else 1) = 0 then 1 else 0
  --> source length go hop' hop : ℕ → ℕ;  seek : ℕ → ℕ → ℕ;  enter : ℕ → ℕ → ℕ → ℕ;  open far : ℕ → ℕ → ℕ
  --> next : ℕ → ℕ;  old : D✝ = po_nState (6 * node + a);  opens : ℕ → ℕ
  --> D_ : D = po_nState (6 * node + a + 1);  turn : ℕ → ℕ
  --> turn_ : ∀ (c_2133 : ℕ), turn c_2133 = 16777216 * (po_patch.span_1997 P✝ R✝ ident excess (c_2133 % 33554432 / nE) / 8589934592 % 16777216 * 128 + c_2133 / 33554432 % 128) + po_patch.span_1997 P✝ R✝ ident excess (c_2133 % 33554432 / nE) / 512 % 16777216
  --> I✝ : ok✝ = 1 → … ∧ D = po_nState (6 * node + (4 + 1)) ∧ Runs x node layer suffix 4 L5 E✝ P D R (fun i => po_patch.starts_2124 P✝ R✝ e0 nE ident excess seek «open» next n D nRun (nRun - i)) X big Mass (fun x => 4611686018427387904 - Mass x) fiberOk
  --> dot : ℕ → ℕ → ℕ → ℕ;  th : ℕ;  search Y net : ℕ → ℕ;  piece : ℕ → ℕ → ℕ
  --> piece_ : ∀ (m_2231 c_2232 : ℕ), piece m_2231 c_2232 = ∑ i_2234 ∈ range nRun, (net i_2234 / m_2231 % 4294967296 + c_2232) * po_P2 (R (i_2234 / D) % 32)
  --> E_ : E = E✝ + ↑(piece 1 0) + 4294967296 * ↑(piece 4294967296 0) - 4611686018427387904 * ↑(piece 0 1)
  --> place : ℕ;  place_ : place = 128 ^ ax a
  --> ok_ : ok = if ok✝ = 1 ∧ (∑ i_2238 ∈ range nRun, if net i_2238 < 9223372036854775808 then 0 else 1) = 0 ∧ (∑ f_2239 ∈ range P, if fiberOk f_2239 = 1 then 0 else 1) = 0 then 1 else 0
  --> I : ok = 1 → True ∧ D = po_nState (6 * node + (4 + 1)) ∧ Formed x node layer suffix (4 + 1) L5 1 E P D place R (fun x => po_patch.count_2209 Mass search x / 4294967296) Y
  reading just ok_ word_
  --> ret_✝²³ : 1 = if ok✝¹⁵ = 1 ∧ (∑ a_4615 ∈ range 5, if (∑ n_4616 ∈ range po_nNode, if po_worker n_4616 = work ∧ po_axis n_4616 0 0 = a_4615 then 1 else 0) = 0 ∨ bundle a_4615 = 1 then 0 else 1) = 0 then 1 else 0
  --> I✝¹³ : ok✝¹⁵ = 1 → True ∧ Bounded x node layer suffix 5 L5 1 tot5
  --> ok_✝¹⁴ : ok✝¹⁴ = if ok✝¹⁵ = 1 ∧ 0 < D✝¹² ∧ 0 < nE✝⁷ ∧ nodes✝⁷ * nE✝⁷ < 33554432 ∧ (∑ i_769 ∈ range (nodes✝⁷ * D✝¹²), if tot4 i_769 ≤ 4611686018427387904 ∧ suffixOk✝² (suffix (x0✝⁷ + i_769 / D✝¹²)) = 1 then 0 else 1) = 0 then 1 else 0
  --> I✝¹² : ok✝¹⁴ = 1 → …
  --> ok_✝¹³ : ok✝¹³ = if ok✝¹⁴ = 1 ∧ 0 < D✝¹¹ ∧ 0 < nE✝⁶ ∧ nodes✝⁶ * nE✝⁶ < 33554432 ∧ (∑ i_805 ∈ range (nodes✝⁶ * D✝¹¹), if tot3 i_805 ≤ 4611686018427387904 ∧ suffixOk✝¹ (suffix (x0✝⁶ + i_805 / D✝¹¹)) = 1 then 0 else 1) = 0 then 1 else 0
  --> ok_✝¹² : ok✝¹² = if ok✝¹³ = 1 ∧ 0 < D✝¹⁰ ∧ 0 < nE✝⁵ ∧ nodes✝⁵ * nE✝⁵ < 33554432 ∧ (∑ i_841 ∈ range (nodes✝⁵ * D✝¹⁰), if tot2 i_841 ≤ 4611686018427387904 ∧ suffixOk✝ (suffix (x0✝⁵ + i_841 / D✝¹⁰)) = 1 then 0 else 1) = 0 then 1 else 0
  --> ok_✝¹¹ : ok✝¹¹ = if ok✝¹² = 1 ∧ 0 < D✝⁹ ∧ 0 < nE✝⁴ ∧ nodes✝⁴ * nE✝⁴ < 33554432 ∧ (∑ i_877 ∈ range (nodes✝⁴ * D✝⁹), if tot1 i_877 ≤ 4611686018427387904 ∧ suffixOk (suffix (x0✝⁴ + i_877 / D✝⁹)) = 1 then 0 else 1) = 0 then 1 else 0
  --> ok_✝¹⁰ : ok✝¹⁰ = if ok✝¹¹ = 1 ∧ po_patch.count_887 start sorted 0 / 4294967296 = 0 ∧ po_patch.count_887 start sorted P✝³ / 4294967296 = N ∧ P✝³ ≤ layer 2 - layer 1 ∧ nE✝³ < 128 ∧ level < 65536 then 1 else 0
  --> old✝³ : ok✝¹⁰ = if ok✝¹¹ = 1 ∧ … then 1 else 0
  --> ok_✝⁹ : ok✝⁹ = if ok✝¹⁰ = 1 ∧ P✝³ < 16777216 ∧ (∑ e_940 ∈ range nE✝³, if po_edge (e0✝³ + po_edge (e0✝³ + e_940) / 64 % 64) / 131072 % 128 ≤ e_940 ∧ e_940 < po_edge (e0✝³ + po_edge (e0✝³ + e_940) / 64 % 64) / 16777216 % 128 then 0 else 1) = 0 then 1 else 0
  --> ok_✝⁸ : ok✝⁸ = if ok✝⁹ = 1 ∧ (∑ i_1046 ∈ range nRun✝³, if net✝³ i_1046 < 9223372036854775808 then 0 else 1) = 0 ∧ (∑ f_1047 ∈ range P✝³, if fiberOk✝³ f_1047 = 1 then 0 else 1) = 0 then 1 else 0
  --> ok_✝⁷ : ok✝⁷ = if ok✝⁸ = 1 ∧ nSlot✝² ≤ 33554432 ∧ (∑ f_1112 ∈ range P✝³, if spanOk✝² f_1112 (po_patch.span_1103 P✝³ R✝³ ident✝² excess✝² f_1112) = 1 then 0 else 1) = 0 then 1 else 0
  --> ok_✝⁶ : ok✝⁶ = if ok✝⁷ = 1 ∧ (∑ i_1344 ∈ range nRun✝², if net✝² i_1344 < 9223372036854775808 then 0 else 1) = 0 ∧ (∑ f_1345 ∈ range P✝², if fiberOk✝² f_1345 = 1 then 0 else 1) = 0 then 1 else 0
  --> ok_✝⁵ : ok✝⁵ = if ok✝⁶ = 1 ∧ nSlot✝¹ ≤ 33554432 ∧ (∑ f_1410 ∈ range P✝², if spanOk✝¹ f_1410 (po_patch.span_1401 P✝² R✝² ident✝¹ excess✝¹ f_1410) = 1 then 0 else 1) = 0 then 1 else 0
  --> ok_✝⁴ : ok✝⁴ = if ok✝⁵ = 1 ∧ (∑ i_1642 ∈ range nRun✝¹, if net✝¹ i_1642 < 9223372036854775808 then 0 else 1) = 0 ∧ (∑ f_1643 ∈ range P✝¹, if fiberOk✝¹ f_1643 = 1 then 0 else 1) = 0 then 1 else 0
  --> ok_✝³ : ok✝³ = if ok✝⁴ = 1 ∧ nSlot✝ ≤ 33554432 ∧ (∑ f_1708 ∈ range P✝¹, if spanOk✝ f_1708 (po_patch.span_1699 P✝¹ R✝¹ ident✝ excess✝ f_1708) = 1 then 0 else 1) = 0 then 1 else 0
  --> ok_✝² : ok✝² = if ok✝³ = 1 ∧ (∑ i_1940 ∈ range nRun✝, if net✝ i_1940 < 9223372036854775808 then 0 else 1) = 0 ∧ (∑ f_1941 ∈ range P✝, if fiberOk✝ f_1941 = 1 then 0 else 1) = 0 then 1 else 0
  --> ok_✝¹ : ok✝¹ = if ok✝² = 1 ∧ nSlot ≤ 33554432 ∧ (∑ f_2006 ∈ range P✝, if spanOk f_2006 (po_patch.span_1997 P✝ R✝ ident excess f_2006) = 1 then 0 else 1) = 0 then 1 else 0
  --> I✝ : ok✝¹ = 1 → …
  --> ok_✝ : ok✝ = if ok✝¹ = 1 ∧ (∑ i_2238 ∈ range nRun, if net i_2238 < 9223372036854775808 then 0 else 1) = 0 ∧ (∑ f_2239 ∈ range P, if fiberOk f_2239 = 1 then 0 else 1) = 0 then 1 else 0
  --> I : ok✝ = 1 → …;  s0 s1 s2 s3 t0 t1 t2 t3 : ℕ;  clear : ℕ → ℕ → ℕ;  dims d2 d1 nCell nPoint : ℕ
  --> index find after : ℕ → ℕ;  v G : ℕ;  ok_ : ok = if ok✝ = 1 ∧ E / po_R2 v < ↑G then 1 else 0
  --> word : ℕ → ℕ → ℕ
  --> word_ : ∀ (f_2324 y_2325 : ℕ), word f_2324 y_2325 = if y_2325 / 9223372036854775808 % 2 = 0 then 288230378299195392 + po_shift (y_2325 % 9223372036854775808) (R f_2324 % 32) v else 288230378299195392 - po_shift (y_2325 % 9223372036854775808) (R f_2324 % 32) v
  have I := formed_bad L5_ ok_ word_ C I
  --> I : ok = 1 → Bad x node G P place … (fun f => R f / 536870912) Y word
  reading (have I := trie_spec s0_ s1_ s2_ s3_ s4_ b3_ b2_ b1_ b0_ bX_ n_ X_ kidsOk_ ok_ I entry_; have lv := levels_spec b3_ b2_ b1_ b0_ bX_ n_)
  --> ret_✝²⁴ : 1 = if ok✝¹⁶ = 1 ∧ (∑ a_4615 ∈ range 5, if (∑ n_4616 ∈ range po_nNode, if po_worker n_4616 = work ∧ po_axis n_4616 0 0 = a_4615 then 1 else 0) = 0 ∨ bundle a_4615 = 1 then 0 else 1) = 0 then 1 else 0
  --> I✝¹⁵ : ok✝¹⁶ = 1 → True ∧ Bounded x node layer suffix 5 L5 1 tot5
  --> ok_✝¹⁵ : ok✝¹⁵ = if ok✝¹⁶ = 1 ∧ 0 < D✝¹² ∧ 0 < nE✝⁷ ∧ nodes✝⁷ * nE✝⁷ < 33554432 ∧ (∑ i_769 ∈ range (nodes✝⁷ * D✝¹²), if tot4 i_769 ≤ 4611686018427387904 ∧ suffixOk✝² (suffix (x0✝⁷ + i_769 / D✝¹²)) = 1 then 0 else 1) = 0 then 1 else 0
  --> I✝¹⁴ : ok✝¹⁵ = 1 → have σ := fun y i => shareOf node 4 L5 (↑(L4 y (po_edge (po_edgeAt (6 * node + 4) + i) % 64))) (suffix (layer 4 + y) / 1099511627776 % 16777216) (suffix (layer 4 + y) % 256) i; ((True ∧ Bounded x node layer suffix (4 + 1) L5 1 tot5) ∧ Shared x node layer suffix 4 L4 L5 σ share4 tags4) ∧ Bounded x node layer suffix 4 L4 (fun y s => outOf node 4 s (σ y)) tot4
  --> ok_✝¹⁴ : ok✝¹⁴ = if ok✝¹⁵ = 1 ∧ 0 < D✝¹¹ ∧ 0 < nE✝⁶ ∧ nodes✝⁶ * nE✝⁶ < 33554432 ∧ (∑ i_805 ∈ range (nodes✝⁶ * D✝¹¹), if tot3 i_805 ≤ 4611686018427387904 ∧ suffixOk✝¹ (suffix (x0✝⁶ + i_805 / D✝¹¹)) = 1 then 0 else 1) = 0 then 1 else 0
  --> ok_✝¹³ : ok✝¹³ = if ok✝¹⁴ = 1 ∧ 0 < D✝¹⁰ ∧ 0 < nE✝⁵ ∧ nodes✝⁵ * nE✝⁵ < 33554432 ∧ (∑ i_841 ∈ range (nodes✝⁵ * D✝¹⁰), if tot2 i_841 ≤ 4611686018427387904 ∧ suffixOk✝ (suffix (x0✝⁵ + i_841 / D✝¹⁰)) = 1 then 0 else 1) = 0 then 1 else 0
  --> ok_✝¹² : ok✝¹² = if ok✝¹³ = 1 ∧ 0 < D✝⁹ ∧ 0 < nE✝⁴ ∧ nodes✝⁴ * nE✝⁴ < 33554432 ∧ (∑ i_877 ∈ range (nodes✝⁴ * D✝⁹), if tot1 i_877 ≤ 4611686018427387904 ∧ suffixOk (suffix (x0✝⁴ + i_877 / D✝⁹)) = 1 then 0 else 1) = 0 then 1 else 0
  --> ok_✝¹¹ : ok✝¹¹ = if ok✝¹² = 1 ∧ po_patch.count_887 start sorted 0 / 4294967296 = 0 ∧ po_patch.count_887 start sorted P✝³ / 4294967296 = N ∧ P✝³ ≤ layer 2 - layer 1 ∧ nE✝³ < 128 ∧ level < 65536 then 1 else 0
  --> old✝³ : ok✝¹¹ = if ok✝¹² = 1 ∧ … then 1 else 0;  n_✝ : n✝⁴ = N * nE✝³
  --> X_✝⁴ : ∀ (s_935 : ℕ), X✝⁴ s_935 = min 2251799813685247 (big✝³ s_935) + 2251799813685248 * (2 * (slot s_935 / 131072 % 8192) + (1 - values (slot s_935 / 137438953472) / 9223372036854775808 + po_wman (e0✝³ + slot s_935 / 1073741824 % 128)) % 2)
  --> ok_✝¹⁰ : ok✝¹⁰ = if ok✝¹¹ = 1 ∧ P✝³ < 16777216 ∧ (∑ e_940 ∈ range nE✝³, if po_edge (e0✝³ + po_edge (e0✝³ + e_940) / 64 % 64) / 131072 % 128 ≤ e_940 ∧ e_940 < po_edge (e0✝³ + po_edge (e0✝³ + e_940) / 64 % 64) / 16777216 % 128 then 0 else 1) = 0 then 1 else 0
  --> Mass_✝³ : ∀ (i_946 : ℕ), Mass✝³ i_946 = if ∑ j_950 ∈ range (S i_946 / 4294967296 % 4096), X✝⁴ (S i_946 % 4294967296 + j_950) % 2251799813685248 < 2251799813685247 then ∑ j_950 ∈ range (S i_946 / 4294967296 % 4096), X✝⁴ (S i_946 % 4294967296 + j_950) % 2251799813685248 else …
  --> ok_✝⁹ : ok✝⁹ = if ok✝¹⁰ = 1 ∧ (∑ i_1046 ∈ range nRun✝³, if net✝³ i_1046 < 9223372036854775808 then 0 else 1) = 0 ∧ (∑ f_1047 ∈ range P✝³, if fiberOk✝³ f_1047 = 1 then 0 else 1) = 0 then 1 else 0
  --> ok_✝⁸ : ok✝⁸ = if ok✝⁹ = 1 ∧ nSlot✝² ≤ 33554432 ∧ (∑ f_1112 ∈ range P✝³, if spanOk✝² f_1112 (po_patch.span_1103 P✝³ R✝³ ident✝² excess✝² f_1112) = 1 then 0 else 1) = 0 then 1 else 0
  --> ok_✝⁷ : ok✝⁷ = if ok✝⁸ = 1 ∧ (∑ i_1344 ∈ range nRun✝², if net✝² i_1344 < 9223372036854775808 then 0 else 1) = 0 ∧ (∑ f_1345 ∈ range P✝², if fiberOk✝² f_1345 = 1 then 0 else 1) = 0 then 1 else 0
  --> ok_✝⁶ : ok✝⁶ = if ok✝⁷ = 1 ∧ nSlot✝¹ ≤ 33554432 ∧ (∑ f_1410 ∈ range P✝², if spanOk✝¹ f_1410 (po_patch.span_1401 P✝² R✝² ident✝¹ excess✝¹ f_1410) = 1 then 0 else 1) = 0 then 1 else 0
  --> ok_✝⁵ : ok✝⁵ = if ok✝⁶ = 1 ∧ (∑ i_1642 ∈ range nRun✝¹, if net✝¹ i_1642 < 9223372036854775808 then 0 else 1) = 0 ∧ (∑ f_1643 ∈ range P✝¹, if fiberOk✝¹ f_1643 = 1 then 0 else 1) = 0 then 1 else 0
  --> ok_✝⁴ : ok✝⁴ = if ok✝⁵ = 1 ∧ nSlot✝ ≤ 33554432 ∧ (∑ f_1708 ∈ range P✝¹, if spanOk✝ f_1708 (po_patch.span_1699 P✝¹ R✝¹ ident✝ excess✝ f_1708) = 1 then 0 else 1) = 0 then 1 else 0
  --> ok_✝³ : ok✝³ = if ok✝⁴ = 1 ∧ (∑ i_1940 ∈ range nRun✝, if net✝ i_1940 < 9223372036854775808 then 0 else 1) = 0 ∧ (∑ f_1941 ∈ range P✝, if fiberOk✝ f_1941 = 1 then 0 else 1) = 0 then 1 else 0
  --> ok_✝² : ok✝² = if ok✝³ = 1 ∧ nSlot ≤ 33554432 ∧ (∑ f_2006 ∈ range P✝, if spanOk f_2006 (po_patch.span_1997 P✝ R✝ ident excess f_2006) = 1 then 0 else 1) = 0 then 1 else 0
  --> I✝² : ok✝² = 1 → … ∧ D = po_nState (6 * node + (4 + 1)) ∧ Runs x node layer suffix 4 L5 E✝ P D R (fun i => po_patch.starts_2124 P✝ R✝ e0 nE ident excess seek «open» next n✝ D nRun (nRun - i)) X✝ big Mass (fun x => 4611686018427387904 - Mass x) fiberOk
  --> ok_✝¹ : ok✝¹ = if ok✝² = 1 ∧ (∑ i_2238 ∈ range nRun, if net i_2238 < 9223372036854775808 then 0 else 1) = 0 ∧ (∑ f_2239 ∈ range P, if fiberOk f_2239 = 1 then 0 else 1) = 0 then 1 else 0
  --> I✝¹ : ok✝¹ = 1 → True ∧ D = po_nState (6 * node + (4 + 1)) ∧ Formed x node layer suffix (4 + 1) L5 1 E P D place R (fun x => po_patch.count_2209 Mass search x / 4294967296) Y
  --> ok_✝ : ok✝ = if ok✝¹ = 1 ∧ E / po_R2 v < ↑G then 1 else 0
  --> I✝ : ok✝ = 1 → Bad x node G P place (fun x => po_patch.count_2209 Mass search x / 4294967296) (fun f => R f / 536870912) Y word
  --> s0_ : s0 = 128 ^ po_axis node 1 0;  s1_ : s1 = 128 ^ po_axis node 1 1
  --> s2_ : s2 = 128 ^ po_axis node 1 2;  s3_ : s3 = 128 ^ po_axis node 1 3;  s4 : ℕ
  --> s4_ : s4 = 128 ^ po_axis node 1 4;  nodesFor : ℕ → ℕ → ℕ;  nTrie : ℕ;  has : ℕ → ℕ
  --> extent : ℕ → ℕ → ℕ → ℕ;  entry : ℕ → ℕ;  b3 : ℕ;  b3_ : b3 = 1;  b2 : ℕ
  --> b2_ : b2 = po_patch.trie_2357 s0 s1 s2 s3 s4 extent (2 * b3 + 1) % 4294967296;  b1 : ℕ
  --> b1_ : b1 = po_patch.trie_2357 s0 s1 s2 s3 s4 extent (2 * b2 + 1) % 4294967296;  b0 : ℕ
  --> b0_ : b0 = po_patch.trie_2357 s0 s1 s2 s3 s4 extent (2 * b1 + 1) % 4294967296;  bX : ℕ
  --> bX_ : bX = po_patch.trie_2357 s0 s1 s2 s3 s4 extent (2 * b0 + 1) % 4294967296
  --> n_ : n = po_patch.trie_2357 s0 s1 s2 s3 s4 extent (2 * bX + 1) % 4294967296 - bX
  --> X_ : ∀ (q_2374 : ℕ), X q_2374 = entry (po_patch.trie_2357 s0 s1 s2 s3 s4 extent (2 * (bX + q_2374 / 4)) % 34359738368 + q_2374 % 4 * s0)
  --> kidsOk : ℕ → ℕ → ℕ → ℕ;  I : ok = 1 → Laid x node (po_patch.trie_2357 s0 s1 s2 s3 s4 extent) G X
  --> lv : id (b3 = lev (po_patch.trie_2357 s0 s1 s2 s3 s4 extent) 1 ∧ b2 = lev (po_patch.trie_2357 s0 s1 s2 s3 s4 extent) 2 ∧ b1 = lev (po_patch.trie_2357 s0 s1 s2 s3 s4 extent) 3 ∧ b0 = lev (po_patch.trie_2357 s0 s1 s2 s3 s4 extent) 4 ∧ bX = lev (po_patch.trie_2357 s0 s1 s2 s3 s4 extent) 5 ∧ n = lev (po_patch.trie_2357 s0 s1 s2 s3 s4 extent) 6 - lev (po_patch.trie_2357 s0 s1 s2 s3 s4 extent) 5)
  have mem := C.toIn
  --> mem : In x node
  repeat
    reading just nKid_ G0_ ok0_ P_ n_ CM_ mass_ fiber_ longdot_ dot_ D_ safe_ e_ child_
    refine (level_spec nKid_ ret_ mem rfl).elim fun node h => ?_
    have ret_ := h.1.trans (child_ _)
    have mem := h.2.1
    reading just r_ Y_ G_ word_ place_
    have J ne o := child_spec P_ n_ CM_ mass_ fiber_ longdot_ dot_ D_ safe_ e_ r_ Y_ G_ word_ place_ lv.2.2.2 s0_ h.2.2 ne (I o)
    reading just s0_
    reading have J ne := trie_spec s0_ s1_ s2_ s3_ s4_ b3_ b2_ b1_ b0_ bX_ n_ X_ kidsOk_ ok_ (J ne) entry_
    reading (just G_ ok_ trie_ X_; have lv := levels_spec b3_ b2_ b1_ b0_ bX_ n_)
    have I := merge_spec G0_ ok0_ G_ ok_ trie_ X_ h.2.2.2 I J
  --> C : Ctx x node✝²;  hw : po_worker node✝² = work
  --> ret_✝⁴² : 1 = if ok✝²² = 1 ∧ (∑ a_4615 ∈ range 5, if (∑ n_4616 ∈ range po_nNode, if po_worker n_4616 = work ∧ po_axis n_4616 0 0 = a_4615 then 1 else 0) = 0 ∨ bundle a_4615 = 1 then 0 else 1) = 0 then 1 else 0
  --> ha : po_axis node✝² 0 0 = a✝⁸;  h✝² : po_patchOf node✝² = p ∧ job node✝² = 1;  bad : Fails x node✝²
  --> least_ : least = min 1099511627776 (po_threshold node✝² 12)
  --> ax_ axes : ∀ (i_690 : ℕ), ax i_690 = po_axis node✝² 0 i_690
  --> I✝¹⁸ : ok✝²² = 1 → True ∧ Bounded x node✝² layer suffix 5 L5 1 tot5
  --> e0_✝⁷ : e0✝⁷ = po_edgeAt (6 * node✝² + a✝⁷);  nE_✝⁷ : nE✝⁷ = po_nEdge (6 * node✝² + a✝⁷)
  --> D_✝¹⁴ : D✝¹⁵ = po_nState (6 * node✝² + a✝⁷);  r0_✝⁷ : r0✝⁷ = po_rowAt (po_view node✝² (ax a✝⁷))
  --> tot4_ : ∀ (i_761 : ℕ), tot4 i_761 = ∑ e_765 ∈ range nE✝⁷, if po_edge (e0✝⁷ + e_765) % 64 = i_761 % D✝¹⁵ then share4 (i_761 / D✝¹⁵ * nE✝⁷ + e_765) + 4 else 0
  --> ok_✝²¹ : ok✝²¹ = if ok✝²² = 1 ∧ 0 < D✝¹⁵ ∧ 0 < nE✝⁷ ∧ nodes✝⁷ * nE✝⁷ < 33554432 ∧ (∑ i_769 ∈ range (nodes✝⁷ * D✝¹⁵), if tot4 i_769 ≤ 4611686018427387904 ∧ suffixOk✝² (suffix (x0✝⁷ + i_769 / D✝¹⁵)) = 1 then 0 else 1) = 0 then 1 else 0
  --> I✝¹⁷ : ok✝²¹ = 1 → have σ := fun y i => shareOf node✝² 4 L5 (↑(L4 y (po_edge (po_edgeAt (6 * node✝² + 4) + i) % 64))) (suffix (layer 4 + y) / 1099511627776 % 16777216) (suffix (layer 4 + y) % 256) i; ((True ∧ Bounded x node✝² layer suffix (4 + 1) L5 1 tot5) ∧ Shared x node✝² layer suffix 4 L4 L5 σ share4 tags4) ∧ Bounded x node✝² layer suffix 4 L4 (fun y s => outOf node✝² 4 s (σ y)) tot4
  --> e0_✝⁶ : e0✝⁶ = po_edgeAt (6 * node✝² + a✝⁶);  nE_✝⁶ : nE✝⁶ = po_nEdge (6 * node✝² + a✝⁶)
  --> D_✝¹³ : D✝¹⁴ = po_nState (6 * node✝² + a✝⁶);  r0_✝⁶ : r0✝⁶ = po_rowAt (po_view node✝² (ax a✝⁶))
  --> tot3_ : ∀ (i_797 : ℕ), tot3 i_797 = ∑ e_801 ∈ range nE✝⁶, if po_edge (e0✝⁶ + e_801) % 64 = i_797 % D✝¹⁴ then share3 (i_797 / D✝¹⁴ * nE✝⁶ + e_801) + 4 else 0
  --> ok_✝²⁰ : ok✝²⁰ = if ok✝²¹ = 1 ∧ 0 < D✝¹⁴ ∧ 0 < nE✝⁶ ∧ nodes✝⁶ * nE✝⁶ < 33554432 ∧ (∑ i_805 ∈ range (nodes✝⁶ * D✝¹⁴), if tot3 i_805 ≤ 4611686018427387904 ∧ suffixOk✝¹ (suffix (x0✝⁶ + i_805 / D✝¹⁴)) = 1 then 0 else 1) = 0 then 1 else 0
  --> e0_✝⁵ : e0✝⁵ = po_edgeAt (6 * node✝² + a✝⁵);  nE_✝⁵ : nE✝⁵ = po_nEdge (6 * node✝² + a✝⁵)
  --> D_✝¹² : D✝¹³ = po_nState (6 * node✝² + a✝⁵);  r0_✝⁵ : r0✝⁵ = po_rowAt (po_view node✝² (ax a✝⁵))
  --> tot2_ : ∀ (i_833 : ℕ), tot2 i_833 = ∑ e_837 ∈ range nE✝⁵, if po_edge (e0✝⁵ + e_837) % 64 = i_833 % D✝¹³ then share2 (i_833 / D✝¹³ * nE✝⁵ + e_837) + 4 else 0
  --> ok_✝¹⁹ : ok✝¹⁹ = if ok✝²⁰ = 1 ∧ 0 < D✝¹³ ∧ 0 < nE✝⁵ ∧ nodes✝⁵ * nE✝⁵ < 33554432 ∧ (∑ i_841 ∈ range (nodes✝⁵ * D✝¹³), if tot2 i_841 ≤ 4611686018427387904 ∧ suffixOk✝ (suffix (x0✝⁵ + i_841 / D✝¹³)) = 1 then 0 else 1) = 0 then 1 else 0
  --> e0_✝⁴ : e0✝⁴ = po_edgeAt (6 * node✝² + a✝⁴);  nE_✝⁴ : nE✝⁴ = po_nEdge (6 * node✝² + a✝⁴)
  --> D_✝¹¹ : D✝¹² = po_nState (6 * node✝² + a✝⁴);  r0_✝⁴ : r0✝⁴ = po_rowAt (po_view node✝² (ax a✝⁴))
  --> tot1_ : ∀ (i_869 : ℕ), tot1 i_869 = ∑ e_873 ∈ range nE✝⁴, if po_edge (e0✝⁴ + e_873) % 64 = i_869 % D✝¹² then share1 (i_869 / D✝¹² * nE✝⁴ + e_873) + 4 else 0
  --> ok_✝¹⁸ : ok✝¹⁸ = if ok✝¹⁹ = 1 ∧ 0 < D✝¹² ∧ 0 < nE✝⁴ ∧ nodes✝⁴ * nE✝⁴ < 33554432 ∧ (∑ i_877 ∈ range (nodes✝⁴ * D✝¹²), if tot1 i_877 ≤ 4611686018427387904 ∧ suffixOk (suffix (x0✝⁴ + i_877 / D✝¹²)) = 1 then 0 else 1) = 0 then 1 else 0
  --> e0_✝³ : e0✝³ = po_edgeAt (6 * node✝² + a✝³);  nE_✝³ : nE✝³ = po_nEdge (6 * node✝² + a✝³)
  --> r0_✝³ : r0✝³ = po_rowAt (po_view node✝² (ax a✝³));  level_ : level = 64 * po_scale node✝² 0 + 41472
  --> ok_✝¹⁷ : ok✝¹⁷ = if ok✝¹⁸ = 1 ∧ po_patch.count_887 start sorted 0 / 4294967296 = 0 ∧ po_patch.count_887 start sorted P✝⁶ / 4294967296 = N ∧ P✝⁶ ≤ layer 2 - layer 1 ∧ nE✝³ < 128 ∧ level < 65536 then 1 else 0
  --> old✝³ : ok✝¹⁷ = if ok✝¹⁸ = 1 ∧ … ∧ po_patch.count_887 start sorted P✝⁶ / 4294967296 = N ∧ P✝⁶ ≤ layer 2 - layer 1 ∧ nE✝³ < 128 ∧ level < 65536 then 1 else 0
  --> E_✝⁴ : E✝⁴ = ((weight * ↑(sp_nT p) * ∏ i_912 ∈ range 5, po_R64 (po_top (po_view node✝² i_912))) / po_R2 195 + ↑skipped * po_R2 136) / po_R2 (po_scale node✝² 0)
  --> n_✝⁹ : n✝¹³ = N * nE✝³
  --> X_✝¹⁰ : ∀ (s_935 : ℕ), X✝¹⁰ s_935 = min 2251799813685247 (big✝³ s_935) + 2251799813685248 * (2 * (slot s_935 / 131072 % 8192) + (1 - values (slot s_935 / 137438953472) / 9223372036854775808 + po_wman (e0✝³ + slot s_935 / 1073741824 % 128)) % 2)
  --> D_✝¹⁰ : D✝¹⁰ = po_nState (6 * node✝² + 1)
  --> ok_✝¹⁶ : ok✝¹⁶ = if ok✝¹⁷ = 1 ∧ P✝⁶ < 16777216 ∧ (∑ e_940 ∈ range nE✝³, if po_edge (e0✝³ + po_edge (e0✝³ + e_940) / 64 % 64) / 131072 % 128 ≤ e_940 ∧ e_940 < po_edge (e0✝³ + po_edge (e0✝³ + e_940) / 64 % 64) / 16777216 % 128 then 0 else 1) = 0 then 1 else 0
  --> nRun_✝³ : nRun✝³ = P✝⁶ * D✝¹⁰
  --> Mass_✝³ : ∀ (i_946 : ℕ), Mass✝³ i_946 = if ∑ j_950 ∈ range (S i_946 / 4294967296 % 4096), X✝¹⁰ (S i_946 % 4294967296 + j_950) % 2251799813685248 < 2251799813685247 then ∑ j_950 ∈ range (S i_946 / 4294967296 % 4096), X✝¹⁰ (S i_946 % 4294967296 + j_950) % 2251799813685248 else …
  --> piece_✝³ : ∀ (m_1039 c_1040 : ℕ), piece✝³ m_1039 c_1040 = ∑ i_1042 ∈ range nRun✝³, … * po_P2 (R✝³ (i_1042 / D✝¹⁰) % 32)
  --> place_✝⁶ : place✝⁶ = 128 ^ ax a✝³
  --> ok_✝¹⁵ : ok✝¹⁵ = if ok✝¹⁶ = 1 ∧ (∑ i_1046 ∈ range nRun✝³, if net✝³ i_1046 < 9223372036854775808 then 0 else 1) = 0 ∧ (∑ f_1047 ∈ range P✝⁶, if fiberOk✝³ f_1047 = 1 then 0 else 1) = 0 then 1 else 0
  --> e0_✝² : e0✝² = po_edgeAt (6 * node✝² + a✝²);  nE_✝² : nE✝² = po_nEdge (6 * node✝² + a✝²)
  --> D_✝⁹ : D✝⁹ = po_nState (6 * node✝² + a✝²);  r0_✝² : r0✝² = po_rowAt (po_view node✝² (ax a✝²))
  --> nSlot_✝² : nSlot✝² = P✝⁶ * nE✝²
  --> ok_✝¹⁴ : ok✝¹⁴ = if ok✝¹⁵ = 1 ∧ nSlot✝² ≤ 33554432 ∧ (∑ f_1112 ∈ range P✝⁶, if spanOk✝² f_1112 (po_patch.span_1103 P✝⁶ R✝³ ident✝² excess✝² f_1112) = 1 then 0 else 1) = 0 then 1 else 0
  --> old✝² : D✝⁹ = po_nState (6 * node✝² + a✝²);  D_✝⁸ : D✝⁸ = po_nState (6 * node✝² + a✝² + 1)
  --> nRun_✝² : nRun✝² = P✝⁵ * D✝⁸
  --> turn_✝² : ∀ (c_1239 : ℕ), turn✝² c_1239 = 16777216 * (po_patch.span_1103 P✝⁶ R✝³ ident✝² excess✝² (c_1239 % 33554432 / nE✝²) / 8589934592 % 16777216 * 128 + c_1239 / 33554432 % 128) + po_patch.span_1103 P✝⁶ R✝³ ident✝² excess✝² (c_1239 % 33554432 / nE✝²) / 512 % 16777216
  --> piece_✝² : ∀ (m_1337 c_1338 : ℕ), piece✝² m_1337 c_1338 = ∑ i_1340 ∈ range nRun✝², … * po_P2 (R✝² (i_1340 / D✝⁸) % 32)
  --> place_✝⁵ : place✝⁵ = 128 ^ ax a✝²
  --> ok_✝¹³ : ok✝¹³ = if ok✝¹⁴ = 1 ∧ (∑ i_1344 ∈ range nRun✝², if net✝² i_1344 < 9223372036854775808 then 0 else 1) = 0 ∧ (∑ f_1345 ∈ range P✝⁵, if fiberOk✝² f_1345 = 1 then 0 else 1) = 0 then 1 else 0
  --> e0_✝¹ : e0✝¹ = po_edgeAt (6 * node✝² + a✝¹);  nE_✝¹ : nE✝¹ = po_nEdge (6 * node✝² + a✝¹)
  --> D_✝⁷ : D✝⁷ = po_nState (6 * node✝² + a✝¹);  r0_✝¹ : r0✝¹ = po_rowAt (po_view node✝² (ax a✝¹))
  --> nSlot_✝¹ : nSlot✝¹ = P✝⁵ * nE✝¹
  --> ok_✝¹² : ok✝¹² = if ok✝¹³ = 1 ∧ nSlot✝¹ ≤ 33554432 ∧ (∑ f_1410 ∈ range P✝⁵, if spanOk✝¹ f_1410 (po_patch.span_1401 P✝⁵ R✝² ident✝¹ excess✝¹ f_1410) = 1 then 0 else 1) = 0 then 1 else 0
  --> old✝¹ : D✝⁷ = po_nState (6 * node✝² + a✝¹);  D_✝⁶ : D✝⁶ = po_nState (6 * node✝² + a✝¹ + 1)
  --> nRun_✝¹ : nRun✝¹ = P✝⁴ * D✝⁶
  --> turn_✝¹ : ∀ (c_1537 : ℕ), turn✝¹ c_1537 = 16777216 * (po_patch.span_1401 P✝⁵ R✝² ident✝¹ excess✝¹ (c_1537 % 33554432 / nE✝¹) / 8589934592 % 16777216 * 128 + c_1537 / 33554432 % 128) + po_patch.span_1401 P✝⁵ R✝² ident✝¹ excess✝¹ (c_1537 % 33554432 / nE✝¹) / 512 % 16777216
  --> piece_✝¹ : ∀ (m_1635 c_1636 : ℕ), piece✝¹ m_1635 c_1636 = ∑ i_1638 ∈ range nRun✝¹, … * po_P2 (R✝¹ (i_1638 / D✝⁶) % 32)
  --> place_✝⁴ : place✝⁴ = 128 ^ ax a✝¹
  --> ok_✝¹¹ : ok✝¹¹ = if ok✝¹² = 1 ∧ (∑ i_1642 ∈ range nRun✝¹, if net✝¹ i_1642 < 9223372036854775808 then 0 else 1) = 0 ∧ (∑ f_1643 ∈ range P✝⁴, if fiberOk✝¹ f_1643 = 1 then 0 else 1) = 0 then 1 else 0
  --> e0_✝ : e0✝ = po_edgeAt (6 * node✝² + a✝);  nE_✝ : nE✝ = po_nEdge (6 * node✝² + a✝)
  --> D_✝⁵ : D✝⁵ = po_nState (6 * node✝² + a✝);  r0_✝ : r0✝ = po_rowAt (po_view node✝² (ax a✝))
  --> nSlot_✝ : nSlot✝ = P✝⁴ * nE✝
  --> ok_✝¹⁰ : ok✝¹⁰ = if ok✝¹¹ = 1 ∧ nSlot✝ ≤ 33554432 ∧ (∑ f_1708 ∈ range P✝⁴, if spanOk✝ f_1708 (po_patch.span_1699 P✝⁴ R✝¹ ident✝ excess✝ f_1708) = 1 then 0 else 1) = 0 then 1 else 0
  --> old✝ : D✝⁵ = po_nState (6 * node✝² + a✝);  D_✝⁴ : D✝⁴ = po_nState (6 * node✝² + a✝ + 1)
  --> nRun_✝ : nRun✝ = P✝³ * D✝⁴
  --> turn_✝ : ∀ (c_1835 : ℕ), turn✝ c_1835 = 16777216 * (po_patch.span_1699 P✝⁴ R✝¹ ident✝ excess✝ (c_1835 % 33554432 / nE✝) / 8589934592 % 16777216 * 128 + c_1835 / 33554432 % 128) + po_patch.span_1699 P✝⁴ R✝¹ ident✝ excess✝ (c_1835 % 33554432 / nE✝) / 512 % 16777216
  --> piece_✝ : ∀ (m_1933 c_1934 : ℕ), piece✝ m_1933 c_1934 = ∑ i_1936 ∈ range nRun✝, … * po_P2 (R✝ (i_1936 / D✝⁴) % 32)
  --> place_✝³ : place✝³ = 128 ^ ax a✝
  --> ok_✝⁹ : ok✝⁹ = if ok✝¹⁰ = 1 ∧ (∑ i_1940 ∈ range nRun✝, if net✝ i_1940 < 9223372036854775808 then 0 else 1) = 0 ∧ (∑ f_1941 ∈ range P✝³, if fiberOk✝ f_1941 = 1 then 0 else 1) = 0 then 1 else 0
  --> e0_ : e0 = po_edgeAt (6 * node✝² + a);  nE_ : nE = po_nEdge (6 * node✝² + a)
  --> D_✝³ : D✝³ = po_nState (6 * node✝² + a);  r0_ : r0 = po_rowAt (po_view node✝² (ax a))
  --> nSlot_ : nSlot = P✝³ * nE
  --> ok_✝⁸ : ok✝⁸ = if ok✝⁹ = 1 ∧ nSlot ≤ 33554432 ∧ (∑ f_2006 ∈ range P✝³, if spanOk f_2006 (po_patch.span_1997 P✝³ R✝ ident excess f_2006) = 1 then 0 else 1) = 0 then 1 else 0
  --> old : D✝³ = po_nState (6 * node✝² + a);  D_✝² : D✝² = po_nState (6 * node✝² + a + 1)
  --> nRun_ : nRun = P✝² * D✝²
  --> turn_ : ∀ (c_2133 : ℕ), turn c_2133 = 16777216 * (po_patch.span_1997 P✝³ R✝ ident excess (c_2133 % 33554432 / nE) / 8589934592 % 16777216 * 128 + c_2133 / 33554432 % 128) + po_patch.span_1997 P✝³ R✝ ident excess (c_2133 % 33554432 / nE) / 512 % 16777216
  --> I✝⁵ : ok✝⁸ = 1 → (True ∧ Bounded x node✝² layer suffix (4 + 1) L5 1 tot5) ∧ D✝² = po_nState (6 * node✝² + (4 + 1)) ∧ Runs x node✝² layer suffix 4 L5 E✝ P✝² D✝² R (fun i => po_patch.starts_2124 P✝³ R✝ e0 nE ident excess seek «open» next n✝⁹ D✝² nRun (nRun - i)) X✝⁶ big Mass (fun x => 4611686018427387904 - Mass x) fiberOk
  --> piece_ : ∀ (m_2231 c_2232 : ℕ), piece m_2231 c_2232 = ∑ i_2234 ∈ range nRun, … * po_P2 (R (i_2234 / D✝²) % 32)
  --> place_✝² : place✝² = 128 ^ ax a
  --> ok_✝⁷ : ok✝⁷ = if ok✝⁸ = 1 ∧ (∑ i_2238 ∈ range nRun, if net i_2238 < 9223372036854775808 then 0 else 1) = 0 ∧ (∑ f_2239 ∈ range P✝², if fiberOk f_2239 = 1 then 0 else 1) = 0 then 1 else 0
  --> I✝⁴ : ok✝⁷ = 1 → True ∧ D✝² = po_nState (6 * node✝² + (4 + 1)) ∧ Formed x node✝² layer suffix (4 + 1) L5 1 E P✝² D✝² place✝² R (fun x => po_patch.count_2209 Mass search x / 4294967296) Y✝²
  --> ok_✝⁶ : ok✝⁶ = if ok✝⁷ = 1 ∧ E / po_R2 v < ↑G✝⁵ then 1 else 0
  --> word_✝² : ∀ (f_2324 y_2325 : ℕ), word✝² f_2324 y_2325 = if y_2325 / 9223372036854775808 % 2 = 0 then 288230378299195392 + po_shift (y_2325 % 9223372036854775808) (R f_2324 % 32) v else 288230378299195392 - po_shift (y_2325 % 9223372036854775808) (R f_2324 % 32) v
  --> I✝³ : ok✝⁶ = 1 → Bad x node✝² G✝⁵ P✝² place✝² (fun x => po_patch.count_2209 Mass search x / 4294967296) (fun f => R f / 536870912) Y✝² word✝²
  --> s0_✝⁵ : s0✝⁵ = 128 ^ po_axis node✝² 1 0;  s1_✝² : s1✝² = 128 ^ po_axis node✝² 1 1
  --> s2_✝² : s2✝² = 128 ^ po_axis node✝² 1 2;  s3_✝² : s3✝² = 128 ^ po_axis node✝² 1 3
  --> s4_✝² : s4✝² = 128 ^ po_axis node✝² 1 4;  b3_✝⁵ : b3✝⁵ = 1
  --> b2_✝⁵ : b2✝⁵ = po_patch.trie_2357 s0✝⁵ s1✝² s2✝² s3✝² s4✝² extent✝² (2 * b3✝⁵ + 1) % 4294967296
  --> b1_✝⁵ : b1✝⁵ = po_patch.trie_2357 s0✝⁵ s1✝² s2✝² s3✝² s4✝² extent✝² (2 * b2✝⁵ + 1) % 4294967296
  --> b0_✝⁵ : b0✝⁵ = po_patch.trie_2357 s0✝⁵ s1✝² s2✝² s3✝² s4✝² extent✝² (2 * b1✝⁵ + 1) % 4294967296
  --> bX_✝⁵ : bX✝⁵ = po_patch.trie_2357 s0✝⁵ s1✝² s2✝² s3✝² s4✝² extent✝² (2 * b0✝⁵ + 1) % 4294967296
  --> n_✝⁸ : n✝⁸ = po_patch.trie_2357 s0✝⁵ s1✝² s2✝² s3✝² s4✝² extent✝² (2 * bX✝⁵ + 1) % 4294967296 - bX✝⁵
  --> X_✝⁵ : ∀ (q_2374 : ℕ), X✝⁵ q_2374 = entry✝² (po_patch.trie_2357 s0✝⁵ s1✝² s2✝² s3✝² s4✝² extent✝² (2 * (bX✝⁵ + q_2374 / 4)) % 34359738368 + q_2374 % 4 * s0✝⁵)
  --> I✝² : ok✝⁵ = 1 → Laid x node✝² (po_patch.trie_2357 s0✝⁵ s1✝² s2✝² s3✝² s4✝² extent✝²) G✝⁵ X✝⁵
  --> mem✝² : In x node✝²;  nKid_✝¹ : nKid✝¹ = po_kids node✝²;  G0_✝¹ : G0✝¹ = G✝⁵;  ok0_✝¹ : ok0✝¹ = ok✝⁵
  --> P_✝¹ : P✝¹ = if nKid✝¹ = 0 then 1 else bX✝⁵ - b0✝⁵
  --> n_✝⁷ : n✝⁷ = po_patch.trie_2357 s0✝⁵ s1✝² s2✝² s3✝² s4✝² extent✝² (2 * (b0✝⁵ + P✝¹) + 1) % 4294967296 - bX✝⁵
  --> CM_✝¹ : ∀ (j_2391 : ℕ), CM✝¹ j_2391 = X✝⁵ (4 * j_2391) + X✝⁵ (4 * j_2391 + 1) + X✝⁵ (4 * j_2391 + 2) + X✝⁵ (4 * j_2391 + 3) + 1152921513196781568 - 2 * (min (X✝⁵ (4 * j_2391)) 288230378299195392 + min (X✝⁵ (4 * j_2391 + 1)) 288230378299195392 + min (X✝⁵ (4 * j_2391 + 2)) 288230378299195392 + min (X✝⁵ (4 * j_2391 + 3)) 288230378299195392)
  --> mass_✝¹ : mass✝¹ = ∑ j_2399 ∈ range n✝⁷, CM✝¹ j_2399;  longdot✝¹ : ℕ → ℕ → ℕ → ℕ → ℕ
  --> D_✝¹ : ∀ (j_2467 : ℕ), D✝¹ j_2467 = fiber✝¹ j_2467 (po_patch.trie_2357 s0✝⁵ s1✝² s2✝² s3✝² s4✝² extent✝² (2 * (po_patch.trie_2357 s0✝⁵ s1✝² s2✝² s3✝² s4✝² extent✝² (2 * (bX✝⁵ + j_2467)) / 34359738368 % 536870912 + 1) + 1) % 4294967296 - (bX✝⁵ + j_2467))
  --> safe_✝¹ : ∀ (m_2469 i_2470 : ℕ), safe✝¹ m_2469 i_2470 = m_2469 - i_2470 * min m_2469 8589934592 / 8388608 - m_2469 / 16777216 * (i_2470 * i_2470 * i_2470) / 16777216
  --> e_✝¹ : e✝¹ = (G✝⁵ + 19 * n✝⁷ - ∑ j_2473 ∈ range n✝⁷, safe✝¹ (CM✝¹ j_2473) (bX✝⁵ + j_2473 - po_patch.trie_2357 s0✝⁵ s1✝² s2✝² s3✝² s4✝² extent✝² (2 * (po_patch.trie_2357 s0✝⁵ s1✝² s2✝² s3✝² s4✝² extent✝² (2 * (bX✝⁵ + j_2473)) / 34359738368 % 536870912) + 1) % 4294967296 + 1)) / 4 + 1
  --> ret_✝¹⁶ : 1 = if mass✝¹ < 144115188075855872 ∧ (∑ i_4613 ∈ range (max 1 nKid✝¹), if nKid✝¹ ≠ 0 ∧ po_idle (po_kid0 node✝² + i_4613) ≠ 0 ∨ child✝¹ (if nKid✝¹ = 0 then node✝² else po_kid0 node✝² + i_4613) = 1 then 0 else 1) = 0 then 1 else 0
  --> h✝¹ : 1 = child✝¹ node✝¹ ∧ In x node✝¹ ∧ mass✝¹ < 144115188075855872 ∧ if nKid✝¹ = 0 then node✝¹ = node✝² else In x node✝² ∧ Kid x node✝² node✝¹
  --> mem✝¹ : In x node✝¹;  r_✝¹ : r✝¹ = (po_base po_nScheme + po_interval node✝¹ * po_NP) * (po_NP + 64)
  --> Y_✝¹ : ∀ (q_2477 : ℕ), Y✝¹ q_2477 = dot✝¹ (r✝¹ + (4 * (bX✝⁵ + q_2477 / 4 - po_patch.trie_2357 s0✝⁵ s1✝² s2✝² s3✝² s4✝² extent✝² (2 * (po_patch.trie_2357 s0✝⁵ s1✝² s2✝² s3✝² s4✝² extent✝² (2 * (bX✝⁵ + q_2477 / 4)) / 34359738368 % 536870912) + 1) % 4294967296) + q_2477 % 4) * (po_NP + 64)) (D✝¹ (q_2477 / 4))
  --> G_✝⁴ : G✝⁴ = (e✝¹ + ∑ q_2482 ∈ range (4 * n✝⁷), (max (Y✝¹ q_2482) 288230378299195392 - min (Y✝¹ q_2482) 288230378299195392)) * up✝¹ / down✝¹ + 1
  --> word_✝¹ : ∀ (f_2483 y_2484 : ℕ), word✝¹ f_2483 y_2484 = (288230378299195392 + 2 * ((max y_2484 288230378299195392 - min y_2484 288230378299195392) * up✝¹ / down✝¹) * if 288230378299195392 < y_2484 then 1 else 0) - (max y_2484 288230378299195392 - min y_2484 288230378299195392) * up✝¹ / down✝¹
  --> place_✝¹ : place✝¹ = s0✝⁵
  --> J✝⁴ : nKid✝¹ ≠ 0 → ok✝⁵ = 1 → Bad x node✝¹ G✝⁴ P✝¹ place✝¹ (fun g => 4 * (po_patch.trie_2357 s0✝⁵ s1✝² s2✝² s3✝² s4✝² extent✝² (2 * (b0✝⁵ + g) + 1) % 4294967296 - bX✝⁵)) (fun g => po_patch.trie_2357 s0✝⁵ s1✝² s2✝² s3✝² s4✝² extent✝² (2 * (b0✝⁵ + g)) % 34359738368) Y✝¹ word✝¹
  --> s0_✝⁴ : s0✝⁴ = s4✝²;  s0_✝³ : s0✝³ = 128 ^ po_axis node✝¹ 1 0
  --> s1_✝¹ : s1✝¹ = 128 ^ po_axis node✝¹ 1 1;  s2_✝¹ : s2✝¹ = 128 ^ po_axis node✝¹ 1 2
  --> s3_✝¹ : s3✝¹ = 128 ^ po_axis node✝¹ 1 3;  s4_✝¹ : s4✝¹ = 128 ^ po_axis node✝¹ 1 4;  b3_✝⁴ : b3✝⁴ = 1
  --> b2_✝⁴ : b2✝⁴ = po_patch.trie_2567 s0✝³ s1✝¹ s2✝¹ s3✝¹ s4✝¹ extent✝¹ (2 * b3✝⁴ + 1) % 4294967296
  --> b1_✝⁴ : b1✝⁴ = po_patch.trie_2567 s0✝³ s1✝¹ s2✝¹ s3✝¹ s4✝¹ extent✝¹ (2 * b2✝⁴ + 1) % 4294967296
  --> b0_✝⁴ : b0✝⁴ = po_patch.trie_2567 s0✝³ s1✝¹ s2✝¹ s3✝¹ s4✝¹ extent✝¹ (2 * b1✝⁴ + 1) % 4294967296
  --> bX_✝⁴ : bX✝⁴ = po_patch.trie_2567 s0✝³ s1✝¹ s2✝¹ s3✝¹ s4✝¹ extent✝¹ (2 * b0✝⁴ + 1) % 4294967296
  --> n_✝⁶ : n✝⁶ = po_patch.trie_2567 s0✝³ s1✝¹ s2✝¹ s3✝¹ s4✝¹ extent✝¹ (2 * bX✝⁴ + 1) % 4294967296 - bX✝⁴
  --> X_✝⁴ : ∀ (q_2584 : ℕ), X✝⁴ q_2584 = entry✝¹ (po_patch.trie_2567 s0✝³ s1✝¹ s2✝¹ s3✝¹ s4✝¹ extent✝¹ (2 * (bX✝⁴ + q_2584 / 4)) % 34359738368 + q_2584 % 4 * s0✝³)
  --> J✝³ : nKid✝¹ ≠ 0 → ok✝⁴ = 1 → Laid x node✝¹ (po_patch.trie_2567 s0✝³ s1✝¹ s2✝¹ s3✝¹ s4✝¹ extent✝¹) G✝⁴ X✝⁴
  --> G_✝³ : G✝³ = if nKid✝¹ = 0 then G0✝¹ else G✝⁴;  ok_✝³ : ok✝³ = if nKid✝¹ = 0 then ok0✝¹ else ok✝⁴
  --> trie_✝¹ : ∀ (i_2598 : ℕ), trie✝¹ i_2598 = if nKid✝¹ = 0 then po_patch.trie_2357 s0✝⁵ s1✝² s2✝² s3✝² s4✝² extent✝² i_2598 else po_patch.trie_2567 s0✝³ s1✝¹ s2✝¹ s3✝¹ s4✝¹ extent✝¹ i_2598
  --> b3_✝³ : b3✝³ = 1;  b2_✝³ : b2✝³ = trie✝¹ (2 * b3✝³ + 1) % 4294967296
  --> b1_✝³ : b1✝³ = trie✝¹ (2 * b2✝³ + 1) % 4294967296;  b0_✝³ : b0✝³ = trie✝¹ (2 * b1✝³ + 1) % 4294967296
  --> bX_✝³ : bX✝³ = trie✝¹ (2 * b0✝³ + 1) % 4294967296
  --> n_✝⁵ : n✝⁵ = trie✝¹ (2 * bX✝³ + 1) % 4294967296 - bX✝³
  --> X_✝³ : ∀ (q_2606 : ℕ), X✝³ q_2606 = if nKid✝¹ = 0 then X✝⁵ q_2606 else X✝⁴ q_2606
  --> lv✝¹ : id (b3✝³ = lev trie✝¹ 1 ∧ b2✝³ = lev trie✝¹ 2 ∧ b1✝³ = lev trie✝¹ 3 ∧ b0✝³ = lev trie✝¹ 4 ∧ bX✝³ = lev trie✝¹ 5 ∧ n✝⁵ = lev trie✝¹ 6 - lev trie✝¹ 5)
  --> I✝¹ : ok✝³ = 1 → Laid x node✝¹ trie✝¹ G✝³ X✝³;  nKid_✝ : nKid✝ = po_kids node✝¹;  G0_✝ : G0✝ = G✝³
  --> ok0_✝ : ok0✝ = ok✝³;  P_✝ : P✝ = if nKid✝ = 0 then 1 else bX✝³ - b0✝³
  --> n_✝⁴ : n✝⁴ = trie✝¹ (2 * (b0✝³ + P✝) + 1) % 4294967296 - bX✝³
  --> CM_✝ : ∀ (j_2614 : ℕ), CM✝ j_2614 = X✝³ (4 * j_2614) + X✝³ (4 * j_2614 + 1) + X✝³ (4 * j_2614 + 2) + X✝³ (4 * j_2614 + 3) + 1152921513196781568 - 2 * (min (X✝³ (4 * j_2614)) 288230378299195392 + min (X✝³ (4 * j_2614 + 1)) 288230378299195392 + min (X✝³ (4 * j_2614 + 2)) 288230378299195392 + min (X✝³ (4 * j_2614 + 3)) 288230378299195392)
  --> mass_✝ : mass✝ = ∑ j_2622 ∈ range n✝⁴, CM✝ j_2622;  longdot✝ : ℕ → ℕ → ℕ → ℕ → ℕ
  --> D_✝ : ∀ (j_2690 : ℕ), D✝ j_2690 = fiber✝ j_2690 (trie✝¹ (2 * (trie✝¹ (2 * (bX✝³ + j_2690)) / 34359738368 % 536870912 + 1) + 1) % 4294967296 - (bX✝³ + j_2690))
  --> safe_✝ : ∀ (m_2692 i_2693 : ℕ), safe✝ m_2692 i_2693 = m_2692 - i_2693 * min m_2692 8589934592 / 8388608 - m_2692 / 16777216 * (i_2693 * i_2693 * i_2693) / 16777216
  --> e_✝ : e✝ = (G✝³ + 19 * n✝⁴ - ∑ j_2696 ∈ range n✝⁴, safe✝ (CM✝ j_2696) (bX✝³ + j_2696 - trie✝¹ (2 * (trie✝¹ (2 * (bX✝³ + j_2696)) / 34359738368 % 536870912) + 1) % 4294967296 + 1)) / 4 + 1
  --> ret_✝¹⁰ : 1 = if mass✝ < 144115188075855872 ∧ (∑ i_4612 ∈ range (max 1 nKid✝), if nKid✝ ≠ 0 ∧ po_idle (po_kid0 node✝¹ + i_4612) ≠ 0 ∨ child✝ (if nKid✝ = 0 then node✝¹ else po_kid0 node✝¹ + i_4612) = 1 then 0 else 1) = 0 then 1 else 0
  --> h✝ : 1 = child✝ node✝ ∧ In x node✝ ∧ mass✝ < 144115188075855872 ∧ if nKid✝ = 0 then node✝ = node✝¹ else In x node✝¹ ∧ Kid x node✝¹ node✝
  --> mem✝ : In x node✝;  r_✝ : r✝ = (po_base po_nScheme + po_interval node✝ * po_NP) * (po_NP + 64)
  --> Y_✝ : ∀ (q_2700 : ℕ), Y✝ q_2700 = dot✝ (r✝ + (4 * (bX✝³ + q_2700 / 4 - trie✝¹ (2 * (trie✝¹ (2 * (bX✝³ + q_2700 / 4)) / 34359738368 % 536870912) + 1) % 4294967296) + q_2700 % 4) * (po_NP + 64)) (D✝ (q_2700 / 4))
  --> G_✝² : G✝² = (e✝ + ∑ q_2705 ∈ range (4 * n✝⁴), (max (Y✝ q_2705) 288230378299195392 - min (Y✝ q_2705) 288230378299195392)) * up✝ / down✝ + 1
  --> word_✝ : ∀ (f_2706 y_2707 : ℕ), word✝ f_2706 y_2707 = (288230378299195392 + 2 * ((max y_2707 288230378299195392 - min y_2707 288230378299195392) * up✝ / down✝) * if 288230378299195392 < y_2707 then 1 else 0) - (max y_2707 288230378299195392 - min y_2707 288230378299195392) * up✝ / down✝
  --> place_✝ : place✝ = s0✝³
  --> J✝² : nKid✝ ≠ 0 → ok✝³ = 1 → Bad x node✝ G✝² P✝ place✝ (fun g => 4 * (trie✝¹ (2 * (b0✝³ + g) + 1) % 4294967296 - bX✝³)) (fun g => trie✝¹ (2 * (b0✝³ + g)) % 34359738368) Y✝ word✝
  --> s0_✝² : s0✝² = s4✝¹;  s0_✝¹ : s0✝¹ = 128 ^ po_axis node✝ 1 0;  s1_✝ : s1✝ = 128 ^ po_axis node✝ 1 1
  --> s2_✝ : s2✝ = 128 ^ po_axis node✝ 1 2;  s3_✝ : s3✝ = 128 ^ po_axis node✝ 1 3
  --> s4_✝ : s4✝ = 128 ^ po_axis node✝ 1 4;  b3_✝² : b3✝² = 1
  --> b2_✝² : b2✝² = po_patch.trie_2790 s0✝¹ s1✝ s2✝ s3✝ s4✝ extent✝ (2 * b3✝² + 1) % 4294967296
  --> b1_✝² : b1✝² = po_patch.trie_2790 s0✝¹ s1✝ s2✝ s3✝ s4✝ extent✝ (2 * b2✝² + 1) % 4294967296
  --> b0_✝² : b0✝² = po_patch.trie_2790 s0✝¹ s1✝ s2✝ s3✝ s4✝ extent✝ (2 * b1✝² + 1) % 4294967296
  --> bX_✝² : bX✝² = po_patch.trie_2790 s0✝¹ s1✝ s2✝ s3✝ s4✝ extent✝ (2 * b0✝² + 1) % 4294967296
  --> n_✝³ : n✝³ = po_patch.trie_2790 s0✝¹ s1✝ s2✝ s3✝ s4✝ extent✝ (2 * bX✝² + 1) % 4294967296 - bX✝²
  --> X_✝² : ∀ (q_2807 : ℕ), X✝² q_2807 = entry✝ (po_patch.trie_2790 s0✝¹ s1✝ s2✝ s3✝ s4✝ extent✝ (2 * (bX✝² + q_2807 / 4)) % 34359738368 + q_2807 % 4 * s0✝¹)
  --> J✝¹ : nKid✝ ≠ 0 → ok✝² = 1 → Laid x node✝ (po_patch.trie_2790 s0✝¹ s1✝ s2✝ s3✝ s4✝ extent✝) G✝² X✝²
  --> G_✝¹ : G✝¹ = if nKid✝ = 0 then G0✝ else G✝²;  ok_✝¹ : ok✝¹ = if nKid✝ = 0 then ok0✝ else ok✝²
  --> trie_✝ : ∀ (i_2821 : ℕ), trie✝ i_2821 = if nKid✝ = 0 then trie✝¹ i_2821 else po_patch.trie_2790 s0✝¹ s1✝ s2✝ s3✝ s4✝ extent✝ i_2821
  --> b3_✝¹ : b3✝¹ = 1;  b2_✝¹ : b2✝¹ = trie✝ (2 * b3✝¹ + 1) % 4294967296
  --> b1_✝¹ : b1✝¹ = trie✝ (2 * b2✝¹ + 1) % 4294967296;  b0_✝¹ : b0✝¹ = trie✝ (2 * b1✝¹ + 1) % 4294967296
  --> bX_✝¹ : bX✝¹ = trie✝ (2 * b0✝¹ + 1) % 4294967296
  --> n_✝² : n✝² = trie✝ (2 * bX✝¹ + 1) % 4294967296 - bX✝¹
  --> X_✝¹ : ∀ (q_2829 : ℕ), X✝¹ q_2829 = if nKid✝ = 0 then X✝³ q_2829 else X✝² q_2829
  --> lv✝ : id (b3✝¹ = lev trie✝ 1 ∧ b2✝¹ = lev trie✝ 2 ∧ b1✝¹ = lev trie✝ 3 ∧ b0✝¹ = lev trie✝ 4 ∧ bX✝¹ = lev trie✝ 5 ∧ n✝² = lev trie✝ 6 - lev trie✝ 5)
  --> I✝ : ok✝¹ = 1 → Laid x node✝ trie✝ G✝¹ X✝¹;  nKid : ℕ;  nKid_ : nKid = po_kids node✝;  nTrie0 G0 : ℕ
  --> G0_ : G0 = G✝¹;  ok0 : ℕ;  ok0_ : ok0 = ok✝¹;  P_ : P = if nKid = 0 then 1 else bX✝¹ - b0✝¹
  --> n_✝¹ : n✝¹ = trie✝ (2 * (b0✝¹ + P) + 1) % 4294967296 - bX✝¹;  CM : ℕ → ℕ
  --> CM_ : ∀ (j_2837 : ℕ), CM j_2837 = X✝¹ (4 * j_2837) + X✝¹ (4 * j_2837 + 1) + X✝¹ (4 * j_2837 + 2) + X✝¹ (4 * j_2837 + 3) + 1152921513196781568 - 2 * (min (X✝¹ (4 * j_2837)) 288230378299195392 + min (X✝¹ (4 * j_2837 + 1)) 288230378299195392 + min (X✝¹ (4 * j_2837 + 2)) 288230378299195392 + min (X✝¹ (4 * j_2837 + 3)) 288230378299195392)
  --> mass : ℕ;  mass_ : mass = ∑ j_2845 ∈ range n✝¹, CM j_2845;  fiber : ℕ → ℕ → ℕ
  --> longdot : ℕ → ℕ → ℕ → ℕ → ℕ;  dot : ℕ → ℕ → ℕ;  D : ℕ → ℕ
  --> D_ : ∀ (j_2913 : ℕ), D j_2913 = fiber j_2913 (trie✝ (2 * (trie✝ (2 * (bX✝¹ + j_2913)) / 34359738368 % 536870912 + 1) + 1) % 4294967296 - (bX✝¹ + j_2913))
  --> safe : ℕ → ℕ → ℕ
  --> safe_ : ∀ (m_2915 i_2916 : ℕ), safe m_2915 i_2916 = m_2915 - i_2916 * min m_2915 8589934592 / 8388608 - m_2915 / 16777216 * (i_2916 * i_2916 * i_2916) / 16777216
  --> e : ℕ
  --> e_ : e = (G✝¹ + 19 * n✝¹ - ∑ j_2919 ∈ range n✝¹, safe (CM j_2919) (bX✝¹ + j_2919 - trie✝ (2 * (trie✝ (2 * (bX✝¹ + j_2919)) / 34359738368 % 536870912) + 1) % 4294967296 + 1)) / 4 + 1
  --> child : ℕ → ℕ
  --> ret_✝⁴ : 1 = if mass < 144115188075855872 ∧ (∑ i_4611 ∈ range (max 1 nKid), if nKid ≠ 0 ∧ po_idle (po_kid0 node✝ + i_4611) ≠ 0 ∨ child (if nKid = 0 then node✝ else po_kid0 node✝ + i_4611) = 1 then 0 else 1) = 0 then 1 else 0
  --> h : 1 = child node ∧ In x node ∧ mass < 144115188075855872 ∧ if nKid = 0 then node = node✝ else In x node✝ ∧ Kid x node✝ node
  --> r : ℕ;  r_ : r = (po_base po_nScheme + po_interval node * po_NP) * (po_NP + 64)
  --> Y_ : ∀ (q_2923 : ℕ), Y q_2923 = dot (r + (4 * (bX✝¹ + q_2923 / 4 - trie✝ (2 * (trie✝ (2 * (bX✝¹ + q_2923 / 4)) / 34359738368 % 536870912) + 1) % 4294967296) + q_2923 % 4) * (po_NP + 64)) (D (q_2923 / 4))
  --> up down : ℕ
  --> G_✝ : G✝ = (e + ∑ q_2928 ∈ range (4 * n✝¹), (max (Y q_2928) 288230378299195392 - min (Y q_2928) 288230378299195392)) * up / down + 1
  --> word_ : ∀ (f_2929 y_2930 : ℕ), word f_2929 y_2930 = (288230378299195392 + 2 * ((max y_2930 288230378299195392 - min y_2930 288230378299195392) * up / down) * if 288230378299195392 < y_2930 then 1 else 0) - (max y_2930 288230378299195392 - min y_2930 288230378299195392) * up / down
  --> place_ : place = s0✝¹
  --> J✝ : nKid ≠ 0 → ok✝¹ = 1 → Bad x node G✝ P place (fun g => 4 * (trie✝ (2 * (b0✝¹ + g) + 1) % 4294967296 - bX✝¹)) (fun g => trie✝ (2 * (b0✝¹ + g)) % 34359738368) Y word
  --> s0_✝ : s0✝ = s4✝;  t4 root : ℕ;  b3_✝ : b3✝ = 1
  --> b2_✝ : b2✝ = po_patch.trie_3013 s0 s1 s2 s3 s4 extent (2 * b3✝ + 1) % 4294967296
  --> b1_✝ : b1✝ = po_patch.trie_3013 s0 s1 s2 s3 s4 extent (2 * b2✝ + 1) % 4294967296
  --> b0_✝ : b0✝ = po_patch.trie_3013 s0 s1 s2 s3 s4 extent (2 * b1✝ + 1) % 4294967296
  --> bX_✝ : bX✝ = po_patch.trie_3013 s0 s1 s2 s3 s4 extent (2 * b0✝ + 1) % 4294967296
  --> n_✝ : n✝ = po_patch.trie_3013 s0 s1 s2 s3 s4 extent (2 * bX✝ + 1) % 4294967296 - bX✝
  --> X_✝ : ∀ (q_3030 : ℕ), X✝ q_3030 = entry (po_patch.trie_3013 s0 s1 s2 s3 s4 extent (2 * (bX✝ + q_3030 / 4)) % 34359738368 + q_3030 % 4 * s0)
  --> J : nKid ≠ 0 → ok✝ = 1 → Laid x node (po_patch.trie_3013 s0 s1 s2 s3 s4 extent) G✝ X✝
  --> G_ : G = if nKid = 0 then G0 else G✝;  ok_ : ok = if nKid = 0 then ok0 else ok✝;  trie : ℕ → ℕ
  --> trie_ : ∀ (i_3044 : ℕ), trie i_3044 = if nKid = 0 then trie✝ i_3044 else po_patch.trie_3013 s0 s1 s2 s3 s4 extent i_3044
  --> b2_ : b2 = trie (2 * b3 + 1) % 4294967296;  b1_ : b1 = trie (2 * b2 + 1) % 4294967296
  --> b0_ : b0 = trie (2 * b1 + 1) % 4294967296;  bX_ : bX = trie (2 * b0 + 1) % 4294967296
  --> n_ : n = trie (2 * bX + 1) % 4294967296 - bX
  --> X_ : ∀ (q_3052 : ℕ), X q_3052 = if nKid = 0 then X✝¹ q_3052 else X✝ q_3052
  --> lv : id (b3 = lev trie 1 ∧ b2 = lev trie 2 ∧ b1 = lev trie 3 ∧ b0 = lev trie 4 ∧ bX = lev trie 5 ∧ n = lev trie 6 - lev trie 5)
  --> I : ok = 1 → Laid x node trie G X
  reading (just pick_ pick0_ pick1_ pick2_ pick3_ test_; refine leaf_spec lv.2.2.2 P_ e_ lefts_ ret_ mem I ?_)
  --> ok_✝¹⁷ : ok✝¹⁷ = if ok✝¹⁸ = 1 ∧ … ∧ po_patch.count_887 start sorted P✝⁷ / 4294967296 = N ∧ P✝⁷ ≤ layer 2 - layer 1 ∧ nE✝³ < 128 ∧ level < 65536 then 1 else 0
  --> old✝³ : ok✝¹⁷ = if ok✝¹⁸ = 1 ∧ … ∧ po_patch.count_887 start sorted P✝⁷ / 4294967296 = N ∧ P✝⁷ ≤ layer 2 - layer 1 ∧ nE✝³ < 128 ∧ level < 65536 then 1 else 0
  --> ok_✝¹⁶ : ok✝¹⁶ = if ok✝¹⁷ = 1 ∧ P✝⁷ < 16777216 ∧ … then 1 else 0;  nRun_✝³ : nRun✝³ = P✝⁷ * D✝¹⁰
  --> ok_✝¹⁵ : ok✝¹⁵ = if ok✝¹⁶ = 1 ∧ … ∧ (∑ f_1047 ∈ range P✝⁷, …) = 0 then 1 else 0
  --> nSlot_✝² : nSlot✝² = P✝⁷ * nE✝²
  --> ok_✝¹⁴ : ok✝¹⁴ = if ok✝¹⁵ = 1 ∧ nSlot✝² ≤ 33554432 ∧ (∑ f_1112 ∈ range P✝⁷, if spanOk✝² f_1112 (po_patch.span_1103 P✝⁷ R✝³ ident✝² excess✝² f_1112) = 1 then 0 else 1) = 0 then 1 else 0
  --> nRun_✝² : nRun✝² = P✝⁶ * D✝⁸
  --> turn_✝² : ∀ (c_1239 : ℕ), turn✝² c_1239 = 16777216 * (po_patch.span_1103 P✝⁷ R✝³ ident✝² excess✝² (c_1239 % 33554432 / nE✝²) / 8589934592 % 16777216 * 128 + c_1239 / 33554432 % 128) + po_patch.span_1103 P✝⁷ R✝³ ident✝² excess✝² (c_1239 % 33554432 / nE✝²) / 512 % 16777216
  --> ok_✝¹³ : ok✝¹³ = if ok✝¹⁴ = 1 ∧ … ∧ (∑ f_1345 ∈ range P✝⁶, …) = 0 then 1 else 0
  --> nSlot_✝¹ : nSlot✝¹ = P✝⁶ * nE✝¹
  --> ok_✝¹² : ok✝¹² = if ok✝¹³ = 1 ∧ nSlot✝¹ ≤ 33554432 ∧ (∑ f_1410 ∈ range P✝⁶, if spanOk✝¹ f_1410 (po_patch.span_1401 P✝⁶ R✝² ident✝¹ excess✝¹ f_1410) = 1 then 0 else 1) = 0 then 1 else 0
  --> nRun_✝¹ : nRun✝¹ = P✝⁵ * D✝⁶
  --> turn_✝¹ : ∀ (c_1537 : ℕ), turn✝¹ c_1537 = 16777216 * (po_patch.span_1401 P✝⁶ R✝² ident✝¹ excess✝¹ (c_1537 % 33554432 / nE✝¹) / 8589934592 % 16777216 * 128 + c_1537 / 33554432 % 128) + po_patch.span_1401 P✝⁶ R✝² ident✝¹ excess✝¹ (c_1537 % 33554432 / nE✝¹) / 512 % 16777216
  --> ok_✝¹¹ : ok✝¹¹ = if ok✝¹² = 1 ∧ … ∧ (∑ f_1643 ∈ range P✝⁵, …) = 0 then 1 else 0
  --> nSlot_✝ : nSlot✝ = P✝⁵ * nE✝
  --> ok_✝¹⁰ : ok✝¹⁰ = if ok✝¹¹ = 1 ∧ nSlot✝ ≤ 33554432 ∧ (∑ f_1708 ∈ range P✝⁵, if spanOk✝ f_1708 (po_patch.span_1699 P✝⁵ R✝¹ ident✝ excess✝ f_1708) = 1 then 0 else 1) = 0 then 1 else 0
  --> nRun_✝ : nRun✝ = P✝⁴ * D✝⁴
  --> turn_✝ : ∀ (c_1835 : ℕ), turn✝ c_1835 = 16777216 * (po_patch.span_1699 P✝⁵ R✝¹ ident✝ excess✝ (c_1835 % 33554432 / nE✝) / 8589934592 % 16777216 * 128 + c_1835 / 33554432 % 128) + po_patch.span_1699 P✝⁵ R✝¹ ident✝ excess✝ (c_1835 % 33554432 / nE✝) / 512 % 16777216
  --> ok_✝⁹ : ok✝⁹ = if ok✝¹⁰ = 1 ∧ … ∧ (∑ f_1941 ∈ range P✝⁴, …) = 0 then 1 else 0
  --> nSlot_ : nSlot = P✝⁴ * nE
  --> ok_✝⁸ : ok✝⁸ = if ok✝⁹ = 1 ∧ nSlot ≤ 33554432 ∧ (∑ f_2006 ∈ range P✝⁴, if spanOk f_2006 (po_patch.span_1997 P✝⁴ R✝ ident excess f_2006) = 1 then 0 else 1) = 0 then 1 else 0
  --> nRun_ : nRun = P✝³ * D✝²
  --> turn_ : ∀ (c_2133 : ℕ), turn c_2133 = 16777216 * (po_patch.span_1997 P✝⁴ R✝ ident excess (c_2133 % 33554432 / nE) / 8589934592 % 16777216 * 128 + c_2133 / 33554432 % 128) + po_patch.span_1997 P✝⁴ R✝ ident excess (c_2133 % 33554432 / nE) / 512 % 16777216
  --> I✝⁵ : ok✝⁸ = 1 → … ∧ … ∧ Runs x node✝² layer suffix 4 L5 E✝ P✝³ D✝² R (fun i => po_patch.starts_2124 P✝⁴ R✝ e0 nE ident excess seek «open» next n✝⁹ D✝² nRun (nRun - i)) X✝⁶ big Mass … fiberOk
  --> ok_✝⁷ : ok✝⁷ = if ok✝⁸ = 1 ∧ … ∧ (∑ f_2239 ∈ range P✝³, if fiberOk f_2239 = 1 then 0 else 1) = 0 then 1 else 0
  --> I✝⁴ : ok✝⁷ = 1 → True ∧ … ∧ Formed x node✝² layer suffix (4 + 1) L5 1 E P✝³ D✝² place✝² R … Y✝²
  --> I✝³ : ok✝⁶ = 1 → Bad x node✝² G✝⁵ P✝³ place✝² … (fun f => R f / 536870912) Y✝² word✝²
  --> P_✝² : P✝² = if nKid✝¹ = 0 then 1 else bX✝⁵ - b0✝⁵
  --> n_✝⁷ : n✝⁷ = po_patch.trie_2357 s0✝⁵ s1✝² s2✝² s3✝² s4✝² extent✝² (2 * (b0✝⁵ + P✝²) + 1) % 4294967296 - bX✝⁵
  --> e_✝² : e✝² = (G✝⁵ + 19 * n✝⁷ - ∑ j_2473 ∈ range n✝⁷, safe✝¹ (CM✝¹ j_2473) (bX✝⁵ + j_2473 - po_patch.trie_2357 s0✝⁵ s1✝² s2✝² s3✝² s4✝² extent✝² (2 * (po_patch.trie_2357 s0✝⁵ s1✝² s2✝² s3✝² s4✝² extent✝² (2 * (bX✝⁵ + j_2473)) / 34359738368 % 536870912) + 1) % 4294967296 + 1)) / 4 + 1
  --> G_✝⁴ : G✝⁴ = (e✝² + …) * up✝¹ / down✝¹ + 1
  --> J✝⁴ : nKid✝¹ ≠ 0 → ok✝⁵ = 1 → Bad x node✝¹ G✝⁴ P✝² place✝¹ … … Y✝¹ word✝¹
  --> P_✝¹ : P✝¹ = if nKid✝ = 0 then 1 else bX✝³ - b0✝³
  --> n_✝⁴ : n✝⁴ = trie✝¹ (2 * (b0✝³ + P✝¹) + 1) % 4294967296 - bX✝³
  --> e_✝¹ : e✝¹ = (G✝³ + 19 * n✝⁴ - ∑ j_2696 ∈ range n✝⁴, safe✝ (CM✝ j_2696) (bX✝³ + j_2696 - trie✝¹ (2 * (trie✝¹ (2 * (bX✝³ + j_2696)) / 34359738368 % 536870912) + 1) % 4294967296 + 1)) / 4 + 1
  --> G_✝² : G✝² = (e✝¹ + …) * up✝ / down✝ + 1
  --> J✝² : nKid✝ ≠ 0 → ok✝³ = 1 → Bad x node✝ G✝² P✝¹ place✝ … … Y✝ word✝
  --> P_✝ : P✝ = if nKid = 0 then 1 else bX✝¹ - b0✝¹
  --> n_✝¹ : n✝¹ = trie✝ (2 * (b0✝¹ + P✝) + 1) % 4294967296 - bX✝¹
  --> e_✝ : e✝ = (G✝¹ + 19 * n✝¹ - ∑ j_2919 ∈ range n✝¹, safe (CM j_2919) (bX✝¹ + j_2919 - trie✝ (2 * (trie✝ (2 * (bX✝¹ + j_2919)) / 34359738368 % 536870912) + 1) % 4294967296 + 1)) / 4 + 1
  --> G_✝ : G✝ = (e✝ + …) * up / down + 1;  J✝ : nKid ≠ 0 → ok✝¹ = 1 → Bad x node G✝ P✝ place … … Y word
  --> P_ : P = bX - b0
  --> e_ : e = G - ∑ q_3056 ∈ range (4 * n), (max (X q_3056) 288230378299195392 - min (X q_3056) 288230378299195392)
  --> lefts : ℕ;  lefts_ : lefts = 0
  --> pick_ : ∀ (i_3058 : ℕ), pick i_3058 = if po_tied node i_3058 = 4 then 0 else po_P2 (16 * po_tied node i_3058)
  --> pick0 : ℕ;  pick0_ : pick0 = 0;  pick1 : ℕ;  pick1_ : pick1 = pick 1;  pick2 : ℕ
  --> pick2_ : pick2 = pick 2;  pick3 : ℕ;  pick3_ : pick3 = pick 3;  script h test : ℕ
  --> ret_ : 1 = if ok = 1 ∧ (test % 2 = 1 ∨ ↑node < 0) then 1 else 0
  --> ⊢ test % 2 = 1 → Good x node trie 0 3 lefts n P (fun g => trie (2 * (b0 + g) + 1) % 4294967296 - bX) X e
  iterate 4
    have ret_ := test_
    reading (have hm := masses_spec CM_ mass_; just sweep_; refine test_spec mean_ ret_ (Good.quick hm.2) ?_)
    to_attempt Good.start pick_ (by first | exact .inl pick0_ | exact .inr pick1_ | exact .inr pick2_ | exact .inr pick3_)
    reading just fiber_ group_ small_
    have slices := slices_spec longdot_ dot_ longcredit_ credit_ fiber_ hm.1
    first
    | reading just P_ total_ tiled_ n_ nodeOf_ words_ D_
      to_vertex attempt_spec small_ credits_ loss_ l0_ l1_ e0_ e_ r2_ hm.2 slices (by exact group_)
        (layout_spec total_ tiled_ n_ nodeOf_ words_ D_ P_ (by first | exact ⟨lv.1, lv.2.1⟩ | exact ⟨lv.2.1, lv.2.2.1⟩ | exact ⟨lv.2.2.1, lv.2.2.2.1⟩))
      reading (just test_; refine vertex_spec ret_ o_ (fun h => by exact ⟨_, _, r_, X_, _, Eq.trans lefts_ (by rw [l_]), h⟩) ?_)
    | reading just tiled_ words_ D_
      to_vertex attempt_spec small_ credits_ loss_ l0_ l1_ e0_ e_ r2_ hm.2 slices (by exact group_) (line_spec tiled_ words_ D_)
      reading (just test_; refine vertex_spec ret_ o_ (fun h => by exact ⟨_, _, r_, X_, h⟩) ?_)
  --> ha : po_axis node✝² 0 0 = a✝¹²
  --> ret_✝¹²⁴ : 1 = if (∑ n_4614 ∈ range po_nNode, if ¬(po_worker n_4614 = work ∧ po_axis n_4614 0 0 = a✝¹²) ∨ po_patchOf n_4614 = p ∧ job n_4614 = 1 then 0 else 1) = 0 then 1 else 0
  --> a_✝⁷ : a✝¹¹ = 4;  e0_✝¹¹ : e0✝¹¹ = po_edgeAt (6 * node✝² + a✝¹¹)
  --> nE_✝⁷ : nE✝⁷ = po_nEdge (6 * node✝² + a✝¹¹);  D_✝¹⁸ : D✝¹⁹ = po_nState (6 * node✝² + a✝¹¹)
  --> r0_✝⁷ : r0✝⁷ = po_rowAt (po_view node✝² (ax a✝¹¹));  x0_✝⁶ : x0✝⁷ = layer a✝¹¹
  --> nodes_✝² : nodes✝⁷ = layer (a✝¹¹ + 1) - x0✝⁷;  fam_✝² : fam✝² = sp_famOf p (ax a✝¹¹)
  --> tags4_ : ∀ (i_759 : ℕ), tags4 i_759 = 2 * (… + po_edge (e0✝¹¹ + i_759 % nE✝⁷) / 4096 % 32) + po_wman (e0✝¹¹ + i_759 % nE✝⁷) % 2
  --> tot4_ : ∀ (i_761 : ℕ), tot4 i_761 = ∑ e_765 ∈ range nE✝⁷, if po_edge (e0✝¹¹ + e_765) % 64 = i_761 % D✝¹⁹ then share4 (i_761 / D✝¹⁹ * nE✝⁷ + e_765) + 4 else 0
  --> suffixOk_✝² : ∀ (x_766 : ℕ), suffixOk✝² x_766 = if x_766 % 256 < sp_nMode fam✝² ∧ x_766 / 1099511627776 % 16777216 < layer (a✝¹¹ + 2) - layer (a✝¹¹ + 1) ∧ suffix (layer (a✝¹¹ + 1) + x_766 / 1099511627776 % 16777216) % 1099511627776 = x_766 % 1099511627776 / 256 then 1 else 0
  --> ok_✝²¹ : ok✝²¹ = if ok✝²² = 1 ∧ 0 < D✝¹⁹ ∧ 0 < nE✝⁷ ∧ nodes✝⁷ * nE✝⁷ < 33554432 ∧ (∑ i_769 ∈ range (nodes✝⁷ * D✝¹⁹), if tot4 i_769 ≤ 4611686018427387904 ∧ suffixOk✝² (suffix (x0✝⁷ + i_769 / D✝¹⁹)) = 1 then 0 else 1) = 0 then 1 else 0
  --> a_✝⁶ : a✝¹⁰ = 3;  e0_✝¹⁰ : e0✝¹⁰ = po_edgeAt (6 * node✝² + a✝¹⁰)
  --> nE_✝⁶ : nE✝⁶ = po_nEdge (6 * node✝² + a✝¹⁰);  D_✝¹⁷ : D✝¹⁸ = po_nState (6 * node✝² + a✝¹⁰)
  --> r0_✝⁶ : r0✝⁶ = po_rowAt (po_view node✝² (ax a✝¹⁰));  x0_✝⁵ : x0✝⁶ = layer a✝¹⁰
  --> nodes_✝¹ : nodes✝⁶ = layer (a✝¹⁰ + 1) - x0✝⁶;  fam_✝¹ : fam✝¹ = sp_famOf p (ax a✝¹⁰)
  --> tags3_ : ∀ (i_795 : ℕ), tags3 i_795 = 2 * (… + po_edge (e0✝¹⁰ + i_795 % nE✝⁶) / 4096 % 32) + po_wman (e0✝¹⁰ + i_795 % nE✝⁶) % 2
  --> tot3_ : ∀ (i_797 : ℕ), tot3 i_797 = ∑ e_801 ∈ range nE✝⁶, if po_edge (e0✝¹⁰ + e_801) % 64 = i_797 % D✝¹⁸ then share3 (i_797 / D✝¹⁸ * nE✝⁶ + e_801) + 4 else 0
  --> suffixOk_✝¹ : ∀ (x_802 : ℕ), suffixOk✝¹ x_802 = if x_802 % 256 < sp_nMode fam✝¹ ∧ x_802 / 1099511627776 % 16777216 < layer (a✝¹⁰ + 2) - layer (a✝¹⁰ + 1) ∧ suffix (layer (a✝¹⁰ + 1) + x_802 / 1099511627776 % 16777216) % 1099511627776 = x_802 % 1099511627776 / 256 then 1 else 0
  --> ok_✝²⁰ : ok✝²⁰ = if ok✝²¹ = 1 ∧ 0 < D✝¹⁸ ∧ 0 < nE✝⁶ ∧ nodes✝⁶ * nE✝⁶ < 33554432 ∧ (∑ i_805 ∈ range (nodes✝⁶ * D✝¹⁸), if tot3 i_805 ≤ 4611686018427387904 ∧ suffixOk✝¹ (suffix (x0✝⁶ + i_805 / D✝¹⁸)) = 1 then 0 else 1) = 0 then 1 else 0
  --> a_✝⁵ : a✝⁹ = 2;  e0_✝⁹ : e0✝⁹ = po_edgeAt (6 * node✝² + a✝⁹)
  --> nE_✝⁵ : nE✝⁵ = po_nEdge (6 * node✝² + a✝⁹);  D_✝¹⁶ : D✝¹⁷ = po_nState (6 * node✝² + a✝⁹)
  --> r0_✝⁵ : r0✝⁵ = po_rowAt (po_view node✝² (ax a✝⁹));  x0_✝⁴ : x0✝⁵ = layer a✝⁹
  --> nodes_✝ : nodes✝⁵ = layer (a✝⁹ + 1) - x0✝⁵;  fam_✝ : fam✝ = sp_famOf p (ax a✝⁹)
  --> tags2_ : ∀ (i_831 : ℕ), tags2 i_831 = 2 * (… + po_edge (e0✝⁹ + i_831 % nE✝⁵) / 4096 % 32) + po_wman (e0✝⁹ + i_831 % nE✝⁵) % 2
  --> tot2_ : ∀ (i_833 : ℕ), tot2 i_833 = ∑ e_837 ∈ range nE✝⁵, if po_edge (e0✝⁹ + e_837) % 64 = i_833 % D✝¹⁷ then share2 (i_833 / D✝¹⁷ * nE✝⁵ + e_837) + 4 else 0
  --> suffixOk_✝ : ∀ (x_838 : ℕ), suffixOk✝ x_838 = if x_838 % 256 < sp_nMode fam✝ ∧ x_838 / 1099511627776 % 16777216 < layer (a✝⁹ + 2) - layer (a✝⁹ + 1) ∧ suffix (layer (a✝⁹ + 1) + x_838 / 1099511627776 % 16777216) % 1099511627776 = x_838 % 1099511627776 / 256 then 1 else 0
  --> ok_✝¹⁹ : ok✝¹⁹ = if ok✝²⁰ = 1 ∧ 0 < D✝¹⁷ ∧ 0 < nE✝⁵ ∧ nodes✝⁵ * nE✝⁵ < 33554432 ∧ (∑ i_841 ∈ range (nodes✝⁵ * D✝¹⁷), if tot2 i_841 ≤ 4611686018427387904 ∧ suffixOk✝ (suffix (x0✝⁵ + i_841 / D✝¹⁷)) = 1 then 0 else 1) = 0 then 1 else 0
  --> a_✝⁴ : a✝⁸ = 1;  e0_✝⁸ : e0✝⁸ = po_edgeAt (6 * node✝² + a✝⁸)
  --> nE_✝⁴ : nE✝⁴ = po_nEdge (6 * node✝² + a✝⁸);  D_✝¹⁵ : D✝¹⁶ = po_nState (6 * node✝² + a✝⁸)
  --> r0_✝⁴ : r0✝⁴ = po_rowAt (po_view node✝² (ax a✝⁸));  x0_✝³ : x0✝⁴ = layer a✝⁸
  --> nodes_ : nodes✝⁴ = layer (a✝⁸ + 1) - x0✝⁴;  fam_ : fam = sp_famOf p (ax a✝⁸)
  --> tags1_ : ∀ (i_867 : ℕ), tags1 i_867 = 2 * (… + po_edge (e0✝⁸ + i_867 % nE✝⁴) / 4096 % 32) + po_wman (e0✝⁸ + i_867 % nE✝⁴) % 2
  --> tot1_ : ∀ (i_869 : ℕ), tot1 i_869 = ∑ e_873 ∈ range nE✝⁴, if po_edge (e0✝⁸ + e_873) % 64 = i_869 % D✝¹⁶ then share1 (i_869 / D✝¹⁶ * nE✝⁴ + e_873) + 4 else 0
  --> suffixOk_ : ∀ (x_874 : ℕ), suffixOk x_874 = if x_874 % 256 < sp_nMode fam ∧ x_874 / 1099511627776 % 16777216 < layer (a✝⁸ + 2) - layer (a✝⁸ + 1) ∧ suffix (layer (a✝⁸ + 1) + x_874 / 1099511627776 % 16777216) % 1099511627776 = x_874 % 1099511627776 / 256 then 1 else 0
  --> ok_✝¹⁸ : ok✝¹⁸ = if ok✝¹⁹ = 1 ∧ 0 < D✝¹⁶ ∧ 0 < nE✝⁴ ∧ nodes✝⁴ * nE✝⁴ < 33554432 ∧ (∑ i_877 ∈ range (nodes✝⁴ * D✝¹⁶), if tot1 i_877 ≤ 4611686018427387904 ∧ suffixOk (suffix (x0✝⁴ + i_877 / D✝¹⁶)) = 1 then 0 else 1) = 0 then 1 else 0
  --> a_✝³ : a✝⁷ = 0;  nE_✝³ : nE✝³ = po_nEdge (6 * node✝² + a✝⁷)
  --> r0_✝³ : r0✝³ = po_rowAt (po_view node✝² (ax a✝⁷))
  --> ok_✝¹⁷ : ok✝¹⁷ = if ok✝¹⁸ = 1 ∧ … ∧ po_patch.count_887 start sorted P✝¹⁰ / 4294967296 = N ∧ P✝¹⁰ ≤ layer 2 - layer 1 ∧ nE✝³ < 128 ∧ level < 65536 then 1 else 0
  --> old✝³ : ok✝¹⁷ = if ok✝¹⁸ = 1 ∧ … ∧ po_patch.count_887 start sorted P✝¹⁰ / 4294967296 = N ∧ P✝¹⁰ ≤ layer 2 - layer 1 ∧ nE✝³ < 128 ∧ level < 65536 then 1 else 0
  --> n_✝¹² : n✝¹⁷ = N * nE✝³
  --> X_✝¹⁴ : ∀ (s_935 : ℕ), X✝¹⁴ s_935 = min 2251799813685247 (big✝³ s_935) + 2251799813685248 * (2 * (slot s_935 / 131072 % 8192) + (1 - values (slot s_935 / 137438953472) / 9223372036854775808 + po_wman (e0✝⁷ + slot s_935 / 1073741824 % 128)) % 2)
  --> D_✝¹⁴ : D✝¹⁴ = po_nState (6 * node✝² + 1)
  --> ok_✝¹⁶ : ok✝¹⁶ = if ok✝¹⁷ = 1 ∧ P✝¹⁰ < 16777216 ∧ (∑ e_940 ∈ range nE✝³, if po_edge (e0✝⁷ + po_edge (e0✝⁷ + e_940) / 64 % 64) / 131072 % 128 ≤ e_940 ∧ e_940 < po_edge (e0✝⁷ + po_edge (e0✝⁷ + e_940) / 64 % 64) / 16777216 % 128 then 0 else 1) = 0 then 1 else 0
  --> nRun_✝³ : nRun✝³ = P✝¹⁰ * D✝¹⁴
  --> Mass_✝³ : ∀ (i_946 : ℕ), Mass✝³ i_946 = if ∑ j_950 ∈ range (S i_946 / 4294967296 % 4096), X✝¹⁴ (S i_946 % 4294967296 + j_950) % 2251799813685248 < 2251799813685247 then ∑ j_950 ∈ range (S i_946 / 4294967296 % 4096), X✝¹⁴ (S i_946 % 4294967296 + j_950) % 2251799813685248 else …
  --> piece_✝³ : ∀ (m_1039 c_1040 : ℕ), piece✝³ m_1039 c_1040 = ∑ i_1042 ∈ range nRun✝³, … * po_P2 (R✝³ (i_1042 / D✝¹⁴) % 32)
  --> place_✝⁶ : place✝⁶ = 128 ^ ax a✝⁷
  --> ok_✝¹⁵ : ok✝¹⁵ = if ok✝¹⁶ = 1 ∧ … ∧ (∑ f_1047 ∈ range P✝¹⁰, …) = 0 then 1 else 0;  a_✝² : a✝⁶ = 1
  --> nE_✝² : nE✝² = po_nEdge (6 * node✝² + a✝⁶);  D_✝¹³ : D✝¹³ = po_nState (6 * node✝² + a✝⁶)
  --> r0_✝² : r0✝² = po_rowAt (po_view node✝² (ax a✝⁶));  x0_✝² : x0✝² = layer a✝⁶
  --> nSlot_✝² : nSlot✝² = P✝¹⁰ * nE✝²
  --> ok_✝¹⁴ : ok✝¹⁴ = if ok✝¹⁵ = 1 ∧ nSlot✝² ≤ 33554432 ∧ (∑ f_1112 ∈ range P✝¹⁰, if spanOk✝² f_1112 (po_patch.span_1103 P✝¹⁰ R✝³ ident✝² excess✝² f_1112) = 1 then 0 else 1) = 0 then 1 else 0
  --> old✝² : D✝¹³ = po_nState (6 * node✝² + a✝⁶);  D_✝¹² : D✝¹² = po_nState (6 * node✝² + a✝⁶ + 1)
  --> nRun_✝² : nRun✝² = P✝⁹ * D✝¹²
  --> turn_✝² : ∀ (c_1239 : ℕ), turn✝² c_1239 = 16777216 * (po_patch.span_1103 P✝¹⁰ R✝³ ident✝² excess✝² (c_1239 % 33554432 / nE✝²) / 8589934592 % 16777216 * 128 + c_1239 / 33554432 % 128) + po_patch.span_1103 P✝¹⁰ R✝³ ident✝² excess✝² (c_1239 % 33554432 / nE✝²) / 512 % 16777216
  --> piece_✝² : ∀ (m_1337 c_1338 : ℕ), piece✝² m_1337 c_1338 = ∑ i_1340 ∈ range nRun✝², … * po_P2 (R✝² (i_1340 / D✝¹²) % 32)
  --> place_✝⁵ : place✝⁵ = 128 ^ ax a✝⁶
  --> ok_✝¹³ : ok✝¹³ = if ok✝¹⁴ = 1 ∧ … ∧ (∑ f_1345 ∈ range P✝⁹, …) = 0 then 1 else 0
  --> nE_✝¹ : nE✝¹ = po_nEdge (6 * node✝² + a✝⁵);  D_✝¹¹ : D✝¹¹ = po_nState (6 * node✝² + a✝⁵)
  --> r0_✝¹ : r0✝¹ = po_rowAt (po_view node✝² (ax a✝⁵));  x0_✝¹ : x0✝¹ = layer a✝⁵
  --> nSlot_✝¹ : nSlot✝¹ = P✝⁹ * nE✝¹
  --> ok_✝¹² : ok✝¹² = if ok✝¹³ = 1 ∧ nSlot✝¹ ≤ 33554432 ∧ (∑ f_1410 ∈ range P✝⁹, if spanOk✝¹ f_1410 (po_patch.span_1401 P✝⁹ R✝² ident✝¹ excess✝¹ f_1410) = 1 then 0 else 1) = 0 then 1 else 0
  --> old✝¹ : D✝¹¹ = po_nState (6 * node✝² + a✝⁵);  D_✝¹⁰ : D✝¹⁰ = po_nState (6 * node✝² + a✝⁵ + 1)
  --> nRun_✝¹ : nRun✝¹ = P✝⁸ * D✝¹⁰
  --> turn_✝¹ : ∀ (c_1537 : ℕ), turn✝¹ c_1537 = 16777216 * (po_patch.span_1401 P✝⁹ R✝² ident✝¹ excess✝¹ (c_1537 % 33554432 / nE✝¹) / 8589934592 % 16777216 * 128 + c_1537 / 33554432 % 128) + po_patch.span_1401 P✝⁹ R✝² ident✝¹ excess✝¹ (c_1537 % 33554432 / nE✝¹) / 512 % 16777216
  --> piece_✝¹ : ∀ (m_1635 c_1636 : ℕ), piece✝¹ m_1635 c_1636 = ∑ i_1638 ∈ range nRun✝¹, … * po_P2 (R✝¹ (i_1638 / D✝¹⁰) % 32)
  --> place_✝⁴ : place✝⁴ = 128 ^ ax a✝⁵
  --> ok_✝¹¹ : ok✝¹¹ = if ok✝¹² = 1 ∧ … ∧ (∑ f_1643 ∈ range P✝⁸, …) = 0 then 1 else 0;  a_✝ : a✝⁴ = 3
  --> nE_✝ : nE✝ = po_nEdge (6 * node✝² + a✝⁴);  D_✝⁹ : D✝⁹ = po_nState (6 * node✝² + a✝⁴)
  --> r0_✝ : r0✝ = po_rowAt (po_view node✝² (ax a✝⁴));  x0_✝ : x0✝ = layer a✝⁴
  --> nSlot_✝ : nSlot✝ = P✝⁸ * nE✝
  --> ok_✝¹⁰ : ok✝¹⁰ = if ok✝¹¹ = 1 ∧ nSlot✝ ≤ 33554432 ∧ (∑ f_1708 ∈ range P✝⁸, if spanOk✝ f_1708 (po_patch.span_1699 P✝⁸ R✝¹ ident✝ excess✝ f_1708) = 1 then 0 else 1) = 0 then 1 else 0
  --> old✝ : D✝⁹ = po_nState (6 * node✝² + a✝⁴);  D_✝⁸ : D✝⁸ = po_nState (6 * node✝² + a✝⁴ + 1)
  --> nRun_✝ : nRun✝ = P✝⁷ * D✝⁸
  --> turn_✝ : ∀ (c_1835 : ℕ), turn✝ c_1835 = 16777216 * (po_patch.span_1699 P✝⁸ R✝¹ ident✝ excess✝ (c_1835 % 33554432 / nE✝) / 8589934592 % 16777216 * 128 + c_1835 / 33554432 % 128) + po_patch.span_1699 P✝⁸ R✝¹ ident✝ excess✝ (c_1835 % 33554432 / nE✝) / 512 % 16777216
  --> piece_✝ : ∀ (m_1933 c_1934 : ℕ), piece✝ m_1933 c_1934 = ∑ i_1936 ∈ range nRun✝, … * po_P2 (R✝ (i_1936 / D✝⁸) % 32)
  --> place_✝³ : place✝³ = 128 ^ ax a✝⁴
  --> ok_✝⁹ : ok✝⁹ = if ok✝¹⁰ = 1 ∧ … ∧ (∑ f_1941 ∈ range P✝⁷, …) = 0 then 1 else 0;  a_ : a✝³ = 4
  --> nE_ : nE = po_nEdge (6 * node✝² + a✝³);  D_✝⁷ : D✝⁷ = po_nState (6 * node✝² + a✝³)
  --> r0_ : r0 = po_rowAt (po_view node✝² (ax a✝³));  x0_ : x0 = layer a✝³;  nSlot_ : nSlot = P✝⁷ * nE
  --> ok_✝⁸ : ok✝⁸ = if ok✝⁹ = 1 ∧ nSlot ≤ 33554432 ∧ (∑ f_2006 ∈ range P✝⁷, if spanOk f_2006 (po_patch.span_1997 P✝⁷ R✝ ident excess f_2006) = 1 then 0 else 1) = 0 then 1 else 0
  --> old : D✝⁷ = po_nState (6 * node✝² + a✝³);  D_✝⁶ : D✝⁶ = po_nState (6 * node✝² + a✝³ + 1)
  --> nRun_ : nRun = P✝⁶ * D✝⁶
  --> turn_ : ∀ (c_2133 : ℕ), turn c_2133 = 16777216 * (po_patch.span_1997 P✝⁷ R✝ ident excess (c_2133 % 33554432 / nE) / 8589934592 % 16777216 * 128 + c_2133 / 33554432 % 128) + po_patch.span_1997 P✝⁷ R✝ ident excess (c_2133 % 33554432 / nE) / 512 % 16777216
  --> I✝⁴⁸ : ok✝⁸ = 1 → (True ∧ Bounded x node✝² layer suffix (4 + 1) L5 1 tot5) ∧ D✝⁶ = po_nState (6 * node✝² + (4 + 1)) ∧ Runs x node✝² layer suffix 4 L5 E✝ P✝⁶ D✝⁶ R (fun i => po_patch.starts_2124 P✝⁷ R✝ e0✝³ nE ident excess seek «open» next n✝¹³ D✝⁶ nRun (nRun - i)) X✝¹⁰ big Mass (fun x => 4611686018427387904 - Mass x) fiberOk
  --> piece_ : ∀ (m_2231 c_2232 : ℕ), piece m_2231 c_2232 = ∑ i_2234 ∈ range nRun, … * po_P2 (R (i_2234 / D✝⁶) % 32)
  --> place_✝² : place✝² = 128 ^ ax a✝³
  --> ok_✝⁷ : ok✝⁷ = if ok✝⁸ = 1 ∧ … ∧ (∑ f_2239 ∈ range P✝⁶, if fiberOk f_2239 = 1 then 0 else 1) = 0 then 1 else 0
  --> I✝⁴⁷ : ok✝⁷ = 1 → True ∧ D✝⁶ = po_nState (6 * node✝² + (4 + 1)) ∧ Formed x node✝² layer suffix (4 + 1) L5 1 E P✝⁶ D✝⁶ place✝² R (fun x => po_patch.count_2209 Mass search x / 4294967296) Y✝²
  --> ok_✝⁶ : ok✝⁶ = if ok✝⁷ = 1 ∧ E / po_R2 v✝³ < ↑G✝⁵ then 1 else 0
  --> word_✝² : ∀ (f_2324 y_2325 : ℕ), word✝² f_2324 y_2325 = if … then 288230378299195392 + po_shift (y_2325 % 9223372036854775808) (R f_2324 % 32) v✝³ else 288230378299195392 - po_shift (y_2325 % 9223372036854775808) (R f_2324 % 32) v✝³
  --> I✝⁴⁶ : ok✝⁶ = 1 → Bad x node✝² G✝⁵ P✝⁶ place✝² (fun x => po_patch.count_2209 Mass search x / 4294967296) (fun f => R f / 536870912) Y✝² word✝²
  --> n_✝¹¹ : n✝¹² = po_patch.trie_2357 s0✝⁵ s1✝² s2✝² s3✝² s4✝² extent✝² (2 * bX✝⁵ + 1) % 4294967296 - bX✝⁵
  --> X_✝⁹ : ∀ (q_2374 : ℕ), X✝⁹ q_2374 = entry✝² (po_patch.trie_2357 s0✝⁵ s1✝² s2✝² s3✝² s4✝² extent✝² (2 * (bX✝⁵ + q_2374 / 4)) % 34359738368 + q_2374 % 4 * s0✝⁵)
  --> I✝⁴⁵ : ok✝⁵ = 1 → Laid x node✝² (po_patch.trie_2357 s0✝⁵ s1✝² s2✝² s3✝² s4✝² extent✝²) G✝⁵ X✝⁹
  --> P_✝⁵ : P✝⁵ = if nKid✝¹ = 0 then 1 else bX✝⁵ - b0✝⁵
  --> n_✝¹⁰ : n✝¹¹ = po_patch.trie_2357 s0✝⁵ s1✝² s2✝² s3✝² s4✝² extent✝² (2 * (b0✝⁵ + P✝⁵) + 1) % 4294967296 - bX✝⁵
  --> CM_✝⁵ : ∀ (j_2391 : ℕ), CM✝⁵ j_2391 = X✝⁹ (4 * j_2391) + X✝⁹ (4 * j_2391 + 1) + X✝⁹ (4 * j_2391 + 2) + X✝⁹ (4 * j_2391 + 3) + 1152921513196781568 - 2 * (min (X✝⁹ (4 * j_2391)) 288230378299195392 + min (X✝⁹ (4 * j_2391 + 1)) 288230378299195392 + min (X✝⁹ (4 * j_2391 + 2)) 288230378299195392 + min (X✝⁹ (4 * j_2391 + 3)) 288230378299195392)
  --> mass_✝⁵ : mass✝⁵ = ∑ j_2399 ∈ range n✝¹¹, CM✝⁵ j_2399
  --> D_✝⁵ : ∀ (j_2467 : ℕ), D✝⁵ j_2467 = fiber✝⁵ j_2467 (po_patch.trie_2357 s0✝⁵ s1✝² s2✝² s3✝² s4✝² extent✝² (2 * (po_patch.trie_2357 s0✝⁵ s1✝² s2✝² s3✝² s4✝² extent✝² (2 * (bX✝⁵ + j_2467)) / 34359738368 % 536870912 + 1) + 1) % 4294967296 - (bX✝⁵ + j_2467))
  --> e_✝⁶ : e✝⁶ = (G✝⁵ + 19 * n✝¹¹ - ∑ j_2473 ∈ range n✝¹¹, safe✝¹ (CM✝⁵ j_2473) (bX✝⁵ + j_2473 - po_patch.trie_2357 s0✝⁵ s1✝² s2✝² s3✝² s4✝² extent✝² (2 * (po_patch.trie_2357 s0✝⁵ s1✝² s2✝² s3✝² s4✝² extent✝² (2 * (bX✝⁵ + j_2473)) / 34359738368 % 536870912) + 1) % 4294967296 + 1)) / 4 + 1
  --> ret_✝¹⁰⁰ : 1 = if mass✝⁵ < 144115188075855872 ∧ (∑ i_4613 ∈ range (max 1 nKid✝¹), if nKid✝¹ ≠ 0 ∧ po_idle (po_kid0 node✝² + i_4613) ≠ 0 ∨ child✝¹ (if nKid✝¹ = 0 then node✝² else po_kid0 node✝² + i_4613) = 1 then 0 else 1) = 0 then 1 else 0
  --> h✝⁶ : 1 = child✝¹ node✝¹ ∧ In x node✝¹ ∧ mass✝⁵ < 144115188075855872 ∧ if nKid✝¹ = 0 then node✝¹ = node✝² else In x node✝² ∧ Kid x node✝² node✝¹
  --> r_✝⁵ : r✝⁵ = (po_base po_nScheme + po_interval node✝¹ * po_NP) * (po_NP + 64)
  --> Y_✝¹ : ∀ (q_2477 : ℕ), Y✝¹ q_2477 = dot✝⁵ (r✝⁵ + …) (D✝⁵ (q_2477 / 4))
  --> G_✝⁴ : G✝⁴ = (e✝⁶ + ∑ q_2482 ∈ range (4 * n✝¹¹), …) * up✝¹ / down✝¹ + 1
  --> J✝⁴ : nKid✝¹ ≠ 0 → ok✝⁵ = 1 → Bad x node✝¹ G✝⁴ P✝⁵ place✝¹ … … Y✝¹ word✝¹
  --> n_✝⁹ : n✝¹⁰ = po_patch.trie_2567 s0✝³ s1✝¹ s2✝¹ s3✝¹ s4✝¹ extent✝¹ (2 * bX✝⁴ + 1) % 4294967296 - bX✝⁴
  --> X_✝⁸ : ∀ (q_2584 : ℕ), X✝⁸ q_2584 = entry✝¹ (po_patch.trie_2567 s0✝³ s1✝¹ s2✝¹ s3✝¹ s4✝¹ extent✝¹ (2 * (bX✝⁴ + q_2584 / 4)) % 34359738368 + q_2584 % 4 * s0✝³)
  --> J✝³ : nKid✝¹ ≠ 0 → ok✝⁴ = 1 → Laid x node✝¹ (po_patch.trie_2567 s0✝³ s1✝¹ s2✝¹ s3✝¹ s4✝¹ extent✝¹) G✝⁴ X✝⁸
  --> n_✝⁸ : n✝⁹ = trie✝¹ (2 * bX✝³ + 1) % 4294967296 - bX✝³
  --> X_✝⁷ : ∀ (q_2606 : ℕ), X✝⁷ q_2606 = if nKid✝¹ = 0 then X✝⁹ q_2606 else X✝⁸ q_2606
  --> lv✝¹ : id (b3✝³ = lev trie✝¹ 1 ∧ b2✝³ = lev trie✝¹ 2 ∧ b1✝³ = lev trie✝¹ 3 ∧ b0✝³ = lev trie✝¹ 4 ∧ bX✝³ = lev trie✝¹ 5 ∧ n✝⁹ = lev trie✝¹ 6 - lev trie✝¹ 5)
  --> I✝⁴⁴ : ok✝³ = 1 → Laid x node✝¹ trie✝¹ G✝³ X✝⁷;  P_✝⁴ : P✝⁴ = if nKid✝ = 0 then 1 else bX✝³ - b0✝³
  --> n_✝⁷ : n✝⁸ = trie✝¹ (2 * (b0✝³ + P✝⁴) + 1) % 4294967296 - bX✝³
  --> CM_✝⁴ : ∀ (j_2614 : ℕ), CM✝⁴ j_2614 = X✝⁷ (4 * j_2614) + X✝⁷ (4 * j_2614 + 1) + X✝⁷ (4 * j_2614 + 2) + X✝⁷ (4 * j_2614 + 3) + 1152921513196781568 - 2 * (min (X✝⁷ (4 * j_2614)) 288230378299195392 + min (X✝⁷ (4 * j_2614 + 1)) 288230378299195392 + min (X✝⁷ (4 * j_2614 + 2)) 288230378299195392 + min (X✝⁷ (4 * j_2614 + 3)) 288230378299195392)
  --> mass_✝⁴ : mass✝⁴ = ∑ j_2622 ∈ range n✝⁸, CM✝⁴ j_2622
  --> D_✝⁴ : ∀ (j_2690 : ℕ), D✝⁴ j_2690 = fiber✝⁴ j_2690 (trie✝¹ (2 * (trie✝¹ (2 * (bX✝³ + j_2690)) / 34359738368 % 536870912 + 1) + 1) % 4294967296 - (bX✝³ + j_2690))
  --> e_✝⁵ : e✝⁵ = (G✝³ + 19 * n✝⁸ - ∑ j_2696 ∈ range n✝⁸, safe✝ (CM✝⁴ j_2696) (bX✝³ + j_2696 - trie✝¹ (2 * (trie✝¹ (2 * (bX✝³ + j_2696)) / 34359738368 % 536870912) + 1) % 4294967296 + 1)) / 4 + 1
  --> ret_✝⁹⁴ : 1 = if mass✝⁴ < 144115188075855872 ∧ (∑ i_4612 ∈ range (max 1 nKid✝), if nKid✝ ≠ 0 ∧ po_idle (po_kid0 node✝¹ + i_4612) ≠ 0 ∨ child✝ (if nKid✝ = 0 then node✝¹ else po_kid0 node✝¹ + i_4612) = 1 then 0 else 1) = 0 then 1 else 0
  --> h✝⁵ : 1 = child✝ node✝ ∧ In x node✝ ∧ mass✝⁴ < 144115188075855872 ∧ if nKid✝ = 0 then node✝ = node✝¹ else In x node✝¹ ∧ Kid x node✝¹ node✝
  --> r_✝⁴ : r✝⁴ = (po_base po_nScheme + po_interval node✝ * po_NP) * (po_NP + 64)
  --> Y_✝ : ∀ (q_2700 : ℕ), Y✝ q_2700 = dot✝⁴ (r✝⁴ + …) (D✝⁴ (q_2700 / 4))
  --> G_✝² : G✝² = (e✝⁵ + ∑ q_2705 ∈ range (4 * n✝⁸), …) * up✝ / down✝ + 1
  --> J✝² : nKid✝ ≠ 0 → ok✝³ = 1 → Bad x node✝ G✝² P✝⁴ place✝ … … Y✝ word✝
  --> n_✝⁶ : n✝⁷ = po_patch.trie_2790 s0✝¹ s1✝ s2✝ s3✝ s4✝ extent✝ (2 * bX✝² + 1) % 4294967296 - bX✝²
  --> X_✝⁶ : ∀ (q_2807 : ℕ), X✝⁶ q_2807 = entry✝ (po_patch.trie_2790 s0✝¹ s1✝ s2✝ s3✝ s4✝ extent✝ (2 * (bX✝² + q_2807 / 4)) % 34359738368 + q_2807 % 4 * s0✝¹)
  --> J✝¹ : nKid✝ ≠ 0 → ok✝² = 1 → Laid x node✝ (po_patch.trie_2790 s0✝¹ s1✝ s2✝ s3✝ s4✝ extent✝) G✝² X✝⁶
  --> n_✝⁵ : n✝⁶ = trie✝ (2 * bX✝¹ + 1) % 4294967296 - bX✝¹
  --> X_✝⁵ : ∀ (q_2829 : ℕ), X✝⁵ q_2829 = if nKid✝ = 0 then X✝⁷ q_2829 else X✝⁶ q_2829
  --> lv✝ : id (b3✝¹ = lev trie✝ 1 ∧ b2✝¹ = lev trie✝ 2 ∧ b1✝¹ = lev trie✝ 3 ∧ b0✝¹ = lev trie✝ 4 ∧ bX✝¹ = lev trie✝ 5 ∧ n✝⁶ = lev trie✝ 6 - lev trie✝ 5)
  --> I✝⁴³ : ok✝¹ = 1 → Laid x node✝ trie✝ G✝¹ X✝⁵;  P_✝³ : P✝³ = if nKid = 0 then 1 else bX✝¹ - b0✝¹
  --> n_✝⁴ : n✝⁵ = trie✝ (2 * (b0✝¹ + P✝³) + 1) % 4294967296 - bX✝¹
  --> CM_✝³ : ∀ (j_2837 : ℕ), CM✝³ j_2837 = X✝⁵ (4 * j_2837) + X✝⁵ (4 * j_2837 + 1) + X✝⁵ (4 * j_2837 + 2) + X✝⁵ (4 * j_2837 + 3) + 1152921513196781568 - 2 * (min (X✝⁵ (4 * j_2837)) 288230378299195392 + min (X✝⁵ (4 * j_2837 + 1)) 288230378299195392 + min (X✝⁵ (4 * j_2837 + 2)) 288230378299195392 + min (X✝⁵ (4 * j_2837 + 3)) 288230378299195392)
  --> mass_✝³ : mass✝³ = ∑ j_2845 ∈ range n✝⁵, CM✝³ j_2845
  --> D_✝³ : ∀ (j_2913 : ℕ), D✝³ j_2913 = fiber✝³ j_2913 (trie✝ (2 * (trie✝ (2 * (bX✝¹ + j_2913)) / 34359738368 % 536870912 + 1) + 1) % 4294967296 - (bX✝¹ + j_2913))
  --> e_✝⁴ : e✝⁴ = (G✝¹ + 19 * n✝⁵ - ∑ j_2919 ∈ range n✝⁵, safe (CM✝³ j_2919) (bX✝¹ + j_2919 - trie✝ (2 * (trie✝ (2 * (bX✝¹ + j_2919)) / 34359738368 % 536870912) + 1) % 4294967296 + 1)) / 4 + 1
  --> ret_✝⁸⁸ : 1 = if mass✝³ < 144115188075855872 ∧ (∑ i_4611 ∈ range (max 1 nKid), if nKid ≠ 0 ∧ po_idle (po_kid0 node✝ + i_4611) ≠ 0 ∨ child (if nKid = 0 then node✝ else po_kid0 node✝ + i_4611) = 1 then 0 else 1) = 0 then 1 else 0
  --> h✝⁴ : 1 = child node ∧ In x node ∧ mass✝³ < 144115188075855872 ∧ if nKid = 0 then node = node✝ else In x node✝ ∧ Kid x node✝ node
  --> r_✝³ : r✝³ = (po_base po_nScheme + po_interval node * po_NP) * (po_NP + 64)
  --> Y_ : ∀ (q_2923 : ℕ), Y q_2923 = dot✝³ (r✝³ + …) (D✝³ (q_2923 / 4))
  --> G_✝ : G✝ = (e✝⁴ + ∑ q_2928 ∈ range (4 * n✝⁵), …) * up / down + 1
  --> J✝ : nKid ≠ 0 → ok✝¹ = 1 → Bad x node G✝ P✝³ place … … Y word
  --> n_✝³ : n✝⁴ = po_patch.trie_3013 s0 s1 s2 s3 s4 extent (2 * bX✝ + 1) % 4294967296 - bX✝
  --> X_✝⁴ : ∀ (q_3030 : ℕ), X✝⁴ q_3030 = entry (po_patch.trie_3013 s0 s1 s2 s3 s4 extent (2 * (bX✝ + q_3030 / 4)) % 34359738368 + q_3030 % 4 * s0)
  --> J : nKid ≠ 0 → ok✝ = 1 → Laid x node (po_patch.trie_3013 s0 s1 s2 s3 s4 extent) G✝ X✝⁴
  --> n_✝² : n✝³ = trie (2 * bX + 1) % 4294967296 - bX
  --> X_✝³ : ∀ (q_3052 : ℕ), X✝³ q_3052 = if nKid = 0 then X✝⁵ q_3052 else X✝⁴ q_3052
  --> lv : id (b3 = lev trie 1 ∧ b2 = lev trie 2 ∧ b1 = lev trie 3 ∧ b0 = lev trie 4 ∧ bX = lev trie 5 ∧ n✝³ = lev trie 6 - lev trie 5)
  --> I✝⁴² : ok = 1 → Laid x node trie G X✝³;  P_✝² : P✝² = bX - b0
  --> e_✝³ : e✝³ = G - ∑ q_3056 ∈ range (4 * n✝³), (max (X✝³ q_3056) 288230378299195392 - min (X✝³ q_3056) 288230378299195392)
  --> lefts_✝² : lefts✝² = 0;  ret_✝⁸² : 1 = if ok = 1 ∧ (test✝³ % 2 = 1 ∨ ↑node < 0) then 1 else 0
  --> CM_✝² : ∀ (j_3067 : ℕ), CM✝² j_3067 = X✝³ (4 * j_3067) + X✝³ (4 * j_3067 + 1) + X✝³ (4 * j_3067 + 2) + X✝³ (4 * j_3067 + 3) + 1152921513196781568 - 2 * (min (X✝³ (4 * j_3067)) 288230378299195392 + min (X✝³ (4 * j_3067 + 1)) 288230378299195392 + min (X✝³ (4 * j_3067 + 2)) 288230378299195392 + min (X✝³ (4 * j_3067 + 3)) 288230378299195392)
  --> mass_✝² : mass✝² = ∑ j_3075 ∈ range n✝³, CM✝² j_3075;  mean_✝² : mean✝² = X✝³ 0 - 288230378299195392
  --> ret_✝⁸⁰ : test✝³ = if e✝³ + mass✝² ≤ 2 * mean✝² then 2 * quick✝² + 1 else sweep✝²
  --> hm✝² : id ((∀ (j : ℕ), ↑(CM✝² j) = heft 4 fun i => X✝³ (4 * j + i)) ∧ ↑mass✝² = heft (4 * n✝³) X✝³)
  --> I✝⁴¹ : Iter attempt✝¹⁷ attempt✝¹⁷;  I✝⁴⁰ : Iter attempt✝¹⁷ attempt✝¹⁶
  --> I✝³⁹ : Iter attempt✝¹⁷ attempt✝¹⁵;  I✝³⁸ : Iter attempt✝¹⁷ attempt✝¹⁴
  --> I✝³⁷ : Iter attempt✝¹⁷ attempt✝¹³
  --> s_✝² : s✝⁶ = attempt✝¹³ (lefts✝² / pick0 % 65536 - 1 + 262144 * memo✝⁶)
  --> group_✝² : ∀ (g_3240 : ℕ), group✝² g_3240 = if g_3240 < P✝² then fiber✝² (trie (2 * (b0 + g_3240) + 1) % 4294967296 - bX) (min (po_patch.keep_3228 trie b0 bX th✝² trimmed✝² (g_3240 + 1) % 32) (trie (2 * (b0 + (g_3240 + 1)) + 1) % 4294967296 - bX - (trie (2 * (b0 + g_3240) + 1) % 4294967296 - bX))) else 18302628885633695744
  --> small_✝² : small✝² = if n✝³ < 1048576 then 1 else 0;  slices✝² : Slices X✝³ fiber✝² dot✝² credit✝²
  --> P_✝¹ : P✝¹ = min used✝¹ b0 - b1
  --> total_✝¹ : total✝¹ = po_patch.count_3251 b1 length✝¹ P✝¹ / 4294967296;  n_✝¹ : n✝² = total✝¹
  --> nodeOf_✝¹ : ∀ (f_3263 : ℕ), nodeOf✝¹ f_3263 = trie (2 * (b1 + po_patch.down_3256 b1 length✝¹ P✝¹ (last✝¹ - f_3263 / 4) / 256) + 1) % 4294967296 + po_patch.down_3256 b1 length✝¹ P✝¹ (last✝¹ - f_3263 / 4) % 256 * 4 + f_3263 % 4
  --> words_✝² : words✝² = 4 * n✝²
  --> D_✝² : ∀ (f_3267 : ℕ), D✝² f_3267 = if nodeOf✝¹ f_3267 < trie (2 * (b1 + po_patch.down_3256 b1 length✝¹ P✝¹ (last✝¹ - f_3267 / 4) / 256 + 1) + 1) % 4294967296 then group✝² (nodeOf✝¹ f_3267 - b0) else 18302628885633695744
  --> credits_✝² : ∀ (r_3270 : ℕ), credits✝² r_3270 = ∑ f_3272 ∈ range words✝², credit✝² r_3270 (D✝² f_3272)
  --> loss_✝² : ∀ (v_3273 : ℕ), loss✝² v_3273 = mass✝² / 8 + 1025 * words✝² - credits✝² ((po_base v_3273 + 1) * (po_NP + 64))
  --> l0_✝² : l0✝² = loss✝² v0✝²;  l1_✝² : l1✝² = if v1✝² = v0✝² then l0✝² else loss✝² v1✝²
  --> e0_✝² : e0✝² = e✝³ / 8
  --> e_✝² : e✝² = e0✝² + 2 + if v✝² = v1✝² then l1✝² else if v✝² = v0✝² then l0✝² else loss✝² v✝²
  --> M_✝² : M✝² = po_cols v✝²;  r2_✝² : r2✝² = (po_base v✝² + 2) * (po_NP + 64)
  --> I✝³⁶ : Iter vertex✝²² vertex✝²²;  I✝³⁵ : Iter vertex✝²² vertex✝²¹;  I✝³⁴ : Iter vertex✝²² vertex✝²⁰
  --> I✝³³ : Iter vertex✝²² vertex✝¹⁹;  I✝³² : Iter vertex✝²² vertex✝¹⁸;  I✝³¹ : Iter vertex✝²² vertex✝¹⁷
  --> t_✝² : t✝⁶ = vertex✝¹⁷ t0✝²;  done_✝² : done✝² = t✝⁶ % 2048
  --> r_✝² : r✝² = r2✝² + t✝⁵ % 2048 * (po_NP + 64);  X_✝² : ∀ (a : ℕ), X✝² a = dot✝² r✝² (D✝² a)
  --> l_✝¹ : l✝¹ = 0
  --> lefts_✝¹ : lefts✝¹ = lefts✝² + po_brk v✝² (t✝⁵ % 2048 - po_degree v✝²) % 65536 * po_P2 (16 * l✝¹)
  --> o_✝² : o✝² = test✝²
  --> ret_✝⁶¹ : vertex✝²² t✝⁵ = 2048 * (memo✝⁵ / 2048) + (t✝⁵ % 2048 + if o✝² % 2 = 1 ∧ t✝⁵ % 2048 < M✝² then 1 else 0)
  --> CM_✝¹ : ∀ (a : ℕ), CM✝¹ a = X✝² (4 * a) + X✝² (4 * a + 1) + X✝² (4 * a + 2) + X✝² (4 * a + 3) + 1152921513196781568 - 2 * (min (X✝² (4 * a)) 288230378299195392 + min (X✝² (4 * a + 1)) 288230378299195392 + min (X✝² (4 * a + 2)) 288230378299195392 + min (X✝² (4 * a + 3)) 288230378299195392)
  --> mass_✝¹ : mass✝¹ = ∑ j_3319 ∈ range n✝², CM✝¹ j_3319;  mean_✝¹ : mean✝¹ = X✝² 0 - 288230378299195392
  --> ret_✝⁵⁹ : test✝² = if e✝² + mass✝¹ ≤ 2 * mean✝¹ then 2 * quick✝¹ + 1 else sweep✝¹
  --> hm✝¹ : id ((∀ (j : ℕ), ↑(CM✝¹ j) = heft 4 fun i => X✝² (4 * j + i)) ∧ ↑mass✝¹ = heft (4 * n✝²) X✝²)
  --> I✝³⁰ : Iter attempt✝¹² attempt✝¹²;  I✝²⁹ : Iter attempt✝¹² attempt✝¹¹
  --> I✝²⁸ : Iter attempt✝¹² attempt✝¹⁰;  I✝²⁷ : Iter attempt✝¹² attempt✝⁹
  --> I✝²⁶ : Iter attempt✝¹² attempt✝⁸
  --> s_✝¹ : s✝⁴ = attempt✝⁸ (lefts✝¹ / pick1 % 65536 - 1 + 262144 * memo✝⁴)
  --> group_✝¹ : ∀ (g_3484 : ℕ), group✝¹ g_3484 = if g_3484 < P✝¹ then fiber✝¹ (po_patch.count_3251 b1 length✝¹ g_3484 / 4294967296) (min (po_patch.keep_3472 b1 length✝¹ th✝¹ trimmed✝¹ (g_3484 + 1) % 32) (po_patch.count_3251 b1 length✝¹ (g_3484 + 1) / 4294967296 - po_patch.count_3251 b1 length✝¹ g_3484 / 4294967296)) else 18302628885633695744
  --> small_✝¹ : small✝¹ = if n✝² < 1048576 then 1 else 0;  slices✝¹ : Slices X✝² fiber✝¹ dot✝¹ credit✝¹
  --> P_✝ : P✝ = min used✝ b1 - b2;  total_✝ : total✝ = po_patch.count_3495 b2 length✝ P✝ / 4294967296
  --> n_✝ : n✝¹ = total✝
  --> nodeOf_✝ : ∀ (f_3507 : ℕ), nodeOf✝ f_3507 = trie (2 * (b2 + po_patch.down_3500 b2 length✝ P✝ (last✝ - f_3507 / 4) / 256) + 1) % 4294967296 + po_patch.down_3500 b2 length✝ P✝ (last✝ - f_3507 / 4) % 256 * 4 + f_3507 % 4
  --> words_✝¹ : words✝¹ = 4 * n✝¹
  --> D_✝¹ : ∀ (f_3511 : ℕ), D✝¹ f_3511 = if nodeOf✝ f_3511 < trie (2 * (b2 + po_patch.down_3500 b2 length✝ P✝ (last✝ - f_3511 / 4) / 256 + 1) + 1) % 4294967296 then group✝¹ (nodeOf✝ f_3511 - b1) else 18302628885633695744
  --> credits_✝¹ : ∀ (r_3514 : ℕ), credits✝¹ r_3514 = ∑ f_3516 ∈ range words✝¹, credit✝¹ r_3514 (D✝¹ f_3516)
  --> loss_✝¹ : ∀ (v_3517 : ℕ), loss✝¹ v_3517 = mass✝¹ / 8 + 1025 * words✝¹ - credits✝¹ ((po_base v_3517 + 1) * (po_NP + 64))
  --> l0_✝¹ : l0✝¹ = loss✝¹ v0✝¹;  l1_✝¹ : l1✝¹ = if v1✝¹ = v0✝¹ then l0✝¹ else loss✝¹ v1✝¹
  --> e0_✝¹ : e0✝¹ = e✝² / 8
  --> e_✝¹ : e✝¹ = e0✝¹ + 2 + if v✝¹ = v1✝¹ then l1✝¹ else if v✝¹ = v0✝¹ then l0✝¹ else loss✝¹ v✝¹
  --> M_✝¹ : M✝¹ = po_cols v✝¹;  r2_✝¹ : r2✝¹ = (po_base v✝¹ + 2) * (po_NP + 64)
  --> I✝²⁵ : Iter vertex✝¹⁶ vertex✝¹⁶;  I✝²⁴ : Iter vertex✝¹⁶ vertex✝¹⁵;  I✝²³ : Iter vertex✝¹⁶ vertex✝¹⁴
  --> I✝²² : Iter vertex✝¹⁶ vertex✝¹³;  I✝²¹ : Iter vertex✝¹⁶ vertex✝¹²;  I✝²⁰ : Iter vertex✝¹⁶ vertex✝¹¹
  --> t_✝¹ : t✝⁴ = vertex✝¹¹ t0✝¹;  done_✝¹ : done✝¹ = t✝⁴ % 2048
  --> r_✝¹ : r✝¹ = r2✝¹ + t✝³ % 2048 * (po_NP + 64);  X_✝¹ : ∀ (a : ℕ), X✝¹ a = dot✝¹ r✝¹ (D✝¹ a)
  --> l_✝ : l✝ = 1
  --> lefts_✝ : lefts✝ = lefts✝¹ + po_brk v✝¹ (t✝³ % 2048 - po_degree v✝¹) % 65536 * po_P2 (16 * l✝)
  --> o_✝¹ : o✝¹ = test✝¹
  --> ret_✝⁴⁰ : vertex✝¹⁶ t✝³ = 2048 * (memo✝³ / 2048) + (t✝³ % 2048 + if o✝¹ % 2 = 1 ∧ t✝³ % 2048 < M✝¹ then 1 else 0)
  --> CM_✝ : ∀ (a : ℕ), CM✝ a = X✝¹ (4 * a) + X✝¹ (4 * a + 1) + X✝¹ (4 * a + 2) + X✝¹ (4 * a + 3) + 1152921513196781568 - 2 * (min (X✝¹ (4 * a)) 288230378299195392 + min (X✝¹ (4 * a + 1)) 288230378299195392 + min (X✝¹ (4 * a + 2)) 288230378299195392 + min (X✝¹ (4 * a + 3)) 288230378299195392)
  --> mass_✝ : mass✝ = ∑ j_3563 ∈ range n✝¹, CM✝ j_3563;  mean_✝ : mean✝ = X✝¹ 0 - 288230378299195392
  --> ret_✝³⁸ : test✝¹ = if e✝¹ + mass✝ ≤ 2 * mean✝ then 2 * quick✝ + 1 else sweep✝
  --> hm✝ : id ((∀ (j : ℕ), ↑(CM✝ j) = heft 4 fun i => X✝¹ (4 * j + i)) ∧ ↑mass✝ = heft (4 * n✝¹) X✝¹)
  --> I✝¹⁹ : Iter attempt✝⁷ attempt✝⁷;  I✝¹⁸ : Iter attempt✝⁷ attempt✝⁶;  I✝¹⁷ : Iter attempt✝⁷ attempt✝⁵
  --> I✝¹⁶ : Iter attempt✝⁷ attempt✝⁴;  I✝¹⁵ : Iter attempt✝⁷ attempt✝³
  --> s_✝ : s✝² = attempt✝³ (lefts✝ / pick2 % 65536 - 1 + 262144 * memo✝²);  resume cue : ℕ
  --> group_✝ : ∀ (g_3728 : ℕ), group✝ g_3728 = if g_3728 < P✝ then fiber✝ (po_patch.count_3495 b2 length✝ g_3728 / 4294967296) (min (po_patch.keep_3716 b2 length✝ th✝ trimmed✝ (g_3728 + 1) % 32) (po_patch.count_3495 b2 length✝ (g_3728 + 1) / 4294967296 - po_patch.count_3495 b2 length✝ g_3728 / 4294967296)) else 18302628885633695744
  --> small_✝ : small✝ = if n✝¹ < 1048576 then 1 else 0;  slices✝ : Slices X✝¹ fiber✝ dot✝ credit✝
  --> used : ℕ;  P_ : P = min used b2 - b3;  total_ : total = po_patch.count_3739 b3 length P / 4294967296
  --> n_ : n✝ = total;  nodeOf : ℕ → ℕ
  --> nodeOf_ : ∀ (f_3751 : ℕ), nodeOf f_3751 = trie (2 * (b3 + po_patch.down_3744 b3 length P (last - f_3751 / 4) / 256) + 1) % 4294967296 + po_patch.down_3744 b3 length P (last - f_3751 / 4) % 256 * 4 + f_3751 % 4
  --> words_✝ : words✝ = 4 * n✝
  --> D_✝ : ∀ (f_3755 : ℕ), D✝ f_3755 = if nodeOf f_3755 < trie (2 * (b3 + po_patch.down_3744 b3 length P (last - f_3755 / 4) / 256 + 1) + 1) % 4294967296 then group✝ (nodeOf f_3755 - b2) else 18302628885633695744
  --> credits_✝ : ∀ (r_3758 : ℕ), credits✝ r_3758 = ∑ f_3760 ∈ range words✝, credit✝ r_3758 (D✝ f_3760)
  --> loss_✝ : ∀ (v_3761 : ℕ), loss✝ v_3761 = mass✝ / 8 + 1025 * words✝ - credits✝ ((po_base v_3761 + 1) * (po_NP + 64))
  --> l0_✝ : l0✝ = loss✝ v0✝;  l1_✝ : l1✝ = if v1✝ = v0✝ then l0✝ else loss✝ v1✝;  e0_✝ : e0✝ = e✝¹ / 8
  --> e_✝ : e✝ = e0✝ + 2 + if v✝ = v1✝ then l1✝ else if v✝ = v0✝ then l0✝ else loss✝ v✝
  --> M_✝ : M✝ = po_cols v✝;  r2_✝ : r2✝ = (po_base v✝ + 2) * (po_NP + 64);  j1' : ℕ
  --> I✝¹⁴ : Iter vertex✝¹⁰ vertex✝¹⁰;  I✝¹³ : Iter vertex✝¹⁰ vertex✝⁹;  I✝¹² : Iter vertex✝¹⁰ vertex✝⁸
  --> I✝¹¹ : Iter vertex✝¹⁰ vertex✝⁷;  I✝¹⁰ : Iter vertex✝¹⁰ vertex✝⁶;  I✝⁹ : Iter vertex✝¹⁰ vertex✝⁵
  --> t_✝ : t✝² = vertex✝⁵ t0✝;  done_✝ : done✝ = t✝² % 2048;  r_✝ : r✝ = r2✝ + t✝¹ % 2048 * (po_NP + 64)
  --> X_✝ : ∀ (a : ℕ), X✝ a = dot✝ r✝ (D✝ a);  l : ℕ;  l_ : l = 2
  --> lefts_ : lefts = lefts✝ + po_brk v✝ (t✝¹ % 2048 - po_degree v✝) % 65536 * po_P2 (16 * l)
  --> o_✝ : o✝ = test✝
  --> ret_✝¹⁹ : vertex✝¹⁰ t✝¹ = 2048 * (memo✝¹ / 2048) + (t✝¹ % 2048 + if o✝ % 2 = 1 ∧ t✝¹ % 2048 < M✝ then 1 else 0)
  --> CM_ : ∀ (a : ℕ), CM a = X✝ (4 * a) + X✝ (4 * a + 1) + X✝ (4 * a + 2) + X✝ (4 * a + 3) + 1152921513196781568 - 2 * (min (X✝ (4 * a)) 288230378299195392 + min (X✝ (4 * a + 1)) 288230378299195392 + min (X✝ (4 * a + 2)) 288230378299195392 + min (X✝ (4 * a + 3)) 288230378299195392)
  --> mass_ : mass = ∑ j_3806 ∈ range n✝, CM j_3806;  mean : ℕ;  mean_ : mean = X✝ 0 - 288230378299195392
  --> sweep quick : ℕ;  ret_✝¹⁷ : test✝ = if e✝ + mass ≤ 2 * mean then 2 * quick + 1 else sweep
  --> hm : id ((∀ (j : ℕ), ↑(CM j) = heft 4 fun i => X✝ (4 * j + i)) ∧ ↑mass = heft (4 * n✝) X✝)
  --> longcredit : ℕ → ℕ → ℕ → ℕ → ℕ;  credit : ℕ → ℕ → ℕ;  I✝⁸ : Iter attempt✝² attempt✝²
  --> I✝⁷ : Iter attempt✝² attempt✝¹;  I✝⁶ : Iter attempt✝² attempt✝;  attempt : ℕ → ℕ
  --> I✝⁵ : Iter attempt✝² attempt;  s_ : s✝ = attempt (lefts / pick3 % 65536 - 1 + 262144 * memo✝)
  --> s d tall whole : ℕ;  trimmed' trimmed : ℕ → ℕ → ℕ;  dropped : ℕ;  group : ℕ → ℕ
  --> group_ : ∀ (g_3969 : ℕ), group g_3969 = if g_3969 < P then fiber (po_patch.count_3739 b3 length g_3969 / 4294967296) (min (po_patch.keep_3957 b3 length th trimmed (g_3969 + 1) % 32) (po_patch.count_3739 b3 length (g_3969 + 1) / 4294967296 - po_patch.count_3739 b3 length g_3969 / 4294967296)) else 18302628885633695744
  --> small : ℕ;  small_ : small = if n✝ < 1048576 then 1 else 0;  slices : Slices X✝ fiber dot credit
  --> tiled : ℕ;  tiled_ : tiled = if 0 < n ∧ 8 * n ≤ po_NP then 1 else 0;  words : ℕ
  --> words_ : words = 8 * n;  D_ : ∀ (f_3977 : ℕ), D f_3977 = group f_3977;  credits : ℕ → ℕ
  --> credits_ : ∀ (r_3979 : ℕ), credits r_3979 = ∑ f_3981 ∈ range words, credit r_3979 (D f_3981)
  --> loss : ℕ → ℕ
  --> loss_ : ∀ (v_3982 : ℕ), loss v_3982 = mass / 8 + 1025 * words - credits ((po_base v_3982 + 1) * (po_NP + 64))
  --> steady : ℕ → ℕ;  varying family : ℕ;  choose : ℕ → ℕ;  explain : ℕ → ℕ → ℕ;  v0 l0 : ℕ
  --> l0_ : l0 = loss v0;  rung1 v1 l1 : ℕ;  l1_ : l1 = if v1 = v0 then l0 else loss v1;  rung2 : ℕ
  --> e0_ : e0 = e✝ / 8;  e_ : e = e0 + 2 + if v = v1 then l1 else if v = v0 then l0 else loss v;  M : ℕ
  --> M_ : M = po_cols v;  r2 : ℕ;  r2_ : r2 = (po_base v + 2) * (po_NP + 64);  j0 j1 : ℕ
  --> I✝⁴ : Iter vertex✝⁴ vertex✝⁴;  I✝³ : Iter vertex✝⁴ vertex✝³;  I✝² : Iter vertex✝⁴ vertex✝²
  --> I✝¹ : Iter vertex✝⁴ vertex✝¹;  I✝ : Iter vertex✝⁴ vertex✝;  vertex : ℕ → ℕ;  I : Iter vertex✝⁴ vertex
  --> t_ : t✝ = vertex t0;  done : ℕ;  done_ : done = t✝ % 2048;  t : ℕ
  --> r_ : r = r2 + t % 2048 * (po_NP + 64);  X_ : ∀ (a : ℕ), X a = dot r (D a);  found o : ℕ
  --> o_ : o = test;  memo : ℕ
  --> ret_ : vertex✝⁴ t = 2048 * (memo / 2048) + (t % 2048 + if o % 2 = 1 ∧ t % 2048 < M then 1 else 0)
  --> ⊢ test % 2 = 1 → (fun x_1 X => Line (U x node 4) n X e) (po_brk v (t % 2048 - po_degree v)) X
  have ret_ := test_
  reading (have hm := eights_spec CM_ mass_; just sweep_; refine test_spec mean_ ret_ (Line.quick hm.2) ?_)
  --> CM_✝⁶ : ∀ (j_2391 : ℕ), CM✝⁶ j_2391 = X✝⁹ (4 * j_2391) + X✝⁹ (4 * j_2391 + 1) + X✝⁹ (4 * j_2391 + 2) + X✝⁹ (4 * j_2391 + 3) + 1152921513196781568 - 2 * (min (X✝⁹ (4 * j_2391)) 288230378299195392 + min (X✝⁹ (4 * j_2391 + 1)) 288230378299195392 + min (X✝⁹ (4 * j_2391 + 2)) 288230378299195392 + min (X✝⁹ (4 * j_2391 + 3)) 288230378299195392)
  --> mass_✝⁶ : mass✝⁶ = ∑ j_2399 ∈ range n✝¹¹, CM✝⁶ j_2399
  --> e_✝⁶ : e✝⁶ = (G✝⁵ + 19 * n✝¹¹ - ∑ j_2473 ∈ range n✝¹¹, safe✝¹ (CM✝⁶ j_2473) …) / 4 + 1
  --> ret_✝¹⁰² : 1 = if mass✝⁶ < 144115188075855872 ∧ (∑ i_4613 ∈ range (max 1 nKid✝¹), if nKid✝¹ ≠ 0 ∧ po_idle (po_kid0 node✝² + i_4613) ≠ 0 ∨ child✝¹ (if nKid✝¹ = 0 then node✝² else po_kid0 node✝² + i_4613) = 1 then 0 else 1) = 0 then 1 else 0
  --> h✝⁶ : 1 = child✝¹ node✝¹ ∧ In x node✝¹ ∧ mass✝⁶ < 144115188075855872 ∧ …
  --> CM_✝⁵ : ∀ (j_2614 : ℕ), CM✝⁵ j_2614 = X✝⁷ (4 * j_2614) + X✝⁷ (4 * j_2614 + 1) + X✝⁷ (4 * j_2614 + 2) + X✝⁷ (4 * j_2614 + 3) + 1152921513196781568 - 2 * (min (X✝⁷ (4 * j_2614)) 288230378299195392 + min (X✝⁷ (4 * j_2614 + 1)) 288230378299195392 + min (X✝⁷ (4 * j_2614 + 2)) 288230378299195392 + min (X✝⁷ (4 * j_2614 + 3)) 288230378299195392)
  --> mass_✝⁵ : mass✝⁵ = ∑ j_2622 ∈ range n✝⁸, CM✝⁵ j_2622
  --> e_✝⁵ : e✝⁵ = (G✝³ + 19 * n✝⁸ - ∑ j_2696 ∈ range n✝⁸, safe✝ (CM✝⁵ j_2696) …) / 4 + 1
  --> ret_✝⁹⁶ : 1 = if mass✝⁵ < 144115188075855872 ∧ (∑ i_4612 ∈ range (max 1 nKid✝), if nKid✝ ≠ 0 ∧ po_idle (po_kid0 node✝¹ + i_4612) ≠ 0 ∨ child✝ (if nKid✝ = 0 then node✝¹ else po_kid0 node✝¹ + i_4612) = 1 then 0 else 1) = 0 then 1 else 0
  --> h✝⁵ : 1 = child✝ node✝ ∧ In x node✝ ∧ mass✝⁵ < 144115188075855872 ∧ …
  --> CM_✝⁴ : ∀ (j_2837 : ℕ), CM✝⁴ j_2837 = X✝⁵ (4 * j_2837) + X✝⁵ (4 * j_2837 + 1) + X✝⁵ (4 * j_2837 + 2) + X✝⁵ (4 * j_2837 + 3) + 1152921513196781568 - 2 * (min (X✝⁵ (4 * j_2837)) 288230378299195392 + min (X✝⁵ (4 * j_2837 + 1)) 288230378299195392 + min (X✝⁵ (4 * j_2837 + 2)) 288230378299195392 + min (X✝⁵ (4 * j_2837 + 3)) 288230378299195392)
  --> mass_✝⁴ : mass✝⁴ = ∑ j_2845 ∈ range n✝⁵, CM✝⁴ j_2845
  --> e_✝⁴ : e✝⁴ = (G✝¹ + 19 * n✝⁵ - ∑ j_2919 ∈ range n✝⁵, safe (CM✝⁴ j_2919) …) / 4 + 1
  --> ret_✝⁹⁰ : 1 = if mass✝⁴ < 144115188075855872 ∧ (∑ i_4611 ∈ range (max 1 nKid), if nKid ≠ 0 ∧ po_idle (po_kid0 node✝ + i_4611) ≠ 0 ∨ child (if nKid = 0 then node✝ else po_kid0 node✝ + i_4611) = 1 then 0 else 1) = 0 then 1 else 0
  --> h✝⁴ : 1 = child node ∧ In x node ∧ mass✝⁴ < 144115188075855872 ∧ …
  --> CM_✝³ : ∀ (j_3067 : ℕ), CM✝³ j_3067 = X✝³ (4 * j_3067) + X✝³ (4 * j_3067 + 1) + X✝³ (4 * j_3067 + 2) + X✝³ (4 * j_3067 + 3) + 1152921513196781568 - 2 * (min (X✝³ (4 * j_3067)) 288230378299195392 + min (X✝³ (4 * j_3067 + 1)) 288230378299195392 + min (X✝³ (4 * j_3067 + 2)) 288230378299195392 + min (X✝³ (4 * j_3067 + 3)) 288230378299195392)
  --> mass_✝³ : mass✝³ = ∑ j_3075 ∈ range n✝³, CM✝³ j_3075;  mean_✝³ : mean✝³ = X✝³ 0 - 288230378299195392
  --> ret_✝⁸² : test✝³ = if e✝³ + mass✝³ ≤ 2 * mean✝³ then 2 * quick✝³ + 1 else sweep✝³
  --> hm✝³ : id ((∀ (j : ℕ), ↑(CM✝³ j) = heft 4 fun i => X✝³ (4 * j + i)) ∧ ↑mass✝³ = heft (4 * n✝³) X✝³)
  --> loss_✝² : ∀ (v_3273 : ℕ), loss✝² v_3273 = mass✝³ / 8 + 1025 * words✝² - credits✝² ((po_base v_3273 + 1) * (po_NP + 64))
  --> CM_✝² : ∀ (a : ℕ), CM✝² a = X✝² (4 * a) + X✝² (4 * a + 1) + X✝² (4 * a + 2) + X✝² (4 * a + 3) + 1152921513196781568 - 2 * (min (X✝² (4 * a)) 288230378299195392 + min (X✝² (4 * a + 1)) 288230378299195392 + min (X✝² (4 * a + 2)) 288230378299195392 + min (X✝² (4 * a + 3)) 288230378299195392)
  --> mass_✝² : mass✝² = ∑ j_3319 ∈ range n✝², CM✝² j_3319;  mean_✝² : mean✝² = X✝² 0 - 288230378299195392
  --> ret_✝⁶¹ : test✝² = if e✝² + mass✝² ≤ 2 * mean✝² then 2 * quick✝² + 1 else sweep✝²
  --> hm✝² : id ((∀ (j : ℕ), ↑(CM✝² j) = heft 4 fun i => X✝² (4 * j + i)) ∧ ↑mass✝² = heft (4 * n✝²) X✝²)
  --> loss_✝¹ : ∀ (v_3517 : ℕ), loss✝¹ v_3517 = mass✝² / 8 + 1025 * words✝¹ - credits✝¹ ((po_base v_3517 + 1) * (po_NP + 64))
  --> CM_✝¹ : ∀ (a : ℕ), CM✝¹ a = X✝¹ (4 * a) + X✝¹ (4 * a + 1) + X✝¹ (4 * a + 2) + X✝¹ (4 * a + 3) + 1152921513196781568 - 2 * (min (X✝¹ (4 * a)) 288230378299195392 + min (X✝¹ (4 * a + 1)) 288230378299195392 + min (X✝¹ (4 * a + 2)) 288230378299195392 + min (X✝¹ (4 * a + 3)) 288230378299195392)
  --> mass_✝¹ : mass✝¹ = ∑ j_3563 ∈ range n✝¹, CM✝¹ j_3563;  mean_✝¹ : mean✝¹ = X✝¹ 0 - 288230378299195392
  --> ret_✝⁴⁰ : test✝¹ = if e✝¹ + mass✝¹ ≤ 2 * mean✝¹ then 2 * quick✝¹ + 1 else sweep✝¹
  --> hm✝¹ : id ((∀ (j : ℕ), ↑(CM✝¹ j) = heft 4 fun i => X✝¹ (4 * j + i)) ∧ ↑mass✝¹ = heft (4 * n✝¹) X✝¹)
  --> loss_✝ : ∀ (v_3761 : ℕ), loss✝ v_3761 = mass✝¹ / 8 + 1025 * words✝ - credits✝ ((po_base v_3761 + 1) * (po_NP + 64))
  --> CM_✝ : ∀ (a : ℕ), CM✝ a = X✝ (4 * a) + X✝ (4 * a + 1) + X✝ (4 * a + 2) + X✝ (4 * a + 3) + 1152921513196781568 - 2 * (min (X✝ (4 * a)) 288230378299195392 + min (X✝ (4 * a + 1)) 288230378299195392 + min (X✝ (4 * a + 2)) 288230378299195392 + min (X✝ (4 * a + 3)) 288230378299195392)
  --> mass_✝ : mass✝ = ∑ j_3806 ∈ range n✝, CM✝ j_3806;  mean_✝ : mean✝ = X✝ 0 - 288230378299195392
  --> ret_✝¹⁹ : test✝ = if e✝ + mass✝ ≤ 2 * mean✝ then 2 * quick✝ + 1 else sweep✝
  --> hm✝ : id ((∀ (j : ℕ), ↑(CM✝ j) = heft 4 fun i => X✝ (4 * j + i)) ∧ ↑mass✝ = heft (4 * n✝) X✝)
  --> loss_ : ∀ (v_3982 : ℕ), loss v_3982 = mass✝ / 8 + 1025 * words - credits ((po_base v_3982 + 1) * (po_NP + 64))
  --> mass_ : mass = ∑ j_4028 ∈ range n, CM j_4028;  mean_ : mean = X 0 - 288230378299195392
  --> ret_ : test = if e + mass ≤ 2 * mean then 2 * quick + 1 else sweep
  --> hm : id ((∀ (j : ℕ), ↑(CM j) = heft 8 fun i => X (8 * j + i)) ∧ ↑mass = heft (8 * n) X)
  --> ⊢ sweep % 2 = 1 → (fun x_1 X => Line (U x node 4) n X e) (po_brk v (t % 2048 - po_degree v)) X
  to_attempt Line.start
  --> Y_✝¹ : ∀ (q_2477 : ℕ), Y✝¹ q_2477 = dot✝⁶ … (D✝⁵ (q_2477 / 4))
  --> Y_✝ : ∀ (q_2700 : ℕ), Y✝ q_2700 = dot✝⁵ … (D✝⁴ (q_2700 / 4))
  --> Y_ : ∀ (q_2923 : ℕ), Y q_2923 = dot✝⁴ … (D✝³ (q_2923 / 4));  I✝⁴⁵ : Iter attempt✝²¹ attempt✝²¹
  --> I✝⁴⁴ : Iter attempt✝²¹ attempt✝²⁰;  I✝⁴³ : Iter attempt✝²¹ attempt✝¹⁹
  --> I✝⁴² : Iter attempt✝²¹ attempt✝¹⁸;  I✝⁴¹ : Iter attempt✝²¹ attempt✝¹⁷
  --> s_✝³ : s✝⁸ = attempt✝¹⁷ (lefts✝² / pick0 % 65536 - 1 + 262144 * memo✝⁷)
  --> slices✝² : Slices X✝³ fiber✝² dot✝³ credit✝³
  --> credits_✝² : ∀ (r_3270 : ℕ), credits✝² r_3270 = ∑ f_3272 ∈ range words✝², credit✝³ r_3270 (D✝² f_3272)
  --> X_✝² : ∀ (a : ℕ), X✝² a = dot✝³ r✝² (D✝² a)
  --> ret_✝⁷⁰ : vertex✝²² t✝⁵ = 2048 * (memo✝⁶ / 2048) + (t✝⁵ % 2048 + if o✝² % 2 = 1 ∧ t✝⁵ % 2048 < M✝² then 1 else 0)
  --> I✝³⁴ : Iter attempt✝¹⁶ attempt✝¹⁶;  I✝³³ : Iter attempt✝¹⁶ attempt✝¹⁵
  --> I✝³² : Iter attempt✝¹⁶ attempt✝¹⁴;  I✝³¹ : Iter attempt✝¹⁶ attempt✝¹³
  --> I✝³⁰ : Iter attempt✝¹⁶ attempt✝¹²
  --> s_✝² : s✝⁶ = attempt✝¹² (lefts✝¹ / pick1 % 65536 - 1 + 262144 * memo✝⁵)
  --> slices✝¹ : Slices X✝² fiber✝¹ dot✝² credit✝²
  --> credits_✝¹ : ∀ (r_3514 : ℕ), credits✝¹ r_3514 = ∑ f_3516 ∈ range words✝¹, credit✝² r_3514 (D✝¹ f_3516)
  --> X_✝¹ : ∀ (a : ℕ), X✝¹ a = dot✝² r✝¹ (D✝¹ a)
  --> ret_✝⁴⁹ : vertex✝¹⁶ t✝³ = 2048 * (memo✝⁴ / 2048) + (t✝³ % 2048 + if o✝¹ % 2 = 1 ∧ t✝³ % 2048 < M✝¹ then 1 else 0)
  --> I✝²³ : Iter attempt✝¹¹ attempt✝¹¹;  I✝²² : Iter attempt✝¹¹ attempt✝¹⁰
  --> I✝²¹ : Iter attempt✝¹¹ attempt✝⁹;  I✝²⁰ : Iter attempt✝¹¹ attempt✝⁸;  I✝¹⁹ : Iter attempt✝¹¹ attempt✝⁷
  --> s_✝¹ : s✝⁴ = attempt✝⁷ (lefts✝ / pick2 % 65536 - 1 + 262144 * memo✝³)
  --> slices✝ : Slices X✝¹ fiber✝ dot✝¹ credit✝¹
  --> credits_✝ : ∀ (r_3758 : ℕ), credits✝ r_3758 = ∑ f_3760 ∈ range words✝, credit✝¹ r_3758 (D✝ f_3760)
  --> X_✝ : ∀ (a : ℕ), X✝ a = dot✝¹ r✝ (D✝ a)
  --> ret_✝²⁸ : vertex✝¹⁰ t✝¹ = 2048 * (memo✝² / 2048) + (t✝¹ % 2048 + if o✝ % 2 = 1 ∧ t✝¹ % 2048 < M✝ then 1 else 0)
  --> I✝¹² : Iter attempt✝⁶ attempt✝⁶;  I✝¹¹ : Iter attempt✝⁶ attempt✝⁵;  I✝¹⁰ : Iter attempt✝⁶ attempt✝⁴
  --> I✝⁹ : Iter attempt✝⁶ attempt✝³;  s_✝ : s✝² = attempt✝³ (lefts / pick3 % 65536 - 1 + 262144 * memo✝¹)
  --> slices : Slices X✝ fiber dot✝ credit✝
  --> credits_ : ∀ (r_3979 : ℕ), credits r_3979 = ∑ f_3981 ∈ range words, credit✝ r_3979 (D f_3981)
  --> X_ : ∀ (a : ℕ), X a = dot✝ r (D a)
  --> ret_✝⁸ : vertex✝⁴ t = 2048 * (memo✝ / 2048) + (t % 2048 + if o % 2 = 1 ∧ t % 2048 < M then 1 else 0)
  --> I : Iter attempt✝² attempt;  s_ : s✝ = attempt (262144 * memo)
  --> ⊢ Step 131072 (Spot (-|U x node 4|) mass (… (po_brk v (t % 2048 - po_degree v)) X)) s (attempt✝² s)
  reading just fiber_ even_ odd_ words_
  --> ha : po_axis node✝² 0 0 = a✝¹³
  --> ret_✝¹³⁴ : 1 = if (∑ n_4614 ∈ range po_nNode, if ¬(po_worker n_4614 = work ∧ po_axis n_4614 0 0 = a✝¹³) ∨ po_patchOf n_4614 = p ∧ job n_4614 = 1 then 0 else 1) = 0 then 1 else 0
  --> a_✝⁷ : a✝¹² = 4;  e0_✝¹¹ : e0✝¹¹ = po_edgeAt (6 * node✝² + a✝¹²)
  --> nE_✝⁷ : nE✝⁷ = po_nEdge (6 * node✝² + a✝¹²);  D_✝¹⁸ : D✝¹⁹ = po_nState (6 * node✝² + a✝¹²)
  --> r0_✝⁷ : r0✝⁷ = po_rowAt (po_view node✝² (ax a✝¹²));  x0_✝⁶ : x0✝⁷ = layer a✝¹²
  --> nodes_✝² : nodes✝⁷ = layer (a✝¹² + 1) - x0✝⁷;  fam_✝² : fam✝² = sp_famOf p (ax a✝¹²)
  --> suffixOk_✝² : ∀ (x_766 : ℕ), suffixOk✝² x_766 = if x_766 % 256 < sp_nMode fam✝² ∧ x_766 / 1099511627776 % 16777216 < layer (a✝¹² + 2) - layer (a✝¹² + 1) ∧ suffix (layer (a✝¹² + 1) + x_766 / 1099511627776 % 16777216) % 1099511627776 = x_766 % 1099511627776 / 256 then 1 else 0
  --> a_✝⁶ : a✝¹¹ = 3;  e0_✝¹⁰ : e0✝¹⁰ = po_edgeAt (6 * node✝² + a✝¹¹)
  --> nE_✝⁶ : nE✝⁶ = po_nEdge (6 * node✝² + a✝¹¹);  D_✝¹⁷ : D✝¹⁸ = po_nState (6 * node✝² + a✝¹¹)
  --> r0_✝⁶ : r0✝⁶ = po_rowAt (po_view node✝² (ax a✝¹¹));  x0_✝⁵ : x0✝⁶ = layer a✝¹¹
  --> nodes_✝¹ : nodes✝⁶ = layer (a✝¹¹ + 1) - x0✝⁶;  fam_✝¹ : fam✝¹ = sp_famOf p (ax a✝¹¹)
  --> suffixOk_✝¹ : ∀ (x_802 : ℕ), suffixOk✝¹ x_802 = if x_802 % 256 < sp_nMode fam✝¹ ∧ x_802 / 1099511627776 % 16777216 < layer (a✝¹¹ + 2) - layer (a✝¹¹ + 1) ∧ suffix (layer (a✝¹¹ + 1) + x_802 / 1099511627776 % 16777216) % 1099511627776 = x_802 % 1099511627776 / 256 then 1 else 0
  --> a_✝⁵ : a✝¹⁰ = 2;  e0_✝⁹ : e0✝⁹ = po_edgeAt (6 * node✝² + a✝¹⁰)
  --> nE_✝⁵ : nE✝⁵ = po_nEdge (6 * node✝² + a✝¹⁰);  D_✝¹⁶ : D✝¹⁷ = po_nState (6 * node✝² + a✝¹⁰)
  --> r0_✝⁵ : r0✝⁵ = po_rowAt (po_view node✝² (ax a✝¹⁰));  x0_✝⁴ : x0✝⁵ = layer a✝¹⁰
  --> nodes_✝ : nodes✝⁵ = layer (a✝¹⁰ + 1) - x0✝⁵;  fam_✝ : fam✝ = sp_famOf p (ax a✝¹⁰)
  --> suffixOk_✝ : ∀ (x_838 : ℕ), suffixOk✝ x_838 = if x_838 % 256 < sp_nMode fam✝ ∧ x_838 / 1099511627776 % 16777216 < layer (a✝¹⁰ + 2) - layer (a✝¹⁰ + 1) ∧ suffix (layer (a✝¹⁰ + 1) + x_838 / 1099511627776 % 16777216) % 1099511627776 = x_838 % 1099511627776 / 256 then 1 else 0
  --> a_✝⁴ : a✝⁹ = 1;  e0_✝⁸ : e0✝⁸ = po_edgeAt (6 * node✝² + a✝⁹)
  --> nE_✝⁴ : nE✝⁴ = po_nEdge (6 * node✝² + a✝⁹);  D_✝¹⁵ : D✝¹⁶ = po_nState (6 * node✝² + a✝⁹)
  --> r0_✝⁴ : r0✝⁴ = po_rowAt (po_view node✝² (ax a✝⁹));  x0_✝³ : x0✝⁴ = layer a✝⁹
  --> nodes_ : nodes✝⁴ = layer (a✝⁹ + 1) - x0✝⁴;  fam_ : fam = sp_famOf p (ax a✝⁹)
  --> suffixOk_ : ∀ (x_874 : ℕ), suffixOk x_874 = if x_874 % 256 < sp_nMode fam ∧ x_874 / 1099511627776 % 16777216 < layer (a✝⁹ + 2) - layer (a✝⁹ + 1) ∧ suffix (layer (a✝⁹ + 1) + x_874 / 1099511627776 % 16777216) % 1099511627776 = x_874 % 1099511627776 / 256 then 1 else 0
  --> a_✝³ : a✝⁸ = 0;  e0_✝⁷ : e0✝⁷ = po_edgeAt (6 * node✝² + a✝⁸)
  --> nE_✝³ : nE✝³ = po_nEdge (6 * node✝² + a✝⁸);  r0_✝³ : r0✝³ = po_rowAt (po_view node✝² (ax a✝⁸))
  --> place_✝⁶ : place✝⁶ = 128 ^ ax a✝⁸;  a_✝² : a✝⁷ = 1;  e0_✝⁶ : e0✝⁶ = po_edgeAt (6 * node✝² + a✝⁷)
  --> nE_✝² : nE✝² = po_nEdge (6 * node✝² + a✝⁷);  D_✝¹³ : D✝¹³ = po_nState (6 * node✝² + a✝⁷)
  --> r0_✝² : r0✝² = po_rowAt (po_view node✝² (ax a✝⁷));  x0_✝² : x0✝² = layer a✝⁷
  --> old✝² : D✝¹³ = po_nState (6 * node✝² + a✝⁷);  D_✝¹² : D✝¹² = po_nState (6 * node✝² + a✝⁷ + 1)
  --> place_✝⁵ : place✝⁵ = 128 ^ ax a✝⁷;  a_✝¹ : a✝⁶ = 2;  e0_✝⁵ : e0✝⁵ = po_edgeAt (6 * node✝² + a✝⁶)
  --> nE_✝¹ : nE✝¹ = po_nEdge (6 * node✝² + a✝⁶);  D_✝¹¹ : D✝¹¹ = po_nState (6 * node✝² + a✝⁶)
  --> r0_✝¹ : r0✝¹ = po_rowAt (po_view node✝² (ax a✝⁶));  x0_✝¹ : x0✝¹ = layer a✝⁶
  --> old✝¹ : D✝¹¹ = po_nState (6 * node✝² + a✝⁶);  D_✝¹⁰ : D✝¹⁰ = po_nState (6 * node✝² + a✝⁶ + 1)
  --> place_✝⁴ : place✝⁴ = 128 ^ ax a✝⁶;  a_✝ : a✝⁵ = 3;  e0_✝⁴ : e0✝⁴ = po_edgeAt (6 * node✝² + a✝⁵)
  --> nE_✝ : nE✝ = po_nEdge (6 * node✝² + a✝⁵);  D_✝⁹ : D✝⁹ = po_nState (6 * node✝² + a✝⁵)
  --> r0_✝ : r0✝ = po_rowAt (po_view node✝² (ax a✝⁵));  x0_✝ : x0✝ = layer a✝⁵
  --> old✝ : D✝⁹ = po_nState (6 * node✝² + a✝⁵);  D_✝⁸ : D✝⁸ = po_nState (6 * node✝² + a✝⁵ + 1)
  --> place_✝³ : place✝³ = 128 ^ ax a✝⁵;  a_ : a✝⁴ = 4;  e0_✝³ : e0✝³ = po_edgeAt (6 * node✝² + a✝⁴)
  --> nE_ : nE = po_nEdge (6 * node✝² + a✝⁴);  D_✝⁷ : D✝⁷ = po_nState (6 * node✝² + a✝⁴)
  --> r0_ : r0 = po_rowAt (po_view node✝² (ax a✝⁴));  x0_ : x0 = layer a✝⁴
  --> old : D✝⁷ = po_nState (6 * node✝² + a✝⁴);  D_✝⁶ : D✝⁶ = po_nState (6 * node✝² + a✝⁴ + 1)
  --> place_✝² : place✝² = 128 ^ ax a✝⁴;  D_✝⁵ : ∀ (j_2467 : ℕ), D✝⁵ j_2467 = fiber✝⁶ j_2467 …
  --> D_✝⁴ : ∀ (j_2690 : ℕ), D✝⁴ j_2690 = fiber✝⁵ j_2690 …
  --> D_✝³ : ∀ (j_2913 : ℕ), D✝³ j_2913 = fiber✝⁴ j_2913 …
  --> group_✝² : ∀ (g_3240 : ℕ), group✝² g_3240 = if g_3240 < P✝² then fiber✝³ … (min (po_patch.keep_3228 trie b0 bX th✝³ trimmed✝³ (g_3240 + 1) % 32) …) else 18302628885633695744
  --> small_✝² : small✝³ = if n✝³ < 1048576 then 1 else 0;  slices✝² : Slices X✝³ fiber✝³ dot✝³ credit✝³
  --> words_✝³ : words✝³ = 4 * n✝²
  --> credits_✝² : ∀ (r_3270 : ℕ), credits✝² r_3270 = ∑ f_3272 ∈ range words✝³, credit✝³ r_3270 (D✝² f_3272)
  --> loss_✝² : ∀ (v_3273 : ℕ), loss✝² v_3273 = mass✝³ / 8 + 1025 * words✝³ - credits✝² ((po_base v_3273 + 1) * (po_NP + 64))
  --> group_✝¹ : ∀ (g_3484 : ℕ), group✝¹ g_3484 = if g_3484 < P✝¹ then fiber✝² … (min (po_patch.keep_3472 b1 length✝¹ th✝² trimmed✝² (g_3484 + 1) % 32) …) else 18302628885633695744
  --> small_✝¹ : small✝² = if n✝² < 1048576 then 1 else 0;  slices✝¹ : Slices X✝² fiber✝² dot✝² credit✝²
  --> words_✝² : words✝² = 4 * n✝¹
  --> credits_✝¹ : ∀ (r_3514 : ℕ), credits✝¹ r_3514 = ∑ f_3516 ∈ range words✝², credit✝² r_3514 (D✝¹ f_3516)
  --> loss_✝¹ : ∀ (v_3517 : ℕ), loss✝¹ v_3517 = mass✝² / 8 + 1025 * words✝² - credits✝¹ ((po_base v_3517 + 1) * (po_NP + 64))
  --> group_✝ : ∀ (g_3728 : ℕ), group✝ g_3728 = if g_3728 < P✝ then fiber✝¹ … (min (po_patch.keep_3716 b2 length✝ th✝¹ trimmed✝¹ (g_3728 + 1) % 32) …) else 18302628885633695744
  --> small_✝ : small✝¹ = if n✝¹ < 1048576 then 1 else 0;  slices✝ : Slices X✝¹ fiber✝¹ dot✝¹ credit✝¹
  --> words_✝¹ : words✝¹ = 4 * n✝
  --> credits_✝ : ∀ (r_3758 : ℕ), credits✝ r_3758 = ∑ f_3760 ∈ range words✝¹, credit✝¹ r_3758 (D✝ f_3760)
  --> loss_✝ : ∀ (v_3761 : ℕ), loss✝ v_3761 = mass✝¹ / 8 + 1025 * words✝¹ - credits✝ ((po_base v_3761 + 1) * (po_NP + 64))
  --> group_ : ∀ (g_3969 : ℕ), group g_3969 = if g_3969 < P then fiber✝ … (min (po_patch.keep_3957 b3 length th✝ trimmed✝ (g_3969 + 1) % 32) …) else 18302628885633695744
  --> small_ : small✝ = if n✝ < 1048576 then 1 else 0;  slices : Slices X✝ fiber✝ dot✝ credit✝
  --> tiled_ : tiled✝ = if 0 < n ∧ 8 * n ≤ po_NP then 1 else 0;  words_✝ : words✝ = 8 * n
  --> credits_ : ∀ (r_3979 : ℕ), credits r_3979 = ∑ f_3981 ∈ range words✝, credit✝ r_3979 (D f_3981)
  --> loss_ : ∀ (v_3982 : ℕ), loss v_3982 = mass✝ / 8 + 1025 * words✝ - credits ((po_base v_3982 + 1) * (po_NP + 64))
  --> keep even : ℕ;  even_ : even = fiber 0 (min (keep % 32) n);  odd : ℕ
  --> odd_ : odd = fiber 1 (min (keep % 32) n);  words_ : words = 2
  to_vertex last_spec even_ odd_ words_ credits_ loss_ l0_ l1_ e0_ e_ M_ r2_ hm.2 (halves_spec longdot_ dot_ longcredit_ credit_ fiber_ hm.1)
  --> e0_✝¹² : e0✝¹² = po_edgeAt (6 * node✝² + a✝¹²)
  --> tags4_ : ∀ (i_759 : ℕ), tags4 i_759 = 2 * (… + po_edge (e0✝¹² + i_759 % nE✝⁷) / 4096 % 32) + po_wman (e0✝¹² + i_759 % nE✝⁷) % 2
  --> tot4_ : ∀ (i_761 : ℕ), tot4 i_761 = ∑ e_765 ∈ range nE✝⁷, if po_edge (e0✝¹² + e_765) % 64 = i_761 % D✝¹⁹ then … else 0
  --> tags3_ : ∀ (i_795 : ℕ), tags3 i_795 = 2 * (… + po_edge (e0✝¹¹ + i_795 % nE✝⁶) / 4096 % 32) + po_wman (e0✝¹¹ + i_795 % nE✝⁶) % 2
  --> tot3_ : ∀ (i_797 : ℕ), tot3 i_797 = ∑ e_801 ∈ range nE✝⁶, if po_edge (e0✝¹¹ + e_801) % 64 = i_797 % D✝¹⁸ then … else 0
  --> tags2_ : ∀ (i_831 : ℕ), tags2 i_831 = 2 * (… + po_edge (e0✝¹⁰ + i_831 % nE✝⁵) / 4096 % 32) + po_wman (e0✝¹⁰ + i_831 % nE✝⁵) % 2
  --> tot2_ : ∀ (i_833 : ℕ), tot2 i_833 = ∑ e_837 ∈ range nE✝⁵, if po_edge (e0✝¹⁰ + e_837) % 64 = i_833 % D✝¹⁷ then … else 0
  --> tags1_ : ∀ (i_867 : ℕ), tags1 i_867 = 2 * (… + po_edge (e0✝⁹ + i_867 % nE✝⁴) / 4096 % 32) + po_wman (e0✝⁹ + i_867 % nE✝⁴) % 2
  --> tot1_ : ∀ (i_869 : ℕ), tot1 i_869 = ∑ e_873 ∈ range nE✝⁴, if po_edge (e0✝⁹ + e_873) % 64 = i_869 % D✝¹⁶ then … else 0
  --> X_✝¹⁴ : ∀ (s_935 : ℕ), X✝¹⁴ s_935 = min 2251799813685247 (big✝³ s_935) + 2251799813685248 * (2 * (slot s_935 / 131072 % 8192) + (… + po_wman (e0✝⁸ + slot s_935 / 1073741824 % 128)) % 2)
  --> ok_✝¹⁶ : ok✝¹⁶ = if ok✝¹⁷ = 1 ∧ P✝¹⁰ < 16777216 ∧ (∑ e_940 ∈ range nE✝³, if po_edge (e0✝⁸ + po_edge (e0✝⁸ + e_940) / 64 % 64) / 131072 % 128 ≤ e_940 ∧ e_940 < po_edge (e0✝⁸ + po_edge (e0✝⁸ + e_940) / 64 % 64) / 16777216 % 128 then 0 else 1) = 0 then 1 else 0
  --> I✝⁵⁸ : ok✝⁸ = 1 → (True ∧ Bounded x node✝² layer suffix (4 + 1) L5 1 tot5) ∧ D✝⁶ = po_nState (6 * node✝² + (4 + 1)) ∧ Runs x node✝² layer suffix 4 L5 E✝ P✝⁶ D✝⁶ R (fun i => po_patch.starts_2124 P✝⁷ R✝ e0✝⁴ nE ident excess seek «open» next n✝¹³ D✝⁶ nRun (nRun - i)) X✝¹⁰ big Mass (fun x => 4611686018427387904 - Mass x) fiberOk
  --> ok_✝⁶ : ok✝⁶ = if ok✝⁷ = 1 ∧ E / po_R2 v✝⁴ < ↑G✝⁵ then 1 else 0
  --> word_✝² : ∀ (f_2324 y_2325 : ℕ), word✝² f_2324 y_2325 = if … then 288230378299195392 + po_shift (y_2325 % 9223372036854775808) (R f_2324 % 32) v✝⁴ else 288230378299195392 - po_shift (y_2325 % 9223372036854775808) (R f_2324 % 32) v✝⁴
  --> e_✝⁷ : e✝⁷ = (G✝⁵ + 19 * n✝¹¹ - ∑ j_2473 ∈ range n✝¹¹, safe✝¹ (CM✝⁶ j_2473) (bX✝⁵ + j_2473 - po_patch.trie_2357 s0✝⁵ s1✝² s2✝² s3✝² s4✝² extent✝² (2 * (po_patch.trie_2357 s0✝⁵ s1✝² s2✝² s3✝² s4✝² extent✝² (2 * (bX✝⁵ + j_2473)) / 34359738368 % 536870912) + 1) % 4294967296 + 1)) / 4 + 1
  --> G_✝⁴ : G✝⁴ = (e✝⁷ + …) * up✝¹ / down✝¹ + 1
  --> e_✝⁶ : e✝⁶ = (G✝³ + 19 * n✝⁸ - ∑ j_2696 ∈ range n✝⁸, safe✝ (CM✝⁵ j_2696) (bX✝³ + j_2696 - trie✝¹ (2 * (trie✝¹ (2 * (bX✝³ + j_2696)) / 34359738368 % 536870912) + 1) % 4294967296 + 1)) / 4 + 1
  --> G_✝² : G✝² = (e✝⁶ + …) * up✝ / down✝ + 1
  --> e_✝⁵ : e✝⁵ = (G✝¹ + 19 * n✝⁵ - ∑ j_2919 ∈ range n✝⁵, safe (CM✝⁴ j_2919) (bX✝¹ + j_2919 - trie✝ (2 * (trie✝ (2 * (bX✝¹ + j_2919)) / 34359738368 % 536870912) + 1) % 4294967296 + 1)) / 4 + 1
  --> G_✝ : G✝ = (e✝⁵ + …) * up / down + 1
  --> e_✝⁴ : e✝⁴ = G - ∑ q_3056 ∈ range (4 * n✝³), (max (X✝³ q_3056) 288230378299195392 - min (X✝³ q_3056) 288230378299195392)
  --> ret_✝⁹⁸ : test✝³ = if e✝⁴ + mass✝³ ≤ 2 * mean✝³ then 2 * quick✝³ + 1 else sweep✝³
  --> credits_✝³ : ∀ (r_3270 : ℕ), credits✝³ r_3270 = ∑ f_3272 ∈ range words✝³, credit✝³ r_3270 (D✝² f_3272)
  --> loss_✝³ : ∀ (v_3273 : ℕ), loss✝³ v_3273 = mass✝³ / 8 + 1025 * words✝³ - credits✝³ ((po_base v_3273 + 1) * (po_NP + 64))
  --> l0_✝³ : l0✝³ = loss✝³ v0✝³;  l1_✝³ : l1✝³ = if v1✝³ = v0✝³ then l0✝³ else loss✝³ v1✝³
  --> e0_✝³ : e0✝³ = e✝⁴ / 8
  --> e_✝³ : e✝³ = e0✝³ + 2 + if v✝³ = v1✝³ then l1✝³ else if v✝³ = v0✝³ then l0✝³ else loss✝³ v✝³
  --> M_✝³ : M✝³ = po_cols v✝³;  r2_✝³ : r2✝³ = (po_base v✝³ + 2) * (po_NP + 64)
  --> I✝⁴⁶ : Iter vertex✝²⁸ vertex✝²⁸;  I✝⁴⁵ : Iter vertex✝²⁸ vertex✝²⁷;  I✝⁴⁴ : Iter vertex✝²⁸ vertex✝²⁶
  --> I✝⁴³ : Iter vertex✝²⁸ vertex✝²⁵;  I✝⁴² : Iter vertex✝²⁸ vertex✝²⁴;  I✝⁴¹ : Iter vertex✝²⁸ vertex✝²³
  --> t_✝³ : t✝⁸ = vertex✝²³ t0✝³;  done_✝³ : done✝³ = t✝⁸ % 2048
  --> r_✝² : r✝² = r2✝³ + t✝⁷ % 2048 * (po_NP + 64)
  --> lefts_✝¹ : lefts✝¹ = lefts✝² + po_brk v✝³ (t✝⁷ % 2048 - po_degree v✝³) % 65536 * po_P2 (16 * l✝¹)
  --> ret_✝⁷⁹ : vertex✝²⁸ t✝⁷ = 2048 * (memo✝⁶ / 2048) + (t✝⁷ % 2048 + if o✝² % 2 = 1 ∧ t✝⁷ % 2048 < M✝³ then 1 else 0)
  --> ret_✝⁷⁷ : test✝² = if e✝³ + mass✝² ≤ 2 * mean✝² then 2 * quick✝² + 1 else sweep✝²
  --> credits_✝² : ∀ (r_3514 : ℕ), credits✝² r_3514 = ∑ f_3516 ∈ range words✝², credit✝² r_3514 (D✝¹ f_3516)
  --> loss_✝² : ∀ (v_3517 : ℕ), loss✝² v_3517 = mass✝² / 8 + 1025 * words✝² - credits✝² ((po_base v_3517 + 1) * (po_NP + 64))
  --> r_✝¹ : r✝¹ = r2✝² + t✝⁵ % 2048 * (po_NP + 64)
  --> lefts_✝ : lefts✝ = lefts✝¹ + po_brk v✝² (t✝⁵ % 2048 - po_degree v✝²) % 65536 * po_P2 (16 * l✝)
  --> ret_✝⁵⁸ : vertex✝²² t✝⁵ = 2048 * (memo✝⁴ / 2048) + (t✝⁵ % 2048 + if o✝¹ % 2 = 1 ∧ t✝⁵ % 2048 < M✝² then 1 else 0)
  --> ret_✝⁵⁶ : test✝¹ = if e✝² + mass✝¹ ≤ 2 * mean✝¹ then 2 * quick✝¹ + 1 else sweep✝¹
  --> credits_✝¹ : ∀ (r_3758 : ℕ), credits✝¹ r_3758 = ∑ f_3760 ∈ range words✝¹, credit✝¹ r_3758 (D✝ f_3760)
  --> loss_✝¹ : ∀ (v_3761 : ℕ), loss✝¹ v_3761 = mass✝¹ / 8 + 1025 * words✝¹ - credits✝¹ ((po_base v_3761 + 1) * (po_NP + 64))
  --> r_✝ : r✝ = r2✝¹ + t✝³ % 2048 * (po_NP + 64)
  --> lefts_ : lefts = lefts✝ + po_brk v✝¹ (t✝³ % 2048 - po_degree v✝¹) % 65536 * po_P2 (16 * l)
  --> ret_✝³⁷ : vertex✝¹⁶ t✝³ = 2048 * (memo✝² / 2048) + (t✝³ % 2048 + if o✝ % 2 = 1 ∧ t✝³ % 2048 < M✝¹ then 1 else 0)
  --> ret_✝³⁵ : test✝ = if e✝¹ + mass✝ ≤ 2 * mean✝ then 2 * quick✝ + 1 else sweep✝
  --> credits_✝ : ∀ (r_3979 : ℕ), credits✝ r_3979 = ∑ f_3981 ∈ range words✝, credit✝ r_3979 (D f_3981)
  --> loss_✝ : ∀ (v_3982 : ℕ), loss✝ v_3982 = mass✝ / 8 + 1025 * words✝ - credits✝ ((po_base v_3982 + 1) * (po_NP + 64))
  --> r_ : r = r2✝ + t✝¹ % 2048 * (po_NP + 64)
  --> ret_✝¹⁷ : vertex✝¹⁰ t✝¹ = 2048 * (memo✝ / 2048) + (t✝¹ % 2048 + if o % 2 = 1 ∧ t✝¹ % 2048 < M✝ then 1 else 0)
  --> ret_✝¹⁵ : test = if e✝ + mass ≤ 2 * mean then 2 * quick + 1 else sweep
  --> credits_ : ∀ (r_4190 : ℕ), credits r_4190 = credit r_4190 even + credit r_4190 odd
  --> loss_ : ∀ (v_4192 : ℕ), loss v_4192 = mass / 8 + 1025 * words - credits ((po_base v_4192 + 1) * (po_NP + 64))
  --> M_ : M = (po_cols v + 1) / 2;  I : Iter vertex✝⁴ vertex
  --> done_ : done = if t✝ % 2048 = M then po_cols v - t0 % 2048 else t✝ % 2048
  --> ⊢ Step 2048 (fun j => ∃ r, r = r2 + j * (po_NP + 64) ∧ e + max (dot r odd) (576460756598390784 - dot r odd) ≤ dot r even) t (vertex✝⁴ t)
  reading exact point_spec r_ x_ y_ low_ o_ ret_

#pace "Po.Good.start Po.Line.start Po.finish_spec Po.vertex_spec Po.point_spec Po.loss_spec Po.attempt_spec Po.layout_spec Po.line_spec Po.last_spec Po.leaf_spec Po.patch_sound"
theorem run_sound (h : run = 1) (goals : ∀ {p}, p < sp_nPatch → 0 < sp_nGoal p ∧ ∀ g < sp_nGoal p, ge_goal p g < sp_nOut p) :
    (∀ {p}, p < sp_nPatch → Pushes p fun e _ _ => e < ge_count p) ∧ (An.Checks → An.Joined ∧ ∀ p < sp_nPatch, (An.patchAt p).Valid → (An.patchAt p).Positive) := by
  obtain ⟨a, b, c, d, e, f, g, h⟩ := bit h
  --> a : po_halves = 1;  b : po_forms = 1;  c : po_biases = 1;  d : po_schemes = 1;  e : po_intervals = 1
  --> f : po_trees = 1;  g : po_automata = 1;  h : ∀ work_4617 < po_nWork, po_patch work_4617 = 1
  have H : Base := ⟨a, b, c, d, e, f, g⟩
  have job {p g} (hp : p < sp_nPatch) (hg : g < sp_nGoal p) (x : ℕ → ℝ) (le : ∀ i < 5, |x i| ≤ 1) (tie : ∀ i < 4, sp_tie p g i = 1 → x (i + 1) ≤ x i) :
      ∃ n, (Ctx x n ∧ patchOf n = p ∧ goalOf n = g) ∧ Loaded p ¬Fails x n := by
    obtain ⟨lt, w, a, b, box⟩ := bit ((bit H.trees).2.2 p hp g hg)
    --> lt : po_root p + g < po_nNode;  w : po_worker (po_root p + g) ≤ po_nWork
    --> a : po_patchOf (po_root p + g) = p;  b : po_goalOf (po_root p + g) = g
    --> box : ∀ a_376 < 5, po_lo (po_root p + g) a_376 = 0 ∧ po_hi (po_root p + g) a_376 = 1125899906842624
    refine (In.job (x := x) ⟨H, lt, le, fun i hi => ?_, by rwa [a, b]⟩ w).imp fun n c => ?_
    --> i : ℕ;  hi : i < 5
    --> ⊢ po_lo (po_root p + g) i ≤ spot 562949953421312 (x i) ∧ spot 562949953421312 (x i) < po_hi (po_root p + g) i
    · simp only [box i hi, zero_le, true_and]
      --> ⊢ spot 562949953421312 (x i) < 1125899906842624
      exact spot_lt (by push_cast; /-> ⊢ 562949953421312 * (x i + 1) ≤ 1125899906842624 -/ linarith only [(abs_le.1 (le i hi)).2])
    --> n : ℕ
    --> c : Ctx x n ∧ po_patchOf n = po_patchOf (po_root p + g) ∧ po_goalOf n = po_goalOf (po_root p + g)
    rw [a, b] at c
    --> c : Ctx x n ∧ po_patchOf n = p ∧ po_goalOf n = g
    exact ⟨c, c.2.1 ▸ patch_sound c.1 rfl (h _ c.1.work).symm⟩
  have some {p} (hp : p < sp_nPatch) := (job hp (goals hp).1 0 (by simp) (by simp)).choose_spec.2
  --> some : ∀ {p : ℕ} (hp : p < sp_nPatch), Loaded p ¬Fails 0 ⋯.choose
  refine ⟨fun hp => (some hp).1, fun K => ⟨⟨fun hp => (some hp).1, fun hp => ((some hp).2 K).1⟩, fun p hp _ g hg x dom sorted => ?_⟩⟩
  --> K : An.Checks;  p : ℕ;  hp : p < sp_nPatch;  x✝ : (An.patchAt p).Valid;  g : ℕ
  --> hg : g < (An.patchAt p).nGoal;  x : Fin 5 → Pos.Pt
  --> dom : ∀ (i : Fin 5), ((An.patchAt p).ax i).Dom (x i);  sorted : (An.patchAt p).Sorted g x
  --> ⊢ ∃ v < (An.patchAt p).nOut, (An.patchAt p).ok g v ∧ 0 < (An.patchAt p).claim v x
  obtain ⟨n, ⟨C, rfl, -⟩, -⟩ := job hp hg 0 (by simp) (by simp)
  --> n : ℕ;  C : Ctx 0 n;  hp : po_patchOf n < sp_nPatch;  x✝ : (An.patchAt (po_patchOf n)).Valid
  --> hg : g < (An.patchAt (po_patchOf n)).nGoal
  --> dom : ∀ (i : Fin 5), ((An.patchAt (po_patchOf n)).ax i).Dom (x i)
  --> sorted : (An.patchAt (po_patchOf n)).Sorted g x
  --> ⊢ ∃ v < (An.patchAt (po_patchOf n)).nOut, (An.patchAt (po_patchOf n)).ok g v ∧ 0 < (An.patchAt (po_patchOf n)).claim v x
  obtain ⟨y, rfl⟩ : ∃ y : ℕ → ℝ, x = fun i : Fin 5 => (0, y i) := ⟨fun i => (x (Fin.ofNat 5 i)).2, funext fun i =>
    have ⟨a, ha, e⟩ := axis_onto n i.2
    Prod.ext (Nat.lt_one_iff.1 ((dom i).1.trans_eq (e ▸ (C.on ha).kind.2 :))) (by simp)⟩
  --> ⊢ ∃ v < (An.patchAt (po_patchOf n)).nOut, (An.patchAt (po_patchOf n)).ok g v ∧ 0 < (An.patchAt (po_patchOf n)).claim v fun i => (0, y ↑i)
  obtain ⟨m, ⟨C, e, rfl⟩, -, h⟩ := job hp hg y (fun i hi => abs_le.2 (dom ⟨i, hi⟩).2) fun i hi h => (Prod.Lex.toLex_le_toLex'.1 (sorted ⟨i, hi⟩ h)).2 rfl
  --> g : po_automata = 1;  m : ℕ;  C : Ctx y m;  e : po_patchOf m = po_patchOf n
  --> hg : po_goalOf m < (An.patchAt (po_patchOf n)).nGoal
  --> sorted : (An.patchAt (po_patchOf n)).Sorted (po_goalOf m) fun i => (0, y ↑i)
  --> h : An.Checks → (ge_nBlock ≤ po_patchOf n → ∀ {e : ℕ}, e < ge_count (po_patchOf n) → ge_trace (po_patchOf n) 1 (ge_key (po_patchOf n) e) = ge_trace (po_patchOf n) 0 (ge_key (po_patchOf n) e)) ∧ ¬Fails y m
  --> ⊢ ∃ v < (An.patchAt (po_patchOf n)).nOut, (An.patchAt (po_patchOf n)).ok (po_goalOf m) v ∧ …
  rw [← e]
  --> ⊢ ∃ v < (An.patchAt (po_patchOf m)).nOut, (An.patchAt (po_patchOf m)).ok (po_goalOf m) v ∧ 0 < (An.patchAt (po_patchOf m)).claim v fun i => (0, y ↑i)
  refine ⟨_, C.ok.1, C.ok.2.1, (not_le.1 (h K).2).trans_eq ?_⟩
  --> ⊢ ∑ J ∈ (An.patchAt (po_patchOf m)).modes, part y m J = (An.patchAt (po_patchOf m)).claim (po_output m) fun i => (0, y ↑i)
  simp only [part, Pos.Patch.claim, mul_sum]
  exact sum_comm.trans (sum_eq fun _ _ => sum_congr rfl fun _ _ => mul_left_comm ..)

end Po
end

/-! Only for speed: the tactics below forget the simp lemmas and the algebraic instances that they don't need. -/
section -- An.Basic


/-! The game in gap coordinates `y i = x i - x (i+1)`, with steps `± dir s` (half the problem's units). -/

namespace An
open Filter Topology Problem
noncomputable section

#pace "Po.Line.start Po.finish_spec Po.vertex_spec Po.point_spec Po.loss_spec Po.attempt_spec Po.layout_spec Po.line_spec Po.last_spec Po.leaf_spec Po.patch_sound Po.run_sound"
theorem sign_mul_le (σ : Bool) (a : ℝ) : sign σ * a ≤ |a| := by simpa using le_abs_self (sign σ * a)

#pace "Po.finish_spec Po.vertex_spec Po.point_spec Po.loss_spec Po.attempt_spec Po.layout_spec Po.line_spec Po.last_spec Po.leaf_spec Po.patch_sound Po.run_sound An.sign_mul_le"
theorem tox_gaps (x : Fin 6 → ℝ) (i : Fin 6) : tox (gaps x) i = x i - (∑ j, x j) / 6 := by
  fin_cases i <;> simp [gaps_apply, tox_apply, toxCoef, Fin.sum_univ_five, Fin.sum_univ_six] <;> ring

#pace "Po.vertex_spec Po.point_spec Po.loss_spec Po.attempt_spec Po.layout_spec Po.line_spec Po.last_spec Po.leaf_spec Po.patch_sound Po.run_sound An.sign_mul_le An.tox_gaps"
theorem sum_tox (y : V) : ∑ i, tox y i = 0 := by
  have := tox_gaps (tox y) 0
  --> this : tox (gaps (tox y)) 0 = tox y 0 - (∑ j, tox y j) / 6
  rw [gaps_tox] at this
  --> this : tox y 0 = tox y 0 - (∑ j, tox y j) / 6
  linarith

#pace "Po.point_spec Po.loss_spec Po.attempt_spec Po.layout_spec Po.line_spec Po.last_spec Po.leaf_spec Po.patch_sound Po.run_sound An.sign_mul_le An.tox_gaps An.sum_tox"
theorem act_apply (g : Sym6) (y : V) : act g y = gaps fun i => tox y (g i) := rfl

#pace "Po.loss_spec Po.attempt_spec Po.layout_spec Po.line_spec Po.last_spec Po.leaf_spec Po.patch_sound Po.run_sound An.sign_mul_le An.tox_gaps An.sum_tox An.act_apply"
theorem act_gaps (g : Sym6) (x : Fin 6 → ℝ) : act g (gaps x) = gaps fun i => x (g i) := by
  ext i
  --> i : Fin 5  ⊢ (act g) (gaps x) i = gaps (fun i => x (g i)) i
  simp [act_apply, gaps_apply, tox_gaps]

#pace "Po.attempt_spec Po.layout_spec Po.line_spec Po.last_spec Po.leaf_spec Po.patch_sound Po.run_sound An.sign_mul_le An.tox_gaps An.sum_tox An.act_apply An.act_gaps"
theorem tox_act (g : Sym6) (y : V) (i : Fin 6) : tox (act g y) i = tox y (g i) := by
  simp [act_apply, tox_gaps, Equiv.sum_comp g (tox y), sum_tox]

#pace "Po.layout_spec Po.line_spec Po.last_spec Po.leaf_spec Po.patch_sound Po.run_sound An.sign_mul_le An.tox_gaps An.sum_tox An.act_apply An.act_gaps An.tox_act"
theorem act_act (g h : Sym6) (y : V) : act g (act h y) = act (h * g) y := by
  simp [act_apply g, act_apply (h * g), tox_act]

#pace "Po.line_spec Po.last_spec Po.leaf_spec Po.patch_sound Po.run_sound An.sign_mul_le An.tox_gaps An.sum_tox An.act_apply An.act_gaps An.tox_act An.act_act"
theorem act_dir (g : Sym6) (s : Ctl) : act g (dir s) = dir fun i => s (g i) := act_gaps _ _

#pace "Po.last_spec Po.leaf_spec Po.patch_sound Po.run_sound An.sign_mul_le An.tox_gaps An.sum_tox An.act_apply An.act_gaps An.tox_act An.act_act An.act_dir"
theorem dir_le_eq_single (j : Fin 5) : dir (fun i => i.1 ≤ j.1) = Pi.single j 1 := by
  ext i
  --> i : Fin 5  ⊢ dir (fun i => decide (↑i ≤ ↑j)) i = Pi.single j 1 i
  simp only [dir, gaps_apply, Pi.single_apply, Fin.ext_iff, Fin.val_succ, Fin.val_castSucc, decide_eq_true_eq]
  --> ⊢ ((if ↑i ≤ ↑j then 1 else 0) - if ↑i + 1 ≤ ↑j then 1 else 0) = if ↑i = ↑j then 1 else 0
  split_ifs <;> first | omega | norm_num

#pace "Po.leaf_spec Po.patch_sound Po.run_sound An.sign_mul_le An.tox_gaps An.sum_tox An.act_apply An.act_gaps An.tox_act An.act_act An.act_dir An.dir_le_eq_single"
theorem dir_sq_le (s : Ctl) (i : Fin 5) : dir s i ^ 2 ≤ 1 := by
  simp only [dir, gaps_apply]
  --> ⊢ ((if s i.castSucc = true then 1 else 0) - if s i.succ = true then 1 else 0) ^ 2 ≤ 1
  split_ifs <;> norm_num

#pace "Po.patch_sound Po.run_sound An.sign_mul_le An.tox_gaps An.sum_tox An.act_apply An.act_gaps An.tox_act An.act_act An.act_dir An.dir_le_eq_single An.dir_sq_le"
theorem le_top (y : V) (i : Fin 6) : tox y i ≤ top y := le_ciSup (Finite.bddAbove_range _) i

#pace "Po.run_sound An.sign_mul_le An.tox_gaps An.sum_tox An.act_apply An.act_gaps An.tox_act An.act_act An.act_dir An.dir_le_eq_single An.dir_sq_le An.le_top"
theorem top_le_add (y y' : V) : top y ≤ top y' + top (y - y') :=
  ciSup_le fun i => by simpa using add_le_add (le_top y' i) (le_top (y - y') i)

#pace "An.sign_mul_le An.tox_gaps An.sum_tox An.act_apply An.act_gaps An.tox_act An.act_act An.act_dir An.dir_le_eq_single An.dir_sq_le An.le_top An.top_le_add"
theorem top_le_sum (y : V) : top y ≤ ∑ j, |y j| := by
  refine ciSup_le fun i => ?_
  --> i : Fin 6  ⊢ tox y i ≤ ∑ j, |y j|
  rw [tox_apply]
  --> ⊢ ∑ j, toxCoef i j * y j ≤ ∑ j, |y j|
  refine Finset.sum_le_sum fun j _ => (le_abs_self _).trans ?_
  --> j : Fin 5;  x✝ : j ∈ Finset.univ  ⊢ |toxCoef i j * y j| ≤ |y j|
  rw [abs_mul]
  --> ⊢ |toxCoef i j| * |y j| ≤ |y j|
  refine mul_le_of_le_one_left (abs_nonneg _) ?_
  --> ⊢ |toxCoef i j| ≤ 1
  have h1 : (j.1 : ℝ) < 5 := by exact_mod_cast j.2
  have h0 : (0 : ℝ) ≤ j.1 := by positivity
  rw [toxCoef, abs_le]
  --> ⊢ -1 ≤ (if ↑i ≤ ↑j then 1 else 0) - (↑↑j + 1) / 6 ∧ (if ↑i ≤ ↑j then 1 else 0) - (↑↑j + 1) / 6 ≤ 1
  split_ifs <;> constructor <;> linarith

#pace "An.tox_gaps An.sum_tox An.act_apply An.act_gaps An.tox_act An.act_act An.act_dir An.dir_le_eq_single An.dir_sq_le An.le_top An.top_le_add An.top_le_sum"
theorem top_le_norm (y : V) : top y ≤ 5 * ‖y‖ :=
  (top_le_sum y).trans <| (Finset.sum_le_sum fun j _ => norm_le_pi_norm y j).trans (by simp)

#pace "An.sum_tox An.act_apply An.act_gaps An.tox_act An.act_act An.act_dir An.dir_le_eq_single An.dir_sq_le An.le_top An.top_le_add An.top_le_sum An.top_le_norm"
theorem top_act (g : Sym6) (y : V) : top (act g y) = top y := by
  simp only [top, tox_act]
  --> ⊢ ⨆ i, tox y (g i) = ⨆ i, tox y i
  exact g.surjective.iSup_comp _

#pace "An.act_apply An.act_gaps An.tox_act An.act_act An.act_dir An.dir_le_eq_single An.dir_sq_le An.le_top An.top_le_add An.top_le_sum An.top_le_norm An.top_act"
theorem sup_affine {ι : Type} [Finite ι] [Nonempty ι] (f : ι → ℝ) {m : ℝ} (hm : 0 ≤ m) (c : ℝ) :
    ⨆ s, (m * f s + c) = m * (⨆ s, f s) + c := by
  rw [Real.mul_iSup_of_nonneg hm, ciSup_add (Finite.bddAbove_range _)]

#pace "An.act_gaps An.tox_act An.act_act An.act_dir An.dir_le_eq_single An.dir_sq_le An.le_top An.top_le_add An.top_le_sum An.top_le_norm An.top_act An.sup_affine"
theorem opt_le {σ : Bool} {f g : Ctl → ℝ} {m c : ℝ} (hm : 0 ≤ m) (h : ∀ s, f s ≤ m * g s + c) :
    opt σ f ≤ m * opt σ g + c := by
  cases σ <;> simp only [opt, sign_true, sign_false, neg_mul, one_mul]
  --> ⊢ -⨆ s, -f s ≤ (m * -⨆ s, -g s) + c
  · have := ciSup_mono (Finite.bddAbove_range _) fun s => (by linarith [h s] : m * -g s + -c ≤ -f s)
    --> this : ⨆ s, m * -g s + -c ≤ ⨆ s, -f s
    rw [sup_affine _ hm] at this
    --> this : (m * ⨆ s, -g s) + -c ≤ ⨆ s, -f s
    linarith
  --> ⊢ ⨆ s, f s ≤ (m * ⨆ s, g s) + c
  · rw [← sup_affine _ hm]
    --> ⊢ ⨆ s, f s ≤ ⨆ s, m * g s + c
    exact ciSup_mono (Finite.bddAbove_range _) h

#pace "An.tox_act An.act_act An.act_dir An.dir_le_eq_single An.dir_sq_le An.le_top An.top_le_add An.top_le_sum An.top_le_norm An.top_act An.sup_affine An.opt_le"
theorem opt_le_add {σ : Bool} {f g : Ctl → ℝ} {c : ℝ} (h : ∀ s, f s ≤ g s + c) : opt σ f ≤ opt σ g + c := by
  simpa using opt_le (σ := σ) (f := f) (g := g) (c := c) zero_le_one (by simpa using h)

#pace "An.act_act An.act_dir An.dir_le_eq_single An.dir_sq_le An.le_top An.top_le_add An.top_le_sum An.top_le_norm An.top_act An.sup_affine An.opt_le An.opt_le_add"
theorem best_eq_game (T : ℕ) (x : Fin 6 → ℝ) : best T x = 2 * game T ((1 / 2 : ℝ) • gaps x) + (∑ i, x i) / 6 := by
  induction T generalizing x with
  | zero =>
    --> ⊢ best 0 x = 2 * game 0 ((1 / 2) • gaps x) + (∑ i, x i) / 6
    rw [best, game, top, ← sup_affine _ zero_le_two]
    --> ⊢ ⨆ i, x i = ⨆ s, 2 * tox ((1 / 2) • gaps x) s + (∑ i, x i) / 6
    simp [tox_gaps]
  | succ T ih =>
    --> ih : ∀ (x : Fin 6 → ℝ), best T x = 2 * game T ((1 / 2) • gaps x) + (∑ i, x i) / 6
    --> ⊢ best (T + 1) x = 2 * game (T + 1) ((1 / 2) • gaps x) + (∑ i, x i) / 6
    rw [best, game, ← sup_affine _ zero_le_two]
    --> ⊢ ⨆ s, ((best T fun i => x i + sign (s i)) + best T fun i => x i - sign (s i)) / 2 = ⨆ s, 2 * ((game T ((1 / 2) • gaps x + dir s) + game T ((1 / 2) • gaps x - dir s)) / 2) + (∑ i, x i) / 6
    refine iSup_congr fun s => ?_
    --> s : Fin 6 → Bool
    --> ⊢ ((best T fun i => x i + sign (s i)) + best T fun i => x i - sign (s i)) / 2 = 2 * ((game T ((1 / 2) • gaps x + dir s) + game T ((1 / 2) • gaps x - dir s)) / 2) + (∑ i, x i) / 6
    have h : dir s = (1 / 2 : ℝ) • gaps fun i => sign (s i) := by
      ext i
      --> i : Fin 5  ⊢ dir s i = ((1 / 2) • gaps fun i => sign (s i)) i
      simp only [dir, gaps_apply, Pi.smul_apply, sign]
      --> ⊢ ((if s i.castSucc = true then 1 else 0) - if s i.succ = true then 1 else 0) = (1 / 2) • ((if s i.castSucc = true then 1 else -1) - if s i.succ = true then 1 else -1)
      split_ifs <;> norm_num
    rw [ih, ih, h, ← smul_add, ← smul_sub, ← map_add, ← map_sub, Pi.add_def, Pi.sub_def,
      Finset.sum_add_distrib, Finset.sum_sub_distrib]
    --> ⊢ (2 * game T ((1 / 2) • gaps fun i => x i + sign (s i)) + (∑ x_1, x x_1 + ∑ x, sign (s x)) / 6 + (2 * game T ((1 / 2) • gaps fun i => x i - sign (s i)) + (∑ x_1, x x_1 - ∑ x, sign (s x)) / 6)) / 2 = 2 * ((game T ((1 / 2) • gaps fun i => x i + sign (s i)) + game T ((1 / 2) • gaps fun i => x i - sign (s i))) / 2) + (∑ i, x i) / 6
    ring

#pace "An.act_dir An.dir_le_eq_single An.dir_sq_le An.le_top An.top_le_add An.top_le_sum An.top_le_norm An.top_act An.sup_affine An.opt_le An.opt_le_add An.best_eq_game"
theorem game_le_add (T : ℕ) (y y' : V) : game T y ≤ game T y' + top (y - y') := by
  induction T generalizing y y' with
  --> ⊢ game 0 y ≤ game 0 y' + top (y - y')
  | zero => exact top_le_add y y'
  | succ T ih =>
    --> ih : ∀ (y y' : V), game T y ≤ game T y' + top (y - y')
    --> ⊢ game (T + 1) y ≤ game (T + 1) y' + top (y - y')
    rw [game, game, ciSup_add (Finite.bddAbove_range _)]
    --> ⊢ ⨆ s, (game T (y + dir s) + game T (y - dir s)) / 2 ≤ ⨆ i, (game T (y' + dir i) + game T (y' - dir i)) / 2 + top (y - y')
    refine ciSup_mono (Finite.bddAbove_range _) fun s => ?_
    --> s : Ctl
    --> ⊢ (game T (y + dir s) + game T (y - dir s)) / 2 ≤ (game T (y' + dir s) + game T (y' - dir s)) / 2 + top (y - y')
    have h1 := ih (y + dir s) (y' + dir s)
    --> h1 : game T (y + dir s) ≤ game T (y' + dir s) + top (y + dir s - (y' + dir s))
    have h2 := ih (y - dir s) (y' - dir s)
    --> h2 : game T (y - dir s) ≤ game T (y' - dir s) + top (y - dir s - (y' - dir s))
    rw [add_sub_add_right_eq_sub] at h1
    --> h1 : game T (y + dir s) ≤ game T (y' + dir s) + top (y - y')
    rw [sub_sub_sub_cancel_right] at h2
    --> h2 : game T (y - dir s) ≤ game T (y' - dir s) + top (y - y')
    linarith

#pace "An.dir_le_eq_single An.dir_sq_le An.le_top An.top_le_add An.top_le_sum An.top_le_norm An.top_act An.sup_affine An.opt_le An.opt_le_add An.best_eq_game An.game_le_add"
theorem top_le_game (T : ℕ) (y : V) : top y ≤ game T y := by
  induction T with
  --> ⊢ top y ≤ game 0 y
  | zero => exact le_rfl
  | succ T ih =>
    --> ih : top y ≤ game T y  ⊢ top y ≤ game (T + 1) y
    have : dir (fun _ => false) = 0 := by ext; /-> x✝ : Fin 5  ⊢ dir (fun x => false) x✝ = 0 x✝ -/ simp [dir, gaps_apply]
    --> this : (dir fun x => false) = 0
    exact le_ciSup_of_le (Finite.bddAbove_range _) (fun _ => false) (by simpa [this] using ih)

#pace "An.dir_sq_le An.le_top An.top_le_add An.top_le_sum An.top_le_norm An.top_act An.sup_affine An.opt_le An.opt_le_add An.best_eq_game An.game_le_add An.top_le_game"
theorem game_le_quad {r : ℝ} (hr : 0 < r) (T : ℕ) (y : V) : game T y ≤ ∑ j, (y j ^ 2 + r ^ 2 + T) / (2 * r) := by
  induction T generalizing y with
  | zero =>
    --> ⊢ game 0 y ≤ ∑ j, (y j ^ 2 + r ^ 2 + ↑0) / (2 * r)
    refine (top_le_sum y).trans (Finset.sum_le_sum fun j _ => ?_)
    --> j : Fin 5;  x✝ : j ∈ Finset.univ  ⊢ |y j| ≤ (y j ^ 2 + r ^ 2 + ↑0) / (2 * r)
    rw [le_div_iff₀ (by positivity), Nat.cast_zero]
    --> ⊢ |y j| * (2 * r) ≤ y j ^ 2 + r ^ 2 + 0
    nlinarith [sq_abs (y j), sq_nonneg (|y j| - r)]
  | succ T ih =>
    --> ih : ∀ (y : V), game T y ≤ ∑ j, (y j ^ 2 + r ^ 2 + ↑T) / (2 * r)
    --> ⊢ game (T + 1) y ≤ ∑ j, (y j ^ 2 + r ^ 2 + ↑(T + 1)) / (2 * r)
    refine ciSup_le fun s => ?_
    --> s : Ctl
    --> ⊢ (game T (y + dir s) + game T (y - dir s)) / 2 ≤ ∑ j, (y j ^ 2 + r ^ 2 + ↑(T + 1)) / (2 * r)
    grw [ih, ih, ← Finset.sum_add_distrib, Finset.sum_div]
    --> ⊢ ∑ i, (((y + dir s) i ^ 2 + r ^ 2 + ↑T) / (2 * r) + ((y - dir s) i ^ 2 + r ^ 2 + ↑T) / (2 * r)) / 2 ≤ …
    refine Finset.sum_le_sum fun j _ => ?_
    --> j : Fin 5;  x✝ : j ∈ Finset.univ
    --> ⊢ (((y + dir s) j ^ 2 + r ^ 2 + ↑T) / (2 * r) + ((y - dir s) j ^ 2 + r ^ 2 + ↑T) / (2 * r)) / 2 ≤ …
    rw [← add_div, div_right_comm]
    --> ⊢ ((y + dir s) j ^ 2 + r ^ 2 + ↑T + ((y - dir s) j ^ 2 + r ^ 2 + ↑T)) / 2 / (2 * r) ≤ …
    gcongr ?_ / _
    --> ⊢ ((y + dir s) j ^ 2 + r ^ 2 + ↑T + ((y - dir s) j ^ 2 + r ^ 2 + ↑T)) / 2 ≤ y j ^ 2 + r ^ 2 + ↑(T + 1)
    simp only [Pi.add_apply, Pi.sub_apply, Nat.cast_succ]
    --> ⊢ ((y j + dir s j) ^ 2 + r ^ 2 + ↑T + ((y j - dir s j) ^ 2 + r ^ 2 + ↑T)) / 2 ≤ y j ^ 2 + r ^ 2 + (↑T + 1)
    linarith [dir_sq_le s j]

#pace "An.le_top An.top_le_add An.top_le_sum An.top_le_norm An.top_act An.sup_affine An.opt_le An.opt_le_add An.best_eq_game An.game_le_add An.top_le_game An.game_le_quad"
theorem top_smul {r : ℝ} (hr : 0 ≤ r) (y : V) : top (r • y) = r * top y := by
  simp [top, Real.mul_iSup_of_nonneg hr]

#pace "An.top_le_add An.top_le_sum An.top_le_norm An.top_act An.sup_affine An.opt_le An.opt_le_add An.best_eq_game An.game_le_add An.top_le_game An.game_le_quad An.top_smul"
theorem scaled_le_add {T : ℕ} (hT : 0 < T) (y y' : V) : scaled T y ≤ scaled T y' + top (y - y') := by
  have hr : 0 < √T := by positivity
  unfold scaled
  --> ⊢ game T (√↑T • y) / √↑T ≤ game T (√↑T • y') / √↑T + top (y - y')
  grw [game_le_add T (√T • y) (√T • y'), ← smul_sub, top_smul hr.le]
  --> ⊢ (game T (√↑T • y') + √↑T * top (y - y')) / √↑T ≤ game T (√↑T • y') / √↑T + top (y - y')
  exact le_of_eq (by field_simp)

#pace "An.top_le_sum An.top_le_norm An.top_act An.sup_affine An.opt_le An.opt_le_add An.best_eq_game An.game_le_add An.top_le_game An.game_le_quad An.top_smul An.scaled_le_add"
theorem scaled_mem {T : ℕ} (hT : 0 < T) (y : V) : scaled T y ∈ Set.Icc (top y) (top y + 5) := by
  have hr : 0 < √T := by positivity
  constructor
  --> ⊢ top y ≤ scaled T y
  · rw [scaled, le_div_iff₀' hr, ← top_smul hr.le]
    --> ⊢ top (√↑T • y) ≤ game T (√↑T • y)
    exact top_le_game _ _
  --> ⊢ scaled T y ≤ top y + 5
  · grw [scaled_le_add hT y 0, scaled, game_le_quad hr]
    --> ⊢ (∑ j, ((√↑T • 0) j ^ 2 + √↑T ^ 2 + ↑T) / (2 * √↑T)) / √↑T + top (y - 0) ≤ top y + 5
    refine le_of_eq ?_
    --> ⊢ (∑ j, ((√↑T • 0) j ^ 2 + √↑T ^ 2 + ↑T) / (2 * √↑T)) / √↑T + top (y - 0) = top y + 5
    simp
    --> ⊢ 5 * ((↑T + ↑T) / (2 * √↑T)) / √↑T + top y = top y + 5
    field_simp
    --> ⊢ 5 * ↑T * (1 + 1) + 2 * √↑T ^ 2 * top y = 2 * √↑T ^ 2 * (top y + 5)
    simp
    --> ⊢ 5 * ↑T * (1 + 1) + 2 * ↑T * top y = 2 * ↑T * (top y + 5)
    ring

#pace "An.top_le_norm An.top_act An.sup_affine An.opt_le An.opt_le_add An.best_eq_game An.game_le_add An.top_le_game An.game_le_quad An.top_smul An.scaled_le_add An.scaled_mem"
theorem value_eq : value = limsup (fun T => 2 * scaled T 0) atTop := by
  simp [value, scaled, best_eq_game, mul_div_assoc]

#pace "An.top_act An.sup_affine An.opt_le An.opt_le_add An.best_eq_game An.game_le_add An.top_le_game An.game_le_quad An.top_smul An.scaled_le_add An.scaled_mem An.value_eq"
theorem dot_apply (y z : V) : dot y z = ∑ i, y i * z i := by simp [dot]

#pace "An.sup_affine An.opt_le An.opt_le_add An.best_eq_game An.game_le_add An.top_le_game An.game_le_quad An.top_smul An.scaled_le_add An.scaled_mem An.value_eq An.dot_apply"
theorem dot_comm (y z : V) : dot y z = dot z y := by simp [dot_apply, mul_comm]

#pace "An.opt_le An.opt_le_add An.best_eq_game An.game_le_add An.top_le_game An.game_le_quad An.top_smul An.scaled_le_add An.scaled_mem An.value_eq An.dot_apply An.dot_comm"
theorem dot_single (y : V) (i : Fin 5) : dot y (Pi.single i 1) = y i := by simp [dot_apply, Pi.single_apply]

#pace "An.opt_le_add An.best_eq_game An.game_le_add An.top_le_game An.game_le_quad An.top_smul An.scaled_le_add An.scaled_mem An.value_eq An.dot_apply An.dot_comm An.dot_single"
theorem exists_abs_eq_norm (y : V) : ∃ i, |y i| = ‖y‖ := by
  obtain ⟨i, hi⟩ := Finite.exists_max fun i => |y i|
  --> i : Fin 5;  hi : ∀ (x : Fin 5), |y x| ≤ |y i|
  exact ⟨i, le_antisymm (norm_le_pi_norm y i) ((pi_norm_le_iff_of_nonempty _).2 hi)⟩

#pace "An.best_eq_game An.game_le_add An.top_le_game An.game_le_quad An.top_smul An.scaled_le_add An.scaled_mem An.value_eq An.dot_apply An.dot_comm An.dot_single An.exists_abs_eq_norm"
theorem sq_norm_le_dot (y : V) : ‖y‖ ^ 2 ≤ dot y y := by
  obtain ⟨i, hi⟩ := exists_abs_eq_norm y
  --> i : Fin 5;  hi : |y i| = ‖y‖
  rw [← hi, sq_abs, dot_apply, sq]
  --> ⊢ y i * y i ≤ ∑ i, y i * y i
  exact Finset.single_le_sum (fun i _ => mul_self_nonneg (y i)) (Finset.mem_univ i)

#pace "An.game_le_add An.top_le_game An.game_le_quad An.top_smul An.scaled_le_add An.scaled_mem An.value_eq An.dot_apply An.dot_comm An.dot_single An.exists_abs_eq_norm An.sq_norm_le_dot"
theorem abs_dot_le (y z : V) : |dot y z| ≤ 5 * (‖y‖ * ‖z‖) := by
  grw [dot_apply, Finset.abs_sum_le_sum_abs,
    Finset.sum_le_sum fun i _ => show |y i * z i| ≤ _ from norm_mul_le_of_le (norm_le_pi_norm y i) (norm_le_pi_norm z i)]
  --> ⊢ ∑ i, ‖y‖ * ‖z‖ ≤ 5 * (‖y‖ * ‖z‖)
  simp

#pace "An.top_le_game An.game_le_quad An.top_smul An.scaled_le_add An.scaled_mem An.value_eq An.dot_apply An.dot_comm An.dot_single An.exists_abs_eq_norm An.sq_norm_le_dot An.abs_dot_le"
theorem dot_dir_le (s : Ctl) : dot (dir s) (dir s) ≤ 5 := by
  simp only [dot_apply, ← sq]
  --> ⊢ ∑ x, dir s x ^ 2 ≤ 5
  grw [Finset.sum_le_sum fun i _ => dir_sq_le s i]
  --> ⊢ ∑ i, 1 ≤ 5
  simp

end
end An

end

section -- An.Visc


/-! `limit σ = limsup (± scaled T)` is a Lipschitz viscosity subsolution of `u - x·∇u = opt σ D_v² u`. -/

namespace An
open Filter Topology Problem
noncomputable section

#pace "An.game_le_quad An.top_smul An.scaled_le_add An.scaled_mem An.value_eq An.dot_apply An.dot_comm An.dot_single An.exists_abs_eq_norm An.sq_norm_le_dot An.abs_dot_le An.dot_dir_le"
theorem ham_add_dot (σ : Bool) (A : Bilin) {η : ℝ} (hη : 0 ≤ η) : ham σ (A + η • dot) ≤ ham σ A + η * 5 :=
  opt_le_add fun s => by simpa using mul_le_mul_of_nonneg_left (dot_dir_le s) hη

variable {σ : Bool}

#pace "An.top_smul An.scaled_le_add An.scaled_mem An.value_eq An.dot_apply An.dot_comm An.dot_single An.exists_abs_eq_norm An.sq_norm_le_dot An.abs_dot_le An.dot_dir_le An.ham_add_dot"
theorem eventually_scaled_mem (σ : Bool) (y : V) :
    ∀ᶠ T in atTop, sign σ * scaled T y ∈ Set.Icc (sign σ * top y - 5) (sign σ * top y + 5) := by
  filter_upwards [eventually_gt_atTop 0] with T hT
  --> T : ℕ;  hT : 0 < T
  obtain ⟨h1, h2⟩ := scaled_mem hT y
  --> h1 : top y ≤ scaled T y;  h2 : scaled T y ≤ top y + 5
  cases σ <;> simp only [sign_true, sign_false] <;> constructor <;> linarith

#pace "An.scaled_le_add An.scaled_mem An.value_eq An.dot_apply An.dot_comm An.dot_single An.exists_abs_eq_norm An.sq_norm_le_dot An.abs_dot_le An.dot_dir_le An.ham_add_dot An.eventually_scaled_mem"
theorem bounded_scaled (σ : Bool) (y : V) : IsBoundedUnder (· ≤ ·) atTop fun T => sign σ * scaled T y :=
  isBoundedUnder_of_eventually_le ((eventually_scaled_mem σ y).mono fun _ h => h.2)

#pace "An.scaled_mem An.value_eq An.dot_apply An.dot_comm An.dot_single An.exists_abs_eq_norm An.sq_norm_le_dot An.abs_dot_le An.dot_dir_le An.ham_add_dot An.eventually_scaled_mem An.bounded_scaled"
theorem lt_of_limit_lt {y : V} {c : ℝ} (h : limit σ y < c) : ∀ᶠ T in atTop, sign σ * scaled T y < c :=
  eventually_lt_of_limsup_lt h (bounded_scaled σ y)

#pace "An.value_eq An.dot_apply An.dot_comm An.dot_single An.exists_abs_eq_norm An.sq_norm_le_dot An.abs_dot_le An.dot_dir_le An.ham_add_dot An.eventually_scaled_mem An.bounded_scaled An.lt_of_limit_lt"
theorem limit_le {y : V} {c : ℝ} (h : ∀ᶠ T in atTop, sign σ * scaled T y ≤ c) : limit σ y ≤ c :=
  limsup_le_of_le (isCoboundedUnder_le_of_eventually_le _ ((eventually_scaled_mem σ y).mono fun _ h => h.1)) h

#pace "An.dot_apply An.dot_comm An.dot_single An.exists_abs_eq_norm An.sq_norm_le_dot An.abs_dot_le An.dot_dir_le An.ham_add_dot An.eventually_scaled_mem An.bounded_scaled An.lt_of_limit_lt An.limit_le"
theorem limit_le_top (σ : Bool) (y : V) : limit σ y ≤ sign σ * top y + 5 :=
  limit_le ((eventually_scaled_mem σ y).mono fun _ h => h.2)

#pace "An.dot_comm An.dot_single An.exists_abs_eq_norm An.sq_norm_le_dot An.abs_dot_le An.dot_dir_le An.ham_add_dot An.eventually_scaled_mem An.bounded_scaled An.lt_of_limit_lt An.limit_le An.limit_le_top"
theorem limit_le_add {y y' : V} {c : ℝ} (h : ∀ T > 0, |scaled T y - scaled T y'| ≤ c) :
    limit σ y ≤ limit σ y' + c := by
  refine le_of_forall_pos_le_add fun e he => limit_le ?_
  --> e : ℝ;  he : 0 < e  ⊢ ∀ᶠ (T : ℕ) in atTop, sign σ * scaled T y ≤ limit σ y' + c + e
  filter_upwards [lt_of_limit_lt (lt_add_of_pos_right (limit σ y') he), eventually_gt_atTop 0] with T h1 hT
  --> T : ℕ;  h1 : sign σ * scaled T y' < limit σ y' + e;  hT : 0 < T
  linarith [h T hT, sign_mul_le σ (scaled T y - scaled T y')]

#pace "An.dot_single An.exists_abs_eq_norm An.sq_norm_le_dot An.abs_dot_le An.dot_dir_le An.ham_add_dot An.eventually_scaled_mem An.bounded_scaled An.lt_of_limit_lt An.limit_le An.limit_le_top An.limit_le_add"
theorem lipschitz_limit (σ : Bool) : LipschitzWith 5 (limit σ) := by
  refine .of_le_add_mul _ fun y y' => limit_le_add fun T hT => ?_
  --> y y' : V;  T : ℕ;  hT : T > 0  ⊢ |scaled T y - scaled T y'| ≤ ↑5 * dist y y'
  have h (y y' : V) : scaled T y - scaled T y' ≤ 5 * dist y y' := by
    linarith [scaled_le_add hT y y', top_le_norm (y - y'), dist_eq_norm y y']
  exact abs_sub_le_iff.2 ⟨h y y', dist_comm y y' ▸ h y' y⟩

#pace "An.exists_abs_eq_norm An.sq_norm_le_dot An.abs_dot_le An.dot_dir_le An.ham_add_dot An.eventually_scaled_mem An.bounded_scaled An.lt_of_limit_lt An.limit_le An.limit_le_top An.limit_le_add An.lipschitz_limit"
theorem value_le_limit (σ : Bool) : sign σ * value ≤ 2 * limit σ 0 := by
  refine le_of_forall_pos_le_add fun e he => ?_
  --> e : ℝ;  he : 0 < e  ⊢ sign σ * value ≤ 2 * limit σ 0 + e
  have h := lt_of_limit_lt (lt_add_of_pos_right (limit σ 0) (half_pos he))
  --> h : ∀ᶠ (T : ℕ) in atTop, sign σ * scaled T 0 < limit σ 0 + e / 2
  have hb : ∀ᶠ T in atTop, 2 * scaled T 0 ∈ Set.Icc (2 * top 0) (2 * (top 0 + 5)) :=
    (eventually_gt_atTop 0).mono fun T hT => by simpa using scaled_mem hT 0
  rw [value_eq]
  --> ⊢ sign σ * limsup (fun T => 2 * scaled T 0) atTop ≤ 2 * limit σ 0 + e
  cases σ <;> simp only [sign_true, sign_false, neg_mul, one_mul] at h ⊢
  --> h : ∀ᶠ (T : ℕ) in atTop, -scaled T 0 < limit false 0 + e / 2
  --> ⊢ -limsup (fun T => 2 * scaled T 0) atTop ≤ 2 * limit false 0 + e
  · exact neg_le.1 <| le_limsup_of_frequently_le (h.mono fun _ h => by linarith).frequently
      (isBoundedUnder_of_eventually_le (hb.mono fun _ h => h.2))
  --> h : ∀ᶠ (T : ℕ) in atTop, scaled T 0 < limit true 0 + e / 2
  --> ⊢ limsup (fun T => 2 * scaled T 0) atTop ≤ 2 * limit true 0 + e
  · exact limsup_le_of_le (isCoboundedUnder_le_of_eventually_le _ (hb.mono fun _ h => h.1))
      (h.mono fun _ h => by linarith)

#pace "An.sq_norm_le_dot An.abs_dot_le An.dot_dir_le An.ham_add_dot An.eventually_scaled_mem An.bounded_scaled An.lt_of_limit_lt An.limit_le An.limit_le_top An.limit_le_add An.lipschitz_limit An.value_le_limit"
theorem sign_game_succ (σ : Bool) (T : ℕ) (y : V) : sign σ * game (T + 1) y =
    opt σ fun s => (sign σ * game T (y + dir s) + sign σ * game T (y + -dir s)) / 2 := by
  simp only [opt, game, ← mul_add, mul_div_assoc, sign_sign, sub_eq_add_neg]

#pace "An.abs_dot_le An.dot_dir_le An.ham_add_dot An.eventually_scaled_mem An.bounded_scaled An.lt_of_limit_lt An.limit_le An.limit_le_top An.limit_le_add An.lipschitz_limit An.value_le_limit An.sign_game_succ"
theorem tendsto_sqrt_nat : Tendsto (fun T : ℕ => √T) atTop atTop :=
  Real.tendsto_sqrt_atTop.comp tendsto_natCast_atTop_atTop

#pace "An.dot_dir_le An.ham_add_dot An.eventually_scaled_mem An.bounded_scaled An.lt_of_limit_lt An.limit_le An.limit_le_top An.limit_le_add An.lipschitz_limit An.value_le_limit An.sign_game_succ An.tendsto_sqrt_nat"
theorem tendsto_sqrt_ratio : Tendsto (fun T : ℕ => √(T + 1 : ℕ) / √T) atTop (𝓝 1) := by
  have := ((tendsto_const_div_atTop_nhds_zero_nat (1 : ℝ)).const_add 1).sqrt
  --> this : Tendsto (fun x => √(1 + 1 / ↑x)) atTop (𝓝 √(1 + 0))
  rw [add_zero, Real.sqrt_one] at this
  --> this : Tendsto (fun x => √(1 + 1 / ↑x)) atTop (𝓝 1)
  refine this.congr' ((eventually_gt_atTop 0).mono fun T hT => ?_)
  --> T : ℕ;  hT : 0 < T  ⊢ √(1 + 1 / ↑T) = (fun T => √↑(T + 1) / √↑T) T
  dsimp only
  --> ⊢ √(1 + 1 / ↑T) = √↑(T + 1) / √↑T
  rw [← Real.sqrt_div (by positivity), Nat.cast_succ, one_add_div (by positivity)]

#pace "An.ham_add_dot An.eventually_scaled_mem An.bounded_scaled An.lt_of_limit_lt An.limit_le An.limit_le_top An.limit_le_add An.lipschitz_limit An.value_le_limit An.sign_game_succ An.tendsto_sqrt_nat An.tendsto_sqrt_ratio"
/-- Barles–Souganidis: `game T ≤ √T (φ - κ) + K` propagates on `√T • N`. -/
theorem limit_lt_quad {φ : V → ℝ} {a : ℝ} {p : Form} {A : Bilin} (hφ : ∀ y, φ y = a + p y + A y y / 2)
    {x : V} {N : Set V} (hN : N ∈ 𝓝 x) (hc : IsCompact N) (hlt : ∀ y ∈ N, y ≠ x → limit σ y < φ y)
    (hA : ham σ A < a - A x x / 2) : limit σ x < φ x := by
  have cφ : Continuous φ := by rw [funext hφ]; /-> ⊢ Continuous fun x => a + p x + (A x) x / 2 -/ fun_prop
  let Bd (κ K : ℝ) (T : ℕ) (y : V) : Prop := sign σ * game T (√T • y) ≤ √T * (φ y - κ) + K
  have hBd {κ K T y} (hT : 0 < T) : Bd κ K T y ↔ sign σ * scaled T y ≤ φ y - κ + K / √T := by
    simp only [Bd, scaled]
    --> ⊢ sign σ * game T (√↑T • y) ≤ √↑T * (φ y - κ) + K ↔ sign σ * (game T (√↑T • y) / √↑T) ≤ φ y - κ + K / √↑T
    field_simp
  have step : ∀ᶠ q : (ℝ × ℕ) × V in (𝓝 0 ×ˢ atTop) ×ˢ 𝓝ˢ N,
      ∀ K ≥ 0, (∀ y ∈ N, Bd q.1.1 K q.1.2 y) → Bd q.1.1 K (q.1.2 + 1) q.2 := by
    refine hc.mem_prod_nhdsSet_of_forall fun y0 hy0 => ?_
    --> y0 : V;  hy0 : y0 ∈ N  ⊢ {x | (fun q => …) x} ∈ (𝓝 0 ×ˢ atTop) ×ˢ 𝓝 y0
    set l : Filter ((ℝ × ℕ) × V) := (𝓝 0 ×ˢ atTop) ×ˢ 𝓝 y0
    --> ⊢ {x | (fun q => ∀ K ≥ 0, (∀ y ∈ N, Bd q.1.1 K q.1.2 y) → Bd q.1.1 K (q.1.2 + 1) q.2) x} ∈ l
    have tκ : Tendsto (·.1.1) l (𝓝 0) := tendsto_fst.fst
    have tT : Tendsto (·.1.2) l atTop := tendsto_fst.snd
    have ty : Tendsto (·.2) l (𝓝 y0) := tendsto_snd
    by_cases hx : y0 = x
    --> hx : y0 = x
    · subst hx
      --> hN : N ∈ 𝓝 y0;  hlt : ∀ y ∈ N, y ≠ y0 → limit σ y < φ y;  hA : ham σ A < a - (A y0) y0 / 2
      have tr := tendsto_sqrt_ratio.comp tT
      --> tr : Tendsto ((fun T => √↑(T + 1) / √↑T) ∘ fun x => x.1.2) l (𝓝 1)
      have h1 (v : V) := ((tr.smul ty).add ((tendsto_sqrt_nat.comp tT).inv_tendsto_atTop.smul_const v)).eventually_mem
        (s := N) (by simpa using hN)
      --> h1 : ∀ (v : V), ∀ᶠ (x : (ℝ × ℕ) × V) in l, ((fun T => √↑(T + 1) / √↑T) ∘ fun x => x.1.2) x • x.2 + ((fun T => √↑T) ∘ fun x => x.1.2)⁻¹ x • v ∈ N
      have h2 := ((((tr.const_add 1).mul_const (ham σ A / 2)).add tκ).add
        (tr.mul (((by fun_prop : Continuous fun y => A y y / 2).tendsto y0).comp ty))).eventually_lt_const
        (u := a) (by linarith)
      --> h2 : ∀ᶠ (a_1 : (ℝ × ℕ) × V) in l, (1 + ((fun T => √↑(T + 1) / √↑T) ∘ fun x => x.1.2) a_1) * (ham σ A / 2) + a_1.1.1 + ((fun T => √↑(T + 1) / √↑T) ∘ fun x => x.1.2) a_1 * ((fun y => (A y) y / 2) ∘ fun x => x.2) a_1 < a
      filter_upwards [eventually_all.2 fun s => (h1 (dir s)).and (h1 (-dir s)), h2, tT.eventually_gt_atTop 0]
      rintro ⟨⟨κ, T⟩, y⟩ h1 h2 hT K - ih
      --> y : V;  κ : ℝ;  T : ℕ
      --> h1 : ∀ (i : Ctl), … ((κ, T), y) • ((κ, T), y).2 + ((fun T => √↑T) ∘ fun x => x.1.2)⁻¹ ((κ, T), y) • dir i ∈ N ∧ ((fun T => √↑(T + 1) / √↑T) ∘ fun x => x.1.2) ((κ, T), y) • ((κ, T), y).2 + ((fun T => √↑T) ∘ fun x => x.1.2)⁻¹ ((κ, T), y) • -dir i ∈ N
      --> h2 : (1 + … ((κ, T), y)) * (ham σ A / 2) + ((κ, T), y).1.1 + … ((κ, T), y) * … ((κ, T), y) < a
      --> hT : 0 < ((κ, T), y).1.2;  K : ℝ;  ih : ∀ y_1 ∈ N, Bd ((κ, T), y).1.1 K ((κ, T), y).1.2 y_1
      --> ⊢ Bd ((κ, T), y).1.1 K (((κ, T), y).1.2 + 1) ((κ, T), y).2
      dsimp only [Function.comp_apply, Pi.inv_apply, Bd] at h1 h2 hT ih ⊢
      --> h1 : ∀ (i : Ctl), (√↑(T + 1) / √↑T) • y + (√↑T)⁻¹ • dir i ∈ N ∧ (√↑(T + 1) / √↑T) • y + (√↑T)⁻¹ • -dir i ∈ N
      --> h2 : (1 + √↑(T + 1) / √↑T) * (ham σ A / 2) + κ + √↑(T + 1) / √↑T * ((A y) y / 2) < a;  hT : 0 < T
      --> ih : ∀ y ∈ N, sign σ * game T (√↑T • y) ≤ √↑T * (φ y - κ) + K
      --> ⊢ sign σ * game (T + 1) (√↑(T + 1) • y) ≤ √↑(T + 1) * (φ y - κ) + K
      have hr : 0 < √T := by positivity
      have hr' : √T ≤ √(T + 1 : ℕ) := by gcongr; /-> ⊢ T ≤ T + 1 -/ omega
      have hsq : 1 = √(T + 1 : ℕ) ^ 2 - √T ^ 2 := by rw [Real.sq_sqrt (by positivity)]; /-> ⊢ 1 = ↑(T + 1) - √↑T ^ 2 -/ simp
      generalize √(T + 1 : ℕ) = r' at h1 h2 hr' hsq ⊢
      --> r' : ℝ
      --> h1 : ∀ (i : Ctl), (r' / √↑T) • y + (√↑T)⁻¹ • dir i ∈ N ∧ (r' / √↑T) • y + (√↑T)⁻¹ • -dir i ∈ N
      --> h2 : (1 + r' / √↑T) * (ham σ A / 2) + κ + r' / √↑T * ((A y) y / 2) < a;  hr' : √↑T ≤ r'
      --> hsq : 1 = r' ^ 2 - √↑T ^ 2  ⊢ sign σ * game (T + 1) (r' • y) ≤ r' * (φ y - κ) + K
      generalize √T = r at h1 h2 hr hr' hsq ih
      --> r : ℝ;  h1 : ∀ (i : Ctl), (r' / r) • y + r⁻¹ • dir i ∈ N ∧ (r' / r) • y + r⁻¹ • -dir i ∈ N
      --> h2 : (1 + r' / r) * (ham σ A / 2) + κ + r' / r * ((A y) y / 2) < a;  hr : 0 < r;  hr' : r ≤ r'
      --> hsq : 1 = r' ^ 2 - r ^ 2;  ih : ∀ y ∈ N, sign σ * game T (r • y) ≤ r * (φ y - κ) + K
      have e (v : V) : r • ((r' / r) • y + r⁻¹ • v) = r' • y + v := by match_scalars <;> field_simp
      rw [sign_game_succ]
      --> ⊢ (opt σ fun s => (sign σ * game T (r' • y + dir s) + sign σ * game T (r' • y + -dir s)) / 2) ≤ r' * (φ y - κ) + K
      refine (opt_le (m := 1 / (2 * r)) (g := fun s => A (dir s) (dir s))
        (c := r * (φ ((r' / r) • y) - κ) + K) (by positivity) fun s => ?_).trans ?_
      --> s : Ctl  ⊢ … ≤ 1 / (2 * r) * (A (dir s)) (dir s) + (r * (φ ((r' / r) • y) - κ) + K)
      · grw [← e, ← e, ih _ (h1 s).1, ih _ (h1 s).2]
        --> ⊢ (r * (φ ((r' / r) • y + r⁻¹ • dir s) - κ) + K + (r * (φ ((r' / r) • y + r⁻¹ • -dir s) - κ) + K)) / 2 ≤ …
        refine le_of_eq ?_
        --> ⊢ (r * (φ ((r' / r) • y + r⁻¹ • dir s) - κ) + K + (r * (φ ((r' / r) • y + r⁻¹ • -dir s) - κ) + K)) / 2 = 1 / (2 * r) * (A (dir s)) (dir s) + (r * (φ ((r' / r) • y) - κ) + K)
        simp [hφ]
        field_simp
        ring
      --> ⊢ (1 / (2 * r) * opt σ fun s => (A (dir s)) (dir s)) + (r * (φ ((r' / r) • y) - κ) + K) ≤ r' * (φ y - κ) + K
      · refine le_of_sub_nonneg ((mul_nonneg (sub_nonneg.2 hr') (sub_nonneg.2 h2.le)).trans_eq ?_)
        --> ⊢ (r' - r) * (a - ((1 + r' / r) * (ham σ A / 2) + κ + r' / r * ((A y) y / 2))) = r' * (φ y - κ) + K - (… + (r * (φ ((r' / r) • y) - κ) + K))
        conv_rhs => rw [hsq]
        --> ⊢ … = r' * (φ y - κ) + K - (((r' ^ 2 - r ^ 2) / (2 * r) * opt σ fun s => (A (dir s)) (dir s)) + (r * (φ ((r' / r) • y) - κ) + K))
        simp [hφ, ham]
        --> ⊢ (r' - r) * (a - ((1 + r' / r) * ((opt σ fun s => (A (dir s)) (dir s)) / 2) + κ + r' / r * ((A y) y / 2))) = r' * (a + p y + (A y) y / 2 - κ) + K - (… + (r * (a + r' / r * p y + r' / r * (r' / r * (A y) y) / 2 - κ) + K))
        field_simp
        --> ⊢ (r' - r) * (r * a * 2 - (((r + r') * opt σ fun s => (A (dir s)) (dir s)) + r * 2 * κ + r' * (A y) y)) = r * (r' * (2 * (a + p y) + (A y) y - 2 * κ) + 2 * K) - (… * (r' ^ 2 - r ^ 2) + (r * 2 * (r * a + r' * p y) + r' ^ 2 * (A y) y - r ^ 2 * 2 * κ + r * 2 * K))
        ring
    --> hx : ¬y0 = x
    · obtain ⟨c, h1, h2⟩ := exists_between (hlt y0 hy0 hx)
      --> c : ℝ;  h1 : limit σ y0 < c;  h2 : c < φ y0
      filter_upwards [((tendsto_add_atTop_nat 1).comp tT).eventually (lt_of_limit_lt h1),
        ((((cφ.tendsto y0).comp ty).sub tκ).sub ((ty.sub_const y0).norm.const_mul 5)).eventually_const_lt
          (u := c) (by simpa using h2)]
      --> ⊢ ∀ (a : (ℝ × ℕ) × V), sign σ * scaled (((fun a => a + 1) ∘ fun x => x.1.2) a) y0 < c → c < (φ ∘ fun x => x.2) a - a.1.1 - 5 * ‖a.2 - y0‖ → ∀ K ≥ 0, (∀ y ∈ N, Bd a.1.1 K a.1.2 y) → Bd a.1.1 K (a.1.2 + 1) a.2
      rintro ⟨⟨κ, T⟩, y⟩ h1 h2 K hK -
      --> y : V;  κ : ℝ;  T : ℕ;  h1 : sign σ * scaled (((fun a => a + 1) ∘ fun x => x.1.2) ((κ, T), y)) y0 < c
      --> h2 : c < (φ ∘ fun x => x.2) ((κ, T), y) - ((κ, T), y).1.1 - 5 * ‖((κ, T), y).2 - y0‖;  K : ℝ
      --> hK : K ≥ 0  ⊢ Bd ((κ, T), y).1.1 K (((κ, T), y).1.2 + 1) ((κ, T), y).2
      dsimp only [Function.comp_apply] at h1 h2 ⊢
      --> h1 : sign σ * scaled (T + 1) y0 < c;  h2 : c < φ y - κ - 5 * ‖y - y0‖  ⊢ Bd κ K (T + 1) y
      refine (hBd T.succ_pos).2 (le_add_of_le_of_nonneg ?_ (by positivity))
      --> ⊢ sign σ * scaled T.succ y ≤ φ y - κ
      have h3 := scaled_le_add T.add_one_pos y y0
      --> h3 : scaled (T + 1) y ≤ scaled (T + 1) y0 + top (y - y0)
      have h4 := scaled_le_add T.add_one_pos y0 y
      --> h4 : scaled (T + 1) y0 ≤ scaled (T + 1) y + top (y0 - y)
      grw [top_le_norm] at h3 h4
      --> h3 : scaled (T + 1) y ≤ scaled (T + 1) y0 + 5 * ‖y - y0‖
      --> h4 : scaled (T + 1) y0 ≤ scaled (T + 1) y + 5 * ‖y0 - y‖
      cases σ <;> simp only [sign_true, sign_false] at h1 ⊢ <;> linarith [norm_sub_rev y y0]
  obtain ⟨κ, hκ, h⟩ := step.curry.curry.exists_gt
  --> κ : ℝ;  hκ : 0 < κ
  --> h : ∀ᶠ (y : ℕ) in atTop, ∀ᶠ (y_1 : V) in 𝓝ˢ N, ∀ K ≥ 0, (∀ y_2 ∈ N, Bd ((κ, y), y_1).1.1 K ((κ, y), y_1).1.2 y_2) → Bd ((κ, y), y_1).1.1 K (((κ, y), y_1).1.2 + 1) ((κ, y), y_1).2
  obtain ⟨T0, hT0⟩ := eventually_atTop.1 h
  --> T0 : ℕ
  --> hT0 : ∀ (b : ℕ), T0 ≤ b → ∀ᶠ (y : V) in 𝓝ˢ N, ∀ K ≥ 0, (∀ y_1 ∈ N, Bd ((κ, b), y).1.1 K ((κ, b), y).1.2 y_1) → Bd ((κ, b), y).1.1 K (((κ, b), y).1.2 + 1) ((κ, b), y).2
  obtain ⟨K, hK0, hK⟩ := (hc.bddAbove_image (f := fun y => sign σ * game T0 0 + 5 * ‖√T0 • y‖ - √T0 * (φ y - κ))
    (by fun_prop)).exists_ge 0
  --> K : ℝ;  hK0 : 0 ≤ K
  --> hK : ∀ y ∈ (fun y => sign σ * game T0 0 + 5 * ‖√↑T0 • y‖ - √↑T0 * (φ y - κ)) '' N, y ≤ K
  have all : ∀ T ≥ T0, ∀ y ∈ N, Bd κ K T y := by
    refine Nat.le_induction (fun y hy => ?_) fun T hT ih y hy => (hT0 T hT).self_of_nhdsSet y hy K hK0 ih
    --> y : V;  hy : y ∈ N  ⊢ Bd κ K T0 y
    have h1 := hK _ (Set.mem_image_of_mem _ hy)
    --> h1 : sign σ * game T0 0 + 5 * ‖√↑T0 • y‖ - √↑T0 * (φ y - κ) ≤ K
    have h3 := game_le_add T0 (√T0 • y) 0
    --> h3 : game T0 (√↑T0 • y) ≤ game T0 0 + top (√↑T0 • y - 0)
    have h4 := game_le_add T0 0 (√T0 • y)
    --> h4 : game T0 0 ≤ game T0 (√↑T0 • y) + top (0 - √↑T0 • y)
    grw [top_le_norm] at h3 h4
    --> h3 : game T0 (√↑T0 • y) ≤ game T0 0 + 5 * ‖√↑T0 • y - 0‖
    --> h4 : game T0 0 ≤ game T0 (√↑T0 • y) + 5 * ‖0 - √↑T0 • y‖
    simp only [sub_zero, zero_sub, norm_neg] at h3 h4
    --> h3 : game T0 (√↑T0 • y) ≤ game T0 0 + 5 * ‖√↑T0 • y‖
    --> h4 : game T0 0 ≤ game T0 (√↑T0 • y) + 5 * ‖√↑T0 • y‖
    cases σ <;> simp only [Bd, sign_true, sign_false] at h1 ⊢ <;> linarith
  refine (limit_le (c := φ x - κ / 2) ?_).trans_lt (by linarith)
  --> ⊢ ∀ᶠ (T : ℕ) in atTop, sign σ * scaled T x ≤ φ x - κ / 2
  filter_upwards [eventually_gt_atTop T0, (tendsto_sqrt_nat.const_div_atTop K).eventually_lt_const (half_pos hκ)]
    with T hT h
  --> T : ℕ;  hT : T0 < T;  h : K / √↑T < κ / 2
  linarith [(hBd (by omega)).1 (all T hT.le x (mem_of_mem_nhds hN))]

#pace "An.eventually_scaled_mem An.bounded_scaled An.lt_of_limit_lt An.limit_le An.limit_le_top An.limit_le_add An.lipschitz_limit An.value_le_limit An.sign_game_succ An.tendsto_sqrt_nat An.tendsto_sqrt_ratio An.limit_lt_quad"
theorem visc_limit (σ : Bool) : Visc σ (limit σ) := by
  intro x p A h
  --> x : V;  p : Form;  A : Bilin;  h : ∀ᶠ (z : V) in 𝓝 0, limit σ (x + z) ≤ limit σ x + p z + (A z) z / 2
  --> ⊢ limit σ x - p x ≤ ham σ A
  refine le_of_forall_pos_le_add fun e he => le_of_not_gt fun hlt => ?_
  --> e : ℝ;  he : 0 < e;  hlt : ham σ A + e < limit σ x - p x  ⊢ False
  have hB := ham_add_dot σ A (η := e / 5) (by positivity)
  --> hB : ham σ (A + (e / 5) • dot) ≤ ham σ A + e / 5 * 5
  generalize hBA : A + (e / 5) • dot = B at hB
  --> B : Bilin;  hBA : A + (e / 5) • dot = B;  hB : ham σ B ≤ ham σ A + e / 5 * 5
  obtain ⟨N, hN, hsub, hc⟩ := local_compact_nhds
    ((tendsto_sub_nhds_zero_iff.2 (tendsto_id (x := 𝓝 x))).eventually h)
  --> N : Set V;  hN : N ∈ 𝓝 x
  --> hsub : N ⊆ {x_1 | (fun x_2 => limit σ (x + (id x_2 - x)) ≤ limit σ x + p (id x_2 - x) + (A (id x_2 - x)) (id x_2 - x) / 2) x_1}
  --> hc : IsCompact N
  have := limit_lt_quad (σ := σ) (φ := fun y => limit σ x + p (y - x) + B (y - x) (y - x) / 2)
    (a := limit σ x - p x + B x x / 2) (p := p - (1 / 2 : ℝ) • (B x + B.flip x)) (A := B)
    (fun y => by simp; ring) hN hc (fun y hy hne => ?_) (by linarith)
  --> this : limit σ x < limit σ x + p (x - x) + (B (x - x)) (x - x) / 2
  · simp at this
  --> y : V;  hy : y ∈ N;  hne : y ≠ x  ⊢ limit σ y < limit σ x + p (y - x) + (B (y - x)) (y - x) / 2
  · have h1 : limit σ (x + (y - x)) ≤ _ := hsub hy
    --> h1 : limit σ (x + (y - x)) ≤ limit σ x + p (id y - x) + (A (id y - x)) (id y - x) / 2
    have h2 := (pow_pos (norm_sub_pos_iff.2 hne) 2).trans_le (sq_norm_le_dot _)
    --> h2 : 0 < (dot (y - x)) (y - x)
    simp only [add_sub_cancel, id] at h1
    --> h1 : limit σ y ≤ limit σ x + p (y - x) + (A (y - x)) (y - x) / 2
    simp only [← hBA, add_apply, smul_apply, smul_eq_mul]
    --> ⊢ limit σ y < limit σ x + p (y - x) + ((A (y - x)) (y - x) + e / 5 * (dot (y - x)) (y - x)) / 2
    linarith [mul_pos he h2]

#pace "An.bounded_scaled An.lt_of_limit_lt An.limit_le An.limit_le_top An.limit_le_add An.lipschitz_limit An.value_le_limit An.sign_game_succ An.tendsto_sqrt_nat An.tendsto_sqrt_ratio An.limit_lt_quad An.visc_limit"
theorem Barrier.add {R S : V → ℝ} (hR : Barrier R) (hS : Barrier S) : Barrier (R + S) := by
  refine ⟨⟨_, hR.1.choose_spec.add hS.1.choose_spec⟩, fun x => ?_⟩
  --> x : V
  --> ⊢ ∃ p A, (∀ (z : V), (R + S) (x + z) ≤ (R + S) x + p z + (A z) z / 2) ∧ ∀ (s : Ctl), (A (dir s)) (dir s) ≤ (R + S) x - p x
  obtain ⟨p, A, h1, h2⟩ := hR.2 x
  --> p : Form;  A : Bilin;  h1 : ∀ (z : V), R (x + z) ≤ R x + p z + (A z) z / 2
  --> h2 : ∀ (s : Ctl), (A (dir s)) (dir s) ≤ R x - p x
  obtain ⟨q, B, h3, h4⟩ := hS.2 x
  --> q : Form;  B : Bilin;  h3 : ∀ (z : V), S (x + z) ≤ S x + q z + (B z) z / 2
  --> h4 : ∀ (s : Ctl), (B (dir s)) (dir s) ≤ S x - q x
  exact ⟨p + q, A + B, fun z => by simp; linarith [h1 z, h3 z], fun s => by simp; /-> s : Ctl  ⊢ (A (dir s)) (dir s) + (B (dir s)) (dir s) ≤ R x + S x - (p x + q x) -/ linarith [h2 s, h4 s]⟩

#pace "An.lt_of_limit_lt An.limit_le An.limit_le_top An.limit_le_add An.lipschitz_limit An.value_le_limit An.sign_game_succ An.tendsto_sqrt_nat An.tendsto_sqrt_ratio An.limit_lt_quad An.visc_limit An.Barrier.add"
theorem Visc.sub {u R : V → ℝ} (hu : Visc σ u) (hR : Barrier R) : Visc σ (u - R) := by
  intro x p A h
  --> x : V;  p : Form;  A : Bilin;  h : ∀ᶠ (z : V) in 𝓝 0, (u - R) (x + z) ≤ (u - R) x + p z + (A z) z / 2
  --> ⊢ (u - R) x - p x ≤ ham σ A
  obtain ⟨q, B, h1, h2⟩ := hR.2 x
  --> q : Form;  B : Bilin;  h1 : ∀ (z : V), R (x + z) ≤ R x + q z + (B z) z / 2
  --> h2 : ∀ (s : Ctl), (B (dir s)) (dir s) ≤ R x - q x
  have h3 := hu x (p + q) (A + B) (h.mono fun z hz => by simp at hz ⊢; /-> z : V;  hz : u (x + z) ≤ u x - R x + p z + (A z) z / 2 + R (x + z)  ⊢ u (x + z) ≤ u x + (p z + q z) + ((A z) z + (B z) z) / 2 -/ linarith [h1 z])
  --> h3 : u x - (p + q) x ≤ ham σ (A + B)
  have h4 : ham σ (A + B) ≤ ham σ A + (R x - q x) := opt_le_add fun s => by simpa using h2 s
  simp only [add_apply, Pi.sub_apply] at h3 ⊢
  --> h3 : u x - (p x + q x) ≤ ham σ (A + B)  ⊢ u x - R x - p x ≤ ham σ A
  linarith

#pace "An.limit_le An.limit_le_top An.limit_le_add An.lipschitz_limit An.value_le_limit An.sign_game_succ An.tendsto_sqrt_nat An.tendsto_sqrt_ratio An.limit_lt_quad An.visc_limit An.Barrier.add An.Visc.sub"
theorem barrier_sqrt (l : Form) {m : ℝ} (hm : 0 < m) (h : ∀ s, |l (dir s)| ≤ m) :
    Barrier fun y => √(l y ^ 2 + m ^ 2) := by
  have sq (y : V) : √(l y ^ 2 + m ^ 2) ^ 2 = l y ^ 2 + m ^ 2 := Real.sq_sqrt (by positivity)
  refine ⟨⟨‖l‖₊, .of_le_add_mul _ fun x y => ?_⟩, fun x => ?_⟩
  --> x y : V  ⊢ √(l x ^ 2 + m ^ 2) ≤ √(l y ^ 2 + m ^ 2) + ↑‖l‖₊ * dist x y
  · grw [← l.lipschitz.dist_le_mul, Real.dist_eq, Real.sqrt_le_left (by positivity), add_sq, sq,
      ← Real.abs_le_sqrt (x := l y) (le_add_of_nonneg_right (sq_nonneg m)), sq_abs, mul_assoc, ← abs_mul, ← le_abs_self]
    --> ⊢ l x ^ 2 + m ^ 2 ≤ l y ^ 2 + m ^ 2 + 2 * (l y * (l x - l y)) + (l x - l y) ^ 2
    linarith
  --> x : V
  --> ⊢ ∃ p A, (∀ (z : V), (fun y => √(l y ^ 2 + m ^ 2)) (x + z) ≤ (fun y => √(l y ^ 2 + m ^ 2)) x + p z + (A z) z / 2) ∧ ∀ (s : Ctl), (A (dir s)) (dir s) ≤ (fun y => √(l y ^ 2 + m ^ 2)) x - p x
  · have hr : 0 < √(l x ^ 2 + m ^ 2) := by positivity
    have e := sq x
    --> e : √(l x ^ 2 + m ^ 2) ^ 2 = l x ^ 2 + m ^ 2
    dsimp only
    --> ⊢ ∃ p A, (∀ (z : V), √(l (x + z) ^ 2 + m ^ 2) ≤ √(l x ^ 2 + m ^ 2) + p z + (A z) z / 2) ∧ ∀ (s : Ctl), (A (dir s)) (dir s) ≤ √(l x ^ 2 + m ^ 2) - p x
    generalize √(l x ^ 2 + m ^ 2) = r at hr e
    --> r : ℝ;  hr : 0 < r;  e : r ^ 2 = l x ^ 2 + m ^ 2
    --> ⊢ ∃ p A, (∀ (z : V), √(l (x + z) ^ 2 + m ^ 2) ≤ r + p z + (A z) z / 2) ∧ ∀ (s : Ctl), (A (dir s)) (dir s) ≤ r - p x
    refine ⟨(l x / r) • l, r⁻¹ • l.smulRight l, fun z => ?_, fun s => ?_⟩
    --> z : V
    --> ⊢ √(l (x + z) ^ 2 + m ^ 2) ≤ r + ((l x / r) • l) z + ((r⁻¹ • ContinuousLinearMap.smulRight l l) z) z / 2
    · have := sq (x + z)
      --> this : √(l (x + z) ^ 2 + m ^ 2) ^ 2 = l (x + z) ^ 2 + m ^ 2
      generalize √(l (x + z) ^ 2 + m ^ 2) = r' at this
      --> r' : ℝ;  this : r' ^ 2 = l (x + z) ^ 2 + m ^ 2
      --> ⊢ r' ≤ r + ((l x / r) • l) z + ((r⁻¹ • ContinuousLinearMap.smulRight l l) z) z / 2
      simp at this ⊢
      --> this : r' ^ 2 = (l x + l z) ^ 2 + m ^ 2  ⊢ r' ≤ r + l x / r * l z + r⁻¹ * (l z * l z) / 2
      field_simp
      --> ⊢ r' * r * 2 ≤ (r ^ 2 + l x * l z) * 2 + l z ^ 2
      linarith [sq_nonneg (r - r')]
    --> s : Ctl  ⊢ ((r⁻¹ • ContinuousLinearMap.smulRight l l) (dir s)) (dir s) ≤ r - ((l x / r) • l) x
    · simp
      --> ⊢ r⁻¹ * (l (dir s) * l (dir s)) ≤ r - l x / r * l x
      field_simp
      --> ⊢ l (dir s) ^ 2 ≤ r ^ 2 - l x ^ 2
      linarith [sq_le_sq' (abs_le.1 (h s)).1 (abs_le.1 (h s)).2]

#pace "An.limit_le_top An.limit_le_add An.lipschitz_limit An.value_le_limit An.sign_game_succ An.tendsto_sqrt_nat An.tendsto_sqrt_ratio An.limit_lt_quad An.visc_limit An.Barrier.add An.Visc.sub An.barrier_sqrt"
theorem exists_barrier {J : Type} [Fintype J] (l : J → Form) (m : J → ℝ) (hm : ∀ j, 0 < m j)
    (h : ∀ j s, |l j (dir s)| ≤ m j) : ∃ R, Barrier R ∧ R 0 = ∑ j, m j ∧ ∀ y, ∑ j, |l j y| ≤ R y := by
  refine ⟨∑ j, fun y => √(l j y ^ 2 + m j ^ 2), ?_, by simp [(hm _).le], fun y => ?_⟩
  --> ⊢ Barrier (∑ j, fun y => √((l j) y ^ 2 + m j ^ 2))
  · exact Finset.sum_induction _ _ (fun _ _ => Barrier.add) ⟨⟨0, .const _⟩, fun _ => ⟨0, 0, by simp⟩⟩
      fun j _ => barrier_sqrt _ (hm j) (h j)
  --> y : V  ⊢ ∑ j, |(l j) y| ≤ (∑ j, fun y => √((l j) y ^ 2 + m j ^ 2)) y
  · rw [Finset.sum_apply]
    --> ⊢ ∑ j, |(l j) y| ≤ ∑ c, √((l c) y ^ 2 + m c ^ 2)
    exact Finset.sum_le_sum fun j _ => Real.abs_le_sqrt (le_add_of_nonneg_right (sq_nonneg _))

end
end An

end

section -- An.Compare


/-! Comparison of `limit σ` with the lower envelope of a set `Γ ⊆ V × ℝ` that is semiconcave along almost every
control line and a classical supersolution almost everywhere. -/

namespace An
open Filter Topology Problem MeasureTheory Metric
noncomputable section

variable {σ : Bool} {S Γ : Graph} {ε : ℝ}

#pace "An.limit_le_add An.lipschitz_limit An.value_le_limit An.sign_game_succ An.tendsto_sqrt_nat An.tendsto_sqrt_ratio An.limit_lt_quad An.visc_limit An.Barrier.add An.Visc.sub An.barrier_sqrt An.exists_barrier"
theorem Cap.neg {q z δ K} (h : Cap Γ q z δ K) : Cap Γ q (-z) δ K := by
  obtain ⟨m, m', h, h1, h2⟩ := h
  --> m m' : ℝ;  h : m + m' ≤ δ;  h1 : Ray Γ q z m K;  h2 : Ray Γ q (-z) m' K
  exact ⟨m', m, by linarith, h2, by simpa using h1⟩

#pace "An.lipschitz_limit An.value_le_limit An.sign_game_succ An.tendsto_sqrt_nat An.tendsto_sqrt_ratio An.limit_lt_quad An.visc_limit An.Barrier.add An.Visc.sub An.barrier_sqrt An.exists_barrier An.Cap.neg"
theorem segment_semiconcave (hΓ : Proper Γ) {y z : V} {a t K b1 b2 : ℝ} (ha : (y, a) ∈ Γ)
    (hcap : ∀ s a, |s| < |t| → (y + s • z, a) ∈ Γ → Cap Γ (y + s • z, a) z 0 K)
    (h1 : ∀ a, (y + t • z, a) ∈ Γ → b1 ≤ a) (h2 : ∀ a, (y + -t • z, a) ∈ Γ → b2 ≤ a) :
    b1 + b2 ≤ 2 * (a + K * t ^ 2) := by
  by_cases ht : t = 0
  --> ht : t = 0
  · subst ht
    --> hcap : ∀ (s a : ℝ), |s| < |0| → (y + s • z, a) ∈ Γ → Cap Γ (y + s • z, a) z 0 K
    --> h1 : ∀ (a : ℝ), (y + 0 • z, a) ∈ Γ → b1 ≤ a;  h2 : ∀ (a : ℝ), (y + -0 • z, a) ∈ Γ → b2 ≤ a
    --> ⊢ b1 + b2 ≤ 2 * (a + K * 0 ^ 2)
    linarith [h1 a (by simpa), h2 a (by simpa)]
  --> ht : ¬t = 0
  obtain ⟨m, hm⟩ : ∃ m, m * t = (b1 - b2) / 2 := ⟨_, div_mul_cancel₀ _ ht⟩
  have hc := ((isCompact_closedBall (0 : ℝ) |t|).prod (hΓ (‖y‖ + |t| * ‖z‖))).inter_right
    (isClosed_eq (g := fun q => y + q.1 • z) continuous_snd.fst (by fun_prop))
  --> hc : IsCompact (closedBall 0 |t| ×ˢ (Γ ∩ {q | ‖q.1‖ ≤ ‖y‖ + |t| * ‖z‖}) ∩ {y_1 | y_1.2.1 = y + y_1.1 • z})
  obtain ⟨⟨s, w, c⟩, ⟨⟨hs, hmem, -⟩, rfl : w = y + s • z⟩, hmin⟩ := hc.exists_isMinOn
    (f := fun q => q.2.2 - m * q.1 - K * q.1 ^ 2) ⟨(0, y, a), by simp [ha]; positivity⟩ (by fun_prop)
  --> s c : ℝ
  --> hmin : IsMinOn (fun q => q.2.2 - m * q.1 - K * q.1 ^ 2) (closedBall 0 |t| ×ˢ (Γ ∩ {q | ‖q.1‖ ≤ ‖y‖ + |t| * ‖z‖}) ∩ {y_1 | y_1.2.1 = y + y_1.1 • z}) (s, y + s • z, c)
  --> hs : (s, y + s • z, c).1 ∈ closedBall 0 |t|;  hmem : (s, y + s • z, c).2 ∈ Γ
  replace hmin (s' c') (hs' : |s'| ≤ |t|) (h : (y + s' • z, c') ∈ Γ) :
      c - m * s - K * s ^ 2 ≤ c' - m * s' - K * s' ^ 2 :=
    @hmin (s', y + s' • z, c') ⟨⟨by simpa, h, show ‖_‖ ≤ _ by grw [norm_add_le, norm_smul, ← hs']; rfl⟩, rfl⟩
  rcases (show |s| ≤ |t| by simpa using hs).eq_or_lt with hs | hs
  --> hs : |s| = |t|
  · have := hmin 0 a (by simp) (by simpa)
    --> this : c - m * s - K * s ^ 2 ≤ a - m * 0 - K * 0 ^ 2
    rcases abs_eq_abs.1 hs with rfl | rfl
    --> hcap : ∀ (s_1 a : ℝ), |s_1| < |s| → (y + s_1 • z, a) ∈ Γ → Cap Γ (y + s_1 • z, a) z 0 K
    --> h1 : ∀ (a : ℝ), (y + s • z, a) ∈ Γ → b1 ≤ a;  h2 : ∀ (a : ℝ), (y + -s • z, a) ∈ Γ → b2 ≤ a
    --> ht : ¬s = 0;  hm : m * s = (b1 - b2) / 2
    --> hc : IsCompact (closedBall 0 |s| ×ˢ (Γ ∩ {q | ‖q.1‖ ≤ ‖y‖ + |s| * ‖z‖}) ∩ {y_1 | y_1.2.1 = y + y_1.1 • z})
    --> hs✝ : (s, y + s • z, c).1 ∈ closedBall 0 |s|
    --> hmin : ∀ (s' c' : ℝ), |s'| ≤ |s| → (y + s' • z, c') ∈ Γ → c - m * s - K * s ^ 2 ≤ c' - m * s' - K * s' ^ 2
    --> hs : |s| = |s|  ⊢ b1 + b2 ≤ 2 * (a + K * s ^ 2)
    · linarith [h1 c hmem]
    --> hs✝ : (-t, y + -t • z, c).1 ∈ closedBall 0 |t|;  hmem : (-t, y + -t • z, c).2 ∈ Γ
    --> hmin : ∀ (s' c' : ℝ), |s'| ≤ |t| → (y + s' • z, c') ∈ Γ → c - m * -t - K * (-t) ^ 2 ≤ c' - m * s' - K * s' ^ 2
    --> hs : |(-t)| = |t|;  this : c - m * -t - K * (-t) ^ 2 ≤ a - m * 0 - K * 0 ^ 2
    · linarith [h2 c hmem]
  --> hs : |s| < |t|
  · obtain ⟨m1, m2, h, r1, r2⟩ := hcap s c hs hmem
    --> m1 m2 : ℝ;  h : m1 + m2 ≤ 0;  r1 : Ray Γ (y + s • z, c) z m1 K;  r2 : Ray Γ (y + s • z, c) (-z) m2 K
    have key (e : Bool) (m') (h : Ray Γ (y + s • z, c) (sign e • z) m' K) : sign e * (m + 2 * K * s) < m' := by
      have hn := ((by fun_prop : Continuous fun τ => |s + τ * sign e|).tendsto 0).eventually_lt_const
        (u := |t|) (by simpa)
      --> hn : ∀ᶠ (a : ℝ) in 𝓝 0, |s + a * sign e| < |t|
      obtain ⟨τ, ⟨⟨c', h1, h2⟩, h3⟩, h0 : 0 < τ⟩ := ((h.and (nhdsWithin_le_nhds hn)).and self_mem_nhdsWithin).exists
      --> τ : ℝ;  h0 : 0 < τ;  h3 : |s + τ * sign e| < |t|;  c' : ℝ
      --> h1 : c' < (y + s • z, c).2 + m' * τ + K * τ ^ 2;  h2 : ((y + s • z, c).1 + τ • sign e • z, c') ∈ Γ
      have := hmin _ c' h3.le (by rwa [add_smul, mul_smul, ← add_assoc])
      --> this : c - m * s - K * s ^ 2 ≤ c' - m * (s + τ * sign e) - K * (s + τ * sign e) ^ 2
      refine lt_of_mul_lt_mul_right ?_ h0.le
      --> ⊢ sign e * (m + 2 * K * s) * τ < m' * τ
      cases e <;> simp only [sign_true, sign_false] at this h1 ⊢ <;> linarith
    have k1 := key true m1 (by simpa using r1)
    --> k1 : sign true * (m + 2 * K * s) < m1
    have k2 := key false m2 (by simpa using r2)
    --> k2 : sign false * (m + 2 * K * s) < m2
    simp only [sign_true, sign_false] at k1 k2
    --> k1 : 1 * (m + 2 * K * s) < m1;  k2 : -1 * (m + 2 * K * s) < m2
    linarith

#pace "An.value_le_limit An.sign_game_succ An.tendsto_sqrt_nat An.tendsto_sqrt_ratio An.limit_lt_quad An.visc_limit An.Barrier.add An.Visc.sub An.barrier_sqrt An.exists_barrier An.Cap.neg An.segment_semiconcave"
theorem Super.semiconcave (h : Super σ Γ Γ ε 0) (s : Ctl) (R : ℝ) :
    ∀ᶠ K in atTop, ∀ b1 b2, Minor Γ b1 → Minor Γ b2 → ∀ q ∈ Γ, ‖q.1‖ ≤ R → ∀ t : ℝ, |t| ≤ 1 →
      b1 (q.1 + t • dir s) + b2 (q.1 + -t • dir s) ≤ 2 * (q.2 + K * t ^ 2) := by
  filter_upwards [h.cap s (R + 1 + 1 * ‖dir s‖)] with K hK b1 b2 ⟨c1, h1⟩ ⟨c2, h2⟩ q hq hR t ht
  --> K : ℝ
  --> hK : ∀ᵐ (y : V), ∀ q ∈ Γ, ‖q.1‖ ≤ R + 1 + 1 * ‖dir s‖ → ∀ (t : ℝ), q.1 = y + t • dir s → Cap Γ q (dir s) (0 q.1 (dir s)) K
  --> b1 b2 : V → ℝ;  c1 : Continuous b1;  h1 : ∀ q ∈ Γ, b1 q.1 ≤ q.2;  c2 : Continuous b2
  --> h2 : ∀ q ∈ Γ, b2 q.1 ≤ q.2;  q : V × ℝ;  hq : q ∈ Γ;  hR : ‖q.1‖ ≤ R;  t : ℝ;  ht : |t| ≤ 1
  refine (isClosed_le (f := fun q : V × ℝ => b1 (q.1 + t • dir s) + b2 (q.1 + -t • dir s))
    (g := fun q => 2 * (q.2 + K * t ^ 2)) (by fun_prop) (by fun_prop)).mem_of_frequently_of_tendsto ?_ tendsto_id
  --> ⊢ ∃ᶠ (x : V × ℝ) in 𝓝 q, id x ∈ {b | b1 (b.1 + t • dir s) + b2 (b.1 + -t • dir s) ≤ 2 * (b.2 + K * t ^ 2)}
  refine (h.dense _ hK q hq).mp ?_
  --> ⊢ ∀ᶠ (x : V × ℝ) in 𝓝 q, (x ∈ Γ ∧ ∀ q ∈ Γ, ‖q.1‖ ≤ R + 1 + 1 * ‖dir s‖ → ∀ (t : ℝ), q.1 = x.1 + t • dir s → Cap Γ q (dir s) (0 q.1 (dir s)) K) → …
  filter_upwards [(continuous_fst.norm.tendsto q).eventually_lt_const (hR.trans_lt (lt_add_one R))] with r hR ⟨hr, hK⟩
  --> r : V × ℝ;  hR : ‖r.1‖ < R + 1;  hr : r ∈ Γ
  --> hK : ∀ q ∈ Γ, ‖q.1‖ ≤ R + 1 + 1 * ‖dir s‖ → ∀ (t : ℝ), q.1 = r.1 + t • dir s → Cap Γ q (dir s) (0 q.1 (dir s)) K
  --> ⊢ b1 ((id r).1 + t • dir s) + b2 ((id r).1 + -t • dir s) ≤ 2 * ((id r).2 + K * t ^ 2)
  refine segment_semiconcave h.proper (y := r.1) hr (fun τ a hτ ha => hK _ ha ?_ τ rfl) (fun _ => h1 _) fun _ => h2 _
  --> τ a : ℝ;  hτ : |τ| < |t|;  ha : (r.1 + τ • dir s, a) ∈ Γ
  --> ⊢ ‖(r.1 + τ • dir s, a).1‖ ≤ R + 1 + 1 * ‖dir s‖
  grw [norm_add_le, norm_smul, hR, Real.norm_eq_abs, hτ, ht]

#pace "An.sign_game_succ An.tendsto_sqrt_nat An.tendsto_sqrt_ratio An.limit_lt_quad An.visc_limit An.Barrier.add An.Visc.sub An.barrier_sqrt An.exists_barrier An.Cap.neg An.segment_semiconcave An.Super.semiconcave"
/-- The core of Jensen's lemma: the maximiser `Y p` of a semiconvex function minus `dot p` is antilipschitz in `p`. -/
theorem jensen {ρ K : ℝ} (hρ : 0 < ρ) (hK : ρ ≤ K) (Y : ball (0 : V) ρ → V)
    (h : ∀ p q i t, |t| ≤ 1 → dot (p.1 - q.1) (Y p - Y q) + t * (p.1 - q.1) i ≤ K * t ^ 2)
    {P : V → Prop} (hP : ∀ᵐ y, P y) : ∃ p, P (Y p) := by
  have hK0 := hρ.trans_le hK
  --> hK0 : 0 < K
  have hY : AntilipschitzWith ⟨20 * K, by positivity⟩ Y := by
    refine .of_le_mul_dist fun p q => ?_
    --> p q : ↑(ball 0 ρ)  ⊢ dist p q ≤ ↑⟨20 * K, ⋯⟩ * dist (Y p) (Y q)
    rw [Subtype.dist_eq, dist_eq_norm, dist_eq_norm]
    --> ⊢ ‖↑p - ↑q‖ ≤ ↑⟨20 * K, ⋯⟩ * ‖Y p - Y q‖
    have hd := norm_sub_le_of_le (mem_ball_zero_iff.1 p.2).le (mem_ball_zero_iff.1 q.2).le
    --> hd : ‖↑p - ↑q‖ ≤ ρ + ρ
    specialize h p q
    --> h : ∀ (i : Fin 5) (t : ℝ), |t| ≤ 1 → (dot (↑p - ↑q)) (Y p - Y q) + t * (↑p - ↑q) i ≤ K * t ^ 2
    generalize p.1 - q.1 = d, Y p - Y q = w at h hd
    --> d w : V;  h : ∀ (i : Fin 5) (t : ℝ), |t| ≤ 1 → (dot d) w + t * d i ≤ K * t ^ 2;  hd : ‖d‖ ≤ ρ + ρ
    --> ⊢ ‖d‖ ≤ ↑⟨20 * K, ⋯⟩ * ‖w‖
    obtain ⟨i, hi⟩ := exists_abs_eq_norm d
    --> i : Fin 5;  hi : |d i| = ‖d‖
    have h1 := h i (d i / (2 * K)) (by
      --> ⊢ |d i / (2 * K)| ≤ 1
      rw [abs_div, hi, abs_of_pos (by positivity), div_le_one (by positivity)]; /-> ⊢ ‖d‖ ≤ 2 * K -/ linarith)
    --> h1 : (dot d) w + d i / (2 * K) * d i ≤ K * (d i / (2 * K)) ^ 2
    grw [← (abs_le.1 (abs_dot_le d w)).1] at h1
    --> h1 : -(5 * (‖d‖ * ‖w‖)) + d i / (2 * K) * d i ≤ K * (d i / (2 * K)) ^ 2
    field_simp at h1
    --> h1 : 2 * (-(5 * ‖d‖ * ‖w‖ * 2 * K) + d i ^ 2) ≤ d i ^ 2
    rw [← sq_abs, hi] at h1
    --> h1 : 2 * (-(5 * ‖d‖ * ‖w‖ * 2 * K) + ‖d‖ ^ 2) ≤ ‖d‖ ^ 2
    show ‖d‖ ≤ 20 * K * ‖w‖
    nlinarith [show 0 ≤ K * ‖w‖ by positivity]
  by_contra! hn
  --> hn : ∀ (p : ↑(ball 0 ρ)), ¬P (Y p)  ⊢ False
  have hv : (μH[5] : Measure V) = volume := by simpa using hausdorffMeasure_pi_real (ι := Fin 5)
  have h1 := hY.le_hausdorffMeasure_image (d := 5) (by simp) Set.univ
  --> h1 : μH[5] Set.univ ≤ ↑⟨20 * K, ⋯⟩ ^ 5 * μH[5] (Y '' Set.univ)
  have h2 : volume (Y '' Set.univ) = 0 := measure_mono_null (by rintro _ ⟨p, -, rfl⟩; exact hn p) hP
  rw [← isometry_subtype_coe.hausdorffMeasure_image (by simp), hv, h2, mul_zero, Subtype.coe_image_univ] at h1
  --> h1 : volume (ball 0 ρ) ≤ 0
  exact (measure_ball_pos _ _ hρ).not_ge h1

#pace "An.tendsto_sqrt_nat An.tendsto_sqrt_ratio An.limit_lt_quad An.visc_limit An.Barrier.add An.Visc.sub An.barrier_sqrt An.exists_barrier An.Cap.neg An.segment_semiconcave An.Super.semiconcave An.jensen"
theorem slope_le_of_lipschitz {u : V → ℝ} {L : NNReal} (hL : LipschitzWith L u) {x : V} {p : Form} {A : Bilin}
    (h : ∀ᶠ z in 𝓝 0, u (x + z) ≤ u x + p z + A z z / 2) (d : V) : p d ≤ L * ‖d‖ := by
  refine ge_of_tendsto (x := 𝓝[>] 0) (((by fun_prop : Continuous fun t : ℝ => L * ‖d‖ + t * A d d / 2).tendsto' 0 _
    (by simp)).mono_left nhdsWithin_le_nhds) (eventually_nhdsWithin_iff.2 ?_)
  --> ⊢ ∀ᶠ (x : ℝ) in 𝓝 0, x ∈ Set.Ioi 0 → p d ≤ ↑L * ‖d‖ + x * (A d) d / 2
  filter_upwards [((by fun_prop : Continuous fun t : ℝ => -t • d).tendsto' 0 0 (by simp)).eventually h]
    with t h (ht : 0 < t)
  --> t : ℝ;  h : u (x + -t • d) ≤ u x + p (-t • d) + (A (-t • d)) (-t • d) / 2;  ht : 0 < t
  --> ⊢ p d ≤ ↑L * ‖d‖ + t * (A d) d / 2
  have := hL.le_add_mul x (x + -t • d)
  --> this : u x ≤ u (x + -t • d) + ↑L * dist x (x + -t • d)
  simp [norm_smul, abs_of_pos ht] at this h
  --> this : u x ≤ u (x + -(t • d)) + ↑L * (t * ‖d‖)
  --> h : u (x + -(t • d)) ≤ u x + -(t * p d) + t * (t * (A d) d) / 2
  exact le_of_mul_le_mul_left (by linarith) ht

#pace "An.tendsto_sqrt_ratio An.limit_lt_quad An.visc_limit An.Barrier.add An.Visc.sub An.barrier_sqrt An.exists_barrier An.Cap.neg An.segment_semiconcave An.Super.semiconcave An.jensen An.slope_le_of_lipschitz"
theorem exists_max_of_superlevel {α : Type} [TopologicalSpace α] {f : α → ℝ} (hf : Continuous f) {K : Set α}
    (hK : IsCompact K) {P : α → Prop} {a : α} (ha : P a) (h : ∀ x, P x → f a ≤ f x → x ∈ K) :
    ∃ x ∈ K, ∀ y, P y → f y ≤ f x := by
  obtain ⟨x, hx, hmax⟩ := hK.exists_isMaxOn ⟨a, h a ha le_rfl⟩ hf.continuousOn
  --> x : α;  hx : x ∈ K;  hmax : IsMaxOn f K x
  exact ⟨x, hx, fun y hy => (le_total (f a) (f y)).elim (fun e => hmax (h y hy e)) (·.trans (hmax (h a ha le_rfl)))⟩

#pace "An.limit_lt_quad An.visc_limit An.Barrier.add An.Visc.sub An.barrier_sqrt An.exists_barrier An.Cap.neg An.segment_semiconcave An.Super.semiconcave An.jensen An.slope_le_of_lipschitz An.exists_max_of_superlevel"
theorem Super.compare (h : Super σ Γ Γ ε 0) {u : V → ℝ} (hu : Visc σ u) {L : NNReal} (hL : LipschitzWith L u)
    {ρ C a : ℝ} (hρ : 0 < ρ) (hC : ∀ q ∈ Γ, u q.1 + 6 * ρ * ‖q.1‖ ≤ q.2 + C) (ha : (0, a) ∈ Γ) :
    u 0 ≤ a + ε := by
  refine le_of_forall_pos_le_add fun θ hθ => ?_
  --> θ : ℝ;  hθ : 0 < θ  ⊢ u 0 ≤ a + ε + θ
  obtain ⟨Λ, hΛ0, hΛ⟩ : ∃ Λ > 0, ∀ d : V, (L + ρ) * ‖d‖ ≤ θ + Λ * dot d d := by
    refine ⟨(L + ρ) ^ 2 / (4 * θ), by positivity, fun d => ?_⟩
    --> d : V  ⊢ (↑L + ρ) * ‖d‖ ≤ θ + (↑L + ρ) ^ 2 / (4 * θ) * (dot d) d
    grw [← sq_norm_le_dot]
    --> ⊢ (↑L + ρ) * ‖d‖ ≤ θ + (↑L + ρ) ^ 2 / (4 * θ) * ‖d‖ ^ 2
    field_simp
    --> ⊢ (↑L + ρ) * ‖d‖ * θ * 4 ≤ θ ^ 2 * 4 + (↑L + ρ) ^ 2 * ‖d‖ ^ 2
    linarith [sq_nonneg ((L + ρ) * ‖d‖ - 2 * θ)]
  have cu := hL.continuous
  --> cu : Continuous u
  let β (p x y : V) := u x - Λ * dot (x - y) (x - y) - dot p y
  obtain ⟨R, hR⟩ : ∃ R, R * ρ = C + θ - (u 0 - a) := ⟨_, div_mul_cancel₀ _ hρ.ne'⟩
  have hmax (p : ball (0 : V) ρ) : ∃ x y a, (y, a) ∈ Γ ∧ ‖y‖ ≤ R ∧ ∀ x', ∀ q ∈ Γ, β p x' q.1 - q.2 ≤ β p x y - a := by
    refine (exists_max_of_superlevel (f := fun w : V × V × ℝ => β p w.1 w.2.1 - w.2.2) (by fun_prop)
      ((isCompact_closedBall 0 R).prod (h.proper R)) (P := (·.2 ∈ Γ)) (a := (0, 0, a)) ha ?_).elim
      fun w ⟨hw, h⟩ => ⟨w.1, w.2.1, w.2.2, hw.2.1, hw.2.2, fun x q => h (x, q)⟩
    --> ⊢ ∀ (x : V × V × ℝ), x.2 ∈ Γ → β ↑p (0, 0, a).1 (0, 0, a).2.1 - (0, 0, a).2.2 ≤ β (↑p) x.1 x.2.1 - x.2.2 → x ∈ closedBall 0 R ×ˢ (Γ ∩ {q | ‖q.1‖ ≤ R})
    rintro ⟨x, q⟩ hq hle
    --> x : V;  q : V × ℝ;  hq : (x, q).2 ∈ Γ
    --> hle : β ↑p (0, 0, a).1 (0, 0, a).2.1 - (0, 0, a).2.2 ≤ β ↑p (x, q).1 (x, q).2.1 - (x, q).2.2
    --> ⊢ (x, q) ∈ closedBall 0 R ×ˢ (Γ ∩ {q | ‖q.1‖ ≤ R})
    simp only [β, sub_self, map_zero] at hle
    --> hle : u 0 - Λ * 0 - 0 - a ≤ u x - Λ * (dot (x - q.1)) (x - q.1) - (dot ↑p) q.1 - q.2
    have h1 := hL.le_add_mul x q.1
    --> h1 : u x ≤ u q.1 + ↑L * dist x q.1
    have h2 := (abs_le.1 (abs_dot_le p q.1)).1
    --> h2 : -(5 * (‖↑p‖ * ‖q.1‖)) ≤ (dot ↑p) q.1
    grw [(mem_ball_zero_iff.1 p.2).le] at h2
    --> h2 : -(5 * (ρ * ‖q.1‖)) ≤ (dot ↑p) q.1
    rw [dist_eq_norm] at h1
    --> h1 : u x ≤ u q.1 + ↑L * ‖x - q.1‖
    have : ‖x - q.1‖ + ‖q.1‖ ≤ R := le_of_mul_le_mul_right (by linarith [hC q hq, hΛ (x - q.1)]) hρ
    exact ⟨mem_closedBall_zero_iff.2 ((norm_le_norm_sub_add x q.1).trans this), hq,
      le_of_add_le_of_nonneg_right this (norm_nonneg _)⟩
  choose X Y Z hmem hY hmax using hmax
  --> X Y : ↑(ball 0 ρ) → V;  Z : ↑(ball 0 ρ) → ℝ;  hmem : ∀ (p : ↑(ball 0 ρ)), (Y p, Z p) ∈ Γ
  --> hY : ∀ (p : ↑(ball 0 ρ)), ‖Y p‖ ≤ R
  --> hmax : ∀ (p : ↑(ball 0 ρ)) (x' : V), ∀ q ∈ Γ, β (↑p) x' q.1 - q.2 ≤ β (↑p) (X p) (Y p) - Z p
  obtain ⟨K, hρK, hK⟩ := ((eventually_ge_atTop ρ).and (eventually_all.2 fun s => h.semiconcave s R)).exists
  --> K : ℝ;  hρK : ρ ≤ K
  --> hK : ∀ (i : Ctl) (b1 b2 : V → ℝ), Minor Γ b1 → Minor Γ b2 → ∀ q ∈ Γ, ‖q.1‖ ≤ R → ∀ (t : ℝ), |t| ≤ 1 → b1 (q.1 + t • dir i) + b2 (q.1 + -t • dir i) ≤ 2 * (q.2 + K * t ^ 2)
  obtain ⟨p, hp⟩ := jensen hρ (K := 2 * (K + Λ)) (by linarith) Y (fun p q i t ht => by
    --> p q : ↑(ball 0 ρ);  i : Fin 5;  t : ℝ;  ht : |t| ≤ 1
    --> ⊢ (dot (↑p - ↑q)) (Y p - Y q) + t * (↑p - ↑q) i ≤ 2 * (K + Λ) * t ^ 2
    have hm (r : ball (0 : V) ρ) : Minor Γ fun y => β r (X p) y - (β r (X r) (Y r) - Z r) :=
      ⟨by fun_prop, fun w hw => sub_le_comm.1 (hmax r _ w hw)⟩
    have h1 := hK (fun j => j.1 ≤ i.1) _ _ (hm q) (hm p) _ (hmem p) (hY p) t ht
    --> h1 : β (↑q) (X p) ((Y p, Z p).1 + t • dir fun j => decide (↑j ≤ ↑i)) - (β (↑q) (X q) (Y q) - Z q) + (β (↑p) (X p) ((Y p, Z p).1 + -t • dir fun j => decide (↑j ≤ ↑i)) - (β (↑p) (X p) (Y p) - Z p)) ≤ 2 * ((Y p, Z p).2 + K * t ^ 2)
    have h2 := hmax p (X q) _ (hmem q)
    --> h2 : β (↑p) (X q) (Y q, Z q).1 - (Y q, Z q).2 ≤ β (↑p) (X p) (Y p) - Z p
    simp only [dir_le_eq_single, β, map_sub, map_add, map_smul, sub_apply, add_apply, smul_apply, smul_eq_mul,
      dot_single, Pi.sub_apply, Pi.single_eq_same] at h1 h2 ⊢
    --> h2 : u (X q) - Λ * ((dot (X q)) (X q) - (dot (Y q)) (X q) - ((dot (X q)) (Y q) - (dot (Y q)) (Y q))) - (dot ↑p) (Y q) - Z q ≤ u (X p) - Λ * ((dot (X p)) (X p) - (dot (Y p)) (X p) - ((dot (X p)) (Y p) - (dot (Y p)) (Y p))) - (dot ↑p) (Y p) - Z p
    --> ⊢ (dot ↑p) (Y p) - (dot ↑q) (Y p) - ((dot ↑p) (Y q) - (dot ↑q) (Y q)) + t * (↑p i - ↑q i) ≤ 2 * (K + Λ) * t ^ 2
    linarith) h.jet
  --> p : ↑(ball 0 ρ);  hp : ∀ (a : ℝ), (Y p, a) ∈ Γ → Jet σ Γ (Y p, a) ε
  obtain ⟨p', A, h1, h2⟩ := hp _ (hmem p)
  --> p' : Form;  A : Bilin
  --> h1 : ∀ᶠ (z : V) in 𝓝 0, ∃ a ≤ (Y p, Z p).2 + p' z + (A z) z / 2, ((Y p, Z p).1 + z, a) ∈ Γ
  --> h2 : ham σ A ≤ (Y p, Z p).2 - p' (Y p, Z p).1 + ε
  have touch : ∀ᶠ z in 𝓝 0, u (X p + z) ≤ u (X p) + (p' + dot p) z + A z z / 2 := by
    filter_upwards [h1] with z ⟨a', h1, h2⟩
    --> z : V;  a' : ℝ;  h1 : a' ≤ Z p + p' z + (A z) z / 2;  h2 : (Y p + z, a') ∈ Γ
    have := hmax p (X p + z) _ h2
    --> this : β (↑p) (X p + z) (Y p + z, a').1 - (Y p + z, a').2 ≤ β (↑p) (X p) (Y p) - Z p
    simp only [β, add_sub_add_right_eq_sub, map_add, add_apply] at this ⊢
    --> this : u (X p + z) - Λ * (dot (X p - Y p)) (X p - Y p) - ((dot ↑p) (Y p) + (dot ↑p) z) - a' ≤ u (X p) - Λ * (dot (X p - Y p)) (X p - Y p) - (dot ↑p) (Y p) - Z p
    --> ⊢ u (X p + z) ≤ u (X p) + (p' z + (dot ↑p) z) + (A z) z / 2
    linarith
  have h3 := hu _ _ _ touch
  --> h3 : u (X p) - (p' + dot ↑p) (X p) ≤ ham σ A
  have h4 := slope_le_of_lipschitz hL touch (X p - Y p)
  --> h4 : (p' + dot ↑p) (X p - Y p) ≤ ↑L * ‖X p - Y p‖
  have h5 := hmax p 0 _ ha
  --> h5 : β (↑p) 0 (0, a).1 - (0, a).2 ≤ β (↑p) (X p) (Y p) - Z p
  rw [map_sub] at h4
  --> h4 : (p' + dot ↑p) (X p) - (p' + dot ↑p) (Y p) ≤ ↑L * ‖X p - Y p‖
  simp only [β, sub_self, map_zero, add_apply] at h2 h3 h4 h5
  --> h2 : ham σ A ≤ Z p - p' (Y p) + ε;  h3 : u (X p) - (p' (X p) + (dot ↑p) (X p)) ≤ ham σ A
  --> h4 : p' (X p) + (dot ↑p) (X p) - (p' (Y p) + (dot ↑p) (Y p)) ≤ ↑L * ‖X p - Y p‖
  --> h5 : u 0 - Λ * 0 - 0 - a ≤ u (X p) - Λ * (dot (X p - Y p)) (X p - Y p) - (dot ↑p) (Y p) - Z p
  linarith [hΛ (X p - Y p), show 0 ≤ ρ * ‖X p - Y p‖ by positivity]

end
end An

end

section -- An.Orbit


/-! Unions, symmetries and kink tolerances. The result is `Super.value_le`. -/

namespace An
open Filter Topology Problem MeasureTheory Metric
noncomputable section

variable {σ : Bool} {S Γ : Graph} {ε : ℝ} {tol tol' : V → V → ℝ}

#pace "An.visc_limit An.Barrier.add An.Visc.sub An.barrier_sqrt An.exists_barrier An.Cap.neg An.segment_semiconcave An.Super.semiconcave An.jensen An.slope_le_of_lipschitz An.exists_max_of_superlevel An.Super.compare"
theorem mem_orbit {y : V} {a : ℝ} : (y, a) ∈ orbit S ↔ ∃ g, (act g y, a) ∈ S := Set.mem_iUnion

#pace "An.Barrier.add An.Visc.sub An.barrier_sqrt An.exists_barrier An.Cap.neg An.segment_semiconcave An.Super.semiconcave An.jensen An.slope_le_of_lipschitz An.exists_max_of_superlevel An.Super.compare An.mem_orbit"
theorem orbit_invariant (g : Sym6) {y : V} {a : ℝ} (h : (act g y, a) ∈ orbit S) : (y, a) ∈ orbit S := by
  obtain ⟨g', h⟩ := mem_orbit.1 h
  --> g' : Sym6;  h : ((act g') ((act g) y), a) ∈ S
  exact mem_orbit.2 ⟨_, act_act g' g y ▸ h⟩

#pace "An.Visc.sub An.barrier_sqrt An.exists_barrier An.Cap.neg An.segment_semiconcave An.Super.semiconcave An.jensen An.slope_le_of_lipschitz An.exists_max_of_superlevel An.Super.compare An.mem_orbit An.orbit_invariant"
theorem Super.iUnion {ι : Type} [Finite ι] {S : ι → Graph} (h : ∀ k, Super σ (S k) Γ ε tol) :
    Super σ (⋃ k, S k) Γ ε tol where
  proper R := by rw [Set.iUnion_inter]; /-> ⊢ IsCompact (⋃ i, S i ∩ {q | ‖q.1‖ ≤ R}) -/ exact isCompact_iUnion fun k => (h k).proper R
  dense P hP q hq := (Set.mem_iUnion.1 hq).elim fun k => (h k).dense P hP q
  cap s R := (eventually_all.2 fun k => (h k).cap s R).mono fun _ hK =>
    (eventually_all.2 hK).mono fun _ hy q hq => (Set.mem_iUnion.1 hq).elim fun k => hy k q
  jet := (eventually_all.2 fun k => (h k).jet).mono fun _ hy a ha => (Set.mem_iUnion.1 ha).elim fun k => hy k a

#pace "An.barrier_sqrt An.exists_barrier An.Cap.neg An.segment_semiconcave An.Super.semiconcave An.jensen An.slope_le_of_lipschitz An.exists_max_of_superlevel An.Super.compare An.mem_orbit An.orbit_invariant An.Super.iUnion"
theorem Proper.preimage (h : Proper S) {f g : V × ℝ → V × ℝ} (hg : Continuous g) (hgf : ∀ q, g (f q) = q)
    (hfg : ∀ q, f (g q) = q) {M : ℝ} (hM : 0 ≤ M) (hf : ∀ q, ‖(f q).1‖ ≤ M * ‖q.1‖) : Proper (f ⁻¹' S) := by
  intro R
  --> R : ℝ  ⊢ IsCompact (f ⁻¹' S ∩ {q | ‖q.1‖ ≤ R})
  convert ((h (M * R)).image hg).inter_right (isClosed_le continuous_fst.norm (continuous_const (y := R))) using 1
  --> ⊢ f ⁻¹' S ∩ {q | ‖q.1‖ ≤ R} = g '' (S ∩ {q | ‖q.1‖ ≤ M * R}) ∩ {b | ‖b.1‖ ≤ R}
  rw [Set.image_eq_preimage_of_inverse hfg hgf]
  --> ⊢ f ⁻¹' S ∩ {q | ‖q.1‖ ≤ R} = f ⁻¹' (S ∩ {q | ‖q.1‖ ≤ M * R}) ∩ {b | ‖b.1‖ ≤ R}
  ext q
  --> q : V × ℝ  ⊢ q ∈ f ⁻¹' S ∩ {q | ‖q.1‖ ≤ R} ↔ q ∈ f ⁻¹' (S ∩ {q | ‖q.1‖ ≤ M * R}) ∩ {b | ‖b.1‖ ≤ R}
  exact ⟨fun h => ⟨⟨h.1, (hf q).trans (mul_le_mul_of_nonneg_left h.2 hM)⟩, h.2⟩, fun h => ⟨h.1.1, h.2⟩⟩

#pace "An.exists_barrier An.Cap.neg An.segment_semiconcave An.Super.semiconcave An.jensen An.slope_le_of_lipschitz An.exists_max_of_superlevel An.Super.compare An.mem_orbit An.orbit_invariant An.Super.iUnion An.Proper.preimage"
theorem Ray.of_act (g : Sym6) {y z : V} {a m K : ℝ} (h : Ray (orbit S) (act g y, a) (act g z) m K) :
    Ray (orbit S) (y, a) z m K :=
  h.mono fun _ ⟨a, h1, h2⟩ => ⟨a, h1, orbit_invariant g (by simpa using h2)⟩

#pace "An.Cap.neg An.segment_semiconcave An.Super.semiconcave An.jensen An.slope_le_of_lipschitz An.exists_max_of_superlevel An.Super.compare An.mem_orbit An.orbit_invariant An.Super.iUnion An.Proper.preimage An.Ray.of_act"
theorem ae_act (g : Sym6) {P : V → Prop} (h : ∀ᵐ y, P y) : ∀ᵐ y, P (act g y) :=
  measure_mono_null (t := act g⁻¹ '' {y | ¬P y}) (fun y hy => ⟨act g y, hy, by simp [act_act]⟩)
    (addHaar_image_eq_zero_of_differentiableOn_of_addHaar_eq_zero volume (act g⁻¹).differentiableOn h)

#pace "An.segment_semiconcave An.Super.semiconcave An.jensen An.slope_le_of_lipschitz An.exists_max_of_superlevel An.Super.compare An.mem_orbit An.orbit_invariant An.Super.iUnion An.Proper.preimage An.Ray.of_act An.ae_act"
theorem Super.relabel (h : Super σ S (orbit Γ) ε tol) (g : Sym6) (ht : ∀ y z, tol (act g y) (act g z) ≤ tol' y z) :
    Super σ {q | (act g q.1, q.2) ∈ S} (orbit Γ) ε tol' := by
  have hg : Continuous fun q : V × ℝ => (act g⁻¹ q.1, q.2) := by fun_prop
  refine ⟨h.proper.preimage (f := fun q => (act g q.1, q.2)) hg (by simp [act_act]) (by simp [act_act])
    (norm_nonneg _) fun q => (act g).le_opNorm _, fun P hP q hq => ?_, fun s R => ?_, ?_⟩
  --> P : V → Prop;  hP : ∀ᵐ (y : V), P y;  q : V × ℝ;  hq : q ∈ {q | ((act g) q.1, q.2) ∈ S}
  --> ⊢ ∃ᶠ (r : V × ℝ) in 𝓝 q, r ∈ orbit Γ ∧ P r.1
  · exact (hg.tendsto' _ q (by simp [act_act])).frequently ((h.dense _ (ae_act g⁻¹ hP) _ hq).mono
      fun r hr => ⟨orbit_invariant g (by simpa [act_act] using hr.1), hr.2⟩)
  --> s : Ctl;  R : ℝ
  --> ⊢ ∀ᶠ (K : ℝ) in atTop, ∀ᵐ (y : V), ∀ q ∈ {q | ((act g) q.1, q.2) ∈ S}, ‖q.1‖ ≤ R → ∀ (t : ℝ), q.1 = y + t • dir s → Cap (orbit Γ) q (dir s) (tol' q.1 (dir s)) K
  · filter_upwards [h.cap (fun i => s (g i)) (‖act g‖ * R)] with K hK
    --> K : ℝ
    --> hK : ∀ᵐ (y : V), ∀ q ∈ S, ‖q.1‖ ≤ ‖act g‖ * R → ∀ (t : ℝ), (q.1 = y + t • dir fun i => s (g i)) → Cap (orbit Γ) q (dir fun i => s (g i)) (tol q.1 (dir fun i => s (g i))) K
    --> ⊢ ∀ᵐ (y : V), ∀ (q : V × ℝ), ((act g) q.1, q.2) ∈ S → …
    filter_upwards [ae_act g hK] with y hy q hq hR t e
    --> y : V
    --> hy : ∀ q ∈ S, ‖q.1‖ ≤ ‖act g‖ * R → ∀ (t : ℝ), (q.1 = (act g) y + t • dir fun i => s (g i)) → Cap (orbit Γ) q (dir fun i => s (g i)) (tol q.1 (dir fun i => s (g i))) K
    --> q : V × ℝ;  hq : ((act g) q.1, q.2) ∈ S;  hR : ‖q.1‖ ≤ R;  t : ℝ;  e : q.1 = y + t • dir s
    rw [← act_dir] at hy
    --> hy : ∀ q ∈ S, ‖q.1‖ ≤ ‖act g‖ * R → ∀ (t : ℝ), q.1 = (act g) y + t • (act g) (dir s) → Cap (orbit Γ) q ((act g) (dir s)) (tol q.1 ((act g) (dir s))) K
    obtain ⟨m, m', h, h1, h2⟩ := hy _ hq ((act g).le_opNorm_of_le hR) t (by simp [e])
    --> m m' : ℝ;  h : m + m' ≤ tol ((act g) q.1, q.2).1 ((act g) (dir s))
    --> h1 : Ray (orbit Γ) ((act g) q.1, q.2) ((act g) (dir s)) m K
    --> h2 : Ray (orbit Γ) ((act g) q.1, q.2) (-(act g) (dir s)) m' K
    exact ⟨m, m', h.trans (ht _ _), h1.of_act g, .of_act g (by rwa [map_neg])⟩
  --> ⊢ ∀ᵐ (y : V), ∀ (a : ℝ), (y, a) ∈ {q | ((act g) q.1, q.2) ∈ S} → Jet σ (orbit Γ) (y, a) ε
  · filter_upwards [ae_act g h.jet] with y hy a ha
    --> y : V;  hy : ∀ (a : ℝ), ((act g) y, a) ∈ S → Jet σ (orbit Γ) ((act g) y, a) ε;  a : ℝ
    --> ha : ((act g) y, a) ∈ S
    obtain ⟨p, A, h1, h2⟩ := hy a ha
    --> p : Form;  A : Bilin
    --> h1 : ∀ᶠ (z : V) in 𝓝 0, ∃ a_1 ≤ ((act g) y, a).2 + p z + (A z) z / 2, (((act g) y, a).1 + z, a_1) ∈ orbit Γ
    --> h2 : ham σ A ≤ ((act g) y, a).2 - p ((act g) y, a).1 + ε
    refine ⟨p ∘L act g, A.bilinearComp (act g) (act g), ?_, le_trans (le_of_eq ?_) h2⟩
    --> ⊢ ∀ᶠ (z : V) in 𝓝 0, ∃ a_1 ≤ (y, a).2 + (p ∘SL act g) z + ((ContinuousLinearMap.bilinearComp A (act g) (act g)) z) z / 2, ((y, a).1 + z, a_1) ∈ orbit Γ
    · filter_upwards [((act g).continuous.tendsto' 0 0 (by simp)).eventually h1] with z ⟨a, h1, h2⟩
      --> ha : ((act g) y, a✝) ∈ S
      --> h1✝ : ∀ᶠ (z : V) in 𝓝 0, ∃ a ≤ ((act g) y, a✝).2 + p z + (A z) z / 2, (((act g) y, a✝).1 + z, a) ∈ orbit Γ
      --> h2✝ : ham σ A ≤ ((act g) y, a✝).2 - p ((act g) y, a✝).1 + ε;  z : V
      --> h1 : a ≤ a✝ + p ((act g) z) + (A ((act g) z)) ((act g) z) / 2
      --> h2 : ((act g) y + (act g) z, a) ∈ orbit Γ  ⊢ ∃ a ≤ a✝ + (p ∘SL act g) z + …, (y + z, a) ∈ orbit Γ
      exact ⟨a, h1, orbit_invariant g (by simpa using h2)⟩
    --> ⊢ ham σ (ContinuousLinearMap.bilinearComp A (act g) (act g)) = ham σ A
    · simp only [ham, opt, ContinuousLinearMap.bilinearComp_apply, act_dir]
      --> ⊢ sign σ * ⨆ s, sign σ * (A (dir fun i => s (g i))) (dir fun i => s (g i)) = sign σ * ⨆ s, sign σ * (A (dir s)) (dir s)
      congr 1
      --> ⊢ ⨆ s, sign σ * (A (dir fun i => s (g i))) (dir fun i => s (g i)) = ⨆ s, sign σ * (A (dir s)) (dir s)
      exact g.injective.surjective_comp_right.iSup_comp fun s => sign σ * A (dir s) (dir s)

#pace "An.Super.semiconcave An.jensen An.slope_le_of_lipschitz An.exists_max_of_superlevel An.Super.compare An.mem_orbit An.orbit_invariant An.Super.iUnion An.Proper.preimage An.Ray.of_act An.ae_act An.Super.relabel"
theorem Super.shift (h : Super σ Γ Γ ε tol) {H : V → ℝ} (hc : Continuous H) (h0 : H 0 = 0)
    (P : V → V → Form) (hP : ∀ y z w, H y + P y z w ≤ H (y + w)) (ht : ∀ y z, tol y z ≤ P y z z - P y (-z) z) :
    Super σ {q | (q.1, q.2 + H q.1) ∈ Γ} {q | (q.1, q.2 + H q.1) ∈ Γ} ε 0 := by
  have hg : Continuous fun q : V × ℝ => (q.1, q.2 - H q.1) := by fun_prop
  refine ⟨h.proper.preimage (f := fun q => (q.1, q.2 + H q.1)) hg (by simp) (by simp) zero_le_one (by simp),
    fun P hP q hq => ?_, fun s R => ?_, ?_⟩
  --> hP✝ : ∀ (y z w : V), H y + (P✝ y z) w ≤ H (y + w)
  --> ht : ∀ (y z : V), tol y z ≤ (P✝ y z) z - (P✝ y (-z)) z;  P : V → Prop;  hP : ∀ᵐ (y : V), P y
  --> q : V × ℝ;  hq : q ∈ {q | (q.1, q.2 + H q.1) ∈ Γ}
  --> ⊢ ∃ᶠ (r : V × ℝ) in 𝓝 q, r ∈ {q | (q.1, q.2 + H q.1) ∈ Γ} ∧ P r.1
  · exact (hg.tendsto' _ q (by simp)).frequently ((h.dense _ hP _ hq).mono fun r hr => by simpa using hr)
  --> s : Ctl;  R : ℝ
  --> ⊢ ∀ᶠ (K : ℝ) in atTop, ∀ᵐ (y : V), ∀ q ∈ {q | (q.1, q.2 + H q.1) ∈ Γ}, ‖q.1‖ ≤ R → ∀ (t : ℝ), q.1 = y + t • dir s → Cap {q | (q.1, q.2 + H q.1) ∈ Γ} q (dir s) (0 q.1 (dir s)) K
  · filter_upwards [h.cap s R] with K hK
    --> K : ℝ
    --> hK : ∀ᵐ (y : V), ∀ q ∈ Γ, ‖q.1‖ ≤ R → ∀ (t : ℝ), q.1 = y + t • dir s → Cap Γ q (dir s) (tol q.1 (dir s)) K
    --> ⊢ ∀ᵐ (y : V), ∀ (q : V × ℝ), (q.1, q.2 + H q.1) ∈ Γ → …
    filter_upwards [hK] with y hy q hq hR t e
    --> y : V;  hy : ∀ q ∈ Γ, ‖q.1‖ ≤ R → ∀ (t : ℝ), q.1 = y + t • dir s → Cap Γ q (dir s) (tol q.1 (dir s)) K
    --> q : V × ℝ;  hq : (q.1, q.2 + H q.1) ∈ Γ;  hR : ‖q.1‖ ≤ R;  t : ℝ;  e : q.1 = y + t • dir s
    obtain ⟨m, m', h, h1, h2⟩ := hy _ hq hR t e
    --> m m' : ℝ;  h : m + m' ≤ tol (q.1, q.2 + H q.1).1 (dir s);  h1 : Ray Γ (q.1, q.2 + H q.1) (dir s) m K
    --> h2 : Ray Γ (q.1, q.2 + H q.1) (-dir s) m' K
    have key {z m} (h : Ray Γ (q.1, q.2 + H q.1) z m K) : Ray {q | (q.1, q.2 + H q.1) ∈ Γ} q z (m - P q.1 z z) K := by
      filter_upwards [h, self_mem_nhdsWithin] with t ⟨a, h1, h2⟩ (ht : 0 < t)
      --> e : q.1 = y + t✝ • dir s;  a : ℝ;  h1 : a < q.2 + H q.1 + m * t + K * t ^ 2
      --> h2 : (q.1 + t • z, a) ∈ Γ;  ht : 0 < t
      --> ⊢ ∃ a < q.2 + (m - (P q.1 z) z) * t + K * t ^ 2, (q.1 + t • z, a + H (q.1 + t • z)) ∈ Γ
      have := hP q.1 z (t • z)
      --> this : H q.1 + (P q.1 z) (t • z) ≤ H (q.1 + t • z)
      simp only [map_smul, smul_eq_mul] at this h1
      --> this : H q.1 + t * (P q.1 z) z ≤ H (q.1 + t • z)
      exact ⟨a - H (q.1 + t • z), by linarith, by simpa using h2⟩
    exact ⟨_, _, by simp at h ⊢; linarith [ht q.1 (dir s)], key h1, key h2⟩
  --> ⊢ ∀ᵐ (y : V), ∀ (a : ℝ), (y, a) ∈ {q | (q.1, q.2 + H q.1) ∈ Γ} → Jet σ {q | (q.1, q.2 + H q.1) ∈ Γ} (y, a) ε
  · filter_upwards [h.jet] with y hy a ha
    --> y : V;  hy : ∀ (a : ℝ), (y, a) ∈ Γ → Jet σ Γ (y, a) ε;  a : ℝ;  ha : (y, a + H y) ∈ Γ
    obtain ⟨p, A, h1, h2⟩ := hy _ ha
    --> p : Form;  A : Bilin
    --> h1 : ∀ᶠ (z : V) in 𝓝 0, ∃ a_1 ≤ (y, a + H y).2 + p z + (A z) z / 2, ((y, a + H y).1 + z, a_1) ∈ Γ
    --> h2 : ham σ A ≤ (y, a + H y).2 - p (y, a + H y).1 + ε
    have := hP y 0 (-y)
    --> this : H y + (P y 0) (-y) ≤ H (y + -y)
    simp [h0] at this h2
    --> h2 : ham σ A ≤ a + H y - p y + ε;  this : H y ≤ (P y 0) y
    exact ⟨p - P y 0, A, h1.mono fun z ⟨a, h1, h2⟩ =>
      ⟨a - H (y + z), by simp at h1 ⊢; linarith [hP y 0 z], by simpa using h2⟩, by simp; /-> ⊢ ham σ A ≤ a - (p y - (P y 0) y) + ε -/ linarith⟩

#pace "An.jensen An.slope_le_of_lipschitz An.exists_max_of_superlevel An.Super.compare An.mem_orbit An.orbit_invariant An.Super.iUnion An.Proper.preimage An.Ray.of_act An.ae_act An.Super.relabel An.Super.shift"
theorem Super.limit_le {J : Type} [Fintype J] {l : J → Form} {c m : J → ℝ} (h : Super σ Γ Γ ε (tolOf l c))
    (hm : ∀ j s, |l j (dir s)| ≤ m j) {C a : ℝ} (hC : ∀ q ∈ Γ, sign σ * top q.1 ≤ q.2 + C) (ha : (0, a) ∈ Γ) :
    limit σ 0 ≤ a + ε + (∑ j, m j) / 2 := by
  have h1 := h.shift (H := fun y => ∑ j, (|l j y - c j| - |c j|) / 2) (by fun_prop) (by simp)
    (fun y z => ∑ j, (sign (0 ≤ if l j y = c j then l j z else l j y - c j) / 2) • l j)
    (fun y z w => by
      --> y z w : V
      --> ⊢ ∑ j, (|(l j) y - c j| - |c j|) / 2 + (∑ j, (sign (decide (0 ≤ if (l j) y = c j then (l j) z else (l j) y - c j)) / 2) • l j) w ≤ ∑ j, (|(l j) (y + w) - c j| - |c j|) / 2
      simp only [sum_apply, smul_apply, smul_eq_mul, ← Finset.sum_add_distrib, map_add, sign, decide_eq_true_eq]
      --> ⊢ ∑ x, ((|(l x) y - c x| - |c x|) / 2 + (if 0 ≤ if (l x) y = c x then (l x) z else (l x) y - c x then 1 else -1) / 2 * (l x) w) ≤ ∑ x, (|(l x) y + (l x) w - c x| - |c x|) / 2
      refine Finset.sum_le_sum fun j _ => ?_
      --> j : J;  x✝ : j ∈ Finset.univ
      --> ⊢ (|(l j) y - c j| - |c j|) / 2 + (if 0 ≤ if (l j) y = c j then (l j) z else (l j) y - c j then 1 else -1) / 2 * (l j) w ≤ (|(l j) y + (l j) w - c j| - |c j|) / 2
      generalize l j y = y, l j z = z, l j w = w
      --> y z w : ℝ
      --> ⊢ (|y - c j| - |c j|) / 2 + (if 0 ≤ if y = c j then z else y - c j then 1 else -1) / 2 * w ≤ (|y + w - c j| - |c j|) / 2
      split_ifs <;> grind)
    (fun y z => by
      --> y z : V
      --> ⊢ tolOf l c y z ≤ (∑ j, (sign (decide (0 ≤ if (l j) y = c j then (l j) z else (l j) y - c j)) / 2) • l j) z - (∑ j, (sign (decide (0 ≤ if (l j) y = c j then (l j) (-z) else (l j) y - c j)) / 2) • l j) z
      simp only [sum_apply, smul_apply, smul_eq_mul, ← Finset.sum_sub_distrib, map_neg, sign, decide_eq_true_eq]
      --> ⊢ tolOf l c y z ≤ ∑ x, ((if 0 ≤ if (l x) y = c x then (l x) z else (l x) y - c x then 1 else -1) / 2 * (l x) z - (if 0 ≤ if (l x) y = c x then -(l x) z else (l x) y - c x then 1 else -1) / 2 * (l x) z)
      refine Finset.sum_le_sum fun j _ => ?_
      --> j : J;  x✝ : j ∈ Finset.univ
      --> ⊢ (if (l j) y = c j then |(l j) z| else 0) ≤ (if 0 ≤ if (l j) y = c j then (l j) z else (l j) y - c j then 1 else -1) / 2 * (l j) z - (if 0 ≤ if (l j) y = c j then -(l j) z else (l j) y - c j then 1 else -1) / 2 * (l j) z
      generalize l j y = y, l j z = z
      --> y z : ℝ
      --> ⊢ (if y = c j then |z| else 0) ≤ (if 0 ≤ if y = c j then z else y - c j then 1 else -1) / 2 * z - (if 0 ≤ if y = c j then -z else y - c j then 1 else -1) / 2 * z
      split_ifs <;> grind)
  --> h1 : Super σ {q | (q.1, q.2 + ∑ j, (|(l j) q.1 - c j| - |c j|) / 2) ∈ Γ} {q | (q.1, q.2 + ∑ j, (|(l j) q.1 - c j| - |c j|) / 2) ∈ Γ} ε 0
  refine ge_of_tendsto (x := 𝓝[>] 0) (((by fun_prop : Continuous fun ρ : ℝ => a + ε + ∑ j, (m j / 2 + ρ) + 30 * ρ).tendsto' 0 _
    (by simp [Finset.sum_div])).mono_left nhdsWithin_le_nhds) (eventually_nhdsWithin_of_forall fun ρ (hρ : 0 < ρ) => ?_)
  --> ρ : ℝ;  hρ : 0 < ρ  ⊢ limit σ 0 ≤ a + ε + ∑ j, (m j / 2 + ρ) + 30 * ρ
  obtain ⟨R, hR, R0, hRl⟩ := exists_barrier (fun j => (2⁻¹ : ℝ) • l j) (fun j => m j / 2 + ρ)
    (fun j => by linarith [(abs_nonneg _).trans (hm j default)]) fun j s => by simp; /-> j : J;  s : Ctl  ⊢ 2⁻¹ * |(l j) (dir s)| ≤ m j / 2 + ρ -/ linarith [hm j s]
  --> R : V → ℝ;  hR : Barrier R;  R0 : R 0 = ∑ j, (m j / 2 + ρ)
  --> hRl : ∀ (y : V), ∑ j, |(2⁻¹ • l j) y| ≤ R y
  obtain ⟨R', hR', R0', hRl'⟩ := exists_barrier (fun i : Fin 5 => (6 * ρ) • .proj i) (fun _ => 6 * ρ)
    (fun _ => by positivity) fun i s => by simpa [abs_of_pos hρ, hρ] using dir_sq_le s i
  --> R' : V → ℝ;  hR' : Barrier R';  R0' : R' 0 = ∑ j, 6 * ρ
  --> hRl' : ∀ (y : V), ∑ j, |((6 * ρ) • ContinuousLinearMap.proj j) y| ≤ R' y
  have := h1.compare (((visc_limit σ).sub hR).sub hR') (((lipschitz_limit σ).sub hR.1.choose_spec).sub hR'.1.choose_spec)
    hρ (C := C + 5) (a := a) (fun q hq => ?_) (by simpa)
  --> this : (limit σ - R - R') 0 ≤ a + ε
  · simp [R0, R0'] at this
    --> this : limit σ 0 ≤ a + ε + 5 * (6 * ρ) + ∑ j, (m j / 2 + ρ)
    linarith
  --> q : V × ℝ;  hq : q ∈ {q | (q.1, q.2 + ∑ j, (|(l j) q.1 - c j| - |c j|) / 2) ∈ Γ}
  --> ⊢ (limit σ - R - R') q.1 + 6 * ρ * ‖q.1‖ ≤ q.2 + (C + 5)
  · have h2 := hC _ hq
    --> h2 : sign σ * top (q.1, q.2 + ∑ j, (|(l j) q.1 - c j| - |c j|) / 2).1 ≤ (q.1, q.2 + ∑ j, (|(l j) q.1 - c j| - |c j|) / 2).2 + C
    have h3 : ∑ j, (|l j q.1 - c j| - |c j|) / 2 ≤ R q.1 :=
      (Finset.sum_le_sum fun j _ => by simp; linarith [abs_sub (l j q.1) (c j)]).trans (hRl _)
    obtain ⟨i, hi⟩ := exists_abs_eq_norm q.1
    --> i : Fin 5;  hi : |q.1 i| = ‖q.1‖
    have h4 := le_trans (Finset.single_le_sum (by intros; positivity) (Finset.mem_univ i)) (hRl' q.1)
    --> h4 : |((6 * ρ) • ContinuousLinearMap.proj i) q.1| ≤ R' q.1
    simp [abs_of_pos hρ, hi] at h2 h4 ⊢
    --> h2 : sign σ * top q.1 ≤ q.2 + ∑ j, (|(l j) q.1 - c j| - |c j|) / 2 + C;  h4 : 6 * ρ * ‖q.1‖ ≤ R' q.1
    --> ⊢ limit σ q.1 - R q.1 - R' q.1 + 6 * ρ * ‖q.1‖ ≤ q.2 + (C + 5)
    linarith [limit_le_top σ q.1]

#pace "An.slope_le_of_lipschitz An.exists_max_of_superlevel An.Super.compare An.mem_orbit An.orbit_invariant An.Super.iUnion An.Proper.preimage An.Ray.of_act An.ae_act An.Super.relabel An.Super.shift An.Super.limit_le"
theorem Super.value_le {J : Type} [Fintype J] {l : J → Form} {c m : J → ℝ} (h : Super σ S (orbit S) ε (tolOf l c))
    (hm : ∀ j s, |l j (dir s)| ≤ m j) {C a : ℝ} (hC : ∀ q ∈ S, sign σ * top q.1 ≤ q.2 + C) (ha : (0, a) ∈ S) :
    sign σ * value ≤ 2 * (a + ε) + 720 * ∑ j, m j := by
  have h1 : Super σ (orbit S) (orbit S) ε (tolOf (fun j : Sym6 × J => l j.2 ∘L act j.1) fun j => c j.2) := by
    refine .iUnion fun g => h.relabel g fun y z => ?_
    --> g : Sym6;  y z : V
    --> ⊢ tolOf l c ((act g) y) ((act g) z) ≤ tolOf (fun j => l j.2 ∘SL act j.1) (fun j => c j.2) y z
    conv_rhs => rw [tolOf, Fintype.sum_prod_type]
    --> ⊢ tolOf l c ((act g) y) ((act g) z) ≤ ∑ x, ∑ y_1, if (l (x, y_1).2 ∘SL act (x, y_1).1) y = c (x, y_1).2 then |(l (x, y_1).2 ∘SL act (x, y_1).1) z| else 0
    exact Finset.single_le_sum (f := fun g => tolOf l c (act g y) (act g z))
      (fun _ _ => Finset.sum_nonneg fun _ _ => by positivity) (Finset.mem_univ g)
  have h2 := h1.limit_le (m := fun j => m j.2) (fun j s => by simpa [act_dir] using hm _ _) (C := C) (a := a)
    (fun q hq => (mem_orbit.1 hq).elim fun g hg => by simpa [top_act] using hC _ hg) (mem_orbit.2 ⟨1, by simpa⟩)
  --> h2 : limit σ 0 ≤ a + ε + (∑ j, m j.2) / 2
  simp [Fintype.sum_prod_type, Fintype.card_perm, Nat.factorial] at h2
  --> h2 : limit σ 0 ≤ a + ε + (720 * ∑ x, m x) / 2
  linarith [value_le_limit σ]

end
end An

end

section -- An.Chart


/-! Calculus in a chart `Φ : parameters → gaps`. If `F = f ∘ Φ` then `pd Φ z F = (D_z f) ∘ Φ`. -/

namespace An
open Filter Topology Problem MeasureTheory Metric Function
noncomputable section

variable {Φ : V → V} {F f : V → ℝ} {ξ : V}

#pace "An.exists_max_of_superlevel An.Super.compare An.mem_orbit An.orbit_invariant An.Super.iUnion An.Proper.preimage An.Ray.of_act An.ae_act An.Super.relabel An.Super.shift An.Super.limit_le An.Super.value_le"
theorem reg_of_injective (h : Injective (fderiv ℝ Φ ξ)) : Reg Φ ξ :=
  ⟨(LinearEquiv.ofInjectiveEndo (fderiv ℝ Φ ξ).toLinearMap h).toContinuousLinearEquiv, rfl⟩

#pace "An.Super.compare An.mem_orbit An.orbit_invariant An.Super.iUnion An.Proper.preimage An.Ray.of_act An.ae_act An.Super.relabel An.Super.shift An.Super.limit_le An.Super.value_le An.reg_of_injective"
theorem reg_of_surjective (h : Surjective (fderiv ℝ Φ ξ)) : Reg Φ ξ :=
  reg_of_injective ((fderiv ℝ Φ ξ).toLinearMap.injective_iff_surjective.2 h)

#pace "An.mem_orbit An.orbit_invariant An.Super.iUnion An.Proper.preimage An.Ray.of_act An.ae_act An.Super.relabel An.Super.shift An.Super.limit_le An.Super.value_le An.reg_of_injective An.reg_of_surjective"
theorem Reg.fderiv_vel (h : Reg Φ ξ) (z : V) : fderiv ℝ Φ ξ (vel Φ ξ z) = z :=
  ContinuousLinearMap.IsInvertible.self_apply_inverse h z

#pace "An.orbit_invariant An.Super.iUnion An.Proper.preimage An.Ray.of_act An.ae_act An.Super.relabel An.Super.shift An.Super.limit_le An.Super.value_le An.reg_of_injective An.reg_of_surjective An.Reg.fderiv_vel"
theorem Reg.vel_fderiv (h : Reg Φ ξ) (a : V) : vel Φ ξ (fderiv ℝ Φ ξ a) = a :=
  ContinuousLinearMap.IsInvertible.inverse_apply_self h a

#pace "An.Super.iUnion An.Proper.preimage An.Ray.of_act An.ae_act An.Super.relabel An.Super.shift An.Super.limit_le An.Super.value_le An.reg_of_injective An.reg_of_surjective An.Reg.fderiv_vel An.Reg.vel_fderiv"
theorem Reg.eventually (h : Reg Φ ξ) (hΦ : ContDiffAt ℝ 2 Φ ξ) : ∀ᶠ η in 𝓝 ξ, Reg Φ η :=
  (hΦ.continuousAt_fderiv two_ne_zero).eventually (ContinuousLinearEquiv.isOpen.mem_nhds h)

#pace "An.Proper.preimage An.Ray.of_act An.ae_act An.Super.relabel An.Super.shift An.Super.limit_le An.Super.value_le An.reg_of_injective An.reg_of_surjective An.Reg.fderiv_vel An.Reg.vel_fderiv An.Reg.eventually"
theorem Reg.pd_comp (h : Reg Φ ξ) (hf : DifferentiableAt ℝ f (Φ ξ)) (hF : F =ᶠ[𝓝 ξ] f ∘ Φ) (z : V) :
    pd Φ z F ξ = fderiv ℝ f (Φ ξ) z := by
  simp [pd, hF.fderiv_eq, fderiv_comp ξ hf (differentiableAt_of_isInvertible_fderiv h), h.fderiv_vel]

#pace "An.Ray.of_act An.ae_act An.Super.relabel An.Super.shift An.Super.limit_le An.Super.value_le An.reg_of_injective An.reg_of_surjective An.Reg.fderiv_vel An.Reg.vel_fderiv An.Reg.eventually An.Reg.pd_comp"
theorem taylor_two {y : V} {A : Bilin} (h : ∀ᶠ x in 𝓝 y, HasFDerivAt f (fderiv ℝ f x) x)
    (hA : HasFDerivAt (fderiv ℝ f) A y) :
    (fun z => f (y + z) - fderiv ℝ f y z - A z z / 2 - f y) =o[𝓝 0] fun z => ‖z‖ ^ 2 := by
  obtain ⟨r, hr, hb⟩ := eventually_nhds_iff_ball.1 h
  --> r : ℝ;  hr : r > 0;  hb : ∀ y_1 ∈ ball y r, HasFDerivAt f (fderiv ℝ f y_1) y_1
  have := (convex_ball (0 : V) r).isLittleO_pow_succ (n := 1) (mem_ball_self hr)
    (f := fun z => f (y + z) - fderiv ℝ f y z - A z z / 2) (f' := fun z => fderiv ℝ f (y + z) - fderiv ℝ f y - A z)
  --> this : (∀ x ∈ ball 0 r, HasFDerivWithinAt (fun z => f (y + z) - (fderiv ℝ f y) z - (A z) z / 2) (fderiv ℝ f (y + x) - fderiv ℝ f y - A x) (ball 0 r) x) → ((fun z => fderiv ℝ f (y + z) - fderiv ℝ f y - A z) =o[𝓝[ball 0 r] 0] fun x => ‖x - 0‖ ^ 1) → (fun x => f (y + x) - (fderiv ℝ f y) x - (A x) x / 2 - (f (y + 0) - (fderiv ℝ f y) 0 - (A 0) 0 / 2)) =o[𝓝[ball 0 r] 0] fun x => ‖x - 0‖ ^ (1 + 1)
  rw [isOpen_ball.nhdsWithin_eq (mem_ball_self hr)] at this
  --> this : … → (… =o[𝓝 0] fun x => ‖x - 0‖ ^ 1) → … =o[𝓝 0] fun x => ‖x - 0‖ ^ (1 + 1)
  simpa using this (fun z hz => (((((hasFDerivAt_comp_add_left y).2 (hb (y + z) (by simpa using hz))).sub
    (fderiv ℝ f y).hasFDerivAt).sub ((A.hasFDerivAt.clm_apply (hasFDerivAt_id z)).mul_const 2⁻¹)).congr_fderiv
    (by ext w; simp [second_derivative_symmetric_of_eventually h hA w z]; ring)).hasFDerivWithinAt)
    ((hasFDerivAt_iff_isLittleO_nhds_zero.1 hA).norm_right.congr_right (by simp))

#pace "An.ae_act An.Super.relabel An.Super.shift An.Super.limit_le An.Super.value_le An.reg_of_injective An.reg_of_surjective An.Reg.fderiv_vel An.Reg.vel_fderiv An.Reg.eventually An.Reg.pd_comp An.taylor_two"
theorem Reg.exists_lift (h : Reg Φ ξ) (hΦ : ContDiffAt ℝ 2 Φ ξ) (hF : ContDiffAt ℝ 2 F ξ) :
    ∃ (Ψ : V → V) (A : Bilin), Ψ 0 = ξ ∧ HasFDerivAt Ψ (vel Φ ξ) 0 ∧ (∀ᶠ z in 𝓝 0, Φ (Ψ z) = Φ ξ + z) ∧
      (∀ z, pd Φ z (pd Φ z F) ξ = A z z) ∧
      (fun z => F (Ψ z) - pd Φ z F ξ - A z z / 2 - F ξ) =o[𝓝 0] fun z => ‖z‖ ^ 2 := by
  obtain ⟨Ψ, c, d, l, r⟩ : ∃ Ψ, ContDiffAt ℝ 2 Ψ (Φ ξ) ∧ HasFDerivAt Ψ (vel Φ ξ) (Φ ξ) ∧
      (∀ᶠ η in 𝓝 ξ, Ψ (Φ η) = η) ∧ ∀ᶠ y in 𝓝 (Φ ξ), Φ (Ψ y) = y := by
    obtain ⟨D, hD⟩ := h
    --> D : V ≃L[ℝ] V;  hD : ↑D = fderiv ℝ Φ ξ
    have d : HasFDerivAt Φ (D : V →L[ℝ] V) ξ := hD ▸ (hΦ.differentiableAt two_ne_zero).hasFDerivAt
    have s := hΦ.hasStrictFDerivAt' d two_ne_zero
    --> s : HasStrictFDerivAt Φ (↑D) ξ
    refine ⟨_, hΦ.to_localInverse d two_ne_zero, ?_, s.eventually_left_inverse, s.eventually_right_inverse⟩
    --> ⊢ HasFDerivAt (hΦ.localInverse d ⋯) (vel Φ ξ) (Φ ξ)
    exact s.to_localInverse.hasFDerivAt.congr_fderiv (by simp [vel, ← hD])
  have e : Ψ (Φ ξ) = ξ := l.self_of_nhds
  have hf : ContDiffAt ℝ 2 (F ∘ Ψ) (Φ ξ) := .comp _ (by rwa [e]) c
  have d1 := (hf.eventually (by simp)).mono fun _ h => h.differentiableAt two_ne_zero
  --> d1 : ∀ᶠ (x : V) in 𝓝 (Φ ξ), DifferentiableAt ℝ (F ∘ Ψ) x
  have d2 := ((hf.fderiv_right (m := 1) le_rfl).differentiableAt one_ne_zero).hasFDerivAt
  --> d2 : HasFDerivAt (fderiv ℝ (F ∘ Ψ)) (fderiv ℝ (fderiv ℝ (F ∘ Ψ)) (Φ ξ)) (Φ ξ)
  have p1 (z : V) : ∀ᶠ η in 𝓝 ξ, pd Φ z F η = fderiv ℝ (F ∘ Ψ) (Φ η) z := by
    filter_upwards [h.eventually hΦ, hΦ.continuousAt.eventually d1, l.eventually_nhds] with η h d l
    --> η : V;  h : Reg Φ η;  d : DifferentiableAt ℝ (F ∘ Ψ) (Φ η);  l : ∀ᶠ (x : V) in 𝓝 η, Ψ (Φ x) = x
    exact h.pd_comp d (l.mono fun _ h => by simp [h]) z
  refine ⟨fun z => Ψ (Φ ξ + z), fderiv ℝ (fderiv ℝ (F ∘ Ψ)) (Φ ξ), by simpa,
    (hasFDerivAt_comp_add_left _).2 (by rwa [add_zero]),
    ((continuous_const_add _).tendsto' 0 _ (add_zero _)).eventually r, fun z => ?_, ?_⟩
  --> z : V  ⊢ pd Φ z (pd Φ z F) ξ = ((fderiv ℝ (fderiv ℝ (F ∘ Ψ)) (Φ ξ)) z) z
  · have d := d2.clm_apply (hasFDerivAt_const z _)
    --> d : HasFDerivAt (fun y => (fderiv ℝ (F ∘ Ψ) y) z) (fderiv ℝ (F ∘ Ψ) (Φ ξ) ∘SL 0 + (fderiv ℝ (fderiv ℝ (F ∘ Ψ)) (Φ ξ)).flip z) (Φ ξ)
    simp [h.pd_comp d.differentiableAt (p1 z), d.fderiv]
  --> ⊢ (fun z => F ((fun z => Ψ (Φ ξ + z)) z) - pd Φ z F ξ - ((fderiv ℝ (fderiv ℝ (F ∘ Ψ)) (Φ ξ)) z) z / 2 - F ξ) =o[𝓝 0] fun z => ‖z‖ ^ 2
  · simpa only [fun z => (p1 z).self_of_nhds, comp_apply, e] using taylor_two (d1.mono fun _ h => h.hasFDerivAt) d2

#pace "An.Super.relabel An.Super.shift An.Super.limit_le An.Super.value_le An.reg_of_injective An.reg_of_surjective An.Reg.fderiv_vel An.Reg.vel_fderiv An.Reg.eventually An.Reg.pd_comp An.taylor_two An.Reg.exists_lift"
/-- Sard: almost every line in direction `z` meets the image of a face only transversally, at generic points. -/
theorem ae_transversal {B : Set V} (hΦ : ∀ ξ ∈ B, DifferentiableAt ℝ Φ ξ) (i : Fin 5) (c : ℝ) (z : V)
    {P : V → Prop} (hP : ∀ᵐ η, P η) : ∀ᵐ y, ∀ ξ ∈ B, ξ i = c → ∀ t : ℝ, Φ ξ = y + t • z →
      P (update ξ i t) ∧ ∀ (a : V) (τ : ℝ), a i = 0 → fderiv ℝ Φ ξ a = τ • z → update a i τ = 0 := by
  let Θ (η : V) := Φ (update η i c) - η i • z
  let π : V →L[ℝ] V := .pi fun j => if j = i then 0 else .proj j
  let D (η : V) : V →L[ℝ] V := fderiv ℝ Φ (update η i c) ∘L π - (ContinuousLinearMap.proj i : Form).smulRight z
  have hD (η : V) (h : update η i c ∈ B) : HasFDerivAt Θ (D η) η := by
    refine ((hΦ _ h).hasFDerivAt.comp (f := (update · i c)) η (hasFDerivAt_pi.2 fun j => ?_)).sub
      ((hasFDerivAt_apply i η).smul_const z)
    --> j : Fin 5
    --> ⊢ HasFDerivAt (fun x => update x i c j) (if j = i then 0 else ContinuousLinearMap.proj j) η
    by_cases h : j = i <;> simp [h, hasFDerivAt_const, hasFDerivAt_apply]
  have h1 := addHaar_image_eq_zero_of_differentiableOn_of_addHaar_eq_zero volume (s := {η | update η i c ∈ B ∧ ¬P η})
    (fun η h => (hD η h.1).differentiableAt.differentiableWithinAt) (measure_mono_null (fun _ h => h.2) hP)
  --> h1 : volume (Θ '' {η | update η i c ∈ B ∧ ¬P η}) = 0
  have h2 := addHaar_image_eq_zero_of_det_fderivWithin_eq_zero volume (s := {η | update η i c ∈ B ∧ (D η).det = 0})
    (fun η h => (hD η h.1).hasFDerivWithinAt) fun _ h => h.2
  --> h2 : volume (Θ '' {η | update η i c ∈ B ∧ (D η).det = 0}) = 0
  filter_upwards [compl_mem_ae_iff.2 h1, compl_mem_ae_iff.2 h2] with y h1 h2 ξ hξ hi t ht
  --> y : V;  h1 : y ∈ (Θ '' {η | update η i c ∈ B ∧ ¬P η})ᶜ
  --> h2 : y ∈ (Θ '' {η | update η i c ∈ B ∧ (D η).det = 0})ᶜ;  ξ : V;  hξ : ξ ∈ B;  hi : ξ i = c;  t : ℝ
  --> ht : Φ ξ = y + t • z
  have e : update (update ξ i t) i c = ξ := by simp [hi]
  have hy : Θ (update ξ i t) = y := by simp [Θ, e, ht]
  refine ⟨by_contra fun h => h1 ⟨_, ⟨by rwa [e], h⟩, hy⟩, fun a τ ha h => by_contra fun hn => h2 ⟨_, ⟨by rwa [e], ?_⟩, hy⟩⟩
  --> a : V;  τ : ℝ;  ha : a i = 0;  h : (fderiv ℝ Φ ξ) a = τ • z;  hn : ¬update a i τ = 0
  --> ⊢ (D (update ξ i t)).det = 0
  refine LinearMap.det_eq_zero_iff_ker_ne_bot.2 ((Submodule.ne_bot_iff _).2 ⟨_, ?_, hn⟩)
  --> ⊢ update a i τ ∈ (↑(D (update ξ i t))).ker
  have : π (update a i τ) = a := by ext j; /-> j : Fin 5  ⊢ π (update a i τ) j = a j -/ by_cases h : j = i <;> simp [π, h, ha]
  simp [D, e, this, h]

end
end An

end

section -- An.Elt



/-! One element: a box of parameters, its map `Φ` to gap coordinates, and the values `F = (f - mean) ∘ Φ`. -/

namespace An
open Filter Topology Problem MeasureTheory Metric Function
noncomputable section

namespace Elt

variable {σ b : Bool} {ε : ℝ} {e : Elt} {ξ z : V} {i : Fin 5}

#pace "An.Super.shift An.Super.limit_le An.Super.value_le An.reg_of_injective An.reg_of_surjective An.Reg.fderiv_vel An.Reg.vel_fderiv An.Reg.eventually An.Reg.pd_comp An.taylor_two An.Reg.exists_lift An.ae_transversal"
theorem continuous_room (e : Elt) (i b) : Continuous (e.room i b) := by unfold room; /-> ⊢ Continuous fun ξ => sign b * (e.edge i b - ξ i) -/ fun_prop

#pace "An.Super.limit_le An.Super.value_le An.reg_of_injective An.reg_of_surjective An.Reg.fderiv_vel An.Reg.vel_fderiv An.Reg.eventually An.Reg.pd_comp An.taylor_two An.Reg.exists_lift An.ae_transversal An.Elt.continuous_room"
theorem isClosed_box (e : Elt) : IsClosed e.box := by
  simp only [box, Set.ofPred_forall]
  --> ⊢ IsClosed (⋂ i, ⋂ i_1, ⋂ (_ : e.has i i_1), {x | 0 ≤ e.room i i_1 x})
  exact isClosed_iInter fun i => isClosed_iInter fun b => isClosed_iInter fun _ =>
    isClosed_le continuous_const (e.continuous_room i b)

#pace "An.Super.value_le An.reg_of_injective An.reg_of_surjective An.Reg.fderiv_vel An.Reg.vel_fderiv An.Reg.eventually An.Reg.pd_comp An.taylor_two An.Reg.exists_lift An.ae_transversal An.Elt.continuous_room An.Elt.isClosed_box"
theorem Inside.eventually (h : e.Inside ξ) : ∀ᶠ η in 𝓝 ξ, e.Inside η := by
  simp only [Inside, eventually_all]
  --> ⊢ ∀ (i : Fin 5) (i_1 : Bool), e.has i i_1 → ∀ᶠ (x : V) in 𝓝 ξ, 0 < e.room i i_1 x
  exact fun i b hb => ((e.continuous_room i b).tendsto ξ).eventually_const_lt (h i b hb)

#pace "An.reg_of_injective An.reg_of_surjective An.Reg.fderiv_vel An.Reg.vel_fderiv An.Reg.eventually An.Reg.pd_comp An.taylor_two An.Reg.exists_lift An.ae_transversal An.Elt.continuous_room An.Elt.isClosed_box An.Elt.Inside.eventually"
theorem Inside.mem (h : e.Inside ξ) : ξ ∈ e.box := fun i b hb => (h i b hb).le

#pace "An.reg_of_surjective An.Reg.fderiv_vel An.Reg.vel_fderiv An.Reg.eventually An.Reg.pd_comp An.taylor_two An.Reg.exists_lift An.ae_transversal An.Elt.continuous_room An.Elt.isClosed_box An.Elt.Inside.eventually An.Elt.Inside.mem"
theorem OnFace.room_pos (h : e.OnFace i b ξ) (he : e.edge i false < e.edge i true) {j c} (hc : e.has j c) :
    0 < e.room j c ξ ∨ j = i ∧ c = b := by
  by_cases hj : j = i
  --> hj : j = i
  · cases b <;> cases c <;> simp [room, hj, h.1, he]
  --> hj : ¬j = i
  · exact .inl (h.2 j hj c hc)

#pace "An.Reg.fderiv_vel An.Reg.vel_fderiv An.Reg.eventually An.Reg.pd_comp An.taylor_two An.Reg.exists_lift An.ae_transversal An.Elt.continuous_room An.Elt.isClosed_box An.Elt.Inside.eventually An.Elt.Inside.mem An.Elt.OnFace.room_pos"
theorem OnFace.mem (h : e.OnFace i b ξ) (he : e.edge i false < e.edge i true) : ξ ∈ e.box :=
  fun j c hc => (h.room_pos he hc).elim le_of_lt fun hj => by simp [room, hj, h.1]

#pace "An.Reg.vel_fderiv An.Reg.eventually An.Reg.pd_comp An.taylor_two An.Reg.exists_lift An.ae_transversal An.Elt.continuous_room An.Elt.isClosed_box An.Elt.Inside.eventually An.Elt.Inside.mem An.Elt.OnFace.room_pos An.Elt.OnFace.mem"
theorem OnFace.enters (h : e.OnFace i b ξ) (he : e.edge i false < e.edge i true) (hr : Reg e.Φ ξ)
    (hz : sign b * vel e.Φ ξ z i < 0) : e.Enters ξ z :=
  ⟨h.mem he, hr, fun _ _ hc => (h.room_pos he hc).imp_right (by rintro ⟨rfl, rfl⟩; /-> he : e.edge x✝¹ false < e.edge x✝¹ true;  h : e.OnFace x✝¹ x✝ ξ;  hz : sign x✝ * (vel e.Φ ξ) z x✝¹ < 0  ⊢ sign x✝ * (vel e.Φ ξ) z x✝¹ < 0 -/ exact hz)⟩

#pace "An.Reg.eventually An.Reg.pd_comp An.taylor_two An.Reg.exists_lift An.ae_transversal An.Elt.continuous_room An.Elt.isClosed_box An.Elt.Inside.eventually An.Elt.Inside.mem An.Elt.OnFace.room_pos An.Elt.OnFace.mem An.Elt.OnFace.enters"
theorem Ok.isCompact (h : e.Ok σ ε) (R : ℝ) : IsCompact (e.box ∩ {ξ | ‖e.Φ ξ‖ ≤ R}) := by
  have (i : Fin 5) (b : Bool) : ∃ M, ∀ ξ ∈ e.box ∩ {ξ | ‖e.Φ ξ‖ ≤ R}, sign b * ξ i ≤ M := by
    by_cases hb : e.has i b
    --> hb : e.has i b
    · exact ⟨sign b * e.edge i b, fun ξ hξ => by simpa [room, mul_sub] using hξ.1 i b hb⟩
    --> hb : ¬e.has i b
    obtain ⟨f, hf, hle⟩ := h.proper i b hb
    --> f : V → ℝ;  hf : Continuous f;  hle : ∀ ξ ∈ e.box, sign b * ξ i ≤ f (e.Φ ξ)
    obtain ⟨M, hM⟩ := (isCompact_closedBall 0 R).bddAbove_image hf.continuousOn
    --> M : ℝ;  hM : M ∈ upperBounds (f '' closedBall 0 R)
    exact ⟨M, fun ξ hξ => (hle ξ hξ.1).trans (hM ⟨_, mem_closedBall_zero_iff.2 hξ.2, rfl⟩)⟩
  choose M hM using this
  --> M : Fin 5 → Bool → ℝ
  --> hM : ∀ (i : Fin 5) (b : Bool), ∀ ξ ∈ e.box ∩ {ξ | ‖e.Φ ξ‖ ≤ R}, sign b * ξ i ≤ M i b
  exact (isCompact_Icc (a := (-M · false)) (b := (M · true))).of_isClosed_subset
    ((continuousOn_of_forall_continuousAt fun ξ hξ => (h.smoothΦ ξ hξ).continuousAt).norm.preimage_isClosed_of_isClosed
      e.isClosed_box isClosed_Iic)
    fun ξ hξ => ⟨fun i => neg_le.1 (by simpa using hM i false ξ hξ), fun i => by simpa using hM i true ξ hξ⟩

#pace "An.Reg.pd_comp An.taylor_two An.Reg.exists_lift An.ae_transversal An.Elt.continuous_room An.Elt.isClosed_box An.Elt.Inside.eventually An.Elt.Inside.mem An.Elt.OnFace.room_pos An.Elt.OnFace.mem An.Elt.OnFace.enters An.Elt.Ok.isCompact"
theorem Ok.continuousAt (h : e.Ok σ ε) (hξ : ξ ∈ e.box) : ContinuousAt (e.point σ) ξ :=
  (h.smoothΦ ξ hξ).continuousAt.prodMk ((h.smoothF ξ hξ).continuousAt.const_mul _)

#pace "An.taylor_two An.Reg.exists_lift An.ae_transversal An.Elt.continuous_room An.Elt.isClosed_box An.Elt.Inside.eventually An.Elt.Inside.mem An.Elt.OnFace.room_pos An.Elt.OnFace.mem An.Elt.OnFace.enters An.Elt.Ok.isCompact An.Elt.Ok.continuousAt"
theorem Ok.proper_graph (h : e.Ok σ ε) : Proper (e.graph σ) := fun R => by
  --> ⊢ IsCompact (graph σ e ∩ {q | ‖q.1‖ ≤ R})
  rw [graph, ← Set.image_inter_preimage]
  --> ⊢ IsCompact (point σ e '' (e.box ∩ point σ e ⁻¹' {q | ‖q.1‖ ≤ R}))
  exact (h.isCompact R).image_of_continuousOn fun ξ hξ => (h.continuousAt hξ.1).continuousWithinAt

#pace "An.Reg.exists_lift An.ae_transversal An.Elt.continuous_room An.Elt.isClosed_box An.Elt.Inside.eventually An.Elt.Inside.mem An.Elt.OnFace.room_pos An.Elt.OnFace.mem An.Elt.OnFace.enters An.Elt.Ok.isCompact An.Elt.Ok.continuousAt An.Elt.Ok.proper_graph"
theorem frequently_inside (he : ∀ i, e.edge i false < e.edge i true) (hξ : ξ ∈ e.box) : ∃ᶠ η in 𝓝 ξ, e.Inside η := by
  refine (((by fun_prop : Continuous fun (t : ℝ) i => (1 - t) * ξ i + t * (e.edge i false + e.edge i true) / 2).tendsto'
    0 ξ (by simp)).mono_left nhdsWithin_le_nhds).frequently (Eventually.frequently (f := 𝓝[>] 0) ?_)
  --> ⊢ ∀ᶠ (x : ℝ) in 𝓝[>] 0, e.Inside fun i => (1 - x) * ξ i + x * (e.edge i false + e.edge i true) / 2
  filter_upwards [Ioo_mem_nhdsGT one_pos] with t ⟨h0, h1⟩ i b hb
  --> t : ℝ;  h0 : 0 < t;  h1 : t < 1;  i : Fin 5;  b : Bool;  hb : e.has i b
  --> ⊢ 0 < e.room i b fun i => (1 - t) * ξ i + t * (e.edge i false + e.edge i true) / 2
  have h2 := mul_nonneg (sub_nonneg.2 h1.le) (hξ i b hb)
  --> h2 : 0 ≤ (1 - t) * e.room i b ξ
  cases b <;> simp only [room, sign_true, sign_false] at h2 ⊢ <;> linarith [mul_lt_mul_of_pos_left (he i) h0]

#pace "An.ae_transversal An.Elt.continuous_room An.Elt.isClosed_box An.Elt.Inside.eventually An.Elt.Inside.mem An.Elt.OnFace.room_pos An.Elt.OnFace.mem An.Elt.OnFace.enters An.Elt.Ok.isCompact An.Elt.Ok.continuousAt An.Elt.Ok.proper_graph An.Elt.frequently_inside"
theorem Ok.dense (h : e.Ok σ ε) {P : V → Prop} (hP : ∀ᵐ y, P y) (hξ : ξ ∈ e.box) :
    ∃ᶠ η in 𝓝 ξ, η ∈ e.box ∧ P (e.Φ η) := by
  refine frequently_frequently_nhds.1 ((frequently_inside h.edge_lt hξ).mono fun ξ hξ => ?_)
  --> hξ✝ : ξ✝ ∈ e.box;  hξ : e.Inside ξ  ⊢ ∃ᶠ (x'' : V) in 𝓝 ξ, x'' ∈ e.box ∧ P (e.Φ x'')
  obtain ⟨Ψ, -, h0, d, r, -⟩ := (h.reg ξ hξ).exists_lift (h.smoothΦ ξ hξ.mem) (h.smoothF ξ hξ.mem)
  --> Ψ : V → V;  h0 : Ψ 0 = ξ;  d : HasFDerivAt Ψ (vel e.Φ ξ) 0
  --> r : ∀ᶠ (z : V) in 𝓝 0, e.Φ (Ψ z) = e.Φ ξ + z
  have t : Tendsto Ψ (𝓝 0) (𝓝 ξ) := h0 ▸ d.continuousAt
  refine t.frequently ((mem_closure_iff_frequently.1
    (volume.dense_of_ae ((eventually_add_left_iff volume (e.Φ ξ)).2 hP) 0)).mp ?_)
  --> ⊢ ∀ᶠ (x : V) in 𝓝 0, x ∈ {x | P (e.Φ ξ + x)} → Ψ x ∈ e.box ∧ P (e.Φ (Ψ x))
  filter_upwards [r, t.eventually hξ.eventually] with z r hi hz using ⟨hi.mem, r ▸ hz⟩

#pace "An.Elt.continuous_room An.Elt.isClosed_box An.Elt.Inside.eventually An.Elt.Inside.mem An.Elt.OnFace.room_pos An.Elt.OnFace.mem An.Elt.OnFace.enters An.Elt.Ok.isCompact An.Elt.Ok.continuousAt An.Elt.Ok.proper_graph An.Elt.frequently_inside An.Elt.Ok.dense"
theorem Ok.jet (h : e.Ok σ ε) {ε' : ℝ} (hε : ε < ε') (hξ : e.Inside ξ) {Γ : Graph} (hΓ : e.graph σ ⊆ Γ) :
    Jet σ Γ (e.point σ ξ) ε' := by
  obtain ⟨Ψ, A, h0, d, r, hA, ho⟩ := (h.reg ξ hξ).exists_lift (h.smoothΦ ξ hξ.mem) (h.smoothF ξ hξ.mem)
  --> Ψ : V → V;  A : Bilin;  h0 : Ψ 0 = ξ;  d : HasFDerivAt Ψ (vel e.Φ ξ) 0
  --> r : ∀ᶠ (z : V) in 𝓝 0, e.Φ (Ψ z) = e.Φ ξ + z;  hA : ∀ (z : V), pd e.Φ z (pd e.Φ z e.F) ξ = (A z) z
  --> ho : (fun z => e.F (Ψ z) - pd e.Φ z e.F ξ - (A z) z / 2 - e.F ξ) =o[𝓝 0] fun z => ‖z‖ ^ 2
  have t : Tendsto Ψ (𝓝 0) (𝓝 ξ) := h0 ▸ d.continuousAt
  obtain ⟨η, hη, rfl⟩ := exists_pos_add_of_lt' hε
  --> η : ℝ;  hη : 0 < η;  hε : ε < ε + η  ⊢ Jet σ Γ (point σ e ξ) (ε + η)
  refine ⟨sign σ • fderiv ℝ e.F ξ ∘L vel e.Φ ξ, sign σ • A + (η / 5) • dot, ?_, ?_⟩
  --> ⊢ ∀ᶠ (z : V) in 𝓝 0, ∃ a ≤ (point σ e ξ).2 + (sign σ • fderiv ℝ e.F ξ ∘SL vel e.Φ ξ) z + ((sign σ • A + (η / 5) • dot) z) z / 2, ((point σ e ξ).1 + z, a) ∈ Γ
  · filter_upwards [r, t.eventually hξ.eventually, ho.def (c := η / 10) (by positivity)] with z r hi ho
    --> z : V;  r : e.Φ (Ψ z) = e.Φ ξ + z;  hi : e.Inside (Ψ z)
    --> ho : ‖e.F (Ψ z) - pd e.Φ z e.F ξ - (A z) z / 2 - e.F ξ‖ ≤ η / 10 * ‖‖z‖ ^ 2‖
    refine ⟨sign σ * e.F (Ψ z), ?_, hΓ ⟨_, hi.mem, Prod.ext r rfl⟩⟩
    --> ⊢ sign σ * e.F (Ψ z) ≤ …
    grw [norm_pow, norm_norm, sq_norm_le_dot, Real.norm_eq_abs, ← sign_mul_le σ, pd] at ho
    --> ho : sign σ * (e.F (Ψ z) - (fderiv ℝ e.F ξ) ((vel e.Φ ξ) z) - (A z) z / 2 - e.F ξ) ≤ η / 10 * (dot z) z
    simp [point]
    --> ⊢ sign σ * e.F (Ψ z) ≤ sign σ * e.F ξ + sign σ * (fderiv ℝ e.F ξ) ((vel e.Φ ξ) z) + (sign σ * (A z) z + η / 5 * (dot z) z) / 2
    linarith
  --> ⊢ ham σ (sign σ • A + (η / 5) • dot) ≤ (point σ e ξ).2 - (sign σ • fderiv ℝ e.F ξ ∘SL vel e.Φ ξ) (point σ e ξ).1 + (ε + η)
  · grw [ham_add_dot _ _ (by positivity)]
    --> ⊢ ham σ (sign σ • A) + η / 5 * 5 ≤ …
    have hp := h.pde ξ hξ
    --> hp : if σ = true then ∀ (s : Ctl), -ε ≤ e.slack s ξ else ∃ s, e.slack s ξ ≤ ε
    simp only [slack, D2, D1, hA] at hp
    --> hp : if σ = true then ∀ (s : Ctl), -ε ≤ e.F ξ - pd e.Φ (e.Φ ξ) e.F ξ - (A (dir s)) (dir s) else ∃ s, e.F ξ - pd e.Φ (e.Φ ξ) e.F ξ - (A (dir s)) (dir s) ≤ ε
    suffices ham σ (sign σ • A) ≤ sign σ * (e.F ξ - pd e.Φ (e.Φ ξ) e.F ξ) + ε by
      --> this : ham σ (sign σ • A) ≤ sign σ * (e.F ξ - pd e.Φ (e.Φ ξ) e.F ξ) + ε
      simp [point, pd] at this ⊢
      --> this : ham σ (sign σ • A) ≤ sign σ * (e.F ξ - (fderiv ℝ e.F ξ) ((vel e.Φ ξ) (e.Φ ξ))) + ε
      --> ⊢ ham σ (sign σ • A) + η ≤ sign σ * e.F ξ - sign σ * (fderiv ℝ e.F ξ) ((vel e.Φ ξ) (e.Φ ξ)) + (ε + η)
      linarith
    simp only [ham, opt, smul_apply, smul_eq_mul, sign_sign]
    --> ⊢ sign σ * ⨆ s, (A (dir s)) (dir s) ≤ sign σ * (e.F ξ - pd e.Φ (e.Φ ξ) e.F ξ) + ε
    cases σ <;> simp only [sign_true, sign_false, neg_mul, one_mul]
    --> h : Ok false ε e;  hΓ : graph false e ⊆ Γ;  hp : if false = true then … else …
    --> ⊢ -⨆ s, (A (dir s)) (dir s) ≤ -(e.F ξ - pd e.Φ (e.Φ ξ) e.F ξ) + ε
    · obtain ⟨s, hs⟩ := hp
      --> s : Ctl;  hs : e.F ξ - pd e.Φ (e.Φ ξ) e.F ξ - (A (dir s)) (dir s) ≤ ε
      exact neg_le.1 (le_ciSup_of_le (Finite.bddAbove_range _) s (by linarith))
    --> h : Ok true ε e;  hΓ : graph true e ⊆ Γ;  hp : if true = true then … else …
    --> ⊢ ⨆ s, (A (dir s)) (dir s) ≤ e.F ξ - pd e.Φ (e.Φ ξ) e.F ξ + ε
    · exact ciSup_le fun s => by linarith [hp s]

#pace "An.Elt.isClosed_box An.Elt.Inside.eventually An.Elt.Inside.mem An.Elt.OnFace.room_pos An.Elt.OnFace.mem An.Elt.OnFace.enters An.Elt.Ok.isCompact An.Elt.Ok.continuousAt An.Elt.Ok.proper_graph An.Elt.frequently_inside An.Elt.Ok.dense An.Elt.Ok.jet"
theorem Ok.ray (h : e.Ok σ ε) (hξ : e.Enters ξ z) {K : ℝ} (hK : sign σ * e.D2 z ξ / 2 < K) :
    Ray (e.graph σ) (e.point σ ξ) z (sign σ * e.D1 z ξ) K := by
  obtain ⟨Ψ, A, h0, d, r, hA, ho⟩ := hξ.2.1.exists_lift (h.smoothΦ ξ hξ.1) (h.smoothF ξ hξ.1)
  --> Ψ : V → V;  A : Bilin;  h0 : Ψ 0 = ξ;  d : HasFDerivAt Ψ (vel e.Φ ξ) 0
  --> r : ∀ᶠ (z : V) in 𝓝 0, e.Φ (Ψ z) = e.Φ ξ + z;  hA : ∀ (z : V), pd e.Φ z (pd e.Φ z e.F) ξ = (A z) z
  --> ho : (fun z => e.F (Ψ z) - pd e.Φ z e.F ξ - (A z) z / 2 - e.F ξ) =o[𝓝 0] fun z => ‖z‖ ^ 2
  have t := (by fun_prop : Continuous fun t : ℝ => t • z).tendsto' 0 0 (by simp)
  --> t : Tendsto (fun t => t • z) (𝓝 0) (𝓝 0)
  have hb (i b) (hb : e.has i b) : ∀ᶠ t : ℝ in 𝓝[>] 0, 0 ≤ e.room i b (Ψ (t • z)) := by
    have d : HasDerivAt (fun t : ℝ => e.room i b (Ψ (t • z))) _ 0 := ((hasDerivAt_pi.1
      (d.comp_hasDerivAt_of_eq 0 ((hasDerivAt_id _).smul_const z) (by simp)) i).const_sub _).const_mul _
    --> d : HasDerivAt (fun t => e.room i b (Ψ (t • z))) (sign b * -(vel e.Φ ξ) (1 • z) i) 0
    rcases hξ.2.2 i b hb with h | h
    --> h : 0 < e.room i b ξ
    · exact nhdsWithin_le_nhds (d.continuousAt.eventually_const_le (by simpa [h0] using h))
    --> h : sign b * (vel e.Φ ξ) z i < 0
    · filter_upwards [d.tendsto_slope_zero_right.eventually_const_le (u := 0) (by simpa using h), self_mem_nhdsWithin]
        with t h (ht : 0 < t)
      --> t : ℝ;  h : 0 ≤ t⁻¹ • (e.room i b (Ψ ((0 + t) • z)) - e.room i b (Ψ (0 • z)));  ht : 0 < t
      exact (hξ.1 i b hb).trans (by simpa [ht, h0] using h)
  obtain ⟨η, hη, hlt⟩ := exists_pos_mul_lt (sub_pos.2 hK) (‖z‖ ^ 2)
  --> η : ℝ;  hη : 0 < η;  hlt : ‖z‖ ^ 2 * η < K - sign σ * e.D2 z ξ / 2
  filter_upwards [nhdsWithin_le_nhds (t.eventually (r.and (ho.def hη))), self_mem_nhdsWithin,
    eventually_all.2 fun i => eventually_all.2 fun b => eventually_all.2 (hb i b)] with t ⟨r, ho⟩ (ht : 0 < t) hb
  --> t : ℝ;  r : e.Φ (Ψ (t • z)) = e.Φ ξ + t • z
  --> ho : ‖e.F (Ψ (t • z)) - pd e.Φ (t • z) e.F ξ - (A (t • z)) (t • z) / 2 - e.F ξ‖ ≤ η * ‖‖t • z‖ ^ 2‖
  --> ht : 0 < t;  hb : ∀ (i : Fin 5) (i_1 : Bool), e.has i i_1 → 0 ≤ e.room i i_1 (Ψ (t • z))
  --> ⊢ ∃ a < (point σ e ξ).2 + sign σ * e.D1 z ξ * t + K * t ^ 2, ((point σ e ξ).1 + t • z, a) ∈ graph σ e
  refine ⟨sign σ * e.F (Ψ (t • z)), ?_, _, hb, Prod.ext r rfl⟩
  --> ⊢ sign σ * e.F (Ψ (t • z)) < (point σ e ξ).2 + sign σ * e.D1 z ξ * t + K * t ^ 2
  grw [Real.norm_eq_abs, ← sign_mul_le σ] at ho
  --> ho : sign σ * (e.F (Ψ (t • z)) - pd e.Φ (t • z) e.F ξ - (A (t • z)) (t • z) / 2 - e.F ξ) ≤ η * ‖‖t • z‖ ^ 2‖
  rw [D2, D1, hA] at hlt
  --> hlt : ‖z‖ ^ 2 * η < K - sign σ * (A z) z / 2
  simp [point, D1, pd, norm_smul, abs_of_pos ht] at ho ⊢
  --> ho : sign σ * (e.F (Ψ (t • z)) - t * (fderiv ℝ e.F ξ) ((vel e.Φ ξ) z) - t * (t * (A z) z) / 2 - e.F ξ) ≤ η * (t * ‖z‖) ^ 2
  --> ⊢ sign σ * e.F (Ψ (t • z)) < sign σ * e.F ξ + sign σ * (fderiv ℝ e.F ξ) ((vel e.Φ ξ) z) * t + K * t ^ 2
  linarith [mul_lt_mul_of_pos_left hlt (pow_pos ht 2)]

#pace "An.Elt.Inside.eventually An.Elt.Inside.mem An.Elt.OnFace.room_pos An.Elt.OnFace.mem An.Elt.OnFace.enters An.Elt.Ok.isCompact An.Elt.Ok.continuousAt An.Elt.Ok.proper_graph An.Elt.frequently_inside An.Elt.Ok.dense An.Elt.Ok.jet An.Elt.Ok.ray"
theorem Ok.eventually_ray (h : e.Ok σ ε) (s : Ctl) (R : ℝ) : ∀ᶠ K in atTop, ∀ ξ, ‖e.Φ ξ‖ ≤ R → e.Enters ξ (dir s) →
    Ray (e.graph σ) (e.point σ ξ) (dir s) (sign σ * e.D1 (dir s) ξ) K := by
  obtain ⟨Q, hQ, hle⟩ := h.second s
  --> Q : V → ℝ;  hQ : ContinuousOn Q e.box;  hle : ∀ ξ ∈ e.box, Reg e.Φ ξ → sign σ * e.D2 (dir s) ξ ≤ Q ξ
  obtain ⟨M, hM⟩ := (h.isCompact R).bddAbove_image (hQ.mono Set.inter_subset_left)
  --> M : ℝ;  hM : M ∈ upperBounds (Q '' (e.box ∩ {ξ | ‖e.Φ ξ‖ ≤ R}))
  filter_upwards [eventually_gt_atTop (M / 2)] with K hK ξ hR hξ
  --> K : ℝ;  hK : M / 2 < K;  ξ : V;  hR : ‖e.Φ ξ‖ ≤ R;  hξ : e.Enters ξ (dir s)
  exact h.ray hξ (by linarith [hle ξ hξ.1 hξ.2.1, hM ⟨ξ, ⟨hξ.1, hR⟩, rfl⟩])

end Elt
end
end An

end

section -- An.Main


/-! The main theorem, `An.value_bound`: elements that are each `Ok`, and glued along their faces, bound `value`. -/

namespace An
open Filter Topology Problem MeasureTheory Metric Function
noncomputable section

variable {ι J : Type} [Fintype J] {σ : Bool} {ε : ℝ} {E : ι → Elt} {l : J → Form} {c m : J → ℝ}

#pace "An.Elt.Inside.mem An.Elt.OnFace.room_pos An.Elt.OnFace.mem An.Elt.OnFace.enters An.Elt.Ok.isCompact An.Elt.Ok.continuousAt An.Elt.Ok.proper_graph An.Elt.frequently_inside An.Elt.Ok.dense An.Elt.Ok.jet An.Elt.Ok.ray An.Elt.Ok.eventually_ray"
theorem tolOf_nonneg (y z : V) : 0 ≤ tolOf l c y z := Finset.sum_nonneg fun _ _ => by positivity

#pace "An.Elt.OnFace.room_pos An.Elt.OnFace.mem An.Elt.OnFace.enters An.Elt.Ok.isCompact An.Elt.Ok.continuousAt An.Elt.Ok.proper_graph An.Elt.frequently_inside An.Elt.Ok.dense An.Elt.Ok.jet An.Elt.Ok.ray An.Elt.Ok.eventually_ray An.tolOf_nonneg"
theorem le_tolOf {j : J} {y : V} (h : l j y = c j) (z : V) : |l j z| ≤ tolOf l c y z :=
  le_trans (by simp [h]) (Finset.single_le_sum (by intros; positivity) (Finset.mem_univ j))

#pace "An.Elt.OnFace.mem An.Elt.OnFace.enters An.Elt.Ok.isCompact An.Elt.Ok.continuousAt An.Elt.Ok.proper_graph An.Elt.frequently_inside An.Elt.Ok.dense An.Elt.Ok.jet An.Elt.Ok.ray An.Elt.Ok.eventually_ray An.tolOf_nonneg An.le_tolOf"
theorem dir_not (s : Ctl) : dir (fun i => !s i) = -dir s := by
  ext i
  --> i : Fin 5  ⊢ dir (fun i => !s i) i = (-dir s) i
  simp only [dir, gaps_apply, Pi.neg_apply]
  --> ⊢ ((if (!s i.castSucc) = true then 1 else 0) - if (!s i.succ) = true then 1 else 0) = -((if s i.castSucc = true then 1 else 0) - if s i.succ = true then 1 else 0)
  split_ifs <;> simp_all

#pace "An.Elt.OnFace.enters An.Elt.Ok.isCompact An.Elt.Ok.continuousAt An.Elt.Ok.proper_graph An.Elt.frequently_inside An.Elt.Ok.dense An.Elt.Ok.jet An.Elt.Ok.ray An.Elt.Ok.eventually_ray An.tolOf_nonneg An.le_tolOf An.dir_not"
theorem Ray.of_lt {Γ : Graph} {y z : V} {a a' m K : ℝ} (h : Ray Γ (y, a) z m K) (ha : a < a') (m' : ℝ) :
    Ray Γ (y, a') z m' K := by
  filter_upwards [h, nhdsWithin_le_nhds (((by fun_prop : Continuous fun t => a + (m - m') * t).tendsto' 0 a
    (by simp)).eventually_lt_const ha)] with t ⟨b, h1, h2⟩ (h3 : _ < _)
  --> t b : ℝ;  h1 : b < a + m * t + K * t ^ 2;  h2 : (y + t • z, b) ∈ Γ;  h3 : a + (m - m') * t < a'
  --> ⊢ ∃ a < a' + m' * t + K * t ^ 2, (y + t • z, a) ∈ Γ
  exact ⟨b, by linarith, h2⟩

#pace "An.Elt.Ok.isCompact An.Elt.Ok.continuousAt An.Elt.Ok.proper_graph An.Elt.frequently_inside An.Elt.Ok.dense An.Elt.Ok.jet An.Elt.Ok.ray An.Elt.Ok.eventually_ray An.tolOf_nonneg An.le_tolOf An.dir_not An.Ray.of_lt"
theorem super_of_elts [Finite ι] (ok : ∀ k, (E k).Ok σ ε) {ε' : ℝ} (hε : ε < ε') (k : ι)
    (face : ∀ i b, (E k).has i b → ∀ᵐ η, ∀ ξ, (E k).OnFace i b ξ → update η i (ξ i) = ξ →
      (E k).Collapsed i ξ ∨ (E k).Exit σ E (tolOf l c) i b ξ) :
    Super σ ((E k).graph σ) (orbit (⋃ k, (E k).graph σ)) ε' (tolOf l c) := by
  have sub (k) : (E k).graph σ ⊆ orbit (⋃ k, (E k).graph σ) := fun q hq => mem_orbit.2 ⟨1, by simpa using ⟨k, hq⟩⟩
  have gen (z : V) : ∀ᵐ y, ∀ ξ ∈ (E k).box, ∀ t : ℝ, (E k).Φ ξ = y + t • z → (E k).Inside ξ ∨
      ∃ i b, t ≠ 0 ∧ (E k).OnFace i b ξ ∧ (E k).Exit σ E (tolOf l c) i b ξ ∧ sign b * vel (E k).Φ ξ z i ≠ 0 := by
    have ne (j : Fin 5) (x : ℝ) : ∀ᵐ η : V, η j ≠ x := Measure.ae_eval_ne (fun _ => (volume : Measure ℝ)) j x
    filter_upwards [eventually_all.2 fun i => eventually_all.2 fun b => eventually_all.2 fun hb =>
      ae_transversal (fun ξ hξ => ((ok k).smoothΦ ξ hξ).differentiableAt two_ne_zero) i ((E k).edge i b) z
        (((face i b hb).and (ne i 0)).and (eventually_all.2 fun j => eventually_all.2 fun c => ne j ((E k).edge j c)))]
      with y hy ξ hξ t ht
    --> y ξ : V;  hξ : ξ ∈ (E k).box;  t : ℝ;  ht : (E k).Φ ξ = y + t • z
    have pos {j c} (hc : (E k).has j c) (h : ξ j ≠ (E k).edge j c) : 0 < (E k).room j c ξ :=
      (hξ j c hc).lt_of_ne' (mul_ne_zero (by cases c <;> simp) (sub_ne_zero.2 h.symm))
    refine or_iff_not_imp_right.2 fun hn i b hb => pos hb fun hi => hn ⟨i, b, ?_⟩
    --> hn : ¬∃ i b, t ≠ 0 ∧ (E k).OnFace i b ξ ∧ Elt.Exit σ E (tolOf l c) (E k) i b ξ ∧ sign b * (vel (E k).Φ ξ) z i ≠ 0
    --> i : Fin 5;  b : Bool;  hb : (E k).has i b;  hi : ξ i = (E k).edge i b
    obtain ⟨⟨⟨h1, h0⟩, h2⟩, h3⟩ := hy i b hb ξ hξ hi t ht
    --> h3 : ∀ (a : V) (τ : ℝ), a i = 0 → (fderiv ℝ (E k).Φ ξ) a = τ • z → update a i τ = 0
    --> h2 : ∀ (i_1 : Fin 5) (i_2 : Bool), update ξ i t i_1 ≠ (E k).edge i_1 i_2
    --> h1 : ∀ (ξ_1 : V), (E k).OnFace i b ξ_1 → update (update ξ i t) i (ξ_1 i) = ξ_1 → (E k).Collapsed i ξ_1 ∨ Elt.Exit σ E (tolOf l c) (E k) i b ξ_1
    --> h0 : update ξ i t i ≠ 0
    have hf : (E k).OnFace i b ξ := ⟨hi, fun j hj c hc => pos hc (by simpa [hj] using h2 j c)⟩
    obtain ⟨a, ha, hai, hd⟩ | h1 := h1 ξ hf (by simp)
    --> a : V;  ha : a ≠ 0;  hai : a i = 0;  hd : (fderiv ℝ (E k).Φ ξ) a = 0
    · exact (ha (by rw [← h3 a 0 hai (by simpa), ← hai, update_eq_self])).elim
    --> h1 : Elt.Exit σ E (tolOf l c) (E k) i b ξ
    refine ⟨by simpa using h0, hf, h1, mul_ne_zero (by cases b <;> simp) fun h => ?_⟩
    --> h : (vel (E k).Φ ξ) z i = 0  ⊢ False
    simpa using congrFun (h3 _ 1 h (by simp [h1.1.fderiv_vel])) i
  refine ⟨(ok k).proper_graph, ?_, fun s R => ?_, ?_⟩
  --> ⊢ ∀ (P : V → Prop), (∀ᵐ (y : V), P y) → ∀ q ∈ Elt.graph σ (E k), ∃ᶠ (r : V × ℝ) in 𝓝 q, r ∈ orbit (⋃ k, Elt.graph σ (E k)) ∧ P r.1
  · rintro P hP _ ⟨ξ, hξ, rfl⟩
    --> P : V → Prop;  hP : ∀ᵐ (y : V), P y;  ξ : V;  hξ : ξ ∈ (E k).box
    --> ⊢ ∃ᶠ (r : V × ℝ) in 𝓝 (Elt.point σ (E k) ξ), r ∈ orbit (⋃ k, Elt.graph σ (E k)) ∧ P r.1
    exact ((ok k).continuousAt hξ).frequently (((ok k).dense hP hξ).mono fun η h => ⟨sub k ⟨η, h.1, rfl⟩, h.2⟩)
  --> s : Ctl;  R : ℝ
  --> ⊢ ∀ᶠ (K : ℝ) in atTop, ∀ᵐ (y : V), ∀ q ∈ Elt.graph σ (E k), ‖q.1‖ ≤ R → ∀ (t : ℝ), q.1 = y + t • dir s → Cap (orbit (⋃ k, Elt.graph σ (E k))) q (dir s) (tolOf l c q.1 (dir s)) K
  · filter_upwards [eventually_all.2 fun k => eventually_all.2 fun g => eventually_all.2 fun s : Ctl =>
      (ok k).eventually_ray (fun i => s (g i)) (‖act g‖ * R)] with K hK
    --> K : ℝ
    --> hK : ∀ (i : ι) (i_1 : Sym6) (i_2 : Ctl) (ξ : V), ‖(E i).Φ ξ‖ ≤ ‖act i_1‖ * R → (E i).Enters ξ (dir fun i => i_2 (i_1 i)) → Ray (Elt.graph σ (E i)) (Elt.point σ (E i) ξ) (dir fun i => i_2 (i_1 i)) (sign σ * (E i).D1 (dir fun i => i_2 (i_1 i)) ξ) K
    filter_upwards [gen (dir s)]
    --> ⊢ ∀ (a : V), (∀ ξ ∈ (E k).box, ∀ (t : ℝ), (E k).Φ ξ = a + t • dir s → (E k).Inside ξ ∨ ∃ i b, t ≠ 0 ∧ (E k).OnFace i b ξ ∧ Elt.Exit σ E (tolOf l c) (E k) i b ξ ∧ sign b * (vel (E k).Φ ξ) (dir s) i ≠ 0) → ∀ q ∈ Elt.graph σ (E k), ‖q.1‖ ≤ R → ∀ (t : ℝ), q.1 = a + t • dir s → …
    rintro y hy _ ⟨ξ, hξ, rfl⟩ hR t ht
    --> y : V
    --> hy : ∀ ξ ∈ (E k).box, ∀ (t : ℝ), (E k).Φ ξ = y + t • dir s → (E k).Inside ξ ∨ ∃ i b, t ≠ 0 ∧ (E k).OnFace i b ξ ∧ Elt.Exit σ E (tolOf l c) (E k) i b ξ ∧ sign b * (vel (E k).Φ ξ) (dir s) i ≠ 0
    --> ξ : V;  hξ : ξ ∈ (E k).box;  hR : ‖(Elt.point σ (E k) ξ).1‖ ≤ R;  t : ℝ
    --> ht : (Elt.point σ (E k) ξ).1 = y + t • dir s
    --> ⊢ Cap (orbit (⋃ k, Elt.graph σ (E k))) (Elt.point σ (E k) ξ) (dir s) (tolOf l c (Elt.point σ (E k) ξ).1 (dir s)) K
    have ray {k' g ξ'} (s) (h : (E k').Enters ξ' (act g (dir s))) (e : (E k').Φ ξ' = act g ((E k).Φ ξ)) :
        Ray (orbit (⋃ k, (E k).graph σ)) ((E k).Φ ξ, sign σ * (E k').F ξ') (dir s)
          (sign σ * (E k').D1 (act g (dir s)) ξ') K := by
      have := hK k' g s ξ' (e ▸ (act g).le_opNorm_of_le hR)
      --> this : (E k').Enters ξ' (dir fun i => s (g i)) → Ray (Elt.graph σ (E k')) (Elt.point σ (E k') ξ') (dir fun i => s (g i)) (sign σ * (E k').D1 (dir fun i => s (g i)) ξ') K
      rw [← act_dir, Elt.point, e] at this
      --> this : (E k').Enters ξ' ((act g) (dir s)) → Ray (Elt.graph σ (E k')) ((act g) ((E k).Φ ξ), sign σ * (E k').F ξ') ((act g) (dir s)) (sign σ * (E k').D1 ((act g) (dir s)) ξ') K
      exact .of_act g ((this h).mono fun t ⟨a, h1, h2⟩ => ⟨a, h1, sub _ h2⟩)
    have own (s) := @ray k 1 ξ s
    --> own : ∀ (s : Ctl), (E k).Enters ξ ((act 1) (dir s)) → (E k).Φ ξ = (act 1) ((E k).Φ ξ) → Ray (orbit (⋃ k, Elt.graph σ (E k))) ((E k).Φ ξ, sign σ * (E k).F ξ) (dir s) (sign σ * (E k).D1 ((act 1) (dir s)) ξ) K
    simp only [act_one, true_implies] at own
    --> own : ∀ (s : Ctl), (E k).Enters ξ (dir s) → Ray (orbit (⋃ k, Elt.graph σ (E k))) ((E k).Φ ξ, sign σ * (E k).F ξ) (dir s) (sign σ * (E k).D1 (dir s) ξ) K
    have back (s : Ctl) := dir_not s ▸ own fun i => !s i
    --> back : ∀ (s : Ctl), (E k).Enters ξ (-dir s) → Ray (orbit (⋃ k, Elt.graph σ (E k))) ((E k).Φ ξ, sign σ * (E k).F ξ) (-dir s) (sign σ * (E k).D1 (-dir s) ξ) K
    obtain hi | ⟨i, b, -, hf, ⟨hr, hx⟩, hv⟩ := hy ξ hξ t ht
    --> hi : (E k).Inside ξ
    · have (z : V) : (E k).Enters ξ z := ⟨hξ, (ok k).reg ξ hi, fun i b hb => .inl (hi i b hb)⟩
      exact ⟨_, _, by simp [Elt.D1, pd, tolOf_nonneg], own s (this _), back s (this _)⟩
    --> i : Fin 5;  b : Bool;  hf : (E k).OnFace i b ξ;  hv : sign b * (vel (E k).Φ ξ) (dir s) i ≠ 0
    --> hr : Reg (E k).Φ ξ
    --> hx : ∀ (z : V), 0 < sign b * (vel (E k).Φ ξ) z i → ∃ k_1 g ξ', (E k_1).Enters ξ' ((act g) z) ∧ (E k_1).Φ ξ' = (act g) ((E k).Φ ξ) ∧ (sign σ * (E k_1).F ξ' < sign σ * (E k).F ξ ∨ (E k_1).F ξ' = (E k).F ξ ∧ sign σ * ((E k_1).D1 ((act g) z) ξ' - (E k).D1 z ξ) ≤ tolOf l c ((E k).Φ ξ) z)
    clear ht hy
    wlog hp : 0 < sign b * vel (E k).Φ ξ (dir s) i generalizing s
    --> this : ∀ (s : Ctl), sign b * (vel (E k).Φ ξ) (dir s) i ≠ 0 → 0 < sign b * (vel (E k).Φ ξ) (dir s) i → Cap (orbit (⋃ k, Elt.graph σ (E k))) (Elt.point σ (E k) ξ) (dir s) (tolOf l c (Elt.point σ (E k) ξ).1 (dir s)) K
    --> hp : ¬0 < sign b * (vel (E k).Φ ξ) (dir s) i
    · simpa [dir_not, tolOf] using (this (fun i => !s i) (by simpa [dir_not] using hv)
        (by simpa [dir_not] using hv.lt_or_gt.resolve_right hp)).neg
    --> hp : 0 < sign b * (vel (E k).Φ ξ) (dir s) i
    obtain ⟨k', g, ξ', h1, h2, h3⟩ := hx _ hp
    --> k' : ι;  g : Sym6;  ξ' : V;  h1 : (E k').Enters ξ' ((act g) (dir s))
    --> h2 : (E k').Φ ξ' = (act g) ((E k).Φ ξ)
    --> h3 : sign σ * (E k').F ξ' < sign σ * (E k).F ξ ∨ (E k').F ξ' = (E k).F ξ ∧ sign σ * ((E k').D1 ((act g) (dir s)) ξ' - (E k).D1 (dir s) ξ) ≤ tolOf l c ((E k).Φ ξ) (dir s)
    have r2 := back s (hf.enters ((ok k).edge_lt i) hr (by simpa))
    --> r2 : Ray (orbit (⋃ k, Elt.graph σ (E k))) ((E k).Φ ξ, sign σ * (E k).F ξ) (-dir s) (sign σ * (E k).D1 (-dir s) ξ) K
    obtain h3 | ⟨h3, h4⟩ := h3
    --> h3 : sign σ * (E k').F ξ' < sign σ * (E k).F ξ
    · exact ⟨_, _, (sub_add_cancel _ _).le, (ray s h1 h2).of_lt h3 _, r2⟩
    --> h3 : (E k').F ξ' = (E k).F ξ
    --> h4 : sign σ * ((E k').D1 ((act g) (dir s)) ξ' - (E k).D1 (dir s) ξ) ≤ tolOf l c ((E k).Φ ξ) (dir s)
    · have r1 := ray s h1 h2
      --> r1 : Ray (orbit (⋃ k, Elt.graph σ (E k))) ((E k).Φ ξ, sign σ * (E k').F ξ') (dir s) (sign σ * (E k').D1 ((act g) (dir s)) ξ') K
      rw [h3] at r1
      --> r1 : Ray (orbit (⋃ k, Elt.graph σ (E k))) ((E k).Φ ξ, sign σ * (E k).F ξ) (dir s) … K
      exact ⟨_, _, le_trans (le_of_eq (by simp [Elt.D1, pd]; ring)) h4, r1, r2⟩
  --> ⊢ ∀ᵐ (y : V), ∀ (a : ℝ), (y, a) ∈ Elt.graph σ (E k) → Jet σ (orbit (⋃ k, Elt.graph σ (E k))) (y, a) ε'
  · filter_upwards [gen 0]
    --> ⊢ ∀ (a : V), (∀ ξ ∈ (E k).box, ∀ (t : ℝ), (E k).Φ ξ = a + t • 0 → (E k).Inside ξ ∨ ∃ i b, t ≠ 0 ∧ (E k).OnFace i b ξ ∧ Elt.Exit σ E (tolOf l c) (E k) i b ξ ∧ sign b * (vel (E k).Φ ξ) 0 i ≠ 0) → ∀ (a_2 : ℝ), (a, a_2) ∈ Elt.graph σ (E k) → Jet σ (orbit (⋃ k, Elt.graph σ (E k))) (a, a_2) ε'
    rintro y hy a ⟨ξ, hξ, ⟨⟩⟩
    --> ξ : V;  hξ : ξ ∈ (E k).box
    --> hy : ∀ ξ_1 ∈ (E k).box, ∀ (t : ℝ), (E k).Φ ξ_1 = (E k).Φ ξ + t • 0 → (E k).Inside ξ_1 ∨ ∃ i b, t ≠ 0 ∧ (E k).OnFace i b ξ_1 ∧ Elt.Exit σ E (tolOf l c) (E k) i b ξ_1 ∧ sign b * (vel (E k).Φ ξ_1) 0 i ≠ 0
    --> ⊢ Jet σ (orbit (⋃ k, Elt.graph σ (E k))) ((E k).Φ ξ, sign σ * (E k).F ξ) ε'
    exact (ok k).jet hε (by simpa using hy ξ hξ 0) (sub k)

#pace "An.Elt.Ok.continuousAt An.Elt.Ok.proper_graph An.Elt.frequently_inside An.Elt.Ok.dense An.Elt.Ok.jet An.Elt.Ok.ray An.Elt.Ok.eventually_ray An.tolOf_nonneg An.le_tolOf An.dir_not An.Ray.of_lt An.super_of_elts"
/-- The most general form. The face condition is needed only at almost every point, which allows hanging nodes. -/
theorem value_bound_ae [Finite ι] (ok : ∀ k, (E k).Ok σ ε)
    (face : ∀ k i b, (E k).has i b → ∀ᵐ η, ∀ ξ, (E k).OnFace i b ξ → update η i (ξ i) = ξ →
      (E k).Collapsed i ξ ∨ (E k).Exit σ E (tolOf l c) i b ξ)
    (hm : ∀ j s, |l j (dir s)| ≤ m j) (k : ι) {ξ : V} (hξ : ξ ∈ (E k).box) (h0 : (E k).Φ ξ = 0) :
    sign σ * (value - 2 * (E k).F ξ) ≤ 2 * ε + 720 * ∑ j, m j := by
  refine le_of_forall_pos_le_add fun η hη => ?_
  --> η : ℝ;  hη : 0 < η  ⊢ sign σ * (value - 2 * (E k).F ξ) ≤ 2 * ε + 720 * ∑ j, m j + η
  choose C hC using fun k => (ok k).growth
  --> C : ι → ℝ;  hC : ∀ (k : ι), ∀ ξ ∈ (E k).box, sign σ * top ((E k).Φ ξ) ≤ sign σ * (E k).F ξ + C k
  obtain ⟨M, hM⟩ := Finite.exists_le C
  --> M : ℝ;  hM : ∀ (i : ι), C i ≤ M
  have := (Super.iUnion fun k => super_of_elts ok (lt_add_of_pos_right ε (half_pos hη)) k (face k)).value_le hm
    (C := M) (a := sign σ * (E k).F ξ) ?_ (Set.mem_iUnion.2 ⟨k, ξ, hξ, Prod.ext h0 rfl⟩)
  --> this : sign σ * value ≤ 2 * (sign σ * (E k).F ξ + (ε + η / 2)) + 720 * ∑ j, m j
  · linarith
  --> ⊢ ∀ q ∈ ⋃ k, Elt.graph σ (E k), sign σ * top q.1 ≤ q.2 + M
  · rintro _ ⟨_, ⟨k, rfl⟩, ξ, hξ, rfl⟩
    --> hξ✝ : ξ✝ ∈ (E k✝).box;  h0 : (E k✝).Φ ξ✝ = 0
    --> ⊢ sign σ * top (Elt.point σ (E k) ξ).1 ≤ (Elt.point σ (E k) ξ).2 + M
    exact (hC k ξ hξ).trans (add_le_add le_rfl (hM k))

#pace "An.Elt.Ok.proper_graph An.Elt.frequently_inside An.Elt.Ok.dense An.Elt.Ok.jet An.Elt.Ok.ray An.Elt.Ok.eventually_ray An.tolOf_nonneg An.le_tolOf An.dir_not An.Ray.of_lt An.super_of_elts An.value_bound_ae"
theorem value_bound [Finite ι] (ok : ∀ k, (E k).Ok σ ε)
    (face : ∀ k i b, (E k).has i b → ∀ ξ, (E k).OnFace i b ξ → (E k).Collapsed i ξ ∨ (E k).Exit σ E (tolOf l c) i b ξ)
    (hm : ∀ j s, |l j (dir s)| ≤ m j) (k : ι) {ξ : V} (hξ : ξ ∈ (E k).box) (h0 : (E k).Φ ξ = 0) :
    sign σ * (value - 2 * (E k).F ξ) ≤ 2 * ε + 720 * ∑ j, m j :=
  value_bound_ae ok (fun k i b hb => .of_forall fun _ ξ h _ => face k i b hb ξ h) hm k hξ h0

#pace "An.Elt.frequently_inside An.Elt.Ok.dense An.Elt.Ok.jet An.Elt.Ok.ray An.Elt.Ok.eventually_ray An.tolOf_nonneg An.le_tolOf An.dir_not An.Ray.of_lt An.super_of_elts An.value_bound_ae An.value_bound"
theorem tangential_eq {W : Type} [NormedAddCommGroup W] [NormedSpace ℝ W] {f g : V → W} {f' g' : V →L[ℝ] W} {ξ a : V}
    {i : Fin 5} (hf : HasFDerivAt f f' ξ) (hg : HasFDerivAt g g' ξ) (h : ∀ᶠ η in 𝓝 ξ, η i = ξ i → f η = g η)
    (ha : a i = 0) : f' a = g' a := by
  refine HasDerivAt.unique (hf.hasLineDerivAt a) (HasDerivAt.congr_of_eventuallyEq (hg.hasLineDerivAt a) ?_)
  --> ⊢ (fun t => f (ξ + t • a)) =ᶠ[𝓝 0] fun t => g (ξ + t • a)
  filter_upwards [((by fun_prop : Continuous fun t : ℝ => ξ + t • a).tendsto' 0 ξ (by simp)).eventually h] with t h
  --> t : ℝ;  h : (ξ + t • a) i = ξ i → f (ξ + t • a) = g (ξ + t • a)  ⊢ f (ξ + t • a) = g (ξ + t • a)
  exact h (by simp [ha])

#pace "An.Elt.Ok.dense An.Elt.Ok.jet An.Elt.Ok.ray An.Elt.Ok.eventually_ray An.tolOf_nonneg An.le_tolOf An.dir_not An.Ray.of_lt An.super_of_elts An.value_bound_ae An.value_bound An.tangential_eq"
/-- Gluing two faces by a map `τ`. The kink is needed in just one outward direction `z`.
For no tolerance take `n = 0`; for a flat face inside `l j = c j` take `n = l j` and use `le_tolOf`. -/
theorem Elt.exit_of_glue {tol : V → V → ℝ} {e : Elt} {i i' : Fin 5} {b b' : Bool} {ξ : V} (k : ι) (g : Sym6)
    (τ : V → V) (n : Form) (z : V) (hτ : DifferentiableAt ℝ τ ξ) (reg : Reg e.Φ ξ) (reg' : Reg (E k).Φ (τ ξ))
    (hF : DifferentiableAt ℝ e.F ξ) (hF' : DifferentiableAt ℝ (E k).F (τ ξ))
    (lt' : (E k).edge i' false < (E k).edge i' true) (on' : (E k).OnFace i' b' (τ ξ))
    (glue : ∀ᶠ η in 𝓝 ξ, η i = ξ i →
      τ η i' = τ ξ i' ∧ (E k).Φ (τ η) = act g (e.Φ η) ∧ (E k).F (τ η) = e.F η ∧ n (e.Φ η) = n (e.Φ ξ))
    (hn : ∀ z, |n z| ≤ tol (e.Φ ξ) z)
    (out : 0 < sign b * vel e.Φ ξ z i) (into : sign b' * vel (E k).Φ (τ ξ) (act g z) i' < 0)
    (kink : sign σ * ((E k).D1 (act g z) (τ ξ) - e.D1 z ξ) ≤ |n z|) : e.Exit σ E tol i b ξ := by
  refine ⟨reg, fun w hw => ⟨k, g, τ ξ, ?_⟩⟩
  --> w : V;  hw : 0 < sign b * (vel e.Φ ξ) w i
  --> ⊢ (E k).Enters (τ ξ) ((act g) w) ∧ (E k).Φ (τ ξ) = (act g) (e.Φ ξ) ∧ (sign σ * (E k).F (τ ξ) < sign σ * e.F ξ ∨ (E k).F (τ ξ) = e.F ξ ∧ sign σ * ((E k).D1 ((act g) w) (τ ξ) - e.D1 w ξ) ≤ tol (e.Φ ξ) w)
  obtain ⟨t, ht, a, ha, rfl⟩ : ∃ t > (0 : ℝ), ∃ a : V, a i = 0 ∧ w = t • z + fderiv ℝ e.Φ ξ a := by
    obtain ⟨h1, h2⟩ := mul_ne_zero_iff.1 out.ne'
    --> h1 : sign b ≠ 0;  h2 : (vel e.Φ ξ) z i ≠ 0
    exact ⟨_, div_pos hw out, vel e.Φ ξ (w - (vel e.Φ ξ w i / vel e.Φ ξ z i) • z), by simp [h2],
      by simp [reg.fderiv_vel, mul_div_mul_left _ _ h1]⟩
  --> ⊢ (E k).Enters (τ ξ) ((act g) (t • z + (fderiv ℝ e.Φ ξ) a)) ∧ (E k).Φ (τ ξ) = (act g) (e.Φ ξ) ∧ (… ∨ (E k).F (τ ξ) = e.F ξ ∧ sign σ * ((E k).D1 ((act g) (t • z + (fderiv ℝ e.Φ ξ) a)) (τ ξ) - e.D1 (t • z + (fderiv ℝ e.Φ ξ) a) ξ) ≤ tol (e.Φ ξ) (t • z + (fderiv ℝ e.Φ ξ) a))
  have dτ := hτ.hasFDerivAt
  --> dτ : HasFDerivAt τ (fderiv ℝ τ ξ) ξ
  have dΦ := (differentiableAt_of_isInvertible_fderiv reg).hasFDerivAt
  --> dΦ : HasFDerivAt e.Φ (fderiv ℝ e.Φ ξ) ξ
  have e1 := tangential_eq (hasFDerivAt_pi'.1 dτ i') (hasFDerivAt_const _ _) (glue.mono fun _ h e => (h e).1) ha
  --> e1 : (ContinuousLinearMap.proj i' ∘SL fderiv ℝ τ ξ) a = 0 a
  have e2 := tangential_eq ((differentiableAt_of_isInvertible_fderiv reg').hasFDerivAt.comp ξ dτ)
    ((act g).hasFDerivAt.comp ξ dΦ) (glue.mono fun _ h e => (h e).2.1) ha
  --> e2 : (fderiv ℝ (E k).Φ (τ ξ) ∘SL fderiv ℝ τ ξ) a = (act g ∘SL fderiv ℝ e.Φ ξ) a
  have e3 := tangential_eq (hF'.hasFDerivAt.comp ξ dτ) hF.hasFDerivAt (glue.mono fun _ h e => (h e).2.2.1) ha
  --> e3 : (fderiv ℝ (E k).F (τ ξ) ∘SL fderiv ℝ τ ξ) a = (fderiv ℝ e.F ξ) a
  have e4 := tangential_eq (n.hasFDerivAt.comp ξ dΦ) (hasFDerivAt_const _ _) (glue.mono fun _ h e => (h e).2.2.2) ha
  --> e4 : (n ∘SL fderiv ℝ e.Φ ξ) a = 0 a
  simp only [ContinuousLinearMap.comp_apply, zero_apply, ContinuousLinearMap.proj_apply] at e1 e2 e3 e4
  --> e2 : (fderiv ℝ (E k).Φ (τ ξ)) ((fderiv ℝ τ ξ) a) = (act g) ((fderiv ℝ e.Φ ξ) a)
  --> e3 : (fderiv ℝ (E k).F (τ ξ)) ((fderiv ℝ τ ξ) a) = (fderiv ℝ e.F ξ) a;  e1 : (fderiv ℝ τ ξ) a i' = 0
  --> e4 : n ((fderiv ℝ e.Φ ξ) a) = 0
  obtain ⟨-, g1, g2, -⟩ := glue.self_of_nhds rfl
  --> g1 : (E k).Φ (τ ξ) = (act g) (e.Φ ξ);  g2 : (E k).F (τ ξ) = e.F ξ
  refine ⟨on'.enters lt' reg' ?_, g1, .inr ⟨g2, le_trans ?_ (hn _)⟩⟩
  --> ⊢ sign b' * (vel (E k).Φ (τ ξ)) ((act g) (t • z + (fderiv ℝ e.Φ ξ) a)) i' < 0
  · simp [← e2, reg'.vel_fderiv, e1]
    --> ⊢ sign b' * (t * (vel (E k).Φ (τ ξ)) ((act g) z) i') < 0
    linarith [mul_neg_of_pos_of_neg ht into]
  --> ⊢ … ≤ |n (t • z + (fderiv ℝ e.Φ ξ) a)|
  · simp [D1, pd, ← e2, reg'.vel_fderiv, reg.vel_fderiv, e3, e4, abs_of_pos ht] at kink ⊢
    --> kink : sign σ * ((fderiv ℝ (E k).F (τ ξ)) ((vel (E k).Φ (τ ξ)) ((act g) z)) - (fderiv ℝ e.F ξ) ((vel e.Φ ξ) z)) ≤ |n z|
    --> ⊢ sign σ * (t * (fderiv ℝ (E k).F (τ ξ)) ((vel (E k).Φ (τ ξ)) ((act g) z)) - t * (fderiv ℝ e.F ξ) ((vel e.Φ ξ) z)) ≤ t * |n z|
    linarith [mul_le_mul_of_nonneg_left kink ht.le]

#pace "An.Elt.Ok.jet An.Elt.Ok.ray An.Elt.Ok.eventually_ray An.tolOf_nonneg An.le_tolOf An.dir_not An.Ray.of_lt An.super_of_elts An.value_bound_ae An.value_bound An.tangential_eq An.Elt.exit_of_glue"
theorem Elt.collapsed_of_const {e : Elt} {i j : Fin 5} {ξ : V} (hj : j ≠ i) (hΦ : DifferentiableAt ℝ e.Φ ξ)
    (h : ∀ t, e.Φ (update ξ j t) = e.Φ ξ) : e.Collapsed i ξ := by
  refine ⟨Pi.single j 1, by simp, by simp [hj], ?_⟩
  --> ⊢ (fderiv ℝ e.Φ ξ) (Pi.single j 1) = 0
  have := hΦ.hasFDerivAt.comp_hasDerivAt_of_eq (ξ j) (hasDerivAt_update ξ j _) (by simp)
  --> this : HasDerivAt (e.Φ ∘ update ξ j) ((fderiv ℝ e.Φ ξ) (Pi.single j 1)) (ξ j)
  simp only [comp_def, h] at this
  --> this : HasDerivAt (fun x => e.Φ ξ) ((fderiv ℝ e.Φ ξ) (Pi.single j 1)) (ξ j)
  exact this.unique (hasDerivAt_const _ _)

end
end An

end

section -- Geo.Frame


/-! A chart `X` whose coordinates are ratios of affine forms of the gaps, and `f (X ξ + c) = T ξ + c`. -/

namespace An
open Filter Topology Problem Function
noncomputable section

#pace "An.Elt.Ok.ray An.Elt.Ok.eventually_ray An.tolOf_nonneg An.le_tolOf An.dir_not An.Ray.of_lt An.super_of_elts An.value_bound_ae An.value_bound An.tangential_eq An.Elt.exit_of_glue An.Elt.collapsed_of_const"
theorem mean_apply (x : X6) : mean x = (∑ j, x j) / 6 := by simp [mean, div_eq_inv_mul]


#pace "An.Elt.Ok.eventually_ray An.tolOf_nonneg An.le_tolOf An.dir_not An.Ray.of_lt An.super_of_elts An.value_bound_ae An.value_bound An.tangential_eq An.Elt.exit_of_glue An.Elt.collapsed_of_const An.mean_apply"
theorem mean_perm (g : Sym6) (x : X6) : mean (fun j => x (g j)) = mean x := by simp [mean_apply, Equiv.sum_comp]

#pace "An.tolOf_nonneg An.le_tolOf An.dir_not An.Ray.of_lt An.super_of_elts An.value_bound_ae An.value_bound An.tangential_eq An.Elt.exit_of_glue An.Elt.collapsed_of_const An.mean_apply An.mean_perm"
theorem fderiv_eq_sum (T : V → ℝ) (ξ a : V) : fderiv ℝ T ξ a = ∑ i, a i * dpart i T ξ := by
  conv_lhs => rw [pi_eq_sum_univ' a]
  --> ⊢ (fderiv ℝ T ξ) (∑ i, a i • Pi.single i 1) = ∑ i, a i * dpart i T ξ
  simp [dpart]

namespace Frame
variable (G : Frame)

namespace Ok
variable {G} {ξ : V} {T : V → ℝ} (h : G.Ok)
include h

#pace "An.le_tolOf An.dir_not An.Ray.of_lt An.super_of_elts An.value_bound_ae An.value_bound An.tangential_eq An.Elt.exit_of_glue An.Elt.collapsed_of_const An.mean_apply An.mean_perm An.fderiv_eq_sum"
theorem smoothΦ : ContDiff ℝ 2 G.Φ := gaps.contDiff.comp h.smooth

#pace "An.dir_not An.Ray.of_lt An.super_of_elts An.value_bound_ae An.value_bound An.tangential_eq An.Elt.exit_of_glue An.Elt.collapsed_of_const An.mean_apply An.mean_perm An.fderiv_eq_sum An.Frame.Ok.smoothΦ"
theorem hasFDerivAt_aff (ξ : V) (k n : ℕ) : HasFDerivAt (G.aff k n) (G.N k n ∘L fderiv ℝ G.Φ ξ) ξ :=
  ((G.N k n).hasFDerivAt.comp ξ (h.smoothΦ.differentiable two_ne_zero ξ).hasFDerivAt).sub_const _

#pace "An.Ray.of_lt An.super_of_elts An.value_bound_ae An.value_bound An.tangential_eq An.Elt.exit_of_glue An.Elt.collapsed_of_const An.mean_apply An.mean_perm An.fderiv_eq_sum An.Frame.Ok.smoothΦ An.Frame.Ok.hasFDerivAt_aff"
theorem fderiv_F (hT : ContDiff ℝ 2 T) (ξ a : V) :
    fderiv ℝ (G.F T) ξ a = ∑ i, a i * dpart i T ξ + G.N 5 0 (fderiv ℝ G.Φ ξ a) := by
  rw [show G.F T = T + G.aff 5 0 by ext; /-> ⊢ G.F T x✝ = (T + G.aff 5 0) x✝ -/ simp [F, h.lin, sub_eq_add_neg],
    ((hT.differentiable two_ne_zero ξ).hasFDerivAt.add (h.hasFDerivAt_aff ξ 5 0)).fderiv, ← fderiv_eq_sum]
  --> ⊢ (fderiv ℝ T ξ + G.N 5 0 ∘SL fderiv ℝ G.Φ ξ) a = (fderiv ℝ T ξ) a + (G.N 5 0) ((fderiv ℝ G.Φ ξ) a)
  rfl

variable (hξ : G.Good ξ)
include hξ

#pace "An.super_of_elts An.value_bound_ae An.value_bound An.tangential_eq An.Elt.exit_of_glue An.Elt.collapsed_of_const An.mean_apply An.mean_perm An.fderiv_eq_sum An.Frame.Ok.smoothΦ An.Frame.Ok.hasFDerivAt_aff An.Frame.Ok.fderiv_F"
theorem fld_fderiv (a : V) : G.fld (G.N · · (fderiv ℝ G.Φ ξ a)) ξ = a := by
  ext k
  --> k : Fin 5  ⊢ G.fld (fun x1 x2 => (G.N x1 x2) ((fderiv ℝ G.Φ ξ) a)) ξ k = a k
  have := congr($(((h.hasFDerivAt_aff ξ k 0).fun_add ((h.hasFDerivAt_aff ξ k 1).fun_mul (hasFDerivAt_apply k ξ))).fderiv) a)
  --> this : (fderiv ℝ (fun i => G.aff (↑k) 0 i + G.aff (↑k) 1 i * i k) ξ) a = (G.N (↑k) 0 ∘SL fderiv ℝ G.Φ ξ + (G.aff (↑k) 1 ξ • ContinuousLinearMap.proj k + ξ k • G.N (↑k) 1 ∘SL fderiv ℝ G.Φ ξ)) a
  simp [h.num, h.den] at this
  --> this : 0 = (G.N (↑k) 0) ((fderiv ℝ G.Φ ξ) a) + (-(G.den k ξ * a k) + ξ k * (G.N (↑k) 1) ((fderiv ℝ G.Φ ξ) a))
  exact (mul_inv_eq_iff_eq_mul₀ (hξ k).ne').2 (by linarith)

#pace "An.value_bound_ae An.value_bound An.tangential_eq An.Elt.exit_of_glue An.Elt.collapsed_of_const An.mean_apply An.mean_perm An.fderiv_eq_sum An.Frame.Ok.smoothΦ An.Frame.Ok.hasFDerivAt_aff An.Frame.Ok.fderiv_F An.Frame.Ok.fld_fderiv"
theorem reg : Reg G.Φ ξ := reg_of_surjective (LinearMap.surjective_of_injective (f := (fderiv ℝ G.Φ ξ).1)
  (LeftInverse.injective (g := fun z => G.fld (G.N · · z) ξ) (h.fld_fderiv hξ)))

#pace "An.value_bound An.tangential_eq An.Elt.exit_of_glue An.Elt.collapsed_of_const An.mean_apply An.mean_perm An.fderiv_eq_sum An.Frame.Ok.smoothΦ An.Frame.Ok.hasFDerivAt_aff An.Frame.Ok.fderiv_F An.Frame.Ok.fld_fderiv An.Frame.Ok.reg"
theorem vel_eq (z : V) : vel G.Φ ξ z = G.fld (G.N · · z) ξ := by
  rw [← h.fld_fderiv hξ (vel G.Φ ξ z), (h.reg hξ).fderiv_vel]

variable (hT : ContDiff ℝ 2 T)
include hT

#pace "An.tangential_eq An.Elt.exit_of_glue An.Elt.collapsed_of_const An.mean_apply An.mean_perm An.fderiv_eq_sum An.Frame.Ok.smoothΦ An.Frame.Ok.hasFDerivAt_aff An.Frame.Ok.fderiv_F An.Frame.Ok.fld_fderiv An.Frame.Ok.reg An.Frame.Ok.vel_eq"
theorem pd_eq (z : V) : pd G.Φ z (G.F T) ξ = ∑ i, G.fld (G.N · · z) ξ i * dpart i T ξ + G.N 5 0 z := by
  rw [pd, h.fderiv_F hT, (h.reg hξ).fderiv_vel, h.vel_eq hξ]

#pace "An.Elt.exit_of_glue An.Elt.collapsed_of_const An.mean_apply An.mean_perm An.fderiv_eq_sum An.Frame.Ok.smoothΦ An.Frame.Ok.hasFDerivAt_aff An.Frame.Ok.fderiv_F An.Frame.Ok.fld_fderiv An.Frame.Ok.reg An.Frame.Ok.vel_eq An.Frame.Ok.pd_eq"
theorem drift_eq : G.F T ξ - pd G.Φ (G.Φ ξ) (G.F T) ξ = T ξ - G.c 5 0 - ∑ i, G.fld G.c ξ i * dpart i T ξ := by
  have e (k n : ℕ) : G.N k n (G.Φ ξ) = G.aff k n ξ + G.c k n := (sub_add_cancel ..).symm
  have (i : Fin 5) : G.fld (G.N · · (G.Φ ξ)) ξ i = G.fld G.c ξ i := by
    simp only [fld, e, h.num, h.den]
    --> ⊢ (G.den i ξ * ξ i + G.c (↑i) 0 + (-G.den i ξ + G.c (↑i) 1) * ξ i) * (G.den i ξ)⁻¹ = (G.c (↑i) 0 + G.c (↑i) 1 * ξ i) * (G.den i ξ)⁻¹
    ring
  simp only [h.pd_eq hξ hT, this, e 5, h.lin, F]
  --> ⊢ T ξ - mean (G.X ξ) - (∑ x, G.fld G.c ξ x * dpart x T ξ + (-mean (G.X ξ) + G.c 5 0)) = T ξ - G.c 5 0 - ∑ x, G.fld G.c ξ x * dpart x T ξ
  ring

#pace "An.Elt.collapsed_of_const An.mean_apply An.mean_perm An.fderiv_eq_sum An.Frame.Ok.smoothΦ An.Frame.Ok.hasFDerivAt_aff An.Frame.Ok.fderiv_F An.Frame.Ok.fld_fderiv An.Frame.Ok.reg An.Frame.Ok.vel_eq An.Frame.Ok.pd_eq An.Frame.Ok.drift_eq"
theorem pd_pd_eq (z : V) : pd G.Φ z (pd G.Φ z (G.F T)) ξ = ∑ i, G.fld (G.N · · z) ξ i *
    (∑ k, G.fld (G.N · · z) ξ k * dpart k (dpart i T) ξ + 2 * G.N i 1 z / G.den i ξ * dpart i T ξ) := by
  have d0 (i : Fin 5) := (h.hasFDerivAt_aff ξ i 1).fun_neg
  --> d0 : ∀ (i : Fin 5), HasFDerivAt (fun i_1 => -G.aff (↑i) 1 i_1) (-G.N (↑i) 1 ∘SL fderiv ℝ G.Φ ξ) ξ
  simp only [h.den, neg_neg] at d0
  --> d0 : ∀ (i : Fin 5), HasFDerivAt (fun i_1 => G.den i i_1) (-G.N (↑i) 1 ∘SL fderiv ℝ G.Φ ξ) ξ
  have ev : ∀ᶠ η in 𝓝 ξ, G.Good η := eventually_all.2 fun i => (d0 i).continuousAt.eventually_const_lt (hξ i)
  rw [pd, EventuallyEq.fderiv_eq (ev.mono fun η hη => h.pd_eq hη hT z), fderiv_add_const]
  --> ⊢ (fderiv ℝ (fun η => ∑ i, G.fld (fun x1 x2 => (G.N x1 x2) z) η i * dpart i T η) ξ) ((vel G.Φ ξ) z) = …
  have d1 (i : Fin 5) : DifferentiableAt ℝ (dpart i T) ξ :=
    ((hT.fderiv_right (m := 1) le_rfl).differentiable_one ξ).clm_apply (differentiableAt_const _)
  have d2 (i : Fin 5) := (((hasFDerivAt_apply (𝕜 := ℝ) i ξ).const_mul (G.N i 1 z)).const_add (G.N i 0 z)).fun_mul
    ((hasDerivAt_inv (hξ i).ne').comp_hasFDerivAt ξ (d0 i))
  --> d2 : ∀ (i : Fin 5), HasFDerivAt (fun i_1 => ((G.N (↑i) 0) z + (G.N (↑i) 1) z * i_1 i) * ((fun y => y⁻¹) ∘ G.den i) i_1) (((G.N (↑i) 0) z + (G.N (↑i) 1) z * ξ i) • -(G.den i ξ ^ 2)⁻¹ • -G.N (↑i) 1 ∘SL fderiv ℝ G.Φ ξ + ((fun y => y⁻¹) ∘ G.den i) ξ • (G.N (↑i) 1) z • ContinuousLinearMap.proj i) ξ
  refine congr($((HasFDerivAt.fun_sum (u := .univ) fun i _ => (d2 i).fun_mul (d1 i).hasFDerivAt).fderiv) _).trans
    ((sum_apply ..).trans (Finset.sum_congr rfl fun i _ => ?_))
  --> i : Fin 5;  x✝ : i ∈ Finset.univ
  --> ⊢ ((((G.N (↑i) 0) z + (G.N (↑i) 1) z * ξ i) * ((fun y => y⁻¹) ∘ G.den i) ξ) • fderiv ℝ (dpart i T) ξ + dpart i T ξ • (((G.N (↑i) 0) z + (G.N (↑i) 1) z * ξ i) • -(G.den i ξ ^ 2)⁻¹ • -G.N (↑i) 1 ∘SL fderiv ℝ G.Φ ξ + ((fun y => y⁻¹) ∘ G.den i) ξ • (G.N (↑i) 1) z • ContinuousLinearMap.proj i)) ((vel G.Φ ξ) z) = …
  simp [(h.reg hξ).fderiv_vel]
  --> ⊢ … * (G.den i ξ)⁻¹ * (fderiv ℝ (dpart i T) ξ) ((vel G.Φ ξ) z) + (dpart i T ξ * (… * ((G.den i ξ ^ 2)⁻¹ * (G.N (↑i) 1) z)) + dpart i T ξ * ((G.den i ξ)⁻¹ * ((G.N (↑i) 1) z * (vel G.Φ ξ) z i))) = …
  simp only [h.vel_eq hξ, fderiv_eq_sum, fld]
  --> ⊢ … * ∑ i_1, ((G.N (↑i_1) 0) z + (G.N (↑i_1) 1) z * ξ i_1) * (G.den i_1 ξ)⁻¹ * dpart i_1 (dpart i T) ξ + (… + dpart i T ξ * ((G.den i ξ)⁻¹ * ((G.N (↑i) 1) z * (((G.N (↑i) 0) z + (G.N (↑i) 1) z * ξ i) * (G.den i ξ)⁻¹)))) = ((G.N (↑i) 0) z + (G.N (↑i) 1) z * ξ i) * (G.den i ξ)⁻¹ * (∑ i_1, ((G.N (↑i_1) 0) z + (G.N (↑i_1) 1) z * ξ i_1) * (G.den i_1 ξ)⁻¹ * dpart i_1 (dpart i T) ξ + …)
  ring

end Ok
end Frame
end
end An

end

section -- Geo.Tensor


/-! General lemmas: tensors, polynomials given by coefficients, sorting within groups, multi-affine maps. -/

namespace An
open Finset Function
noncomputable section

section
variable {n : ℕ} (c c' : (Fin n → ℕ) → ℝ) (v : Fin n → ℕ → ℝ)

#pace "An.mean_apply An.mean_perm An.fderiv_eq_sum An.Frame.Ok.smoothΦ An.Frame.Ok.hasFDerivAt_aff An.Frame.Ok.fderiv_F An.Frame.Ok.fld_fderiv An.Frame.Ok.reg An.Frame.Ok.vel_eq An.Frame.Ok.pd_eq An.Frame.Ok.drift_eq An.Frame.Ok.pd_pd_eq"
theorem ten_smul (s : Fin n → ℝ) : ten c (fun i j => s i * v i j) = (∏ i, s i) * ten c v := by
  simp only [ten, prod_mul_distrib, mul_sum, mul_left_comm]

#pace "An.mean_perm An.fderiv_eq_sum An.Frame.Ok.smoothΦ An.Frame.Ok.hasFDerivAt_aff An.Frame.Ok.fderiv_F An.Frame.Ok.fld_fderiv An.Frame.Ok.reg An.Frame.Ok.vel_eq An.Frame.Ok.pd_eq An.Frame.Ok.drift_eq An.Frame.Ok.pd_pd_eq An.ten_smul"
theorem ten_sub : ten (fun J => c J - c' J) v = ten c v - ten c' v := by simp only [ten, sub_mul, sum_sub_distrib]

#pace "An.fderiv_eq_sum An.Frame.Ok.smoothΦ An.Frame.Ok.hasFDerivAt_aff An.Frame.Ok.fderiv_F An.Frame.Ok.fld_fderiv An.Frame.Ok.reg An.Frame.Ok.vel_eq An.Frame.Ok.pd_eq An.Frame.Ok.drift_eq An.Frame.Ok.pd_pd_eq An.ten_smul An.ten_sub"
theorem ten_sum (s : Finset ℕ) (w : ℕ → ℝ) (c : ℕ → (Fin n → ℕ) → ℝ) :
    ten (fun J => ∑ j ∈ s, w j * c j J) v = ∑ j ∈ s, w j * ten (c j) v := by
  simp only [ten, sum_mul, mul_sum, mul_assoc]
  --> ⊢ ∑ x ∈ cube n, ∑ x_1 ∈ s, w x_1 * (c x_1 x * ∏ i, v i (x i)) = ∑ j ∈ s, ∑ i ∈ cube n, w j * (c j i * ∏ i_1, v i_1 (i i_1))
  exact sum_comm

#pace "An.Frame.Ok.smoothΦ An.Frame.Ok.hasFDerivAt_aff An.Frame.Ok.fderiv_F An.Frame.Ok.fld_fderiv An.Frame.Ok.reg An.Frame.Ok.vel_eq An.Frame.Ok.pd_eq An.Frame.Ok.drift_eq An.Frame.Ok.pd_pd_eq An.ten_smul An.ten_sub An.ten_sum"
theorem ten_const (a : ℝ) : ten (fun J => if ∑ i, J i = 0 then a else 0) v = a * ∏ i, v i 0 := by
  have (J : Fin n → ℕ) : ∑ i, J i = 0 ↔ J = 0 := by simp [funext_iff]
  simp only [this]
  --> ⊢ ten (fun J => if J = 0 then a else 0) v = a * ∏ i, v i 0
  simp [ten, mem_cube]

#pace "An.Frame.Ok.hasFDerivAt_aff An.Frame.Ok.fderiv_F An.Frame.Ok.fld_fderiv An.Frame.Ok.reg An.Frame.Ok.vel_eq An.Frame.Ok.pd_eq An.Frame.Ok.drift_eq An.Frame.Ok.pd_pd_eq An.ten_smul An.ten_sub An.ten_sum An.ten_const"
theorem ten_congr {w : Fin n → ℕ → ℝ} (h : ∀ i, ∀ j < 256, v i j = w i j) : ten c v = ten c w :=
  sum_congr rfl fun J hJ => by simp only [h _ _ (mem_cube.1 hJ _)]

#pace "An.Frame.Ok.fderiv_F An.Frame.Ok.fld_fderiv An.Frame.Ok.reg An.Frame.Ok.vel_eq An.Frame.Ok.pd_eq An.Frame.Ok.drift_eq An.Frame.Ok.pd_pd_eq An.ten_smul An.ten_sub An.ten_sum An.ten_const An.ten_congr"
theorem ten_cons (c : (Fin (n + 1) → ℕ) → ℝ) (v : Fin (n + 1) → ℕ → ℝ) :
    ten c v = ∑ j ∈ range 256, v 0 j * ten (fun T => c (Fin.cons j T)) fun k => v k.succ := by
  simp only [ten, mul_sum]
  --> ⊢ ∑ J ∈ cube (n + 1), c J * ∏ i, v i (J i) = ∑ x ∈ range 256, ∑ i ∈ cube n, v 0 x * (c (Fin.cons x i) * ∏ x, v x.succ (i x))
  rw [← sum_product']
  --> ⊢ … = ∑ x ∈ range 256 ×ˢ cube n, v 0 x.1 * (c (Fin.cons x.1 x.2) * ∏ x_1, v x_1.succ (x.2 x_1))
  refine (sum_equiv (Fin.consEquiv fun _ => ℕ) (by simp [mem_cube, Fin.forall_fin_succ]) fun J _ => ?_).symm
  --> J : ℕ × (Fin n → ℕ);  x✝ : J ∈ range 256 ×ˢ cube n
  --> ⊢ v 0 J.1 * (c (Fin.cons J.1 J.2) * ∏ x, v x.succ (J.2 x)) = c ((Fin.consEquiv fun x => ℕ) J) * ∏ i, v i ((Fin.consEquiv fun x => ℕ) J i)
  simp [Fin.prod_univ_succ, Fin.consEquiv, mul_left_comm]

#pace "An.Frame.Ok.fld_fderiv An.Frame.Ok.reg An.Frame.Ok.vel_eq An.Frame.Ok.pd_eq An.Frame.Ok.drift_eq An.Frame.Ok.pd_pd_eq An.ten_smul An.ten_sub An.ten_sum An.ten_const An.ten_congr An.ten_cons"
theorem ten_pull (w s : Fin n → ℕ → ℝ) (π : Equiv.Perm (Fin n)) (f : Fin n → ℕ → ℕ)
    (hf : ∀ k, ∀ t < 256, f k t < 256 ∧ f k (f k t) = t) (hv : ∀ j, ∀ t < 256, v j (f (π j) t) = s (π j) t * w (π j) t)
    (hc : ∀ T, c' T = (∏ k, s k (T k)) * c fun j => f (π j) (T (π j))) : ten c' w = ten c v := by
  refine sum_nbij' (fun T j => f (π j) (T (π j))) (fun J k => f k (J (π.symm k))) ?_ ?_ ?_ ?_ ?_ <;>
    simp +contextual only [mem_cube, hf, implies_true, Equiv.apply_symm_apply, Equiv.symm_apply_apply, hv]
  --> ⊢ ∀ (a : Fin n → ℕ), (∀ (i : Fin n), a i < 256) → c' a * ∏ i, w i (a i) = (c fun j => f (π j) (a (π j))) * ∏ x, s (π x) (a (π x)) * w (π x) (a (π x))
  intro T _
  --> T : Fin n → ℕ;  a✝ : ∀ (i : Fin n), T i < 256
  --> ⊢ c' T * ∏ i, w i (T i) = (c fun j => f (π j) (T (π j))) * ∏ x, s (π x) (T (π x)) * w (π x) (T (π x))
  rw [Equiv.prod_comp π fun k => s k (T k) * w k (T k), hc, prod_mul_distrib]
  --> ⊢ ((∏ k, s k (T k)) * c fun j => f (π j) (T (π j))) * ∏ i, w i (T i) = (c fun j => f (π j) (T (π j))) * ((∏ x, s x (T x)) * ∏ x, w x (T x))
  ring

end

#pace "An.Frame.Ok.reg An.Frame.Ok.vel_eq An.Frame.Ok.pd_eq An.Frame.Ok.drift_eq An.Frame.Ok.pd_pd_eq An.ten_smul An.ten_sub An.ten_sum An.ten_const An.ten_congr An.ten_cons An.ten_pull"
theorem dpart_ten (c : (Fin 5 → ℕ) → ℝ) (b : Fin 5 → ℕ → ℝ → ℕ → ℝ)
    (hb : ∀ i d x j, HasDerivAt (b i d · j) (b i (d + 1) x j) x) (α : Fin 5 → ℕ) (k : Fin 5) (ξ : V) :
    dpart k (fun ξ => ten c fun i => b i (α i) (ξ i)) ξ = ten c fun i => b i (α i + if i = k then 1 else 0) (ξ i) := by
  have d (J : Fin 5 → ℕ) (i : Fin 5) := (hb i (α i) (ξ i) (J i)).comp_hasFDerivAt ξ (hasFDerivAt_apply (𝕜 := ℝ) i ξ)
  --> d : ∀ (J : Fin 5 → ℕ) (i : Fin 5), HasFDerivAt ((fun x => b i (α i) x (J i)) ∘ fun f => f i) (b i (α i + 1) (ξ i) (J i) • ContinuousLinearMap.proj i) ξ
  simp only [comp_def] at d
  --> d : ∀ (J : Fin 5 → ℕ) (i : Fin 5), HasFDerivAt (fun x => b i (α i) (x i) (J i)) … ξ
  unfold dpart ten
  --> ⊢ (fderiv ℝ (fun ξ => ∑ J ∈ cube 5, c J * ∏ i, (fun i => b i (α i) (ξ i)) i (J i)) ξ) (Pi.single k 1) = ∑ J ∈ cube 5, c J * ∏ i, (fun i => …) i (J i)
  rw [(HasFDerivAt.fun_sum fun J _ => (HasFDerivAt.finsetProd fun i _ => d J i).const_mul (c J)).fderiv, _root_.sum_apply]
  --> ⊢ ∑ i ∈ cube 5, (c i • ∑ i_1, (∏ j ∈ univ.erase i_1, b j (α j) (ξ j) (i j)) • b i_1 (α i_1 + 1) (ξ i_1) (i i_1) • ContinuousLinearMap.proj i_1) (Pi.single k 1) = …
  refine sum_congr rfl fun J _ => ?_
  --> J : Fin 5 → ℕ;  x✝ : J ∈ cube 5
  --> ⊢ (c J • ∑ i, (∏ j ∈ univ.erase i, b j (α j) (ξ j) (J j)) • b i (α i + 1) (ξ i) (J i) • ContinuousLinearMap.proj i) (Pi.single k 1) = …
  rw [← prod_erase_mul _ _ (mem_univ k), prod_congr (g := fun i => b i (α i) (ξ i) (J i)) rfl fun i hi => by simp [ne_of_mem_erase hi]]
  --> ⊢ … = c J * ((∏ i ∈ univ.erase k, b i (α i) (ξ i) (J i)) * … k (J k))
  simp [Pi.single_apply]

section
variable {n m : ℕ} {c c' : ℕ → ℝ} {u y y' : ℝ}

#pace "An.Frame.Ok.vel_eq An.Frame.Ok.pd_eq An.Frame.Ok.drift_eq An.Frame.Ok.pd_pd_eq An.ten_smul An.ten_sub An.ten_sum An.ten_const An.ten_congr An.ten_cons An.ten_pull An.dpart_ten"
theorem pev_mono (h : ∀ k ≥ n, c k = 0) (hm : n ≤ m) : pev m c u = pev n c u :=
  eventually_constant_sum (fun k hk => by simp [h k hk]) hm

#pace "An.Frame.Ok.pd_eq An.Frame.Ok.drift_eq An.Frame.Ok.pd_pd_eq An.ten_smul An.ten_sub An.ten_sum An.ten_const An.ten_congr An.ten_cons An.ten_pull An.dpart_ten An.pev_mono"
theorem Rep.mono (h : Rep n c u y) (hm : n ≤ m := by omega) : Rep m c u y :=
  ⟨fun k hk => h.1 k (hm.trans hk), (pev_mono h.1 hm).trans h.2⟩

#pace "An.Frame.Ok.drift_eq An.Frame.Ok.pd_pd_eq An.ten_smul An.ten_sub An.ten_sum An.ten_const An.ten_congr An.ten_cons An.ten_pull An.dpart_ten An.pev_mono An.Rep.mono"
theorem Rep.eq (h : Rep n c u y) (hm : ∀ k < n, m ≤ k → c k = 0) : pev m c u = y :=
  (pev_mono (fun k hk => (lt_or_ge k n).elim (hm k · hk) (h.1 k)) (le_max_left m n)).symm.trans h.mono.2

#pace "An.Frame.Ok.pd_pd_eq An.ten_smul An.ten_sub An.ten_sum An.ten_const An.ten_congr An.ten_cons An.ten_pull An.dpart_ten An.pev_mono An.Rep.mono An.Rep.eq"
theorem Rep.comb {e : ℕ → ℝ} {z : ℝ} (h : Rep n c u y) (h' : Rep n c' u y') (a b : ℝ) (he : ∀ k, e k = a * c k + b * c' k)
    (hz : z = a * y + b * y') : Rep n e u z :=
  ⟨fun k hk => by simp [he, h.1 k hk, h'.1 k hk], by
    --> ⊢ pev n e u = z
    simp only [hz, ← h.2, ← h'.2, pev, he, add_mul, sum_add_distrib, mul_sum, mul_assoc]⟩

#pace "An.ten_smul An.ten_sub An.ten_sum An.ten_const An.ten_congr An.ten_cons An.ten_pull An.dpart_ten An.pev_mono An.Rep.mono An.Rep.eq An.Rep.comb"
theorem Rep.shift (h : Rep n c u y) : Rep (n + 1) (fun k => if k = 0 then 0 else c (k - 1)) u (y * u) :=
  ⟨fun k hk => by simp [h.1 (k - 1) (by omega)], by simp [← h.2, pev, sum_range_succ', sum_mul, pow_succ, mul_assoc]⟩

#pace "An.ten_sub An.ten_sum An.ten_const An.ten_congr An.ten_cons An.ten_pull An.dpart_ten An.pev_mono An.Rep.mono An.Rep.eq An.Rep.comb An.Rep.shift"
theorem hasDerivAt_pev (h : ∀ k ≥ n, c k = 0) (u : ℝ) : HasDerivAt (pev n c) (pev n (fun k => (k + 1 : ℕ) * c (k + 1)) u) u := by
  rw [show pev n c = pev (n + 1) c from funext fun u => (pev_mono h n.le_succ).symm]
  --> ⊢ HasDerivAt (pev (n + 1) c) (pev n (fun k => ↑(k + 1) * c (k + 1)) u) u
  refine (HasDerivAt.fun_sum fun k _ => (hasDerivAt_pow k u).const_mul (c k)).congr_deriv ?_
  --> ⊢ ∑ i ∈ range (n + 1), c i * (↑i * u ^ (i - 1)) = pev n (fun k => ↑(k + 1) * c (k + 1)) u
  simp [pev, sum_range_succ', mul_assoc, mul_left_comm]

#pace "An.ten_sum An.ten_const An.ten_congr An.ten_cons An.ten_pull An.dpart_ten An.pev_mono An.Rep.mono An.Rep.eq An.Rep.comb An.Rep.shift An.hasDerivAt_pev"
theorem pev_div (h : c n = 0) (u : ℝ) :
    pev n c u = pev n c (-1) + (1 + u) * pev n (fun k => ∑ i ∈ range (n - k), (-1) ^ i * c (k + 1 + i)) u := by
  let Q (k : ℕ) := ∑ i ∈ range (n + 1 - k), (-1) ^ i * c (k + i)
  have (u : ℝ) : pev n c u - (1 + u) * pev n (fun k => Q (k + 1)) u = Q 0 := by
    refine .trans ?_ ((sum_range_sub' (fun k => Q k * u ^ k) n).trans (by simp [Q, h]))
    --> ⊢ pev n c u - (1 + u) * pev n (fun k => Q (k + 1)) u = ∑ i ∈ range n, (Q i * u ^ i - Q (i + 1) * u ^ (i + 1))
    simp only [pev, mul_sum, ← sum_sub_distrib]
    --> ⊢ ∑ x ∈ range n, (c x * u ^ x - (1 + u) * (Q (x + 1) * u ^ x)) = …
    refine sum_congr rfl fun k hk => ?_
    --> k : ℕ;  hk : k ∈ range n
    --> ⊢ c k * u ^ k - (1 + u) * (Q (k + 1) * u ^ k) = Q k * u ^ k - Q (k + 1) * u ^ (k + 1)
    have : Q k = -Q (k + 1) + c k := by
      simp [Q, Nat.succ_sub (mem_range.1 hk).le, sum_range_succ', pow_succ, add_assoc, add_comm 1]
    rw [this]
    --> ⊢ c k * u ^ k - (1 + u) * (Q (k + 1) * u ^ k) = (-Q (k + 1) + c k) * u ^ k - Q (k + 1) * u ^ (k + 1)
    ring
  simp only [Q, Nat.add_sub_add_right] at this
  --> this : ∀ (u : ℝ), pev n c u - (1 + u) * pev n (fun k => ∑ x ∈ range (n - k), (-1) ^ x * c (k + 1 + x)) u = ∑ i ∈ range (n + 1 - 0), (-1) ^ i * c (0 + i)
  linarith [this u, this (-1)]

end

#pace "An.ten_const An.ten_congr An.ten_cons An.ten_pull An.dpart_ten An.pev_mono An.Rep.mono An.Rep.eq An.Rep.comb An.Rep.shift An.hasDerivAt_pev An.pev_div"
theorem sum_range_mul' (m n : ℕ) (f : ℕ → ℝ) : ∑ r ∈ range (m * n), f r = ∑ i ∈ range m, ∑ j ∈ range n, f (i * n + j) := by
  induction m with
  | zero => simp
  | succ m ih => rw [sum_range_succ, add_one_mul, sum_range_add, ih]

#pace "An.ten_congr An.ten_cons An.ten_pull An.dpart_ten An.pev_mono An.Rep.mono An.Rep.eq An.Rep.comb An.Rep.shift An.hasDerivAt_pev An.pev_div An.sum_range_mul'"
theorem sort_induction {α β : Type} [LinearOrder β] (tie : Fin 4 → Prop) (key : α → β) {P : (Fin 5 → α) → Prop}
    (base : ∀ x, (∀ i, tie i → key (x i.castSucc) ≤ key (x i.succ)) → P x)
    (step : ∀ x i, tie i → P (x ∘ adj i) → P x) (x : Fin 5 → α) : P x := by
  by_contra hx
  --> hx : ¬P x  ⊢ False
  obtain ⟨π, hπ, hmin⟩ := Set.exists_min_image {π : Equiv.Perm (Fin 5) | ¬P (x ∘ π)} (fun π => toLex (key ∘ x ∘ π))
    (Set.toFinite _) ⟨1, hx⟩
  --> π : Equiv.Perm (Fin 5);  hπ : π ∈ {π | ¬P (x ∘ ⇑π)}
  --> hmin : ∀ b ∈ {π | ¬P (x ∘ ⇑π)}, toLex (key ∘ x ∘ ⇑π) ≤ toLex (key ∘ x ∘ ⇑b)
  exact hπ (base _ fun i hi => le_of_not_gt fun h =>
    (hmin (π * adj i) fun h => hπ (step _ i hi h)).not_gt (Pi.lex_desc (f := key ∘ x ∘ π) i.castSucc_le_succ h))

#pace "An.ten_cons An.ten_pull An.dpart_ten An.pev_mono An.Rep.mono An.Rep.eq An.Rep.comb An.Rep.shift An.hasDerivAt_pev An.pev_div An.sum_range_mul' An.sort_induction"
theorem multiAffine_prod (g : Fin 5 → ℝ → ℝ) (h : ∀ j t, g j t = (1 - t) * g j 0 + t * g j 1) :
    MultiAffine fun η => ∏ j, g j (η j) := fun η k t => by
  --> ⊢ (fun η => ∏ j, g j (η j)) (update η k t) = (1 - t) * (fun η => ∏ j, g j (η j)) (update η k 0) + t * (fun η => ∏ j, g j (η j)) (update η k 1)
  simp only [apply_update g, prod_update_of_mem (mem_univ k), h k t]
  --> ⊢ ((1 - t) * g k 0 + t * g k 1) * ∏ k ∈ univ \ {k}, g k (η k) = (1 - t) * (g k 0 * ∏ k ∈ univ \ {k}, g k (η k)) + t * (g k 1 * ∏ k ∈ univ \ {k}, g k (η k))
  ring

#pace "An.ten_pull An.dpart_ten An.pev_mono An.Rep.mono An.Rep.eq An.Rep.comb An.Rep.shift An.hasDerivAt_pev An.pev_div An.sum_range_mul' An.sort_induction An.multiAffine_prod"
theorem exists_bits : ∀ s : Fin 5 → Bool, ∃ m : Fin 32, ∀ k, m.1 / 2 ^ k.1 % 2 = (s k).toNat := by decide +kernel

#pace "An.dpart_ten An.pev_mono An.Rep.mono An.Rep.eq An.Rep.comb An.Rep.shift An.hasDerivAt_pev An.pev_div An.sum_range_mul' An.sort_induction An.multiAffine_prod An.exists_bits"
theorem MultiAffine.ext {f g : V → ℝ} (hf : MultiAffine f) (hg : MultiAffine g)
    (h : ∀ m < 32, (f fun k => (m / 2 ^ k.1 % 2 : ℕ)) = g fun k => (m / 2 ^ k.1 % 2 : ℕ)) (η : V) : f η = g η := by
  suffices ∀ (S : Finset (Fin 5)) (η : V), (∀ k ∉ S, ∃ b : Bool, η k = b.toNat) → f η = g η from this univ η (by simp)
  intro S
  --> S : Finset (Fin 5)  ⊢ ∀ (η : V), (∀ k ∉ S, ∃ b, η k = ↑b.toNat) → f η = g η
  induction S using Finset.induction with
  | empty =>
    --> ⊢ ∀ (η : V), (∀ k ∉ ∅, ∃ b, η k = ↑b.toNat) → f η = g η
    intro η hη
    --> hη : ∀ k ∉ ∅, ∃ b, η k = ↑b.toNat
    choose s hs using fun k => hη k (notMem_empty k)
    --> s : Fin 5 → Bool;  hs : ∀ (k : Fin 5), η k = ↑(s k).toNat
    obtain ⟨m, hm⟩ := exists_bits s
    --> m : Fin 32;  hm : ∀ (k : Fin 5), ↑m / 2 ^ ↑k % 2 = (s k).toNat
    simpa only [hm, ← hs] using h m m.2
  | insert k S _ ih =>
    --> k : Fin 5;  a✝ : k ∉ S;  ih : ∀ (η : V), (∀ k ∉ S, ∃ b, η k = ↑b.toNat) → f η = g η
    --> ⊢ ∀ (η : V), (∀ k_1 ∉ insert k S, ∃ b, η k_1 = ↑b.toNat) → f η = g η
    intro η hη
    --> hη : ∀ k_1 ∉ insert k S, ∃ b, η k_1 = ↑b.toNat
    have (b : Bool) := ih (update η k b.toNat) fun j hj => by
      --> b : Bool;  j : Fin 5;  hj : j ∉ S  ⊢ ∃ b_1, update η k (↑b.toNat) j = ↑b_1.toNat
      by_cases e : j = k
      --> e : j = k
      · exact ⟨b, by simp [e]⟩
      --> e : ¬j = k
      · simpa only [update_of_ne e] using hη j (by simp [e, hj])
    --> this : ∀ (b : Bool), f (update η k ↑b.toNat) = g (update η k ↑b.toNat)
    simp at this
    --> this : f (update η k 0) = g (update η k 0) ∧ f (update η k 1) = g (update η k 1)
    rw [← update_eq_self k η, hf, hg, this.1, this.2]

end
end An

end

section -- Geo.Glue


/-! Blocks cut into a grid of cells, C¹ across the knots and glued face to face. Nothing here depends on the shape of `Φ`. -/

namespace An
open Filter Topology Problem Function
noncomputable section

namespace Axis
variable (A : Axis)

variable {A} {q : ℕ} {x : ℝ} {f : Bool}

#pace "An.pev_mono An.Rep.mono An.Rep.eq An.Rep.comb An.Rep.shift An.hasDerivAt_pev An.pev_div An.sum_range_mul' An.sort_induction An.multiAffine_prod An.exists_bits An.MultiAffine.ext"
theorem Ok.has_last (h : A.Ok) (b : Bool) : A.Has (A.last b) := by cases b <;> simp [Has, last, h.le]

#pace "An.Rep.mono An.Rep.eq An.Rep.comb An.Rep.shift An.hasDerivAt_pev An.pev_div An.sum_range_mul' An.sort_induction An.multiAffine_prod An.exists_bits An.MultiAffine.ext An.Axis.Ok.has_last"
theorem Ok.tip_le (h : A.Ok) (hq : A.Has q) : A.tip false ≤ A.edge q false := by
  obtain ⟨h1, h2⟩ := hq
  --> h1 : A.lo ≤ q;  h2 : q ≤ A.hi
  induction q, h1 using Nat.le_induction with
  --> h2 : A.lo ≤ A.hi  ⊢ A.tip false ≤ A.edge A.lo false
  | base => rfl
  --> ih : q ≤ A.hi → A.tip false ≤ A.edge q false;  h2 : q + 1 ≤ A.hi
  --> ⊢ A.tip false ≤ A.edge (q + 1) false
  | succ q h1 ih => linarith [ih (by omega), h.lt q ⟨h1, by omega⟩, h.next q ⟨h1, by omega⟩ ⟨by omega, h2⟩]

#pace "An.Rep.eq An.Rep.comb An.Rep.shift An.hasDerivAt_pev An.pev_div An.sum_range_mul' An.sort_induction An.multiAffine_prod An.exists_bits An.MultiAffine.ext An.Axis.Ok.has_last An.Axis.Ok.tip_le"
theorem In.gt (h : A.In q x) : A.edge q false < x := by simpa [bdd] using h false

#pace "An.Rep.comb An.Rep.shift An.hasDerivAt_pev An.pev_div An.sum_range_mul' An.sort_induction An.multiAffine_prod An.exists_bits An.MultiAffine.ext An.Axis.Ok.has_last An.Axis.Ok.tip_le An.Axis.In.gt"
theorem Has.flip (h : A.Has q) (f : Bool) : A.Has (A.flipQ f q) := by unfold Has flipQ at *; /-> h : A.lo ≤ q ∧ q ≤ A.hi  ⊢ (A.lo ≤ if f = true then A.lo + A.hi - q else q) ∧ (if f = true then A.lo + A.hi - q else q) ≤ A.hi -/ split_ifs <;> omega

#pace "An.Rep.shift An.hasDerivAt_pev An.pev_div An.sum_range_mul' An.sort_induction An.multiAffine_prod An.exists_bits An.MultiAffine.ext An.Axis.Ok.has_last An.Axis.Ok.tip_le An.Axis.In.gt An.Axis.Has.flip"
theorem Has.flip_flip (h : A.Has q) (f : Bool) : A.flipQ f (A.flipQ f q) = q := by
  unfold Has flipQ at *; /-> h : A.lo ≤ q ∧ q ≤ A.hi  ⊢ (if f = true then A.lo + A.hi - if f = true then A.lo + A.hi - q else q else if f = true then A.lo + A.hi - q else q) = q -/ split_ifs <;> omega

end Axis

#pace "An.hasDerivAt_pev An.pev_div An.sum_range_mul' An.sort_induction An.multiAffine_prod An.exists_bits An.MultiAffine.ext An.Axis.Ok.has_last An.Axis.Ok.tip_le An.Axis.In.gt An.Axis.Has.flip An.Axis.Has.flip_flip"
theorem Axis.In.flip {A : Axis} {q x} {f : Bool} (h : A.In q x) (hq : A.Has q) (hs : f → A.Symm) :
    A.In (A.flipQ f q) (flipX f x) := by
  cases f
  --> hs : false = true → A.Symm  ⊢ A.In (A.flipQ false q) (flipX false x)
  · exact h
  --> hs : true = true → A.Symm  ⊢ A.In (A.flipQ true q) (flipX true x)
  intro b _
  --> b : Bool;  a✝ : A.bdd (A.flipQ true q) b  ⊢ 0 < sign b * (A.edge (A.flipQ true q) b - flipX true x)
  have := h (!b) (by simp [Axis.bdd, (hs rfl).1])
  --> this : 0 < (sign !b) * ((A.edge q !b) - x)
  cases b <;> simpa [Axis.flipQ, flipX, (hs rfl).2 q hq] using this

namespace Block
variable (B : Block)

variable {B} {σ b : Bool} {ε : ℝ} {q : Fin 5 → ℕ} {i : Fin 5} {ξ : V}

#pace "An.pev_div An.sum_range_mul' An.sort_induction An.multiAffine_prod An.exists_bits An.MultiAffine.ext An.Axis.Ok.has_last An.Axis.Ok.tip_le An.Axis.In.gt An.Axis.Has.flip An.Axis.Has.flip_flip An.Axis.In.flip"
theorem Has.update (h : B.Has q) {p : ℕ} (hp : (B.ax i).Has p) : B.Has (update q i p) :=
  (forall_update_iff q fun i => (B.ax i).Has).2 ⟨hp, fun j _ => h j⟩

#pace "An.sum_range_mul' An.sort_induction An.multiAffine_prod An.exists_bits An.MultiAffine.ext An.Axis.Ok.has_last An.Axis.Ok.tip_le An.Axis.In.gt An.Axis.Has.flip An.Axis.Has.flip_flip An.Axis.In.flip An.Block.Has.update"
theorem Ok.reg_face (h : B.Ok σ ε) (hq : B.Has q) (hξ : (B.cell q).OnFace i b ξ)
    (hn : B.apex i → ξ i ≠ (B.ax i).tip false) : Reg (B.Φ q) ξ := by
  refine h.reg q hq ξ (hξ.mem ((h.elt q hq).edge_lt i)) fun j => ?_
  --> j : Fin 5  ⊢ B.apex j → ξ j ≠ (B.ax j).tip false
  by_cases hj : j = i
  --> hj : j = i
  · rwa [hj]
  --> hj : ¬j = i
  · exact fun _ => (((h.ax j).tip_le (hq j)).trans_lt (Axis.In.gt (hξ.2 j hj))).ne'

#pace "An.sort_induction An.multiAffine_prod An.exists_bits An.MultiAffine.ext An.Axis.Ok.has_last An.Axis.Ok.tip_le An.Axis.In.gt An.Axis.Has.flip An.Axis.Has.flip_flip An.Axis.In.flip An.Block.Has.update An.Block.Ok.reg_face"
theorem Ok.neighbour (h : B.Ok σ ε) (hq : B.Has q) (hn : q i ≠ (B.ax i).last b) : ∃ p, (B.ax i).Has p ∧
    (B.ax i).edge p (!b) = (B.ax i).edge (q i) b ∧ ∀ ξ, ξ i = (B.ax i).edge (q i) b → B.Same q (update q i p) ξ := by
  obtain ⟨h1, h2⟩ := hq i
  --> h1 : (B.ax i).lo ≤ q i;  h2 : q i ≤ (B.ax i).hi
  cases b <;> simp [Axis.last] at hn
  --> hn : ¬q i = (B.ax i).lo
  --> ⊢ ∃ p, (B.ax i).Has p ∧ ((B.ax i).edge p !false) = (B.ax i).edge (q i) false ∧ ∀ (ξ : V), ξ i = (B.ax i).edge (q i) false → B.Same q (update q i p) ξ
  · obtain ⟨p, e⟩ := Nat.exists_eq_add_one.2 (show 0 < q i by omega)
    --> p : ℕ;  e : q i = p + 1
    have hp : (B.ax i).Has p := ⟨by omega, by omega⟩
    have h3 := (h.ax i).next p hp
    --> h3 : (B.ax i).Has (p + 1) → (B.ax i).edge (p + 1) false = (B.ax i).edge p true
    have h4 := h.knot _ (hq.update hp) i
    --> h4 : (B.ax i).Has (update q i p i + 1) → ∀ (ξ : V), ξ i = (B.ax i).edge (update q i p i) true → B.Same (update q i p) (update (update q i p) i (update q i p i + 1)) ξ
    simp only [update_self, ← e, update_idem, update_eq_self, hq i, true_implies] at h3 h4
    --> h3 : (B.ax i).edge (q i) false = (B.ax i).edge p true
    --> h4 : ∀ (ξ : V), ξ i = (B.ax i).edge p true → B.Same (update q i p) q ξ
    exact ⟨p, hp, h3.symm, fun ξ hξ => by simpa only [Same, eq_comm] using h4 ξ (hξ.trans h3)⟩
  --> hn : ¬q i = (B.ax i).hi
  --> ⊢ ∃ p, (B.ax i).Has p ∧ ((B.ax i).edge p !true) = (B.ax i).edge (q i) true ∧ ∀ (ξ : V), ξ i = (B.ax i).edge (q i) true → B.Same q (update q i p) ξ
  · have hp : (B.ax i).Has (q i + 1) := ⟨by omega, by omega⟩
    exact ⟨_, hp, (h.ax i).next _ (hq i) hp, h.knot q hq i hp⟩

end Block

namespace Side
variable (s : Side)

variable {s} {ax : Fin 5 → Axis} {ν j : Fin 5} {p : Fin 5 → ℕ} {η : V}

#pace "An.multiAffine_prod An.exists_bits An.MultiAffine.ext An.Axis.Ok.has_last An.Axis.Ok.tip_le An.Axis.In.gt An.Axis.Has.flip An.Axis.Has.flip_flip An.Axis.In.flip An.Block.Has.update An.Block.Ok.reg_face An.Block.Ok.neighbour"
theorem Ok.ne (h : s.Ok ax ν) : s.π j ≠ ν ↔ j ≠ s.i := by simp [← h.normal]

#pace "An.exists_bits An.MultiAffine.ext An.Axis.Ok.has_last An.Axis.Ok.tip_le An.Axis.In.gt An.Axis.Has.flip An.Axis.Has.flip_flip An.Axis.In.flip An.Block.Has.update An.Block.Ok.reg_face An.Block.Ok.neighbour An.Side.Ok.ne"
theorem Ok.has (h : s.Ok ax ν) (hB : (s.B.ax s.i).Ok) (hp : ∀ j ≠ ν, (ax j).Has (p j)) : s.B.Has (s.piece p) :=
  (forall_update_iff _ fun i => (s.B.ax i).Has).2 ⟨hB.has_last _, fun j hj => .flip (h.same j hj ▸ hp _ (h.ne.2 hj)) _⟩

#pace "An.MultiAffine.ext An.Axis.Ok.has_last An.Axis.Ok.tip_le An.Axis.In.gt An.Axis.Has.flip An.Axis.Has.flip_flip An.Axis.In.flip An.Block.Has.update An.Block.Ok.reg_face An.Block.Ok.neighbour An.Side.Ok.ne An.Side.Ok.has"
theorem Ok.onFace (h : s.Ok ax ν) (hp : ∀ j ≠ ν, (ax j).Has (p j)) (hη : ∀ j ≠ ν, (ax j).In (p j) (η j)) :
    (s.B.cell (s.piece p)).OnFace s.i s.b (s.pt η) := by
  refine ⟨by simp [pt, piece, Block.cell, Axis.tip], fun j hj => show (s.B.ax j).In _ _ from ?_⟩
  --> j : Fin 5;  hj : j ≠ s.i  ⊢ (s.B.ax j).In (s.piece p j) (s.pt η j)
  rw [pt, piece, update_of_ne hj, update_of_ne hj]
  --> ⊢ (s.B.ax j).In ((s.B.ax j).flipQ (s.fl j) (p (s.π j))) (flipX (s.fl j) (η (s.π j)))
  exact .flip (h.same j hj ▸ hη _ (h.ne.2 hj)) (h.same j hj ▸ hp _ (h.ne.2 hj)) (h.symm j)

#pace "An.Axis.Ok.has_last An.Axis.Ok.tip_le An.Axis.In.gt An.Axis.Has.flip An.Axis.Has.flip_flip An.Axis.In.flip An.Block.Has.update An.Block.Ok.reg_face An.Block.Ok.neighbour An.Side.Ok.ne An.Side.Ok.has An.Side.Ok.onFace"
theorem pt_unpt {ξ : V} (h : ξ s.i = (s.B.ax s.i).tip s.b) : s.pt (s.unpt ξ) = ξ := by simp [pt, unpt, h]

#pace "An.Axis.Ok.tip_le An.Axis.In.gt An.Axis.Has.flip An.Axis.Has.flip_flip An.Axis.In.flip An.Block.Has.update An.Block.Ok.reg_face An.Block.Ok.neighbour An.Side.Ok.ne An.Side.Ok.has An.Side.Ok.onFace An.Side.pt_unpt"
theorem differentiable_pt (s t : Side) : Differentiable ℝ fun ξ => t.pt (s.unpt ξ) :=
  differentiable_pi.2 fun j => by by_cases h : j = t.i <;> simp [pt, unpt, h]; /-> h : ¬j = t.i  ⊢ Differentiable ℝ fun x => flipX (t.fl j) (flipX (s.fl ((Equiv.symm s.π) (t.π j))) (x ((Equiv.symm s.π) (t.π j)))) -/ fun_prop

end Side

#pace "An.Axis.In.gt An.Axis.Has.flip An.Axis.Has.flip_flip An.Axis.In.flip An.Block.Has.update An.Block.Ok.reg_face An.Block.Ok.neighbour An.Side.Ok.ne An.Side.Ok.has An.Side.Ok.onFace An.Side.pt_unpt An.Side.differentiable_pt"
theorem blocks_bound {ι : Type} [Finite ι] {σ : Bool} {ε : ℝ} (B : ι → Block) (ok : ∀ k, (B k).Ok σ ε)
    (face : ∀ k i b, ¬(if b then ((B k).ax i).inf else (B k).apex i) →
      ∃ π fl z k' i' b' π' fl' z', Side.Glued σ ⟨B k, i, b, π, fl, z⟩ ⟨B k', i', b', π', fl', z'⟩)
    (k : ι) {q : Fin 5 → ℕ} (hq : (B k).Has q) {ξ : V} (hξ : ξ ∈ ((B k).cell q).box) (h0 : (B k).Φ q ξ = 0) :
    sign σ * (value - 2 * (B k).F q ξ) ≤ 2 * ε := by
  have (k : ι) : Finite {q // (B k).Has q} :=
    (Set.finite_Iic fun i => ((B k).ax i).hi).subset fun q (h : (B k).Has q) i => (h i).2
  let E (k : Σ k, {q // (B k).Has q}) : Elt := (B k.1).cell k.2
  refine (value_bound (E := E) (J := Empty) (l := 0) (c := 0) (m := 0) (fun k => (ok k.1).elt _ k.2.2) ?_ nofun
    ⟨k, q, hq⟩ hξ h0).trans (by simp)
  --> ⊢ ∀ (k : (k : ι) × { q // (B k).Has q }) (i : Fin 5) (b : Bool), (E k).has i b → ∀ (ξ : V), (E k).OnFace i b ξ → (E k).Collapsed i ξ ∨ Elt.Exit σ E (tolOf 0 0) (E k) i b ξ
  clear h0 hξ hq q ξ k
  rintro ⟨k, q, hq⟩ i b hb ξ hξ
  --> i : Fin 5;  b : Bool;  hb : (E ⟨k, ⟨q, hq⟩⟩).has i b;  hξ : (E ⟨k, ⟨q, hq⟩⟩).OnFace i b ξ
  --> ⊢ (E ⟨k, ⟨q, hq⟩⟩).Collapsed i ξ ∨ Elt.Exit σ E (tolOf 0 0) (E ⟨k, ⟨q, hq⟩⟩) i b ξ
  by_cases ha : (B k).apex i ∧ ξ i = ((B k).ax i).tip false
  --> ha : (B k).apex i ∧ ξ i = ((B k).ax i).tip false
  · exact .inl ((ok k).apex q hq i ha.1 ξ ha.2)
  --> ha : ¬((B k).apex i ∧ ξ i = ((B k).ax i).tip false)
  have reg := (ok k).reg_face hq hξ (not_and.1 ha)
  --> reg : Reg ((B k).Φ q) ξ
  have dF {k q i b ξ} (hq : (B k).Has q) (h : ((B k).cell q).OnFace i b ξ) : DifferentiableAt ℝ ((B k).F q) ξ :=
    (((ok k).elt q hq).smoothF ξ (h.mem (((ok k).elt q hq).edge_lt i))).differentiableAt two_ne_zero
  right
  --> ⊢ Elt.Exit σ E (tolOf 0 0) (E ⟨k, ⟨q, hq⟩⟩) i b ξ
  by_cases hl : q i = ((B k).ax i).last b
  --> hl : q i = ((B k).ax i).last b
  · have hi : ξ i = ((B k).ax i).tip b := hξ.1.trans (congrArg (Axis.edge _ · b) hl)
    obtain ⟨π, fl, z, k', i', b', π', fl', z', ax, ν, g, hs, ht, hz, h⟩ := face k i b (by
      --> ⊢ ¬if b = true then ((B k).ax i).inf else (B k).apex i
      cases b
      --> hb : (E ⟨k, ⟨q, hq⟩⟩).has i false;  hξ : (E ⟨k, ⟨q, hq⟩⟩).OnFace i false ξ
      --> hl : q i = ((B k).ax i).last false;  hi : ξ i = ((B k).ax i).tip false
      --> ⊢ ¬if false = true then ((B k).ax i).inf else (B k).apex i
      exacts [fun h => ha ⟨h, hi⟩, fun h => hb ⟨h, rfl, hl⟩])
    --> π : Equiv.Perm (Fin 5);  fl : Fin 5 → Bool;  z : V;  k' : ι;  i' : Fin 5;  b' : Bool
    --> π' : Equiv.Perm (Fin 5);  fl' : Fin 5 → Bool;  z' : V;  ax : Fin 5 → Axis;  ν : Fin 5;  g : Sym6
    --> hs : { B := B k, i := i, b := b, π := π, fl := fl, z := z }.Ok ax ν
    --> ht : { B := B k', i := i', b := b', π := π', fl := fl', z := z' }.Ok ax ν
    --> hz : (act g) { B := B k, i := i, b := b, π := π, fl := fl, z := z }.z = -{ B := B k', i := i', b := b', π := π', fl := fl', z := z' }.z
    set s : Side := ⟨B k, i, b, π, fl, z⟩
    set t : Side := ⟨B k', i', b', π', fl', z'⟩
    obtain ⟨p, rfl, hp, hη⟩ : ∃ p, s.piece p = q ∧ (∀ j ≠ ν, (ax j).Has (p j)) ∧ ∀ j ≠ ν, (ax j).In (p j) (s.unpt ξ j) := by
      refine ⟨fun j => ((B k).ax (π.symm j)).flipQ (fl (π.symm j)) (q (π.symm j)),
        by simp [Side.piece, s, (hq _).flip_flip, hl], ?_, ?_⟩ <;>
        refine s.π.surjective.forall.2 fun j hj => ?_ <;> rw [hs.ne] at hj <;> rw [hs.same j hj]
      --> j : Fin 5;  hj : j ≠ s.i
      --> ⊢ (s.B.ax j).Has ((fun j => ((B k).ax ((Equiv.symm π) j)).flipQ (fl ((Equiv.symm π) j)) (q ((Equiv.symm π) j))) (s.π j))
      · simpa [s] using (hq j).flip _
      --> j : Fin 5;  hj : j ≠ s.i
      --> ⊢ (s.B.ax j).In ((fun j => ((B k).ax ((Equiv.symm π) j)).flipQ (fl ((Equiv.symm π) j)) (q ((Equiv.symm π) j))) (s.π j)) (s.unpt ξ (s.π j))
      · simpa [s, Side.unpt] using Axis.In.flip (hξ.2 j hj) (hq j) (hs.symm j)
    --> ⊢ Elt.Exit σ E (tolOf 0 0) (E ⟨k, ⟨s.piece p, hq⟩⟩) i b ξ
    have hq' := ht.has ((ok k').ax _) hp
    --> hq' : t.B.Has (t.piece p)
    have hon := ht.onFace hp hη
    --> hon : (t.B.cell (t.piece p)).OnFace t.i t.b (t.pt (s.unpt ξ))
    replace h (η : V) (e : η i = ξ i) := Side.pt_unpt (s := s) (e.trans hi) ▸ h p hp (s.unpt η)
    --> h : ∀ (η : V), η i = ξ i → t.B.Φ (t.piece p) (t.pt (s.unpt η)) = (act g) (s.B.Φ (s.piece p) η) ∧ t.B.F (t.piece p) (t.pt (s.unpt η)) = s.B.F (s.piece p) η ∧ ((∀ (j : Fin 5), j ≠ ν → (ax j).In (p j) (s.unpt η j)) → 0 ≤ sign σ * (s.slope p (s.unpt η) + t.slope p (s.unpt η)))
    refine Elt.exit_of_glue (E := E) ⟨k', _, hq'⟩ g _ 0 z (s.differentiable_pt t ξ) reg
      ((ok k').reg_face hq' hon fun ha => ?_) (dF hq hξ) (dF hq' hon) (((ok k').elt _ hq').edge_lt _) hon
      (.of_forall fun η e => ⟨by simp [Side.pt], (h η e).1, (h η e).2.1, rfl⟩) (by simp [tolOf_nonneg])
      (hs.out _ hq hl ξ hξ) ?_ ?_
    --> ha : (B k').apex t.i  ⊢ t.pt (s.unpt ξ) t.i ≠ ((B k').ax t.i).tip false
    · rw [Side.pt, update_self, ht.apex ha]
      --> ⊢ (t.B.ax t.i).tip true ≠ ((B k').ax t.i).tip false
      have := ((ok k').ax i').has_last true
      --> this : ((B k').ax i').Has (((B k').ax i').last true)
      exact ((((ok k').ax i').tip_le this).trans_lt (((ok k').ax i').lt _ this)).ne'
    --> ⊢ sign t.b * (vel (E ⟨k', ⟨t.piece p, hq'⟩⟩).Φ (t.pt (s.unpt ξ))) ((act g) z) t.i < 0
    · rw [hz, map_neg, Pi.neg_apply, mul_neg, neg_lt_zero]
      --> ⊢ 0 < sign t.b * (vel (E ⟨k', ⟨t.piece p, hq'⟩⟩).Φ (t.pt (s.unpt ξ))) t.z t.i
      exact ht.out _ hq' (by simp [Side.piece]) _ hon
    --> ⊢ sign σ * ((E ⟨k', ⟨t.piece p, hq'⟩⟩).D1 ((act g) z) (t.pt (s.unpt ξ)) - (E ⟨k, ⟨s.piece p, hq⟩⟩).D1 z ξ) ≤ |0 z|
    · have := (h ξ rfl).2.2 hη
      --> this : 0 ≤ sign σ * (s.slope p (s.unpt ξ) + t.slope p (s.unpt ξ))
      rw [Side.slope, Side.pt_unpt hi] at this
      --> this : 0 ≤ sign σ * ((s.B.cell (s.piece p)).D1 s.z ξ + t.slope p (s.unpt ξ))
      rw [hz, zero_apply, abs_zero, Elt.D1, pd, map_neg, map_neg, ← neg_add', mul_neg, neg_nonpos, add_comm]
      --> ⊢ 0 ≤ sign σ * ((E ⟨k, ⟨s.piece p, hq⟩⟩).D1 z ξ + (fderiv ℝ (E ⟨k', ⟨t.piece p, hq'⟩⟩).F (t.pt (s.unpt ξ))) ((vel (E ⟨k', ⟨t.piece p, hq'⟩⟩).Φ (t.pt (s.unpt ξ))) t.z))
      exact this
  --> hl : ¬q i = ((B k).ax i).last b
  · obtain ⟨p, hp, he, h⟩ := (ok k).neighbour hq hl
    --> p : ℕ;  hp : ((B k).ax i).Has p;  he : (((B k).ax i).edge p !b) = ((B k).ax i).edge (q i) b
    --> h : ∀ (ξ : V), ξ i = ((B k).ax i).edge (q i) b → (B k).Same q (update q i p) ξ
    obtain ⟨-, -, h1, h2⟩ := h ξ hξ.1
    --> h1 : fderiv ℝ ((B k).Φ (update q i p)) ξ = fderiv ℝ ((B k).Φ q) ξ
    --> h2 : fderiv ℝ ((B k).F (update q i p)) ξ = fderiv ℝ ((B k).F q) ξ
    have hon : ((B k).cell (update q i p)).OnFace i (!b) ξ :=
      ⟨hξ.1.trans (by simp [E, Block.cell, he]), fun j hj => by simpa only [E, Block.cell, Elt.room, update_of_ne hj] using hξ.2 j hj⟩
    have hv : vel ((B k).Φ (update q i p)) ξ = vel ((B k).Φ q) ξ := by rw [vel, h1, vel]
    refine Elt.exit_of_glue (E := E) ⟨k, _, hq.update hp⟩ 1 id 0 (fderiv ℝ ((B k).Φ q) ξ fun _ => sign b) differentiableAt_id reg
      (by simpa [E, Block.cell, Reg, h1] using reg) (dF hq hξ) (dF (hq.update hp) hon)
      (((ok k).elt _ (hq.update hp)).edge_lt _) hon (.of_forall fun η e => ?_) (by simp [tolOf_nonneg]) ?_ ?_ ?_
    --> η : V;  e : η i = ξ i
    --> ⊢ id η i = id ξ i ∧ (E ⟨k, ⟨update q i p, ⋯⟩⟩).Φ (id η) = (act 1) ((E ⟨k, ⟨q, hq⟩⟩).Φ η) ∧ (E ⟨k, ⟨update q i p, ⋯⟩⟩).F (id η) = (E ⟨k, ⟨q, hq⟩⟩).F η ∧ 0 ((E ⟨k, ⟨q, hq⟩⟩).Φ η) = 0 ((E ⟨k, ⟨q, hq⟩⟩).Φ ξ)
    · exact ⟨e, (h η (e.trans hξ.1)).1.trans (act_one _).symm, (h η (e.trans hξ.1)).2.1, rfl⟩
    --> ⊢ 0 < sign b * (vel (E ⟨k, ⟨q, hq⟩⟩).Φ ξ) ((fderiv ℝ ((B k).Φ q) ξ) fun x => sign b) i
    all_goals cases b <;> simp [E, Block.cell, Elt.D1, pd, h2, hv, reg.vel_fderiv]

end
end An

end

section -- Geo.Kind





/-! The 1-D bases, and what the table `sp_g` means. Piece `2a` of family `a` is `[0, 1]`, and piece `2a + 1` is the rest of a half line. -/

namespace An
open Finset Function Numerics Problem
noncomputable section

#pace "An.Axis.Has.flip An.Axis.Has.flip_flip An.Axis.In.flip An.Block.Has.update An.Block.Ok.reg_face An.Block.Ok.neighbour An.Side.Ok.ne An.Side.Ok.has An.Side.Ok.onFace An.Side.pt_unpt An.Side.differentiable_pt An.blocks_bound"
theorem alt_toNat (b : Bool) : ge_alt (b.toNat + 1) = sign b := by cases b <;> rfl

#pace "An.Axis.Has.flip_flip An.Axis.In.flip An.Block.Has.update An.Block.Ok.reg_face An.Block.Ok.neighbour An.Side.Ok.ne An.Side.Ok.has An.Side.Ok.onFace An.Side.pt_unpt An.Side.differentiable_pt An.blocks_bound An.alt_toNat"
theorem soft_eq {s : ℝ} (h : -1 / 2 < s) : soft s = 1 + s := by rw [soft, Real.smoothTransition.one_of_one_le (by linarith), mul_one]

#pace "An.Axis.In.flip An.Block.Has.update An.Block.Ok.reg_face An.Block.Ok.neighbour An.Side.Ok.ne An.Side.Ok.has An.Side.Ok.onFace An.Side.pt_unpt An.Side.differentiable_pt An.blocks_bound An.alt_toNat An.soft_eq"
theorem hasDerivAt_bas (q d : ℕ) (x : ℝ) (j : ℕ) : HasDerivAt (bas q d · j) (bas q (d + 1) x j) x := by
  rw [bas, iterate_succ_apply']
  --> ⊢ HasDerivAt (fun x => bas q d x j) (deriv (deriv^[d] fun x => pev (ge_len (q / 2)) (ge_mono (q / 2) j) (loc q x)) x) x
  exact ((contDiff_bas q d j).differentiable two_ne_zero x).hasDerivAt

#pace "An.Block.Has.update An.Block.Ok.reg_face An.Block.Ok.neighbour An.Side.Ok.ne An.Side.Ok.has An.Side.Ok.onFace An.Side.pt_unpt An.Side.differentiable_pt An.blocks_bound An.alt_toNat An.soft_eq An.hasDerivAt_bas"
theorem bas_const {q j : ℕ} {c : ℝ} (h : ∀ x, bas q 0 x j = c) (d : ℕ) (x : ℝ) : bas q d x j = if d = 0 then c else 0 := by
  induction d generalizing x with
  --> ⊢ bas q 0 x j = if 0 = 0 then c else 0
  | zero => exact h x
  --> ih : ∀ (x : ℝ), bas q d x j = if d = 0 then c else 0
  --> ⊢ bas q (d + 1) x j = if d + 1 = 0 then c else 0
  | succ d ih => exact (hasDerivAt_bas q d x j).unique (by simpa [ih] using hasDerivAt_const x _)

#pace "An.Block.Ok.reg_face An.Block.Ok.neighbour An.Side.Ok.ne An.Side.Ok.has An.Side.Ok.onFace An.Side.pt_unpt An.Side.differentiable_pt An.blocks_bound An.alt_toNat An.soft_eq An.hasDerivAt_bas An.bas_const"
theorem bas_tail (a d : ℕ) (x : ℝ) (j : ℕ) : bas (2 * a + 1) d x j = if d = 0 then pev (ge_len a) (ge_mono a j) 1 else 0 :=
  bas_const (by simp [bas, loc, Nat.mul_add_div]) d x

#pace "An.Block.Ok.neighbour An.Side.Ok.ne An.Side.Ok.has An.Side.Ok.onFace An.Side.pt_unpt An.Side.differentiable_pt An.blocks_bound An.alt_toNat An.soft_eq An.hasDerivAt_bas An.bas_const An.bas_tail"
theorem has_iff {a q : ℕ} : (axisOf a).Has q ↔ q = 2 * a ∨ ge_inf a = 1 ∧ q = 2 * a + 1 := by
  simp only [Axis.Has, axisOf]
  --> ⊢ (2 * a ≤ q ∧ q ≤ 2 * a + if ge_inf a = 1 then 1 else 0) ↔ q = 2 * a ∨ ge_inf a = 1 ∧ q = 2 * a + 1
  split <;> omega

#pace "An.Side.Ok.ne An.Side.Ok.has An.Side.Ok.onFace An.Side.pt_unpt An.Side.differentiable_pt An.blocks_bound An.alt_toNat An.soft_eq An.hasDerivAt_bas An.bas_const An.bas_tail An.has_iff"
theorem axis_ok (a : ℕ) : (axisOf a).Ok :=
  ⟨le_self_add, by simp [axisOf, edgeOf], fun q h1 h2 => congrArg Nat.cast (by rw [has_iff] at h1 h2; simp; /-> h1 : q = 2 * a ∨ ge_inf a = 1 ∧ q = 2 * a + 1;  h2 : q + 1 = 2 * a ∨ ge_inf a = 1 ∧ q + 1 = 2 * a + 1  ⊢ (q + 1) % 2 = q % 2 + 1 -/ omega)⟩

#pace "An.Side.Ok.has An.Side.Ok.onFace An.Side.pt_unpt An.Side.differentiable_pt An.blocks_bound An.alt_toNat An.soft_eq An.hasDerivAt_bas An.bas_const An.bas_tail An.has_iff An.axis_ok"
theorem tip_false (a : ℕ) : (axisOf a).tip false = 0 := by simp [Axis.tip, Axis.last, axisOf, edgeOf]

#pace "An.Side.Ok.onFace An.Side.pt_unpt An.Side.differentiable_pt An.blocks_bound An.alt_toNat An.soft_eq An.hasDerivAt_bas An.bas_const An.bas_tail An.has_iff An.axis_ok An.tip_false"
theorem edge_nonneg (q : ℕ) : 0 ≤ edgeOf q false := Nat.cast_nonneg _

#pace "An.Side.pt_unpt An.Side.differentiable_pt An.blocks_bound An.alt_toNat An.soft_eq An.hasDerivAt_bas An.bas_const An.bas_tail An.has_iff An.axis_ok An.tip_false An.edge_nonneg"
theorem der_zero (a j : ℕ) : ge_der a j 0 = ge_mono a j := funext fun k => by rw [ge_der]; /-> ⊢ (if 0 = 0 then ge_mono a j k else (2 + if 0 = 1 then 0 else ge_bend a) * (↑(k + 1) * ge_der a j (0 - 1) (k + 1)) - (if 0 = 1 then 0 else ge_bend a) * (↑(k + 0) * ge_der a j (0 - 1) k)) = ge_mono a j k -/ rfl

#pace "An.Side.differentiable_pt An.blocks_bound An.alt_toNat An.soft_eq An.hasDerivAt_bas An.bas_const An.bas_tail An.has_iff An.axis_ok An.tip_false An.edge_nonneg An.der_zero"
theorem der_succ (a j d : ℕ) : ge_der a j (d + 1) = fun k =>
    (2 + if d = 0 then 0 else ge_bend a) * ((k + 1) * ge_der a j d (k + 1)) - (if d = 0 then 0 else ge_bend a) * ((k + (d + 1)) * ge_der a j d k) :=
  funext fun k => by rw [ge_der]; /-> ⊢ (if d + 1 = 0 then ge_mono a j k else (2 + if d + 1 = 1 then 0 else ge_bend a) * (↑(k + 1) * ge_der a j (d + 1 - 1) (k + 1)) - (if d + 1 = 1 then 0 else ge_bend a) * (↑(k + (d + 1)) * ge_der a j (d + 1 - 1) k)) = (2 + if d = 0 then 0 else ge_bend a) * ((↑k + 1) * ge_der a j d (k + 1)) - (if d = 0 then 0 else ge_bend a) * ((↑k + (↑d + 1)) * ge_der a j d k) -/ simp

#pace "An.blocks_bound An.alt_toNat An.soft_eq An.hasDerivAt_bas An.bas_const An.bas_tail An.has_iff An.axis_ok An.tip_false An.edge_nonneg An.der_zero An.der_succ"
theorem mono_eq_zero (a j : ℕ) : ∀ k ≥ ge_len a, ge_mono a j k = 0 := fun _ hk => if_neg (by omega)

#pace "An.alt_toNat An.soft_eq An.hasDerivAt_bas An.bas_const An.bas_tail An.has_iff An.axis_ok An.tip_false An.edge_nonneg An.der_zero An.der_succ An.mono_eq_zero"
theorem der_eq_zero (a j d : ℕ) : ∀ k ≥ ge_len a, ge_der a j d k = 0 := by
  induction d with
  --> ⊢ ∀ k ≥ ge_len a, ge_der a j 0 k = 0
  | zero => exact der_zero a j ▸ mono_eq_zero a j
  --> ih : ∀ k ≥ ge_len a, ge_der a j d k = 0  ⊢ ∀ k ≥ ge_len a, ge_der a j (d + 1) k = 0
  | succ d ih => exact fun k hk => by simp [der_succ, ih k hk, ih (k + 1) (by omega)]

#pace "An.soft_eq An.hasDerivAt_bas An.bas_const An.bas_tail An.has_iff An.axis_ok An.tip_false An.edge_nonneg An.der_zero An.der_succ An.mono_eq_zero An.der_eq_zero"
theorem basU_edge (a d j : ℕ) (b : Bool) : basU a d b.toNat j = ge_weight a b.toNat d j := by
  rw [basU, show 2 * b.toNat - 1 = ge_alt (b.toNat + 1) by cases b <;> norm_num [ge_alt], ge_weight, mul_div_assoc]
  --> ⊢ ge_lin a 3 ↑b.toNat ^ (d + min d 1) * (pev (ge_len a) (ge_der a j d) (ge_alt (b.toNat + 1)) / (1 + ge_bend a) ^ d) = ge_lin a 3 ↑b.toNat ^ (d + min d 1) * ((∑ k ∈ range (ge_len a), ge_der a j d k * ge_alt (b.toNat + 1) ^ k) / (1 + ge_bend a) ^ d)
  rfl

#pace "An.hasDerivAt_bas An.bas_const An.bas_tail An.has_iff An.axis_ok An.tip_false An.edge_nonneg An.der_zero An.der_succ An.mono_eq_zero An.der_eq_zero An.basU_edge"
theorem lin_three (a : ℕ) (u : ℝ) : ge_lin a 3 u = 1 + ge_bend a + -ge_bend a * u := rfl

#pace "An.bas_const An.bas_tail An.has_iff An.axis_ok An.tip_false An.edge_nonneg An.der_zero An.der_succ An.mono_eq_zero An.der_eq_zero An.basU_edge An.lin_three"
theorem hasDerivAt_basU {a : ℕ} {u : ℝ → ℝ} {x : ℝ} (h : HasDerivAt u (ge_lin a 3 (u x) ^ 2 / (1 + ge_bend a)) x) (d j : ℕ) :
    HasDerivAt (fun x => basU a d (u x) j) (basU a (d + 1) (u x) j) x := by
  have z := der_eq_zero a j d
  --> z : ∀ k ≥ ge_len a, ge_der a j d k = 0
  refine ((((h.const_mul (-ge_bend a)).const_add (1 + ge_bend a)).fun_pow _).mul
    (((hasDerivAt_pev z _).comp x ((h.const_mul 2).sub_const 1)).div_const _)).congr_deriv ?_
  have r : Rep (ge_len a) (fun k => (k + 1 : ℕ) * ge_der a j d (k + 1)) (2 * u x - 1) _ := ⟨fun k hk => by simp [z (k + 1) (by omega)], rfl⟩
  --> r : Rep (ge_len a) (fun k => ↑(k + 1) * ge_der a j d (k + 1)) (2 * u x - 1) (pev (ge_len a) (fun k => ↑(k + 1) * ge_der a j d (k + 1)) (2 * u x - 1))
  --> ⊢ (long)
  have e := der_succ a j d
  --> e : ge_der a j (d + 1) = fun k => (2 + if d = 0 then 0 else ge_bend a) * ((↑k + 1) * ge_der a j d (k + 1)) - (if d = 0 then 0 else ge_bend a) * ((↑k + (↑d + 1)) * ge_der a j d k)
  --> ⊢ (long)
  generalize hb : (if d = 0 then 0 else ge_bend a) = b at e
  --> b : ℝ;  hb : (if d = 0 then 0 else ge_bend a) = b
  --> e : ge_der a j (d + 1) = fun k => (2 + b) * ((↑k + 1) * ge_der a j d (k + 1)) - b * ((↑k + (↑d + 1)) * ge_der a j d k)
  --> ⊢ (long)
  have := ((r.shift.comb r.mono (-b) (2 + b) (fun _ => rfl) rfl).comb (e := ge_der a j (d + 1)) (Rep.mono ⟨z, rfl⟩) 1 (-b * (d + 1))
    (fun k => by cases k <;> simp [e] <;> ring) rfl).eq fun k _ => der_eq_zero a j _ k
  --> this : pev (ge_len a) (ge_der a j (d + 1)) (2 * u x - 1) = 1 * (-b * (pev (ge_len a) (fun k => ↑(k + 1) * ge_der a j d (k + 1)) (2 * u x - 1) * (2 * u x - 1)) + (2 + b) * pev (ge_len a) (fun k => ↑(k + 1) * ge_der a j d (k + 1)) (2 * u x - 1)) + -b * (↑d + 1) * pev (ge_len a) (ge_der a j d) (2 * u x - 1)
  --> ⊢ (long)
  simp only [basU, this, comp_apply, ← lin_three, ← hb]
  generalize pev _ (fun k => _ * _) _ = p
  --> p : ℝ  ⊢ (long)
  cases d <;> simp [pow_succ, ← div_div] <;> generalize hc : 1 + ge_bend a = c
  --> z : ∀ k ≥ ge_len a, ge_der a j 0 k = 0
  --> r : Rep (ge_len a) (fun k => ↑(k + 1) * ge_der a j 0 (k + 1)) (2 * u x - 1) (pev (ge_len a) (fun k => ↑(k + 1) * ge_der a j 0 (k + 1)) (2 * u x - 1))
  --> hb : (if 0 = 0 then 0 else ge_bend a) = b
  --> e : ge_der a j (0 + 1) = fun k => (2 + b) * ((↑k + 1) * ge_der a j 0 (k + 1)) - b * ((↑k + (↑0 + 1)) * ge_der a j 0 k)
  --> this : pev (ge_len a) (ge_der a j (0 + 1)) (2 * u x - 1) = 1 * (-b * (pev (ge_len a) (fun k => ↑(k + 1) * ge_der a j 0 (k + 1)) (2 * u x - 1) * (2 * u x - 1)) + (2 + b) * pev (ge_len a) (fun k => ↑(k + 1) * ge_der a j 0 (k + 1)) (2 * u x - 1)) + -b * (↑0 + 1) * pev (ge_len a) (ge_der a j 0) (2 * u x - 1)
  --> c : ℝ;  hc : 1 + ge_bend a = c
  --> ⊢ p * (2 * (ge_lin a 3 (u x) * ge_lin a 3 (u x) / c)) = ge_lin a 3 (u x) * ge_lin a 3 (u x) * (2 * p / c)
  · ring
  --> z : ∀ k ≥ ge_len a, ge_der a j (n✝ + 1) k = 0
  --> r : Rep (ge_len a) (fun k => ↑(k + 1) * ge_der a j (n✝ + 1) (k + 1)) (2 * u x - 1) (pev (ge_len a) (fun k => ↑(k + 1) * ge_der a j (n✝ + 1) (k + 1)) (2 * u x - 1))
  --> hb : (if n✝ + 1 = 0 then 0 else ge_bend a) = b
  --> e : ge_der a j (n✝ + 1 + 1) = fun k => (2 + b) * ((↑k + 1) * ge_der a j (n✝ + 1) (k + 1)) - b * ((↑k + (↑(n✝ + 1) + 1)) * ge_der a j (n✝ + 1) k)
  --> this : pev (ge_len a) (ge_der a j (n✝ + 1 + 1)) (2 * u x - 1) = 1 * (-b * (pev (ge_len a) (fun k => ↑(k + 1) * ge_der a j (n✝ + 1) (k + 1)) (2 * u x - 1) * (2 * u x - 1)) + (2 + b) * pev (ge_len a) (fun k => ↑(k + 1) * ge_der a j (n✝ + 1) (k + 1)) (2 * u x - 1)) + -b * (↑(n✝ + 1) + 1) * pev (ge_len a) (ge_der a j (n✝ + 1)) (2 * u x - 1)
  --> c : ℝ;  hc : 1 + ge_bend a = c  ⊢ (long)
  · generalize ge_lin a 3 (u x) ^ _ = l
    --> l : ℝ  ⊢ (long)
    rw [lin_three]
    ring

#pace "An.bas_tail An.has_iff An.axis_ok An.tip_false An.edge_nonneg An.der_zero An.der_succ An.mono_eq_zero An.der_eq_zero An.basU_edge An.lin_three An.hasDerivAt_basU"
theorem rep_times {a o j n : ℕ} {u y : ℝ} (ho : ge_code a o 0 ≤ ge_order a o) (h : Rep n (ge_times a o j 0) (2 * u - 1) y) :
    Rep (n + ge_nTimes a o) (ge_times a o j (ge_nTimes a o)) (2 * u - 1) (u ^ ge_code a o 0 * ge_lin a 3 u ^ (ge_order a o - ge_code a o 0) *
      (ge_lin a 1 u ^ (ge_boost a - ge_code a o 1) * ge_lin a 2 u ^ (2 - ge_code a o 2)) * y) := by
  let f (m : ℕ) := if m < ge_order a o then if m < ge_code a o 0 then 0 else 3 else if m < ge_order a o + (ge_boost a - ge_code a o 1) then 1 else 2
  suffices ∀ m, Rep (n + m) (ge_times a o j m) (2 * u - 1) ((∏ i ∈ range m, ge_lin a (f i) u) * y) by
    --> this : ∀ (m : ℕ), Rep (n + m) (ge_times a o j m) (2 * u - 1) ((∏ i ∈ range m, ge_lin a (f i) u) * y)
    convert this _ using 2
    --> ⊢ … = ∏ i ∈ range (ge_nTimes a o), ge_lin a (f i) u
    obtain ⟨k, e⟩ := Nat.exists_eq_add_of_le ho
    --> k : ℕ;  e : ge_order a o = ge_code a o 0 + k
    simp only [ge_nTimes, e, prod_range_add]
    --> ⊢ u ^ ge_code a o 0 * ge_lin a 3 u ^ (ge_code a o 0 + k - ge_code a o 0) * … = ((∏ x ∈ range (ge_code a o 0), ge_lin a (f x) u) * ∏ x ∈ range k, ge_lin a (f (ge_code a o 0 + x)) u) * ((∏ x ∈ range (ge_boost a - ge_code a o 1), ge_lin a (f (ge_code a o 0 + k + x)) u) * ∏ x ∈ range (2 - ge_code a o 2), ge_lin a (f (ge_code a o 0 + k + (ge_boost a - ge_code a o 1 + x))) u)
    simp [prod_range, f, e, ge_lin, ge_aff, Nat.lt_add_right]
  intro m
  --> m : ℕ
  induction m with
  --> ⊢ Rep (n + 0) (ge_times a o j 0) (2 * u - 1) ((∏ i ∈ range 0, ge_lin a (f i) u) * y)
  | zero => simpa
  | succ m ih =>
    --> ih : Rep (n + m) (ge_times a o j m) (2 * u - 1) ((∏ i ∈ range m, ge_lin a (f i) u) * y)
    --> ⊢ Rep (n + (m + 1)) (ge_times a o j (m + 1)) (2 * u - 1) ((∏ i ∈ range (m + 1), ge_lin a (f i) u) * y)
    refine ih.mono.comb ih.shift (ge_lin a (f m) 0.5) (ge_aff a (f m) 1 * 0.5) (fun k => ?_) ?_
    --> k : ℕ
    --> ⊢ ge_times a o j (m + 1) k = ge_lin a (f m) 0.5 * ge_times a o j m k + ge_aff a (f m) 1 * 0.5 * if k = 0 then 0 else ge_times a o j m (k - 1)
    · rw [ge_times]
      by_cases h : ge_aff a (f m) 1 = 0 <;> simp only [f] at h <;> simp [f, h]
    --> ⊢ … * y = ge_lin a (f m) 0.5 * ((∏ i ∈ range m, ge_lin a (f i) u) * y) + ge_aff a (f m) 1 * 0.5 * ((∏ i ∈ range m, ge_lin a (f i) u) * y * (2 * u - 1))
    · rw [prod_range_succ, ge_lin, ge_lin]
      --> ⊢ (∏ x ∈ range m, ge_lin a (f x) u) * (ge_aff a (f m) 0 + ge_aff a (f m) 1 * u) * y = (ge_aff a (f m) 0 + ge_aff a (f m) 1 * 0.5) * … + …
      ring

#pace "An.has_iff An.axis_ok An.tip_false An.edge_nonneg An.der_zero An.der_succ An.mono_eq_zero An.der_eq_zero An.basU_edge An.lin_three An.hasDerivAt_basU An.rep_times"
theorem quot_eq_zero (a j d w : ℕ) : ∀ k ≥ ge_len a, ge_quot a j d w k = 0 := fun k hk => by
  --> ⊢ ge_quot a j d w k = 0
  rw [ge_quot]
  --> ⊢ (if w = 0 then ge_der a j d k / (1 + ge_bend a) ^ d else 2 * ∑ n ∈ range (ge_len a - k), ge_alt n * ge_quot a j d (w - 1) (k + 1 + n)) = 0
  simp [der_eq_zero a j d k hk, hk]

#pace "An.axis_ok An.tip_false An.edge_nonneg An.der_zero An.der_succ An.mono_eq_zero An.der_eq_zero An.basU_edge An.lin_three An.hasDerivAt_basU An.rep_times An.quot_eq_zero"
theorem der_eq_quot {a j d w : ℕ} (h : w ≠ 0 → ge_bend a = 0 ∧ w + d ≤ 2 ∧ ∀ d < 2, basU a d 0 j = 0) (u : ℝ) :
    pev (ge_len a) (ge_der a j d) (2 * u - 1) / (1 + ge_bend a) ^ d = u ^ w * pev (ge_len a) (ge_quot a j d w) (2 * u - 1) := by
  induction w generalizing u with
  --> h : 0 ≠ 0 → ge_bend a = 0 ∧ 0 + d ≤ 2 ∧ ∀ d < 2, basU a d 0 j = 0
  --> ⊢ … = u ^ 0 * pev (ge_len a) (ge_quot a j d 0) (2 * u - 1)
  | zero => simp [pev, ge_quot.eq_1 a j d 0, sum_div, div_mul_eq_mul_div]
  | succ w ih =>
    --> ih : (w ≠ 0 → ge_bend a = 0 ∧ w + d ≤ 2 ∧ ∀ d < 2, basU a d 0 j = 0) → ∀ (u : ℝ), pev (ge_len a) (ge_der a j d) (2 * u - 1) / (1 + ge_bend a) ^ d = u ^ w * pev (ge_len a) (ge_quot a j d w) (2 * u - 1)
    --> h : w + 1 ≠ 0 → ge_bend a = 0 ∧ w + 1 + d ≤ 2 ∧ ∀ d < 2, basU a d 0 j = 0
    --> ⊢ … = u ^ (w + 1) * pev (ge_len a) (ge_quot a j d (w + 1)) (2 * u - 1)
    obtain ⟨h0, hw, hz⟩ := h w.succ_ne_zero
    --> h0 : ge_bend a = 0;  hw : w + 1 + d ≤ 2;  hz : ∀ d < 2, basU a d 0 j = 0
    replace ih := ih fun _ => ⟨h0, by omega, hz⟩
    --> ih : ∀ (u : ℝ), pev (ge_len a) (ge_der a j d) (2 * u - 1) / (1 + ge_bend a) ^ d = u ^ w * pev (ge_len a) (ge_quot a j d w) (2 * u - 1)
    have e (u : ℝ) := (show basU a d u j = _ by simp [basU, lin_three, h0]).trans (ih u)
    --> e : ∀ (u : ℝ), basU a d u j = u ^ w * pev (ge_len a) (ge_quot a j d w) (2 * u - 1)
    have : pev (ge_len a) (ge_quot a j d w) (-1) = 0 := by
      obtain rfl | ⟨rfl, rfl⟩ : w = 0 ∨ w = 1 ∧ d = 0 := by omega
      --> ⊢ pev (ge_len a) (ge_quot a j d 0) (-1) = 0
      · simpa [hz d (by omega)] using (e 0).symm
      --> ⊢ pev (ge_len a) (ge_quot a j 0 1) (-1) = 0
      have i := hasDerivAt_id' (0 : ℝ)
      --> i : HasDerivAt (fun x => x) 1 0
      simpa [hz] using (((hasDerivAt_pow 1 0).mul ((hasDerivAt_pev (quot_eq_zero a j 0 1) _).comp _ ((i.const_mul 2).sub_const 1))).congr_of_eventuallyEq
        (.of_forall e)).unique (hasDerivAt_basU (by simpa [lin_three, h0] using i) 0 j)
    rw [ih, pev_div (quot_eq_zero a j d w _ le_rfl), this, funext (ge_quot.eq_1 a j d (w + 1))]
    --> ⊢ u ^ w * (0 + (1 + (2 * u - 1)) * pev (ge_len a) (fun k => ∑ i ∈ range (ge_len a - k), (-1) ^ i * ge_quot a j d w (k + 1 + i)) (2 * u - 1)) = u ^ (w + 1) * pev (ge_len a) (fun x => if w + 1 = 0 then ge_der a j d x / (1 + ge_bend a) ^ d else 2 * ∑ n ∈ range (ge_len a - x), ge_alt n * ge_quot a j d (w + 1 - 1) (x + 1 + n)) (2 * u - 1)
    simp [pev, alt_eq, mul_assoc, ← mul_sum]
    --> ⊢ u ^ w * (2 * (u * ∑ x ∈ range (ge_len a), (∑ i ∈ range (ge_len a - x), (-1) ^ i * ge_quot a j d w (x + 1 + i)) * (2 * u - 1) ^ x)) = u ^ (w + 1) * (2 * ∑ i ∈ range (ge_len a), (∑ x ∈ range (ge_len a - i), (-1) ^ x * ge_quot a j d w (i + 1 + x)) * (2 * u - 1) ^ i)
    ring

namespace Checks
variable (H : Checks) {a q j d o : ℕ} {x y : ℝ} (ha : a < sp_nFam)
include H ha

#pace "An.tip_false An.edge_nonneg An.der_zero An.der_succ An.mono_eq_zero An.der_eq_zero An.basU_edge An.lin_three An.hasDerivAt_basU An.rep_times An.quot_eq_zero An.der_eq_quot"
theorem mob_eq (hx : 0 ≤ x) : 0 < 1 + ge_bend a * x ∧ mob a x = (1 + ge_bend a) * x / (1 + ge_bend a * x) := by
  have := mul_nonneg (H.kind ha).1 hx
  --> this : 0 ≤ ge_bend a * x
  exact ⟨by linarith, congrArg _ (soft_eq (by linarith))⟩

#pace "An.edge_nonneg An.der_zero An.der_succ An.mono_eq_zero An.der_eq_zero An.basU_edge An.lin_three An.hasDerivAt_basU An.rep_times An.quot_eq_zero An.der_eq_quot An.Checks.mob_eq"
theorem mob_edge (b : Bool) : mob a b.toNat = b.toNat := by
  have := H.mob_eq ha b.toNat.cast_nonneg
  --> this : 0 < 1 + ge_bend a * ↑b.toNat ∧ mob a ↑b.toNat = (1 + ge_bend a) * ↑b.toNat / (1 + ge_bend a * ↑b.toNat)
  rw [this.2, div_eq_iff this.1.ne']
  --> ⊢ (1 + ge_bend a) * ↑b.toNat = ↑b.toNat * (1 + ge_bend a * ↑b.toNat)
  cases b <;> simp

#pace "An.der_zero An.der_succ An.mono_eq_zero An.der_eq_zero An.basU_edge An.lin_three An.hasDerivAt_basU An.rep_times An.quot_eq_zero An.der_eq_quot An.Checks.mob_eq An.Checks.mob_edge"
theorem mob_mono (hx : 0 ≤ x) (h : x ≤ y) : mob a x ≤ mob a y := by
  have ⟨p, e⟩ := H.mob_eq ha hx
  --> p : 0 < 1 + ge_bend a * x;  e : mob a x = (1 + ge_bend a) * x / (1 + ge_bend a * x)
  have ⟨q, f⟩ := H.mob_eq ha (hx.trans h)
  --> q : 0 < 1 + ge_bend a * y;  f : mob a y = (1 + ge_bend a) * y / (1 + ge_bend a * y)
  rw [e, f, div_le_div_iff₀ p q]
  --> ⊢ (1 + ge_bend a) * x * (1 + ge_bend a * y) ≤ (1 + ge_bend a) * y * (1 + ge_bend a * x)
  linarith [mul_le_mul_of_nonneg_left h (H.kind ha).1]

#pace "An.der_succ An.mono_eq_zero An.der_eq_zero An.basU_edge An.lin_three An.hasDerivAt_basU An.rep_times An.quot_eq_zero An.der_eq_quot An.Checks.mob_eq An.Checks.mob_edge An.Checks.mob_mono"
theorem bas_main (hx : 0 ≤ x) : bas (2 * a) d x j = basU a d (mob a x) j := by
  have hb := (H.kind ha).1
  --> hb : 0 ≤ ge_bend a
  replace hx : -1 / 2 < ge_bend a * x := by linarith [mul_nonneg hb hx]
  induction d generalizing x with
  --> ⊢ bas (2 * a) 0 x j = basU a 0 (mob a x) j
  | zero => simp [bas, basU, loc, der_zero]
  | succ d ih =>
    --> ih : ∀ {x : ℝ}, -1 / 2 < ge_bend a * x → bas (2 * a) d x j = basU a d (mob a x) j
    --> ⊢ bas (2 * a) (d + 1) x j = basU a (d + 1) (mob a x) j
    have ev := (continuous_const_mul _).continuousAt.eventually_const_lt hx
    --> ev : ∀ᶠ (a_1 : ℝ) in nhds x, -1 / 2 < ge_bend a * a_1
    have ne : 1 + ge_bend a * x ≠ 0 := by linarith
    refine (hasDerivAt_bas _ d x j).unique ((hasDerivAt_basU ?_ d j).congr_of_eventuallyEq (ev.mono fun _ => ih))
    --> ⊢ HasDerivAt (mob a) (ge_lin a 3 (mob a x) ^ 2 / (1 + ge_bend a)) x
    refine (((hasDerivAt_const_mul (1 + ge_bend a)).div ((hasDerivAt_const_mul _).const_add 1) ne).congr_of_eventuallyEq
      (ev.mono fun _ h => by simp [mob, soft_eq h])).congr_deriv ?_
    --> ⊢ ((1 + ge_bend a) * (1 + ge_bend a * x) - (1 + ge_bend a) * x * ge_bend a) / (1 + ge_bend a * x) ^ 2 = ge_lin a 3 (mob a x) ^ 2 / (1 + ge_bend a)
    rw [lin_three, mob, soft_eq hx]
    --> ⊢ … = (1 + ge_bend a + -ge_bend a * ((1 + ge_bend a) * x / (1 + ge_bend a * x))) ^ 2 / (1 + ge_bend a)
    field_simp
    --> ⊢ 1 + ge_bend a * x - ge_bend a * x = (1 + ge_bend a * x + -(ge_bend a * x)) ^ 2
    ring

#pace "An.mono_eq_zero An.der_eq_zero An.basU_edge An.lin_three An.hasDerivAt_basU An.rep_times An.quot_eq_zero An.der_eq_quot An.Checks.mob_eq An.Checks.mob_edge An.Checks.mob_mono An.Checks.bas_main"
theorem bas_edge (b : Bool) (d j : ℕ) : bas (2 * a) d b.toNat j = ge_weight a b.toNat d j := by
  rw [H.bas_main ha (Nat.cast_nonneg _), H.mob_edge ha, basU_edge]

#pace "An.der_eq_zero An.basU_edge An.lin_three An.hasDerivAt_basU An.rep_times An.quot_eq_zero An.der_eq_quot An.Checks.mob_eq An.Checks.mob_edge An.Checks.mob_mono An.Checks.bas_main An.Checks.bas_edge"
theorem bas_knot (h : ge_inf a = 1) (hd : d < 3) (hj : j < 256) (x : ℝ) : bas (2 * a + 1) d x j = bas (2 * a) d 1 j := by
  rw [bas_tail]
  --> ⊢ (if d = 0 then pev (ge_len a) (ge_mono a j) 1 else 0) = bas (2 * a) d 1 j
  split_ifs with e
  --> e : d = 0  ⊢ pev (ge_len a) (ge_mono a j) 1 = bas (2 * a) d 1 j
  · simp [e, bas, loc, show mob a 1 = 1 by simpa using H.mob_edge ha true]; /-> ⊢ pev (ge_len a) (ge_mono a j) 1 = pev (ge_len a) (ge_mono a j) (2 - 1) -/ norm_num
  --> e : ¬d = 0  ⊢ 0 = bas (2 * a) d 1 j
  · simpa [H.smooth ha h hd e hj] using (H.bas_edge ha true d j).symm

#pace "An.basU_edge An.lin_three An.hasDerivAt_basU An.rep_times An.quot_eq_zero An.der_eq_quot An.Checks.mob_eq An.Checks.mob_edge An.Checks.mob_mono An.Checks.bas_main An.Checks.bas_edge An.Checks.bas_knot"
theorem bas_zero (hq : (axisOf a).Has q) (d : ℕ) (x : ℝ) : bas q d x 0 = if d = 0 then 1 else 0 := bas_const (fun x => by
  --> ⊢ bas q 0 x 0 = 1
  rw [bas, show q / 2 = a by rw [has_iff] at hq; omega, iterate_zero_apply, ← pev_mono (mono_eq_zero a 0) (Nat.le_succ _), pev,
    sum_congr rfl fun k hk => by rw [H.one ha (mem_range.1 hk)]]
  --> ⊢ ∑ k ∈ range (ge_len a).succ, (if k = 0 then 1 else 0) * loc q x ^ k = 1
  simp) d x

#pace "An.lin_three An.hasDerivAt_basU An.rep_times An.quot_eq_zero An.der_eq_quot An.Checks.mob_eq An.Checks.mob_edge An.Checks.mob_mono An.Checks.bas_main An.Checks.bas_edge An.Checks.bas_knot An.Checks.bas_zero"
theorem flat (h : ge_inf a ≠ 1) : ge_bend a = 0 ∧ ∀ x, mob a x = x := by simp [mob, soft, (H.kind ha).2.2.2.resolve_left h]

#pace "An.hasDerivAt_basU An.rep_times An.quot_eq_zero An.der_eq_quot An.Checks.mob_eq An.Checks.mob_edge An.Checks.mob_mono An.Checks.bas_main An.Checks.bas_edge An.Checks.bas_knot An.Checks.bas_zero An.Checks.flat"
theorem bas_flip (hs : ge_sym a = 1) (d : ℕ) (x : ℝ) (hj : j < 256) :
    bas (2 * a) d (1 - x) (ge_flip j) = ge_alt (ge_odd j) * ((-1) ^ d * bas (2 * a) d x j) := by
  induction d generalizing x with
  | zero =>
    --> ⊢ bas (2 * a) 0 (1 - x) (ge_flip j) = ge_alt (ge_odd j) * ((-1) ^ 0 * bas (2 * a) 0 x j)
    simp [bas, loc, pev, mul_sum, H.flat ha fun h => (H.tail ha h).1 hs]
    --> ⊢ ∑ x_1 ∈ range (ge_len a), ge_mono a (ge_flip j) x_1 * (2 * (1 - x) - 1) ^ x_1 = ∑ i ∈ range (ge_len a), ge_alt (ge_odd j) * (ge_mono a j i * (2 * x - 1) ^ i)
    refine sum_congr rfl fun n hn => ?_
    --> n : ℕ;  hn : n ∈ range (ge_len a)
    --> ⊢ ge_mono a (ge_flip j) n * (2 * (1 - x) - 1) ^ n = ge_alt (ge_odd j) * (ge_mono a j n * (2 * x - 1) ^ n)
    rw [← mul_assoc, ← H.symm ha hs hj (mem_range.1 hn), mul_assoc, alt_eq, ← mul_pow]
    --> ⊢ ge_mono a (ge_flip j) n * (2 * (1 - x) - 1) ^ n = ge_mono a (ge_flip j) n * (-1 * (2 * x - 1)) ^ n
    ring
  | succ d ih =>
    --> ih : ∀ (x : ℝ), bas (2 * a) d (1 - x) (ge_flip j) = ge_alt (ge_odd j) * ((-1) ^ d * bas (2 * a) d x j)
    --> ⊢ bas (2 * a) (d + 1) (1 - x) (ge_flip j) = ge_alt (ge_odd j) * ((-1) ^ (d + 1) * bas (2 * a) (d + 1) x j)
    have := ((hasDerivAt_bas _ d _ (ge_flip j)).comp_const_sub 1 x).unique
      ((((hasDerivAt_bas _ d x j).const_mul _).const_mul _).congr_of_eventuallyEq (.of_forall ih))
    --> this : -bas (2 * a) (d + 1) (1 - x) (ge_flip j) = ge_alt (ge_odd j) * ((-1) ^ d * bas (2 * a) (d + 1) x j)
    linear_combination -this

end Checks

namespace InPiece
variable {a p q f o j : ℕ} {x y : ℝ}

#pace "An.rep_times An.quot_eq_zero An.der_eq_quot An.Checks.mob_eq An.Checks.mob_edge An.Checks.mob_mono An.Checks.bas_main An.Checks.bas_edge An.Checks.bas_knot An.Checks.bas_zero An.Checks.flat An.Checks.bas_flip"
theorem ge (I : InPiece a q x) : edgeOf q false ≤ x := by simpa [Axis.bdd] using I.hx false

#pace "An.quot_eq_zero An.der_eq_quot An.Checks.mob_eq An.Checks.mob_edge An.Checks.mob_mono An.Checks.bas_main An.Checks.bas_edge An.Checks.bas_knot An.Checks.bas_zero An.Checks.flat An.Checks.bas_flip An.InPiece.ge"
theorem nonneg (I : InPiece a q x) : 0 ≤ x := (edge_nonneg q).trans I.ge

#pace "An.der_eq_quot An.Checks.mob_eq An.Checks.mob_edge An.Checks.mob_mono An.Checks.bas_main An.Checks.bas_edge An.Checks.bas_knot An.Checks.bas_zero An.Checks.flat An.Checks.bas_flip An.InPiece.ge An.InPiece.nonneg"
theorem le (I : InPiece a q x) : q = 2 * a ∧ x ≤ 1 ∨ ge_inf a = 1 ∧ q = 2 * a + 1 :=
  (has_iff.1 I.hq).imp_left fun e => ⟨e, by simpa [Axis.bdd, axisOf, edgeOf, e] using I.hx true⟩

#pace "An.Checks.mob_eq An.Checks.mob_edge An.Checks.mob_mono An.Checks.bas_main An.Checks.bas_edge An.Checks.bas_knot An.Checks.bas_zero An.Checks.flat An.Checks.bas_flip An.InPiece.ge An.InPiece.nonneg An.InPiece.le"
theorem dom (I : InPiece a q x) : (famAt a).Dom (ptAt q x) := by
  refine ⟨one_pos, ?_⟩
  --> ⊢ (ptAt q x).2 ∈ Set.Icc (-1) 1
  obtain ⟨rfl, h⟩ | ⟨-, rfl⟩ := I.le <;> simp [ptAt, loc]
  --> h : x ≤ 1;  I : InPiece a (2 * a) x  ⊢ 0 ≤ mob a x ∧ 2 * mob a x ≤ 1 + 1
  have := I.H.mob_edge I.ha true
  --> this : mob a ↑true.toNat = ↑true.toNat
  simp at this
  --> this : mob a 1 = 1
  exact ⟨by simpa [mob] using I.H.mob_mono I.ha le_rfl I.nonneg, by linarith [I.H.mob_mono I.ha I.nonneg h]⟩

#pace "An.Checks.mob_edge An.Checks.mob_mono An.Checks.bas_main An.Checks.bas_edge An.Checks.bas_knot An.Checks.bas_zero An.Checks.flat An.Checks.bas_flip An.InPiece.ge An.InPiece.nonneg An.InPiece.le An.InPiece.dom"
theorem loc_mono (I : InPiece a q x) (J : InPiece a p y) (h : toLex (q, x) ≤ toLex (p, y)) : loc q x ≤ loc p y := by
  obtain ⟨(h : q ≤ p), h'⟩ := Prod.Lex.toLex_le_toLex'.1 h
  --> h : q ≤ p;  h' : (q, x).1 = (p, y).1 → (q, x).2 ≤ (p, y).2
  obtain ⟨rfl, -⟩ | ⟨-, rfl⟩ := J.le
  --> J : InPiece a (2 * a) y;  h✝ : toLex (q, x) ≤ toLex (2 * a, y);  h : q ≤ 2 * a
  --> h' : (q, x).1 = (2 * a, y).1 → (q, x).2 ≤ (2 * a, y).2  ⊢ loc q x ≤ loc (2 * a) y
  · obtain rfl := h.antisymm I.hq.1
    --> I : InPiece a (2 * a) x;  h✝ : toLex (2 * a, x) ≤ toLex (2 * a, y);  h : 2 * a ≤ 2 * a
    --> h' : (2 * a, x).1 = (2 * a, y).1 → (2 * a, x).2 ≤ (2 * a, y).2  ⊢ loc (2 * a) x ≤ loc (2 * a) y
    simpa [loc] using I.H.mob_mono I.ha I.nonneg (h' rfl)
  --> J : InPiece a (2 * a + 1) y;  h✝ : toLex (q, x) ≤ toLex (2 * a + 1, y);  h : q ≤ 2 * a + 1
  --> h' : (q, x).1 = (2 * a + 1, y).1 → (q, x).2 ≤ (2 * a + 1, y).2  ⊢ loc q x ≤ loc (2 * a + 1) y
  · exact I.dom.2.2.trans (by simp [loc])

#pace "An.Checks.mob_mono An.Checks.bas_main An.Checks.bas_edge An.Checks.bas_knot An.Checks.bas_zero An.Checks.flat An.Checks.bas_flip An.InPiece.ge An.InPiece.nonneg An.InPiece.le An.InPiece.dom An.InPiece.loc_mono"
theorem lin_pos (I : InPiece a q x) (hf : f = 1 ∨ f = 2) (h : f = 1 → ge_pole a = 1 → x ≠ 0) : 0 < ge_lin a f x := by
  by_cases e : f = 1 ∧ ge_pole a = 1
  --> e : f = 1 ∧ ge_pole a = 1
  · simpa [ge_lin, e.1, I.H.pole I.ha e.2] using I.nonneg.lt_of_ne' (h e.1 e.2)
  --> e : ¬(f = 1 ∧ ge_pole a = 1)
  obtain ⟨h0, h1⟩ := I.H.lin (f := f) I.ha (by omega) (by omega) (by unfold ge_boost; /-> ⊢ (f + if ge_pole a = 1 then 0 else 2) ≠ 1 -/ split_ifs <;> omega)
  --> h0 : 0 < ge_lin a f 0;  h1 : 0 < ge_lin a f 1
  rw [ge_lin] at *
  --> h0 : 0 < ge_aff a f 0 + ge_aff a f 1 * 0;  h1 : 0 < ge_aff a f 0 + ge_aff a f 1 * 1
  --> ⊢ 0 < ge_aff a f 0 + ge_aff a f 1 * x
  obtain s | s := le_or_gt 0 (ge_aff a f 1)
  --> s : 0 ≤ ge_aff a f 1
  · nlinarith [I.nonneg]
  --> s : ge_aff a f 1 < 0
  · nlinarith [(I.le.resolve_right fun t => by obtain rfl | rfl := hf <;> simp [I.H.tail I.ha t.1] at s).2]

#pace "An.Checks.bas_main An.Checks.bas_edge An.Checks.bas_knot An.Checks.bas_zero An.Checks.flat An.Checks.bas_flip An.InPiece.ge An.InPiece.nonneg An.InPiece.le An.InPiece.dom An.InPiece.loc_mono An.InPiece.lin_pos"
theorem weight_pos (I : InPiece a q x) : 0 < weightAt a x := by
  refine mul_pos (mul_pos (I.H.kind I.ha).2.1 ?_) (pow_pos (I.lin_pos (.inr rfl) nofun) 2)
  --> ⊢ 0 < ge_lin a 1 x ^ ge_boost a
  unfold ge_boost
  --> ⊢ 0 < ge_lin a 1 x ^ if ge_pole a = 1 then 0 else 2
  split_ifs with h
  --> h : ge_pole a = 1  ⊢ 0 < ge_lin a 1 x ^ 0
  exacts [by simp, pow_pos (I.lin_pos (.inl rfl) fun _ => (absurd · h)) 2]

variable (ho : o < sp_nOp a) (hj : j < sp_nMode a) (h0 : ge_pole a = 1 → x ≠ 0) (hz : ge_pole a = 1 → ge_code a o 1 ≠ 0 → ∀ d < 2, ge_weight a 0 d j = 0)
include ho hj h0 hz

#pace "An.Checks.bas_edge An.Checks.bas_knot An.Checks.bas_zero An.Checks.flat An.Checks.bas_flip An.InPiece.ge An.InPiece.nonneg An.InPiece.le An.InPiece.dom An.InPiece.loc_mono An.InPiece.lin_pos An.InPiece.weight_pos"
theorem G_main (I : InPiece a (2 * a) x) : (famAt a).G o j (ptAt (2 * a) x) = weightAt a x * mulAt a x (ge_code a o) * fbas a (2 * a) (ge_code a o 3) x j := by
  have ⟨H, ha, _, _⟩ := I
  --> H : Checks;  ha : a < sp_nFam;  hq✝ : (axisOf a).Has (2 * a)
  --> hx✝ : ∀ (b : Bool), (axisOf a).bdd (2 * a) b → 0 ≤ sign b * (edgeOf (2 * a) b - x)
  obtain ⟨o0, o1, o2, -⟩ := H.ops ha ho
  --> o0 : ge_code a o 0 ≤ ge_code a o 3;  o1 : ge_code a o 1 + ge_pole a * ge_code a o 3 ≤ 2
  --> o2 : ge_code a o 2 ≤ 2
  replace o0 : ge_code a o 0 ≤ ge_order a o := o0.trans le_self_add
  have hu : mob a x = x * ge_lin a 3 (mob a x) := by
    have ⟨p, e⟩ := H.mob_eq ha I.nonneg
    --> p : 0 < 1 + ge_bend a * x;  e : mob a x = (1 + ge_bend a) * x / (1 + ge_bend a * x)
    rw [lin_three]
    --> ⊢ mob a x = x * (1 + ge_bend a + -ge_bend a * mob a x)
    linear_combination (eq_div_iff p.ne').1 e
  have hl : ge_lin a 1 (mob a x) = ge_lin a 1 x ∧ ge_lin a 2 (mob a x) = ge_lin a 2 x ∧ (a = 0 ∨ ge_pole a = 1 → ge_bend a = 0 ∧ mob a x = x) := by
    by_cases h : ge_inf a = 1
    --> h : ge_inf a = 1
    exacts [by simp [ge_lin, H.tail ha h], by simp [H.flat ha h]]
  rw [fbas, H.bas_main ha I.nonneg, show ptAt (2 * a) x = (0, 2 * mob a x - 1) by simp [ptAt, loc]]
  --> ⊢ (famAt a).G o j (0, 2 * mob a x - 1) = … * if a = 0 then if j = ge_code a o 3 then 1 else 0 else basU a (ge_code a o 3) (mob a x) j
  generalize mob a x = u at *
  --> u : ℝ;  hu : u = x * ge_lin a 3 u
  --> hl : ge_lin a 1 u = ge_lin a 1 x ∧ ge_lin a 2 u = ge_lin a 2 x ∧ (a = 0 ∨ ge_pole a = 1 → ge_bend a = 0 ∧ u = x)
  --> ⊢ (famAt a).G o j (0, 2 * u - 1) = … * if a = 0 then if j = ge_code a o 3 then 1 else 0 else basU a (ge_code a o 3) u j
  let Y := if a = 0 then if j = ge_code a o 3 then 1 else 0 else pev (ge_len a) (ge_quot a j (ge_code a o 3) (ge_code a o 1 - ge_boost a)) (2 * u - 1)
  have rep : Rep (ge_len a + 1) (ge_times a o j 0) (2 * u - 1) (ge_gain a * Y) := by
    by_cases h : a = 0 <;>
      simp +contextual [Rep, pev, Y, ge_times.eq_1 _ o j 0, h, ite_and, Nat.ne_zero_of_lt (b := ge_len 0), quot_eq_zero, le_of_lt]
    --> h : ¬a = 0
    --> ⊢ ∑ x ∈ range (ge_len a + 1), ge_gain a * ge_quot a j (ge_code a o 3) (ge_code a o 1 - ge_boost a) x * (2 * u - 1) ^ x = ge_gain a * ∑ k ∈ range (ge_len a), ge_quot a j (ge_code a o 3) (ge_code a o 1 - ge_boost a) k * (2 * u - 1) ^ k
    simp [sum_range_succ, quot_eq_zero, mul_sum, mul_assoc]
  have hY : (if a = 0 then if j = ge_code a o 3 then 1 else 0 else basU a (ge_code a o 3) u j) = ge_lin a 3 u ^ ge_order a o * (u ^ (ge_code a o 1 - ge_boost a) * Y) := by
    have hp (h : ge_code a o 1 - ge_boost a ≠ 0) : ge_pole a = 1 := by unfold ge_boost at h; /-> h : (ge_code a o 1 - if ge_pole a = 1 then 0 else 2) ≠ 0 -/ split_ifs at h <;> omega
    by_cases h : a = 0
    --> h : a = 0
    · rw [not_not.1 fun e => (H.pole ha (hp e)).1 h, lin_three, (hl.2.2 (.inl h)).1]
      --> ⊢ … = (1 + 0 + -0 * u) ^ ge_order a o * (u ^ 0 * Y)
      simp [Y, h]
    --> h : ¬a = 0
    simp only [Y, if_neg h]
    --> ⊢ basU a (ge_code a o 3) u j = ge_lin a 3 u ^ ge_order a o * (u ^ (ge_code a o 1 - ge_boost a) * pev (ge_len a) (ge_quot a j (ge_code a o 3) (ge_code a o 1 - ge_boost a)) (2 * u - 1))
    refine congrArg _ (der_eq_quot (fun e => ⟨(hl.2.2 (.inr (hp e))).1, by rw [hp e] at o1; omega, fun d hd => ?_⟩) u)
    --> e : ge_code a o 1 - ge_boost a ≠ 0;  d : ℕ;  hd : d < 2  ⊢ basU a d 0 j = 0
    simpa [hz (hp e) (by omega) d hd] using basU_edge a d j false
  refine ((rep_times o0 rep).eq fun k => H.pow ha ho hj).trans ?_
  --> ⊢ u ^ ge_code a o 0 * ge_lin a 3 u ^ (ge_order a o - ge_code a o 0) * (ge_lin a 1 u ^ (ge_boost a - ge_code a o 1) * ge_lin a 2 u ^ (2 - ge_code a o 2)) * (ge_gain a * Y) = …
  rw [hY, weightAt, mulAt, hl.1, hl.2.1, pow_sub₀ _ (I.lin_pos (.inr rfl) nofun).ne' o2, ge_boost, ← pow_mul_pow_sub _ o0, congrArg (· ^ ge_code a o 0) hu]
  split_ifs with h
  --> h : ge_pole a = 1
  --> ⊢ (x * ge_lin a 3 u) ^ ge_code a o 0 * … * (ge_lin a 1 x ^ (0 - ge_code a o 1) * (ge_lin a 2 x ^ 2 * (ge_lin a 2 x ^ ge_code a o 2)⁻¹)) * (ge_gain a * Y) = ge_gain a * ge_lin a 1 x ^ 0 * ge_lin a 2 x ^ 2 * (x ^ ge_code a o 0 * ((ge_lin a 1 x)⁻¹ ^ ge_code a o 1 * (ge_lin a 2 x)⁻¹ ^ ge_code a o 2)) * (ge_lin a 3 u ^ ge_code a o 0 * ge_lin a 3 u ^ (ge_order a o - ge_code a o 0) * (u ^ (ge_code a o 1 - 0) * Y))
  · simp [ge_lin.eq_1 a 1, H.pole ha h, hl.2.2 (.inr h), lin_three]
    --> ⊢ x ^ ge_code a o 0 * … * (ge_gain a * Y) = ge_gain a * ge_lin a 2 x ^ 2 * (x ^ ge_code a o 0 * ((x ^ ge_code a o 1)⁻¹ * (ge_lin a 2 x ^ ge_code a o 2)⁻¹)) * (x ^ ge_code a o 1 * Y)
    field_simp [h0 h]
  --> h : ¬ge_pole a = 1
  --> ⊢ (x * ge_lin a 3 u) ^ ge_code a o 0 * … * (ge_lin a 1 x ^ (2 - ge_code a o 1) * (ge_lin a 2 x ^ 2 * (ge_lin a 2 x ^ ge_code a o 2)⁻¹)) * (ge_gain a * Y) = ge_gain a * ge_lin a 1 x ^ 2 * ge_lin a 2 x ^ 2 * (x ^ ge_code a o 0 * ((ge_lin a 1 x)⁻¹ ^ ge_code a o 1 * (ge_lin a 2 x)⁻¹ ^ ge_code a o 2)) * (ge_lin a 3 u ^ ge_code a o 0 * ge_lin a 3 u ^ (ge_order a o - ge_code a o 0) * (u ^ (ge_code a o 1 - 2) * Y))
  · rw [pow_sub₀ _ (I.lin_pos (.inl rfl) fun _ => h0).ne' (by omega), Nat.sub_eq_zero_of_le (m := 2) (by omega)]
    --> ⊢ … * (ge_lin a 1 x ^ 2 * (ge_lin a 1 x ^ ge_code a o 1)⁻¹ * …) * (ge_gain a * Y) = … * (… * (u ^ 0 * Y))
    ring

#pace "An.Checks.bas_knot An.Checks.bas_zero An.Checks.flat An.Checks.bas_flip An.InPiece.ge An.InPiece.nonneg An.InPiece.le An.InPiece.dom An.InPiece.loc_mono An.InPiece.lin_pos An.InPiece.weight_pos An.InPiece.G_main"
theorem G_eq (I : InPiece a q x) : (famAt a).G o j (ptAt q x) = weightAt a x * mulAt a x (ge_code a o) * fbas a q (ge_code a o 3) x j := by
  obtain ⟨rfl, -⟩ | ⟨h, rfl⟩ := I.le
  --> I : InPiece a (2 * a) x
  --> ⊢ (famAt a).G o j (ptAt (2 * a) x) = weightAt a x * mulAt a x (ge_code a o) * fbas a (2 * a) (ge_code a o 3) x j
  · exact I.G_main ho hj h0 hz
  --> h : ge_inf a = 1;  I : InPiece a (2 * a + 1) x
  --> ⊢ (famAt a).G o j (ptAt (2 * a + 1) x) = … * fbas a (2 * a + 1) (ge_code a o 3) x j
  have ⟨H, ha, _, _⟩ := I
  --> H : Checks;  ha : a < sp_nFam;  hq✝ : (axisOf a).Has (2 * a + 1)
  --> hx✝ : ∀ (b : Bool), (axisOf a).bdd (2 * a + 1) b → 0 ≤ sign b * (edgeOf (2 * a + 1) b - x)
  obtain ⟨o0, -, -, o3⟩ := H.ops ha ho
  --> o0 : ge_code a o 0 ≤ ge_code a o 3;  o3 : ge_code a o 3 ≤ 2 + (1 - a)
  have := G_main (x := 1) ho hj (by simp) hz ⟨H, ha, has_iff.2 (.inl rfl), by simp [edgeOf]⟩
  --> this : (famAt a).G o j (ptAt (2 * a) 1) = weightAt a 1 * mulAt a 1 (ge_code a o) * fbas a (2 * a) (ge_code a o 3) 1 j
  rw [fbas, ← H.bas_knot ha h (by have := (H.tail ha h).2.1; omega) (hj.trans_le (H.kind ha).2.2.1) x] at this
  --> this : (famAt a).G o j (ptAt (2 * a) 1) = … * if a = 0 then if j = ge_code a o 3 then 1 else 0 else bas (2 * a + 1) (ge_code a o 3) x j
  refine .trans (by norm_num [ptAt, loc, show mob a 1 = 1 by simpa using H.mob_edge ha true]) (this.trans ?_)
  --> ⊢ (weightAt a 1 * mulAt a 1 (ge_code a o) * if a = 0 then if j = ge_code a o 3 then 1 else 0 else bas (2 * a + 1) (ge_code a o 3) x j) = …
  by_cases d : ge_code a o 3 = 0
  --> d : ge_code a o 3 = 0
  · simp [fbas, weightAt, mulAt, ge_lin, H.tail ha h, Nat.le_zero.1 (d ▸ o0)]
  --> d : ¬ge_code a o 3 = 0
  · simp [fbas, H.tail ha h, bas_tail, d]

end InPiece
end
end An

end

section -- Geo.Key


/-! The coefficient tensors: symmetry and support. -/

namespace An
open Finset Function Numerics
noncomputable section

variable {p d : ℕ} {J : Idx} {π : Equiv.Perm (Fin 5)}

#pace "An.Checks.bas_zero An.Checks.flat An.Checks.bas_flip An.InPiece.ge An.InPiece.nonneg An.InPiece.le An.InPiece.dom An.InPiece.loc_mono An.InPiece.lin_pos An.InPiece.weight_pos An.InPiece.G_main An.InPiece.G_eq"
theorem mirror_adj {i : Fin 4} (h : sp_grp p i = sp_grp p (i + 1)) : Mirror p (adj i) :=
  Equiv.apply_swap_eq_self (v := fun i : Fin 5 => sp_grp p i) h

namespace Checks
variable (H : Checks)
include H

variable (hp : p < sp_nPatch)
include hp

#pace "An.Checks.flat An.Checks.bas_flip An.InPiece.ge An.InPiece.nonneg An.InPiece.le An.InPiece.dom An.InPiece.loc_mono An.InPiece.lin_pos An.InPiece.weight_pos An.InPiece.G_main An.InPiece.G_eq An.mirror_adj"
theorem exists_asc (J : Idx) : ∃ π, Mirror p π ∧ Asc p (J ∘ π) := by
  induction J using sort_induction (fun i => sp_grp p i = sp_grp p (i + 1)) (id : ℕ → ℕ) with
  | base J h =>
    --> J : Fin 5 → ℕ;  h : ∀ (i : Fin 4), sp_grp p ↑i = sp_grp p (↑i + 1) → id (J i.castSucc) ≤ id (J i.succ)
    refine ⟨1, fun _ => rfl, fun i j => ?_⟩
    --> i j : Fin 5  ⊢ i ≤ j → sp_grp p ↑i = sp_grp p ↑j → (J ∘ ⇑1) i ≤ (J ∘ ⇑1) j
    induction j using Fin.induction with
    --> ⊢ i ≤ 0 → sp_grp p ↑i = sp_grp p ↑0 → (J ∘ ⇑1) i ≤ (J ∘ ⇑1) 0
    | zero => simp +contextual
    | succ j ih =>
      --> j : Fin 4
      --> ih : i ≤ j.castSucc → sp_grp p ↑i = sp_grp p ↑j.castSucc → (J ∘ ⇑1) i ≤ (J ∘ ⇑1) j.castSucc
      --> ⊢ i ≤ j.succ → sp_grp p ↑i = sp_grp p ↑j.succ → (J ∘ ⇑1) i ≤ (J ∘ ⇑1) j.succ
      intro hij e
      --> hij : i ≤ j.succ;  e : sp_grp p ↑i = sp_grp p ↑j.succ
      obtain rfl | hij := hij.eq_or_lt
      --> ih : j.succ ≤ j.castSucc → sp_grp p ↑j.succ = sp_grp p ↑j.castSucc → (J ∘ ⇑1) j.succ ≤ (J ∘ ⇑1) j.castSucc
      --> hij : j.succ ≤ j.succ;  e : sp_grp p ↑j.succ = sp_grp p ↑j.succ  ⊢ (J ∘ ⇑1) j.succ ≤ (J ∘ ⇑1) j.succ
      · rfl
      --> hij : i < j.succ
      rw [← Fin.le_castSucc_iff] at hij
      --> hij : i ≤ j.castSucc
      have e' := (H.ascend hp _ _ j.castSucc_le_succ).antisymm (e ▸ H.ascend hp _ _ hij)
      --> e' : sp_grp p ↑j.castSucc = sp_grp p ↑j.succ
      exact (ih hij (e.trans e'.symm)).trans (h j e')
  | step J i hi h =>
    --> J : Fin 5 → ℕ;  i : Fin 4;  hi : sp_grp p ↑i = sp_grp p (↑i + 1)
    --> h : ∃ π, Mirror p π ∧ Asc p ((J ∘ ⇑(adj i)) ∘ ⇑π)
    obtain ⟨π, h1, h2⟩ := h
    --> π : Equiv.Perm (Fin 5);  h1 : Mirror p π;  h2 : Asc p ((J ∘ ⇑(adj i)) ∘ ⇑π)
    exact ⟨adj i * π, fun j => (mirror_adj hi _).trans (h1 j), h2⟩

#pace "An.Checks.bas_flip An.InPiece.ge An.InPiece.nonneg An.InPiece.le An.InPiece.dom An.InPiece.loc_mono An.InPiece.lin_pos An.InPiece.weight_pos An.InPiece.G_main An.InPiece.G_eq An.mirror_adj An.Checks.exists_asc"
theorem trace_eq [Joined] (hf : ge_nBlock ≤ p) (hJ : J ∈ cube 5) : sliceF p 1 0 J = sliceF p 0 0 J := by
  wlog ha : Asc p J generalizing J
  --> this : ∀ {J : Idx}, J ∈ cube 5 → Asc p J → sliceF p 1 0 J = sliceF p 0 0 J;  ha : ¬Asc p J
  · obtain ⟨π, hπ, ha⟩ := H.exists_asc hp J
    --> π : Equiv.Perm (Fin 5);  hπ : Mirror p π;  ha : Asc p (J ∘ ⇑π)
    simpa [H.slice_perm hp hf hπ] using this (comp_mem_cube hJ) ha
  --> ha : Asc p J
  by_cases h : Found p (keyOfF p (update J 0 0))
  --> h : Found p (keyOfF p (update J 0 0))
  · obtain ⟨e, he, h⟩ := h
    --> e : ℕ;  he : e < ge_count p;  h : ge_key p e = keyOfF p (update J 0 0)
    simpa [sliceF, h, H.digit_face hp hJ ha, ge_trace] using Joined.trace hp hf he
  --> h : ¬Found p (keyOfF p (update J 0 0))
  · simp [H.found_slice hp hf hJ h]

#pace "An.InPiece.ge An.InPiece.nonneg An.InPiece.le An.InPiece.dom An.InPiece.loc_mono An.InPiece.lin_pos An.InPiece.weight_pos An.InPiece.G_main An.InPiece.G_eq An.mirror_adj An.Checks.exists_asc An.Checks.trace_eq"
theorem supp (hJ : J ∈ cube 5) (hne : CF p J ≠ 0) (i : Fin 5) : J i < sp_nMode (sp_famOf p i) ∧
    (ge_pole (sp_famOf p i) = 1 → ∀ d < 2, ge_weight (sp_famOf p i) 0 d (J i) ≠ 0 → ∀ k : Fin 5, ge_sc p k (J k) i = 1 → J k = 0) := by
  obtain ⟨π, hπ, ha⟩ := H.exists_asc hp J
  --> π : Equiv.Perm (Fin 5);  hπ : Mirror p π;  ha : Asc p (J ∘ ⇑π)
  rw [← H.CF_perm hp hπ] at hne
  --> hne : CF p (J ∘ ⇑π) ≠ 0
  obtain ⟨e, he, h⟩ := H.supp_asc hp (comp_mem_cube hJ) ha hne
  --> e : ℕ;  he : e < sp_nE p;  h : ∀ (i : Fin 5), (J ∘ ⇑π) i = sp_idx p e ↑i
  obtain ⟨i, rfl⟩ := π.surjective i
  --> ⊢ J (π i) < sp_nMode (sp_famOf p ↑(π i)) ∧ (ge_pole (sp_famOf p ↑(π i)) = 1 → ∀ d < 2, ge_weight (sp_famOf p ↑(π i)) 0 d (J (π i)) ≠ 0 → ∀ (k : Fin 5), ge_sc p (↑k) (J k) ↑(π i) = 1 → J k = 0)
  rw [funext h] at hne
  --> hne : (CF p fun x => sp_idx p e ↑x) ≠ 0
  rw [π.surjective.forall]
  --> ⊢ … ∧ (ge_pole (sp_famOf p ↑(π i)) = 1 → ∀ d < 2, … → ∀ (x : Fin 5), ge_sc p (↑(π x)) (J (π x)) ↑(π i) = 1 → J (π x) = 0)
  simp only [comp_apply] at h
  --> h : ∀ (i : Fin 5), J (π i) = sp_idx p e ↑i
  simp only [ge_sc, H.group hp _ _ (hπ _), hπ _, h]
  --> ⊢ sp_idx p e ↑i < sp_nMode (sp_famOf p ↑i) ∧ (ge_pole (sp_famOf p ↑i) = 1 → ∀ d < 2, ge_weight (sp_famOf p ↑i) 0 d (sp_idx p e ↑i) ≠ 0 → ∀ (x : Fin 5), ge_scD p (if sp_famOf p ↑x = 0 then 4 + sp_idx p e ↑x else sp_grp p ↑x) (sp_grp p ↑i) % 3 = 1 → sp_idx p e ↑x = 0)
  exact ⟨H.modes hp he i, fun h1 d hd h2 k h3 => not_not.1 fun h4 => hne (H.apex hp i h1 he hd h2 k h3 h4)⟩

#pace "An.InPiece.nonneg An.InPiece.le An.InPiece.dom An.InPiece.loc_mono An.InPiece.lin_pos An.InPiece.weight_pos An.InPiece.G_main An.InPiece.G_eq An.mirror_adj An.Checks.exists_asc An.Checks.trace_eq An.Checks.supp"
theorem modes_subset : (patchAt p).modes ⊆ cube 5 :=
  fun _ h => mem_cube.2 fun i => (mem_range.1 (Fintype.mem_piFinset.1 h i)).trans_le (H.axis hp i).2.2

#pace "An.InPiece.le An.InPiece.dom An.InPiece.loc_mono An.InPiece.lin_pos An.InPiece.weight_pos An.InPiece.G_main An.InPiece.G_eq An.mirror_adj An.Checks.exists_asc An.Checks.trace_eq An.Checks.supp An.Checks.modes_subset"
theorem valid : (patchAt p).Valid :=
  ⟨fun _ h J _ => H.CF_perm hp (congrFun h) J,
    fun _ hJ ha hne => (H.supp_asc hp (H.modes_subset hp hJ) ha hne).imp fun _ h => ⟨h.1, funext h.2⟩⟩

end Checks
end
end An

end

section -- Geo.Form


/-! From the positivity of the claims to the signs of the slacks and kinks, both written as a `form`. -/

namespace An
open Finset Function Numerics Problem
noncomputable section

variable {p v : ℕ} {q : Idx} {ξ : V}

#pace "An.InPiece.dom An.InPiece.loc_mono An.InPiece.lin_pos An.InPiece.weight_pos An.InPiece.G_main An.InPiece.G_eq An.mirror_adj An.Checks.exists_asc An.Checks.trace_eq An.Checks.supp An.Checks.modes_subset An.Checks.valid"
theorem mulAt_partOp (k : Fin 5) (n d : ℕ) : ∏ j : Fin 5, mulAt (sp_famOf p j) (ξ j) (ge_partOp p k n d j) = ξ k ^ n * (denAt p k d ξ)⁻¹ := by
  rw [denAt, ← prod_inv_distrib]
  --> ⊢ … = ξ k ^ n * ∏ x, (ge_fac (sp_famOf p ↑x) (ge_sc p (↑k) d ↑x) (ξ x))⁻¹
  refine prod_mul_distrib.trans (congrArg₂ _ (by simp [ge_partOp, Fin.val_inj]) (prod_congr rfl fun j _ => ?_))
  --> j : Fin 5;  x✝ : j ∈ univ
  --> ⊢ (ge_lin (sp_famOf p ↑j) 1 (ξ j))⁻¹ ^ ge_partOp p (↑k) n d (↑j) 1 * (ge_lin (sp_famOf p ↑j) 2 (ξ j))⁻¹ ^ ge_partOp p (↑k) n d (↑j) 2 = (ge_fac (sp_famOf p ↑j) (ge_sc p (↑k) d ↑j) (ξ j))⁻¹
  have : ge_sc p k d j < 3 := Nat.mod_lt _ three_pos
  unfold ge_partOp
  --> ⊢ (((ge_lin (sp_famOf p ↑j) 1 (ξ j))⁻¹ ^ if 1 % 3 = 0 then if ↑j = ↑k then if 1 = 0 then n else d else 0 else if ge_sc p (↑k) d ↑j = 1 then 1 else 0) * (ge_lin (sp_famOf p ↑j) 2 (ξ j))⁻¹ ^ if 2 % 3 = 0 then if ↑j = ↑k then if 2 = 0 then n else d else 0 else if ge_sc p (↑k) d ↑j = 2 then 1 else 0) = …
  interval_cases ge_sc p k d j <;> simp [ge_fac]

#pace "An.InPiece.loc_mono An.InPiece.lin_pos An.InPiece.weight_pos An.InPiece.G_main An.InPiece.G_eq An.mirror_adj An.Checks.exists_asc An.Checks.trace_eq An.Checks.supp An.Checks.modes_subset An.Checks.valid An.mulAt_partOp"
theorem partOp_three (k j : Fin 5) (n d : ℕ) : ge_partOp p k n d j 3 = (Pi.single k d : Idx) j := by
  simp [ge_partOp, Fin.val_inj, Pi.single_apply]

#pace "An.InPiece.lin_pos An.InPiece.weight_pos An.InPiece.G_main An.InPiece.G_eq An.mirror_adj An.Checks.exists_asc An.Checks.trace_eq An.Checks.supp An.Checks.modes_subset An.Checks.valid An.mulAt_partOp An.partOp_three"
theorem term_part (k : Fin 5) (n d : ℕ) : termAt p q ξ (ge_partOp p k n d) = ξ k ^ n * (denAt p k d ξ)⁻¹ * jetAt p q (Pi.single k d) ξ := by
  simp only [termAt, mulAt_partOp, partOp_three]

#pace "An.InPiece.weight_pos An.InPiece.G_main An.InPiece.G_eq An.mirror_adj An.Checks.exists_asc An.Checks.trace_eq An.Checks.supp An.Checks.modes_subset An.Checks.valid An.mulAt_partOp An.partOp_three An.term_part"
theorem term_pair (i k : Fin 5) (n d m e : ℕ) : termAt p q ξ (fun j c => ge_partOp p i n d j c + ge_partOp p k m e j c) =
    ξ i ^ n * (denAt p i d ξ)⁻¹ * (ξ k ^ m * (denAt p k e ξ)⁻¹) * jetAt p q (Pi.single i d + Pi.single k e) ξ := by
  have (a x) (c c' : ℕ → ℕ) : mulAt a x (fun i => c i + c' i) = mulAt a x c * mulAt a x c' := by unfold mulAt; /-> ⊢ x ^ (fun i => c i + c' i) 0 * ((ge_lin a 1 x)⁻¹ ^ (fun i => c i + c' i) 1 * (ge_lin a 2 x)⁻¹ ^ (fun i => c i + c' i) 2) = x ^ c 0 * ((ge_lin a 1 x)⁻¹ ^ c 1 * (ge_lin a 2 x)⁻¹ ^ c 2) * (x ^ c' 0 * ((ge_lin a 1 x)⁻¹ ^ c' 1 * (ge_lin a 2 x)⁻¹ ^ c' 2)) -/ ring
  simp only [termAt, this, prod_mul_distrib, mulAt_partOp, partOp_three, Pi.add_def]

#pace "An.InPiece.G_main An.InPiece.G_eq An.mirror_adj An.Checks.exists_asc An.Checks.trace_eq An.Checks.supp An.Checks.modes_subset An.Checks.valid An.mulAt_partOp An.partOp_three An.term_part An.term_pair"
theorem InCell.den_pos (I : InCell p q ξ) (h : OffPole p ξ) (k d : ℕ) : 0 < denAt p k d ξ := prod_pos fun j _ => by
  --> ⊢ 0 < ge_fac (sp_famOf p ↑j) (ge_sc p k d ↑j) (ξ j)
  unfold ge_fac ge_sc
  --> ⊢ 0 < if ge_scD p (if sp_famOf p k = 0 then 4 + d else sp_grp p k) (sp_grp p ↑j) % 3 = 0 then 1 else ge_lin (sp_famOf p ↑j) (ge_scD p (if sp_famOf p k = 0 then 4 + d else sp_grp p k) (sp_grp p ↑j) % 3) (ξ j)
  generalize ge_scD .. = s
  --> s : ℕ  ⊢ 0 < if s % 3 = 0 then 1 else ge_lin (sp_famOf p ↑j) (s % 3) (ξ j)
  split_ifs
  --> h✝ : s % 3 = 0  ⊢ 0 < 1
  exacts [one_pos, (I j).lin_pos (by omega) fun _ => h j]

namespace Checks
variable (H : Checks) (hp : p < sp_nPatch)
include H hp

#pace "An.InPiece.G_eq An.mirror_adj An.Checks.exists_asc An.Checks.trace_eq An.Checks.supp An.Checks.modes_subset An.Checks.valid An.mulAt_partOp An.partOp_three An.term_part An.term_pair An.InCell.den_pos"
theorem term_eq (I : InCell p q ξ) (h0 : OffPole p ξ) {t : ℕ} (ht : t < sp_nT p) :
    ∑ J ∈ (patchAt p).modes, CF p J * ∏ i : Fin 5, (famAt (sp_famOf p i)).G (sp_op p t i) (J i) (ptAt (q i) (ξ i)) =
      (∏ i : Fin 5, weightAt (sp_famOf p i) (ξ i)) * termAt p q ξ (ge_op p t) := by
  rw [termAt, ← mul_assoc, ← prod_mul_distrib, jetAt, ← ten_smul, ten, sum_subset (H.modes_subset hp) fun J hJ hn =>
    mul_eq_zero_of_left (not_not.1 fun h => hn (Fintype.mem_piFinset.2 fun i => mem_range.2 (H.supp hp hJ h i).1)) _]
  --> ⊢ ∑ x ∈ cube 5, CF p x * ∏ i, (famAt (sp_famOf p ↑i)).G (sp_op p t ↑i) (x i) (ptAt (q i) (ξ i)) = ∑ J ∈ cube 5, CF p J * ∏ i, weightAt (sp_famOf p ↑i) (ξ i) * mulAt (sp_famOf p ↑i) (ξ i) (ge_op p t ↑i) * fbas (sp_famOf p ↑i) (q i) (ge_op p t (↑i) 3) (ξ i) (J i)
  refine sum_congr rfl fun J hJ => mul_eq_mul_left_iff.2 ?_
  --> J : Fin 5 → ℕ;  hJ : J ∈ cube 5
  --> ⊢ ∏ i, (famAt (sp_famOf p ↑i)).G (sp_op p t ↑i) (J i) (ptAt (q i) (ξ i)) = … ∨ CF p J = 0
  by_contra! ⟨hne, hC⟩
  --> hne : ∏ i, (famAt (sp_famOf p ↑i)).G (sp_op p t ↑i) (J i) (ptAt (q i) (ξ i)) ≠ ∏ i, weightAt (sp_famOf p ↑i) (ξ i) * mulAt (sp_famOf p ↑i) (ξ i) (ge_op p t ↑i) * fbas (sp_famOf p ↑i) (q i) (ge_op p t (↑i) 3) (ξ i) (J i)
  --> hC : CF p J ≠ 0  ⊢ False
  have supp := H.supp hp hJ hC
  --> supp : ∀ (i : Fin 5), J i < sp_nMode (sp_famOf p ↑i) ∧ (ge_pole (sp_famOf p ↑i) = 1 → ∀ d < 2, ge_weight (sp_famOf p ↑i) 0 d (J i) ≠ 0 → ∀ (k : Fin 5), ge_sc p (↑k) (J k) ↑i = 1 → J k = 0)
  have eq (i : Fin 5) (hz) := (I i).G_eq (H.term hp ht i) (supp i).1 (h0 i) hz
  --> eq : ∀ (i : Fin 5), (ge_pole (sp_famOf p ↑i) = 1 → ge_code (sp_famOf p ↑i) (sp_op p t ↑i) 1 ≠ 0 → ∀ d < 2, ge_weight (sp_famOf p ↑i) 0 d (J i) = 0) → (famAt (sp_famOf p ↑i)).G (sp_op p t ↑i) (J i) (ptAt (q i) (ξ i)) = weightAt (sp_famOf p ↑i) (ξ i) * mulAt (sp_famOf p ↑i) (ξ i) (ge_code (sp_famOf p ↑i) (sp_op p t ↑i)) * fbas (sp_famOf p ↑i) (q i) (ge_code (sp_famOf p ↑i) (sp_op p t ↑i) 3) (ξ i) (J i)
  refine hne (prod_congr rfl fun i _ => eq i fun h1 hw d hd => not_not.1 fun he => hne ?_)
  --> i : Fin 5;  x✝ : i ∈ univ;  h1 : ge_pole (sp_famOf p ↑i) = 1
  --> hw : ge_code (sp_famOf p ↑i) (sp_op p t ↑i) 1 ≠ 0;  d : ℕ;  hd : d < 2
  --> he : ¬ge_weight (sp_famOf p ↑i) 0 d (J i) = 0
  --> ⊢ ∏ i, (famAt (sp_famOf p ↑i)).G (sp_op p t ↑i) (J i) (ptAt (q i) (ξ i)) = ∏ i, weightAt (sp_famOf p ↑i) (ξ i) * mulAt (sp_famOf p ↑i) (ξ i) (ge_op p t ↑i) * fbas (sp_famOf p ↑i) (q i) (ge_op p t (↑i) 3) (ξ i) (J i)
  obtain ⟨k, -, hk⟩ := exists_ne_zero_of_sum_ne_zero ((sum_range _).symm.trans_ne (H.live hp ht i h1 hw))
  --> k : Fin 5
  --> hk : (if ge_pole (sp_famOf p ↑k) ≠ 1 ∧ ge_op p t (↑k) 3 ≠ 0 ∧ ge_sc p (↑k) (ge_op p t (↑k) 3) ↑i = 1 then 1 else 0) ≠ 0
  obtain ⟨⟨k1, k2, k3⟩, -⟩ := ite_ne_right_iff.1 hk
  --> k1 : ge_pole (sp_famOf p ↑k) ≠ 1;  k2 : ge_op p t (↑k) 3 ≠ 0
  --> k3 : ge_sc p (↑k) (ge_op p t (↑k) 3) ↑i = 1
  have k4 := (supp i).2 h1 d hd he k
  --> k4 : ge_sc p (↑k) (J k) ↑i = 1 → J k = 0
  have : fbas (sp_famOf p k) (q k) (ge_op p t k 3) (ξ k) (J k) = 0 := by
    rw [fbas, if_neg fun e : J k = _ => k2 (e.symm.trans (k4 (e ▸ k3)))]
    --> ⊢ (if sp_famOf p ↑k = 0 then 0 else bas (q k) (ge_op p t (↑k) 3) (ξ k) (J k)) = 0
    refine ite_eq_left_iff.2 fun h => ?_
    --> h : ¬sp_famOf p ↑k = 0  ⊢ bas (q k) (ge_op p t (↑k) 3) (ξ k) (J k) = 0
    rw [k4 (by simpa [ge_sc, h] using k3), H.bas_zero (I k).ha (I k).hq, if_neg k2]
  rw [prod_eq_zero (mem_univ k), prod_eq_zero (mem_univ k)]
  --> ⊢ weightAt (sp_famOf p ↑k) (ξ k) * mulAt (sp_famOf p ↑k) (ξ k) (ge_op p t ↑k) * fbas (sp_famOf p ↑k) (q k) (ge_op p t (↑k) 3) (ξ k) (J k) = 0
  exacts [mul_eq_zero_of_right _ this, (eq k (absurd · k1)).trans (mul_eq_zero_of_right _ this)]

#pace "An.mirror_adj An.Checks.exists_asc An.Checks.trace_eq An.Checks.supp An.Checks.modes_subset An.Checks.valid An.mulAt_partOp An.partOp_three An.term_part An.term_pair An.InCell.den_pos An.Checks.term_eq"
theorem claim_eq (I : InCell p q ξ) (h0 : OffPole p ξ) (hv : v < sp_nOut p) :
    (patchAt p).claim v (fun i => ptAt (q i) (ξ i)) =
      (∏ i : Fin 5, weightAt (sp_famOf p i) (ξ i)) * (sign isUpper * form p q ξ v) := by
  have : ge_alt (ge_upper + 1) = sign isUpper := by
    have := H.home.2.2.1
    --> this : ge_upper < 2
    unfold isUpper
    --> ⊢ ge_alt (ge_upper + 1) = sign (decide (ge_upper = 1))
    interval_cases ge_upper <;> rfl
  refine (sum_congr rfl fun t ht => congrArg (sp_K p v t * ·) (H.term_eq hp I h0 (mem_range.1 ht))).trans ?_
  --> ⊢ ∑ t ∈ range (sp_nT p), sp_K p v t * (… * termAt p q ξ (ge_op p t)) = (∏ i, weightAt (sp_famOf p ↑i) (ξ i)) * (sign isUpper * form p q ξ v)
  simp only [sp_K, form, this, mul_sum, sum_mul]
  --> ⊢ ∑ x ∈ range (sp_nT p), ∑ i ∈ range (ge_nRaw p), (sign isUpper * if ge_target p i = x then ge_rawNum p v i / ge_rawDen p i else 0) * (… * termAt p q ξ (ge_op p x)) = ∑ i ∈ range (ge_nRaw p), … * (sign isUpper * (ge_rawNum p v i / ge_rawDen p i * termAt p q ξ (ge_raw p i)))
  refine sum_comm.trans (sum_congr rfl fun r hr => ?_)
  --> r : ℕ;  hr : r ∈ range (ge_nRaw p)
  --> ⊢ ∑ x ∈ range (sp_nT p), (sign isUpper * if ge_target p r = x then ge_rawNum p v r / ge_rawDen p r else 0) * … = … * (sign isUpper * (ge_rawNum p v r / ge_rawDen p r * termAt p q ξ (ge_raw p r)))
  rw [mem_range] at hr
  --> hr : r < ge_nRaw p
  obtain h | h := le_or_gt (sp_nT p) (ge_target p r)
  --> h : sp_nT p ≤ ge_target p r
  · simp [H.drop hp hr h hv]
  --> h : ge_target p r < sp_nT p
  · simp [h, termAt, mulAt, H.target hp hr h]
    ring

#pace "An.Checks.exists_asc An.Checks.trace_eq An.Checks.supp An.Checks.modes_subset An.Checks.valid An.mulAt_partOp An.partOp_three An.term_part An.term_pair An.InCell.den_pos An.Checks.term_eq An.Checks.claim_eq"
theorem form_mirror {i : Fin 4} (hi : sp_grp p i = sp_grp p (i + 1)) (hv : v < sp_nOut p) :
    form p (q ∘ adj i) (ξ ∘ adj i) v = form p q ξ (ge_mirror p i v) := by
  have sw := @H.rawSwap p hp i hi
  --> sw : ∀ {r : ℕ}, r < ge_nRaw p → ge_rawSwap p (↑i) r < ge_nRaw p ∧ ge_rawSwap p (↑i) (ge_rawSwap p (↑i) r) = r ∧ ge_rawDen p (ge_rawSwap p (↑i) r) = ge_rawDen p r ∧ ∀ j < 5, ∀ c < 4, ge_raw p (ge_rawSwap p (↑i) r) (ge_swap (↑i) j 1) c = ge_raw p r j c
  unfold form
  --> ⊢ ∑ r ∈ range (ge_nRaw p), ge_rawNum p v r / ge_rawDen p r * termAt p (q ∘ ⇑(adj i)) (ξ ∘ ⇑(adj i)) (ge_raw p r) = ∑ r ∈ range (ge_nRaw p), ge_rawNum p (ge_mirror p (↑i) v) r / ge_rawDen p r * termAt p q ξ (ge_raw p r)
  refine sum_nbij' (ge_rawSwap p i) (ge_rawSwap p i) ?_ ?_ ?_ ?_ ?_ <;>
    simp +contextual only [mem_range, sw, H.mirror hp i hi hv, implies_true]
  --> ⊢ ∀ a < ge_nRaw p, ge_rawNum p v a / ge_rawDen p a * termAt p (q ∘ ⇑(adj i)) (ξ ∘ ⇑(adj i)) (ge_raw p a) = ge_rawNum p v a / ge_rawDen p a * termAt p q ξ (ge_raw p (ge_rawSwap p (↑i) a))
  have e : ∀ (i : Fin 4) (j : Fin 5), (adj i j).1 = ge_swap i j 1 := by decide
  have fam (j : Fin 5) := H.group hp _ _ (mirror_adj hi j)
  --> fam : ∀ (j : Fin 5), sp_famOf p ↑((adj i) j) = sp_famOf p ↑j
  intro r hr
  --> r : ℕ;  hr : r < ge_nRaw p
  --> ⊢ ge_rawNum p v r / ge_rawDen p r * termAt p (q ∘ ⇑(adj i)) (ξ ∘ ⇑(adj i)) (ge_raw p r) = ge_rawNum p v r / ge_rawDen p r * termAt p q ξ (ge_raw p (ge_rawSwap p (↑i) r))
  have raw (j : Fin 5) := e i j ▸ (sw hr).2.2.2 j j.2
  --> raw : ∀ (j : Fin 5), ∀ c < 4, ge_raw p (ge_rawSwap p (↑i) r) (↑((adj i) j)) c = ge_raw p r (↑j) c
  exact congrArg _ (congrArg₂ _ (Fintype.prod_equiv (adj i) _ _ (by simp [mulAt, fam, raw]))
    (ten_pull _ _ _ _ 1 (adj i) (fun _ t => t) (by simp) (by simp [fam, raw])
      fun J => by simpa [comp_def] using (H.CF_perm hp (mirror_adj hi) J).symm).symm)

#pace "An.Checks.trace_eq An.Checks.supp An.Checks.modes_subset An.Checks.valid An.mulAt_partOp An.partOp_three An.term_part An.term_pair An.InCell.den_pos An.Checks.term_eq An.Checks.claim_eq An.Checks.form_mirror"
theorem signed (pos : (patchAt p).Positive) (I : InCell p q ξ) (h0 : OffPole p ξ) (hv : v < sp_nOut p) :
    ∃ w < sp_nOut p, (ge_upper = 1 → w = v) ∧ 0 < sign isUpper * form p q ξ w := by
  let P (v : ℕ) (z : Fin 5 → ℕ × ℝ) := InCell p (z · |>.1) (z · |>.2) → OffPole p (z · |>.2) →
    ∃ w < sp_nOut p, (ge_upper = 1 → w = v) ∧ 0 < sign isUpper * form p (z · |>.1) (z · |>.2) w
  suffices ∀ z, P v z from this (fun i => (q i, ξ i)) I h0
  have step {v : ℕ} {i : Fin 4} {z} (hi : sp_grp p i = sp_grp p (i + 1)) (hv : v < sp_nOut p) (h : P (ge_mirror p i v) (z ∘ adj i)) : P v z := by
    intro I h0
    --> I : InCell p (fun x => (z x).1) fun x => (z x).2;  h0 : OffPole p fun x => (z x).2
    --> ⊢ ∃ w < sp_nOut p, (ge_upper = 1 → w = v) ∧ 0 < sign isUpper * form p (fun x => (z x).1) (fun x => (z x).2) w
    have fam (j : Fin 5) := H.group hp _ _ (mirror_adj hi j)
    --> fam : ∀ (j : Fin 5), sp_famOf p ↑((adj i) j) = sp_famOf p ↑j
    obtain ⟨w, hw, e, h⟩ := h (fun j => fam j ▸ I _) fun j => fam j ▸ h0 _
    --> w : ℕ;  hw : w < sp_nOut p;  e : ge_upper = 1 → w = ge_mirror p (↑i) v
    --> h : 0 < sign isUpper * form p (fun x => ((z ∘ ⇑(adj i)) x).1) (fun x => ((z ∘ ⇑(adj i)) x).2) w
    exact ⟨_, (H.mirror hp i hi hw).1, fun h => e h ▸ (H.mirror hp i hi hv).2.1, H.form_mirror hp hi hw ▸ h⟩
  have goal {g : ℕ} (hg : g < sp_nGoal p) : ∀ z, P (ge_goal p g) z := by
    refine sort_induction (sp_tie p g · = 1) (fun z => OrderDual.toDual (toLex z)) (fun z hz I h0 => ?_) fun z i hi h => ?_
    --> z : Fin 5 → ℕ × ℝ
    --> hz : ∀ (i : Fin 4), sp_tie p g ↑i = 1 → OrderDual.toDual (toLex (z i.castSucc)) ≤ OrderDual.toDual (toLex (z i.succ))
    --> I : InCell p (fun x => (z x).1) fun x => (z x).2;  h0 : OffPole p fun x => (z x).2
    --> ⊢ ∃ w < sp_nOut p, (ge_upper = 1 → w = ge_goal p g) ∧ 0 < sign isUpper * form p (fun x => (z x).1) (fun x => (z x).2) w
    · obtain ⟨w, hw, ok, h⟩ := pos g hg _ (fun i => (I i).dom) fun i hi => by
        --> i : Fin 4;  hi : (patchAt p).tie g ↑i
        --> ⊢ toLex (ptAt ((fun x => (z x).1) i.succ) ((fun x => (z x).2) i.succ)) ≤ toLex (ptAt ((fun x => (z x).1) i.castSucc) ((fun x => (z x).2) i.castSucc))
        have := hz i hi
        --> this : OrderDual.toDual (toLex (z i.castSucc)) ≤ OrderDual.toDual (toLex (z i.succ))
        simp [patchAt, sp_tie] at hi
        --> hi : sp_grp p ↑i = sp_grp p (↑i + 1) ∧ ge_mirror p (↑i) (ge_goal p g) = ge_goal p g
        exact .right _ ((I i.succ).loc_mono (H.group hp i.castSucc i.succ hi.1 ▸ I i.castSucc) this)
      --> w : ℕ;  hw : w < (patchAt p).nOut;  ok : (patchAt p).ok g w
      --> h : 0 < (patchAt p).claim w fun i => ptAt ((fun x => (z x).1) i) ((fun x => (z x).2) i)
      exact ⟨w, hw, by simpa [patchAt, sp_ok] using ok,
        pos_of_mul_pos_right (H.claim_eq hp I h0 hw ▸ h) (prod_pos fun i _ => (I i).weight_pos).le⟩
    --> z : Fin 5 → ℕ × ℝ;  i : Fin 4;  hi : sp_tie p g ↑i = 1;  h : P (ge_goal p g) (z ∘ ⇑(adj i))
    · simp [sp_tie] at hi
      --> hi : sp_grp p ↑i = sp_grp p (↑i + 1) ∧ ge_mirror p (↑i) (ge_goal p g) = ge_goal p g
      exact step hi.1 ((H.goals hp).2 g hg) (hi.2.symm ▸ h)
  by_cases up : ge_upper = 1
  --> up : ge_upper = 1
  · induction v using (measure (ge_depth p)).wf.induction with | _ v ih
    --> ih : ∀ (y : ℕ), WellFoundedRelation.rel y v → y < sp_nOut p → ∀ (z : Fin 5 → ℕ × ℝ), P y z
    obtain h | h := H.orbits hp up hv <;> obtain ⟨i, hi, h⟩ := exists_ne_zero_of_sum_ne_zero h <;> simp at hi h
    --> h✝ : (∑ g ∈ range (sp_nGoal p), if ge_goal p g = v then 1 else 0) ≠ 0;  i : ℕ;  hi : i < sp_nGoal p
    --> h : ge_goal p i = v
    · exact h ▸ goal hi
    --> h✝ : (∑ i ∈ range 4, if sp_grp p i = sp_grp p (i + 1) ∧ ge_depth p (ge_mirror p i v) < ge_depth p v then 1 else 0) ≠ 0
    --> i : ℕ;  hi : i < 4;  h : sp_grp p i = sp_grp p (i + 1) ∧ ge_depth p (ge_mirror p i v) < ge_depth p v
    · exact fun z => step (i := ⟨i, hi⟩) h.1 hv (ih _ h.2 (H.mirror hp ⟨i, hi⟩ h.1 hv).1 _)
  --> up : ¬ge_upper = 1
  · simpa only [P, up, false_implies] using goal (H.goals hp).1

end Checks
end
end An

end

section -- Geo.Block


/-! Every block is `Ok`. -/

namespace An
open Finset Function Numerics Problem
noncomputable section

#pace "An.Checks.supp An.Checks.modes_subset An.Checks.valid An.mulAt_partOp An.partOp_three An.term_part An.term_pair An.InCell.den_pos An.Checks.term_eq An.Checks.claim_eq An.Checks.form_mirror An.Checks.signed"
theorem dpart_tjet (c : Idx → ℝ) (q α : Idx) (k : Fin 5) : dpart k (tjet c q α) = tjet c q (α + Pi.single k 1) :=
  funext fun ξ => (dpart_ten c (fun i => bas (q i)) (fun _ => hasDerivAt_bas _) α k ξ).trans (by simp [tjet, Pi.single_apply])

#pace "An.Checks.modes_subset An.Checks.valid An.mulAt_partOp An.partOp_three An.term_part An.term_pair An.InCell.den_pos An.Checks.term_eq An.Checks.claim_eq An.Checks.form_mirror An.Checks.signed An.dpart_tjet"
theorem exists_ctl (e : Elt) (s : Ctl) : ∃ v < 32, e.D2 (dir s) = e.D2 (dir (bitsOf v)) := by
  obtain ⟨v, rfl | rfl⟩ : ∃ v : Fin 32, s = bitsOf v ∨ s = fun i => !bitsOf v i := by
    obtain ⟨a, b, c, d, e, f, rfl⟩ : ∃ a b c d e f, s = ![a, b, c, d, e, f] := ⟨_, _, _, _, _, _, (FinVec.etaExpand_eq s).symm⟩
    --> ⊢ ∃ v, ![a, b, c, d, e, f] = bitsOf ↑v ∨ ![a, b, c, d, e, f] = fun i => !bitsOf (↑v) i
    refine ⟨.ofNat 32 ([a, b, c, d, e].foldr (fun x n => (x != f).toNat + 2 * n) 0), ?_⟩
    --> ⊢ ![a, b, c, d, e, f] = bitsOf ↑(Fin.ofNat 32 (List.foldr (fun x n => (x != f).toNat + 2 * n) 0 [a, b, c, d, e])) ∨ ![a, b, c, d, e, f] = fun i => !bitsOf (↑(Fin.ofNat 32 (List.foldr (fun x n => (x != f).toNat + 2 * n) 0 [a, b, c, d, e]))) i
    simp only [← List.ofFn_inj]
    --> ⊢ List.ofFn ![a, b, c, d, e, f] = List.ofFn (bitsOf …) ∨ List.ofFn ![a, b, c, d, e, f] = List.ofFn …
    revert a b c d e f
    --> e : Elt  ⊢ ∀ (a b c d e f : Bool), …
    decide +kernel
  --> ⊢ ∃ v_1 < 32, e.D2 (dir (bitsOf ↑v)) = e.D2 (dir (bitsOf v_1))
  · exact ⟨v, v.2, rfl⟩
  --> ⊢ ∃ v_1 < 32, e.D2 (dir fun i => !bitsOf (↑v) i) = e.D2 (dir (bitsOf v_1))
  · exact ⟨v, v.2, by unfold Elt.D2 Elt.D1 pd; /-> ⊢ (fun ξ => (fderiv ℝ (fun ξ => (fderiv ℝ e.F ξ) ((vel e.Φ ξ) (dir fun i => !bitsOf (↑v) i))) ξ) ((vel e.Φ ξ) (dir fun i => !bitsOf (↑v) i))) = fun ξ => (fderiv ℝ (fun ξ => (fderiv ℝ e.F ξ) ((vel e.Φ ξ) (dir (bitsOf ↑v)))) ξ) ((vel e.Φ ξ) (dir (bitsOf ↑v))) -/ simp [dir_not]⟩

variable {b v : ℕ} {q : Idx} {ξ : V}

#pace "An.Checks.valid An.mulAt_partOp An.partOp_three An.term_part An.term_pair An.InCell.den_pos An.Checks.term_eq An.Checks.claim_eq An.Checks.form_mirror An.Checks.signed An.dpart_tjet An.exists_ctl"
theorem N_gaps (k n : ℕ) (z : ℕ → ℝ) :
    (frameOf b).N k n (gaps fun c => z c) = (∑ i ∈ range 5, ge_N b k n i * (z i - z (i + 1))) / ge_dN b k := by
  simp [frameOf, gaps_apply, sum_range, div_eq_inv_mul]

#pace "An.mulAt_partOp An.partOp_three An.term_part An.term_pair An.InCell.den_pos An.Checks.term_eq An.Checks.claim_eq An.Checks.form_mirror An.Checks.signed An.dpart_tjet An.exists_ctl An.N_gaps"
theorem dir_bitsOf (v : ℕ) : dir (bitsOf v) = gaps fun c => ge_bit v c := congrArg gaps (funext fun c => by
  --> ⊢ (if bitsOf v c = true then 1 else 0) = ↑(ge_bit v ↑c)
  obtain h | h := Nat.mod_two_eq_zero_or_one (v / 2 ^ c.1) <;> simp [bitsOf, ge_bit, h])

#pace "An.partOp_three An.term_part An.term_pair An.InCell.den_pos An.Checks.term_eq An.Checks.claim_eq An.Checks.form_mirror An.Checks.signed An.dpart_tjet An.exists_ctl An.N_gaps An.dir_bitsOf"
theorem X_corner (m : ℕ) : XOf b (fun k => (m / 2 ^ k.1 % 2 : ℕ)) = ge_dD⁻¹ • fun c : Fin 6 => ge_vertex b m c := by
  ext
  --> x✝ : Fin 6  ⊢ XOf b (fun k => ↑(m / 2 ^ ↑k % 2)) x✝ = (ge_dD⁻¹ • fun c => ge_vertex b m ↑c) x✝
  simp [XOf, ge_vertex, prod_range, div_eq_inv_mul, ge_bit]

#pace "An.term_part An.term_pair An.InCell.den_pos An.Checks.term_eq An.Checks.claim_eq An.Checks.form_mirror An.Checks.signed An.dpart_tjet An.exists_ctl An.N_gaps An.dir_bitsOf An.X_corner"
theorem X_update (η : V) (k : Fin 5) (t : ℝ) : XOf b (update η k t) = (1 - t) • XOf b (update η k 0) + t • XOf b (update η k 1) := by
  have (m : ℕ) := multiAffine_prod (fun j x => x ^ ge_bit m j) (fun j t => by
    --> m : ℕ;  j : Fin 5  ⊢ t ^ ge_bit m ↑j = (1 - t) * 0 ^ ge_bit m ↑j + t * 1 ^ ge_bit m ↑j
    obtain h | h := Nat.mod_two_eq_zero_or_one (m / 2 ^ j.1) <;> simp [ge_bit, h]) η k t
  --> this : ∀ (m : ℕ), (fun η => ∏ j, η j ^ ge_bit m ↑j) (update η k t) = (1 - t) * (fun η => ∏ j, η j ^ ge_bit m ↑j) (update η k 0) + t * (fun η => ∏ j, η j ^ ge_bit m ↑j) (update η k 1)
  ext
  --> x✝ : Fin 6
  --> ⊢ XOf b (update η k t) x✝ = ((1 - t) • XOf b (update η k 0) + t • XOf b (update η k 1)) x✝
  simp only [XOf, this, Pi.add_apply, Pi.smul_apply, smul_eq_mul, sum_div, mul_sum, ← sum_add_distrib]
  --> ⊢ ∑ i ∈ range 32, ge_X b i ↑x✝ * ((1 - t) * ∏ j, update η k 0 j ^ ge_bit i ↑j + t * ∏ j, update η k 1 j ^ ge_bit i ↑j) / ge_dD = ∑ x ∈ range 32, ((1 - t) * ((ge_X b x ↑x✝ * ∏ j, update η k 0 j ^ ge_bit x ↑j) / ge_dD) + t * ((ge_X b x ↑x✝ * ∏ j, update η k 1 j ^ ge_bit x ↑j) / ge_dD))
  exact sum_congr rfl fun _ _ => by ring

namespace Checks
variable (H : Checks)
include H

#pace "An.term_pair An.InCell.den_pos An.Checks.term_eq An.Checks.claim_eq An.Checks.form_mirror An.Checks.signed An.dpart_tjet An.exists_ctl An.N_gaps An.dir_bitsOf An.X_corner An.X_update"
theorem tjet_const {n : ℕ} {k q : Fin n → ℕ} {ξ : Fin n → ℝ} (I : ∀ i, InPiece (k i) (q i) (ξ i)) (a : ℝ) (α) :
    tjet (fun J => if ∑ i, J i = 0 then a else 0) q α ξ = if α = 0 then a else 0 := by
  rw [tjet, ten_const]
  --> ⊢ a * ∏ i, bas (q i) (α i) (ξ i) 0 = if α = 0 then a else 0
  simp [fun i => H.bas_zero (I i).ha (I i).hq, prod_boole, funext_iff]

#pace "An.InCell.den_pos An.Checks.term_eq An.Checks.claim_eq An.Checks.form_mirror An.Checks.signed An.dpart_tjet An.exists_ctl An.N_gaps An.dir_bitsOf An.X_corner An.X_update An.Checks.tjet_const"
theorem offPole (hp : b < sp_nPatch) (hq : (blockOf b).Has q) (h : ∀ i, (axesOf b i).In (q i) (ξ i)) : OffPole b ξ :=
  fun i _ => ((edge_nonneg _).trans_lt (h i).gt).ne'

#pace "An.Checks.term_eq An.Checks.claim_eq An.Checks.form_mirror An.Checks.signed An.dpart_tjet An.exists_ctl An.N_gaps An.dir_bitsOf An.X_corner An.X_update An.Checks.tjet_const An.Checks.offPole"
theorem inCell (hp : b < sp_nPatch) (hq : (blockOf b).Has q) (h : ξ ∈ ((blockOf b).cell q).box) : InCell b q ξ :=
  fun i => ⟨H, (H.axis hp i).1, hq i, h i⟩

variable (hb : b < ge_nBlock)
include hb

#pace "An.Checks.claim_eq An.Checks.form_mirror An.Checks.signed An.dpart_tjet An.exists_ctl An.N_gaps An.dir_bitsOf An.X_corner An.X_update An.Checks.tjet_const An.Checks.offPole An.Checks.inCell"
theorem frame_ok : (frameOf b).Ok := by
  have hD := H.home.2.2.2
  --> hD : 0 < ge_dD
  have hN := @H.dN b (H.block_lt hb)
  --> hN : ∀ {k : ℕ}, k < 6 → 0 < ge_dN b k
  have ext {k n : ℕ} {f : V → ℝ} (hf : MultiAffine f)
      (h : ∀ m < 32, ge_form b k n m / ge_dD / ge_dN b k = f fun k => (m / 2 ^ k.1 % 2 : ℕ)) : ∀ ξ, (frameOf b).aff k n ξ = f ξ := by
    refine MultiAffine.ext (fun η j t => ?_) hf fun m hm => .trans ?_ (h m hm)
    --> η : Fin 5 → ℝ;  j : Fin 5;  t : ℝ
    --> ⊢ (frameOf b).aff k n (update η j t) = (1 - t) * (frameOf b).aff k n (update η j 0) + t * (frameOf b).aff k n (update η j 1)
    · simp only [Frame.aff, Frame.Φ, frameOf_X, X_update η j t, map_add, map_smul, smul_eq_mul]
      --> ⊢ (1 - t) * ((frameOf b).N k n) (gaps (XOf b (update η j 0))) + t * ((frameOf b).N k n) (gaps (XOf b (update η j 1))) - (frameOf b).c k n = (1 - t) * (((frameOf b).N k n) (gaps (XOf b (update η j 0))) - (frameOf b).c k n) + t * (((frameOf b).N k n) (gaps (XOf b (update η j 1))) - (frameOf b).c k n)
      ring
    --> m : ℕ;  hm : m < 32
    --> ⊢ ((frameOf b).aff k n fun k => ↑(m / 2 ^ ↑k % 2)) = ge_form b k n m / ge_dD / ge_dN b k
    · simp only [Frame.aff, Frame.Φ, frameOf_X, frameOf_c, X_corner, map_smul, N_gaps k n (ge_vertex b m), ge_form, smul_eq_mul]
      --> ⊢ ge_dD⁻¹ * ((∑ i ∈ range 5, ge_N b k n i * (ge_vertex b m i - ge_vertex b m (i + 1))) / ge_dN b k) - ge_N b k n 5 / ge_dN b k = (∑ i ∈ range 5, ge_N b k n i * (ge_vertex b m i - ge_vertex b m (i + 1)) - ge_dD * ge_N b k n 5) / ge_dD / ge_dN b k
      field_simp
  have den (k : Fin 5) (g : ℝ → ℝ) (hg : ∀ t, g t = (1 - t) * g 0 + t * g 1) : MultiAffine fun ξ => denAt b k 1 ξ * g (ξ k) := by
    have := multiAffine_prod (fun j x => ge_fac (sp_famOf b j) (ge_sc b k 1 j) x * if k = j then g x else 1) fun j t => by
      --> j : Fin 5;  t : ℝ
      --> ⊢ (ge_fac (sp_famOf b ↑j) (ge_sc b (↑k) 1 ↑j) t * if k = j then g t else 1) = (1 - t) * (ge_fac (sp_famOf b ↑j) (ge_sc b (↑k) 1 ↑j) 0 * if k = j then g 0 else 1) + t * (ge_fac (sp_famOf b ↑j) (ge_sc b (↑k) 1 ↑j) 1 * if k = j then g 1 else 1)
      split_ifs with e
      --> e : k = j  ⊢ … * g t = (1 - t) * (… * g 0) + t * (… * g 1)
      · simp [H.own hb k j (.inl (congrArg _ e)), ge_fac, ← hg]
      --> e : ¬k = j  ⊢ … * 1 = (1 - t) * (… * 1) + t * (… * 1)
      · unfold ge_fac ge_lin
        split_ifs <;> ring
    --> this : MultiAffine fun η => ∏ j, ge_fac (sp_famOf b ↑j) (ge_sc b (↑k) 1 ↑j) (η j) * if k = j then g (η j) else 1
    simpa only [prod_mul_distrib, Fintype.prod_ite_eq, denAt] using this
  refine ⟨by unfold frameOf XOf; fun_prop, fun k => ext (by simpa using den k (fun _ => -1) (by simp; grind)) fun m hm => ?_,
    fun k => ext (den k (·) (by simp)) fun m hm => ?_, ext (fun η j t => by simp [X_update η j t, add_comm]) fun m hm => ?_⟩
  --> k : Fin 5;  m : ℕ;  hm : m < 32
  --> ⊢ ge_form b (↑k) 1 m / ge_dD / ge_dN b ↑k = -(frameOf b).den k fun k => ↑(m / 2 ^ ↑k % 2)
  iterate 2
    simp only [(H.forms hb k hm).1, (H.forms hb k hm).2.1, frameOf_den, denAt, prod_range, ge_bit]
    field_simp [(hN (k.2.trans (by decide))).ne']
  --> m : ℕ;  hm : m < 32
  --> ⊢ ge_form b 5 0 m / ge_dD / ge_dN b 5 = -mean ((frameOf b).X fun k => ↑(m / 2 ^ ↑k % 2))
  rw [frameOf_X, X_corner, map_smul, mean_apply, ← sum_range, eq_div_of_mul_eq (hN (by decide)).ne' (H.forms hb 0 hm).2.2, smul_eq_mul]
  --> ⊢ ge_form b 5 0 m / ge_dD / ge_dN b 5 = -(ge_dD⁻¹ * (-6 * ge_form b 5 0 m / ge_dN b 5 / 6))
  ring

#pace "An.Checks.form_mirror An.Checks.signed An.dpart_tjet An.exists_ctl An.N_gaps An.dir_bitsOf An.X_corner An.X_update An.Checks.tjet_const An.Checks.offPole An.Checks.inCell An.Checks.frame_ok"
theorem form_slack (I : InCell b q ξ) (h0 : OffPole b ξ) (hv : v < 32) : form b q ξ v = ((blockOf b).cell q).slack (bitsOf v) ξ := by
  have ok := H.frame_ok hb
  --> ok : (frameOf b).Ok
  have good : (frameOf b).Good ξ := fun k => I.den_pos h0 k 1
  have fam (i : Fin 5) : sp_famOf b i ≠ 0 := by simp [H.fam_eq_zero (H.block_lt hb), hb.not_ge]
  have num (k n : ℕ) : (frameOf b).N k n (dir (bitsOf v)) = ge_num b v k n / ge_dN b k := by
    rw [dir_bitsOf, N_gaps k n fun c => ge_bit v c, ge_num, if_neg hv.ne]
  simp only [Elt.slack, Elt.D2, Elt.D1, Block.cell, blockOf, ok.drift_eq good (contDiff_tjet ..), ok.pd_pd_eq good (contDiff_tjet ..),
    dpart_tjet, zero_add, num, Frame.fld, frameOf_den, frameOf_c]
  have jet (α : Idx) : jetAt b q α ξ = tjet (coefF b) q α ξ - if α = 0 then ge_N b 5 0 5 / ge_dN b 5 else 0 := by
    rw [← H.tjet_const I _ α, jetAt, CF_block hb, ten_sub]
    --> ⊢ ((ten (coefF b) fun i => fbas (sp_famOf b ↑i) (q i) (α i) (ξ i)) - ten (fun J => if ∑ i, J i = 0 then ge_N b 5 0 5 / ge_dN b 5 else 0) fun i => fbas (sp_famOf b ↑i) (q i) (α i) (ξ i)) = tjet (coefF b) q α ξ - tjet (fun J => if ∑ i, J i = 0 then ge_N b 5 0 5 / ge_dN b 5 else 0) q α ξ
    unfold fbas
    --> ⊢ ((ten (coefF b) fun i j => if sp_famOf b ↑i = 0 then if j = α i then 1 else 0 else bas (q i) (α i) (ξ i) j) - ten … fun i j => if sp_famOf b ↑i = 0 then if j = α i then 1 else 0 else bas (q i) (α i) (ξ i) j) = …
    simp [tjet, fam]
  let P (v : ℕ) (i : Fin 5) (n : Fin 2) := ge_num b v i n / ge_dN b i * ξ i ^ n.1 * (denAt b i 1 ξ)⁻¹
  rw [form, ge_nRaw, if_pos hb]
  generalize hf : (fun r => ge_rawNum b v r / ge_rawDen b r * termAt b q ξ (ge_raw b r)) = f
  --> f : ℕ → ℝ;  hf : (fun r => ge_rawNum b v r / ge_rawDen b r * termAt b q ξ (ge_raw b r)) = f  ⊢ (long)
  unfold ge_raw ge_rawNum ge_rawDen at hf
  simp only [hb.not_ge, if_false] at hf
  have T0 : f 120 = tjet (coefF b) q 0 ξ - ge_N b 5 0 5 / ge_dN b 5 := by simp [← hf, termAt, mulAt, jet, ← Pi.zero_def]
  have T1 (i : Fin 5) (n : Fin 2) : f (10 * 10 + (i * 2 + n)) = -P 32 i n * tjet (coefF b) q (Pi.single i 1) ξ := by
    generalize hr : 10 * 10 + (i.1 * 2 + n) = r
    --> r : ℕ;  hr : 10 * 10 + (↑i * 2 + ↑n) = r  ⊢ f r = -P 32 i n * tjet (coefF b) q (Pi.single i 1) ξ
    have : ¬r < 100 ∧ r < 110 ∧ r < 120 ∧ r % 10 / 2 = i ∧ r % 2 = n := by omega
    simp [← hf, ↓this, term_part, jet, P]
    --> ⊢ -ge_num b 32 ↑i ↑n / ge_dN b ↑i * (ξ i ^ ↑n * (denAt b (↑i) 1 ξ)⁻¹ * tjet (coefF b) q (Pi.single i 1) ξ) = -(ge_num b 32 ↑i ↑n / ge_dN b ↑i * ξ i ^ ↑n * (denAt b (↑i) 1 ξ)⁻¹ * tjet (coefF b) q (Pi.single i 1) ξ)
    ring
  have T2 (i : Fin 5) (n : Fin 2) : f (11 * 10 + (i * 2 + n)) =
      -P v i n * (2 * ge_num b v i 1 / ge_dN b i / denAt b i 1 ξ) * tjet (coefF b) q (Pi.single i 1) ξ := by
    generalize hr : 11 * 10 + (i.1 * 2 + n) = r
    --> r : ℕ;  hr : 11 * 10 + (↑i * 2 + ↑n) = r
    --> ⊢ f r = -P v i n * (2 * ge_num b v (↑i) 1 / ge_dN b ↑i / denAt b (↑i) 1 ξ) * tjet (coefF b) q (Pi.single i 1) ξ
    have : ¬r < 100 ∧ ¬r < 110 ∧ r < 120 ∧ r % 10 / 2 = i ∧ r % 2 = n := by omega
    simp [← hf, ↓this, term_pair, jet, P, show denAt b i 0 ξ = denAt b i 1 ξ by simp [denAt, ge_sc, fam]]
    --> ⊢ -(2 * ge_num b v ↑i ↑n * ge_num b v (↑i) 1) / (ge_dN b ↑i * ge_dN b ↑i) * (ξ i ^ ↑n * (denAt b (↑i) 1 ξ)⁻¹ * (denAt b (↑i) 1 ξ)⁻¹ * tjet (coefF b) q (Pi.single i 1) ξ) = -(ge_num b v ↑i ↑n / ge_dN b ↑i * ξ i ^ ↑n * (denAt b (↑i) 1 ξ)⁻¹ * … * tjet (coefF b) q (Pi.single i 1) ξ)
    ring
  have T3 (i k : Fin 5) (n m : Fin 2) : f ((k * 2 + m) * 10 + (i * 2 + n)) =
      -P v i n * P v k m * tjet (coefF b) q (Pi.single i 1 + Pi.single k 1) ξ := by
    generalize hr : (k.1 * 2 + m) * 10 + (i * 2 + n) = r
    --> r : ℕ;  hr : (↑k * 2 + ↑m) * 10 + (↑i * 2 + ↑n) = r
    --> ⊢ f r = -P v i n * P v k m * tjet (coefF b) q (Pi.single i 1 + Pi.single k 1) ξ
    have : r < 100 ∧ r < 120 ∧ r % 10 / 2 = i ∧ r % 2 = n ∧ r / 20 = k ∧ r / 10 % 2 = m := by omega
    simp [← hf, ↓this, term_pair, jet, P]
    --> ⊢ -(ge_num b v ↑i ↑n * ge_num b v ↑k ↑m) / (ge_dN b ↑i * ge_dN b ↑k) * (ξ i ^ ↑n * (denAt b (↑i) 1 ξ)⁻¹ * (ξ k ^ ↑m * (denAt b (↑k) 1 ξ)⁻¹) * …) = -(ge_num b v ↑i ↑n / ge_dN b ↑i * ξ i ^ ↑n * (denAt b (↑i) 1 ξ)⁻¹ * (ge_num b v ↑k ↑m / ge_dN b ↑k * ξ k ^ ↑m * (denAt b (↑k) 1 ξ)⁻¹) * tjet (coefF b) q (Pi.single i 1 + Pi.single k 1) ξ)
    ring
  rw [sum_range_succ, sum_range_mul' 12 10, sum_comm, sum_range_mul' 5 2, T0, sub_sub (_ - _), ← sum_add_distrib,
    sub_eq_neg_add (_ - _), ← sum_neg_distrib, sum_range]
  refine congrArg (· + _) (sum_congr rfl fun i _ => ?_)
  --> i : Fin 5;  x✝ : i ∈ univ  ⊢ (long)
  simp only [sum_range_succ _ 11, sum_range_succ _ 10, sum_range_mul' 5 2]
  simp only [sum_range, T1, T2, T3]
  simp only [Fin.sum_univ_five, Fin.sum_univ_two, P, Fin.val_zero, Fin.val_one, ge_num.eq_1 b 32, if_true]
  ring

#pace "An.Checks.signed An.dpart_tjet An.exists_ctl An.N_gaps An.dir_bitsOf An.X_corner An.X_update An.Checks.tjet_const An.Checks.offPole An.Checks.inCell An.Checks.frame_ok An.Checks.form_slack"
theorem collapsed {i : Fin 5} (h : (blockOf b).apex i) (hξ : ξ i = 0) : ((blockOf b).cell q).Collapsed i ξ := by
  obtain ⟨h5, ne, h⟩ := H.child hb i h
  --> h5 : ge_child b ↑i < 5;  ne : ge_child b ↑i ≠ ↑i
  --> h : ∀ m < 32, ∀ c < 6, ge_X b m c = 0 ∨ ge_bit m ↑i ≠ 0 ∨ ge_bit m (ge_child b ↑i) = 0
  have ne : ⟨_, h5⟩ ≠ i := Fin.ne_of_val_ne ne
  --> ne : ⟨ge_child b ↑i, h5⟩ ≠ i
  refine Elt.collapsed_of_const ne ((H.frame_ok hb).smoothΦ.differentiable two_ne_zero ξ) fun t => congrArg gaps (funext fun c => ?_)
  --> t : ℝ;  c : Fin 6  ⊢ (frameOf b).X (update ξ ⟨ge_child b ↑i, h5⟩ t) c = (frameOf b).X ξ c
  rw [frameOf_X, XOf, XOf, sum_congr rfl fun m hm => ?_]
  --> m : ℕ;  hm : m ∈ range 32
  --> ⊢ ge_X b m ↑c * ∏ j, update ξ ⟨ge_child b ↑i, h5⟩ t j ^ ge_bit m ↑j = ge_X b m ↑c * ∏ j, ξ j ^ ge_bit m ↑j
  obtain h | h | h := h m (mem_range.1 hm) c c.2
  --> h : ge_X b m ↑c = 0
  · simp [h]
  --> h : ge_bit m ↑i ≠ 0
  · rw [prod_eq_zero (mem_univ i), prod_eq_zero (mem_univ i)] <;> simp [hξ, h, ne.symm]
  --> h : ge_bit m (ge_child b ↑i) = 0
  · exact congrArg _ (prod_congr rfl fun j _ => by by_cases e : j = ⟨_, h5⟩ <;> simp [e, h])

#pace "An.dpart_tjet An.exists_ctl An.N_gaps An.dir_bitsOf An.X_corner An.X_update An.Checks.tjet_const An.Checks.offPole An.Checks.inCell An.Checks.frame_ok An.Checks.form_slack An.Checks.collapsed"
theorem growth (hq : (blockOf b).Has q) : ∃ C, ∀ ξ ∈ ((blockOf b).cell q).box, |top ((frameOf b).Φ ξ) - (blockOf b).F q ξ| ≤ C := by
  have hp := H.block_lt hb
  --> hp : b < sp_nPatch
  obtain ⟨C, hC⟩ := (isCompact_Icc (a := fun i => edgeOf (q i) false) (b := fun i => edgeOf (q i) true)).exists_bound_of_continuousOn
    (f := fun ξ c => XOf b ξ c - tjet (coefF b) q 0 ξ) (ContDiff.continuous (𝕜 := ℝ) (n := 2) (by unfold XOf; fun_prop)).continuousOn
  --> C : ℝ
  --> hC : ∀ x ∈ Set.Icc (fun i => edgeOf (q i) false) fun i => edgeOf (q i) true, ‖fun c => XOf b x c - tjet (coefF b) q 0 x‖ ≤ C
  refine ⟨C, fun ξ hξ => ?_⟩
  --> ξ : V;  hξ : ξ ∈ ((blockOf b).cell q).box
  have I := H.inCell hp hq hξ
  --> I : InCell b q ξ
  let η (i : Fin 5) := min (ξ i) (edgeOf (q i) true)
  have tail (i : Fin 5) : η i = ξ i ∨ _ := (I i).le.imp_left fun h => min_eq_left (by simp [edgeOf, h])
  --> tail : ∀ (i : Fin 5), η i = ξ i ∨ ge_inf (sp_famOf b ↑i) = 1 ∧ q i = 2 * sp_famOf b ↑i + 1
  have ge (i : Fin 5) : edgeOf (q i) false ≤ η i := le_min (I i).ge ((axis_ok _).lt _ (hq i)).le
  replace hC (c : Fin 6) := abs_le.1 ((norm_le_pi_norm _ c).trans (hC η ⟨ge, fun i => min_le_right ..⟩))
  --> hC : ∀ (c : Fin 6), -C ≤ XOf b η c - tjet (coefF b) q 0 η ∧ XOf b η c - tjet (coefF b) q 0 η ≤ C
  have hT : tjet (coefF b) q 0 η = tjet (coefF b) q 0 ξ := ten_congr _ _ fun i j _ =>
    (tail i).elim (fun h => by rw [h]) fun h => by simp only [h.2, bas_tail]
  have mono (m : ℕ) (hm : m ∈ range 32) (c : Fin 6) : ∏ j, η j ^ ge_bit m j = ∏ j, ξ j ^ ge_bit m j ∨ ge_X b m 0 = 0 ∧ ge_X b m c ≤ 0 := by
    refine or_iff_not_imp_right.2 fun hn => prod_congr rfl fun i _ => (tail i).elim (fun h => by rw [h]) fun h => ?_
    --> hn : ¬(ge_X b m 0 = 0 ∧ ge_X b m ↑c ≤ 0);  i : Fin 5;  x✝ : i ∈ univ
    --> h : ge_inf (sp_famOf b ↑i) = 1 ∧ q i = 2 * sp_famOf b ↑i + 1  ⊢ η i ^ ge_bit m ↑i = ξ i ^ ge_bit m ↑i
    simp [not_not.1 fun e => hn (H.ray hb i h.1 (mem_range.1 hm) e c)]
  have h0 : XOf b ξ 0 = XOf b η 0 := by
    rw [XOf, XOf, sum_congr rfl fun m hm => ?_]
    --> m : ℕ;  hm : m ∈ range 32
    --> ⊢ ge_X b m ↑0 * ∏ j, ξ j ^ ge_bit m ↑j = ge_X b m ↑0 * ∏ j, η j ^ ge_bit m ↑j
    obtain h | h := mono m hm 0 <;> simp [h]
  have h1 (c : Fin 6) : XOf b ξ c ≤ XOf b η c :=
    div_le_div_of_nonneg_right (sum_le_sum fun m hm => (mono m hm c).elim (fun h => by rw [h]) fun h =>
      have (i : Fin 5) := (edge_nonneg _).trans (ge i)
      mul_le_mul_of_nonpos_left (prod_le_prod (fun i _ => pow_nonneg (this i) _) fun i _ => pow_le_pow_left₀ (this i) (min_le_left ..) _) h.2)
      H.home.2.2.2.le
  rw [abs_sub_le_iff, sub_le_iff_le_add, sub_le_comm]
  --> ⊢ top ((frameOf b).Φ ξ) ≤ C + (blockOf b).F q ξ ∧ (blockOf b).F q ξ - C ≤ top ((frameOf b).Φ ξ)
  refine ⟨ciSup_le fun c => ?_, le_trans ?_ (le_top _ 0)⟩ <;> simp only [Frame.Φ, tox_gaps, blockOf, Frame.F, mean_apply, frameOf_X]
  --> c : Fin 6  ⊢ XOf b ξ c - (∑ j, XOf b ξ j) / 6 ≤ C + (tjet (coefF b) q 0 ξ - (∑ j, XOf b ξ j) / 6)
  · linarith [(hC c).2, h1 c]
  --> ⊢ tjet (coefF b) q 0 ξ - (∑ j, XOf b ξ j) / 6 - C ≤ XOf b ξ 0 - (∑ j, XOf b ξ j) / 6
  · linarith [(hC 0).1]

#pace "An.exists_ctl An.N_gaps An.dir_bitsOf An.X_corner An.X_update An.Checks.tjet_const An.Checks.offPole An.Checks.inCell An.Checks.frame_ok An.Checks.form_slack An.Checks.collapsed An.Checks.growth"
theorem second (hq : (blockOf b).Has q) (s : Ctl) : ∃ Q, ContinuousOn Q ((blockOf b).cell q).box ∧
    ∀ ξ ∈ ((blockOf b).cell q).box, Reg (frameOf b).Φ ξ → sign isUpper * ((blockOf b).cell q).D2 (dir s) ξ ≤ Q ξ := by
  have hp := H.block_lt hb
  --> hp : b < sp_nPatch
  obtain ⟨v, hv, e⟩ := exists_ctl ((blockOf b).cell q) s
  --> v : ℕ;  hv : v < 32;  e : ((blockOf b).cell q).D2 (dir s) = ((blockOf b).cell q).D2 (dir (bitsOf v))
  have w (ξ : V) (hξ : ξ ∈ ((blockOf b).cell q).box) := (prod_pos (s := univ) fun i _ => (H.inCell hp hq hξ i).weight_pos).ne'
  --> w : ∀ ξ ∈ ((blockOf b).cell q).box, ∏ i, weightAt (sp_famOf b ↑i) (ξ i) ≠ 0
  have c (v : ℕ) : Continuous fun ξ : V => (patchAt b).claim v fun i => ptAt (q i) (ξ i) := by
    simp only [Pos.Patch.claim, Pos.Family.G, ptAt]
    --> ⊢ Continuous fun ξ => ∑ t ∈ range (patchAt b).nT, (patchAt b).K v t * ∑ J ∈ (patchAt b).modes, (patchAt b).C J * ∏ i, ∑ k ∈ range (((patchAt b).ax i).nPow 0), ((patchAt b).ax i).g 0 ((patchAt b).op t i) (J i) k * loc (q i) (ξ i) ^ k
    fun_prop
  refine ⟨_, ((c 0).sub (c v)).continuousOn.div (by unfold weightAt ge_lin; fun_prop) w, fun ξ hξ reg => ?_⟩
  --> ξ : V;  hξ : ξ ∈ ((blockOf b).cell q).box;  reg : Reg (frameOf b).Φ ξ
  --> ⊢ … ≤ (((fun ξ => (patchAt b).claim 0 fun i => ptAt (q i) (ξ i)) - fun ξ => (patchAt b).claim v fun i => ptAt (q i) (ξ i)) / fun x => ∏ i, weightAt (sp_famOf b ↑i) (x i)) ξ
  have I := H.inCell hp hq hξ
  --> I : InCell b q ξ
  have h0 : OffPole b ξ := fun i h e => by
    --> i : Fin 5;  h : ge_pole (sp_famOf b ↑i) = 1;  e : ξ i = 0  ⊢ False
    obtain ⟨a, ha, -, (h : fderiv ℝ (frameOf b).Φ ξ a = 0)⟩ := H.collapsed (q := q) hb h e
    --> a : V;  ha : a ≠ 0;  h : (fderiv ℝ (frameOf b).Φ ξ) a = 0
    exact ha (by rw [← reg.vel_fderiv a, h, map_zero])
  have (v : ℕ) (hv : v < 32) := H.form_slack hb I h0 hv ▸ H.claim_eq hp I h0 (hv.trans_eq (if_pos hb).symm)
  --> this : ∀ v < 32, ((patchAt b).claim v fun i => ptAt (q i) (ξ i)) = (∏ i, weightAt (sp_famOf b ↑i) (ξ i)) * (sign isUpper * ((blockOf b).cell q).slack (bitsOf v) ξ)
  refine (eq_div_of_mul_eq (w ξ hξ) ?_).le
  --> ⊢ … * ∏ i, weightAt (sp_famOf b ↑i) (ξ i) = … ξ
  simp only [Pi.sub_apply, this v hv, this 0 hv.pos, e, Elt.slack,
    show ((blockOf b).cell q).D2 (dir (bitsOf 0)) ξ = 0 by simp [Elt.D2, pd, dir_bitsOf, ge_bit]]
  ring

#pace "An.N_gaps An.dir_bitsOf An.X_corner An.X_update An.Checks.tjet_const An.Checks.offPole An.Checks.inCell An.Checks.frame_ok An.Checks.form_slack An.Checks.collapsed An.Checks.growth An.Checks.second"
theorem block_ok (pos : (patchAt b).Positive) : (blockOf b).Ok isUpper 0 := by
  have hp := H.block_lt hb
  --> hp : b < sp_nPatch
  have ok := H.frame_ok hb
  --> ok : (frameOf b).Ok
  have ha (i : Fin 5) := (H.axis hp i).1
  --> ha : ∀ (i : Fin 5), sp_famOf b ↑i < sp_nFam
  have reg {q ξ} (hq) (hξ) (h : OffPole b ξ) := ok.reg fun k => (H.inCell (q := q) hp hq hξ).den_pos h k 1
  --> reg : ∀ {q : Idx} {ξ : V}, (blockOf b).Has q → ξ ∈ ((blockOf b).cell q).box → OffPole b ξ → Reg (frameOf b).Φ ξ
  refine ⟨fun i => axis_ok _, fun q hq => ?_, fun q hq ξ hξ h => reg hq hξ fun i hi => (h i hi).trans_eq (tip_false _),
    fun q _ i h ξ e => H.collapsed hb h (e.trans (tip_false _)), fun q hq i hi ξ (hξ : ξ i = edgeOf _ _) => ?_⟩
  --> q : Fin 5 → ℕ;  hq : (blockOf b).Has q  ⊢ Elt.Ok isUpper 0 ((blockOf b).cell q)
  · refine ⟨fun i => (axis_ok _).lt _ (hq i), fun ξ _ => ok.smoothΦ.contDiffAt,
      fun ξ _ => ((contDiff_tjet ..).sub (mean.contDiff.comp ok.smooth)).contDiffAt, fun ξ h => reg hq h.mem (H.offPole hp hq h),
      fun i e h => ?_, (H.growth hb hq).imp fun C h ξ hξ => ?_, H.second hb hq, fun ξ h => ?_⟩
    --> i : Fin 5;  e : Bool;  h : ¬((blockOf b).cell q).has i e
    --> ⊢ ∃ f, Continuous f ∧ ∀ ξ ∈ ((blockOf b).cell q).box, sign e * ξ i ≤ f (((blockOf b).cell q).Φ ξ)
    · obtain ⟨hi, rfl, -⟩ := not_not.1 h
      --> hi : ((blockOf b).ax i).inf;  h : ¬((blockOf b).cell q).has i true
      --> ⊢ ∃ f, Continuous f ∧ ∀ ξ ∈ ((blockOf b).cell q).box, sign true * ξ i ≤ f (((blockOf b).cell q).Φ ξ)
      refine ⟨fun y => (frameOf b).N i 0 y - (frameOf b).c i 0, by fun_prop, fun ξ _ => ((ok.num i ξ).trans ?_).ge⟩
      --> ξ : V;  x✝ : ξ ∈ ((blockOf b).cell q).box  ⊢ (frameOf b).den i ξ * ξ i = sign true * ξ i
      simp [denAt, H.own hb i _ (.inr hi), ge_fac]
    --> C : ℝ;  h : ∀ ξ ∈ ((blockOf b).cell q).box, |top ((frameOf b).Φ ξ) - (blockOf b).F q ξ| ≤ C;  ξ : V
    --> hξ : ξ ∈ ((blockOf b).cell q).box
    --> ⊢ sign isUpper * top (((blockOf b).cell q).Φ ξ) ≤ sign isUpper * ((blockOf b).cell q).F ξ + C
    · rw [← sub_le_iff_le_add', ← mul_sub]
      --> ⊢ sign isUpper * (top (((blockOf b).cell q).Φ ξ) - ((blockOf b).cell q).F ξ) ≤ C
      exact (sign_mul_le _ _).trans (h ξ hξ)
    --> ξ : V;  h : ((blockOf b).cell q).Inside ξ
    --> ⊢ if isUpper = true then ∀ (s : Ctl), -0 ≤ ((blockOf b).cell q).slack s ξ else ∃ s, ((blockOf b).cell q).slack s ξ ≤ 0
    · have I := H.inCell hp hq h.mem
      --> I : InCell b q ξ
      have h0 := H.offPole hp hq h
      --> h0 : OffPole b ξ
      have (v : ℕ) := H.signed (v := v) hp pos I h0
      --> this : ∀ v < sp_nOut b, ∃ w < sp_nOut b, (ge_upper = 1 → w = v) ∧ 0 < sign isUpper * form b q ξ w
      simp +contextual only [sp_nOut, if_pos hb, ← exists_prop, H.form_slack hb I h0] at this
      --> this : ∀ v < 32, ∃ w, ∃ (_ : w < 32) (_ : ge_upper = 1 → w = v), 0 < sign isUpper * ((blockOf b).cell q).slack (bitsOf w) ξ
      by_cases up : ge_upper = 1 <;> simp [isUpper, up] at this ⊢
      --> up : ge_upper = 1;  this : ∀ v < 32, v < 32 ∧ 0 < ((blockOf b).cell q).slack (bitsOf v) ξ
      --> ⊢ ∀ (s : Ctl), 0 ≤ ((blockOf b).cell q).slack s ξ
      · intro s
        --> s : Ctl
        obtain ⟨v, hv, e⟩ := exists_ctl ((blockOf b).cell q) s
        --> v : ℕ;  hv : v < 32;  e : ((blockOf b).cell q).D2 (dir s) = ((blockOf b).cell q).D2 (dir (bitsOf v))
        rw [Elt.slack, e]
        --> ⊢ 0 ≤ ((blockOf b).cell q).F ξ - ((blockOf b).cell q).D1 (((blockOf b).cell q).Φ ξ) ξ - ((blockOf b).cell q).D2 (dir (bitsOf v)) ξ
        exact (this v hv).2.le
      --> up : ¬ge_upper = 1;  this : ∀ v < 32, ∃ w < 32, ((blockOf b).cell q).slack (bitsOf w) ξ < 0
      --> ⊢ ∃ s, ((blockOf b).cell q).slack s ξ ≤ 0
      · obtain ⟨v, -, this⟩ := this 0 (by decide)
        --> v : ℕ;  this : ((blockOf b).cell q).slack (bitsOf v) ξ < 0
        exact ⟨_, this.le⟩
  --> q : Fin 5 → ℕ;  hq : (blockOf b).Has q;  i : Fin 5;  hi : ((blockOf b).ax i).Has (q i + 1);  ξ : V
  --> hξ : ξ i = edgeOf (q i) true  ⊢ (blockOf b).Same q (update q i (q i + 1)) ξ
  · have (α : Idx) (h : α i < 2) : tjet (coefF b) (update q i (q i + 1)) α ξ = tjet (coefF b) q α ξ := ten_congr _ _ fun k j hj => by
      --> α : Idx;  h : α i < 2;  k : Fin 5;  j : ℕ;  hj : j < 256
      --> ⊢ bas (update q i (q i + 1) k) (α k) (ξ k) j = bas (q k) (α k) (ξ k) j
      by_cases e : k = i
      --> e : k = i
      · obtain ⟨inf, e'⟩ : ge_inf (sp_famOf b i) = 1 ∧ q i = 2 * sp_famOf b i := by have := has_iff.1 hi; have := has_iff.1 (hq i); /-> this✝ : q i + 1 = 2 * sp_famOf b ↑i ∨ ge_inf (sp_famOf b ↑i) = 1 ∧ q i + 1 = 2 * sp_famOf b ↑i + 1;  this : q i = 2 * sp_famOf b ↑i ∨ ge_inf (sp_famOf b ↑i) = 1 ∧ q i = 2 * sp_famOf b ↑i + 1 -/ omega
        rw [e, update_self, hξ, e', H.bas_knot (ha i) inf (by omega) hj]
        --> ⊢ bas (2 * sp_famOf b ↑i) (α i) 1 j = bas (2 * sp_famOf b ↑i) (α i) (edgeOf (2 * sp_famOf b ↑i) true) j
        simp [edgeOf]
      --> e : ¬k = i
      · rw [update_of_ne e]
    refine ⟨rfl, congrArg (· - _) (this 0 two_pos), rfl, ContinuousLinearMap.ext fun a => ?_⟩
    --> a : V  ⊢ (fderiv ℝ ((blockOf b).F (update q i (q i + 1))) ξ) a = (fderiv ℝ ((blockOf b).F q) ξ) a
    have (k : Fin 5) := this (Pi.single k 1) (by by_cases e : i = k <;> simp [e])
    --> this : ∀ (k : Fin 5), tjet (coefF b) (update q i (q i + 1)) (Pi.single k 1) ξ = tjet (coefF b) q (Pi.single k 1) ξ
    simp only [blockOf, ok.fderiv_F (contDiff_tjet ..), dpart_tjet, zero_add, this]

end Checks
end
end An

end

section -- Geo.Face


/-! The two sides of a face are `Glued`. -/

namespace An
open Finset Function Numerics Problem
noncomputable section

variable {p : ℕ} {h : Bool} {i : Fin 5} {π : Equiv.Perm (Fin 5)} {q : Idx} {η : V}

namespace Checks
variable (H : Checks) (hp : p < sp_nPatch) (hf : ge_nBlock ≤ p)
include H hp hf

#pace "An.dir_bitsOf An.X_corner An.X_update An.Checks.tjet_const An.Checks.offPole An.Checks.inCell An.Checks.frame_ok An.Checks.form_slack An.Checks.collapsed An.Checks.growth An.Checks.second An.Checks.block_ok"
theorem jet_face (α : Idx) (h : α 0 < 256) : jetAt p q α η = tjet (fun T => CF p (Fin.cons (α 0) T)) (q ·.succ) (α ·.succ) (η ·.succ) := by
  rw [jetAt, ten_cons]
  --> ⊢ (∑ j ∈ range 256, fbas (sp_famOf p ↑0) (q 0) (α 0) (η 0) j * ten (fun T => CF p (Fin.cons j T)) fun k => fbas (sp_famOf p ↑k.succ) (q k.succ) (α k.succ) (η k.succ)) = …
  unfold fbas
  --> ⊢ (∑ j ∈ range 256, (if sp_famOf p ↑0 = 0 then if j = α 0 then 1 else 0 else bas (q 0) (α 0) (η 0) j) * ten (fun T => CF p (Fin.cons j T)) fun k j => if sp_famOf p ↑k.succ = 0 then if j = α k.succ then 1 else 0 else bas (q k.succ) (α k.succ) (η k.succ) j) = …
  simp only [H.fam_eq_zero hp]
  --> ⊢ (∑ x ∈ range 256, (if ge_nBlock ≤ p ∧ True then if x = α 0 then 1 else 0 else bas (q 0) (α 0) (η 0) x) * ten (fun T => CF p (Fin.cons x T)) fun k j => if ge_nBlock ≤ p ∧ k.succ = 0 then if j = α k.succ then 1 else 0 else …) = …
  simp [hf, h, tjet]

#pace "An.X_corner An.X_update An.Checks.tjet_const An.Checks.offPole An.Checks.inCell An.Checks.frame_ok An.Checks.form_slack An.Checks.collapsed An.Checks.growth An.Checks.second An.Checks.block_ok An.Checks.jet_face"
theorem form_kink (I : InCell p q η) : form p q η 0 = ∑ h : Bool, (∑ k, kinkPart p h.toNat q η k + ge_cf p h.toNat 5 0 / ge_dN p 5) := by
  have T0 : termAt p q η (ge_raw p 10) = 1 := by
    rw [termAt, H.jet_face hp hf _ (by simp [ge_raw, hf])]
    --> ⊢ ((∏ i, mulAt (sp_famOf p ↑i) (η i) (ge_raw p 10 ↑i)) * tjet (fun T => CF p (Fin.cons (ge_raw p 10 (↑0) 3) T)) (fun x => q x.succ) (fun x => ge_raw p 10 (↑x.succ) 3) fun x => η x.succ) = 1
    simpa [ge_raw, hf, mulAt, CF_face hf, Pi.zero_def] using
      H.tjet_const (fun k : Fin 4 => I k.succ) 1 0
  rw [form, ge_nRaw, if_neg hf.not_gt, sum_range_succ, sum_range_mul' 5 2, sum_add_distrib, sum_range, sum_comm (γ := Bool), T0]
  --> ⊢ ∑ i, ∑ j ∈ range 2, ge_rawNum p 0 (↑i * 2 + j) / ge_rawDen p (↑i * 2 + j) * termAt p q η (ge_raw p (↑i * 2 + j)) + ge_rawNum p 0 10 / ge_rawDen p 10 * 1 = ∑ y, ∑ x, kinkPart p x.toNat q η y + ∑ x, ge_cf p x.toNat 5 0 / ge_dN p 5
  refine congrArg₂ _ (sum_congr rfl fun k _ => ?_) (by simp [ge_rawNum, ge_rawDen, hf, add_div, add_comm])
  --> k : Fin 5;  x✝ : k ∈ univ
  --> ⊢ ∑ j ∈ range 2, ge_rawNum p 0 (↑k * 2 + j) / ge_rawDen p (↑k * 2 + j) * termAt p q η (ge_raw p (↑k * 2 + j)) = ∑ x, kinkPart p x.toNat q η k
  unfold ge_raw
  by_cases hk : k = 0
  --> hk : k = 0  ⊢ (long)
  · simp [sum_range_succ, hk, hf, ge_rawNum, ge_rawDen, kinkPart, rateAt, Fin.val_zero 5 ▸ term_part 0]
    --> ⊢ ge_cf p 0 0 0 / ge_dN p 0 * ((denAt p 0 1 η)⁻¹ * jetAt p q (Pi.single 0 1) η) + ge_cf p 1 0 0 / ge_dN p 0 * ((denAt p 0 2 η)⁻¹ * jetAt p q (Pi.single 0 2) η) = ge_cf p 1 0 0 / ge_dN p 0 / denAt p 0 2 η * jetAt p q (Pi.single 0 2) η + ge_cf p 0 0 0 / ge_dN p 0 / denAt p 0 1 η * jetAt p q (Pi.single 0 1) η
    ring
  --> hk : ¬k = 0  ⊢ (long)
  · have den : denAt p k 2 η = denAt p k 1 η := by simp [denAt, ge_sc, H.fam_eq_zero hp, hk]
    have (n : Fin 2) : ¬k.1 * 2 + n < 2 ∧ k.1 * 2 + n < 10 ∧ (k.1 * 2 + n) / 2 = k ∧ (k.1 * 2 + n) % 2 = n := by omega
    simp only [sum_range, ge_rawNum, ge_rawDen, this]
    simp [hk, hf, kinkPart, rateAt, term_part, den]
    ring

end Checks

namespace IsSide
variable (S : IsSide p h i π)
include S


#pace "An.X_update An.Checks.tjet_const An.Checks.offPole An.Checks.inCell An.Checks.frame_ok An.Checks.form_slack An.Checks.collapsed An.Checks.growth An.Checks.second An.Checks.block_ok An.Checks.jet_face An.Checks.form_kink"
theorem hb : (ge_block p (Bool.toNat h)) < ge_nBlock := (S.H.halves S.hp S.hf h).1

#pace "An.Checks.tjet_const An.Checks.offPole An.Checks.inCell An.Checks.frame_ok An.Checks.form_slack An.Checks.collapsed An.Checks.growth An.Checks.second An.Checks.block_ok An.Checks.jet_face An.Checks.form_kink An.IsSide.hb"
theorem normal : π i = 0 := Fin.ext ((S.hπ i).symm.trans (S.H.side S.hp S.hf h i S.hi).1)

#pace "An.Checks.offPole An.Checks.inCell An.Checks.frame_ok An.Checks.form_slack An.Checks.collapsed An.Checks.growth An.Checks.second An.Checks.block_ok An.Checks.jet_face An.Checks.form_kink An.IsSide.hb An.IsSide.normal"
theorem eq_zero (j : Fin 5) : π j = 0 ↔ j = i := by simp [← S.normal]

#pace "An.Checks.inCell An.Checks.frame_ok An.Checks.form_slack An.Checks.collapsed An.Checks.growth An.Checks.second An.Checks.block_ok An.Checks.jet_face An.Checks.form_kink An.IsSide.hb An.IsSide.normal An.IsSide.eq_zero"
theorem fam_lt (j : Fin 5) : sp_famOf (ge_block p (Bool.toNat h)) j < sp_nFam := (S.H.axis (S.H.block_lt S.hb) j).1

#pace "An.Checks.frame_ok An.Checks.form_slack An.Checks.collapsed An.Checks.growth An.Checks.second An.Checks.block_ok An.Checks.jet_face An.Checks.form_kink An.IsSide.hb An.IsSide.normal An.IsSide.eq_zero An.IsSide.fam_lt"
theorem rev_zero : ge_rev p h.toNat (sp_grp p 0) = 0 := by simp only [S.H.patch S.hp, S.H.halves S.hp S.hf h]

#pace "An.Checks.form_slack An.Checks.collapsed An.Checks.growth An.Checks.second An.Checks.block_ok An.Checks.jet_face An.Checks.form_kink An.IsSide.hb An.IsSide.normal An.IsSide.eq_zero An.IsSide.fam_lt An.IsSide.rev_zero"
theorem kind_axis : sp_famOf (ge_block p (Bool.toNat h)) (ge_axis p h.toNat) = sp_famOf (ge_block p (Bool.toNat h)) i :=
  have ⟨hb, _, _, h5, e⟩ := S.H.halves S.hp S.hf h
  S.H.group (S.H.block_lt hb) ⟨_, h5⟩ i (e.trans S.hi.symm)

#pace "An.Checks.collapsed An.Checks.growth An.Checks.second An.Checks.block_ok An.Checks.jet_face An.Checks.form_kink An.IsSide.hb An.IsSide.normal An.IsSide.eq_zero An.IsSide.fam_lt An.IsSide.rev_zero An.IsSide.kind_axis"
theorem last_eq : (axisOf (sp_famOf (ge_block p (Bool.toNat h)) i)).last (ge_side p h.toNat = 1) = 2 * sp_famOf (ge_block p (Bool.toNat h)) i := by
  have o := (S.H.side S.hp S.hf h i S.hi).2.2.1
  --> o : ge_open (sp_famOf (ge_block p h.toNat) ↑i) (ge_side p h.toNat) ≠ 1
  simpa [Axis.last, axisOf] using fun e => by rwa [ge_open, if_pos e] at o

#pace "An.Checks.growth An.Checks.second An.Checks.block_ok An.Checks.jet_face An.Checks.form_kink An.IsSide.hb An.IsSide.normal An.IsSide.eq_zero An.IsSide.fam_lt An.IsSide.rev_zero An.IsSide.kind_axis An.IsSide.last_eq"
theorem tip_eq : (axisOf (sp_famOf (ge_block p (Bool.toNat h)) i)).tip (ge_side p h.toNat = 1) = ge_side p h.toNat := by
  rw [Axis.tip, S.last_eq]
  --> ⊢ ….edge (2 * sp_famOf (ge_block p h.toNat) ↑i) (decide (ge_side p h.toNat = 1)) = ↑(ge_side p h.toNat)
  simp [axisOf, edgeOf, S.H.side_eq S.hp S.hf]

#pace "An.Checks.second An.Checks.block_ok An.Checks.jet_face An.Checks.form_kink An.IsSide.hb An.IsSide.normal An.IsSide.eq_zero An.IsSide.fam_lt An.IsSide.rev_zero An.IsSide.kind_axis An.IsSide.last_eq An.IsSide.tip_eq"
theorem side_pole (e : ge_pole (sp_famOf (ge_block p (Bool.toNat h)) i) = 1) : ge_side p h.toNat = 1 :=
  not_not.1 fun hn => (S.H.side S.hp S.hf h i S.hi).2.2.1 ((if_neg hn).trans e)

#pace "An.Checks.block_ok An.Checks.jet_face An.Checks.form_kink An.IsSide.hb An.IsSide.normal An.IsSide.eq_zero An.IsSide.fam_lt An.IsSide.rev_zero An.IsSide.kind_axis An.IsSide.last_eq An.IsSide.tip_eq An.IsSide.side_pole"
theorem pt_eq (η : V) (j : Fin 5) : ((sideOf p (Bool.toNat h) i π)).pt η j = if j = i then (ge_side p h.toNat : ℝ) else
    if ge_rev p h.toNat (sp_grp p (π j)) = 1 then 1 - η (π j) else η (π j) := by
  simp [Side.pt, update_apply, blockOf, axesOf, S.tip_eq, flipX]

#pace "An.Checks.jet_face An.Checks.form_kink An.IsSide.hb An.IsSide.normal An.IsSide.eq_zero An.IsSide.fam_lt An.IsSide.rev_zero An.IsSide.kind_axis An.IsSide.last_eq An.IsSide.tip_eq An.IsSide.side_pole An.IsSide.pt_eq"
theorem good (hq : (blockOf (ge_block p (Bool.toNat h))).Has q) (hη : ((blockOf (ge_block p (Bool.toNat h))).cell q).OnFace i ((sideOf p (Bool.toNat h) i π)).b (((sideOf p (Bool.toNat h) i π)).pt η)) : (frameOf (ge_block p (Bool.toNat h))).Good (((sideOf p (Bool.toNat h) i π)).pt η) := by
  refine fun k => (S.H.inCell (S.H.block_lt S.hb) hq (hη.mem ((axis_ok _).lt _ (hq i)))).den_pos (fun j hj => ?_) k 1
  --> k j : Fin 5;  hj : ge_pole (sp_famOf (ge_block p h.toNat) ↑j) = 1
  --> ⊢ (sideOf p h.toNat i π).pt η j ≠ 0
  by_cases e : j = i
  --> e : j = i
  · simp [S.pt_eq, e, S.side_pole (e ▸ hj)]
  --> e : ¬j = i
  · exact ((edge_nonneg _).trans_lt (Axis.In.gt (hη.2 _ e))).ne'

#pace "An.Checks.form_kink An.IsSide.hb An.IsSide.normal An.IsSide.eq_zero An.IsSide.fam_lt An.IsSide.rev_zero An.IsSide.kind_axis An.IsSide.last_eq An.IsSide.tip_eq An.IsSide.side_pole An.IsSide.pt_eq An.IsSide.good"
theorem fld_eq (η : V) (j : Fin 5) {x : ℝ} (hx : x = if π j = 0 then 0 else η (π j)) : (frameOf (ge_block p (Bool.toNat h))).fld ((frameOf (ge_block p (Bool.toNat h))).N · · ((sideOf p (Bool.toNat h) i π)).z) (((sideOf p (Bool.toNat h) i π)).pt η) j =
    revSign p h.toNat (π j) * (((1 - x) * ge_rate p h.toNat i j 0 + x * ge_rate p h.toNat i j 1) / ge_dN (ge_block p (Bool.toNat h)) j / denAt (ge_block p (Bool.toNat h)) j 1 (((sideOf p (Bool.toNat h) i π)).pt η)) := by
  simp only [Frame.fld, sideOf_z, N_gaps _ _ (ge_z p h.toNat i), frameOf_den, hx, S.eq_zero, S.pt_eq η j, ge_rate, ge_corner, S.hπ, revSign,
    ge_Z, Fin.val_inj]
  split_ifs <;> push_cast <;> ring

#pace "An.IsSide.hb An.IsSide.normal An.IsSide.eq_zero An.IsSide.fam_lt An.IsSide.rev_zero An.IsSide.kind_axis An.IsSide.last_eq An.IsSide.tip_eq An.IsSide.side_pole An.IsSide.pt_eq An.IsSide.good An.IsSide.fld_eq"
theorem den_eq (η : V) (j : Fin 5) :
    denAt (ge_block p (Bool.toNat h)) j 1 (((sideOf p (Bool.toNat h) i π)).pt η) = ge_fac (sp_famOf (ge_block p (Bool.toNat h)) i) (ge_sc (ge_block p (Bool.toNat h)) j 1 i) (ge_side p h.toNat) * denAt p (π j) (h.toNat + 1) η := by
  rw [denAt, denAt, ← Fintype.prod_ite_eq' (0 : Fin 5) fun _ => ge_fac (sp_famOf (ge_block p (Bool.toNat h)) i) _ _, ← prod_mul_distrib]
  --> ⊢ ∏ j_1, ge_fac (sp_famOf (ge_block p h.toNat) ↑j_1) (ge_sc (ge_block p h.toNat) (↑j) 1 ↑j_1) ((sideOf p h.toNat i π).pt η j_1) = ∏ x, (if x = 0 then … else 1) * ge_fac (sp_famOf p ↑x) (ge_sc p (↑(π j)) (h.toNat + 1) ↑x) (η x)
  refine Fintype.prod_equiv π _ _ fun k => ?_
  --> k : Fin 5
  --> ⊢ ge_fac (sp_famOf (ge_block p h.toNat) ↑k) (ge_sc (ge_block p h.toNat) (↑j) 1 ↑k) ((sideOf p h.toNat i π).pt η k) = (if π k = 0 then … else 1) * ge_fac (sp_famOf p ↑(π k)) (ge_sc p (↑(π j)) (h.toNat + 1) ↑(π k)) (η (π k))
  obtain ⟨h1, h2⟩ := S.H.scaled S.hp S.hf h i S.hi j k
  --> h1 : ge_sc p (ge_perm p h.toNat ↑i ↑j) (h.toNat + 1) (ge_perm p h.toNat ↑i ↑k) = if ↑k = ↑i then 0 else ge_sc (ge_block p h.toNat) (↑j) 1 ↑k
  --> h2 : ge_rev p h.toNat (sp_grp p (ge_perm p h.toNat ↑i ↑k)) ≠ 1 ∨ ge_sc (ge_block p h.toNat) (↑j) 1 ↑k = 0
  simp only [S.hπ, Fin.val_inj] at h1 h2
  --> h1 : ge_sc p (↑(π j)) (h.toNat + 1) ↑(π k) = if k = i then 0 else ge_sc (ge_block p h.toNat) (↑j) 1 ↑k
  --> h2 : ge_rev p h.toNat (sp_grp p ↑(π k)) ≠ 1 ∨ ge_sc (ge_block p h.toNat) (↑j) 1 ↑k = 0
  simp only [h1, S.eq_zero, S.pt_eq]
  --> ⊢ ge_fac (sp_famOf (ge_block p h.toNat) ↑k) … (if k = i then ↑(ge_side p h.toNat) else if ge_rev p h.toNat (sp_grp p ↑(π k)) = 1 then 1 - η (π k) else η (π k)) = (if k = i then … else 1) * ge_fac (sp_famOf p ↑(π k)) (if k = i then 0 else ge_sc (ge_block p h.toNat) (↑j) 1 ↑k) (η (π k))
  by_cases e : k = i
  --> e : k = i
  · simp [e, ge_fac]
  --> e : ¬k = i
  · obtain r | r := h2 <;> simp [e, r, ge_fac, (S.H.along S.hp S.hf h i S.hi k _ (S.hπ k)).2.1.resolve_left (mt Fin.ext e)]

#pace "An.IsSide.normal An.IsSide.eq_zero An.IsSide.fam_lt An.IsSide.rev_zero An.IsSide.kind_axis An.IsSide.last_eq An.IsSide.tip_eq An.IsSide.side_pole An.IsSide.pt_eq An.IsSide.good An.IsSide.fld_eq An.IsSide.den_eq"
theorem rate_eq (good : (frameOf (ge_block p (Bool.toNat h))).Good (((sideOf p (Bool.toNat h) i π)).pt η)) (j : Fin 5) (x : ℝ) :
    ((1 - x) * ge_rate p h.toNat i j 0 + x * ge_rate p h.toNat i j 1) / ge_dN (ge_block p (Bool.toNat h)) j / denAt (ge_block p (Bool.toNat h)) j 1 (((sideOf p (Bool.toNat h) i π)).pt η) = rateAt p h.toNat η (π j) x := by
  have r {n : ℕ} (hn : n < 2) := eq_div_of_mul_eq (S.H.dN S.hp (k := π j) (by omega)).ne' (S.hπ j ▸ S.H.rate S.hp S.hf h i S.hi j hn :)
  --> r : ∀ {n : ℕ}, n < 2 → ge_rate p h.toNat (↑i) (↑j) n = (ge_cf p h.toNat (↑(π j)) 0 + ge_cf p h.toNat (↑(π j)) 1 * ↑n) * ge_dN (ge_block p h.toNat) ↑j * ge_fac (sp_famOf (ge_block p h.toNat) ↑i) (ge_sc (ge_block p h.toNat) (↑j) 1 ↑i) ↑(ge_side p h.toNat) / ge_dN p ↑(π j)
  have := left_ne_zero_of_mul ((S.den_eq η j).symm.trans_ne (good j).ne')
  --> this : ge_fac (sp_famOf (ge_block p h.toNat) ↑i) (ge_sc (ge_block p h.toNat) (↑j) 1 ↑i) ↑(ge_side p h.toNat) ≠ 0
  have := S.H.dN (S.H.block_lt S.hb) (k := j) (by omega)
  --> this : 0 < ge_dN (ge_block p h.toNat) ↑j
  rw [r two_pos, r one_lt_two, S.den_eq, rateAt]
  field_simp
  --> ⊢ ((1 - x) * (ge_cf p h.toNat (↑(π j)) 0 + ge_cf p h.toNat (↑(π j)) 1 * ↑0) + x * (ge_cf p h.toNat (↑(π j)) 0 + ge_cf p h.toNat (↑(π j)) 1 * ↑1)) / (ge_dN p ↑(π j) * denAt p (↑(π j)) (h.toNat + 1) η) = (ge_cf p h.toNat (↑(π j)) 0 + x * ge_cf p h.toNat (↑(π j)) 1) / (ge_dN p ↑(π j) * denAt p (↑(π j)) (h.toNat + 1) η)
  push_cast
  --> ⊢ ((1 - x) * (ge_cf p h.toNat (↑(π j)) 0 + ge_cf p h.toNat (↑(π j)) 1 * 0) + x * (ge_cf p h.toNat (↑(π j)) 0 + ge_cf p h.toNat (↑(π j)) 1 * 1)) / … = …
  ring

#pace "An.IsSide.eq_zero An.IsSide.fam_lt An.IsSide.rev_zero An.IsSide.kind_axis An.IsSide.last_eq An.IsSide.tip_eq An.IsSide.side_pole An.IsSide.pt_eq An.IsSide.good An.IsSide.fld_eq An.IsSide.den_eq An.IsSide.rate_eq"
theorem ok : ((sideOf p (Bool.toNat h) i π)).Ok (axesOf p) 0 := by
  have along (j : Fin 5) := S.H.along S.hp S.hf h i S.hi j _ (S.hπ j)
  --> along : ∀ (j : Fin 5), sp_grp (ge_block p h.toNat) ↑j = ge_tag p h.toNat (sp_grp p ↑(π j)) ∧ (↑j = ↑i ∨ sp_famOf p ↑(π j) = sp_famOf (ge_block p h.toNat) ↑j) ∧ (ge_rev p h.toNat (sp_grp p ↑(π j)) ≠ 1 ∨ ge_sym (sp_famOf (ge_block p h.toNat) ↑j) = 1)
  refine ⟨S.normal, fun j hj => congrArg axisOf ((along j).2.1.resolve_left (mt Fin.ext hj)), fun j hj => ?_,
    fun ha => decide_eq_true (S.side_pole ha), fun q hq hl ξ hξ => ?_⟩
  --> j : Fin 5;  hj : (sideOf p h.toNat i π).fl j = true  ⊢ ((sideOf p h.toNat i π).B.ax j).Symm
  · have := (along j).2.2.neg_resolve_left (of_decide_eq_true hj)
    --> this : ge_sym (sp_famOf (ge_block p h.toNat) ↑j) = 1
    have fin (h) := (S.H.tail (S.fam_lt j) h).1 this
    --> fin : ge_inf (sp_famOf (ge_block p h.toNat) ↑j) = 1 → False
    refine ⟨fin, fun q hq => ?_⟩
    --> q : ℕ;  hq : ((sideOf p h.toNat i π).B.ax j).Has q
    --> ⊢ ∀ (b : Bool), ((sideOf p h.toNat i π).B.ax j).edge (((sideOf p h.toNat i π).B.ax j).lo + ((sideOf p h.toNat i π).B.ax j).hi - q) b = 1 - ((sideOf p h.toNat i π).B.ax j).edge q !b
    simp [blockOf, axesOf, axisOf, edgeOf, if_neg fin, (has_iff.1 hq).resolve_right (fin ·.1)]
  --> q : Fin 5 → ℕ;  hq : (sideOf p h.toNat i π).B.Has q
  --> hl : q (sideOf p h.toNat i π).i = ((sideOf p h.toNat i π).B.ax (sideOf p h.toNat i π).i).last (sideOf p h.toNat i π).b
  --> ξ : V
  --> hξ : ((sideOf p h.toNat i π).B.cell q).OnFace (sideOf p h.toNat i π).i (sideOf p h.toNat i π).b ξ
  --> ⊢ 0 < sign (sideOf p h.toNat i π).b * (vel ((sideOf p h.toNat i π).B.Φ q) ξ) (sideOf p h.toNat i π).z (sideOf p h.toNat i π).i
  · obtain ⟨η, rfl⟩ : ∃ η, ((sideOf p (Bool.toNat h) i π)).pt η = ξ := ⟨_, Side.pt_unpt (hξ.1.trans (congrArg (edgeOf · _) hl))⟩
    --> ⊢ 0 < sign (sideOf p h.toNat i π).b * (vel ((sideOf p h.toNat i π).B.Φ q) ((sideOf p h.toNat i π).pt η)) (sideOf p h.toNat i π).z (sideOf p h.toNat i π).i
    have good := S.good hq hξ
    --> good : (frameOf (ge_block p h.toNat)).Good ((sideOf p h.toNat i π).pt η)
    refine (div_pos (div_pos (S.H.side S.hp S.hf h i S.hi).2.1 (S.H.dN (S.H.block_lt S.hb) i.castSucc.2)) (good i)).trans_eq
      (.trans ?_ congr(_ * $((S.H.frame_ok S.hb).vel_eq good _) i).symm)
    --> ⊢ ge_alt (ge_side p h.toNat + 1) * ge_rate p h.toNat (↑i) (↑i) 0 / ge_dN (ge_block p h.toNat) ↑i.castSucc / (frameOf (ge_block p h.toNat)).den i ((sideOf p h.toNat i π).pt η) = sign (sideOf p h.toNat i π).b * (frameOf (ge_block p h.toNat)).fld (fun x1 x2 => ((frameOf (ge_block p h.toNat)).N x1 x2) (sideOf p h.toNat i π).z) ((sideOf p h.toNat i π).pt η) i
    rw [S.fld_eq η i rfl, ← alt_toNat]
    --> ⊢ … = ge_alt ((sideOf p h.toNat i π).b.toNat + 1) * (revSign p h.toNat (π i) * (((1 - if π i = 0 then 0 else η (π i)) * ge_rate p h.toNat (↑i) (↑i) 0 + (if π i = 0 then 0 else η (π i)) * ge_rate p h.toNat (↑i) (↑i) 1) / ge_dN (ge_block p h.toNat) ↑i / denAt (ge_block p h.toNat) (↑i) 1 ((sideOf p h.toNat i π).pt η)))
    simp [revSign, S.normal, S.rev_zero, S.H.side_eq S.hp S.hf, mul_div_assoc]

#pace "An.IsSide.fam_lt An.IsSide.rev_zero An.IsSide.kind_axis An.IsSide.last_eq An.IsSide.tip_eq An.IsSide.side_pole An.IsSide.pt_eq An.IsSide.good An.IsSide.fld_eq An.IsSide.den_eq An.IsSide.rate_eq An.IsSide.ok"
theorem pull_eq [Joined] (hq : ∀ k ≠ 0, (axesOf p k).Has (q k)) (η : V) (α : Idx) (hα : α 0 < 2) :
    tjet (coefF (ge_block p (Bool.toNat h))) (((sideOf p (Bool.toNat h) i π)).piece q) (α ∘ π) (((sideOf p (Bool.toNat h) i π)).pt η) = (∏ k, revSign p h.toNat k ^ α k) * jetAt p q (update α 0 (α 0 * (h.toNat + 1))) η := by
  have ⟨H, hp, hf, hi, hπ⟩ := S
  --> H : Checks;  hp : p < sp_nPatch;  hf : ge_nBlock ≤ p
  --> hi : sp_grp (ge_block p h.toNat) ↑i = ge_tag p h.toNat 0
  --> hπ : ∀ (j : Fin 5), ge_perm p h.toNat ↑i ↑j = ↑(π j)
  have along (j : Fin 5) := H.along hp hf h i hi j _ (hπ j)
  --> along : ∀ (j : Fin 5), sp_grp (ge_block p h.toNat) ↑j = ge_tag p h.toNat (sp_grp p ↑(π j)) ∧ (↑j = ↑i ∨ sp_famOf p ↑(π j) = sp_famOf (ge_block p h.toNat) ↑j) ∧ (ge_rev p h.toNat (sp_grp p ↑(π j)) ≠ 1 ∨ ge_sym (sp_famOf (ge_block p h.toNat) ↑j) = 1)
  let w (k : Fin 5) := if k = 0 then endAt p h.toNat (α 0) else bas (q k) (α k) (η k)
  refine (ten_pull _ (pullF p h.toNat) _ (fun k j => revSign p h.toNat k ^ α k * w k j) (fun k => turnSign p h.toNat (sp_grp p k)) π
    _ (fun k => H.turn p h.toNat (sp_grp p k)) (fun j t ht => ?_) fun T => ?_).symm.trans ?_
  --> j : Fin 5;  t : ℕ;  ht : t < 256
  --> ⊢ bas ((sideOf p h.toNat i π).piece q j) ((α ∘ ⇑π) j) ((sideOf p h.toNat i π).pt η j) (ge_turn p h.toNat (sp_grp p ↑(π j)) t) = turnSign p h.toNat (sp_grp p ↑(π j)) t * (revSign p h.toNat (π j) ^ α (π j) * w (π j) t)
  · by_cases e : j = i
    --> e : j = i
    · simp [e, w, S.normal, S.rev_zero, revSign, turnSign, ge_turn, ge_alt, Side.piece, Side.pt, blockOf, axesOf, S.last_eq, S.tip_eq, endAt, S.kind_axis]
      --> ⊢ bas (2 * sp_famOf (ge_block p h.toNat) ↑i) (α 0) (↑(ge_side p h.toNat)) t = ge_weight (sp_famOf (ge_block p h.toNat) ↑i) (ge_side p h.toNat) (α 0) t
      simpa [H.side_eq hp hf] using H.bas_edge (S.fam_lt i) (ge_side p h.toNat = 1) (α 0) t
    --> e : ¬j = i
    by_cases r : ge_rev p h.toNat (sp_grp p (π j)) = 1 <;>
      simp [e, r, w, S.eq_zero, revSign, turnSign, ge_turn, S.pt_eq, Side.piece, Axis.flipQ, alt_eq 0]
    --> r : ge_rev p h.toNat (sp_grp p ↑(π j)) = 1
    --> ⊢ bas (((blockOf (ge_block p h.toNat)).ax j).lo + ((blockOf (ge_block p h.toNat)).ax j).hi - q (π j)) (α (π j)) (1 - η (π j)) (ge_flip t) = ge_alt (ge_odd t) * ((-1) ^ α (π j) * bas (q (π j)) (α (π j)) (η (π j)) t)
    have sym := (along j).2.2.neg_resolve_left r
    --> sym : ge_sym (sp_famOf (ge_block p h.toNat) ↑j) = 1
    have fin (h) := (H.tail (S.fam_lt j) h).1 sym
    --> fin : ge_inf (sp_famOf (ge_block p h.toNat) ↑j) = 1 → False
    simpa [blockOf, axesOf, axisOf, if_neg fin, (has_iff.1 (S.ok.same j e ▸ hq (π j) (S.ok.ne.2 e) :)).resolve_right (fin ·.1)] using H.bas_flip (S.fam_lt j) sym _ _ ht
  --> T : Fin 5 → ℕ
  --> ⊢ pullF p h.toNat T = (∏ k, turnSign p h.toNat (sp_grp p ↑k) (T k)) * coefF (ge_block p h.toNat) fun j => ge_turn p h.toNat (sp_grp p ↑(π j)) (T (π j))
  · exact congr(_ * ge_stored _ $((keyF_perm π fun j => by simp only [(along j).1]).symm))
  --> ⊢ (ten (pullF p h.toNat) fun k j => revSign p h.toNat k ^ α k * w k j) = …
  have (T) (hT : T ∈ cube 4) : CF p (Fin.cons (α 0 * (h.toNat + 1)) T) = sliceF p h.toNat (α 0) (Fin.cons 0 T) := by
    have := H.trace_eq hp hf (J := Fin.cons 0 T) (mem_cube.2 (Fin.cases (by simp) (mem_cube.1 hT)))
    --> this : sliceF p 1 0 (Fin.cons 0 T) = sliceF p 0 0 (Fin.cons 0 T)
    rw [CF_face hf, show ∀ h d j, sliceF p h d (Fin.cons j T) = sliceF p h d (Fin.cons 0 T) from fun _ _ _ => rfl]
    --> ⊢ (if Fin.cons (α 0 * (h.toNat + 1)) T 0 < 3 then sliceF p (Fin.cons (α 0 * (h.toNat + 1)) T 0 - 1) (min (Fin.cons (α 0 * (h.toNat + 1)) T 0) 1) (Fin.cons 0 T) else if Fin.cons (α 0 * (h.toNat + 1)) T 0 = 3 ∧ ∑ i, update (Fin.cons (α 0 * (h.toNat + 1)) T) 0 0 i = 0 then 1 else 0) = …
    cases h <;> interval_cases α 0 <;> simp [this]
  rw [ten_smul, ten_cons, H.jet_face hp hf _ (by rw [update_self]; nlinarith only [hα, h.toNat_lt]), ← ten_sum, tjet, ten, ten]
  --> ⊢ (∏ i, revSign p h.toNat i ^ α i) * ∑ J ∈ cube 4, (∑ j ∈ range 256, w 0 j * pullF p h.toNat (Fin.cons j J)) * ∏ i, w i.succ (J i) = (∏ k, revSign p h.toNat k ^ α k) * ∑ J ∈ cube 4, CF p (Fin.cons (update α 0 (α 0 * (h.toNat + 1)) 0) J) * ∏ i, bas (q i.succ) (update α 0 (α 0 * (h.toNat + 1)) i.succ) (η i.succ) (J i)
  exact congrArg _ (sum_congr rfl fun T hT => by simp [w, this T hT, H.sliceF_eq hp hf h hα])

#pace "An.IsSide.rev_zero An.IsSide.kind_axis An.IsSide.last_eq An.IsSide.tip_eq An.IsSide.side_pole An.IsSide.pt_eq An.IsSide.good An.IsSide.fld_eq An.IsSide.den_eq An.IsSide.rate_eq An.IsSide.ok An.IsSide.pull_eq"
theorem slope_eq [Joined] (hq : ∀ k ≠ 0, (axesOf p k).Has (q k)) (hη : ∀ k ≠ 0, (axesOf p k).In (q k) (η k)) :
    ((sideOf p (Bool.toNat h) i π)).slope q η = ∑ k, kinkPart p h.toNat q η k + ge_cf p h.toNat 5 0 / ge_dN p 5 := by
  have good := S.good (S.ok.has (axis_ok _) hq) (S.ok.onFace hq hη)
  --> good : (frameOf (ge_block p h.toNat)).Good ((sideOf p h.toNat i π).pt η)
  refine ((S.H.frame_ok S.hb).pd_eq good (contDiff_tjet ..) _).trans (congrArg₂ _ (Fintype.sum_equiv π _ _ fun j => ?_)
    ((N_gaps 5 0 (ge_z p h.toNat i)).trans ((div_eq_div_iff (S.H.dN (S.H.block_lt S.hb) (by decide)).ne' (S.H.dN S.hp (by decide)).ne').2
      (S.H.side S.hp S.hf h i S.hi).2.2.2)))
  --> j : Fin 5
  --> ⊢ (frameOf (ge_block p h.toNat)).fld (fun x1 x2 => ((frameOf (ge_block p h.toNat)).N x1 x2) (sideOf p h.toNat i π).z) ((sideOf p h.toNat i π).pt η) j * dpart j (tjet (coefF (ge_block p h.toNat)) ((sideOf p h.toNat i π).piece q) 0) ((sideOf p h.toNat i π).pt η) = kinkPart p h.toNat q η (π j)
  rw [dpart_tjet, zero_add, show Pi.single j 1 = (Pi.single (π j) 1 : Idx) ∘ π by simp [Pi.single_comp_equiv], kinkPart,
    S.fld_eq η j rfl, S.rate_eq good, S.pull_eq hq, prod_eq_single (π j) (by simp +contextual) (by simp), Pi.single_eq_same,
    (?_ : update _ _ _ = (Pi.single (π j) (if π j = 0 then h.toNat + 1 else 1) : Idx)), revSign]
  --> ⊢ (if ge_rev p h.toNat (sp_grp p ↑(π j)) = 1 then -1 else 1) * rateAt p h.toNat η (π j) (if π j = 0 then 0 else η (π j)) * ((if ge_rev p h.toNat (sp_grp p ↑(π j)) = 1 then -1 else 1) ^ 1 * jetAt p q (Pi.single (π j) (if π j = 0 then h.toNat + 1 else 1)) η) = rateAt p h.toNat η (π j) (if π j = 0 then 0 else η (π j)) * jetAt p q (Pi.single (π j) (if π j = 0 then h.toNat + 1 else 1)) η
  · split_ifs <;> ring
  --> ⊢ update (Pi.single (π j) 1) 0 (Pi.single (π j) 1 0 * (h.toNat + 1)) = Pi.single (π j) (if π j = 0 then h.toNat + 1 else 1)
  all_goals by_cases e : π j = 0 <;> simp [e, Pi.single, Ne.symm]

#pace "An.IsSide.kind_axis An.IsSide.last_eq An.IsSide.tip_eq An.IsSide.side_pole An.IsSide.pt_eq An.IsSide.good An.IsSide.fld_eq An.IsSide.den_eq An.IsSide.rate_eq An.IsSide.ok An.IsSide.pull_eq An.IsSide.slope_eq"
theorem multiAffine (c : Fin 6) : MultiAffine fun η => XOf (ge_block p (Bool.toNat h)) (((sideOf p (Bool.toNat h) i π)).pt η) c := by
  intro η k t
  --> η : Fin 5 → ℝ;  k : Fin 5;  t : ℝ
  --> ⊢ (fun η => …) (update η k t) = (1 - t) * (fun η => XOf (ge_block p h.toNat) ((sideOf p h.toNat i π).pt η) c) (update η k 0) + t * (fun η => XOf (ge_block p h.toNat) ((sideOf p h.toNat i π).pt η) c) (update η k 1)
  obtain ⟨j, rfl⟩ := π.surjective k
  --> j : Fin 5  ⊢ … (update η (π j) t) = (1 - t) * … (update η (π j) 0) + t * … (update η (π j) 1)
  have (t : ℝ) := X_update (b := (ge_block p (Bool.toNat h))) (((sideOf p (Bool.toNat h) i π)).pt η) j (((sideOf p (Bool.toNat h) i π)).pt (update η (π j) t) j)
  --> this : ∀ (t : ℝ), XOf (ge_block p h.toNat) (update ((sideOf p h.toNat i π).pt η) j ((sideOf p h.toNat i π).pt (update η (π j) t) j)) = (1 - (sideOf p h.toNat i π).pt (update η (π j) t) j) • XOf (ge_block p h.toNat) (update ((sideOf p h.toNat i π).pt η) j 0) + (sideOf p h.toNat i π).pt (update η (π j) t) j • XOf (ge_block p h.toNat) (update ((sideOf p h.toNat i π).pt η) j 1)
  have e (t : ℝ) : update (((sideOf p (Bool.toNat h) i π)).pt η) j (((sideOf p (Bool.toNat h) i π)).pt (update η (π j) t) j) = ((sideOf p (Bool.toNat h) i π)).pt (update η (π j) t) :=
    update_eq_iff.2 ⟨rfl, fun l hl => by simp [S.pt_eq, hl]⟩
  simp only [e] at this
  --> this : ∀ (t : ℝ), XOf (ge_block p h.toNat) ((sideOf p h.toNat i π).pt (update η (π j) t)) = …
  simp only [this, S.pt_eq _ j, update_self, Pi.add_apply, Pi.smul_apply, smul_eq_mul]
  split_ifs <;> ring

#pace "An.IsSide.last_eq An.IsSide.tip_eq An.IsSide.side_pole An.IsSide.pt_eq An.IsSide.good An.IsSide.fld_eq An.IsSide.den_eq An.IsSide.rate_eq An.IsSide.ok An.IsSide.pull_eq An.IsSide.slope_eq An.IsSide.multiAffine"
theorem corner_eq {m : ℕ} (hm : m < 32) : ((sideOf p (Bool.toNat h) i π)).pt (fun k => (m / 2 ^ k.1 % 2 : ℕ)) = fun k => ((ge_point p h.toNat i m / 2 ^ k.1 % 2 : ℕ) : ℝ) := by
  ext j
  --> j : Fin 5
  --> ⊢ (sideOf p h.toNat i π).pt (fun k => ↑(m / 2 ^ ↑k % 2)) j = ↑(ge_point p h.toNat (↑i) m / 2 ^ ↑j % 2)
  rw [← ge_bit, S.H.point S.hp S.hf h i S.hi hm, S.pt_eq, ge_corner, S.hπ, ge_bit]
  --> ⊢ (if j = i then ↑(ge_side p h.toNat) else if ge_rev p h.toNat (sp_grp p ↑(π j)) = 1 then 1 - ↑(m / 2 ^ ↑(π j) % 2) else ↑(m / 2 ^ ↑(π j) % 2)) = ↑(if ↑j = ↑i then ge_side p h.toNat else if ge_rev p h.toNat (sp_grp p ↑(π j)) = 1 then 1 - m / 2 ^ ↑(π j) % 2 else m / 2 ^ ↑(π j) % 2)
  obtain e | e := Nat.mod_two_eq_zero_or_one (m / 2 ^ (π j).1) <;> simp [e, Fin.val_inj]

#pace "An.IsSide.tip_eq An.IsSide.side_pole An.IsSide.pt_eq An.IsSide.good An.IsSide.fld_eq An.IsSide.den_eq An.IsSide.rate_eq An.IsSide.ok An.IsSide.pull_eq An.IsSide.slope_eq An.IsSide.multiAffine An.IsSide.corner_eq"
theorem glued [Joined] {i' : Fin 5} {π' : Equiv.Perm (Fin 5)} (T : IsSide p (!h) i' π') (hi : ge_axis p (!h).toNat = i') (pos : (patchAt p).Positive) :
    ((sideOf p (Bool.toNat h) i π)).Glued isUpper (sideOf p (!h).toNat i' π') := by
  have e : 1 - h.toNat = (!h).toNat := by cases h <;> rfl
  obtain ⟨g, hg⟩ := exists_perm (S.H.relabel S.hp S.hf h i S.hi)
  --> g : Equiv.Perm (Fin 6);  hg : ∀ (j : Fin 6), ge_relabel p h.toNat ↑i ↑j = ↑(g j)
  have hz : (fun c => ge_z p h.toNat i (g c)) = -fun c : Fin 6 => ge_z p (!h).toNat i' c :=
    funext fun c => by simpa [hg, e, hi] using S.H.opposite S.hp S.hf h i S.hi c
  have hX (η : V) := funext fun c => (T.multiAffine c).ext (S.multiAffine (g c))
    (fun m hm => by simp [S.corner_eq hm, T.corner_eq hm, X_corner, ← hg, ← S.H.corners S.hp S.hf h i S.hi hm, e, hi]) η
  --> hX : ∀ (η : V), XOf (ge_block p (!h).toNat) ((sideOf p (!h).toNat i' π').pt η) = fun c => XOf (ge_block p h.toNat) ((sideOf p h.toNat i π).pt η) (g c)
  refine ⟨_, _, g, S.ok, T.ok, (act_gaps ..).trans ((congrArg gaps hz).trans (map_neg ..)), fun q hq η => ⟨(congrArg gaps (hX η)).trans (act_gaps ..).symm,
    congrArg₂ (· - ·) ((T.pull_eq hq η 0 two_pos).trans (.trans (by simp) (S.pull_eq hq η 0 two_pos).symm))
      ((congrArg mean (hX η)).trans (mean_perm ..)), fun hη => ?_⟩⟩
  --> q : Fin 5 → ℕ;  hq : ∀ (j : Fin 5), j ≠ 0 → (axesOf p j).Has (q j);  η : V
  --> hη : ∀ (j : Fin 5), j ≠ 0 → (axesOf p j).In (q j) (η j)
  --> ⊢ 0 ≤ sign isUpper * ((sideOf p h.toNat i π).slope q η + (sideOf p (!h).toNat i' π').slope q η)
  have upd {s : Side} (h : s.Ok (axesOf p) 0) (n : ℕ) : s.slope q η = s.slope (update q 0 n) (update η 0 (edgeOf n false + 2⁻¹)) := by
    unfold Side.slope Side.piece Side.pt
    --> ⊢ (s.B.cell (update (fun j => (s.B.ax j).flipQ (s.fl j) (q (s.π j))) s.i ((s.B.ax s.i).last s.b))).D1 s.z (update (fun j => flipX (s.fl j) (η (s.π j))) s.i ((s.B.ax s.i).tip s.b)) = (s.B.cell (update (fun j => (s.B.ax j).flipQ (s.fl j) (update q 0 n (s.π j))) s.i ((s.B.ax s.i).last s.b))).D1 s.z (update (fun j => flipX (s.fl j) (update η 0 (edgeOf n false + 2⁻¹) (s.π j))) s.i ((s.B.ax s.i).tip s.b))
    congr! 1
    --> ⊢ s.B.cell … = s.B.cell …
    on_goal 1 => congr 1
    --> ⊢ update … s.i ((s.B.ax s.i).last s.b) = update … s.i ((s.B.ax s.i).last s.b)
    all_goals simp +contextual [update_eq_iff, h.ne]
  have h0 : (axesOf p 0).Has _ := (axis_ok _).has_last true
  --> h0 : (axesOf p 0).Has ((axisOf (sp_famOf p ↑0)).last true)
  generalize Axis.last .. = n at h0
  --> n : ℕ;  h0 : (axesOf p 0).Has n
  replace hq := (forall_update_iff q fun k => (axesOf p k).Has).2 ⟨h0, hq⟩
  --> hq : ∀ (x : Fin 5), (axesOf p x).Has (update q 0 n x)
  replace hη (k : Fin 5) : (axesOf p k).In (update q 0 n k) (update η 0 (edgeOf n false + 2⁻¹) k) := by
    by_cases e : k = 0
    --> e : k = 0
    · norm_num [e, Axis.In, axesOf, axisOf, edgeOf]
    --> e : ¬k = 0
    · simp [e, hη]
  have I := S.H.inCell S.hp hq (Elt.Inside.mem hη)
  --> I : InCell p (update q 0 n) (update η 0 (edgeOf n false + 2⁻¹))
  have := S.H.signed (v := 0) S.hp pos I (S.H.offPole S.hp hq hη)
  --> this : 0 < sp_nOut p → ∃ w < sp_nOut p, (ge_upper = 1 → w = 0) ∧ 0 < sign isUpper * form p (update q 0 n) (update η 0 (edgeOf n false + 2⁻¹)) w
  rw [upd S.ok n, upd T.ok n, S.slope_eq (fun k _ => hq k) fun k _ => hη k, T.slope_eq (fun k _ => hq k) fun k _ => hη k]
  --> ⊢ 0 ≤ sign isUpper * (∑ k, kinkPart p h.toNat (update q 0 n) (update η 0 (edgeOf n false + 2⁻¹)) k + ge_cf p h.toNat 5 0 / ge_dN p 5 + (∑ k, kinkPart p (!h).toNat (update q 0 n) (update η 0 (edgeOf n false + 2⁻¹)) k + ge_cf p (!h).toNat 5 0 / ge_dN p 5))
  apply le_of_lt
  --> ⊢ 0 < sign isUpper * (∑ k, kinkPart p h.toNat (update q 0 n) (update η 0 (edgeOf n false + 2⁻¹)) k + ge_cf p h.toNat 5 0 / ge_dN p 5 + (∑ k, kinkPart p (!h).toNat (update q 0 n) (update η 0 (edgeOf n false + 2⁻¹)) k + ge_cf p (!h).toNat 5 0 / ge_dN p 5))
  cases h <;> simpa [sp_nOut, S.hf.not_gt, S.H.form_kink S.hp S.hf I, add_comm] using this

end IsSide

#pace "An.IsSide.side_pole An.IsSide.pt_eq An.IsSide.good An.IsSide.fld_eq An.IsSide.den_eq An.IsSide.rate_eq An.IsSide.ok An.IsSide.pull_eq An.IsSide.slope_eq An.IsSide.multiAffine An.IsSide.corner_eq An.IsSide.glued"
theorem Checks.face [Joined] (H : Checks) (pos : ∀ p < sp_nPatch, (patchAt p).Positive) {b : ℕ} (hb : b < ge_nBlock) (i : Fin 5) (e : Bool)
    (hn : ¬if e then ((blockOf b).ax i).inf else (blockOf b).apex i) :
    ∃ π fl z, ∃ b' : Fin ge_nBlock, ∃ i' e' π' fl' z', Side.Glued isUpper ⟨blockOf b, i, e, π, fl, z⟩ ⟨blockOf b', i', e', π', fl', z'⟩ := by
  obtain ⟨p, h, hp, hf, rfl, he, hi⟩ : ∃ (p : ℕ) (h : Bool), p < sp_nPatch ∧ ge_nBlock ≤ p ∧ ge_block p h.toNat = b ∧
      ge_side p h.toNat = e.toNat ∧ sp_grp b i = ge_tag p h.toNat 0 :=
    ⟨_, _, H.cover hb i e (by cases e <;> exact hn) _ (Nat.mod_two_of_bodd _)⟩
  --> ⊢ ∃ π fl z b' i' e' π' fl' z', Side.Glued isUpper { B := blockOf (ge_block p h.toNat), i := i, b := e, π := π, fl := fl, z := z } …
  obtain rfl : e = decide (ge_side p h.toNat = 1) := by simp [he]
  --> ⊢ ∃ π fl z b' i' e' π' fl' z', Side.Glued isUpper { B := blockOf (ge_block p h.toNat), i := i, b := decide (ge_side p h.toNat = 1), π := π, fl := fl, z := z } …
  obtain ⟨hb', -, -, h5, hi'⟩ := H.halves hp hf !h
  --> hb' : ge_block p (!h).toNat < ge_nBlock;  h5 : ge_axis p (!h).toNat < 5
  --> hi' : sp_grp (ge_block p (!h).toNat) (ge_axis p (!h).toNat) = ge_tag p (!h).toNat 0
  obtain ⟨π, hπ⟩ := exists_perm (H.perm hp hf h i hi)
  --> π : Equiv.Perm (Fin 5);  hπ : ∀ (j : Fin 5), ge_perm p h.toNat ↑i ↑j = ↑(π j)
  obtain ⟨π', hπ'⟩ := exists_perm (H.perm hp hf (!h) ⟨_, h5⟩ hi')
  --> π' : Equiv.Perm (Fin 5)
  --> hπ' : ∀ (j : Fin 5), ge_perm p (!h).toNat ↑⟨ge_axis p (!h).toNat, h5⟩ ↑j = ↑(π' j)
  exact ⟨_, _, _, ⟨_, hb'⟩, _, _, _, _, _, IsSide.glued ⟨H, hp, hf, hi, hπ⟩ (i' := ⟨_, h5⟩) ⟨H, hp, hf, hi', hπ'⟩ rfl (pos p hp)⟩

end
end An

end

section -- Geo.Main


/-! The checks of num/cert/prefix.src and the positivity of all patches bound `value`. -/

namespace An.Checks
open Finset Numerics Problem
variable (H : Checks)
include H

#pace "An.IsSide.pt_eq An.IsSide.good An.IsSide.fld_eq An.IsSide.den_eq An.IsSide.rate_eq An.IsSide.ok An.IsSide.pull_eq An.IsSide.slope_eq An.IsSide.multiAffine An.IsSide.corner_eq An.IsSide.glued An.Checks.face"
theorem bound_eq : ge_bound = 2 * tjet (coefF ge_home) (fun i => 2 * sp_famOf ge_home i) 0 0 := by
  have ha (i : Fin 5) := (H.axis (H.block_lt H.home.1) i).1
  --> ha : ∀ (i : Fin 5), sp_famOf ge_home ↑i < sp_nFam
  have step {n : ℕ} (c) (f : Fin (n + 1) → Fin 5) :=
    (ten_cons c fun k => ge_weight (sp_famOf ge_home (f k)) 0 0).trans (H.sum_touch (ha _) false two_pos _)
  have last (c v) : ten (n := 0) c v = c 0 := by simpa [ten, cube_eq] using congrArg c (Subsingleton.elim _ 0)
  refine congrArg _ (.symm ((ten_congr _ _ fun i j _ => (Nat.cast_zero (R := ℝ) ▸ H.bas_edge (ha i) false 0 j :)).trans ((step _ (·)).trans ?_)))
  simp only [step, last]
  rfl

variable [Joined]

#pace "An.IsSide.good An.IsSide.fld_eq An.IsSide.den_eq An.IsSide.rate_eq An.IsSide.ok An.IsSide.pull_eq An.IsSide.slope_eq An.IsSide.multiAffine An.IsSide.corner_eq An.IsSide.glued An.Checks.face An.Checks.bound_eq"
theorem bound (pos : ∀ p < sp_nPatch, (patchAt p).Valid → (patchAt p).Positive) : sign isUpper * (value - ge_bound) ≤ 0 := by
  replace pos (p : ℕ) (hp) := pos p hp (H.valid hp)
  --> pos : ∀ p < sp_nPatch, (patchAt p).Positive
  have h0 : XOf ge_home 0 = 0 := by simpa [H.origin, ← Pi.zero_def] using X_corner (b := ge_home) 0
  have := blocks_bound (fun b : Fin ge_nBlock => blockOf b) (fun b => H.block_ok b.2 (pos b (H.block_lt b.2)))
    (fun b => H.face pos b.2) ⟨_, H.home.1⟩ (q := fun i => 2 * sp_famOf ge_home i) (fun i => (axis_ok _).has_last false) (ξ := 0)
    (fun i b _ => ?_) ((congrArg gaps h0).trans (map_zero _))
  --> this : sign isUpper * (value - 2 * (blockOf ↑⟨ge_home, ⋯⟩).F (fun i => 2 * sp_famOf ge_home ↑i) 0) ≤ 2 * 0
  · simpa [blockOf, Frame.F, h0, H.bound_eq] using this
  --> i : Fin 5;  b : Bool;  x✝ : ((blockOf ↑⟨ge_home, ⋯⟩).cell fun i => 2 * sp_famOf ge_home ↑i).has i b
  --> ⊢ 0 ≤ ((blockOf ↑⟨ge_home, ⋯⟩).cell fun i => 2 * sp_famOf ge_home ↑i).room i b 0
  · cases b <;> simp [Elt.room, Block.cell, blockOf, axesOf, axisOf, edgeOf]

variable (pos : ∀ p < sp_nPatch, (patchAt p).Valid → (patchAt p).Positive) {b : ℝ}
include pos

#pace "An.IsSide.fld_eq An.IsSide.den_eq An.IsSide.rate_eq An.IsSide.ok An.IsSide.pull_eq An.IsSide.slope_eq An.IsSide.multiAffine An.IsSide.corner_eq An.IsSide.glued An.Checks.face An.Checks.bound_eq An.Checks.bound"
theorem upper (h : ge_upper = 1 ∧ ge_bound ≤ b) : Upper b := le_trans (by simpa [isUpper, h.1] using H.bound pos) h.2

#pace "An.IsSide.den_eq An.IsSide.rate_eq An.IsSide.ok An.IsSide.pull_eq An.IsSide.slope_eq An.IsSide.multiAffine An.IsSide.corner_eq An.IsSide.glued An.Checks.face An.Checks.bound_eq An.Checks.bound An.Checks.upper"
theorem lower (h : ge_upper = 0 ∧ b ≤ ge_bound) : Lower b := h.2.trans (by simpa [isUpper, h.1] using H.bound pos)

end An.Checks

end

theorem main : Facts → Upper (1.486847665979521338) := by
  rintro ⟨f0, f1, f2, f3, f4, f5, f6, last, rest⟩
  --> f0 : ∀ x0 < 256, Numerics.ge_flip x0 < 256 ∧ Numerics.ge_flip (Numerics.ge_flip x0) = x0
  --> f3 : ∀ x0 < 120, (∀ x1 < 5, Numerics.ge_shuffle x0 x1 < 5 ∧ Numerics.ge_shuffle x0 (5 + Numerics.ge_shuffle x0 x1) = x1) ∧ ∀ x1 < 120, ¬(∑ i ∈ Finset.range 5, if Numerics.ge_shuffle x0 i = Numerics.ge_shuffle x1 i then 0 else 1) = 0 ∨ x0 = x1
  --> f5 : Numerics.ge_home < Numerics.ge_nBlock ∧ Numerics.ge_nBlock ≤ Numerics.sp_nPatch ∧ Numerics.ge_upper < 2 ∧ 0 < Numerics.ge_dD
  --> f6 : ∀ x0 < 6, Numerics.ge_vertex Numerics.ge_home 0 x0 = 0
  --> last : Numerics.ge_upper = 1 ∧ Numerics.ge_bound ≤ 1.486847665979521338
  --> rest : Numerics.po_run = 1 ∧ True
  obtain ⟨push, pos⟩ := Po.run_sound rest.1 (@fun x0 h0 => (f2 _ h0).2.2.2.2.2.2.2.2.2.1)
  --> push : ∀ {p : ℕ}, p < Numerics.sp_nPatch → Po.Pushes p fun e x x_1 => e < Numerics.ge_count p
  --> pos : An.Checks → An.Joined ∧ ∀ p < Numerics.sp_nPatch, (An.patchAt p).Valid → (An.patchAt p).Positive
  have H : An.Checks := ⟨@fun x0 h0 => (f0 _ h0),
    @fun x0 h0 => (f1 _ h0).1,
    @fun x0 h0 x1 h1 => ((f1 _ h0).2.1 _ h1),
    @fun x0 h0 x1 x2 h2 x3 h3 h4 => (((((f1 _ h0).2.2.1 _ x1.toNat_lt) _ h2) _ h3).neg_resolve_left h4),
    @fun x0 h0 h1 x2 h2 h3 x4 h4 => (((((f1 _ h0).2.2.2.1.neg_resolve_left h1).1 _ h2).neg_resolve_left h3) _ h4),
    @fun x0 h0 h1 x2 h2 x3 h3 => ((((f1 _ h0).2.2.2.2.1.neg_resolve_left h1) _ h2) _ h3),
    @fun x0 h0 h1 => ((f1 _ h0).2.2.2.1.neg_resolve_left h1).2,
    @fun x0 h0 h1 => ((f1 _ h0).2.2.2.2.2.1.neg_resolve_left h1),
    @fun x0 h0 x1 h1 h2 h3 => ((((f1 _ h0).2.2.2.2.2.2.1 _ h1).neg_resolve_left h2).neg_resolve_left h3),
    @fun x0 h0 x1 h1 => ((f1 _ h0).2.2.2.2.2.2.2 _ h1).1,
    @fun x0 h0 x1 h1 x2 h2 x3 h3 h4 => (((((f1 _ h0).2.2.2.2.2.2.2 _ h1).2 _ h2) _ h3).neg_resolve_left h4),
    @fun x0 h0 => (f2 _ h0).1,
    @fun x0 h0 x1 h1 => ((f2 _ h0).2.1 _ h1),
    @fun x0 h0 x1 => ((f2 _ h0).2.2.1 _ x1.2).1,
    @fun x0 h0 x1 => ((f2 _ h0).2.2.1 _ x1.2).2.1,
    @fun x0 h0 x1 x2 h3 => ((((f2 _ h0).2.2.1 _ x1.2).2.2.1 _ x2.2).1.neg_resolve_left h3),
    @fun x0 h0 x1 x2 h3 => ((((f2 _ h0).2.2.1 _ x1.2).2.2.1 _ x2.2).2.neg_resolve_left h3),
    @fun x0 h0 x1 h1 => ((f2 _ h0).2.2.2.1 _ h1),
    @fun x0 x1 => ((f3 _ x0.2).1 _ x1.2),
    @fun x0 x1 h2 => (((f3 _ x0.2).2 _ x1.2).neg_resolve_left h2),
    @fun x0 h0 x1 h1 x2 => (((f2 _ h0).2.2.2.2.1 _ h1) _ x2.2),
    @fun x0 h0 x1 h2 x3 h3 x4 h4 h5 x6 h7 h8 => (((((((((f2 _ h0).2.2.1 _ x1.2).2.2.2.neg_resolve_left h2) _ h3) _ h4).neg_resolve_left h5) _ x6.2).neg_resolve_left h7).neg_resolve_left h8),
    @fun x0 h0 h1 x2 => (((f2 _ h0).2.2.2.2.2.1.neg_resolve_left h1) _ x2.toNat_lt).1,
    @fun x0 h0 h1 x2 x3 => ((((f2 _ h0).2.2.2.2.2.1.neg_resolve_left h1) _ x2.toNat_lt).2 _ x3.2).1,
    @push,
    @fun x0 h0 x1 h1 x2 => (((f2 _ h0).2.2.2.2.2.2.1 _ h1) _ x2.2).1,
    @fun x0 h0 x1 h1 x2 h3 h4 => (((((f2 _ h0).2.2.2.2.2.2.1 _ h1) _ x2.2).2.neg_resolve_left h3).neg_resolve_left h4),
    @fun x0 h0 x1 h1 h2 x3 h3 => ((((f2 _ h0).2.2.2.2.2.2.2.1 _ h1).1.neg_resolve_left h2) _ h3),
    @fun x0 h0 x1 h1 h2 x3 x4 h4 => (((((f2 _ h0).2.2.2.2.2.2.2.1 _ h1).2.neg_resolve_left h2) _ x3.2) _ h4),
    @fun x0 h0 x1 h2 x3 h3 => ((((f2 _ h0).2.2.2.2.2.2.2.2.1 _ x1.2).neg_resolve_left h2).1 _ h3),
    @fun x0 h0 x1 h2 x3 h3 => ((((f2 _ h0).2.2.2.2.2.2.2.2.1 _ x1.2).neg_resolve_left h2).2 _ h3),
    @fun x0 h0 => (f2 _ h0).2.2.2.2.2.2.2.2.2.1,
    @fun x0 h0 h1 x2 h2 => (((f2 _ h0).2.2.2.2.2.2.2.2.2.2.neg_resolve_left h1) _ h2),
    @fun x0 h0 x1 x2 h2 => (((f4 _ h0) _ x1.2).1 _ h2),
    @fun x0 h0 x1 x2 h3 => ((((f4 _ h0) _ x1.2).2.1 _ x2.2).neg_resolve_left h3),
    @fun x0 h0 x1 h2 x3 h3 h4 x5 => ((((((f4 _ h0) _ x1.2).2.2.1.neg_resolve_left h2) _ h3).neg_resolve_left h4) _ x5.2),
    @fun x0 h0 x1 h2 => (((f4 _ h0) _ x1.2).2.2.2.1.neg_resolve_left h2),
    @fun x0 h0 h1 x2 x3 h4 => (((((f2 _ h0).2.2.2.2.2.1.neg_resolve_left h1) _ x2.toNat_lt).2 _ x3.2).2.neg_resolve_left h4).1,
    @fun x0 h0 h1 x2 x3 h4 x5 x6 => (((((((f2 _ h0).2.2.2.2.2.1.neg_resolve_left h1) _ x2.toNat_lt).2 _ x3.2).2.neg_resolve_left h4).2.1 _ x5.2).1 _ x6.2).1,
    @fun x0 h0 h1 x2 x3 h4 x5 x6 => (((((((f2 _ h0).2.2.2.2.2.1.neg_resolve_left h1) _ x2.toNat_lt).2 _ x3.2).2.neg_resolve_left h4).2.2.1 _ x5.2).1 _ x6.2),
    @fun x0 h0 h1 x2 x3 h4 x5 x6 h7 => ((((((((f2 _ h0).2.2.2.2.2.1.neg_resolve_left h1) _ x2.toNat_lt).2 _ x3.2).2.neg_resolve_left h4).2.1 _ x5.2).1 _ x6.2).2.1.neg_resolve_left h7),
    @fun x0 h0 h1 x2 x3 h4 x5 x6 => (((((((f2 _ h0).2.2.2.2.2.1.neg_resolve_left h1) _ x2.toNat_lt).2 _ x3.2).2.neg_resolve_left h4).2.1 _ x5.2).1 _ x6.2).2.2,
    @fun x0 h0 h1 x2 x3 h4 x5 x6 h6 => (((((((f2 _ h0).2.2.2.2.2.1.neg_resolve_left h1) _ x2.toNat_lt).2 _ x3.2).2.neg_resolve_left h4).2.1 _ x5.2).2 _ h6),
    @fun x0 h0 h1 x2 x3 h4 x5 => ((((((f2 _ h0).2.2.2.2.2.1.neg_resolve_left h1) _ x2.toNat_lt).2 _ x3.2).2.neg_resolve_left h4).2.2.1 _ x5.2).2,
    @fun x0 h0 h1 x2 x3 h4 x5 h5 x6 => (((((((f2 _ h0).2.2.2.2.2.1.neg_resolve_left h1) _ x2.toNat_lt).2 _ x3.2).2.neg_resolve_left h4).2.2.2 _ h5).1 _ x6.2),
    @fun x0 h0 h1 x2 x3 h4 x5 h5 x6 => (((((((f2 _ h0).2.2.2.2.2.1.neg_resolve_left h1) _ x2.toNat_lt).2 _ x3.2).2.neg_resolve_left h4).2.2.2 _ h5).2 _ x6.2),
    @fun x0 h0 x1 x2 h3 x4 h5 => ((((((f4 _ h0) _ x1.2).2.2.2.2 _ x2.toNat_lt).neg_resolve_left h3) _ x4.toNat_lt).neg_resolve_left h5),
    f5,
    @fun x0 => (f6 _ x0.2)⟩
  have := (pos H).1
  --> this : An.Joined
  exact H.upper (pos H).2 last
```
